# Elastic compliance of an anharmonic surface: bounds proved in Lean

## Problem

Each site (i, j) of the square {0, …, L}² carries a real height φ. The boundary is free, and the height differences have density proportional to exp(−Σ V(φ(x) − φ(y))), summed over the bonds, where V(t) = t²/2 + t⁴/4. The total tilt is T = Σ over j of (φ(L, j) − φ(0, j)). The number is the compliance, or inverse stiffness, of the surface: the limit superior of E[T²] / L². Without the quartic term it would be 1.

## Result

The exact value is between 0.5662167885 and 0.5664864787. The gap is 0.048% of its size.

## The claim in Lean 4

```lean
import Mathlib

namespace Problem

noncomputable section

abbrev Heights (L : ℕ) := Fin (L + 1) × Fin (L + 1) → ℝ

def V (t : ℝ) : ℝ := t ^ 2 / 2 + t ^ 4 / 4

def energy {L : ℕ} (φ : Heights L) : ℝ :=
  ∑ i : Fin L, ∑ j : Fin (L + 1),
    (V (φ (i.succ, j) - φ (i.castSucc, j)) + V (φ (j, i.succ) - φ (j, i.castSucc)))

/-- The term in `φ (0, 0)` makes the weight integrable, and doesn't change the law of the height
differences. -/
def weight {L : ℕ} (φ : Heights L) : ℝ := Real.exp (-energy φ - φ (0, 0) ^ 2 / 2)

def tilt {L : ℕ} (φ : Heights L) : ℝ := ∑ j : Fin (L + 1), (φ (Fin.last L, j) - φ (0, j))

def tiltVariance (L : ℕ) : ℝ :=
  (∫ φ : Heights L, tilt φ ^ 2 * weight φ) / ∫ φ : Heights L, weight φ

end

end Problem

noncomputable def value : ℝ :=
  Filter.limsup (fun L : ℕ => Problem.tiltVariance L / (L : ℝ) ^ 2) Filter.atTop

def Lower (b : ℝ) : Prop := b ≤ value

def Upper (b : ℝ) : Prop := value ≤ b
```

## Numerical facts for the lower bound

The proof assumes some finite numerical facts, as the proposition `Facts`, with their definitions in the namespace `Numerics`. They were checked in ball arithmetic by a generated program, which isn't shown.

## Proof for the lower bound

Comments that start with `-->` or `/->` are Lean's own output: what is new in the first goal and its hypotheses before the next tactic, apart from very long entries. In them, … is a subterm that hasn't changed since that goal or hypothesis was last shown.

```lean
open Lean Elab Command in elab "alias_q " i:ident : command => liftCoreM do
  let n ← resolveGlobalConstNoOverload i; let c ← getConstVal n; let m := n.getPrefix.str (n.getString!.dropEnd 2).toString
  addDecl <| .thmDecl {c with name := m, value := .const n (c.levelParams.map .param), all := [m]}
open Lean Meta Elab Tactic in elab "rfl_q" : tactic => liftMetaFinishingTactic fun g => do g.assign (← mkEqRefl (← g.getType').appArg!)
attribute [irreducible] Numerics.gT Numerics.nV Numerics.nc
section

noncomputable section
namespace El
open MeasureTheory ProbabilityTheory Filter Topology Finset
open scoped ENNReal ComplexConjugate
set_option autoImplicit false
section
variable {ι : Type} [DecidableEq ι] [Countable ι] {S T : Finset ι}

/-- Lebesgue measure on the coordinates in `S`; the other coordinates vanish. -/
noncomputable def leb (S : Finset ι) : Measure (ι → ℝ) := Measure.map (Function.updateFinset (0 : ι → ℝ) S) volume
noncomputable instance : SFinite (leb S) := by unfold leb; /-> ⊢ SFinite (Measure.map (Function.updateFinset 0 S) ℙ) -/ infer_instance

lemma leb_lint_q {F : (ι → ℝ) → ℝ≥0∞} (h : Measurable F) :
    ∫⁻ φ, F φ ∂leb S = lmarginal (fun _ => volume) S F 0 :=
  lintegral_map h measurable_updateFinset
alias_q leb_lint_q

lemma leb_ae_q (S : Finset ι) : ∀ᵐ φ ∂leb S, ∀ i ∉ S, φ i = 0 := by
  refine (ae_map_iff measurable_updateFinset.aemeasurable (by measurability)).2 (.of_forall ?_)
  --> ⊢ ∀ (x : ↥S → ℝ), ∀ i ∉ S, Function.updateFinset 0 S x i = 0
  simp +contextual [Function.updateFinset]
alias_q leb_ae_q

lemma leb_union_q (h : Disjoint S T) : leb (S ∪ T) = leb S ∗ leb T := by
  refine Measure.ext_of_lintegral _ fun F hF => ?_
  --> F : (ι → ℝ) → ℝ≥0∞;  hF : Measurable F
  --> ⊢ ∫⁻ (a : ι → ℝ), F a ∂leb (S ∪ T) = ∫⁻ (a : ι → ℝ), F a ∂leb S ∗ leb T
  rw [Measure.lintegral_conv hF, leb_lint hF, lmarginal_union _ _ hF h, leb_lint (by fun_prop)]
  --> ⊢ (∫⋯∫⁻_S, ∫⋯∫⁻_T, F ∂fun x => ℙ ∂fun x => ℙ) 0 = (∫⋯∫⁻_S, fun x => ∫⁻ (y : ι → ℝ), F (x + y) ∂leb T ∂fun x => ℙ) 0
  refine lintegral_congr fun x => ?_
  --> x : (i : ↥S) → (fun i => ℝ) ↑i
  --> ⊢ (∫⋯∫⁻_T, F ∂fun x => ℙ) (Function.updateFinset 0 S x) = (fun x => ∫⁻ (y : ι → ℝ), F (x + y) ∂leb T) (Function.updateFinset 0 S x)
  beta_reduce
  --> ⊢ … = ∫⁻ (y : ι → ℝ), F (Function.updateFinset 0 S x + y) ∂leb T
  rw [leb_lint (by fun_prop)]
  --> ⊢ … = (∫⋯∫⁻_T, fun y => F (Function.updateFinset 0 S x + y) ∂fun x => ℙ) 0
  refine lintegral_congr fun y => congrArg F (funext fun i => ?_)
  --> y : (i : ↥T) → (fun i => ℝ) ↑i;  i : ι
  --> ⊢ Function.updateFinset (Function.updateFinset 0 S x) T y i = (Function.updateFinset 0 S x + Function.updateFinset 0 T y) i
  have := @Finset.disjoint_left.1 h i
  --> this : i ∈ S → i ∉ T
  by_cases hi : i ∈ S <;> simp_all [Function.updateFinset]
alias_q leb_union_q

lemma leb_empty_q : leb (∅ : Finset ι) = .dirac 0 :=
  Measure.ext_of_lintegral _ fun F hF => by simp [leb_lint hF]
alias_q leb_empty_q

lemma leb_single_q (i : ι) : MeasurePreserving (fun t : ℝ => Pi.single i t) volume (leb {i}) := by
  have m : Measurable fun t : ℝ => (Pi.single i t : ι → ℝ) := measurable_update _
  refine ⟨m, Measure.ext_of_lintegral _ fun F hF => ?_⟩
  --> F : (ι → ℝ) → ℝ≥0∞;  hF : Measurable F
  --> ⊢ ∫⁻ (a : ι → ℝ), F a ∂Measure.map (fun t => Pi.single i t) ℙ = ∫⁻ (a : ι → ℝ), F a ∂leb {i}
  rw [leb_lint hF, lmarginal_singleton, lintegral_map hF m]; /-> ⊢ ∫⁻ (a : ℝ), F (Pi.single i a) ∂ℙ = (fun x => ∫⁻ (xᵢ : ℝ), F (Function.update x i xᵢ)) 0 -/ rfl
alias_q leb_single_q

lemma meas_single_q (i : ι) : Measurable fun t : ℝ => (Pi.single i t : ι → ℝ) :=
  measurable_update _
alias_q meas_single_q
attribute [fun_prop] meas_single

lemma leb_erase_q {i : ι} (hi : i ∈ S) {F : (ι → ℝ) → ℝ≥0∞} (hF : Measurable F) :
    ∫⁻ φ, F φ ∂leb S = ∫⁻ φ, (∫⁻ t, F (φ + Pi.single i t)) ∂leb (S.erase i) := by
  conv_lhs => rw [show S = S.erase i ∪ {i} by grind]
  --> ⊢ ∫⁻ (φ : ι → ℝ), F φ ∂leb (S.erase i ∪ {i}) = …
  rw [leb_union (by simp), Measure.lintegral_conv hF]
  --> ⊢ ∫⁻ (x : ι → ℝ), ∫⁻ (y : ι → ℝ), F (x + y) ∂leb {i} ∂leb (S.erase i) = …
  exact lintegral_congr fun φ => ((leb_single i).lintegral_comp (by fun_prop)).symm
alias_q leb_erase_q

lemma leb_shift_q {v : ι → ℝ} (h : ∀ i ∉ S, v i = 0) : MeasurePreserving (· + v) (leb S) (leb S) := by
  refine ⟨by fun_prop, ?_⟩
  --> ⊢ Measure.map (fun x => x + v) (leb S) = leb S
  conv_rhs => rw [leb, ← map_add_right_eq_self volume (fun i : S => v i)]
  --> ⊢ … = Measure.map (Function.updateFinset 0 S) (Measure.map (fun x => x + fun i => v ↑i) ℙ)
  rw [leb, Measure.map_map (by fun_prop) (by fun_prop), Measure.map_map (by fun_prop) (by fun_prop)]
  --> ⊢ Measure.map ((fun x => x + v) ∘ Function.updateFinset 0 S) ℙ = Measure.map (Function.updateFinset 0 S ∘ fun x => x + fun i => v ↑i) ℙ
  congr 1; ext x i
  --> x : ↥S → ℝ;  i : ι
  --> ⊢ ((fun x => x + v) ∘ Function.updateFinset 0 S) x i = (Function.updateFinset 0 S ∘ fun x => x + fun i => v ↑i) x i
  by_cases hi : i ∈ S <;> simp [Function.updateFinset, hi, h]
alias_q leb_shift_q

lemma leb_sign_q {s : ℝ} (h : s ^ 2 = 1) : MeasurePreserving (fun φ i => s * φ i) (leb S) (leb S) := by
  refine ⟨by fun_prop, ?_⟩
  --> ⊢ Measure.map (fun φ i => s * φ i) (leb S) = leb S
  obtain rfl | rfl := sq_eq_one_iff.1 h
  --> h : 1 ^ 2 = 1  ⊢ Measure.map (fun φ i => 1 * φ i) (leb S) = leb S
  · simp
  --> h : (-1) ^ 2 = 1  ⊢ Measure.map (fun φ i => -1 * φ i) (leb S) = leb S
  conv_rhs => rw [leb, ← Measure.map_neg_eq_self volume]
  --> ⊢ Measure.map (fun φ i => -1 * φ i) (leb S) = Measure.map (Function.updateFinset 0 S) (Measure.map Neg.neg ℙ)
  rw [leb, Measure.map_map (by fun_prop) (by fun_prop), Measure.map_map (by fun_prop) (by fun_prop)]
  --> ⊢ Measure.map ((fun φ i => -1 * φ i) ∘ Function.updateFinset 0 S) ℙ = Measure.map (Function.updateFinset 0 S ∘ Neg.neg) ℙ
  congr 1; ext x i
  --> x : ↥S → ℝ;  i : ι
  --> ⊢ ((fun φ i => -1 * φ i) ∘ Function.updateFinset 0 S) x i = (Function.updateFinset 0 S ∘ Neg.neg) x i
  by_cases hi : i ∈ S <;> simp [Function.updateFinset, hi]
alias_q leb_sign_q

lemma leb_perm_q (g : ι ≃ ι) (S : Finset ι) :
    MeasurePreserving (fun φ i => φ (g i)) (leb (S.image g)) (leb S) := by
  refine ⟨by fun_prop, Measure.ext_of_lintegral _ fun F hF => ?_⟩
  --> F : (ι → ℝ) → ℝ≥0∞;  hF : Measurable F
  --> ⊢ ∫⁻ (a : ι → ℝ), F a ∂Measure.map (fun φ i => φ (g i)) (leb (image (⇑g) S)) = ∫⁻ (a : ι → ℝ), F a ∂leb S
  rw [lintegral_map hF (by fun_prop)]
  --> ⊢ ∫⁻ (a : ι → ℝ), F fun i => a (g i) ∂leb (image (⇑g) S) = ∫⁻ (a : ι → ℝ), F a ∂leb S
  induction S using Finset.induction generalizing F with
  --> ⊢ ∫⁻ (a : ι → ℝ), F fun i => a (g i) ∂leb (image ⇑g ∅) = ∫⁻ (a : ι → ℝ), F a ∂leb ∅
  | empty => simp [leb_empty]; /-> ⊢ (F fun i => 0) = F 0 -/ rfl
  | insert i S hi ih =>
    --> i : ι;  hi : i ∉ S
    --> ih : ∀ (F : (ι → ℝ) → ℝ≥0∞), Measurable F → ∫⁻ (a : ι → ℝ), F fun i => a (g i) ∂leb (image (⇑g) S) = ∫⁻ (a : ι → ℝ), F a ∂leb S
    --> ⊢ ∫⁻ (a : ι → ℝ), F fun i => a (g i) ∂leb (image (⇑g) (insert i S)) = ∫⁻ (a : ι → ℝ), F a ∂leb (insert i S)
    rw [leb_erase (mem_insert_self i S) hF, erase_insert hi, ← ih _ (by fun_prop), image_insert,
      leb_erase (mem_insert_self _ _) (by fun_prop), erase_insert (by simpa)]
    --> ⊢ ∫⁻ (φ : ι → ℝ), ∫⁻ (t : ℝ), F fun i_1 => (φ + Pi.single (g i) t) (g i_1) ∂leb (image (⇑g) S) = ∫⁻ (a : ι → ℝ), ∫⁻ (t : ℝ), F ((fun i => a (g i)) + Pi.single i t) ∂leb (image (⇑g) S)
    refine lintegral_congr fun φ => lintegral_congr fun t => congrArg F (funext fun j => ?_)
    --> φ : ι → ℝ;  t : ℝ;  j : ι  ⊢ (φ + Pi.single (g i) t) (g j) = ((fun i => φ (g i)) + Pi.single i t) j
    simp [Pi.single_apply]
alias_q leb_perm_q

noncomputable def ind (S : Finset ι) (t : ℝ) (i : ι) : ℝ := if i ∈ S then t else 0
lemma meas_ind_q : Measurable (ind S) :=
  measurable_pi_lambda _ fun i => by unfold ind; /-> ⊢ Measurable fun c => if i ∈ S then c else 0 -/ split_ifs <;> fun_prop
alias_q meas_ind_q
attribute [fun_prop] meas_ind

/-- Shifting the coordinates in `T` by amounts that depend on the other coordinates. -/
lemma leb_shear_q (h : T ⊆ S) {v : (ι → ℝ) → ι → ℝ} (hm : Measurable v) (h0 : ∀ φ, ∀ i ∉ T, v φ i = 0)
    (hv : ∀ φ ψ, (∀ i ∉ T, ψ i = 0) → v (φ + ψ) = v φ) {F : (ι → ℝ) → ℝ≥0∞} (hF : Measurable F) :
    ∫⁻ φ, F (φ + v φ) ∂leb S = ∫⁻ φ, F φ ∂leb S := by
  rw [← sdiff_union_of_subset h, leb_union sdiff_disjoint, Measure.lintegral_conv hF,
    Measure.lintegral_conv (by fun_prop)]
  --> ⊢ ∫⁻ (x : ι → ℝ), ∫⁻ (y : ι → ℝ), F (x + y + v (x + y)) ∂leb T ∂leb (S \ T) = ∫⁻ (x : ι → ℝ), ∫⁻ (y : ι → ℝ), F (x + y) ∂leb T ∂leb (S \ T)
  refine lintegral_congr fun φ => ?_
  --> φ : ι → ℝ  ⊢ ∫⁻ (y : ι → ℝ), F (φ + y + v (φ + y)) ∂leb T = ∫⁻ (y : ι → ℝ), F (φ + y) ∂leb T
  rw [← (leb_shift (h0 φ)).lintegral_comp (f := fun ψ => F (φ + ψ)) (by fun_prop)]
  --> ⊢ ∫⁻ (y : ι → ℝ), F (φ + y + v (φ + y)) ∂leb T = ∫⁻ (a : ι → ℝ), F (φ + (a + v φ)) ∂leb T
  exact lintegral_congr_ae ((leb_ae T).mono fun ψ hψ => by simp [hv φ ψ hψ, add_assoc])
alias_q leb_shear_q

lemma leb_block_q {i : ι} (hi : i ∈ T) (h : T ⊆ S) {F : (ι → ℝ) → ℝ≥0∞} (hF : Measurable F) :
    ∫⁻ φ, F φ ∂leb S = ∫⁻ φ, (∫⁻ t, F (φ + ind T t)) ∂leb (S.erase i) := by
  rw [← leb_shear ((erase_subset i T).trans h) (v := fun φ => ind (T.erase i) (φ i)) (by fun_prop)
    (fun _ _ h => if_neg h) (fun φ ψ h => by simp [h]) hF, leb_erase (h hi) (by fun_prop)]
  --> ⊢ ∫⁻ (φ : ι → ℝ), ∫⁻ (t : ℝ), F (φ + Pi.single i t + ind (T.erase i) ((φ + Pi.single i t) i)) ∂leb (S.erase i) = …
  refine lintegral_congr_ae ((leb_ae _).mono fun φ hφ => lintegral_congr fun t => congrArg F ?_)
  --> φ : ι → ℝ;  hφ : ∀ i_1 ∉ S.erase i, φ i_1 = 0;  t : ℝ
  --> ⊢ φ + Pi.single i t + ind (T.erase i) ((φ + Pi.single i t) i) = φ + ind T t
  ext j
  --> j : ι  ⊢ (φ + Pi.single i t + ind (T.erase i) ((φ + Pi.single i t) i)) j = (φ + ind T t) j
  by_cases hj : j = i <;> simp [ind, hj, hi, hφ i]
alias_q leb_block_q

lemma leb_repin_q {p q : ι} (hp : p ∈ S) (hq : q ∈ S) :
    MeasurePreserving (fun φ => φ - ind S (φ q)) (leb (S.erase p)) (leb (S.erase q)) := by
  refine ⟨by fun_prop, Measure.ext_of_lintegral _ fun F hF => ?_⟩
  --> F : (ι → ℝ) → ℝ≥0∞;  hF : Measurable F
  --> ⊢ ∫⁻ (a : ι → ℝ), F a ∂Measure.map (fun φ => φ - ind S (φ q)) (leb (S.erase p)) = ∫⁻ (a : ι → ℝ), F a ∂leb (S.erase q)
  rw [lintegral_map hF (by fun_prop)]
  --> ⊢ ∫⁻ (a : ι → ℝ), F (a - ind S (a q)) ∂leb (S.erase p) = ∫⁻ (a : ι → ℝ), F a ∂leb (S.erase q)
  obtain rfl | n := eq_or_ne p q
  --> hq : p ∈ S
  --> ⊢ ∫⁻ (a : ι → ℝ), F (a - ind S (a p)) ∂leb (S.erase p) = ∫⁻ (a : ι → ℝ), F a ∂leb (S.erase p)
  · exact lintegral_congr_ae ((leb_ae _).mono fun φ hφ => congrArg F (by ext; /-> φ : ι → ℝ;  hφ : ∀ i ∉ S.erase p, φ i = 0  ⊢ (φ - ind S (φ p)) x✝ = φ x✝ -/ simp [ind, hφ p]))
  --> n : p ≠ q
  rw [leb_block (mem_erase.2 ⟨n.symm, hq⟩) le_rfl (by fun_prop), leb_erase (mem_erase.2 ⟨n, hp⟩) hF,
    erase_right_comm]
  --> ⊢ ∫⁻ (φ : ι → ℝ), ∫⁻ (t : ℝ), F (φ + ind (S.erase p) t - ind S ((φ + ind (S.erase p) t) q)) ∂leb ((S.erase q).erase p) = ∫⁻ (φ : ι → ℝ), ∫⁻ (t : ℝ), F (φ + Pi.single p t) ∂leb ((S.erase q).erase p)
  refine lintegral_congr_ae ((leb_ae _).mono fun φ hφ => (lintegral_neg_eq_self _).symm.trans <|
    lintegral_congr fun t => congrArg F (funext fun j => ?_))
  --> φ : ι → ℝ;  hφ : ∀ i ∉ (S.erase q).erase p, φ i = 0;  t : ℝ;  j : ι
  --> ⊢ (φ + ind (S.erase p) (-t) - ind S ((φ + ind (S.erase p) (-t)) q)) j = (φ + Pi.single p t) j
  have := hφ q (by simp)
  --> this : φ q = 0
  simp only [ind, Pi.sub_apply, Pi.add_apply, Pi.single_apply]
  --> ⊢ ((φ j + if j ∈ S.erase p then -t else 0) - if j ∈ S then φ q + if q ∈ S.erase p then -t else 0 else 0) = φ j + if j = p then t else 0
  grind
alias_q leb_repin_q
end

section
variable {X Y E A 𝕜 : Type} [MeasurableSpace X] [MeasurableSpace Y] {m : Measure X} {m' : Measure Y}
  [NormedAddCommGroup E] [NormedCommRing A] [RCLike 𝕜]

lemma mp_int_q [NormedSpace ℝ E] {g : X → Y} (h : MeasurePreserving g m m') {F : Y → E}
    (hF : AEStronglyMeasurable F m') : ∫ x, F (g x) ∂m = ∫ y, F y ∂m' := by
  rw [← h.map_eq] at hF ⊢
  --> hF : AEStronglyMeasurable F (Measure.map g m)
  --> ⊢ ∫ (x : X), F (g x) ∂m = ∫ (y : Y), F y ∂Measure.map g m
  exact (integral_map h.aemeasurable hF).symm
alias_q mp_int_q

/-- Integration by parts along a measure-preserving flow. -/
lemma flow_ibp_q [SFinite m] (T : ℝ → X → X) (hm : Measurable (Function.uncurry T))
    (hT : ∀ t, MeasurePreserving (T t) m m) {F F' : X → ℂ} (hF : Integrable F m) (hF' : Integrable F' m)
    (hd : ∀ x t, HasDerivAt (fun t => F (T t x)) (F' (T t x)) t) : ∫ x, F' x ∂m = 0 := by
  set u : Measure ℝ := volume.restrict (Set.Ioc 0 1)
  have : IsProbabilityMeasure u := ⟨by simp [u]⟩
  have i : Integrable (Function.uncurry fun t x => F' (T t x)) (u.prod m) :=
    (measurePreserving_snd.comp ((MeasurePreserving.id u).skew_product hm
      (.of_forall fun t => (hT t).map_eq))).integrable_comp_of_integrable hF'
  have j (t) : Integrable (fun x => F (T t x)) m := (hT t).integrable_comp_of_integrable hF
  calc _ = ∫ t, ∫ x, F' (T t x) ∂m ∂u := by simp [mp_int (hT _) hF'.1]
    _ = ∫ x, F (T 1 x) - F (T 0 x) ∂m := by
      rw [integral_integral_swap i]
      --> ⊢ ∫ (y : X), ∫ (x : ℝ), F' (T x y) ∂u ∂m = ∫ (x : X), F (T 1 x) - F (T 0 x) ∂m
      refine integral_congr_ae (i.prod_left_ae.mono fun x hx => ?_)
      --> x : X;  hx : Integrable (fun x_1 => Function.uncurry (fun t x => F' (T t x)) (x_1, x)) u
      --> ⊢ (fun y => ∫ (x : ℝ), F' (T x y) ∂u) x = (fun x => F (T 1 x) - F (T 0 x)) x
      exact (intervalIntegral.integral_of_le zero_le_one).symm.trans <|
        intervalIntegral.integral_eq_sub_of_hasDerivAt (fun t _ => hd x t) ⟨hx, by simp⟩
    _ = 0 := by simp [integral_sub (j _) (j _), mp_int (hT _) hF.1]
alias_q flow_ibp_q

/-- All moments are finite. -/
@[fun_prop] noncomputable def Mom (m : Measure X) (F : X → E) : Prop := ∀ p ≠ ⊤, MemLp F p m

namespace Mom
variable {F G : X → E} {f g : X → A}
lemma int_q (h : Mom m F) : Integrable F m := memLp_one_iff_integrable.1 (h 1 (by simp))
alias_q int_q
lemma const_q [IsFiniteMeasure m] (c : E) : Mom m fun _ => c := fun _ _ => memLp_const c
alias_q const_q
attribute [fun_prop] const
lemma add_q (h : Mom m F) (k : Mom m G) : Mom m fun x => F x + G x := fun p n => (h p n).add (k p n)
alias_q add_q
attribute [fun_prop] add
lemma sub_q (h : Mom m F) (k : Mom m G) : Mom m fun x => F x - G x := fun p n => (h p n).sub (k p n)
alias_q sub_q
attribute [fun_prop] sub
lemma neg_q (h : Mom m F) : Mom m fun x => -F x := fun p n => (h p n).neg
alias_q neg_q
attribute [fun_prop] neg
lemma norm_q (h : Mom m F) : Mom m fun x => ‖F x‖ := fun p n => (h p n).norm
alias_q norm_q
attribute [fun_prop] norm
lemma abs_q {F : X → ℝ} (h : Mom m F) : Mom m fun x => |F x| := h.norm
alias_q abs_q
attribute [fun_prop] abs
lemma ofReal_q {F : X → ℝ} (h : Mom m F) : Mom m fun x => (F x : ℂ) := fun p n => (h p n).ofReal
alias_q ofReal_q
attribute [fun_prop] ofReal
lemma mul_q (h : Mom m f) (k : Mom m g) : Mom m fun x => f x * g x := fun p n =>
  have : ENNReal.HolderTriple (2 * p) (2 * p) p :=
    ⟨by rw [ENNReal.mul_inv (by simp) (by simp), ← add_mul, ENNReal.inv_two_add_inv_two, one_mul]⟩
  (k (2 * p) (by finiteness)).mul' (h (2 * p) (by finiteness))
alias_q mul_q
attribute [fun_prop] mul
lemma div_q {f : X → 𝕜} [IsFiniteMeasure m] (h : Mom m f) (c : 𝕜) : Mom m fun x => f x / c := by
  simp only [div_eq_mul_inv]; /-> ⊢ Mom m fun x => f x * c⁻¹ -/ fun_prop
alias_q div_q
attribute [fun_prop] div
lemma pow_q [IsFiniteMeasure m] (h : Mom m f) (n : ℕ) : Mom m fun x => f x ^ n := by
  induction n <;> simp only [pow_zero, pow_succ] <;> fun_prop
alias_q pow_q
attribute [fun_prop] pow
lemma sum_q {ι : Type} (s : Finset ι) {F : ι → X → E} (h : ∀ i, Mom m (F i)) :
    Mom m fun x => ∑ i ∈ s, F i x := fun p n => memLp_finset_sum s fun i _ => h i p n
alias_q sum_q
attribute [fun_prop] sum
lemma le_q {G : X → ℝ} (k : Mom m G) (h : AEStronglyMeasurable F m) (l : ∀ x, ‖F x‖ ≤ G x) : Mom m F :=
  fun p n => (k p n).mono' h (.of_forall l)
alias_q le_q
lemma mp_q (h : Mom m F) {g : Y → X} (k : MeasurePreserving g m' m) : Mom m' fun y => F (g y) :=
  fun p n => (h p n).comp_measurePreserving k
alias_q mp_q
end Mom
macro "mom" : tactic => `(tactic| (refine Mom.int ?_; fun_prop))

variable [NormedSpace ℝ E] {F G : X → E}
lemma i_add_q (h : Mom m F) (k : Mom m G) : ∫ x, F x + G x ∂m = ∫ x, F x ∂m + ∫ x, G x ∂m :=
  integral_add h.int k.int
alias_q i_add_q
lemma i_sub_q (h : Mom m F) (k : Mom m G) : ∫ x, F x - G x ∂m = ∫ x, F x ∂m - ∫ x, G x ∂m :=
  integral_sub h.int k.int
alias_q i_sub_q
lemma i_sum_q {ι : Type} {s : Finset ι} {F : ι → X → E} (h : ∀ i, Mom m (F i)) :
    ∫ x, ∑ i ∈ s, F i x ∂m = ∑ i ∈ s, ∫ x, F i x ∂m := integral_finset_sum _ fun i _ => (h i).int
alias_q i_sum_q
lemma i_const_q [CompleteSpace E] [IsProbabilityMeasure m] (c : E) : ∫ _, c ∂m = c := by simp
alias_q i_const_q
lemma i_le_q {F G : X → ℝ} (l : ∀ x, F x ≤ G x) (h : Mom m F := by fun_prop) (k : Mom m G := by fun_prop) :
    ∫ x, F x ∂m ≤ ∫ x, G x ∂m := integral_mono h.int k.int l
alias_q i_le_q
lemma i_norm_q {G : X → ℝ} (l : ∀ x, ‖F x‖ ≤ G x) (k : Mom m G := by fun_prop) :
    ‖∫ x, F x ∂m‖ ≤ ∫ x, G x ∂m := norm_integral_le_of_norm_le k.int (.of_forall l)
alias_q i_norm_q
lemma i_congr_q (l : ∀ x, F x = G x) : ∫ x, F x ∂m = ∫ x, G x ∂m := by simp only [l]
alias_q i_congr_q
macro "ilin" l:(Lean.Parser.Tactic.location)? : tactic => `(tactic| simp (disch := (intros; fun_prop)) only
  [i_add, i_sub, i_sum, integral_const_mul, integral_mul_const, integral_div, integral_neg, i_const] $[$l]?)
end

lemma nonneg_of_norm_q {E : Type} [NormedAddCommGroup E] {x : E} {M : ℝ} (h : ‖x‖ ≤ M) : 0 ≤ M :=
  (norm_nonneg _).trans h
alias_q nonneg_of_norm_q
lemma amgm_q {t : ℝ} (h : 0 < t) (a b : ℝ) : a * b ≤ t * a ^ 2 + b ^ 2 / t := by
  field_simp; /-> ⊢ a * b * t ≤ a ^ 2 * t ^ 2 + b ^ 2 -/ nlinarith [sq_nonneg (t * a - b), sq_nonneg (t * a), sq_nonneg b]
alias_q amgm_q
lemma le_eps_q {a b : ℝ} (C : ℝ) (h : ∀ ε > 0, a ≤ b + ε * C) : a ≤ b :=
  ge_of_tendsto (x := 𝓝[>] (0 : ℝ)) ((Continuous.tendsto' (by fun_prop) _ _ (by simp)).mono_left nhdsWithin_le_nhds)
    (eventually_nhdsWithin_of_forall h)
alias_q le_eps_q
end El

end
end

section

noncomputable section
namespace El
open MeasureTheory ProbabilityTheory Filter Topology Finset
open scoped ENNReal ComplexConjugate
set_option autoImplicit false
section
variable {X Y : Type} [MeasurableSpace X] [MeasurableSpace Y] [AddCommGroup X] [Module ℝ X]
  [AddCommGroup Y] [Module ℝ Y] {m : Measure X} {m' : Measure Y} {v : X} {J : X → ℝ}

noncomputable def IBP (m : Measure X) (v : X) (J : X → ℝ) : Prop := ∀ F F' : X → ℂ,
  (∀ x, HasDerivAt (fun t : ℝ => F (x + t • v)) (F' x) 0) → Integrable F m →
    Integrable (fun x => F' x - J x * F x) m → ∫ x, F' x - J x * F x ∂m = 0

lemma IBP.inv_q [SFinite m] (hm : Measurable fun p : ℝ × X => p.2 + p.1 • v)
    (h : ∀ t : ℝ, MeasurePreserving (· + t • v) m m) : IBP m v 0 := fun F F' d i j =>
  flow_ibp (fun t x => x + t • v) hm h i j fun x t => by
    --> ⊢ HasDerivAt (fun t => F (x + t • v)) (F' (x + t • v) - ↑(0 (x + t • v)) * F (x + t • v)) t
    have := d (x + t • v)
    --> this : HasDerivAt (fun t_1 => F (x + t • v + t_1 • v)) (F' (x + t • v)) 0
    rw [← sub_self t] at this
    --> this : HasDerivAt (fun t_1 => F (x + t • v + t_1 • v)) (F' (x + t • v)) (t - t)
    simpa [add_assoc, ← add_smul] using this.comp_sub_const t t
alias_q IBP.inv_q

lemma IBP.dens_q (h : IBP m v 0) {w : X → ℝ} (hm : Measurable w) (h0 : ∀ x, 0 ≤ w x)
    (hd : ∀ x, HasDerivAt (fun t : ℝ => w (x + t • v)) (-(w x * J x)) 0) :
    IBP (m.withDensity fun x => .ofReal (w x)) v J := fun F F' d i j => by
  --> ⊢ (∫ (x : X), F' x - ↑(J x) * F x ∂m.withDensity fun x => ENNReal.ofReal (w x)) = 0
  rw [integrable_withDensity_iff_integrable_smul' (by fun_prop) (by simp)] at i j
  --> i : Integrable (fun x => (ENNReal.ofReal (w x)).toReal • F x) m
  --> j : Integrable (fun x => (ENNReal.ofReal (w x)).toReal • (F' x - ↑(J x) * F x)) m
  rw [integral_withDensity_eq_integral_toReal_smul (by fun_prop) (by simp)]
  --> ⊢ ∫ (x : X), (ENNReal.ofReal (w x)).toReal • (F' x - ↑(J x) * F x) ∂m = 0
  simp only [ENNReal.toReal_ofReal (h0 _)] at *
  --> i : Integrable (fun x => w x • F x) m;  j : Integrable (fun x => w x • (F' x - ↑(J x) * F x)) m
  --> ⊢ ∫ (x : X), w x • (F' x - ↑(J x) * F x) ∂m = 0
  have := h _ _ (fun x => (hd x).fun_smul (d x)) i (by convert j using 2; simp; /-> ⊢ ↑(w x✝) * F' x✝ + -(↑(w x✝) * ↑(J x✝) * F x✝) = ↑(w x✝) * (F' x✝ - ↑(J x✝) * F x✝) -/ ring)
  --> this : ∫ (x : X), w (x + 0 • v) • F' x + -(w x * J x) • F (x + 0 • v) - ↑(0 x) * w x • F x ∂m = 0
  convert this using 3; simp; /-> ⊢ ↑(w x✝) * (F' x✝ - ↑(J x✝) * F x✝) = ↑(w x✝) * F' x✝ + -(↑(w x✝) * ↑(J x✝) * F x✝) -/ ring
alias_q IBP.dens_q

lemma IBP.prod_q [SFinite m] [SFinite m'] (h : IBP m v J) : IBP (m.prod m') (v, 0) fun x => J x.1 :=
    fun F F' d i j => by
  --> ⊢ ∫ (x : X × Y), F' x - ↑((fun x => J x.1) x) * F x ∂m.prod m' = 0
  rw [integral_prod_symm _ j]
  --> ⊢ ∫ (y : Y), ∫ (x : X), F' (x, y) - ↑((fun x => J x.1) (x, y)) * F (x, y) ∂m ∂m' = 0
  apply integral_eq_zero_of_ae
  --> ⊢ (fun a => ∫ (x : X), F' (x, a) - ↑((fun x => J x.1) (x, a)) * F (x, a) ∂m) =ᵐ[m'] 0
  filter_upwards [i.prod_left_ae, j.prod_left_ae] with y i j
  --> y : Y;  i : Integrable (fun x => F (x, y)) m
  --> j : Integrable (fun x => F' (x, y) - ↑(J x) * F (x, y)) m
  --> ⊢ ∫ (x : X), F' (x, y) - ↑(J x) * F (x, y) ∂m = 0 y
  exact h _ _ (fun x => by simpa using d (x, y)) i j
alias_q IBP.prod_q

lemma IBP.map_q {g : X → Y} {J : Y → ℝ} {v' : Y} (hg : MeasurePreserving g m m')
    (h : IBP m v fun x => J (g x)) (hv : ∀ x (t : ℝ), g (x + t • v) = g x + t • v') : IBP m' v' J :=
  fun F F' d i j => (mp_int hg j.1).symm.trans <| h (F ∘ g) (F' ∘ g) (fun x => by simpa [hv] using d _)
    (hg.integrable_comp_of_integrable i) (hg.integrable_comp_of_integrable j)
alias_q IBP.map_q
end

noncomputable abbrev Site := ℤ × ℤ
noncomputable abbrev Bond := Site × Bool
noncomputable abbrev Cfg := Site → ℝ
noncomputable def dir (d : Bool) : Site := if d then (1, 0) else (0, 1)
noncomputable def adj (p q : Site) : Prop := (p.1 - q.1).natAbs + (p.2 - q.2).natAbs = 1
noncomputable instance (p q) : Decidable (adj p q) := by unfold adj; /-> ⊢ Decidable ((p.1 - q.1).natAbs + (p.2 - q.2).natAbs = 1) -/ infer_instance
noncomputable def gr {A : Type} [Sub A] (φ : Site → A) (e : Bond) : A := φ (e.1 + dir e.2) - φ e.1
noncomputable def bonds (S : Finset Site) : Finset Bond := (S ×ˢ univ).filter fun e => e.1 + dir e.2 ∈ S
lemma mem_bonds_q {S : Finset Site} {e : Bond} : e ∈ bonds S ↔ e.1 ∈ S ∧ e.1 + dir e.2 ∈ S := by simp [bonds]
alias_q mem_bonds_q
lemma gr_line_q (φ ψ : Cfg) (t : ℝ) (e) : gr (φ + t • ψ) e = gr φ e + t * gr ψ e := by simp [gr]; /-> ⊢ φ (e.1 + dir e.2) + t * ψ (e.1 + dir e.2) - (φ e.1 + t * ψ e.1) = φ (e.1 + dir e.2) - φ e.1 + t * (ψ (e.1 + dir e.2) - ψ e.1) -/ ring
alias_q gr_line_q
lemma meas_gr_q (e) : Measurable fun φ : Cfg => gr φ e := by unfold gr; /-> ⊢ Measurable fun φ => φ (e.1 + dir e.2) - φ e.1 -/ fun_prop
alias_q meas_gr_q
attribute [fun_prop] meas_gr
open Problem (V)
noncomputable def Ham (S : Finset Site) (φ : Cfg) : ℝ := ∑ e ∈ bonds S, V (gr φ e)
lemma cont_V_q : Continuous V := by unfold V; /-> ⊢ Continuous fun t => t ^ 2 / 2 + t ^ 4 / 4 -/ fun_prop
alias_q cont_V_q
attribute [fun_prop] cont_V
lemma meas_Ham_q (S) : Measurable (Ham S) := by unfold Ham; /-> ⊢ Measurable fun φ => ∑ e ∈ bonds S, V (gr φ e) -/ fun_prop
alias_q meas_Ham_q
attribute [fun_prop] meas_Ham
lemma V_nonneg_q (t) : 0 ≤ V t := by unfold V; /-> ⊢ 0 ≤ t ^ 2 / 2 + t ^ 4 / 4 -/ positivity
alias_q V_nonneg_q
lemma V_comm_q (a b) : V (a - b) = V (b - a) := by unfold V; /-> ⊢ (a - b) ^ 2 / 2 + (a - b) ^ 4 / 4 = (b - a) ^ 2 / 2 + (b - a) ^ 4 / 4 -/ ring
alias_q V_comm_q
lemma Ham_nonneg_q (S φ) : 0 ≤ Ham S φ := sum_nonneg fun _ _ => V_nonneg _
alias_q Ham_nonneg_q

lemma Ham_eq_q (S φ) : Ham S φ = (∑ p ∈ S, ∑ q ∈ S, if adj p q then V (φ q - φ p) else 0) / 2 := by
  have a : Ham S φ = ∑ p ∈ S, ∑ q ∈ S, ∑ d, if q = p + dir d then V (φ q - φ p) else 0 := by
    simp [Ham, bonds, sum_filter, sum_product, sum_add_distrib, gr]
  rw [eq_div_iff two_ne_zero, mul_two]
  --> ⊢ Ham S φ + Ham S φ = ∑ p ∈ S, ∑ q ∈ S, if adj p q then V (φ q - φ p) else 0
  nth_rw 1 [a, sum_comm]
  --> ⊢ (∑ y ∈ S, ∑ x ∈ S, ∑ d, if y = x + dir d then V (φ y - φ x) else 0) + Ham S φ = …
  simp only [a, ← sum_add_distrib]
  --> ⊢ ∑ x ∈ S, ∑ x_1 ∈ S, ∑ x_2, ((if x = x_1 + dir x_2 then V (φ x - φ x_1) else 0) + if x_1 = x + dir x_2 then V (φ x_1 - φ x) else 0) = …
  congr! 2 with p _ q
  --> p : Site;  a✝¹ : p ∈ S;  q : Site;  a✝ : q ∈ S
  --> ⊢ ∑ x, ((if p = q + dir x then V (φ p - φ q) else 0) + if q = p + dir x then V (φ q - φ p) else 0) = …
  simp [V_comm (φ p), dir, Prod.ext_iff, adj]
  --> ⊢ ((if p.1 = q.1 + 1 ∧ p.2 = q.2 then V (φ q - φ p) else 0) + if q.1 = p.1 + 1 ∧ q.2 = p.2 then V (φ q - φ p) else 0) + ((if p.1 = q.1 ∧ p.2 = q.2 + 1 then V (φ q - φ p) else 0) + if q.1 = p.1 ∧ q.2 = p.2 + 1 then V (φ q - φ p) else 0) = if (p.1 - q.1).natAbs + (p.2 - q.2).natAbs = 1 then V (φ q - φ p) else 0
  split_ifs <;> grind
alias_q Ham_eq_q

noncomputable def Conn (S : Finset Site) : Prop :=
  ∀ P : Site → Prop, P 0 → (∀ p ∈ S, ∀ q ∈ S, adj p q → P p → P q) → ∀ p ∈ S, P p

lemma conn_of_q {S : Finset Site} (f : Site → ℕ) (h : ∀ q ∈ S, q = 0 ∨ ∃ p ∈ S, adj p q ∧ f p < f q) : Conn S := by
  intro P h0 hs q
  --> P : Site → Prop;  h0 : P 0;  hs : ∀ p ∈ S, ∀ q ∈ S, adj p q → P p → P q;  q : Site  ⊢ q ∈ S → P q
  induction q using (measure f).wf.induction with | _ q ih
  --> ih : ∀ (y : Site), WellFoundedRelation.rel y q → y ∈ S → P y
  intro hq
  --> hq : q ∈ S
  obtain rfl | ⟨p, hp, a, l⟩ := h q hq
  --> ih : ∀ (y : Site), WellFoundedRelation.rel y 0 → y ∈ S → P y;  hq : 0 ∈ S  ⊢ P 0
  exacts [h0, hs p hp q hq a (ih p l hp)]
alias_q conn_of_q

structure Dom where
  S : Finset Site
  zero : 0 ∈ S
  conn : Conn S

lemma Dom.sq_le_q (D : Dom) : ∃ C > 0, ∀ p ∈ D.S, ∀ φ, (φ p - φ 0) ^ 2 ≤ C * Ham D.S φ := by
  refine ((eventually_gt_atTop 0).and ((eventually_all_finset _).2 (D.conn _ ?_ fun p hp q hq a h => ?_))).exists
  --> ⊢ ∀ᶠ (x : ℝ) in atTop, ∀ (φ : Cfg), (φ 0 - φ 0) ^ 2 ≤ x * Ham D.S φ
  · filter_upwards [eventually_ge_atTop 0] with C hC φ
    --> C : ℝ;  hC : 0 ≤ C;  φ : Cfg  ⊢ (φ 0 - φ 0) ^ 2 ≤ C * Ham D.S φ
    simpa using mul_nonneg hC (Ham_nonneg ..)
  --> p : Site;  hp : p ∈ D.S;  q : Site;  hq : q ∈ D.S;  a : adj p q
  --> h : ∀ᶠ (x : ℝ) in atTop, ∀ (φ : Cfg), (φ p - φ 0) ^ 2 ≤ x * Ham D.S φ
  --> ⊢ ∀ᶠ (x : ℝ) in atTop, ∀ (φ : Cfg), (φ q - φ 0) ^ 2 ≤ x * Ham D.S φ
  obtain ⟨C, h⟩ := h.exists
  --> C : ℝ;  h : ∀ (φ : Cfg), (φ p - φ 0) ^ 2 ≤ C * Ham D.S φ
  filter_upwards [eventually_ge_atTop (2 * C + 8)] with C' hC φ
  --> C' : ℝ;  hC : 2 * C + 8 ≤ C';  φ : Cfg  ⊢ (φ q - φ 0) ^ 2 ≤ C' * Ham D.S φ
  have n (p q) : 0 ≤ if adj p q then V (φ q - φ p) else 0 := by unfold V; /-> ⊢ 0 ≤ if adj p q then (φ q - φ p) ^ 2 / 2 + (φ q - φ p) ^ 4 / 4 else 0 -/ positivity
  have := (single_le_sum (fun q _ => n p q) hq).trans (single_le_sum (fun p _ => sum_nonneg fun q _ => n p q) hp)
  --> this : (if adj p q then V (φ q - φ p) else 0) ≤ ∑ x ∈ D.S, ∑ i ∈ D.S, if adj x i then V (φ i - φ x) else 0
  rw [if_pos a, V] at this
  --> this : (φ q - φ p) ^ 2 / 2 + (φ q - φ p) ^ 4 / 4 ≤ ∑ x ∈ D.S, ∑ i ∈ D.S, if adj x i then V (φ i - φ x) else 0
  nlinarith [h φ, Ham_eq D.S φ, Ham_nonneg D.S φ, sq_nonneg (φ q - 2 * φ p + φ 0), sq_nonneg ((φ q - φ p) ^ 2)]
alias_q Dom.sq_le_q

lemma Dom.int_half_q (D : Dom) : Integrable (fun φ => Real.exp (-Ham D.S φ / 2)) (leb (D.S.erase 0)) := by
  obtain ⟨C, hC, h⟩ := D.sq_le
  --> C : ℝ;  hC : C > 0;  h : ∀ p ∈ D.S, ∀ (φ : Cfg), (φ p - φ 0) ^ 2 ≤ C * Ham D.S φ
  rw [leb, integrable_map_measure (Measurable.aestronglyMeasurable (by fun_prop)) (by fun_prop)]
  --> ⊢ Integrable ((fun φ => Real.exp (-Ham D.S φ / 2)) ∘ Function.updateFinset 0 (D.S.erase 0)) ℙ
  refine (Integrable.fintype_prod fun _ => integrable_exp_neg_mul_sq
    (b := 1 / (2 * C * (#(D.S.erase 0) + 1))) (by positivity)).mono'
    (Measurable.aestronglyMeasurable (by fun_prop)) (.of_forall fun x => ?_)
  --> x : ↥(D.S.erase 0) → ℝ  ⊢ ‖… x‖ ≤ ∏ i, Real.exp (-(1 / (2 * C * (↑(#(D.S.erase 0)) + 1))) * x i ^ 2)
  simp only [Function.comp, Real.norm_eq_abs, Real.abs_exp, ← Real.exp_sum, Real.exp_le_exp, ← mul_sum]
  --> ⊢ -Ham D.S (Function.updateFinset 0 (D.S.erase 0) x) / 2 ≤ … * ∑ i, x i ^ 2
  set φ := Function.updateFinset (0 : Cfg) _ x
  --> ⊢ -Ham D.S φ / 2 ≤ -(1 / (2 * C * (↑(#(D.S.erase 0)) + 1))) * ∑ i, x i ^ 2
  have := sum_le_card_nsmul univ (x · ^ 2) (C * Ham D.S φ) fun p _ => by
    --> p : ↥(D.S.erase 0);  x✝ : p ∈ univ  ⊢ x p ^ 2 ≤ C * Ham D.S φ
    simpa [φ, Function.updateFinset, -mem_erase, notMem_erase] using h p (mem_of_mem_erase p.2) φ
  --> this : ∑ x_1, x x_1 ^ 2 ≤ #univ • (C * Ham D.S φ)
  simp only [card_univ, Fintype.card_coe, nsmul_eq_mul] at this
  --> this : ∑ x_1, x x_1 ^ 2 ≤ ↑(#(D.S.erase 0)) * (C * Ham D.S φ)
  field_simp
  --> ⊢ -(Ham D.S φ * C * (↑(#(D.S.erase 0)) + 1)) ≤ -∑ x_1, x x_1 ^ 2
  nlinarith [Ham_nonneg D.S φ]
alias_q Dom.int_half_q

lemma Dom.int_exp_q (D : Dom) {f : Cfg → ℝ} (hf : Measurable f) (h : ∀ φ, φ 0 = 0 → f φ ≤ -Ham D.S φ / 2) :
    Integrable (fun φ => Real.exp (f φ)) (leb (D.S.erase 0)) :=
  D.int_half.mono' hf.exp.aestronglyMeasurable ((leb_ae _).mono fun φ k => by simpa using h φ (k 0 (by simp)))
alias_q Dom.int_exp_q

lemma Dom.int_q (D : Dom) : Integrable (fun φ => Real.exp (-Ham D.S φ)) (leb (D.S.erase 0)) :=
  D.int_exp (by fun_prop) fun φ _ => by linarith [Ham_nonneg D.S φ]
alias_q Dom.int_q

noncomputable def Dom.μ (D : Dom) : Measure Cfg := (leb (D.S.erase 0)).tilted (-Ham D.S ·)
noncomputable def Zf (S : Finset Site) : ℝ := ∫ φ, Real.exp (-Ham S φ) ∂leb (S.erase 0)
noncomputable instance (S : Finset Site) : NeZero (leb S) := ⟨(Measure.map_ne_zero_iff (by fun_prop)).2 (NeZero.ne _)⟩
noncomputable instance (D : Dom) : IsProbabilityMeasure D.μ := isProbabilityMeasure_tilted D.int
lemma Dom.Z_pos_q (D : Dom) : 0 < Zf D.S := integral_exp_pos D.int
alias_q Dom.Z_pos_q

lemma Dom.int_eq_q (D : Dom) {E : Type} [NormedAddCommGroup E] [NormedSpace ℝ E] (F : Cfg → E) :
    ∫ φ, F φ ∂D.μ = (Zf D.S)⁻¹ • ∫ φ, Real.exp (-Ham D.S φ) • F φ ∂leb (D.S.erase 0) := by
  simp only [μ, integral_tilted, div_eq_inv_mul, mul_smul, integral_smul, Zf]
alias_q Dom.int_eq_q

lemma Dom.mom_q (D : Dom) (p : Site) : Mom D.μ fun φ => φ p := by
  obtain ⟨C, hC, h⟩ := D.sq_le
  --> C : ℝ;  hC : C > 0;  h : ∀ p ∈ D.S, ∀ (φ : Cfg), (φ p - φ 0) ^ 2 ≤ C * Ham D.S φ
  by_cases hp : p ∉ D.S
  --> hp : p ∉ D.S
  · refine fun _ _ => MemLp.zero'.ae_eq ((tilted_absolutelyContinuous ..).ae_le ?_)
    --> x✝¹ : ℝ≥0∞;  x✝ : x✝¹ ≠ ∞  ⊢ {x | (fun x => 0 = (fun φ => φ p) x) x} ∈ ae (leb (D.S.erase 0))
    exact (leb_ae _).mono fun φ k => (k p (by simp [hp])).symm
  --> hp : ¬p ∉ D.S
  have : Mom D.μ fun φ => φ p ^ 2 := fun q n => by
    --> q : ℝ≥0∞;  n : q ≠ ∞  ⊢ MemLp (fun φ => φ p ^ 2) q D.μ
    lift q to NNReal using n
    --> q : NNReal  ⊢ MemLp (fun φ => φ p ^ 2) (↑q) D.μ
    refine memLp_of_mem_interior_integrableExpSet (mem_interior_iff_mem_nhds.2 ?_) q
    --> ⊢ integrableExpSet (fun φ => φ p ^ 2) D.μ ∈ 𝓝 0
    filter_upwards [Iio_mem_nhds (show 0 < 1 / (2 * C) by positivity)] with t (ht : t < _)
    --> t : ℝ;  ht : t < 1 / (2 * C)  ⊢ t ∈ integrableExpSet (fun φ => φ p ^ 2) D.μ
    refine (integrable_tilted_iff D.int _).2 ?_
    --> ⊢ Integrable (fun x => Real.exp (-Ham D.S x) • Real.exp (t * (fun φ => φ p ^ 2) x)) (leb (D.S.erase 0))
    simp only [smul_eq_mul, ← Real.exp_add]
    --> ⊢ Integrable (fun x => Real.exp (-Ham D.S x + t * x p ^ 2)) (leb (D.S.erase 0))
    refine D.int_exp (by fun_prop) fun φ k => ?_
    --> φ : Cfg;  k : φ 0 = 0  ⊢ -Ham D.S φ + t * φ p ^ 2 ≤ -Ham D.S φ / 2
    have := h p (not_not.1 hp) φ
    --> this : (φ p - φ 0) ^ 2 ≤ C * Ham D.S φ
    rw [k, sub_zero] at this
    --> this : φ p ^ 2 ≤ C * Ham D.S φ
    grw [ht, this]; field_simp; /-> ⊢ Ham D.S φ * (-2 + 1) ≤ -Ham D.S φ -/ linarith
  exact (this.add (.const 1)).le (measurable_pi_apply p).aestronglyMeasurable fun φ =>
    abs_le.2 ⟨by nlinarith, by nlinarith⟩
alias_q Dom.mom_q

lemma hasD_line_q (a b : ℝ) : HasDerivAt (fun t => a + t * b) b 0 := (hasDerivAt_mul_const b).const_add a
alias_q hasD_line_q

lemma Dom.ibp_q (D : Dom) {ψ : Cfg} (h : ∀ p ∉ D.S.erase 0, ψ p = 0) :
    IBP D.μ ψ fun φ => ∑ e ∈ bonds D.S, gr ψ e * (gr φ e + gr φ e ^ 3) := by
  refine (IBP.inv (by fun_prop) fun t => leb_shift fun p n => by simp [h p n]).dens (by fun_prop)
    (fun _ => by positivity) fun φ => ?_
  --> φ : Site → ℝ
  --> ⊢ HasDerivAt (fun t => Real.exp ((fun x => -Ham D.S x) (φ + t • ψ)) / ∫ (x : Site → ℝ), Real.exp ((fun x => -Ham D.S x) x) ∂leb (D.S.erase 0)) (-((Real.exp ((fun x => -Ham D.S x) φ) / ∫ (x : Site → ℝ), Real.exp ((fun x => -Ham D.S x) x) ∂leb (D.S.erase 0)) * …)) 0
  have : HasDerivAt (fun t : ℝ => Ham D.S (φ + t • ψ)) (∑ e ∈ bonds D.S, gr ψ e * (gr φ e + gr φ e ^ 3)) 0 := by
    refine .fun_sum fun e _ => ?_
    --> e : Bond;  x✝ : e ∈ bonds D.S
    --> ⊢ HasDerivAt (fun t => V (gr (φ + t • ψ) e)) (gr ψ e * (gr φ e + gr φ e ^ 3)) 0
    simp only [gr_line]
    --> ⊢ HasDerivAt (fun t => V (gr φ e + t * gr ψ e)) (gr ψ e * (gr φ e + gr φ e ^ 3)) 0
    refine ((((hasD_line _ _).fun_pow 2).div_const 2).fun_add (((hasD_line _ _).fun_pow 4).div_const 4)).congr_deriv ?_
    --> ⊢ ↑2 * (gr φ e + 0 * gr ψ e) ^ (2 - 1) * gr ψ e / 2 + ↑4 * (gr φ e + 0 * gr ψ e) ^ (4 - 1) * gr ψ e / 4 = gr ψ e * (gr φ e + gr φ e ^ 3)
    simp; /-> ⊢ 2 * gr φ e * gr ψ e / 2 + 4 * gr φ e ^ 3 * gr ψ e / 4 = gr ψ e * (gr φ e + gr φ e ^ 3) -/ ring
  refine (this.fun_neg.exp.div_const _).congr_deriv ?_
  --> ⊢ (Real.exp (-Ham D.S (φ + 0 • ψ)) * -…) / ∫ (x : Site → ℝ), Real.exp ((fun x => -Ham D.S x) x) ∂leb (D.S.erase 0) = -((Real.exp ((fun x => -Ham D.S x) φ) / ∫ (x : Site → ℝ), Real.exp ((fun x => -Ham D.S x) x) ∂leb (D.S.erase 0)) * ∑ e ∈ bonds D.S, gr ψ e * (gr φ e + gr φ e ^ 3))
  simp; /-> ⊢ -(Real.exp (-Ham D.S φ) * …) / ∫ (x : Site → ℝ), Real.exp (-Ham D.S x) ∂leb (D.S.erase 0) = -((Real.exp (-Ham D.S φ) / ∫ (x : Site → ℝ), Real.exp (-Ham D.S x) ∂leb (D.S.erase 0)) * …) -/ ring
alias_q Dom.ibp_q

noncomputable abbrev N2 := gaussianReal 0 2
noncomputable def γ : Measure (Bond → ℝ) := .infinitePi fun _ => N2
noncomputable instance : IsProbabilityMeasure γ := by unfold γ; /-> ⊢ IsProbabilityMeasure (Measure.infinitePi fun x => N2) -/ infer_instance
lemma γ_eval_q (e) : MeasurePreserving (fun σ => σ e) γ N2 := measurePreserving_eval_infinitePi (fun _ => N2) e
alias_q γ_eval_q
lemma γ_mom_q (e) : Mom γ fun σ => σ e := Mom.mp (F := id) memLp_id_gaussianReal' (γ_eval e)
alias_q γ_mom_q
lemma γ_perm_q {g : Bond → Bond} (h : g.Injective) : MeasurePreserving (fun σ e => σ (g e)) γ γ :=
  ⟨by fun_prop, Measure.map_infinitePi_infinitePi_of_inj h⟩
alias_q γ_perm_q

lemma γ_mix_q {a b : ℝ} (h : a ^ 2 + b ^ 2 = 1) :
    MeasurePreserving (fun σ e => a * σ.1 e + b * σ.2 e) (γ.prod γ) γ := by
  have k : MeasurePreserving (fun x => a * x.1 + b * x.2) (N2.prod N2) N2 := by
    refine MeasurePreserving.comp (g := fun x : ℝ × ℝ => x.1 + x.2) (f := Prod.map (a * ·) (b * ·))
      ⟨by fun_prop, gaussianReal_conv_gaussianReal.trans ?_⟩
      (.prod ⟨by fun_prop, gaussianReal_map_const_mul a⟩ ⟨by fun_prop, gaussianReal_map_const_mul b⟩)
    --> ⊢ gaussianReal (a * 0 + b * 0) (NNReal.mk (a ^ 2) ⋯ * 2 + NNReal.mk (b ^ 2) ⋯ * 2) = N2
    congr 1
    --> ⊢ a * 0 + b * 0 = 0
    · simp
    --> ⊢ NNReal.mk (a ^ 2) ⋯ * 2 + NNReal.mk (b ^ 2) ⋯ * 2 = 2
    · ext; simp; /-> ⊢ a ^ 2 * 2 + b ^ 2 * 2 = 2 -/ linarith
  have two {X : Type} [MeasurableSpace X] (m : Measure X) [IsProbabilityMeasure m] :=
    Measure.infinitePi_eq_pi (fun _ : Fin 2 => m) ▸ measurePreserving_finTwoArrow m
  --> two : ∀ {X : Type} [inst : MeasurableSpace X] (m : Measure X) [IsProbabilityMeasure m], MeasurePreserving (⇑MeasurableEquiv.finTwoArrow) (Measure.infinitePi fun x => m) (m.prod m)
  have A := (two γ).comp ⟨MeasurableEquiv.measurable _, Measure.infinitePi_map_curry fun _ _ => N2⟩ |>.comp
    ⟨by fun_prop, Measure.map_infinitePi_infinitePi_of_inj (P := fun _ : Bond × Fin 2 => N2) Prod.swap_injective⟩
  --> A : MeasurePreserving ((⇑MeasurableEquiv.finTwoArrow ∘ ⇑(MeasurableEquiv.curry (Fin 2) Bond ℝ)) ∘ fun ω i => ω i.swap) (Measure.infinitePi fun x => N2) (γ.prod γ)
  have B := Measure.infinitePi_map_pi (fun _ : Bond => .infinitePi fun _ : Fin 2 => N2) fun _ => (k.comp (two N2)).1
  --> B : Measure.map (fun x i => ((fun x => a * x.1 + b * x.2) ∘ ⇑MeasurableEquiv.finTwoArrow) (x i)) (Measure.infinitePi fun x => Measure.infinitePi fun x => N2) = Measure.infinitePi fun i => Measure.map ((fun x => a * x.1 + b * x.2) ∘ ⇑MeasurableEquiv.finTwoArrow) (Measure.infinitePi fun x => N2)
  simp only [(k.comp (two N2)).2] at B
  --> B : … = Measure.infinitePi fun i => N2
  refine ⟨by fun_prop, .trans ?_ B⟩
  --> ⊢ Measure.map (fun σ e => a * σ.1 e + b * σ.2 e) (γ.prod γ) = Measure.map (fun x i => ((fun x => a * x.1 + b * x.2) ∘ ⇑MeasurableEquiv.finTwoArrow) (x i)) (Measure.infinitePi fun x => Measure.infinitePi fun x => N2)
  … (left out)
  --> ⊢ Measure.map ((fun σ e => a * σ.1 e + b * σ.2 e) ∘ (⇑MeasurableEquiv.finTwoArrow ∘ ⇑(MeasurableEquiv.curry (Fin 2) Bond ℝ)) ∘ fun ω i => ω i.swap) (Measure.infinitePi fun x => N2) = Measure.map (… ∘ ⇑(MeasurableEquiv.curry Bond (Fin 2) ℝ)) (Measure.infinitePi fun p => N2)
  rfl
alias_q γ_mix_q

lemma γ_ibp_q (e) : IBP γ (Pi.single e 1) fun σ => σ e / 2 := by
  have : IBP N2 1 (· / 2) := by
    rw [N2, gaussianReal_of_var_ne_zero _ two_ne_zero]
    --> ⊢ IBP (ℙ.withDensity (gaussianPDF 0 2)) 1 fun x => x / 2
    refine (IBP.inv (by fun_prop) fun t => measurePreserving_add_right volume _).dens
      (measurable_gaussianPDFReal ..) (gaussianPDFReal_nonneg _ _) fun x => ?_
    --> x : ℝ  ⊢ HasDerivAt (fun t => gaussianPDFReal 0 2 (x + t • 1)) (-(gaussianPDFReal 0 2 x * (x / 2))) 0
    refine (((((hasD_line x 1).sub_const 0).fun_pow 2).fun_neg.div_const _).exp.const_mul _).congr_deriv ?_
    --> ⊢ (√(2 * Real.pi * ↑2))⁻¹ * (Real.exp (-(x + 0 * 1 - 0) ^ 2 / (2 * ↑2)) * (-(↑2 * (x + 0 * 1 - 0) ^ (2 - 1) * 1) / (2 * ↑2))) = -(gaussianPDFReal 0 2 x * (x / 2))
    simp [gaussianPDFReal]; /-> ⊢ (√2)⁻¹ * ((√Real.pi)⁻¹ * (√2)⁻¹) * (Real.exp (-x ^ 2 / (2 * 2)) * (-(2 * x) / (2 * 2))) = -((√2)⁻¹ * ((√Real.pi)⁻¹ * (√2)⁻¹) * Real.exp (-x ^ 2 / (2 * 2)) * (x / 2)) -/ ring
  refine .map (m := N2.prod γ) (v := (1, 0)) (g := fun x => Function.update x.2 e x.1)
    ⟨by fun_prop, Measure.eq_infinitePi _ fun s t ht => ?_⟩ (by simpa using this.prod) fun x t => ?_
  --> s : Finset Bond;  t : Bond → Set ℝ;  ht : ∀ (i : Bond), MeasurableSet (t i)
  --> ⊢ (Measure.map (fun x => Function.update x.2 e x.1) (N2.prod γ)) ((↑s).pi t) = ∏ i ∈ s, N2 (t i)
  · rw [Measure.map_apply (by fun_prop) (.pi s.countable_toSet fun _ _ => ht _)]
    --> ⊢ (N2.prod γ) ((fun x => Function.update x.2 e x.1) ⁻¹' (↑s).pi fun x => t x) = ∏ i ∈ s, N2 (t i)
    trans N2.prod γ ((if e ∈ s then t e else .univ) ×ˢ Set.pi (s.erase e) t)
    --> ⊢ … = (N2.prod γ) ((if e ∈ s then t e else Set.univ) ×ˢ (↑(s.erase e)).pi t)
    · refine congrArg _ ?_; ext x; simp [-Prod.forall]; /-> x : ℝ × (Bond → ℝ)  ⊢ (∀ i ∈ s, Function.update x.2 e x.1 i ∈ t i) ↔ (e ∈ s → x.1 ∈ t e) ∧ ∀ i ∈ s, ¬i = e → x.2 i ∈ t i -/ grind
    --> ⊢ (N2.prod γ) ((if e ∈ s then t e else Set.univ) ×ˢ (↑(s.erase e)).pi t) = ∏ i ∈ s, N2 (t i)
    rw [Measure.prod_prod, γ, Measure.infinitePi_pi _ fun _ _ => ht _]
    --> ⊢ N2 (if e ∈ s then t e else Set.univ) * ∏ i ∈ s.erase e, N2 (t i) = ∏ i ∈ s, N2 (t i)
    split_ifs with h
    --> h : e ∈ s  ⊢ N2 (t e) * ∏ i ∈ s.erase e, N2 (t i) = ∏ i ∈ s, N2 (t i)
    · exact mul_prod_erase s (N2 <| t ·) h
    --> h : e ∉ s  ⊢ N2 Set.univ * ∏ i ∈ s.erase e, N2 (t i) = ∏ i ∈ s, N2 (t i)
    · simp [h]
  --> x : ℝ × (Bond → ℝ);  t : ℝ
  --> ⊢ Function.update (x + t • (1, 0)).2 e (x + t • (1, 0)).1 = Function.update x.2 e x.1 + t • Pi.single e 1
  · ext i; /-> i : Bond  ⊢ Function.update (x + t • (1, 0)).2 e (x + t • (1, 0)).1 i = (Function.update x.2 e x.1 + t • Pi.single e 1) i -/ by_cases h : i = e <;> simp [h]
alias_q γ_ibp_q

noncomputable abbrev Ω := Cfg × (Bond → ℝ)
noncomputable def Dom.ν (D : Dom) : Measure Ω := D.μ.prod γ
noncomputable instance (D : Dom) : IsProbabilityMeasure D.ν := by unfold Dom.ν; /-> ⊢ IsProbabilityMeasure (D.μ.prod γ) -/ infer_instance
noncomputable def η (e : Bond) (x : Ω) : ℝ := gr x.1 e
noncomputable def sg (e : Bond) (x : Ω) : ℝ := x.2 e
/-- The complex conductance. -/
noncomputable def cc (e : Bond) (x : Ω) : ℂ := 1 + η e x ^ 2 + sg e x * Complex.I
lemma mom_η_q (D : Dom) (e) : Mom D.ν (η e) := ((D.mom _).sub (D.mom _)).mp measurePreserving_fst
alias_q mom_η_q
attribute [fun_prop] mom_η
lemma mom_sg_q (D : Dom) (e) : Mom D.ν (sg e) := (γ_mom e).mp measurePreserving_snd
alias_q mom_sg_q
attribute [fun_prop] mom_sg
lemma mom_cc_q (D : Dom) (e) : Mom D.ν (cc e) := by unfold cc; /-> ⊢ Mom D.ν fun x => 1 + ↑(η e x) ^ 2 + ↑(sg e x) * Complex.I -/ fun_prop
alias_q mom_cc_q
attribute [fun_prop] mom_cc
lemma meas_η_q (e) : Measurable (η e) := by unfold η; /-> ⊢ Measurable fun x => gr x.1 e -/ fun_prop
alias_q meas_η_q
attribute [fun_prop] meas_η
lemma meas_sg_q (e) : Measurable (sg e) := by unfold sg; /-> ⊢ Measurable fun x => x.2 e -/ fun_prop
alias_q meas_sg_q
attribute [fun_prop] meas_sg
lemma cont_cc_q (e) : Continuous (cc e) := by unfold cc η sg gr; /-> ⊢ Continuous fun x => 1 + ↑(x.1 (e.1 + dir e.2) - x.1 e.1) ^ 2 + ↑(x.2 e) * Complex.I -/ fun_prop
alias_q cont_cc_q
attribute [fun_prop] cont_cc
lemma cc_re_q (e x) : 1 ≤ (cc e x).re := by simp [cc, sq, mul_self_nonneg]
alias_q cc_re_q
lemma ν_ibp_q (D : Dom) (e) : IBP D.ν (0, Pi.single e 1) fun x => sg e x / 2 :=
  .map Measure.measurePreserving_swap (γ_ibp e).prod fun _ _ => rfl
alias_q ν_ibp_q
end El

end
end

section

noncomputable section
namespace El
open MeasureTheory ProbabilityTheory Filter Topology Finset
open scoped ENNReal ComplexConjugate
set_option autoImplicit false
section
variable {B : Finset Bond} {c c' u v : Bond → ℂ} {e b : Bond} {t : ℝ}

/-- Gradient fields on a finite set of bonds. -/
noncomputable def Grad (B : Finset Bond) : Submodule ℂ (Bond → ℂ) := LinearMap.range
  { toFun := fun (ψ : Site → ℂ) e => if e ∈ B then gr ψ e else 0
    map_add' := fun _ _ => by ext; /-> ⊢ (if x✝ ∈ B then gr (x✝² + x✝¹) x✝ else 0) = ((fun e => if e ∈ B then gr x✝² e else 0) + fun e => if e ∈ B then gr x✝¹ e else 0) x✝ -/ simp [gr, ite_add_ite, add_sub_add_comm]
    map_smul' := fun _ _ => by ext; simp [gr, mul_sub] : (Site → ℂ) →ₗ[ℂ] Bond → ℂ }

lemma grad_zero_q (h : u ∈ Grad B) (n : e ∉ B) : u e = 0 := by obtain ⟨ψ, rfl⟩ := h; /-> ψ : Site → ℂ  ⊢ { toFun := fun ψ e => if e ∈ B then gr ψ e else 0, map_add' := ⋯, map_smul' := ⋯ } ψ e = 0 -/ exact if_neg n
alias_q grad_zero_q
noncomputable def Sol (B : Finset Bond) (c : Bond → ℂ) (e : Bond) (u : Bond → ℂ) : Prop :=
  u ∈ Grad B ∧ ∀ v ∈ Grad B, ∑ b ∈ B, c b * u b * v b = v e
/-- The effective resistance matrix. -/
noncomputable def Res (B : Finset Bond) (c : Bond → ℂ) (e : Bond) : Bond → ℂ := Classical.epsilon (Sol B c e)
noncomputable def Pos (B : Finset Bond) (c : Bond → ℂ) : Prop := ∀ e ∈ B, 1 / 2 < (c e).re
noncomputable def Pos1 (c : Bond → ℂ) : Prop := ∀ e, 1 ≤ (c e).re
lemma Pos1.pos_q (h : Pos1 c) : Pos B c := fun e _ => by linarith [h e]
alias_q Pos1.pos_q

lemma grad_conj_q (h : u ∈ Grad B) : (conj <| u ·) ∈ Grad B := by
  obtain ⟨ψ, rfl⟩ := h
  --> ψ : Site → ℂ
  --> ⊢ (fun x => (starRingEnd ℂ) ({ toFun := fun ψ e => if e ∈ B then gr ψ e else 0, map_add' := ⋯, map_smul' := ⋯ } ψ x)) ∈ Grad B
  exact ⟨(conj <| ψ ·), by ext; /-> x✝ : Bond  ⊢ … (fun x => (starRingEnd ℂ) (ψ x)) x✝ = (starRingEnd ℂ) ({ toFun := fun ψ e => if e ∈ B then gr ψ e else 0, map_add' := ⋯, map_smul' := ⋯ } ψ x✝) -/ simp [gr, apply_ite conj]⟩
alias_q grad_conj_q
lemma energy_re_q : (∑ b ∈ B, c b * u b * conj (u b)).re = ∑ b ∈ B, (c b).re * ‖u b‖ ^ 2 := by
  simp [mul_assoc, Complex.mul_conj, Complex.sq_norm]
alias_q energy_re_q

lemma Pos.sol_q (h : Pos B c) (e) : Sol B c e (Res B c e) := by
  have : FiniteDimensional ℂ (Grad B) := .of_injective (LinearMap.funLeft ℂ ℂ ((↑) : B → Bond) ∘ₗ (Grad B).subtype)
    fun u v k => by
      --> u v : ↥(Grad B)
      --> k : (LinearMap.funLeft ℂ ℂ Subtype.val ∘ₗ (Grad B).subtype) u = (LinearMap.funLeft ℂ ℂ Subtype.val ∘ₗ (Grad B).subtype) v
      --> ⊢ u = v
      ext e; by_cases n : e ∈ B
      --> n : e ∈ B  ⊢ ↑u e = ↑v e
      exacts [congrFun k ⟨e, n⟩, by rw [grad_zero u.2 n, grad_zero v.2 n]]
  let Q : LinearMap.BilinForm ℂ (Grad B) := ∑ b ∈ B, c b •
    .linMulLin (.proj b ∘ₗ (Grad B).subtype) (.proj b ∘ₗ (Grad B).subtype)
  have q (u v) : Q u v = ∑ b ∈ B, c b * u.1 b * v.1 b := by simp [Q, mul_assoc]
  have : Function.Injective Q := (injective_iff_map_eq_zero _).2 fun u k => by
    --> u : ↥(Grad B);  k : Q u = 0  ⊢ u = 0
    have := congrArg Complex.re (q u ⟨_, grad_conj u.2⟩).symm
    --> this : (∑ b ∈ B, c b * ↑u b * ↑⟨fun x => (starRingEnd ℂ) (↑u x), ⋯⟩ b).re = ((Q u) ⟨fun x => (starRingEnd ℂ) (↑u x), ⋯⟩).re
    rw [k, energy_re] at this
    --> this : ∑ b ∈ B, (c b).re * ‖↑u b‖ ^ 2 = (0 ⟨fun x => (starRingEnd ℂ) (↑u x), ⋯⟩).re
    ext e; by_cases n : e ∈ B
    --> n : e ∈ B  ⊢ ↑u e = ↑0 e
    · have := (sum_eq_zero_iff_of_nonneg fun b n => mul_nonneg (by linarith [h b n]) (sq_nonneg _)).1 this e n
      --> this : (c e).re * ‖↑u e‖ ^ 2 = 0
      simpa using (mul_eq_zero.1 this).resolve_left (by linarith [h e n])
    --> n : e ∉ B  ⊢ ↑u e = ↑0 e
    · exact grad_zero u.2 n
  obtain ⟨u, k⟩ := (LinearMap.injective_iff_surjective_of_finrank_eq_finrank (by simp)).1 this
    (.proj e ∘ₗ (Grad B).subtype)
  --> u : ↥(Grad B);  k : Q u = LinearMap.proj e ∘ₗ (Grad B).subtype
  exact Classical.epsilon_spec (p := Sol B c e) ⟨u, u.2, fun v hv => by rw [← q u ⟨v, hv⟩, k]; /-> v : Bond → ℂ;  hv : v ∈ Grad B  ⊢ (LinearMap.proj e ∘ₗ (Grad B).subtype) ⟨v, hv⟩ = v e -/ rfl⟩
alias_q Pos.sol_q

lemma Pos.diff_q (h : Pos B c) (h' : Pos B c') (e e') :
    Res B c' e' e = Res B c e e' - ∑ b ∈ B, (c' b - c b) * (Res B c e b * Res B c' e' b) := by
  rw [← (h.sol e).2 _ (h'.sol e').1, ← (h'.sol e').2 _ (h.sol e).1, ← sum_sub_distrib]
  --> ⊢ ∑ b ∈ B, c b * Res B c e b * Res B c' e' b = ∑ x ∈ B, (c' x * Res B c' e' x * Res B c e x - (c' x - c x) * (Res B c e x * Res B c' e' x))
  congr! 1; /-> a✝ : x✝ ∈ B  ⊢ c x✝ * Res B c e x✝ * Res B c' e' x✝ = c' x✝ * Res B c' e' x✝ * Res B c e x✝ - (c' x✝ - c x✝) * (Res B c e x✝ * Res B c' e' x✝) -/ ring
alias_q Pos.diff_q
lemma Pos.symm_q (h : Pos B c) (e e') : Res B c e' e = Res B c e e' := by simpa using h.diff h e e'
alias_q Pos.symm_q
lemma Pos.ward_q (h : Pos B c) (k : ∀ b ∈ B, t ≤ (c b).re) (e) : t * ∑ b ∈ B, ‖Res B c e b‖ ^ 2 ≤ (Res B c e e).re := by
  rw [← Complex.conj_re, ← (h.sol e).2 _ (grad_conj (h.sol e).1), energy_re, mul_sum]
  --> ⊢ ∑ i ∈ B, t * ‖Res B c e i‖ ^ 2 ≤ ∑ b ∈ B, (c b).re * ‖Res B c e b‖ ^ 2
  gcongr with b n; /-> b : Bond;  n : b ∈ B  ⊢ t ≤ (c b).re -/ exact k b n
alias_q Pos.ward_q
lemma Pos.re_q (h : Pos B c) (e) : 0 ≤ (Res B c e e).re := le_trans (by positivity) (h.ward (h · · |>.le) e)
alias_q Pos.re_q
lemma Pos.le_q (h : Pos B c) (e b) : ‖Res B c e b‖ ≤ 2 := by
  have this (b) : ‖Res B c e b‖ ^ 2 ≤ 2 * ‖Res B c e e‖ := by
    by_cases n : b ∈ B
    --> n : b ∈ B
    · linarith [single_le_sum (fun b _ => sq_nonneg ‖Res B c e b‖) n, h.ward (h · · |>.le) e, (Res B c e e).re_le_norm]
    --> n : b ∉ B
    · simp [grad_zero (h.sol e).1 n]
  nlinarith [this b, show ‖Res B c e e‖ ≤ 2 by nlinarith [this e]]
alias_q Pos.le_q

noncomputable def ext (B : Finset Bond) (c : B → ℂ) (e : Bond) : ℂ := if h : e ∈ B then c ⟨e, h⟩ else 1
lemma ext_res_q (h : e ∈ B) : ext B (B.restrict c) e = c e := dif_pos h
alias_q ext_res_q
lemma diff_ext_q (e) : Differentiable ℂ (ext B · e) := by unfold ext; /-> ⊢ Differentiable ℂ fun x => if h : e ∈ B then x ⟨e, h⟩ else 1 -/ split_ifs <;> fun_prop
alias_q diff_ext_q
attribute [fun_prop] diff_ext
lemma pos_ext_q {z : B → ℂ} : Pos B (ext B z) ↔ ∀ e, 1 / 2 < (z e).re := by
  simp +contextual [Pos, ext, -Prod.forall]
alias_q pos_ext_q
lemma pos_open_q (B) : IsOpen {z | Pos B (ext B z)} := by
  simp only [pos_ext, Set.setOf_forall]
  --> ⊢ IsOpen (⋂ i, {x | 1 / 2 < (x i).re})
  exact isOpen_iInter_of_finite fun _ => isOpen_lt (by fun_prop) (by fun_prop)
alias_q pos_open_q
lemma Pos.res_q (h : Pos B c) : Pos B (ext B (B.restrict c)) := pos_ext.2 fun e => h e e.2
alias_q Pos.res_q

/-- Bounded holomorphic functions of the conductances in `B`. -/
structure BH (B : Finset Bond) (M : ℝ) (h : (Bond → ℂ) → ℂ) : Prop where
  dep : ∀ c c', (∀ e ∈ B, c e = c' e) → h c = h c'
  le : ∀ c, Pos B c → ‖h c‖ ≤ M
  diff : ∀ z, Pos B (ext B z) → DifferentiableAt ℂ (fun z => h (ext B z)) z

lemma bh_res_q (B e e') : BH B 2 (Res B · e e') where
  dep c c' h := by unfold Res Sol; /-> ⊢ Classical.epsilon (fun u => u ∈ Grad B ∧ ∀ v ∈ Grad B, ∑ b ∈ B, c b * u b * v b = v e) e' = Classical.epsilon (fun u => u ∈ Grad B ∧ ∀ v ∈ Grad B, ∑ b ∈ B, c' b * u b * v b = v e) e' -/ simp +contextual only [h]
  le c h := h.le e e'
  diff z h := by
    --> ⊢ DifferentiableAt ℂ (fun z => Res B (ext B z) e e') z
    have k (e e') : (fun w => Res B (ext B w) e' e) =ᶠ[𝓝 z] _ :=
      Eventually.mono ((pos_open B).mem_nhds h) fun w h' => h.diff h' e e'
    --> k : ∀ (e e' : Bond), (fun w => Res B (ext B w) e' e) =ᶠ[𝓝 z] fun w => Res B (ext B z) e e' - ∑ b ∈ B, (ext B w b - ext B z b) * (Res B (ext B z) e b * Res B (ext B w) e' b)
    have d (b) := ((diff_ext (B := B) b z).sub_const (ext B z b)).hasFDerivAt
    --> d : ∀ (b : Bond), HasFDerivAt (fun y => ext B y b - ext B z b) (fderiv ℂ (fun y => ext B y b - ext B z b) z) z
    have t (b) : ContinuousAt (fun w => Res B (ext B w) e b) z := by
      refine .congr (continuousAt_const.sub (tendsto_finset_sum _ fun a _ => ?_)) (k b e).symm
      --> a : Bond;  x✝ : a ∈ B
      --> ⊢ Tendsto (fun w => (ext B w a - ext B z a) * (Res B (ext B z) b a * Res B (ext B w) e a)) (𝓝 z) (𝓝 ((ext B z a - ext B z a) * (Res B (ext B z) b a * Res B (ext B z) e a)))
      simp only [sub_self, zero_mul, ← mul_assoc]
      --> ⊢ Tendsto (fun w => (ext B w a - ext B z a) * Res B (ext B z) b a * Res B (ext B w) e a) (𝓝 z) (𝓝 0)
      refine .zero_mul_isBoundedUnder_le (by simpa using (d a).continuousAt.tendsto.mul_const _) ⟨2, ?_⟩
      --> ⊢ ∀ᶠ (x : ℝ) in Filter.map ((fun x => ‖x‖) ∘ fun w => Res B (ext B w) e a) (𝓝 z), (fun x1 x2 => x1 ≤ x2) x 2
      exact eventually_map.2 <| Eventually.mono ((pos_open B).mem_nhds h) fun w h' => h'.le ..
    refine .congr_of_eventuallyEq (.const_sub (.fun_sum fun b _ => ?_) _) (k e' e)
    --> b : Bond;  x✝ : b ∈ B
    --> ⊢ DifferentiableAt ℂ (fun y => (ext B y b - ext B z b) * (Res B (ext B z) e' b * Res B (ext B y) e b)) z
    have o := ((d b).isBigO_sub.norm_right.mul_isLittleO ((Asymptotics.isLittleO_one_iff ℝ).2
      (tendsto_sub_nhds_zero_iff.2 (t b)))).const_mul_left (Res B (ext B z) e' b)
    --> o : (fun x => Res B (ext B z) e' b * ((ext B x b - ext B z b - (ext B z b - ext B z b)) * (Res B (ext B x) e b - (fun w => Res B (ext B w) e b) z))) =o[𝓝 z] fun x => ‖x - z‖ * 1
    simp only [mul_one, Asymptotics.isLittleO_norm_right] at o
    --> o : (fun x => Res B (ext B z) e' b * (… * (Res B (ext B x) e b - Res B (ext B z) e b))) =o[𝓝 z] fun x => x - z
    exact ⟨_, .of_isLittleO <| (o.add ((d b).mul_const (Res B (ext B z) e' b * Res B (ext B z) e b)).isLittleO).congr_left
      fun w => by rw [← add_sub_assoc, sub_left_inj]; ring⟩
alias_q bh_res_q

noncomputable def dv (B : Finset Bond) (h : (Bond → ℂ) → ℂ) (c : Bond → ℂ) := fderiv ℂ (fun z => h (ext B z)) (B.restrict c)
noncomputable def pd (B : Finset Bond) (h : (Bond → ℂ) → ℂ) (c : Bond → ℂ) (e : Bond) : ℂ := dv B h c (B.restrict (Pi.single e 1 : Bond → ℂ))
lemma dv_eq_q (h) : dv B h c (B.restrict v) = ∑ e ∈ B, v e * pd B h c e := by
  simp only [pd, ← smul_eq_mul, ← map_smul, ← map_sum]
  --> ⊢ (dv B h c) (B.restrict v) = (dv B h c) (∑ x ∈ B, v x • B.restrict (Pi.single x 1))
  congr; ext b; /-> b : ↥B  ⊢ B.restrict v b = (∑ x ∈ B, v x • B.restrict (Pi.single x 1)) b -/ simp [Pi.single_apply]
alias_q dv_eq_q
lemma res_le_q (B : Finset Bond) (v : Bond → ℂ) : ‖B.restrict v‖ ≤ ∑ e ∈ B, ‖v e‖ :=
  (pi_norm_le_iff_of_nonneg (by positivity)).2 fun e => single_le_sum (f := (‖v ·‖)) (by simp) e.2
alias_q res_le_q
lemma res_single_q (B : Finset Bond) (e) (a : ℂ) : ‖B.restrict (Pi.single e a : Bond → ℂ)‖ ≤ ‖a‖ :=
  (pi_norm_le_iff_of_nonneg (by positivity)).2 fun b => by simp [Pi.single_apply]; /-> ⊢ ‖if ↑b = e then a else 0‖ ≤ ‖a‖ -/ split_ifs <;> simp
alias_q res_single_q

lemma ball_re_q {z w : B → ℂ} (h : w ∈ Metric.ball z t) (e) : (z e).re - t < (w e).re := by
  have := (Complex.re_le_norm _).trans_lt ((norm_le_pi_norm _ e).trans_lt (mem_ball_iff_norm'.1 h))
  --> this : ((z - w) e).re < t
  simp at this; /-> this : (z e).re - (w e).re < t -/ linarith
alias_q ball_re_q
lemma ball_pos_q {z w : B → ℂ} (k : ∀ e, 1 / 2 + t ≤ (z e).re) (h : w ∈ Metric.ball z t) : Pos B (ext B w) :=
  pos_ext.2 fun e => by linarith [ball_re h e, k e]
alias_q ball_pos_q
lemma Pos1.half_q (p : Pos1 c) (e) : 1 / 2 + 1 / 2 ≤ (B.restrict c e).re := le_trans (by norm_num) (p e)
alias_q Pos1.half_q

namespace BH
variable {M M' : ℝ} {h h' : (Bond → ℂ) → ℂ} (H : BH B M h) (H' : BH B M' h')
lemma const_q (a : ℂ) : BH B ‖a‖ fun _ => a := ⟨by simp, by simp, by simp⟩
alias_q const_q
include H
lemma nn_q : 0 ≤ M := nonneg_of_norm (H.le 1 (Pos1.pos fun _ => le_rfl))
alias_q nn_q
lemma eq_q (c) : h (ext B (B.restrict c)) = h c := H.dep _ _ fun _ => ext_res
alias_q eq_q
include H' in
lemma mul_q : BH B (M * M') fun c => h c * h' c :=
  ⟨fun _ _ k => by rw [H.dep _ _ k, H'.dep _ _ k], fun c p => norm_mul_le_of_le (H.le c p) (H'.le c p),
    fun z p => (H.diff z p).mul (H'.diff z p)⟩
alias_q mul_q
include H' in
lemma sub_q : BH B (M + M') fun c => h c - h' c :=
  ⟨fun _ _ k => by rw [H.dep _ _ k, H'.dep _ _ k], fun c p => norm_sub_le_of_le (H.le c p) (H'.le c p),
    fun z p => (H.diff z p).sub (H'.diff z p)⟩
alias_q sub_q
lemma exp_q : BH B M.exp fun c => (h c).exp :=
  ⟨fun _ _ k => by rw [H.dep _ _ k], fun c p => (Complex.norm_exp_le_exp_norm _).trans (by grw [H.le c p]),
    fun z p => (H.diff z p).cexp⟩
alias_q exp_q
lemma comp_q {f : (Bond → ℂ) → Bond → ℂ} (a : ∀ c c', (∀ e ∈ B, c e = c' e) → ∀ e ∈ B, f c e = f c' e)
    (p : ∀ c, Pos B c → Pos B (f c)) (d : ∀ z, Pos B (ext B z) → ∀ e, DifferentiableAt ℂ (fun z => f (ext B z) e) z) :
    BH B M fun c => h (f c) :=
  ⟨fun _ _ k => H.dep _ _ (a _ _ k), fun c k => H.le _ (p c k), fun z k => by
    --> ⊢ DifferentiableAt ℂ (fun z => h (f (ext B z))) z
    simpa only [Function.comp_def, H.eq] using
      (H.diff _ (p _ k).res).comp z (f := fun z => B.restrict (f (ext B z))) (differentiableAt_pi.2 fun e => d z k e)⟩
alias_q comp_q

lemma mono_q {B' : Finset Bond} (s : B ⊆ B') : BH B' M h :=
  ⟨fun _ _ k => H.dep _ _ fun e n => k e (s n), fun c k => H.le _ fun e n => k e (s n), fun z k => by
    --> ⊢ DifferentiableAt ℂ (fun z => h (ext B' z)) z
    simpa only [Function.comp_def, H.eq] using (H.diff _ (Pos.res fun e n => k e (s n))).comp z
      (f := fun z => B.restrict (ext B' z)) (differentiableAt_pi.2 fun e => diff_ext e z)⟩
alias_q mono_q

lemma cauchy_q {z : B → ℂ} (t0 : 0 < t) (k : ∀ e, 1 / 2 + t ≤ (z e).re) :
    ‖fderiv ℂ (fun z => h (ext B z)) z‖ ≤ (M + M) / t :=
  Complex.norm_fderiv_le_div_of_mapsTo_ball (fun w i => (H.diff w (ball_pos k i)).differentiableWithinAt)
    (fun _ i => mem_closedBall_iff_norm.2 <| norm_sub_le_of_le (H.le _ (ball_pos k i))
      (H.le _ (ball_pos k (Metric.mem_ball_self t0)))) t0
alias_q cauchy_q
lemma dv_le_q (p : Pos1 c) (v) : ‖dv B h c v‖ ≤ 4 * M * ‖v‖ :=
  (dv B h c).le_of_opNorm_le ((H.cauchy one_half_pos p.half).trans_eq (by ring)) v
alias_q dv_le_q

lemma taylor_q (p : Pos1 c) (q : Pos1 (c + v)) (l : ‖B.restrict v‖ ≤ t) :
    ‖h (c + v) - h c - ∑ e ∈ B, v e * pd B h c e‖ ≤ 16 * M * t ^ 2 := by
  have := H.nn
  --> this : 0 ≤ M
  grw [← dv_eq, ← l]
  --> ⊢ ‖h (c + v) - h c - (dv B h c) (B.restrict v)‖ ≤ 16 * M * ‖B.restrict v‖ ^ 2
  have e : h (c + v) = h (ext B (B.restrict c + B.restrict v)) := (H.eq _).symm
  have k (w) (q : Pos B (ext B w)) (v) := norm_sub_le_of_le (norm_sub_le_of_le (H.le _ q) (H.le _ p.pos)) (H.dv_le p v)
  --> k : ∀ (w : ↥B → ℂ), Pos B (ext B w) → ∀ (v : ↥B → ℂ), ‖h (ext B w) - h c - (dv B h c) v‖ ≤ M + M + 4 * M * ‖v‖
  obtain l | l := le_or_gt (1 / 2) ‖B.restrict v‖
  --> l : 1 / 2 ≤ ‖B.restrict v‖
  · grw [e, k (B.restrict c + B.restrict v) q.pos.res]
    --> ⊢ M + M + 4 * M * ‖B.restrict v‖ ≤ 16 * M * ‖B.restrict v‖ ^ 2
    nlinarith [mul_nonneg this (sub_nonneg.2 l)]
  --> l : ‖B.restrict v‖ < 1 / 2
  have := Complex.dist_le_mul_div_pow_of_mapsTo_ball_of_isLittleO (c := B.restrict c) (z := B.restrict c + B.restrict v)
    (f := fun w => h (ext B w) - h c - dv B h c (w - B.restrict c)) (R₁ := 1 / 2) (R₂ := 4 * M) (n := 1)
    (fun w i => (((H.diff w (ball_pos p.half i)).sub_const _).sub (by fun_prop)).differentiableWithinAt)
    (fun w i => by
      --> w : ↥B → ℂ;  i : w ∈ Metric.ball (B.restrict c) (1 / 2)
      --> ⊢ (fun w => h (ext B w) - h c - (dv B h c) (w - B.restrict c)) w ∈ Metric.closedBall (h (ext B (B.restrict c)) - h c - (dv B h c) (B.restrict c - B.restrict c)) (4 * M)
      simp only [H.eq, sub_self, map_zero, mem_closedBall_zero_iff]
      --> ⊢ ‖h (ext B w) - h c - (dv B h c) (w - B.restrict c)‖ ≤ 4 * M
      grw [k w (ball_pos p.half i), mem_ball_iff_norm.1 i]; /-> ⊢ M + M + 4 * M * (1 / 2) ≤ 4 * M -/ linarith)
    (by simpa [H.eq, dv] using (H.diff _ p.pos.res).hasFDerivAt.isLittleO) (by simpa using l)
  --> this : dist (h (ext B (B.restrict c + B.restrict v)) - h c - (dv B h c) (B.restrict c + B.restrict v - B.restrict c)) (h (ext B (B.restrict c)) - h c - (dv B h c) (B.restrict c - B.restrict c)) ≤ 4 * M * (dist (B.restrict c + B.restrict v) (B.restrict c) / (1 / 2)) ^ (1 + 1)
  simp [H.eq] at this
  --> this : ‖h (ext B (B.restrict c + B.restrict v)) - h c - (dv B h c) (B.restrict v)‖ ≤ 4 * M * (‖B.restrict v‖ * 2) ^ 2
  rw [e]; /-> ⊢ ‖h (ext B (B.restrict c + B.restrict v)) - h c - (dv B h c) (B.restrict v)‖ ≤ 16 * M * ‖B.restrict v‖ ^ 2 -/ linarith
alias_q taylor_q

lemma cont_q {X : Type} [TopologicalSpace X] {f : X → Bond → ℂ} (c : Continuous f) (p : ∀ x, Pos B (f x)) :
    Continuous fun x => h (f x) := continuous_iff_continuousAt.2 fun x => by
  --> ⊢ ContinuousAt (fun x => h (f x)) x
  simpa only [Function.comp_def, H.eq] using
    (H.diff _ (p x).res).continuousAt.comp (f := fun x => B.restrict (f x)) (by fun_prop)
alias_q cont_q
lemma mom_q {X : Type} [TopologicalSpace X] [MeasurableSpace X] [OpensMeasurableSpace X] {m : Measure X}
    [IsFiniteMeasure m] {f : X → Bond → ℂ} (c : Continuous f) (p : ∀ x, Pos B (f x)) : Mom m fun x => h (f x) :=
  (Mom.const M).le (H.cont c p).aestronglyMeasurable fun x => H.le _ (p x)
alias_q mom_q
end BH

lemma bh_sum_q {ι : Type} (s : Finset ι) (a : ι → ℂ) {h : ι → (Bond → ℂ) → ℂ} (H : ∀ i, ∃ M, BH B M (h i)) :
    ∃ M, BH B M fun c => ∑ i ∈ s, a i * h i c := by
  induction s using Finset.cons_induction with
  --> ⊢ ∃ M, BH B M fun c => ∑ i ∈ ∅, a i * h i c
  | empty => exact ⟨_, .const 0⟩
  --> i : ι;  n : i ∉ s;  ih : ∃ M, BH B M fun c => ∑ i ∈ s, a i * h i c
  --> ⊢ ∃ M, BH B M fun c => ∑ i ∈ cons i s n, a i * h i c
  | cons i s n ih => exact ⟨_, by simpa [add_comm (a i * _)] using ih.choose_spec.sub ((BH.const (-a i)).mul (H i).choose_spec)⟩
alias_q bh_sum_q

noncomputable def cv (x : Ω) (e : Bond) : ℂ := cc e x
lemma cv_pos_q (x) : Pos1 (cv x) := fun e => cc_re e x
alias_q cv_pos_q
lemma cont_cv_q : Continuous cv := continuous_pi cont_cc
alias_q cont_cv_q
attribute [fun_prop] cont_cv

/-- Random variables that are holomorphic in the conductances. -/
noncomputable def Hol (D : Dom) (H : Ω → ℂ) : Prop := Mom D.ν H ∧ ∃ H' : Bond → Ω → ℂ, (∀ e, Mom D.ν (H' e)) ∧ ∀ v x,
  HasDerivAt (fun t : ℝ => H (x + t • v)) (∑ e ∈ bonds D.S, (2 * η e x * η e v + sg e v * Complex.I) * H' e x) 0

lemma η_line_q (e) (x v : Ω) : HasDerivAt (fun t : ℝ => η e (x + t • v)) (η e v) 0 := by
  simpa [η, gr_line] using hasD_line (η e x) (η e v)
alias_q η_line_q
lemma cc_line_q (e) (x v : Ω) : HasDerivAt (fun t : ℝ => cc e (x + t • v)) (2 * η e x * η e v + sg e v * Complex.I) 0 :=
  ((((η_line e x v).ofReal_comp.fun_pow 2).const_add 1).fun_add
    ((hasD_line (sg e x) (sg e v)).ofReal_comp.mul_const _)).congr_deriv (by simp)
alias_q cc_line_q

variable {D : Dom} {H G : Ω → ℂ}
lemma BH.hol_q {M : ℝ} {h} (H : BH (bonds D.S) M h) : Hol D fun x => h (cv x) := by
  refine ⟨H.mom cont_cv (cv_pos · |>.pos), fun e x => pd (bonds D.S) h (cv x) e, fun e => ?_, fun v x => ?_⟩
  --> e : Bond  ⊢ Mom D.ν ((fun e x => pd (bonds D.S) h (cv x) e) e)
  · refine (Mom.const _).le (Measurable.aestronglyMeasurable ?_) fun x =>
      H.dv_le (cv_pos x) ((bonds D.S).restrict (Pi.single e 1 : Bond → ℂ))
    --> ⊢ Measurable ((fun e x => pd (bonds D.S) h (cv x) e) e)
    exact (measurable_fderiv_apply_const ℂ _ _).comp (by fun_prop)
  --> v x : Ω
  --> ⊢ HasDerivAt (fun t => (fun x => h (cv x)) (x + t • v)) (∑ e ∈ bonds D.S, (2 * ↑(η e x) * ↑(η e v) + ↑(sg e v) * Complex.I) * (fun e x => pd (bonds D.S) h (cv x) e) e x) 0
  rw [← dv_eq]
  --> ⊢ HasDerivAt … ((dv (bonds D.S) h (cv x)) ((bonds D.S).restrict fun e => 2 * ↑(η e x) * ↑(η e v) + ↑(sg e v) * Complex.I)) 0
  simpa only [Function.comp_def, H.eq] using! (H.diff _ (cv_pos x).pos.res).hasFDerivAt.restrictScalars ℝ
    |>.comp_hasDerivAt_of_eq 0 (f := fun t : ℝ => (bonds D.S).restrict (cv (x + t • v)))
      (hasDerivAt_pi.2 fun e => cc_line e x v) (by simp)
alias_q BH.hol_q
lemma Hol.const_q (a : ℂ) : Hol D fun _ => a := (BH.const a).hol
alias_q Hol.const_q
lemma Hol.cc_q (h : e ∈ bonds D.S) (a : ℂ) : Hol D fun x => cc e x - a :=
  ⟨by fun_prop, fun b _ => if b = e then 1 else 0, fun _ => .const _, fun v x => by simpa [h] using cc_line e x v⟩
alias_q Hol.cc_q
lemma Hol.mul_q (h : Hol D H) (g : Hol D G) : Hol D fun x => H x * G x := by
  obtain ⟨_, H', _, h⟩ := h
  --> left✝¹ : Mom D.ν H;  H' : Bond → Ω → ℂ;  left✝ : ∀ (e : Bond), Mom D.ν (H' e)
  --> h : ∀ (v x : Ω), HasDerivAt (fun t => H (x + t • v)) (∑ e ∈ bonds D.S, (2 * ↑(η e x) * ↑(η e v) + ↑(sg e v) * Complex.I) * H' e x) 0
  obtain ⟨_, G', _, g⟩ := g
  --> left✝¹ : Mom D.ν G;  G' : Bond → Ω → ℂ;  left✝ : ∀ (e : Bond), Mom D.ν (G' e)
  --> g : ∀ (v x : Ω), HasDerivAt (fun t => G (x + t • v)) (∑ e ∈ bonds D.S, (2 * ↑(η e x) * ↑(η e v) + ↑(sg e v) * Complex.I) * G' e x) 0
  refine ⟨by fun_prop, fun e x => H' e x * G x + G' e x * H x, fun e => by fun_prop,
    fun v x => ((h v x).fun_mul (g v x)).congr_deriv ?_⟩
  --> v x : Ω
  --> ⊢ (∑ e ∈ bonds D.S, (2 * ↑(η e x) * ↑(η e v) + ↑(sg e v) * Complex.I) * H' e x) * G (x + 0 • v) + H (x + 0 • v) * ∑ e ∈ bonds D.S, (2 * ↑(η e x) * ↑(η e v) + ↑(sg e v) * Complex.I) * G' e x = ∑ e ∈ bonds D.S, (2 * ↑(η e x) * ↑(η e v) + ↑(sg e v) * Complex.I) * (fun e x => H' e x * G x + G' e x * H x) e x
  simp [mul_add, sum_add_distrib, ← mul_assoc, ← sum_mul, mul_comm (H x)]
alias_q Hol.mul_q

variable {ι : Type} [Fintype ι]
noncomputable def lf (s : ι → Bond) (f : ι → ℝ) (x : Ω) : ℝ := ∑ i, f i * η (s i) x
lemma mom_lf_q (s : ι → Bond) (f) : Mom D.ν (lf s f) := by unfold lf; /-> ⊢ Mom D.ν fun x => ∑ i, f i * η (s i) x -/ fun_prop
alias_q mom_lf_q
attribute [fun_prop] mom_lf
variable {s : ι → Bond} {f : ι → ℝ} {F : Ω → ℂ} {F' : ι → Ω → ℂ} (mF : Mom D.ν F) (mF' : ∀ i, Mom D.ν (F' i))
  (d : ∀ v x, HasDerivAt (fun t : ℝ => F (x + t • v)) (∑ i, η (s i) v * F' i x) 0) (hs : ∀ i, s i ∈ bonds D.S)
include mF mF' d hs

lemma Hol.sd_q (h : Hol D H) (hu : u ∈ Grad (bonds D.S)) :
    ∑ e ∈ bonds D.S, u e * ∫ x, El.cc e x * η e x * F x * H x ∂D.ν = ∑ i, u (s i) * ∫ x, F' i x * H x ∂D.ν := by
  suffices k : ∀ ψ : Cfg, (∀ p ∉ D.S.erase 0, ψ p = 0) → ∑ e ∈ bonds D.S, ↑(gr ψ e) *
      ∫ x, El.cc e x * η e x * F x * H x ∂D.ν = ∑ i, ↑(gr ψ (s i)) * ∫ x, F' i x * H x ∂D.ν by
    --> k : ∀ (ψ : Cfg), (∀ p ∉ D.S.erase 0, ψ p = 0) → ∑ e ∈ bonds D.S, ↑(gr ψ e) * ∫ (x : Ω), El.cc e x * ↑(η e x) * F x * H x ∂D.ν = ∑ i, ↑(gr ψ (s i)) * ∫ (x : Ω), F' i x * H x ∂D.ν
    obtain ⟨ψ, hu⟩ := hu
    --> ψ : Site → ℂ
    --> hu : { toFun := fun ψ e => if e ∈ bonds D.S then gr ψ e else 0, map_add' := ⋯, map_smul' := ⋯ } ψ = u
    let P (g : ℂ → ℝ) (p : Site) := if p ∈ D.S then g (ψ p) - g (ψ 0) else 0
    have k (g) := k (P g) (by grind)
    --> k : ∀ (g : ℂ → ℝ), ∑ e ∈ bonds D.S, ↑(gr (P g) e) * … = ∑ i, ↑(gr (P g) (s i)) * ∫ (x : Ω), F' i x * H x ∂D.ν
    have a (e) (n : e ∈ bonds D.S) : u e = ↑(gr (P (·.re)) e) + Complex.I * ↑(gr (P (·.im)) e) := by
      simp [← hu, n, gr, P, mem_bonds.1 n, Complex.ext_iff]
    have b (i) := a _ (hs i)
    --> b : ∀ (i : ι), u (s i) = ↑(gr (P fun x => x.re) (s i)) + Complex.I * ↑(gr (P fun x => x.im) (s i))
    simp +contextual only [a, b, add_mul, mul_add, sum_add_distrib, mul_assoc Complex.I, mul_left_comm _ Complex.I, ← mul_sum, k]
  intro ψ hψ
  --> ψ : Cfg;  hψ : ∀ p ∉ D.S.erase 0, ψ p = 0
  obtain ⟨_, H', _, h⟩ := h
  --> left✝¹ : Mom D.ν H;  H' : Bond → Ω → ℂ;  left✝ : ∀ (e : Bond), Mom D.ν (H' e)
  --> h : ∀ (v x : Ω), HasDerivAt (fun t => H (x + t • v)) (∑ e ∈ bonds D.S, (2 * ↑(η e x) * ↑(η e v) + ↑(sg e v) * Complex.I) * H' e x) 0
  have a := (D.ibp hψ).prod (fun x => F x * H x) _ (fun x => (d _ x).fun_mul (h _ x)) (show Integrable _ D.ν by mom)
    (show Integrable _ D.ν by simp only [zero_smul, add_zero, ← η.eq_1]; /-> ⊢ Integrable (fun x => (∑ i, ↑(η (s i) (ψ, 0)) * F' i x) * H x + F x * … - ↑(∑ x_1 ∈ bonds D.S, gr ψ x_1 * (η x_1 x + η x_1 x ^ 3)) * (F x * H x)) D.ν -/ mom)
  --> a : ∫ (x : Cfg × (Bond → ℝ)), (∑ i, ↑(η (s i) (ψ, 0)) * F' i x) * H (x + 0 • (ψ, 0)) + F (x + 0 • (ψ, 0)) * ∑ e ∈ bonds D.S, (2 * ↑(η e x) * ↑(η e (ψ, 0)) + ↑(sg e (ψ, 0)) * Complex.I) * H' e x - ↑((fun x => ∑ e ∈ bonds D.S, gr ψ e * (gr x.1 e + gr x.1 e ^ 3)) x) * (F x * H x) ∂D.μ.prod γ = 0
  have b (e) := ν_ibp D e (fun x => η e x * F x * H x) _
    (fun x => ((η_line e x _).ofReal_comp.fun_mul (d _ x)).fun_mul (h _ x)) (by mom) (by simp only [zero_smul, add_zero]; /-> e : Bond  ⊢ Integrable (fun x => (↑(η e (0, Pi.single e 1)) * F x + ↑(η e x) * ∑ i, ↑(η (s i) (0, Pi.single e 1)) * F' i x) * H x + ↑(η e x) * F x * ∑ e_1 ∈ bonds D.S, (2 * ↑(η e_1 x) * ↑(η e_1 (0, Pi.single e 1)) + ↑(sg e_1 (0, Pi.single e 1)) * Complex.I) * H' e_1 x - ↑(sg e x / 2) * (↑(η e x) * F x * H x)) D.ν -/ mom)
  have := congrArg₂ (· + ·) a (sum_eq_zero (s := bonds D.S) fun e _ => mul_eq_zero_of_right (2 * Complex.I * ↑(gr ψ e)) (b e))
  simp only [zero_smul, add_zero, ← η.eq_1, ← Dom.ν.eq_1] at this
  rw [eq_comm, ← sub_eq_zero, ← this]
  simp (disch := (intros; fun_prop)) only [← integral_const_mul, ← i_sum, ← i_add, ← i_sub]
  refine i_congr fun x => ?_
  --> x : Ω  ⊢ (long)
  have z (e y) : η e (0, y) = 0 := by simp [η, gr]
  simp +contextual [lf, z, sg, Pi.single_apply, apply_ite Complex.ofReal, show ∀ e, η e (ψ, 0) = gr ψ e from fun _ => rfl]
  simp only [sub_eq_add_neg, add_assoc, sum_mul univ, mul_assoc, add_right_inj]
  --> ⊢ -∑ x_1 ∈ bonds D.S, ↑(gr ψ x_1) * (El.cc x_1 x * (↑(η x_1 x) * (F x * H x))) = F x * ∑ x_1 ∈ bonds D.S, 2 * (↑(η x_1 x) * (↑(gr ψ x_1) * H' x_1 x)) + (-((∑ x_1 ∈ bonds D.S, ↑(gr ψ x_1) * (↑(η x_1 x) + ↑(η x_1 x) ^ 3)) * (F x * H x)) + ∑ x_1 ∈ bonds D.S, 2 * (Complex.I * (↑(gr ψ x_1) * (↑(η x_1 x) * (F x * (Complex.I * H' x_1 x)) + -(↑(x.2 x_1) / 2 * (↑(η x_1 x) * (F x * H x)))))))
  simp only [sum_mul, mul_sum, ← sum_neg_distrib, ← sum_add_distrib, El.cc, sg]
  --> ⊢ ∑ x_1 ∈ bonds D.S, -(↑(gr ψ x_1) * ((1 + ↑(η x_1 x) ^ 2 + ↑(x.2 x_1) * Complex.I) * (↑(η x_1 x) * (F x * H x)))) = ∑ x_1 ∈ bonds D.S, (F x * (2 * …) + (-(… * (F x * H x)) + …))
  congr! 1; ring_nf; simp; /-> x✝ : Bond;  a✝ : x✝ ∈ bonds D.S  ⊢ -(↑(gr ψ x✝) * ↑(η x✝ x) * ↑(x.2 x✝) * Complex.I * F x * H x) - ↑(gr ψ x✝) * ↑(η x✝ x) * F x * H x = -(↑(gr ψ x✝) * ↑(η x✝ x) * ↑(x.2 x✝) * Complex.I * F x * H x) + -(↑(gr ψ x✝) * ↑(η x✝ x) * F x * H' x✝ x * 2) - ↑(gr ψ x✝) * ↑(η x✝ x) * F x * H x + ↑(gr ψ x✝) * ↑(η x✝ x) * F x * H' x✝ x * 2 -/ try ring
alias_q Hol.sd_q

/-- Given the conductances, the field is Gaussian, as far as holomorphic functions can tell. -/
lemma Hol.key'_q (h : Hol D H) (he : e ∈ bonds D.S) :
    ∫ x, η e x * F x * H x ∂D.ν = ∫ x, (∑ i, Res (bonds D.S) (cv x) e (s i) * F' i x) * H x ∂D.ν := by
  set B := bonds D.S
  --> ⊢ ∫ (x : Ω), ↑(η e x) * F x * H x ∂D.ν = ∫ (x : Ω), (∑ i, Res B (cv x) e (s i) * F' i x) * H x ∂D.ν
  have p : Pos B 1 := Pos1.pos fun _ => le_rfl
  have r (b) := (bh_res B e b).hol
  --> r : ∀ (b : Bond), Hol D fun x => Res B (cv x) e b
  have m (b) := (r b).1
  --> m : ∀ (b : Bond), Mom D.ν fun x => Res B (cv x) e b
  have := h.1
  --> this : Mom D.ν H
  have := sum_congr (rfl : B = B) fun b _ => ((r b).mul h).sd mF mF' d hs (p.sol b).1
  --> this : ∑ b ∈ B, ∑ e_1 ∈ bonds D.S, Res B 1 b e_1 * ∫ (x : Ω), El.cc e_1 x * ↑(η e_1 x) * F x * (Res B (cv x) e b * H x) ∂D.ν = ∑ b ∈ B, ∑ i, Res B 1 b (s i) * ∫ (x : Ω), F' i x * (Res B (cv x) e b * H x) ∂D.ν
  have P (x a) : ∑ b ∈ B, Res B 1 b a * Res B (cv x) e b = Res B (cv x) e a := by
    simpa [p.symm a] using (p.sol a).2 _ ((cv_pos x).pos.sol e).1
  have Q (x) : ∑ a ∈ B, El.cc a x * Res B (cv x) e a * η a x = η e x := by
    simpa +contextual [he, η, gr, cv] using ((cv_pos x).pos.sol (B := B) e).2 _ ⟨(x.1 ·), rfl⟩
  obtain ⟨R, hR⟩ : ∃ R : Bond → Ω → ℂ, ∀ b x, Res B (cv x) e b = R b x := ⟨_, fun _ _ => rfl⟩
  simp only [hR] at *
  --> r : ∀ (b : Bond), Hol D fun x => R b x;  m : ∀ (b : Bond), Mom D.ν fun x => R b x
  --> this : ∑ x ∈ B, ∑ x_1 ∈ bonds D.S, Res B 1 x x_1 * ∫ (x_2 : Ω), El.cc x_1 x_2 * ↑(η x_1 x_2) * F x_2 * (R x x_2 * H x_2) ∂D.ν = ∑ x ∈ B, ∑ x_1, Res B 1 x (s x_1) * ∫ (x_2 : Ω), F' x_1 x_2 * (R x x_2 * H x_2) ∂D.ν
  --> P : ∀ (x : Ω) (a : Bond), ∑ x_1 ∈ B, Res B 1 x_1 a * R x_1 x = R a x
  --> Q : ∀ (x : Ω), ∑ x_1 ∈ B, El.cc x_1 x * R x_1 x * ↑(η x_1 x) = ↑(η e x)
  --> hR : ∀ (b : Bond) (x : Ω), True
  --> ⊢ ∫ (x : Ω), ↑(η e x) * F x * H x ∂D.ν = ∫ (x : Ω), (∑ x_1, R (s x_1) x * F' x_1 x) * H x ∂D.ν
  simp (disch := (intros; fun_prop)) only [← integral_const_mul, ← i_sum] at this
  --> this : ∫ (x : Ω), ∑ i ∈ B, ∑ i_1 ∈ bonds D.S, Res B 1 i i_1 * (El.cc i_1 x * ↑(η i_1 x) * F x * (R i x * H x)) ∂D.ν = ∫ (x : Ω), ∑ i ∈ B, ∑ i_1, Res B 1 i (s i_1) * (F' i_1 x * (R i x * H x)) ∂D.ν
  refine (i_congr fun x => ?_).trans (this.trans (i_congr fun x => ?_))
  --> x : Ω
  --> ⊢ ↑(η e x) * F x * H x = ∑ i ∈ B, ∑ i_1 ∈ bonds D.S, Res B 1 i i_1 * (El.cc i_1 x * ↑(η i_1 x) * F x * (R i x * H x))
  · rw [← Q, sum_comm, sum_mul, sum_mul]
    --> ⊢ ∑ i ∈ B, El.cc i x * R i x * ↑(η i x) * F x * H x = ∑ y ∈ bonds D.S, ∑ x_1 ∈ B, Res B 1 x_1 y * (El.cc y x * ↑(η y x) * F x * (R x_1 x * H x))
    congr! 1 with a
    --> a : Bond;  a✝ : a ∈ bonds D.S
    --> ⊢ El.cc a x * R a x * ↑(η a x) * F x * H x = ∑ x_1 ∈ B, Res B 1 x_1 a * (El.cc a x * ↑(η a x) * F x * (R x_1 x * H x))
    rw [← P]; simp only [mul_sum, sum_mul]; congr! 1; /-> a✝ : x✝ ∈ B  ⊢ El.cc a x * (Res B 1 x✝ a * R x✝ x) * ↑(η a x) * F x * H x = Res B 1 x✝ a * (El.cc a x * ↑(η a x) * F x * (R x✝ x * H x)) -/ ring
  --> x : Ω
  --> ⊢ ∑ i ∈ B, ∑ i_1, Res B 1 i (s i_1) * (F' i_1 x * (R i x * H x)) = (∑ x_1, R (s x_1) x * F' x_1 x) * H x
  · simp only [sum_mul]; rw [sum_comm]
    --> ⊢ ∑ y, ∑ x_1 ∈ B, Res B 1 x_1 (s y) * (F' y x * (R x_1 x * H x)) = ∑ i, R (s i) x * F' i x * H x
    congr! 1 with a
    --> a : ι;  a✝ : a ∈ univ
    --> ⊢ ∑ x_1 ∈ B, Res B 1 x_1 (s a) * (F' a x * (R x_1 x * H x)) = R (s a) x * F' a x * H x
    rw [← P]; simp only [mul_sum, sum_mul]; congr! 1; /-> a✝ : x✝ ∈ B  ⊢ Res B 1 x✝ (s a) * (F' a x * (R x✝ x * H x)) = Res B 1 x✝ (s a) * R x✝ x * F' a x * H x -/ ring
alias_q Hol.key'_q
omit mF mF' d hs in
lemma Hol.key_q {F' : Ω → ℂ} (mF : Mom D.ν F) (mF' : Mom D.ν F') (d : ∀ v x, HasDerivAt (fun t : ℝ => F (x + t • v)) (lf s f v * F' x) 0)
    (hs : ∀ i, s i ∈ bonds D.S) (h : Hol D H) (he : e ∈ bonds D.S) :
    ∫ x, η e x * F x * H x ∂D.ν = ∫ x, (∑ i, f i * Res (bonds D.S) (cv x) e (s i)) * F' x * H x ∂D.ν := by
  simpa only [sum_mul, mul_assoc, mul_left_comm] using h.key' (F' := fun i x => f i * F' x) mF (fun _ => by fun_prop)
    (fun v x => (d v x).congr_deriv (by simp [lf, sum_mul, mul_assoc, mul_left_comm])) hs he
alias_q Hol.key_q
end
end El

end
end

section

noncomputable section
namespace El
open MeasureTheory ProbabilityTheory Filter Topology Finset
open scoped ENNReal ComplexConjugate
set_option autoImplicit false
section
open Complex (I)
variable {D : Dom} {B B' : Finset Bond} {e e' : Bond} {H : Ω → ℂ} {ι : Type} [Fintype ι]

lemma Hol.wick_q (h : Hol D H) (he : e ∈ bonds D.S) (he' : e' ∈ bonds D.S) (n : ℕ) :
    ∫ x, η e x * η e' x ^ (n + 1) * H x ∂D.ν = ∫ x, Res (bonds D.S) (cv x) e e' * ((n + 1) * η e' x ^ n) * H x ∂D.ν := by
  simpa using h.key (s := fun _ : Unit => e') (f := 1) (F := fun x => η e' x ^ (n + 1))
    (F' := fun x => (n + 1) * η e' x ^ n) (by fun_prop) (by fun_prop)
    (fun v x => ((η_line e' x v).ofReal_comp.fun_pow _).congr_deriv (by simp [lf]; ring)) (fun _ => he') he
alias_q Hol.wick_q
lemma Hol.two_q (h : Hol D H) (he : e ∈ bonds D.S) (he' : e' ∈ bonds D.S) :
    ∫ x, η e x * η e' x * H x ∂D.ν = ∫ x, Res (bonds D.S) (cv x) e e' * H x ∂D.ν := by
  simpa using h.wick he he' 0
alias_q Hol.two_q

lemma moment_le_q (n : ℕ) : ∃ C, ∀ D : Dom, ∀ e ∈ bonds D.S, ∫ x, η e x ^ (2 * n) ∂D.ν ≤ C := by
  induction n with
  --> ⊢ ∃ C, ∀ (D : Dom), ∀ e ∈ bonds D.S, ∫ (x : Ω), η e x ^ (2 * 0) ∂D.ν ≤ C
  | zero => exact ⟨1, by simp⟩
  | succ n ih =>
    --> ih : ∃ C, ∀ (D : Dom), ∀ e ∈ bonds D.S, ∫ (x : Ω), η e x ^ (2 * n) ∂D.ν ≤ C
    --> ⊢ ∃ C, ∀ (D : Dom), ∀ e ∈ bonds D.S, ∫ (x : Ω), η e x ^ (2 * (n + 1)) ∂D.ν ≤ C
    obtain ⟨C, ih⟩ := ih
    --> C : ℝ;  ih : ∀ (D : Dom), ∀ e ∈ bonds D.S, ∫ (x : Ω), η e x ^ (2 * n) ∂D.ν ≤ C
    refine ⟨2 * ((2 * n + 1) * C), fun D e h => ?_⟩
    --> D : Dom;  e : Bond;  h : e ∈ bonds D.S
    --> ⊢ ∫ (x : Ω), η e x ^ (2 * (n + 1)) ∂D.ν ≤ 2 * ((2 * ↑n + 1) * C)
    grw [← ih D e h, ← integral_const_mul, ← integral_const_mul]
    --> ⊢ ∫ (x : Ω), η e x ^ (2 * (n + 1)) ∂D.ν ≤ ∫ (a : Ω), 2 * ((2 * ↑n + 1) * η e a ^ (2 * n)) ∂D.ν
    refine le_trans ?_ ((congrArg norm ((Hol.const 1).wick h h (2 * n))).trans_le (i_norm fun x => ?_))
    --> ⊢ ∫ (x : Ω), η e x ^ (2 * (n + 1)) ∂D.ν ≤ ‖∫ (x : Ω), ↑(η e x) * ↑(η e x) ^ (2 * n + 1) * 1 ∂D.ν‖
    · simp only [← pow_succ', mul_one]; norm_cast; /-> ⊢ ∫ (x : Ω), η e x ^ (2 * (n + 1)) ∂D.ν ≤ ‖∫ (x : Ω), η e x ^ (2 * n + 1 + 1) ∂D.ν‖ -/ exact le_abs_self _
    --> x : Ω
    --> ⊢ ‖Res (bonds D.S) (cv x) e e * ((↑(2 * n) + 1) * ↑(η e x) ^ (2 * n)) * 1‖ ≤ 2 * ((2 * ↑n + 1) * η e x ^ (2 * n))
    · rw [mul_one]; refine norm_mul_le_of_le ((cv_pos x).pos.le ..) ?_
      --> ⊢ ‖(↑(2 * n) + 1) * ↑(η e x) ^ (2 * n)‖ ≤ (2 * ↑n + 1) * η e x ^ (2 * n)
      norm_cast; /-> ⊢ ‖↑(2 * n + 1) * η e x ^ (2 * n)‖ ≤ ↑(2 * n + 1) * η e x ^ (2 * n) -/ rw [pow_mul, Real.norm_of_nonneg (by positivity)]
alias_q moment_le_q

noncomputable def qf (B : Finset Bond) (s : ι → Bond) (f : ι → ℝ) (c : Bond → ℂ) : ℂ := ∑ i, f i * ∑ j, f j * Res B c (s i) (s j)
noncomputable def ch (B : Finset Bond) (s : ι → Bond) (f : ι → ℝ) (c : Bond → ℂ) : ℂ := (-1 / 2 * qf B s f c).exp
lemma bh_qf_q (B) (s : ι → Bond) (f) : ∃ M, BH B M (qf B s f) := bh_sum _ _ fun _ => bh_sum _ _ fun _ => ⟨_, bh_res ..⟩
alias_q bh_qf_q
lemma bh_ch_q (B) (s : ι → Bond) (f) : ∃ M, BH B M (ch B s f) := ⟨_, ((BH.const _).mul (bh_qf B s f).choose_spec).exp⟩
alias_q bh_ch_q
noncomputable def cis (t : ℝ) : ℂ := (t * I).exp
lemma norm_cis_q (t) : ‖cis t‖ = 1 := by simp [cis]
alias_q norm_cis_q
attribute [simp] norm_cis
lemma cis_zero_q : cis 0 = 1 := by simp [cis]
alias_q cis_zero_q
attribute [simp] cis_zero
lemma cis_add_q (s t) : cis (s + t) = cis s * cis t := by simp [cis, add_mul, Complex.exp_add]
alias_q cis_add_q
lemma cont_cis_q : Continuous cis := by unfold cis; fun_prop
alias_q cont_cis_q
attribute [fun_prop] cont_cis
lemma Mom.cis_q {X : Type} [MeasurableSpace X] {m : Measure X} [IsFiniteMeasure m] {F : X → ℝ} (h : Mom m F) :
    Mom m fun x => cis (F x) := (Mom.const 1).le (cont_cis.comp_aestronglyMeasurable h.int.1) (by simp)
alias_q Mom.cis_q
attribute [fun_prop] Mom.cis

lemma char_eq_q {s : ι → Bond} (hs : ∀ i, s i ∈ bonds D.S) (f) :
    ∫ x, cis (lf s f x) ∂D.ν = ∫ x, ch (bonds D.S) s f (cv x) ∂D.ν := by
  obtain ⟨M, b⟩ := bh_qf (bonds D.S) s f
  --> M : ℝ;  b : BH (bonds D.S) M (qf (bonds D.S) s f)
  obtain ⟨q, hq⟩ : ∃ q, q = fun x => qf (bonds D.S) s f (cv x) := ⟨_, rfl⟩
  obtain ⟨H, hH⟩ : ∃ H, H = fun (t : ℝ) x => Complex.exp ((t ^ 2 - 1) / 2 * q x) := ⟨_, rfl⟩
  have h (t) : Hol D (H t) := by subst hH hq; /-> ⊢ Hol D ((fun t x => Complex.exp ((↑t ^ 2 - 1) / 2 * (fun x => qf (bonds D.S) s f (cv x)) x)) t) -/ exact ((BH.const _).mul b).exp.hol
  have m (t) := (h t).1
  --> m : ∀ (t : ℝ), Mom D.ν (H t)
  have : Mom D.ν q := hq ▸ b.hol.1
  have d (t) : HasDerivAt (fun t => ∫ x, cis (t * lf s f x) * H t x ∂D.ν) 0 t := by
    refine (hasDerivAt_integral_of_dominated_loc_of_deriv_le (F := fun t x => cis (t * lf s f x) * H t x)
      (F' := fun t x => (lf s f x * I + t * q x) * cis (t * lf s f x) * H t x)
      (bound := fun x => (|lf s f x| + (|t| + 1) * M) * (((|t| + 1) ^ 2 + 1) / 2 * M).exp)
      ((continuous_abs.tendsto t).eventually_le_const (lt_add_one _))
      (.of_forall fun _ => (Mom.int (by fun_prop)).1) (by mom) (Mom.int (by fun_prop)).1
      (.of_forall fun x u (l : |u| ≤ _) => ?_) (by mom) (.of_forall fun x u _ => ?_)).2.congr_deriv ?_
    --> x : Ω;  u : ℝ;  l : |u| ≤ |t| + 1
    --> ⊢ ‖(↑(lf s f x) * I + ↑u * q x) * cis (u * lf s f x) * H u x‖ ≤ (|lf s f x| + (|t| + 1) * M) * Real.exp (((|t| + 1) ^ 2 + 1) / 2 * M)
    · have := b.nn
      --> this : 0 ≤ M
      have : ‖q x‖ ≤ M := hq ▸ b.le _ (cv_pos x).pos
      simp only [hH, norm_mul]
      --> ⊢ ‖↑(lf s f x) * I + ↑u * q x‖ * ‖cis (u * lf s f x)‖ * ‖Complex.exp ((↑u ^ 2 - 1) / 2 * q x)‖ ≤ …
      grw [Complex.norm_exp_le_exp_norm, norm_add_le]; simp
      --> ⊢ (|lf s f x| + |u| * ‖q x‖) * Real.exp (‖↑u ^ 2 - 1‖ / 2 * ‖q x‖) ≤ …
      grw [norm_sub_le]; simp [-sq_abs]; /-> ⊢ (|lf s f x| + |u| * ‖q x‖) * Real.exp ((|u| ^ 2 + 1) / 2 * ‖q x‖) ≤ … -/ gcongr
    --> x : Ω;  u : ℝ;  x✝ : u ∈ {x | (fun a => |a| ≤ |t| + 1) x}
    --> ⊢ HasDerivAt (fun x_1 => cis (x_1 * lf s f x) * H x_1 x) ((↑(lf s f x) * I + ↑u * q x) * cis (u * lf s f x) * H u x) u
    · subst hH
      --> h : ∀ (t : ℝ), Hol D ((fun t x => Complex.exp ((↑t ^ 2 - 1) / 2 * q x)) t)
      --> m : ∀ (t : ℝ), Mom D.ν ((fun t x => Complex.exp ((↑t ^ 2 - 1) / 2 * q x)) t)
      --> ⊢ HasDerivAt (fun x_1 => cis (x_1 * lf s f x) * (fun t x => Complex.exp ((↑t ^ 2 - 1) / 2 * q x)) x_1 x) (… * (fun t x => Complex.exp ((↑t ^ 2 - 1) / 2 * q x)) u x) u
      refine (((hasDerivAt_mul_const _).ofReal_comp.mul_const I).cexp.fun_mul
        ((((hasDerivAt_id' u).ofReal_comp.fun_pow 2).sub_const 1).div_const 2 |>.mul_const _).cexp).congr_deriv ?_
      --> ⊢ Complex.exp (↑(u * lf s f x) * I) * (↑(lf s f x) * I) * Complex.exp ((↑u ^ 2 - 1) / 2 * q x) + Complex.exp (↑(u * lf s f x) * I) * (Complex.exp ((↑u ^ 2 - 1) / 2 * q x) * (↑2 * ↑u ^ (2 - 1) * ↑1 / 2 * q x)) = … * …
      simp [cis]; /-> ⊢ Complex.exp (↑u * ↑(lf s f x) * I) * (↑(lf s f x) * I) * … + Complex.exp (↑u * ↑(lf s f x) * I) * (… * (↑u * q x)) = (↑(lf s f x) * I + ↑u * q x) * Complex.exp (↑u * ↑(lf s f x) * I) * Complex.exp ((↑u ^ 2 - 1) / 2 * q x) -/ ring
    --> ⊢ ∫ (a : Ω), (↑(lf s f a) * I + ↑t * q a) * cis (t * lf s f a) * H t a ∂D.ν = 0
    have k (i) := (h t).key (f := f) (F := fun x => cis (t * lf s f x)) (F' := fun x => t * I * cis (t * lf s f x))
      (by fun_prop) (by fun_prop) (fun v x => (((HasDerivAt.fun_sum fun i _ => (η_line (s i) x v).const_mul (f i)).const_mul
        t).ofReal_comp.mul_const I).cexp.congr_deriv (by simp [cis, lf]; ring)) hs (hs i)
    --> k : ∀ (i : ι), ∫ (x : Ω), ↑(η (s i) x) * cis (t * lf s f x) * H t x ∂D.ν = ∫ (x : Ω), (∑ i_1, ↑(f i_1) * Res (bonds D.S) (cv x) (s i) (s i_1)) * (↑t * I * cis (t * lf s f x)) * H t x ∂D.ν
    obtain ⟨R, hR⟩ : ∃ R : ι → Ω → ℂ, ∀ i x, ∑ j, f j * Res (bonds D.S) (cv x) (s i) (s j) = R i x := ⟨_, fun _ _ => rfl⟩
    have r (i) : Mom D.ν (R i) := funext (hR i) ▸ .sum _ fun _ => .mul (.const _) (bh_res ..).hol.1
    have := sum_eq_zero (s := univ) fun i _ => mul_eq_zero_of_right (I * f i) (sub_eq_zero.2 (k i))
    --> this : ∑ x, I * ↑(f x) * (∫ (x_1 : Ω), ↑(η (s x) x_1) * cis (t * lf s f x_1) * H t x_1 ∂D.ν - ∫ (x_1 : Ω), (∑ i, ↑(f i) * Res (bonds D.S) (cv x_1) (s x) (s i)) * (↑t * I * cis (t * lf s f x_1)) * H t x_1 ∂D.ν) = 0
    simp (disch := (intros; fun_prop)) only [hR, ← integral_const_mul, ← i_sum, ← i_sub] at this
    --> this : ∫ (x : Ω), ∑ i, I * ↑(f i) * (↑(η (s i) x) * cis (t * lf s f x) * H t x - R i x * (↑t * I * cis (t * lf s f x)) * H t x) ∂D.ν = 0
    refine (i_congr fun x => ?_).trans this
    --> x : Ω
    --> ⊢ (↑(lf s f x) * I + ↑t * q x) * cis (t * lf s f x) * H t x = ∑ i, I * ↑(f i) * (↑(η (s i) x) * cis (t * lf s f x) * H t x - R i x * (↑t * I * cis (t * lf s f x)) * H t x)
    simp [hq, qf, hR, lf, mul_sum, sum_mul, ← sum_add_distrib]
    --> ⊢ ∑ i, (↑(f i) * ↑(η (s i) x) * I + ↑t * (↑(f i) * R i x)) * cis (∑ i, t * (f i * η (s i) x)) * H t x = ∑ x_1, I * ↑(f x_1) * (↑(η (s x_1) x) * cis (∑ i, t * (f i * η (s i) x)) * H t x - R x_1 x * (↑t * I * cis (∑ i, t * (f i * η (s i) x))) * H t x)
    congr! 1; ring_nf; /-> x✝ : ι;  a✝ : x✝ ∈ univ  ⊢ ↑(f x✝) * ↑(η (s x✝) x) * I * cis (∑ x_1, t * f x_1 * η (s x_1) x) * H t x + ↑(f x✝) * ↑t * R x✝ x * cis (∑ x_1, t * f x_1 * η (s x_1) x) * H t x = ↑(f x✝) * ↑(η (s x✝) x) * I * cis (∑ x_1, t * f x_1 * η (s x_1) x) * H t x - ↑(f x✝) * I ^ 2 * ↑t * R x✝ x * cis (∑ x_1, t * f x_1 * η (s x_1) x) * H t x -/ simp
  simpa [hH, hq, ch] using is_const_of_deriv_eq_zero (fun t => (d t).differentiableAt) (fun t => (d t).deriv) 1 0
alias_q char_eq_q

noncomputable abbrev CV := Bond → ℂ
variable {r r' : CV → CV} {h h' : CV → ℂ} {M M' ε δ : ℝ} {c c' : CV}
noncomputable def Drift (B : Finset Bond) (r : CV → CV) : Prop := ∀ e, BH B 2 (r · e) ∧ ∀ c, Pos B c → 0 ≤ (r c e).re
noncomputable def dr (B : Finset Bond) (c : CV) (e : Bond) : ℂ := Res B c e e
lemma drift_dr_q (B) : Drift B (dr B) := fun e => ⟨bh_res .., fun _ h => h.re e⟩
alias_q drift_dr_q
noncomputable def kick (ε : ℝ) (n : Bond → ℝ) : CV := fun e => ↑(√(ε * (2 - ε)) * n e) * I
/-- One Euler step of the complex Langevin equation. -/
noncomputable def step (ε : ℝ) (n : Bond → ℝ) (c u : CV) : CV := (1 - ε) • c + ε • (1 + u) + kick ε n
noncomputable def Kop (r : CV → CV) (ε : ℝ) (h : CV → ℂ) (c : CV) : ℂ := ∫ n, h (step ε n c (r c)) ∂γ
lemma cont_kick_q : Continuous (kick ε) := by unfold kick; /-> ⊢ Continuous fun n e => ↑(√(ε * (2 - ε)) * n e) * I -/ fun_prop
alias_q cont_kick_q
attribute [fun_prop] cont_kick
lemma step_re_q (l : ε ∈ Set.Icc 0 1) {n} (h : 0 ≤ (c' e).re) : min (c e).re 1 ≤ (step ε n c c' e).re := by
  have := min_le_left (c e).re 1; have := min_le_right (c e).re 1
  --> this✝ : min (c e).re 1 ≤ (c e).re;  this : min (c e).re 1 ≤ 1
  simp [step, kick, -inf_le_iff]; /-> ⊢ min (c e).re 1 ≤ (1 - ε) * (c e).re + (ε + ε * (c' e).re) -/ nlinarith [l.1, l.2]
alias_q step_re_q
lemma Pos.step_q (p : Pos B c) (l : ε ∈ Set.Icc 0 1) {n} (h : ∀ e, 0 ≤ (c' e).re) : Pos B (step ε n c c') :=
  fun e n => (lt_min (p e n) one_half_lt_one).trans_le (step_re l (h e))
alias_q Pos.step_q
lemma Pos1.step_q (p : Pos1 c) (l : ε ∈ Set.Icc 0 1) {n} (h : ∀ e, 0 ≤ (c' e).re) : Pos1 (step ε n c c') :=
  fun e => (le_min (p e) le_rfl).trans (step_re l (h e))
alias_q Pos1.step_q
lemma Drift.re_q (d : Drift B r) (p : Pos B c) (e) : 0 ≤ (r c e).re := (d e).2 c p
alias_q Drift.re_q
lemma Drift.cont_q (d : Drift B r) : Continuous fun x => r (cv x) := continuous_pi fun e => (d e).1.cont cont_cv (cv_pos · |>.pos)
alias_q Drift.cont_q
lemma BH.momK_q (H : BH B M h) (l : ε ∈ Set.Icc 0 1) (d : Drift B r) (p : Pos B c) : Mom γ fun n => h (step ε n c (r c)) :=
  H.mom (by unfold step; fun_prop) fun _ => p.step l (d.re p)
alias_q BH.momK_q

lemma BH.heat_q (H : BH B M h) : BH B M fun c => ∫ n, h (c + kick ε n) ∂γ := by
  have p {c} (p : Pos B c) (n) : Pos B (c + kick ε n) := by simpa [Pos, kick] using p
  refine ⟨fun c c' k => i_congr fun n => H.dep _ _ (by simpa using k),
    fun c k => (i_norm fun n => H.le _ (p k n)).trans (by simp), fun z k => ?_⟩
  --> z : ↥B → ℂ;  k : Pos B (ext B z)
  --> ⊢ DifferentiableAt ℂ (fun z => ∫ (n : Bond → ℝ), h (ext B z + kick ε n) ∂γ) z
  have i {c} (k : Pos B c) := (H.mom (m := γ) (by fun_prop) (p k)).int
  --> i : ∀ {c : Bond → ℂ}, Pos B c → Integrable (fun x => h (c + kick ε x)) γ
  obtain ⟨t, t0, l⟩ := (eventually_all.2 fun e => ((by fun_prop : Continuous fun t : ℝ => 1 / 2 + t + t).tendsto' 0 _
    (by simp)).eventually_le_const (pos_ext.1 k e)).exists_gt
  --> t : ℝ;  t0 : 0 < t;  l : ∀ (i : ↥B), 1 / 2 + t + t ≤ (z i).re
  have q (n w) (m : w ∈ Metric.ball z t) (e) : 1 / 2 + t ≤ ((w + B.restrict (kick ε n)) e).re := by
    simp [kick]; /-> ⊢ 2⁻¹ + t ≤ (w e).re -/ linarith [ball_re m e, l e]
  refine ⟨_, hasFDerivAt_integral_of_dominated_of_fderiv_le (Metric.ball_mem_nhds z t0)
    (Eventually.mono ((pos_open B).mem_nhds k) fun _ k => (i k).1) (i k)
    ((measurable_fderiv ℂ _).comp (f := fun n => z + B.restrict (kick ε n)) (by fun_prop)).aestronglyMeasurable
    (.of_forall fun n w m => H.cauchy t0 (q n w m)) (integrable_const _) (.of_forall fun n w m => ?_)
    (F' := fun w n => fderiv ℂ (fun z => h (ext B z)) (w + B.restrict (kick ε n)))⟩
  --> n : Bond → ℝ;  w : ↥B → ℂ;  m : w ∈ Metric.ball z t
  --> ⊢ HasFDerivAt (fun x => h (ext B x + kick ε n)) (fderiv ℂ (fun z => h (ext B z)) (w + B.restrict (kick ε n))) w
  refine ((hasFDerivAt_comp_add_right _).2 (H.diff _ (pos_ext.2 fun e => by linarith [q n w m e])).hasFDerivAt).congr_of_eventuallyEq
    (.of_forall fun w => H.dep _ _ fun e m => by simp [ext, m])
alias_q BH.heat_q

lemma BH.K_q (H : BH B M h) (l : ε ∈ Set.Icc 0 1) (d : Drift B r) : BH B M (Kop r ε h) :=
  H.heat.comp (f := fun c => (1 - ε) • c + ε • (1 + r c)) (fun c c' k e m => by simp [k e m, (d e).1.dep _ _ k])
    (fun c p => by simpa [Pos, step, kick] using p.step l (n := 0) (d.re p))
    fun z p e => ((diff_ext e z).const_smul _).add ((((d e).1.diff z p).const_add 1).const_smul _)
alias_q BH.K_q
lemma BH.it_q (H : BH B M h) (l : ε ∈ Set.Icc 0 1) (d : Drift B r) (k) : BH B M ((Kop r ε)^[k] h) :=
  Function.Iterate.rec _ H (fun _ H => H.K l d) k
alias_q BH.it_q

lemma one_step_q (D : Dom) (M : ℝ) : ∃ C, ∀ ε ∈ Set.Icc 0 1, ∀ h, BH (bonds D.S) M h →
    ‖∫ x, h (cv x) ∂D.ν - ∫ x, Kop (dr (bonds D.S)) ε h (cv x) ∂D.ν‖ ≤ ε ^ 2 * C := by
  set B := bonds D.S
  --> ⊢ ∃ C, ∀ ε ∈ Set.Icc 0 1, ∀ (h : (Bond → ℂ) → ℂ), BH B M h → ‖∫ (x : Ω), h (cv x) ∂D.ν - ∫ (x : Ω), Kop (dr B) ε h (cv x) ∂D.ν‖ ≤ ε ^ 2 * C
  let u (x) : CV := fun e => η e x * η e x
  have cu : Continuous u := by unfold u η gr; /-> ⊢ Continuous fun x e => ↑(x.1 (e.1 + dir e.2) - x.1 e.1) * ↑(x.1 (e.1 + dir e.2) - x.1 e.1) -/ fun_prop
  have pu (x e) : 0 ≤ (u x e).re := by simp [u, mul_self_nonneg]
  let W (a : Bond → ℝ) := 16 * M * ((∑ e ∈ B, a e) ^ 2 + ∑ e ∈ B, a e)
  refine ⟨∫ x, W (‖u x ·‖) + W (fun _ => 2) ∂D.ν, fun ε l h H => ?_⟩
  --> ε : ℝ;  l : ε ∈ Set.Icc 0 1;  h : (Bond → ℂ) → ℂ;  H : BH B M h
  --> ⊢ … ≤ ε ^ 2 * ∫ (x : Ω), (W fun x_1 => ‖u x x_1‖) + W fun x => 2 ∂D.ν
  have d := drift_dr B
  --> d : Drift B (dr B)
  have pr (x) := d.re (cv_pos x).pos
  --> pr : ∀ (x : Ω) (e : Bond), 0 ≤ (dr B (cv x) e).re
  have i {u : Ω → CV} (c : Continuous u) (p : ∀ x e, 0 ≤ (u x e).re) :
      Mom (D.ν.prod γ) fun y => h (step ε y.2 (cv y.1) (u y.1)) :=
    H.mom (by unfold step; fun_prop) fun _ => (cv_pos _).pos.step l (p _)
  have j {u : Ω → CV} (c : Continuous u) (p : ∀ x e, 0 ≤ (u x e).re) (n) : Mom D.ν fun x => h (step ε n (cv x) (u x)) :=
    H.mom (by unfold step; fun_prop) fun _ => (cv_pos _).pos.step l (p _)
  have mp := ((MeasurePreserving.id D.μ).prod (γ_mix (a := 1 - ε) (b := √(ε * (2 - ε)))
    (by rw [Real.sq_sqrt (by nlinarith [l.1, l.2])]; ring))).comp (measurePreserving_prodAssoc ..)
  --> mp : MeasurePreserving ((Prod.map id fun σ e => (1 - ε) * σ.1 e + √(ε * (2 - ε)) * σ.2 e) ∘ ⇑MeasurableEquiv.prodAssoc) ((D.μ.prod γ).prod γ) (D.μ.prod γ)
  have : ∫ x, h (cv x) ∂D.ν = ∫ n, ∫ x, h (step ε n (cv x) (u x)) ∂D.ν ∂γ := by
    refine (mp_int mp H.hol.1.int.1).symm.trans (.trans (i_congr fun y => congrArg h ?_) (integral_prod_symm _ (i cu pu).int))
    --> y : (Cfg × (Bond → ℝ)) × (Bond → ℝ)
    --> ⊢ cv (((Prod.map id fun σ e => (1 - ε) * σ.1 e + √(ε * (2 - ε)) * σ.2 e) ∘ ⇑MeasurableEquiv.prodAssoc) y) = step ε y.2 (cv y.1) (u y.1)
    ext e; simp [cv, cc, η, sg, u, step, kick, MeasurableEquiv.prodAssoc]; /-> e : Bond  ⊢ 1 + ↑(gr y.1.1 e) ^ 2 + ((1 - ↑ε) * ↑(y.1.2 e) + ↑√(ε * (2 - ε)) * ↑(y.2 e)) * I = 1 - ↑ε + (1 - ↑ε) * ↑(gr y.1.1 e) ^ 2 + (1 - ↑ε) * (↑(y.1.2 e) * I) + (↑ε + ↑ε * (↑(gr y.1.1 e) * ↑(gr y.1.1 e))) + ↑√(ε * (2 - ε)) * ↑(y.2 e) * I -/ ring
  unfold Kop
  --> ⊢ ‖∫ (x : Ω), h (cv x) ∂D.ν - ∫ (x : Ω), ∫ (n : Bond → ℝ), h (step ε n (cv x) (dr B (cv x))) ∂γ ∂D.ν‖ ≤ …
  rw [this, ← integral_prod _ (i d.cont pr).int, integral_prod_symm _ (i d.cont pr).int, ← integral_sub (i cu pu).int.integral_prod_right (i d.cont pr).int.integral_prod_right]
  --> ⊢ ‖∫ (a : Bond → ℝ), ∫ (x : Ω), h (step ε (x, a).2 (cv (x, a).1) (u (x, a).1)) ∂D.ν - ∫ (x : Ω), h (step ε (x, a).2 (cv (x, a).1) (dr B (cv (x, a).1))) ∂D.ν ∂γ‖ ≤ …
  refine (i_norm fun n => ?_).trans_eq (i_const (m := γ) _)
  --> n : Bond → ℝ
  --> ⊢ ‖∫ (x : Ω), h (step ε (x, n).2 (cv (x, n).1) (u (x, n).1)) ∂D.ν - ∫ (x : Ω), h (step ε (x, n).2 (cv (x, n).1) (dr B (cv (x, n).1))) ∂D.ν‖ ≤ …
  have p {c} (p : Pos1 c) : Pos1 (step ε n c 0) := p.step l (by simp)
  have T (x v t) (q : ∀ e, 0 ≤ (v e).re) (k : ‖B.restrict v‖ ≤ t) : ‖h (step ε n (cv x) v) - h (step ε n (cv x) 0) -
      ∑ e ∈ B, v e * (ε * pd B h (step ε n (cv x) 0) e)‖ ≤ 16 * M * (ε * t) ^ 2 := by
    have e : step ε n (cv x) 0 + ε • v = step ε n (cv x) v := by unfold step; /-> ⊢ (1 - ε) • cv x + ε • (1 + 0) + kick ε n + ε • v = (1 - ε) • cv x + ε • (1 + v) + kick ε n -/ module
    have := H.taylor (p (cv_pos x)) (e ▸ (cv_pos x).step l q) (t := ε * t)
      ((norm_smul_of_nonneg l.1 (B.restrict v)).trans_le (by grw [k]; /-> ⊢ 0 ≤ ε -/ exact l.1))
    --> this : ‖h (step ε n (cv x) 0 + ε • v) - h (step ε n (cv x) 0) - ∑ e ∈ B, (ε • v) e * pd B h (step ε n (cv x) 0) e‖ ≤ 16 * M * (ε * t) ^ 2
    simpa [e, mul_assoc, mul_left_comm] using this
  have ps (e b) : 0 ≤ ((Pi.single e 1 : CV) b).re := by rw [Pi.single_apply]; /-> ⊢ 0 ≤ (if b = e then 1 else 0).re -/ split_ifs <;> simp
  obtain ⟨g, hg⟩ : ∃ g, g = fun e x => h (step ε n (cv x) (Pi.single e 1)) - h (step ε n (cv x) 0) := ⟨_, rfl⟩
  have b (v : CV) (q) := H.comp (f := (step ε n · v)) (fun c c' k e m => by simp [step, k e m]) (fun c p => p.step l q)
    fun z _ e => (((diff_ext e z).const_smul _).add_const _).add_const _
  --> b : ∀ (v : CV), (∀ (e : Bond), 0 ≤ (v e).re) → BH B M fun c => h (step ε n c v)
  have G (e) : Hol D (g e) := hg ▸ ((b _ (ps e)).sub (b 0 (by simp))).hol
  have U (x v) (a : Bond → ℝ) (q : ∀ e, 0 ≤ (v e).re) (k : ∀ e, ‖v e‖ ≤ a e) :
      ‖h (step ε n (cv x) v) - ∑ e ∈ B, v e * g e x - h (step ε n (cv x) 0)‖ ≤ ε ^ 2 * W a := by
    convert norm_sub_le_of_le (T x v _ q ((res_le B v).trans (sum_le_sum fun e _ => k e)))
      (norm_sum_le_of_le B fun e _ => norm_mul_le_of_le (k e) (T x _ _ (ps e) (res_single B e 1))) using 1
    --> ⊢ … = ‖h (step ε n (cv x) v) - h (step ε n (cv x) 0) - ∑ e ∈ B, v e * (↑ε * pd B h (step ε n (cv x) 0) e) - ∑ b ∈ B, v b * (h (step ε n (cv x) (Pi.single b 1)) - h (step ε n (cv x) 0) - ∑ e ∈ B, Pi.single b 1 e * (↑ε * pd B h (step ε n (cv x) 0) e))‖
    · congr 1; simp +contextual [hg, Pi.single_apply, mul_sub]; /-> ⊢ h (step ε n (cv x) v) - (∑ x_1 ∈ B, v x_1 * h (step ε n (cv x) (Pi.single x_1 1)) - ∑ x_1 ∈ B, v x_1 * h (step ε n (cv x) 0)) - h (step ε n (cv x) 0) = … - (∑ x_1 ∈ B, v x_1 * h (step ε n (cv x) (Pi.single x_1 1)) - ∑ x_1 ∈ B, v x_1 * h (step ε n (cv x) 0)) -/ ring
    --> ⊢ ε ^ 2 * W a = 16 * M * (ε * ∑ i ∈ B, a i) ^ 2 + ∑ b ∈ B, a b * (16 * M * (ε * ‖1‖) ^ 2)
    · simp [W, ← sum_mul]; /-> ⊢ ε ^ 2 * (16 * M * ((∑ e ∈ B, a e) ^ 2 + ∑ e ∈ B, a e)) = 16 * M * (ε * ∑ e ∈ B, a e) ^ 2 + (∑ e ∈ B, a e) * (16 * M * ε ^ 2) -/ ring
  have m1 (e) : Mom D.ν fun x => u x e * g e x := .mul (by fun_prop) (G e).1
  have m2 (e) := ((d e).1.hol.mul (G e)).1
  --> m2 : ∀ (e : Bond), Mom D.ν fun x => dr B (cv x) e * g e x
  rw [← integral_const_mul]
  --> ⊢ … ≤ ∫ (a : Ω), ε ^ 2 * ((W fun x => ‖u a x‖) + W fun x => 2) ∂D.ν
  simp only [mul_add]
  --> ⊢ ‖∫ (x : Ω), h (step ε n (cv x) (u x)) ∂D.ν - ∫ (x : Ω), h (step ε n (cv x) (dr B (cv x))) ∂D.ν‖ ≤ ∫ (a : Ω), (ε ^ 2 * W fun x => ‖u a x‖) + ε ^ 2 * W fun x => 2 ∂D.ν
  refine le_trans (le_of_eq (congrArg _ ?_)) (i_norm (fun x => norm_sub_le_of_le (U x _ _ (pu x) fun _ => le_rfl)
    (U x _ _ (pr x) fun e => (cv_pos x).pos.le e e)) (by unfold W u; /-> ⊢ Mom D.ν fun a => ε ^ 2 * (16 * M * ((∑ e ∈ B, (fun x => ‖↑(η x a) * ↑(η x a)‖) e) ^ 2 + ∑ e ∈ B, (fun x => ‖↑(η x a) * ↑(η x a)‖) e)) + ε ^ 2 * (16 * M * ((∑ e ∈ B, (fun x => 2) e) ^ 2 + ∑ e ∈ B, (fun x => 2) e)) -/ fun_prop))
  --> ⊢ … = ∫ (x : Ω), h (step ε n (cv x) (u x)) - ∑ e ∈ B, u x e * g e x - h (step ε n (cv x) 0) - (h (step ε n (cv x) (dr B (cv x))) - ∑ e ∈ B, dr B (cv x) e * g e x - h (step ε n (cv x) 0)) ∂D.ν
  simp only [sub_sub_sub_cancel_right]
  --> ⊢ … = ∫ (x : Ω), … - (h (step ε n (cv x) (dr B (cv x))) - ∑ e ∈ B, dr B (cv x) e * g e x) ∂D.ν
  rw [i_sub ((j cu pu n).sub (.sum _ m1)) ((j d.cont pr n).sub (.sum _ m2)), i_sub (j cu pu n) (.sum _ m1),
    i_sub (j d.cont pr n) (.sum _ m2), i_sum m1, i_sum m2, sum_congr rfl fun e m => (G e).two m m]
  --> ⊢ … = ∫ (x : Ω), h (step ε n (cv x) (u x)) ∂D.ν - ∑ e ∈ bonds D.S, ∫ (x : Ω), Res (bonds D.S) (cv x) e e * g e x ∂D.ν - (∫ (x : Ω), h (step ε n (cv x) (dr B (cv x))) ∂D.ν - ∑ i ∈ B, ∫ (x : Ω), dr B (cv x) i * g i x ∂D.ν)
  exact (sub_sub_sub_cancel_right ..).symm
alias_q one_step_q

inductive Quad : ℝ → (CV → ℝ) → Prop
  | of (e : Bond) : Quad 1 (‖· e‖ ^ 2)
  | smul {a b Q} : 0 ≤ a → Quad b Q → Quad (a * b) (a * Q ·)
  | add {a b P Q} : Quad a P → Quad b Q → Quad (a + b) fun c => P c + Q c
  | le {a b Q} : Quad a Q → a ≤ b → Quad b Q
inductive Exc : (CV → ℝ) → Prop
  | of (e : Bond) (a : ℝ) : Exc fun c => max (‖c e‖ - a) 0
  | smul {a Q} : 0 ≤ a → Exc Q → Exc (a * Q ·)
  | add {P Q} : Exc P → Exc Q → Exc fun c => P c + Q c
variable {Q Ψ : CV → ℝ}

structure Cvx (Q : CV → ℝ) : Prop where
  nn : ∀ c, 0 ≤ Q c
  cv : ConvexOn ℝ .univ Q
  mom : ∀ (D : Dom) c, Mom D.ν fun x => Q (El.cv x - c)
lemma Cvx.smul_q (a : 0 ≤ δ) (q : Cvx Q) : Cvx (δ * Q ·) :=
  ⟨fun c => mul_nonneg a (q.nn c), q.cv.smul a, fun D c => .mul (.const _) (q.mom D c)⟩
alias_q Cvx.smul_q
lemma Cvx.add_q (p : Cvx Ψ) (q : Cvx Q) : Cvx fun c => Ψ c + Q c :=
  ⟨fun c => add_nonneg (p.nn c) (q.nn c), p.cv.add q.cv, fun D c => (p.mom D c).add (q.mom D c)⟩
alias_q Cvx.add_q
lemma cvx_norm_q (e) : ConvexOn ℝ .univ fun c : CV => ‖c e‖ :=
  convexOn_univ_norm.comp_linearMap (LinearMap.proj e : CV →ₗ[ℝ] ℂ)
alias_q cvx_norm_q
lemma Exc.cvx_q (h : Exc Ψ) : Cvx Ψ := by
  induction h with
  --> e : Bond;  a : ℝ  ⊢ Cvx fun c => max (‖c e‖ - a) 0
  | of e a => exact ⟨by simp, ((cvx_norm e).add_const _).sup (convexOn_const 0 convex_univ), fun D c p n =>
      MemLp.sup ((((mom_cc D e).sub (.const _)).norm.sub (.const _)) p n) .zero⟩
  --> a✝¹ : ℝ;  a : 0 ≤ a✝¹;  a✝ : Exc Q✝;  h : Cvx Q✝  ⊢ Cvx fun x => a✝¹ * Q✝ x
  | smul a _ h => exact h.smul a
  --> a✝¹ : Exc P✝;  a✝ : Exc Q✝;  h : Cvx P✝;  k : Cvx Q✝  ⊢ Cvx fun c => P✝ c + Q✝ c
  | add _ _ h k => exact h.add k
alias_q Exc.cvx_q
lemma Quad.cvx_q (h : Quad δ Q) : Cvx Q := by
  induction h with
  --> e : Bond  ⊢ Cvx fun x => ‖x e‖ ^ 2
  | of e => exact ⟨by simp, (cvx_norm e).pow (by simp) 2, fun D c => ((mom_cc D e).sub (.const _)).norm.pow 2⟩
  --> a : 0 ≤ a✝¹;  a✝ : Quad b✝ Q✝;  h : Cvx Q✝  ⊢ Cvx fun x => a✝¹ * Q✝ x
  | smul a _ h => exact h.smul a
  --> a✝¹ : Quad a✝² P✝;  a✝ : Quad b✝ Q✝;  h : Cvx P✝;  k : Cvx Q✝  ⊢ Cvx fun c => P✝ c + Q✝ c
  | add _ _ h k => exact h.add k
  --> a✝¹ : Quad a✝² Q✝;  a✝ : a✝² ≤ b✝;  h : Cvx Q✝  ⊢ Cvx Q✝
  | le _ _ h => exact h
alias_q Quad.cvx_q
lemma Quad.bd_q (h : Quad δ Q) (l : ∀ e, ‖c e‖ ≤ 1 + 2) : Q c ≤ 9 * δ := by
  induction h with
  --> e : Bond  ⊢ (fun x => ‖x e‖ ^ 2) c ≤ 9 * 1
  | of e => simp only; grw [l e]; /-> ⊢ (1 + 2) ^ 2 ≤ 9 * 1 -/ norm_num
  | _ => nlinarith
alias_q Quad.bd_q
lemma Quad.heat_q (h : Quad δ Q) (l : ε ∈ Set.Icc 0 1) (c) :
    Mom γ (fun n => Q (c + kick ε n)) ∧ ∫ n, Q (c + kick ε n) ∂γ ≤ Q c + 4 * ε * δ := by
  induction h with
  | of e =>
    --> e : Bond
    --> ⊢ (Mom γ fun n => (fun x => ‖x e‖ ^ 2) (c + kick ε n)) ∧ ∫ (n : Bond → ℝ), (fun x => ‖x e‖ ^ 2) (c + kick ε n) ∂γ ≤ (fun x => ‖x e‖ ^ 2) c + 4 * ε * 1
    have a : ∫ n, n e ∂γ = 0 := (mp_int (γ_eval e) (F := fun x => x) (by fun_prop)).trans (by simp)
    have b : ∫ n, n e ^ 2 ∂γ = 2 := (mp_int (γ_eval e) (F := (· ^ 2)) (by fun_prop)).trans <|
      (variance_of_integral_eq_zero (X := fun x => x) (by fun_prop) (by simp)).symm.trans (by simp)
    have k (n) : ‖(c + kick ε n) e‖ ^ 2 = ‖c e‖ ^ 2 + 2 * (c e).im * √(ε * (2 - ε)) * n e + √(ε * (2 - ε)) ^ 2 * n e ^ 2 := by
      simp [Complex.sq_norm, Complex.normSq_apply, kick]; /-> ⊢ (c e).re * (c e).re + ((c e).im + √(ε * (2 - ε)) * n e) * ((c e).im + √(ε * (2 - ε)) * n e) = (c e).re * (c e).re + (c e).im * (c e).im + 2 * (c e).im * √(ε * (2 - ε)) * n e + √(ε * (2 - ε)) ^ 2 * n e ^ 2 -/ ring
    obtain ⟨N, hN, m⟩ : ∃ N : (Bond → ℝ) → ℝ, (∀ n : Bond → ℝ, n e = N n) ∧ Mom γ N := ⟨_, fun _ => rfl, γ_mom e⟩
    conv at k => ext n; rw [hN n]
    --> k : ∀ (n : Bond → ℝ), ‖(c + kick ε n) e‖ ^ 2 = ‖c e‖ ^ 2 + 2 * (c e).im * √(ε * (2 - ε)) * N n + √(ε * (2 - ε)) ^ 2 * N n ^ 2
    simp only [k]
    --> ⊢ (Mom γ fun n => ‖c e‖ ^ 2 + 2 * (c e).im * √(ε * (2 - ε)) * N n + √(ε * (2 - ε)) ^ 2 * N n ^ 2) ∧ ∫ (n : Bond → ℝ), ‖c e‖ ^ 2 + 2 * (c e).im * √(ε * (2 - ε)) * N n + √(ε * (2 - ε)) ^ 2 * N n ^ 2 ∂γ ≤ ‖c e‖ ^ 2 + 4 * ε * 1
    rw [i_congr hN] at a; rw [i_congr fun n => congrArg (· ^ 2) (hN n)] at b
    --> b : ∫ (x : Bond → ℝ), N x ^ 2 ∂γ = 2;  a : ∫ (x : Bond → ℝ), N x ∂γ = 0
    refine ⟨by fun_prop, ?_⟩
    --> ⊢ ∫ (n : Bond → ℝ), ‖c e‖ ^ 2 + 2 * (c e).im * √(ε * (2 - ε)) * N n + √(ε * (2 - ε)) ^ 2 * N n ^ 2 ∂γ ≤ ‖c e‖ ^ 2 + 4 * ε * 1
    ilin; /-> ⊢ ‖c e‖ ^ 2 + 2 * (c e).im * √(ε * (2 - ε)) * ∫ (a : Bond → ℝ), N a ∂γ + √(ε * (2 - ε)) ^ 2 * ∫ (a : Bond → ℝ), N a ^ 2 ∂γ ≤ ‖c e‖ ^ 2 + 4 * ε * 1 -/ rw [a, b, Real.sq_sqrt] <;> nlinarith [l.1, l.2]
  --> a : 0 ≤ a✝¹;  a✝ : Quad b✝ Q✝
  --> h : (Mom γ fun n => Q✝ (c + kick ε n)) ∧ ∫ (n : Bond → ℝ), Q✝ (c + kick ε n) ∂γ ≤ Q✝ c + 4 * ε * b✝
  --> ⊢ (Mom γ fun n => (fun x => a✝¹ * Q✝ x) (c + kick ε n)) ∧ ∫ (n : Bond → ℝ), (fun x => a✝¹ * Q✝ x) (c + kick ε n) ∂γ ≤ (fun x => a✝¹ * Q✝ x) c + 4 * ε * (a✝¹ * b✝)
  | smul a _ h => exact ⟨.mul (.const _) h.1, by rw [integral_const_mul]; /-> ⊢ a✝¹ * ∫ (a : Bond → ℝ), Q✝ (c + kick ε a) ∂γ ≤ (fun x => a✝¹ * Q✝ x) c + 4 * ε * (a✝¹ * b✝) -/ nlinarith [h.2]⟩
  --> a✝¹ : Quad a✝² P✝;  a✝ : Quad b✝ Q✝
  --> h : (Mom γ fun n => P✝ (c + kick ε n)) ∧ ∫ (n : Bond → ℝ), P✝ (c + kick ε n) ∂γ ≤ P✝ c + 4 * ε * a✝²
  --> k : (Mom γ fun n => Q✝ (c + kick ε n)) ∧ ∫ (n : Bond → ℝ), Q✝ (c + kick ε n) ∂γ ≤ Q✝ c + 4 * ε * b✝
  --> ⊢ (Mom γ fun n => (fun c => P✝ c + Q✝ c) (c + kick ε n)) ∧ ∫ (n : Bond → ℝ), (fun c => P✝ c + Q✝ c) (c + kick ε n) ∂γ ≤ (fun c => P✝ c + Q✝ c) c + 4 * ε * (a✝² + b✝)
  | add _ _ h k => exact ⟨h.1.add k.1, by rw [i_add h.1 k.1]; /-> ⊢ ∫ (x : Bond → ℝ), P✝ (c + kick ε x) ∂γ + ∫ (x : Bond → ℝ), Q✝ (c + kick ε x) ∂γ ≤ … -/ linarith [h.2, k.2]⟩
  --> a✝¹ : Quad a✝² Q✝;  a✝ : a✝² ≤ b✝
  --> h : (Mom γ fun n => Q✝ (c + kick ε n)) ∧ ∫ (n : Bond → ℝ), Q✝ (c + kick ε n) ∂γ ≤ Q✝ c + 4 * ε * a✝²
  --> ⊢ (Mom γ fun n => Q✝ (c + kick ε n)) ∧ ∫ (n : Bond → ℝ), Q✝ (c + kick ε n) ∂γ ≤ Q✝ c + 4 * ε * b✝
  | le _ _ h => exact ⟨h.1, by nlinarith [h.2, l.1]⟩
alias_q Quad.heat_q

/-- A Lyapunov function that controls `G` for the chains with drifts `r` and `r'`. -/
noncomputable def Lya (r r' : CV → CV) (δ : ℝ) (G : CV → CV → ℝ) : Prop := ∃ Ψ Q, Exc Ψ ∧ Quad δ Q ∧
  ∀ c c', Pos1 c → Pos1 c' → G c c' + Ψ (r c - r' c') ≤ Ψ (c - c') / 2 + Q c + Q c'
noncomputable def eps (m : ℕ) : ℝ := (m : ℝ)⁻¹ ^ 2
lemma eps_mem_q (m) : eps m ∈ Set.Icc 0 1 := ⟨sq_nonneg _, pow_le_one₀ (by positivity) m.cast_inv_le_one⟩
alias_q eps_mem_q
noncomputable def It (r : CV → CV) (h : CV → ℂ) (m : ℕ) : ℂ := (Kop r (eps m))^[m ^ 3] h 1

lemma Lya.near_q (L : Lya (dr (bonds D.S)) r' δ fun c c' => ‖h c - h' c'‖) (H : BH (bonds D.S) M h) (H' : BH B' M' h')
    (d' : Drift B' r') (δ0 : 0 < δ) : ∀ᶠ m in atTop, ‖∫ x, h (cv x) ∂D.ν - It r' h' m‖ ≤ 105 * δ := by
  obtain ⟨Ψ, Q, P, q, L⟩ := L
  --> Ψ Q : CV → ℝ;  P : Exc Ψ;  q : Quad δ Q
  --> L : ∀ (c c' : Bond → ℂ), Pos1 c → Pos1 c' → (fun c c' => ‖h c - h' c'‖) c c' + Ψ (dr (bonds D.S) c - r' c') ≤ Ψ (c - c') / 2 + Q c + Q c'
  obtain ⟨C, hC⟩ := one_step D M
  --> C : ℝ
  --> hC : ∀ ε ∈ Set.Icc 0 1, ∀ (h : (Bond → ℂ) → ℂ), BH (bonds D.S) M h → ‖∫ (x : Ω), h (cv x) ∂D.ν - ∫ (x : Ω), Kop (dr (bonds D.S)) ε h (cv x) ∂D.ν‖ ≤ ε ^ 2 * C
  have d := drift_dr (bonds D.S)
  --> d : Drift (bonds D.S) (dr (bonds D.S))
  set r := dr (bonds D.S)
  have a (ε) (l : ε ∈ Set.Icc 0 1) (k c c') (p : Pos1 c) (p' : Pos1 c') : ‖(Kop r ε)^[k] h c - (Kop r' ε)^[k] h' c'‖ ≤
      104 * δ + (1 - ε / 2) ^ k * (Ψ (c - c') + 2 * Q c + 2 * Q c' - 104 * δ) := by
    induction k generalizing c c' with
    --> ⊢ ‖(Kop r ε)^[0] h c - (Kop r' ε)^[0] h' c'‖ ≤ 104 * δ + (1 - ε / 2) ^ 0 * …
    | zero => simp; /-> ⊢ ‖h c - h' c'‖ ≤ Ψ (c - c') + 2 * Q c + 2 * Q c' -/ linarith [L c c' p p', P.cvx.nn (c - c'), P.cvx.nn (r c - r' c'), q.cvx.nn c, q.cvx.nn c']
    | succ k ih =>
      --> ih : ∀ (c c' : Bond → ℂ), Pos1 c → Pos1 c' → ‖(Kop r ε)^[k] h c - (Kop r' ε)^[k] h' c'‖ ≤ 104 * δ + (1 - ε / 2) ^ k * (Ψ (c - c') + 2 * Q c + 2 * Q c' - 104 * δ)
      --> ⊢ ‖(Kop r ε)^[k + 1] h c - (Kop r' ε)^[k + 1] h' c'‖ ≤ 104 * δ + (1 - ε / 2) ^ (k + 1) * …
      have ⟨l0, l1⟩ := l
      --> l0 : 0 ≤ ε;  l1 : ε ≤ 1
      have cx {Q} (q : Cvx Q) (c u) := q.cv.2 (x := c) (y := u) trivial trivial (sub_nonneg.2 l1) l0 (by ring)
      --> cx : ∀ {Q : CV → ℝ}, Cvx Q → ∀ (c u : CV), Q ((1 - ε) • c + ε • u) ≤ (1 - ε) • Q c + ε • Q u
      have s {B r c} (d : Drift B r) (p : Pos1 c) : ∃ F, (∀ n, Q (step ε n c (r c)) = F n) ∧ Mom γ F ∧
          ∫ n, F n ∂γ ≤ (1 - ε) * Q c + 13 * ε * δ := by
        refine ⟨_, fun _ => rfl, (q.heat l _).1, (q.heat l _).2.trans ?_⟩
        --> ⊢ Q ((1 - ε) • c + ε • (1 + r c)) + 4 * ε * δ ≤ (1 - ε) * Q c + 13 * ε * δ
        grw [cx q.cvx, q.bd (c := 1 + r c) fun e => norm_add_le_of_le (by simp) ((d e).1.le c p.pos)]
        --> ⊢ (1 - ε) • Q c + ε • (9 * δ) + 4 * ε * δ ≤ (1 - ε) * Q c + 13 * ε * δ
        simp; /-> ⊢ (1 - ε) * Q c + ε * (9 * δ) + 4 * ε * δ ≤ (1 - ε) * Q c + 13 * ε * δ -/ linarith
      obtain ⟨F, e, _, i⟩ := s d p
      --> F : (Bond → ℝ) → ℝ;  e : ∀ (n : Bond → ℝ), Q (step ε n c (r c)) = F n;  left✝ : Mom γ F
      --> i : ∫ (n : Bond → ℝ), F n ∂γ ≤ (1 - ε) * Q c + 13 * ε * δ
      obtain ⟨F', e', _, i'⟩ := s d' p'
      --> F' : (Bond → ℝ) → ℝ;  e' : ∀ (n : Bond → ℝ), Q (step ε n c' (r' c')) = F' n;  left✝ : Mom γ F'
      --> i' : ∫ (n : Bond → ℝ), F' n ∂γ ≤ (1 - ε) * Q c' + 13 * ε * δ
      have s (n) : step ε n c (r c) - step ε n c' (r' c') = (1 - ε) • (c - c') + ε • (r c - r' c') := by unfold step; /-> ⊢ (1 - ε) • c + ε • (1 + r c) + kick ε n - ((1 - ε) • c' + ε • (1 + r' c') + kick ε n) = … -/ module
      have ih (n) := ih _ _ (p.step l (n := n) (d.re p.pos)) (p'.step l (n := n) (d'.re p'.pos))
      --> ih : ∀ (n : Bond → ℝ), ‖(Kop r ε)^[k] h (step ε n c (r c)) - (Kop r' ε)^[k] h' (step ε n c' (r' c'))‖ ≤ 104 * δ + (1 - ε / 2) ^ k * (Ψ (step ε n c (r c) - step ε n c' (r' c')) + 2 * Q (step ε n c (r c)) + 2 * Q (step ε n c' (r' c')) - 104 * δ)
      simp only [s, e, e'] at ih
      --> ih : ∀ (n : Bond → ℝ), … ≤ 104 * δ + (1 - ε / 2) ^ k * (Ψ ((1 - ε) • (c - c') + ε • (r c - r' c')) + 2 * F n + 2 * F' n - 104 * δ)
      simp only [Function.iterate_succ_apply']
      --> ⊢ ‖Kop r ε ((Kop r ε)^[k] h) c - Kop r' ε ((Kop r' ε)^[k] h') c'‖ ≤ …
      rw [Kop, Kop, ← i_sub ((H.it l d k).momK l d p.pos) ((H'.it l d' k).momK l d' p'.pos)]
      --> ⊢ ‖∫ (x : Bond → ℝ), (Kop r ε)^[k] h (step ε x c (r c)) - (Kop r' ε)^[k] h' (step ε x c' (r' c')) ∂γ‖ ≤ …
      refine (i_norm ih).trans ?_
      --> ⊢ ∫ (x : Bond → ℝ), 104 * δ + (1 - ε / 2) ^ k * (Ψ ((1 - ε) • (c - c') + ε • (r c - r' c')) + 2 * F x + 2 * F' x - 104 * δ) ∂γ ≤ …
      ilin; rw [pow_succ, mul_assoc]
      --> ⊢ 104 * δ + (1 - ε / 2) ^ k * (… + 2 * ∫ (a : Bond → ℝ), F a ∂γ + 2 * ∫ (a : Bond → ℝ), F' a ∂γ - 104 * δ) ≤ 104 * δ + (1 - ε / 2) ^ k * ((1 - ε / 2) * …)
      have : 0 ≤ 1 - ε / 2 := by linarith
      gcongr; grw [i, i', cx P.cvx]; simp only [smul_eq_mul]
      --> ⊢ (1 - ε) * Ψ (c - c') + ε * Ψ (r c - r' c') + 2 * ((1 - ε) * Q c + 13 * ε * δ) + 2 * ((1 - ε) * Q c' + 13 * ε * δ) - 104 * δ ≤ (1 - ε / 2) * …
      nlinarith [L c c' p p', norm_nonneg (h c - h' c')]
  have b (ε) (l : ε ∈ Set.Icc 0 1) (k) : ‖∫ x, h (cv x) ∂D.ν - ∫ x, (Kop r ε)^[k] h (cv x) ∂D.ν‖ ≤ k * ε ^ 2 * C := by
    induction k with
    --> ⊢ ‖∫ (x : Ω), h (cv x) ∂D.ν - ∫ (x : Ω), (Kop r ε)^[0] h (cv x) ∂D.ν‖ ≤ ↑0 * ε ^ 2 * C
    | zero => simp
    | succ k ih =>
      --> ih : ‖∫ (x : Ω), h (cv x) ∂D.ν - ∫ (x : Ω), (Kop r ε)^[k] h (cv x) ∂D.ν‖ ≤ ↑k * ε ^ 2 * C
      --> ⊢ ‖∫ (x : Ω), h (cv x) ∂D.ν - ∫ (x : Ω), (Kop r ε)^[k + 1] h (cv x) ∂D.ν‖ ≤ ↑(k + 1) * ε ^ 2 * C
      rw [Function.iterate_succ_apply']
      --> ⊢ ‖∫ (x : Ω), h (cv x) ∂D.ν - ∫ (x : Ω), Kop r ε ((Kop r ε)^[k] h) (cv x) ∂D.ν‖ ≤ ↑(k + 1) * ε ^ 2 * C
      exact (norm_sub_le_norm_sub_add_norm_sub ..).trans ((add_le_add ih (hC ε l _ (H.it l d k))).trans_eq (by simp; /-> ⊢ ↑k * ε ^ 2 * C + ε ^ 2 * C = (↑k + 1) * ε ^ 2 * C -/ ring))
  obtain ⟨F, hF, m⟩ : ∃ F, (∀ x, Ψ (cv x - 1) + 2 * Q (cv x) + 2 * Q 1 - 104 * δ = F x) ∧ Mom D.ν F :=
    ⟨_, fun _ => rfl, (((P.cvx.mom D 1).add (.mul (.const _) (by simpa using q.cvx.mom D 0))).add (.const _)).sub (.const _)⟩
  have t := ((tendsto_inv_atTop_zero.mul_const C).add (((Real.tendsto_exp_neg_atTop_nhds_zero.comp
    (tendsto_id.atTop_div_const two_pos)).mul_const |∫ x, F x ∂D.ν|).const_add (104 * δ))).comp tendsto_natCast_atTop_atTop
  --> t : Tendsto ((fun x => x⁻¹ * C + (104 * δ + ((fun x => Real.exp (-x)) ∘ fun x => id x / 2) x * |∫ (x : Ω), F x ∂D.ν|)) ∘ Nat.cast) atTop (𝓝 (0 * C + (104 * δ + 0 * |∫ (x : Ω), F x ∂D.ν|)))
  filter_upwards [t.eventually_le_const (u := 105 * δ) (by linarith), eventually_gt_atTop 0] with m l m0
  --> m : ℕ
  --> l : ((fun x => x⁻¹ * C + (104 * δ + ((fun x => Real.exp (-x)) ∘ fun x => id x / 2) x * |∫ (x : Ω), F x ∂D.ν|)) ∘ Nat.cast) m ≤ 105 * δ
  --> m0 : 0 < m
  have e := eps_mem m
  --> e : eps m ∈ Set.Icc 0 1
  have a (x) := a _ e (m ^ 3) _ 1 (cv_pos x) fun _ => le_rfl
  --> a : ∀ (x : Ω), ‖(Kop r (eps m))^[m ^ 3] h (cv x) - (Kop r' (eps m))^[m ^ 3] h' 1‖ ≤ 104 * δ + (1 - eps m / 2) ^ m ^ 3 * (Ψ (cv x - 1) + 2 * Q (cv x) + 2 * Q 1 - 104 * δ)
  simp only [hF] at a
  --> a : ∀ (x : Ω), … ≤ 104 * δ + (1 - eps m / 2) ^ m ^ 3 * F x
  have a := i_norm (m := D.ν) a
  --> a : ‖∫ (x : Ω), … ∂D.ν‖ ≤ ∫ (x : Ω), … ∂D.ν
  rw [i_sub (H.it e d _).hol.1 (.const _)] at a
  --> a : ‖∫ (x : Ω), (Kop r (eps m))^[m ^ 3] h (cv x) ∂D.ν - ∫ (x : Ω), (Kop r' (eps m))^[m ^ 3] h' 1 ∂D.ν‖ ≤ …
  ilin at a
  --> a : ‖… - (Kop r' (eps m))^[m ^ 3] h' 1‖ ≤ 104 * δ + (1 - eps m / 2) ^ m ^ 3 * ∫ (a : Ω), F a ∂D.ν
  refine (norm_sub_le_norm_sub_add_norm_sub ..).trans ((add_le_add (b _ e _) a).trans (le_trans ?_ l))
  --> ⊢ ↑(m ^ 3) * eps m ^ 2 * C + (104 * δ + (1 - eps m / 2) ^ m ^ 3 * ∫ (a : Ω), F a ∂D.ν) ≤ ((fun x => x⁻¹ * C + (104 * δ + ((fun x => Real.exp (-x)) ∘ fun x => id x / 2) x * |∫ (x : Ω), F x ∂D.ν|)) ∘ Nat.cast) m
  have : 0 ≤ 1 - eps m / 2 := by linarith [e.2]
  nth_grw 1 [le_abs_self (∫ x, F x ∂D.ν), Real.one_sub_le_exp_neg]
  --> ⊢ ↑(m ^ 3) * eps m ^ 2 * C + (104 * δ + Real.exp (-(eps m / 2)) ^ m ^ 3 * |∫ (x : Ω), F x ∂D.ν|) ≤ …
  simp [← Real.exp_nat_mul, eps]; field_simp; /-> ⊢ C + ↑m * (104 * δ + Real.exp (-(↑m / 2)) * |∫ (x : Ω), F x ∂D.ν|) ≤ C + ↑m * (104 * δ + Real.exp (-(↑m / 2)) * |∫ (x : Ω), F x ∂D.ν|) -/ rfl
alias_q Lya.near_q

lemma γ_indep_q (d : Disjoint B B') {F G : (Bond → ℝ) → ℂ} (f : Continuous F) (g : Continuous G)
    (a : ∀ x y, (∀ e ∈ B, x e = y e) → F x = F y) (b : ∀ x y, (∀ e ∈ B', x e = y e) → G x = G y) :
    ∫ n, F n * G n ∂γ = (∫ n, F n ∂γ) * ∫ n, G n ∂γ := by
  refine IndepFun.integral_fun_mul_eq_mul_integral ?_ f.aestronglyMeasurable g.aestronglyMeasurable
  --> ⊢ F ⟂ᵢ[γ] G
  refine (((iIndepFun_infinitePi (P := fun _ : Bond => N2) fun _ => measurable_id).indepFun_finset B B' d (by fun_prop)).comp
    (f.measurable.comp (measurable_updateFinset (x := 0))) (g.measurable.comp (measurable_updateFinset (x := 0)))).congr
    (.of_forall fun _ => a _ _ ?_) (.of_forall fun _ => b _ _ ?_) <;> simp +contextual [Function.updateFinset]
alias_q γ_indep_q

noncomputable def dr2 (B B' : Finset Bond) (c : CV) (e : Bond) : ℂ := dr (if e ∈ B then B else B') c e
lemma drift_dr2_q (B B') : Drift (B ∪ B') (dr2 B B') := fun e =>
  have s : (if e ∈ B then B else B') ⊆ B ∪ B' := by split_ifs <;> simp
  ⟨(bh_res ..).mono s, fun _ h => Pos.re (fun e n => h e (s n)) e⟩
alias_q drift_dr2_q

lemma It_mul_q (d : Disjoint B B') (H : BH B M h) (H' : BH B' M' h') (m) :
    It (dr2 B B') (fun c => h c * h' c) m = It (dr2 B B') h m * It (dr2 B B') h' m := by
  have l := eps_mem m
  --> l : eps m ∈ Set.Icc 0 1
  have r := drift_dr2 B B'
  --> r : Drift (B ∪ B') (dr2 B B')
  have i {A M h} (H : BH A M h) (a : ∀ e ∈ A, (if e ∈ B then B else B') = A) (k) : BH A M ((Kop (dr2 B B') (eps m))^[k] h) :=
    Function.Iterate.rec _ H (fun _ H => by
      --> H✝¹ : BH B M✝ h✝;  A : Finset Bond;  h : (Bond → ℂ) → ℂ;  H✝ : BH A M h
      --> a : ∀ e ∈ A, (if e ∈ B then B else B') = A;  k : ℕ;  H : BH A M x✝
      --> ⊢ BH A M (Kop (dr2 B B') (eps m) x✝)
      convert H.K l (drift_dr A) using 1
      --> ⊢ Kop (dr2 B B') (eps m) x✝ = Kop (dr A) (eps m) x✝
      exact funext fun c => i_congr fun n => H.dep _ _ fun e n => by simp [step, dr2, a e n]) k
  have a := i H fun _ n => if_pos n
  --> a : ∀ (k : ℕ), BH B M ((Kop (dr2 B B') (eps m))^[k] h)
  have b := i H' fun _ n => if_neg (disjoint_right.1 d n)
  --> b : ∀ (k : ℕ), BH B' M' ((Kop (dr2 B B') (eps m))^[k] h')
  unfold It
  --> ⊢ (Kop (dr2 B B') (eps m))^[m ^ 3] (fun c => h c * h' c) 1 = (Kop (dr2 B B') (eps m))^[m ^ 3] h 1 * (Kop (dr2 B B') (eps m))^[m ^ 3] h' 1
  have p : Pos1 1 := fun _ => le_rfl
  generalize (1 : CV) = c at p
  --> c : CV;  p : Pos1 c
  --> ⊢ (Kop (dr2 B B') (eps m))^[m ^ 3] (fun c => h c * h' c) c = (Kop (dr2 B B') (eps m))^[m ^ 3] h c * (Kop (dr2 B B') (eps m))^[m ^ 3] h' c
  induction m ^ 3 generalizing c with
  --> ⊢ (Kop (dr2 B B') (eps m))^[0] (fun c => h c * h' c) c = (Kop (dr2 B B') (eps m))^[0] h c * (Kop (dr2 B B') (eps m))^[0] h' c
  | zero => rfl
  | succ k ih =>
    --> k : ℕ
    --> ih : ∀ (c : CV), Pos1 c → (Kop (dr2 B B') (eps m))^[k] (fun c => h c * h' c) c = (Kop (dr2 B B') (eps m))^[k] h c * (Kop (dr2 B B') (eps m))^[k] h' c
    --> ⊢ (Kop (dr2 B B') (eps m))^[k + 1] (fun c => h c * h' c) c = (Kop (dr2 B B') (eps m))^[k + 1] h c * (Kop (dr2 B B') (eps m))^[k + 1] h' c
    simp only [Function.iterate_succ_apply']
    --> ⊢ Kop (dr2 B B') (eps m) ((Kop (dr2 B B') (eps m))^[k] fun c => h c * h' c) c = Kop (dr2 B B') (eps m) ((Kop (dr2 B B') (eps m))^[k] h) c * Kop (dr2 B B') (eps m) ((Kop (dr2 B B') (eps m))^[k] h') c
    have q (n) := p.step l (n := n) (r.re p.pos)
    --> q : ∀ (n : Bond → ℝ), Pos1 (step (eps m) n c (dr2 B B' c))
    refine (i_congr fun n => ih _ (q n)).trans (γ_indep d ((a k).cont ?_ (q · |>.pos)) ((b k).cont ?_ (q · |>.pos))
      (fun _ _ j => (a k).dep _ _ ?_) fun _ _ j => (b k).dep _ _ ?_) <;> unfold step
    --> ⊢ Continuous fun x => (1 - eps m) • c + eps m • (1 + dr2 B B' c) + kick (eps m) x
    iterate 2 fun_prop
    --> x✝¹ x✝ : Bond → ℝ;  j : ∀ e ∈ B, x✝¹ e = x✝ e
    --> ⊢ ∀ e ∈ B, ((1 - eps m) • c + eps m • (1 + dr2 B B' c) + kick (eps m) x✝¹) e = ((1 - eps m) • c + eps m • (1 + dr2 B B' c) + kick (eps m) x✝) e
    all_goals intro e n; simp [kick, j e n]
alias_q It_mul_q
end
end El

end
end

section

noncomputable section
namespace El
open MeasureTheory ProbabilityTheory Filter Topology Finset
open scoped ENNReal ComplexConjugate
set_option autoImplicit false
section
noncomputable def bx (n : ℕ) : Finset Site := Icc (-n : ℤ) n ×ˢ Icc (-n : ℤ) n
noncomputable def bb (n : ℕ) : Finset Bond := bx n ×ˢ univ
noncomputable def sqr (n : ℕ) : Finset Bond := (Ico (-n : ℤ) n ×ˢ Ico (-n : ℤ) n) ×ˢ univ
lemma mem_bx_q {n p} : p ∈ bx n ↔ p.1.natAbs ≤ n ∧ p.2.natAbs ≤ n := by simp only [bx, mem_product, mem_Icc]; /-> ⊢ (-↑n ≤ p.1 ∧ p.1 ≤ ↑n) ∧ -↑n ≤ p.2 ∧ p.2 ≤ ↑n ↔ p.1.natAbs ≤ n ∧ p.2.natAbs ≤ n -/ omega
alias_q mem_bx_q
lemma mem_bb_q {n e} : e ∈ bb n ↔ e.1.1.natAbs ≤ n ∧ e.1.2.natAbs ≤ n := by simp [bb, mem_bx]
alias_q mem_bb_q
lemma mem_sqr_q {n : ℕ} {e} : e ∈ sqr n ↔ (-n ≤ e.1.1 ∧ e.1.1 < n) ∧ -n ≤ e.1.2 ∧ e.1.2 < n := by simp [sqr]
alias_q mem_sqr_q
lemma card_bx_q (n) : #(bx n) = (2 * n + 1) ^ 2 := by rw [bx, card_product, Int.card_Icc, ← sq]; congr; omega
alias_q card_bx_q
lemma ev_bb_q (e) : ∀ᶠ n in atTop, e ∈ bb n := by simpa only [mem_bb] using (eventually_ge_atTop _).and (eventually_ge_atTop _)
alias_q ev_bb_q
noncomputable def dvg {A : Type} [AddCommGroup A] (j : Bond → A) (z : Site) : A := ∑ d, (j (z, d) - j (z - dir d, d))
noncomputable def curl {A : Type} [AddCommGroup A] (u : Bond → A) (z : Site) : A :=
  u (z + dir true, false) - u (z, false) - (u (z + dir false, true) - u (z, true))

lemma green0_q {a b p q : ℕ → ℕ → ℂ} {L : ℕ} {U δ M : ℝ}
    (h : ∀ x ≤ L, ∀ y ≤ L, ‖a x y‖ ≤ U ∧ ‖b x y‖ ≤ U ∧ ‖p x y‖ ≤ U ∧
      ‖b (x + 1) y - b x y - (a x (y + 1) - a x y)‖ ≤ δ ∧ ‖p (x + 1) y - p x y + (q x (y + 1) - q x y)‖ ≤ δ)
    (m : ∀ n ≤ L, ∀ s : Bool, ‖∑ i ∈ range n, a i (if s then L else 0)‖ ≤ M ∧ ‖∑ i ∈ range n, b (if s then L else 0) i‖ ≤ M) :
    ‖∑ x ∈ range L, ∑ y ∈ range L, (a x y * p (x + 1) y + b x y * q x (y + 1))‖ ≤
      (M + M + L * (L * δ)) * ∑ i ∈ range L, (‖q i L‖ + ‖q i 0‖ + (‖p L i‖ + ‖p 0 i‖)) +
      L * (L * (L * (L * δ) * (U + U) + (L * U + L * U) * δ)) := by
  have S {n} (l : n ≤ L) {f : ℕ → ℂ} {C} (h : ∀ i, i < L → ‖f i‖ ≤ C) (c : 0 ≤ C := by positivity) : ‖∑ i ∈ range n, f i‖ ≤ L * C :=
    (norm_sum_le_of_le _ fun i m => h i (by grind)).trans (by simp; /-> n : ℕ;  l : n ≤ L;  f : ℕ → ℂ;  C : ℝ;  h : ∀ i < L, ‖f i‖ ≤ C;  c : 0 ≤ C  ⊢ ↑n * C ≤ ↑L * C -/ gcongr)
  have := nonneg_of_norm (h L le_rfl L le_rfl).1
  --> this : 0 ≤ U
  have := nonneg_of_norm (h L le_rfl L le_rfl).2.2.2.1
  --> this : 0 ≤ δ
  let X x y := ∑ i ∈ range x, a i 0 + ∑ k ∈ range y, b x k
  let Y x y := ∑ k ∈ range y, b 0 k + ∑ i ∈ range x, a i y
  have d {x y} (hx : x ≤ L) (hy : y ≤ L) : ‖X x y - Y x y‖ ≤ L * (L * δ) := by
    convert S hx fun i l => S hy fun k m => (h i l.le k m.le).2.2.2.1 using 2
    --> ⊢ X x y - Y x y = ∑ i ∈ range x, ∑ i_1 ∈ range y, (b (i + 1) i_1 - b i i_1 - (a i (i_1 + 1) - a i i_1))
    have this (i) := sum_sub_distrib (s := range y) (fun k => b (i + 1) k - b i k) fun k => a i (k + 1) - a i k
    --> this : ∀ (i : ℕ), ∑ x ∈ range y, (b (i + 1) x - b i x - (a i (x + 1) - a i x)) = ∑ x ∈ range y, (b (i + 1) x - b i x) - ∑ x ∈ range y, (a i (x + 1) - a i x)
    simp only [this, sum_range_sub (a _)]
    --> ⊢ X x y - Y x y = ∑ x ∈ range x, (∑ x_1 ∈ range y, (b (x + 1) x_1 - b x x_1) - (a x y - a x 0))
    rw [sum_sub_distrib, sum_comm]; simp only [fun k => sum_range_sub (b · k)]; simp [X, Y]; /-> ⊢ ∑ i ∈ range x, a i 0 + ∑ k ∈ range y, b x k - (∑ k ∈ range y, b 0 k + ∑ i ∈ range x, a i y) = ∑ k ∈ range y, b x k - ∑ k ∈ range y, b 0 k - (∑ i ∈ range x, a i y - ∑ i ∈ range x, a i 0) -/ ring
  have e {x y} (hx : x ≤ L) (hy : y ≤ L) (k : ‖X x y‖ ≤ M + M ∨ ‖Y x y‖ ≤ M + M) :
      ‖X x y‖ ≤ M + M + L * (L * δ) ∧ ‖Y x y‖ ≤ M + M + L * (L * δ) := by
    have := abs_le.1 ((abs_norm_sub_norm_le ..).trans (d hx hy))
    --> this : -(↑L * (↑L * δ)) ≤ ‖X x y‖ - ‖Y x y‖ ∧ ‖X x y‖ - ‖Y x y‖ ≤ ↑L * (↑L * δ)
    constructor <;> rcases k with k | k <;> linarith
  refine (congrArg _ ?_).trans_le <| norm_add_le_of_le (a₁ := ∑ i ∈ range L, (X i L * q i L - X i 0 * q i 0 + (Y L i * p L i - Y 0 i * p 0 i))) ?_
    (S le_rfl fun x hx => S le_rfl fun y hy => have k := h x hx.le y hy.le; norm_sub_le_of_le
      (norm_mul_le_of_le (d hx.le hy.le) (norm_sub_le_of_le (h (x + 1) hx y hy.le).2.2.1 k.2.2.1))
      (norm_mul_le_of_le (norm_add_le_of_le (S hx.le fun i l => (h i l.le 0 L.zero_le).1)
        (S hy.le fun i l => (h x hx.le i l.le).2.1)) k.2.2.2.2))
  --> ⊢ … = ∑ i ∈ range L, (X i L * q i L - X i 0 * q i 0 + (Y L i * p L i - Y 0 i * p 0 i)) + ∑ i ∈ range L, ∑ i_1 ∈ range L, ((X i i_1 - Y i i_1) * (p (i + 1) i_1 - p i i_1) - (∑ i ∈ range i, a i 0 + ∑ i_2 ∈ range i_1, b i i_2) * (p (i + 1) i_1 - p i i_1 + (q i (i_1 + 1) - q i i_1)))
  · simp only [← fun i => sum_range_sub (fun k => X i k * q i k) L, ← fun i => sum_range_sub (fun k => Y k i * p k i) L]
    --> ⊢ … = ∑ x ∈ range L, (∑ i ∈ range L, (X x (i + 1) * q x (i + 1) - X x i * q x i) + ∑ i ∈ range L, (Y (i + 1) x * p (i + 1) x - Y i x * p i x)) + …
    rw [sum_add_distrib, sum_comm (f := fun i k => Y (k + 1) i * _ - _)]
    --> ⊢ … = ∑ x ∈ range L, … + ∑ y ∈ range L, ∑ x ∈ range L, (Y (y + 1) x * p (y + 1) x - Y y x * p y x) + …
    simp only [← sum_add_distrib]; congr! 2; simp only [X, Y, sum_range_succ]; /-> a✝¹ : x✝¹ ∈ range L;  a✝ : x✝ ∈ range L  ⊢ (long) -/ ring
  --> ⊢ ‖∑ i ∈ range L, (X i L * q i L - X i 0 * q i 0 + (Y L i * p L i - Y 0 i * p 0 i))‖ ≤ …
  rw [mul_sum]
  --> ⊢ … ≤ ∑ i ∈ range L, (M + M + ↑L * (↑L * δ)) * …
  refine norm_sum_le_of_le _ fun i l => ?_
  --> i : ℕ;  l : i ∈ range L  ⊢ ‖X i L * q i L - X i 0 * q i 0 + (Y L i * p L i - Y 0 i * p 0 i)‖ ≤ …
  have l := (mem_range.1 l).le
  --> l : i ≤ L
  have o (s : Bool) : (if s then L else 0) ≤ L := by split_ifs <;> simp
  have u (s z) := norm_mul_le_of_le (e l (o s) (.inr (norm_add_le_of_le (m _ (o s) false).2 (m i l s).1))).1 (le_refl ‖z‖)
  --> u : ∀ (s : Bool) (z : ℂ), ‖X i (if s = true then L else 0) * z‖ ≤ (M + M + ↑L * (↑L * δ)) * ‖z‖
  have v (s z) := norm_mul_le_of_le (e (o s) l (.inl (norm_add_le_of_le (m _ (o s) false).1 (m i l s).2))).2 (le_refl ‖z‖)
  --> v : ∀ (s : Bool) (z : ℂ), ‖Y (if s = true then L else 0) i * z‖ ≤ (M + M + ↑L * (↑L * δ)) * ‖z‖
  simp only [mul_add]
  --> ⊢ … ≤ (M + M + ↑L * (↑L * δ)) * ‖q i L‖ + (M + M + ↑L * (↑L * δ)) * ‖q i 0‖ + ((M + M + ↑L * (↑L * δ)) * ‖p L i‖ + (M + M + ↑L * (↑L * δ)) * ‖p 0 i‖)
  exact norm_add_le_of_le (norm_sub_le_of_le (u true _) (u false _)) (norm_sub_le_of_le (v true _) (v false _))
alias_q green0_q

noncomputable def side (r : ℕ) (s : Bool × Bool) (i : ℕ) : Site :=
  if s.1 then (-r + i, if s.2 then r else -r) else (if s.2 then r else -r, -r + i)
lemma green_q (r : ℕ) : ∃ C ≥ 0, ∀ (u j : CV) (U δ M : ℝ), (∀ e ∈ bb (r + 1), ‖u e‖ ≤ U ∧ ‖j e‖ ≤ U) →
    (∀ p ∈ bx r, ‖curl u p‖ ≤ δ ∧ ‖dvg j p‖ ≤ δ) → (∀ s, ∀ n ≤ 2 * r, ‖∑ i ∈ range n, u (side r s i, s.1)‖ ≤ M) →
    ‖∑ e ∈ sqr r, u e * j e‖ ≤ (2 * M + 4 * r ^ 2 * δ) * ∑ s, ∑ i ∈ range (2 * r), ‖j (side r s i - dir (!s.1), !s.1)‖ + C * δ * U := by
  refine ⟨32 * r ^ 4 + 16 * r ^ 3, by positivity, fun u j U δ M hU hδ hM => ?_⟩
  --> u j : CV;  U δ M : ℝ;  hU : ∀ e ∈ bb (r + 1), ‖u e‖ ≤ U ∧ ‖j e‖ ≤ U
  --> hδ : ∀ p ∈ bx r, ‖curl u p‖ ≤ δ ∧ ‖dvg j p‖ ≤ δ
  --> hM : ∀ (s : Bool × Bool), ∀ n ≤ 2 * r, ‖∑ i ∈ range n, u (side r s i, s.1)‖ ≤ M
  --> ⊢ ‖∑ e ∈ sqr r, u e * j e‖ ≤ … + (32 * ↑r ^ 4 + 16 * ↑r ^ 3) * δ * U
  convert green0 (a := fun x y => u ((-r + x, -r + y), true)) (b := fun x y => u ((-r + x, -r + y), false))
    (p := fun x y => j ((-r + x - 1, -r + y), true)) (q := fun x y => j ((-r + x, -r + y - 1), false))
    (L := 2 * r) (δ := δ) (M := M) (fun x hx y hy => ⟨(hU _ ?_).1, (hU _ ?_).1, (hU _ ?_).2, ?_⟩) fun n l s => ?_ using 2
  --> ⊢ ∑ e ∈ sqr r, u e * j e = ∑ x ∈ range (2 * r), ∑ y ∈ range (2 * r), (u ((-↑r + ↑x, -↑r + ↑y), true) * j ((-↑r + ↑(x + 1) - 1, -↑r + ↑y), true) + u ((-↑r + ↑x, -↑r + ↑y), false) * j ((-↑r + ↑x, -↑r + ↑(y + 1) - 1), false))
  · simp [sqr, sum_product, Int.Ico_eq_finset_map, show (r + r : ℤ).toNat = 2 * r by omega, ← add_assoc]
  --> ⊢ … = (M + M + ↑(2 * r) * (↑(2 * r) * δ)) * ∑ i ∈ range (2 * r), (‖j ((-↑r + ↑i, -↑r + ↑(2 * r) - 1), false)‖ + ‖j ((-↑r + ↑i, -↑r + ↑0 - 1), false)‖ + (‖j ((-↑r + ↑(2 * r) - 1, -↑r + ↑i), true)‖ + ‖j ((-↑r + ↑0 - 1, -↑r + ↑i), true)‖))
  · rw [sum_comm]; congr 1
    --> ⊢ 2 * M + 4 * ↑r ^ 2 * δ = M + M + ↑(2 * r) * (↑(2 * r) * δ)
    · simp; /-> ⊢ 2 * M + 4 * ↑r ^ 2 * δ = M + M + 2 * ↑r * (2 * ↑r * δ) -/ ring
    --> ⊢ ∑ y ∈ range (2 * r), ∑ x, ‖j (side r x y - dir !x.1, !x.1)‖ = …
    · simp [Fintype.sum_prod_type, side, dir, two_mul]
  --> ⊢ (32 * ↑r ^ 4 + 16 * ↑r ^ 3) * δ * U = ↑(2 * r) * (↑(2 * r) * (↑(2 * r) * (↑(2 * r) * δ) * (U + U) + (↑(2 * r) * U + ↑(2 * r) * U) * δ))
  · simp; /-> ⊢ (32 * ↑r ^ 4 + 16 * ↑r ^ 3) * δ * U = 2 * ↑r * (2 * ↑r * (2 * ↑r * (2 * ↑r * δ) * (U + U) + (2 * ↑r * U + 2 * ↑r * U) * δ)) -/ ring
  --> x : ℕ;  hx : x ≤ 2 * r;  y : ℕ;  hy : y ≤ 2 * r  ⊢ ((-↑r + ↑x, -↑r + ↑y), true) ∈ bb (r + 1)
  iterate 3 simp [mem_bb]; omega
  --> x : ℕ;  hx : x ≤ 2 * r;  y : ℕ;  hy : y ≤ 2 * r
  --> ⊢ ‖u ((-↑r + ↑(x + 1), -↑r + ↑y), false) - u ((-↑r + ↑x, -↑r + ↑y), false) - (u ((-↑r + ↑x, -↑r + ↑(y + 1)), true) - u ((-↑r + ↑x, -↑r + ↑y), true))‖ ≤ δ ∧ ‖j ((-↑r + ↑(x + 1) - 1, -↑r + ↑y), true) - j ((-↑r + ↑x - 1, -↑r + ↑y), true) + (j ((-↑r + ↑x, -↑r + ↑(y + 1) - 1), false) - j ((-↑r + ↑x, -↑r + ↑y - 1), false))‖ ≤ δ
  · simpa [curl, dvg, dir, ← add_assoc, -sum_sub_distrib] using hδ (-r + x, -r + y) (by simp [mem_bx]; /-> ⊢ (-↑r + ↑x).natAbs ≤ r ∧ (-↑r + ↑y).natAbs ≤ r -/ omega)
  --> n : ℕ;  l : n ≤ 2 * r;  s : Bool
  --> ⊢ ‖∑ i ∈ range n, u ((-↑r + ↑i, -↑r + ↑(if s = true then 2 * r else 0)), true)‖ ≤ M ∧ ‖∑ i ∈ range n, u ((-↑r + ↑(if s = true then 2 * r else 0), -↑r + ↑i), false)‖ ≤ M
  · have := And.intro (hM (true, s) n l) (hM (false, s) n l)
    --> this : ‖∑ i ∈ range n, u (side r (true, s) i, (true, s).1)‖ ≤ M ∧ ‖∑ i ∈ range n, u (side r (false, s) i, (false, s).1)‖ ≤ M
    cases s <;> simpa [side, two_mul] using this
alias_q green_q

lemma Quad.zero_q : Quad 0 fun _ => 0 := by simpa using (Quad.of default).smul le_rfl
alias_q Quad.zero_q
lemma Quad.sum_q {ι : Type} (s : Finset ι) {a : ι → ℝ} {Q : ι → CV → ℝ} (h : ∀ i, Quad (a i) (Q i)) :
    Quad (∑ i ∈ s, a i) fun c => ∑ i ∈ s, Q i c := by
  induction s using Finset.cons_induction with
  --> ⊢ Quad (∑ i ∈ ∅, a i) fun c => ∑ i ∈ ∅, Q i c
  | empty => exact .zero
  --> i : ι;  n : i ∉ s;  ih : Quad (∑ i ∈ s, a i) fun c => ∑ i ∈ s, Q i c
  --> ⊢ Quad (∑ i ∈ cons i s n, a i) fun c => ∑ i ∈ cons i s n, Q i c
  | cons i s n ih => simpa using (h i).add ih
alias_q Quad.sum_q
lemma Pos1.norm_q {c} (p : Pos1 c) (e) : 1 ≤ ‖c e‖ := (p e).trans (Complex.re_le_norm _)
alias_q Pos1.norm_q
noncomputable def Ward (u : CV) : Prop := ∀ s, ∑ e ∈ s, ‖u e‖ ^ 2 ≤ 3 / 4
noncomputable def rng (k : ℕ) : Finset Bond := bb (3 * (k + 1)) \ bb (3 * k)

lemma pigeon_q (m : ℕ) {δ : ℝ} (h : 0 < δ) : ∃ N Q, Quad δ Q ∧ ∀ c c' u u', Pos1 c → Pos1 c' → Ward u → Ward u' →
    ∃ k ∈ Ico m N, ∑ e ∈ rng k, (‖c e‖ * ‖u e‖ + ‖c' e‖ * ‖u' e‖) ≤ Q c + Q c' := by
  obtain ⟨N, l, hN⟩ := ((eventually_gt_atTop m).and (Real.tendsto_sum_range_one_div_nat_succ_atTop.eventually_ge_atTop
    (576 / δ ^ 2 + ∑ k ∈ range m, 1 / (k + 1 : ℝ)))).exists
  --> N : ℕ;  l : m < N;  hN : 576 / δ ^ 2 + ∑ k ∈ range m, 1 / (↑k + 1) ≤ ∑ i ∈ range N, 1 / (↑i + 1)
  rw [← le_sub_iff_add_le, ← sum_Ico_eq_sub _ l.le] at hN
  --> hN : 576 / δ ^ 2 ≤ ∑ k ∈ Ico m N, 1 / (↑k + 1)
  set H := ∑ k ∈ Ico m N, 1 / (k + 1 : ℝ)
  have H0 : 0 < H := lt_of_lt_of_le (by positivity) hN
  have q (k : ℕ) : Quad (δ / 2 * (1 / (k + 1))) fun c => δ / 288 / (k + 1) ^ 2 * ∑ e ∈ rng k, ‖c e‖ ^ 2 := by
    refine ((Quad.sum _ .of).smul (by positivity)).le ?_
    --> ⊢ δ / 288 / (↑k + 1) ^ 2 * ∑ i ∈ rng k, 1 ≤ δ / 2 * (1 / (↑k + 1))
    have : #(rng k) = 144 * k + 96 := by
      rw [rng, card_sdiff_of_subset fun _ => by simp only [mem_bb]; /-> x✝ : Bond  ⊢ x✝.1.1.natAbs ≤ 3 * k ∧ x✝.1.2.natAbs ≤ 3 * k → x✝.1.1.natAbs ≤ 3 * (k + 1) ∧ x✝.1.2.natAbs ≤ 3 * (k + 1) -/ omega]
      --> ⊢ #(bb (3 * (k + 1))) - #(bb (3 * k)) = 144 * k + 96
      apply Nat.sub_eq_of_eq_add; simp [bb, card_bx]; /-> ⊢ (2 * (3 * (k + 1)) + 1) ^ 2 * 2 = 144 * k + 96 + (2 * (3 * k) + 1) ^ 2 * 2 -/ ring
    simp [this]; field_simp; /-> ⊢ (↑k * 144 + 96) * 2 ≤ 288 * (↑k + 1) -/ linarith
  refine ⟨N, _, (((Quad.of default).smul (half_pos h).le).add ((Quad.sum (Ico m N) q).smul (inv_pos.2 H0).le)).le ?_,
    fun c c' u u' p p' w w' => ?_⟩
  --> ⊢ δ / 2 * 1 + H⁻¹ * ∑ i ∈ Ico m N, δ / 2 * (1 / (↑i + 1)) ≤ δ
  · rw [← mul_sum]; change _ + _ * (_ * H) ≤ _; field_simp; /-> ⊢ 1 + 1 ≤ 2 -/ norm_num
  --> c c' : Bond → ℂ;  u u' : CV;  p : Pos1 c;  p' : Pos1 c';  w : Ward u;  w' : Ward u'
  --> ⊢ ∃ k ∈ Ico m N, … ≤ δ / 2 * ‖c default‖ ^ 2 + H⁻¹ * ∑ i ∈ Ico m N, δ / 288 / (↑i + 1) ^ 2 * ∑ e ∈ rng i, ‖c e‖ ^ 2 + (δ / 2 * ‖c' default‖ ^ 2 + H⁻¹ * ∑ i ∈ Ico m N, δ / 288 / (↑i + 1) ^ 2 * ∑ e ∈ rng i, ‖c' e‖ ^ 2)
  refine (exists_le_of_sum_le (nonempty_Ico.2 l) ?_).imp fun k => And.imp_right
    (mul_le_mul_iff_right₀ (a := 1 / (k + 1 : ℝ)) (by positivity)).1
  --> ⊢ ∑ i ∈ Ico m N, 1 / (↑i + 1) * ∑ e ∈ rng i, (‖c e‖ * ‖u e‖ + ‖c' e‖ * ‖u' e‖) ≤ ∑ i ∈ Ico m N, 1 / (↑i + 1) * (… + …)
  rw [← sum_mul, mul_add]; conv_lhs => simp only [sum_add_distrib, mul_add]
  --> ⊢ ∑ x ∈ Ico m N, 1 / (↑x + 1) * ∑ x ∈ rng x, ‖c x‖ * ‖u x‖ + ∑ x ∈ Ico m N, 1 / (↑x + 1) * ∑ x ∈ rng x, ‖c' x‖ * ‖u' x‖ ≤ (∑ i ∈ Ico m N, 1 / (↑i + 1)) * (δ / 2 * ‖c default‖ ^ 2 + …) + (∑ i ∈ Ico m N, 1 / (↑i + 1)) * …
  suffices a : ∀ c u, Pos1 c → Ward u → ∑ k ∈ Ico m N, 1 / (k + 1 : ℝ) * ∑ e ∈ rng k, ‖c e‖ * ‖u e‖ ≤
    H * (δ / 2 * ‖c default‖ ^ 2 + H⁻¹ * ∑ k ∈ Ico m N, δ / 288 / (k + 1) ^ 2 * ∑ e ∈ rng k, ‖c e‖ ^ 2) from
    add_le_add (a c u p w) (a c' u' p' w')
  intro c u p w
  --> p✝ : Pos1 c✝;  w✝ : Ward u✝
  have := w ((Ico m N).biUnion rng)
  --> this : ∑ e ∈ (Ico m N).biUnion rng, ‖u e‖ ^ 2 ≤ 3 / 4
  rw [sum_biUnion fun i _ j _ n => disjoint_left.2 fun _ => by simp only [rng, Finset.mem_sdiff, mem_bb]; omega] at this
  --> this : ∑ x ∈ Ico m N, ∑ i ∈ rng x, ‖u i‖ ^ 2 ≤ 3 / 4
  trans 288 / δ * ∑ k ∈ Ico m N, ∑ e ∈ rng k, ‖u e‖ ^ 2 + ∑ k ∈ Ico m N, δ / 288 / (k + 1) ^ 2 * ∑ e ∈ rng k, ‖c e‖ ^ 2
  --> ⊢ … ≤ 288 / δ * ∑ k ∈ Ico m N, ∑ e ∈ rng k, ‖u e‖ ^ 2 + …
  · simp only [mul_sum, ← sum_add_distrib]
    --> ⊢ ∑ x ∈ Ico m N, ∑ i ∈ rng x, 1 / (↑x + 1) * (‖c i‖ * ‖u i‖) ≤ ∑ x ∈ Ico m N, ∑ x_1 ∈ rng x, (288 / δ * ‖u x_1‖ ^ 2 + δ / 288 / (↑x + 1) ^ 2 * ‖c x_1‖ ^ 2)
    gcongr 2 with k _ e
    --> k : ℕ;  a✝¹ : k ∈ Ico m N;  e : Bond;  a✝ : e ∈ rng k
    --> ⊢ 1 / (↑k + 1) * (‖c e‖ * ‖u e‖) ≤ 288 / δ * ‖u e‖ ^ 2 + δ / 288 / (↑k + 1) ^ 2 * ‖c e‖ ^ 2
    linear_combination (norm := (field_simp; ring_nf; rfl)) amgm (t := 288 / δ) (by positivity) ‖u e‖ (‖c e‖ / (k + 1))
  --> ⊢ 288 / δ * ∑ k ∈ Ico m N, ∑ e ∈ rng k, ‖u e‖ ^ 2 + … ≤ H * (δ / 2 * ‖c default‖ ^ 2 + H⁻¹ * ∑ k ∈ Ico m N, δ / 288 / (↑k + 1) ^ 2 * ∑ e ∈ rng k, ‖c e‖ ^ 2)
  rw [mul_add, mul_inv_cancel_left₀ H0.ne', add_le_add_iff_right]
  --> ⊢ 288 / δ * ∑ k ∈ Ico m N, ∑ e ∈ rng k, ‖u e‖ ^ 2 ≤ H * (δ / 2 * ‖c default‖ ^ 2)
  grw [this, ← p.norm, ← hN]; field_simp; /-> ⊢ 288 * 3 * 2 ≤ 4 * 576 -/ norm_num
alias_q pigeon_q

lemma sum_le_inj_q {ι κ : Type} [DecidableEq κ] {s : Finset ι} {t : Finset κ} {f : ι → ℝ} {g : κ → ℝ} (e : ι → κ)
    (h : Set.InjOn e s) (m : ∀ i ∈ s, e i ∈ t) (l : ∀ i ∈ s, f i ≤ g (e i)) (n : ∀ k, 0 ≤ g k) : ∑ i ∈ s, f i ≤ ∑ k ∈ t, g k :=
  (sum_le_sum l).trans <| (sum_image h).ge.trans <| sum_le_sum_of_subset_of_nonneg (image_subset_iff.2 m) fun _ _ _ => n _
alias_q sum_le_inj_q

noncomputable def Loc (n : ℕ) (c u f : CV) : Prop := Ward u ∧ ∀ p ∈ bx n, curl u p = 0 ∧ dvg (c * u - f) p = 0

lemma Loc.ring_q {n k c c' u u' f e a} (h : Loc n c u (Pi.single e a)) (h' : Loc n c' u' f) (p : Pos1 c')
    (l : 3 * k + 2 ≤ n) (he : e ∈ bb (3 * k)) : ‖∑ b ∈ sqr (3 * k + 2), u' b * (c b * u b) - u' e * a‖ ≤
    8 * (∑ e ∈ rng k, (‖c e‖ * ‖u e‖ + ‖c' e‖ * ‖u' e‖)) ^ 2 := by
  set W := ∑ e ∈ rng k, (‖c e‖ * ‖u e‖ + ‖c' e‖ * ‖u' e‖)
  --> ⊢ ‖∑ b ∈ sqr (3 * k + 2), u' b * (c b * u b) - u' e * a‖ ≤ 8 * W ^ 2
  set j : CV := c * u - Pi.single e a
  obtain ⟨C, -, g⟩ := green (3 * k + 2)
  --> C : ℝ
  --> g : ∀ (u j : CV) (U δ M : ℝ), (∀ e ∈ bb (3 * k + 2 + 1), ‖u e‖ ≤ U ∧ ‖j e‖ ≤ U) → (∀ p ∈ bx (3 * k + 2), ‖curl u p‖ ≤ δ ∧ ‖dvg j p‖ ≤ δ) → (∀ (s : Bool × Bool), ∀ n ≤ 2 * (3 * k + 2), ‖∑ i ∈ range n, u (side (3 * k + 2) s i, s.1)‖ ≤ M) → ‖∑ e ∈ sqr (3 * k + 2), u e * j e‖ ≤ (2 * M + 4 * ↑(3 * k + 2) ^ 2 * δ) * ∑ s, ∑ i ∈ range (2 * (3 * k + 2)), ‖j (side (3 * k + 2) s i - dir !s.1, !s.1)‖ + C * δ * U
  obtain ⟨U, hU⟩ := ((eventually_all_finset (bb (3 * k + 3))).2 fun e _ => (eventually_ge_atTop ‖u' e‖).and (eventually_ge_atTop ‖j e‖)).exists
  --> U : ℝ;  hU : ∀ i ∈ bb (3 * k + 3), ‖u' i‖ ≤ U ∧ ‖j i‖ ≤ U
  have S (v : CV) (b : ∀ e ∈ rng k, ‖v e‖ ≤ ‖c e‖ * ‖u e‖ + ‖c' e‖ * ‖u' e‖) (s : Bool × Bool) (d z n) (l : n ≤ 2 * (3 * k + 2))
      (hz : z = 0 ∨ z = dir !s.1) : ∑ i ∈ range n, ‖v (side (3 * k + 2) s i - z, d)‖ ≤ W := by
    have m (i) (l : i ∈ range n) : (side (3 * k + 2) s i - z, d) ∈ rng k := by
      rw [mem_range] at l
      --> l : i < n
      rcases s with ⟨_ | _, _ | _⟩ <;> rcases hz with rfl | rfl <;> simp [rng, mem_bb, side, dir] <;> omega
    refine sum_le_inj _ (fun _ _ _ _ => ?_) m (fun i l => b _ (m i l)) fun _ => by positivity
    --> x✝² : x✝³ ∈ ↑(range n);  x✝ : x✝¹ ∈ ↑(range n)
    --> ⊢ (side (3 * k + 2) s x✝³ - z, d) = (side (3 * k + 2) s x✝¹ - z, d) → x✝³ = x✝¹
    rcases s with ⟨_ | _, _⟩ <;> simp [side]
  refine le_trans (by simp [j, mul_sub, Pi.single_apply, show e ∈ sqr (3 * k + 2) by rw [mem_bb] at he; rw [mem_sqr]; /-> he : e.1.1.natAbs ≤ 3 * k ∧ e.1.2.natAbs ≤ 3 * k  ⊢ (-↑(3 * k + 2) ≤ e.1.1 ∧ e.1.1 < ↑(3 * k + 2)) ∧ -↑(3 * k + 2) ≤ e.1.2 ∧ e.1.2 < ↑(3 * k + 2) -/ omega])
    ((g u' j U 0 W hU (fun p m => ?_) fun s n l => (norm_sum_le ..).trans ?_).trans ?_)
  --> p : Site;  m : p ∈ bx (3 * k + 2)  ⊢ ‖curl u' p‖ ≤ 0 ∧ ‖dvg j p‖ ≤ 0
  · have m : p ∈ bx n := by rw [mem_bx] at *; /-> m : p.1.natAbs ≤ 3 * k + 2 ∧ p.2.natAbs ≤ 3 * k + 2  ⊢ p.1.natAbs ≤ n ∧ p.2.natAbs ≤ n -/ omega
    simpa using ⟨(h'.2 p m).1, (h.2 p m).2⟩
  --> h : Loc n✝ c u (Pi.single e a);  h' : Loc n✝ c' u' f;  l✝ : 3 * k + 2 ≤ n✝;  s : Bool × Bool
  --> l : n ≤ 2 * (3 * k + 2)  ⊢ ∑ i ∈ range n, ‖u' (side (3 * k + 2) s i, s.1)‖ ≤ W
  · simpa using S u' (fun e _ => by grw [← p.norm]; simp; positivity) s _ 0 n l (.inl rfl)
  --> ⊢ (2 * W + 4 * ↑(3 * k + 2) ^ 2 * 0) * ∑ s, ∑ i ∈ range (2 * (3 * k + 2)), ‖j (side (3 * k + 2) s i - dir !s.1, !s.1)‖ + C * 0 * U ≤ 8 * W ^ 2
  grw [sum_le_sum fun s _ => S j (fun b m => ?_) s (!s.1) _ _ le_rfl (.inr rfl)]
  --> ⊢ (2 * W + 4 * ↑(3 * k + 2) ^ 2 * 0) * ∑ i, W + C * 0 * U ≤ 8 * W ^ 2
  · simp; /-> ⊢ 2 * W * (4 * W) ≤ 8 * W ^ 2 -/ linarith
  --> s : Bool × Bool;  x✝ : s ∈ univ;  b : Bond;  m : b ∈ rng k  ⊢ ‖j b‖ ≤ ‖c b‖ * ‖u b‖ + ‖c' b‖ * ‖u' b‖
  · simp [j, (ne_of_mem_of_not_mem he (Finset.mem_sdiff.1 m).2).symm]; /-> ⊢ 0 ≤ ‖c' b‖ * ‖u' b‖ -/ positivity
alias_q Loc.ring_q

lemma recip_q (e e' : Bond) {δ : ℝ} (h : 0 < δ) : ∃ m Q, Quad δ Q ∧ ∀ n ≥ m, ∀ c c' u u' a D, Pos1 c → Pos1 c' →
    Loc n c u (Pi.single e 1) → Loc n c' u' (Pi.single e' a) → ‖a‖ ≤ 1 → (∀ b ∈ bb m, ‖c b - c' b‖ ≤ D) →
    ‖u e' * a - u' e‖ ≤ 3 / 4 * D + 8 * (Q c + Q c') := by
  obtain ⟨m, he, he'⟩ := ((ev_bb e).and (ev_bb e')).exists
  --> m : ℕ;  he : e ∈ bb m;  he' : e' ∈ bb m
  obtain ⟨N, Q, q, P⟩ := pigeon m h
  --> N : ℕ;  Q : CV → ℝ;  q : Quad δ Q
  --> P : ∀ (c c' : Bond → ℂ) (u u' : CV), Pos1 c → Pos1 c' → Ward u → Ward u' → ∃ k ∈ Ico m N, ∑ e ∈ rng k, (‖c e‖ * ‖u e‖ + ‖c' e‖ * ‖u' e‖) ≤ Q c + Q c'
  refine ⟨3 * N, Q, q, fun n l c c' u u' a D p p' L L' ha hD => ?_⟩
  --> n : ℕ;  l : n ≥ 3 * N;  c c' : Bond → ℂ;  u u' : CV;  a : ℂ;  D : ℝ;  p : Pos1 c;  p' : Pos1 c'
  --> L : Loc n c u (Pi.single e 1);  L' : Loc n c' u' (Pi.single e' a);  ha : ‖a‖ ≤ 1
  --> hD : ∀ b ∈ bb (3 * N), ‖c b - c' b‖ ≤ D
  obtain ⟨k, hk, P⟩ := P c c' u u' p p' L.1 L'.1
  --> k : ℕ;  hk : k ∈ Ico m N;  P : ∑ e ∈ rng k, (‖c e‖ * ‖u e‖ + ‖c' e‖ * ‖u' e‖) ≤ Q c + Q c'
  rw [mem_Ico] at hk
  --> hk : m ≤ k ∧ k < N
  have s : bb m ⊆ bb (3 * k) := fun _ => by simp only [mem_bb]; /-> ⊢ x✝.1.1.natAbs ≤ m ∧ x✝.1.2.natAbs ≤ m → x✝.1.1.natAbs ≤ 3 * k ∧ x✝.1.2.natAbs ≤ 3 * k -/ omega
  have A := L.ring L' p' (by omega) (s he)
  --> A : ‖∑ b ∈ sqr (3 * k + 2), u' b * (c b * u b) - u' e * 1‖ ≤ 8 * (∑ e ∈ rng k, (‖c e‖ * ‖u e‖ + ‖c' e‖ * ‖u' e‖)) ^ 2
  have B := L'.ring L p (by omega) (s he')
  --> B : ‖∑ b ∈ sqr (3 * k + 2), u b * (c' b * u' b) - u e' * a‖ ≤ 8 * (∑ e ∈ rng k, (‖c' e‖ * ‖u' e‖ + ‖c e‖ * ‖u e‖)) ^ 2
  simp only [add_comm (‖c' _‖ * _)] at B
  --> B : … ≤ 8 * (∑ x ∈ rng k, (‖c x‖ * ‖u x‖ + ‖c' x‖ * ‖u' x‖)) ^ 2
  grw [P] at A B
  --> A : ‖∑ b ∈ sqr (3 * k + 2), u' b * (c b * u b) - u' e * 1‖ ≤ 8 * (Q c + Q c') ^ 2
  --> B : ‖∑ b ∈ sqr (3 * k + 2), u b * (c' b * u' b) - u e' * a‖ ≤ 8 * (Q c + Q c') ^ 2
  have D0 := nonneg_of_norm (hD (0, true) (by simp [mem_bb]))
  --> D0 : 0 ≤ D
  have C : ‖∑ b ∈ sqr (3 * k + 2), (u' b * (c b * u b) - u b * (c' b * u' b))‖ ≤ 3 / 4 * D := by
    refine (norm_sum_le_of_le (n := fun b => D / 2 * (‖u b‖ ^ 2 + ‖u' b‖ ^ 2)) _ fun b m => ?_).trans ?_
    --> he : e ∈ bb m✝;  he' : e' ∈ bb m✝
    --> P✝ : ∀ (c c' : Bond → ℂ) (u u' : CV), Pos1 c → Pos1 c' → Ward u → Ward u' → ∃ k ∈ Ico m✝ N, ∑ e ∈ rng k, (‖c e‖ * ‖u e‖ + ‖c' e‖ * ‖u' e‖) ≤ Q c + Q c'
    --> hk : m✝ ≤ k ∧ k < N;  s : bb m✝ ⊆ bb (3 * k);  b : Bond;  m : b ∈ sqr (3 * k + 2)
    --> ⊢ ‖u' b * (c b * u b) - u b * (c' b * u' b)‖ ≤ D / 2 * (‖u b‖ ^ 2 + ‖u' b‖ ^ 2)
    · rw [show u' b * _ - _ = (c b - c' b) * u b * u' b by ring, norm_mul, norm_mul]
      --> ⊢ ‖c b - c' b‖ * ‖u b‖ * ‖u' b‖ ≤ D / 2 * (‖u b‖ ^ 2 + ‖u' b‖ ^ 2)
      grw [hD b (by rw [mem_sqr] at m; rw [mem_bb]; /-> m : (-↑(3 * k + 2) ≤ b.1.1 ∧ b.1.1 < ↑(3 * k + 2)) ∧ -↑(3 * k + 2) ≤ b.1.2 ∧ b.1.2 < ↑(3 * k + 2)  ⊢ b.1.1.natAbs ≤ 3 * N ∧ b.1.2.natAbs ≤ 3 * N -/ omega)]
      --> ⊢ D * ‖u b‖ * ‖u' b‖ ≤ D / 2 * (‖u b‖ ^ 2 + ‖u' b‖ ^ 2)
      nlinarith [sq_nonneg (‖u b‖ - ‖u' b‖)]
    --> ⊢ ∑ b ∈ sqr (3 * k + 2), D / 2 * (‖u b‖ ^ 2 + ‖u' b‖ ^ 2) ≤ 3 / 4 * D
    · grw [← mul_sum, sum_add_distrib, L.1 _, L'.1 _]; /-> ⊢ D / 2 * (3 / 4 + 3 / 4) ≤ 3 / 4 * D -/ linarith
  have : ‖u e' * a - u' e‖ ≤ _ := (congrArg _ (by simp; ring)).trans_le (norm_sub_le_of_le (norm_sub_le_of_le A B) C)
  --> this : ‖u e' * a - u' e‖ ≤ 8 * (Q c + Q c') ^ 2 + 8 * (Q c + Q c') ^ 2 + 3 / 4 * D
  have w {u} (w : Ward u) (e) : ‖u e‖ ≤ 1 := by nlinarith [(sum_singleton ..).ge.trans (w {e})]
  have := norm_sub_le_of_le (norm_mul_le_of_le (w L.1 e') ha) (w L'.1 e)
  --> this : ‖u e' * a - u' e‖ ≤ 1 * 1 + 1
  cases le_total (Q c + Q c') 1 <;> nlinarith [q.cvx.nn c, q.cvx.nn c']
alias_q recip_q

structure St where
  (c r : CV)
  R : Bond → CV
noncomputable def St.Ok (n : ℕ) (s : St) : Prop := Pos1 s.c ∧ ∀ e ∈ bb n, Loc n s.c (s.R e) (Pi.single e 1) ∧ s.r e = s.R e e
noncomputable def EvOk (P : St → St → Prop) : Prop := ∀ᶠ n in atTop, ∀ s t, s.Ok n → t.Ok n → P s t
noncomputable def Good (G : St → St → ℝ) : Prop := ∀ δ > 0, ∃ Ψ Q, Exc Ψ ∧ Quad δ Q ∧
  EvOk fun s t => G s t + Ψ (s.r - t.r) ≤ Ψ (s.c - t.c) / 2 + Q s.c + Q t.c
lemma EvOk.two_q {P Q R} (h : EvOk P) (k : EvOk Q) (i : ∀ s t, P s t → Q s t → R s t) : EvOk R := by
  filter_upwards [h, k] with n h k s t a b using i s t (h s t a b) (k s t a b)
alias_q EvOk.two_q
variable {G G' : St → St → ℝ}
lemma Good.add_q (h : Good G) (k : Good G') : Good fun s t => G s t + G' s t := fun δ p => by
  --> ⊢ ∃ Ψ Q, Exc Ψ ∧ Quad δ Q ∧ EvOk fun s t => (fun s t => G s t + G' s t) s t + Ψ (s.r - t.r) ≤ Ψ (s.c - t.c) / 2 + Q s.c + Q t.c
  obtain ⟨_, _, a, b, h⟩ := h _ (half_pos p)
  --> w✝¹ w✝ : CV → ℝ;  a : Exc w✝¹;  b : Quad (δ / 2) w✝
  --> h : EvOk fun s t => G s t + w✝¹ (s.r - t.r) ≤ w✝¹ (s.c - t.c) / 2 + w✝ s.c + w✝ t.c
  obtain ⟨_, _, c, d, k⟩ := k _ (half_pos p)
  --> a : Exc w✝³;  b : Quad (δ / 2) w✝²
  --> h : EvOk fun s t => G s t + w✝³ (s.r - t.r) ≤ w✝³ (s.c - t.c) / 2 + w✝² s.c + w✝² t.c;  c : Exc w✝¹
  --> d : Quad (δ / 2) w✝
  --> k : EvOk fun s t => G' s t + w✝¹ (s.r - t.r) ≤ w✝¹ (s.c - t.c) / 2 + w✝ s.c + w✝ t.c
  exact ⟨_, _, a.add c, (b.add d).le (by simp), h.two k fun _ _ _ _ => by linarith⟩
alias_q Good.add_q
lemma Good.smul_q (h : Good G) {C : ℝ} (c : 0 < C) : Good fun s t => C * G s t := fun δ p => by
  --> ⊢ ∃ Ψ Q, Exc Ψ ∧ Quad δ Q ∧ EvOk fun s t => (fun s t => C * G s t) s t + Ψ (s.r - t.r) ≤ Ψ (s.c - t.c) / 2 + Q s.c + Q t.c
  obtain ⟨_, _, a, b, h⟩ := h _ (div_pos p c)
  --> w✝¹ w✝ : CV → ℝ;  a : Exc w✝¹;  b : Quad (δ / C) w✝
  --> h : EvOk fun s t => G s t + w✝¹ (s.r - t.r) ≤ w✝¹ (s.c - t.c) / 2 + w✝ s.c + w✝ t.c
  exact ⟨_, _, a.smul c.le, (b.smul c.le).le (by field_simp; rfl), h.two h fun _ _ _ _ => by nlinarith⟩
alias_q Good.smul_q
lemma Good.sum_q {ι : Type} (S : Finset ι) {G : ι → St → St → ℝ} (h : ∀ i, Good (G i)) : Good fun s t => ∑ i ∈ S, G i s t := by
  induction S using Finset.cons_induction with
  --> ⊢ Good fun s t => ∑ i ∈ ∅, G i s t
  | empty => exact fun δ p => ⟨_, _, (Exc.of default 0).smul le_rfl, Quad.zero.le p.le, by simp [EvOk]⟩
  --> i : ι;  s : Finset ι;  n : i ∉ s;  ih : Good fun s_1 t => ∑ i ∈ s, G i s_1 t
  --> ⊢ Good fun s_1 t => ∑ i ∈ cons i s n, G i s_1 t
  | cons i s n ih => simpa using (h i).add ih
alias_q Good.sum_q
lemma Good.lim_q (h : ∀ δ > 0, ∃ G' Q, Good G' ∧ Quad δ Q ∧ EvOk fun s t => G s t ≤ G' s t + 8 * (Q s.c + Q t.c)) : Good G := fun δ p => by
  --> ⊢ ∃ Ψ Q, Exc Ψ ∧ Quad δ Q ∧ EvOk fun s t => G s t + Ψ (s.r - t.r) ≤ Ψ (s.c - t.c) / 2 + Q s.c + Q t.c
  obtain ⟨_, _, a, b, h⟩ := h (δ / 9) (by linarith)
  --> w✝ : CV → ℝ;  a : Good w✝¹;  b : Quad (δ / 9) w✝
  --> h : EvOk fun s t => G s t ≤ w✝¹ s t + 8 * (w✝ s.c + w✝ t.c)
  obtain ⟨_, _, c, d, k⟩ := a (δ / 9) (by linarith)
  --> a : Good w✝³;  b : Quad (δ / 9) w✝²;  h : EvOk fun s t => G s t ≤ w✝³ s t + 8 * (w✝² s.c + w✝² t.c)
  --> c : Exc w✝¹;  d : Quad (δ / 9) w✝
  --> k : EvOk fun s t => w✝³ s t + w✝¹ (s.r - t.r) ≤ w✝¹ (s.c - t.c) / 2 + w✝ s.c + w✝ t.c
  exact ⟨_, _, c, ((b.smul (a := 8) (by simp)).add d).le (by linarith), h.two k fun _ _ _ _ => by linarith⟩
alias_q Good.lim_q
lemma Good.step_q {F} (f : Exc F) (h : Good fun s t => F (s.r - t.r)) : Good fun s t => F (s.c - t.c) := fun δ p => by
  --> ⊢ ∃ Ψ Q, Exc Ψ ∧ Quad δ Q ∧ EvOk fun s t => (fun s t => F (s.c - t.c)) s t + Ψ (s.r - t.r) ≤ Ψ (s.c - t.c) / 2 + Q s.c + Q t.c
  obtain ⟨_, _, a, b, h⟩ := h.add h δ p
  --> a : Exc w✝¹;  b : Quad δ w✝
  --> h : EvOk fun s t => (fun s t => F (s.r - t.r) + F (s.r - t.r)) s t + w✝¹ (s.r - t.r) ≤ w✝¹ (s.c - t.c) / 2 + w✝ s.c + w✝ t.c
  exact ⟨_, _, a.add (f.add f), b, h.two h fun _ _ _ _ => by linarith⟩
alias_q Good.step_q
lemma Good.le_q (h : Good G') (k : EvOk fun s t => G s t ≤ G' s t) : Good G :=
  .lim fun δ p => ⟨_, _, h, Quad.zero.le p.le, by simpa⟩
alias_q Good.le_q

lemma good_R_q (e e') : Good fun s t => ‖s.R e e' - t.R e' e‖ := by
  have A (k : ℕ) (e e') : Good fun s t => max (‖s.R e e' - t.R e' e‖ - 2 * (3 / 4) ^ k) 0 := by
    induction k generalizing e e' with
    | zero =>
      --> ⊢ Good fun s t => max (‖s.R e e' - t.R e' e‖ - 2 * (3 / 4) ^ 0) 0
      refine (Good.sum ∅ (G := Empty.elim) (·.elim)).le ?_
      --> ⊢ EvOk fun s t => max (‖s.R e e' - t.R e' e‖ - 2 * (3 / 4) ^ 0) 0 ≤ ∑ i ∈ ∅, i.elim s t
      filter_upwards [ev_bb e, ev_bb e'] with n a b s t p q
      --> n : ℕ;  a : e ∈ bb n;  b : e' ∈ bb n;  s t : St;  p : St.Ok n s;  q : St.Ok n t
      --> ⊢ max (‖s.R e e' - t.R e' e‖ - 2 * (3 / 4) ^ 0) 0 ≤ ∑ i ∈ ∅, i.elim s t
      have w {u} (w : Ward u) (e) : ‖u e‖ ≤ 1 := by nlinarith [(sum_singleton ..).ge.trans (w {e})]
      grw [norm_sub_le_of_le (w (p.2 e a).1.1 e') (w (q.2 e' b).1.1 e)]; /-> ⊢ max (1 + 1 - 2 * (3 / 4) ^ 0) 0 ≤ ∑ i ∈ ∅, i.elim s t -/ norm_num
    | succ k ih =>
      --> ih : ∀ (e e' : Bond), Good fun s t => max (‖s.R e e' - t.R e' e‖ - 2 * (3 / 4) ^ k) 0
      --> ⊢ Good fun s t => max (‖s.R e e' - t.R e' e‖ - 2 * (3 / 4) ^ (k + 1)) 0
      refine .lim fun δ p => ?_
      --> δ : ℝ;  p : δ > 0  ⊢ ∃ G' Q, Good G' ∧ Quad δ Q ∧ EvOk fun s t => … ≤ G' s t + 8 * (Q s.c + Q t.c)
      obtain ⟨m, Q, q, h⟩ := recip e e' p
      --> m : ℕ;  Q : CV → ℝ;  q : Quad δ Q
      --> h : ∀ n ≥ m, ∀ (c c' : Bond → ℂ) (u u' : CV) (a : ℂ) (D : ℝ), Pos1 c → Pos1 c' → Loc n c u (Pi.single e 1) → Loc n c' u' (Pi.single e' a) → ‖a‖ ≤ 1 → (∀ b ∈ bb m, ‖c b - c' b‖ ≤ D) → ‖u e' * a - u' e‖ ≤ 3 / 4 * D + 8 * (Q c + Q c')
      refine ⟨_, Q, .sum (bb m) fun b => .step (.of b (2 * (3 / 4) ^ k)) ((ih b b).le ?_), q, ?_⟩
      --> b : Bond
      --> ⊢ EvOk fun s t => max (‖(s.r - t.r) b‖ - 2 * (3 / 4) ^ k) 0 ≤ max (‖s.R b b - t.R b b‖ - 2 * (3 / 4) ^ k) 0
      · filter_upwards [ev_bb b] with n a s t p q
        --> n : ℕ;  a : b ∈ bb n;  s t : St;  p : St.Ok n s;  q : St.Ok n t
        --> ⊢ max (‖(s.r - t.r) b‖ - 2 * (3 / 4) ^ k) 0 ≤ max (‖s.R b b - t.R b b‖ - 2 * (3 / 4) ^ k) 0
        rw [Pi.sub_apply, (p.2 b a).2, (q.2 b a).2]
      --> ⊢ EvOk fun s t => … ≤ ∑ i ∈ bb m, max (‖(s.c - t.c) i‖ - 2 * (3 / 4) ^ k) 0 + 8 * (Q s.c + Q t.c)
      filter_upwards [ev_bb e, ev_bb e', eventually_ge_atTop m] with n a b l s t u v
      --> n : ℕ;  a : e ∈ bb n;  b : e' ∈ bb n;  l : m ≤ n;  s t : St;  u : St.Ok n s;  v : St.Ok n t
      --> ⊢ max (‖s.R e e' - t.R e' e‖ - 2 * (3 / 4) ^ (k + 1)) 0 ≤ ∑ i ∈ bb m, max (‖(s.c - t.c) i‖ - 2 * (3 / 4) ^ k) 0 + 8 * (Q s.c + Q t.c)
      set S := ∑ b ∈ bb m, max (‖(s.c - t.c) b‖ - 2 * (3 / 4) ^ k) 0
      --> ⊢ max (‖s.R e e' - t.R e' e‖ - 2 * (3 / 4) ^ (k + 1)) 0 ≤ S + 8 * (Q s.c + Q t.c)
      have := h n l _ _ _ _ 1 (S + 2 * (3 / 4) ^ k) u.1 v.1 (u.2 e a).1 (v.2 e' b).1 (by simp) fun b m =>
        sub_le_iff_le_add.1 <| le_of_max_le_left (show _ ≤ S from single_le_sum (by simp) m :)
      --> this : ‖s.R e e' * 1 - t.R e' e‖ ≤ 3 / 4 * (S + 2 * (3 / 4) ^ k) + 8 * (Q s.c + Q t.c)
      rw [mul_one] at this; rw [pow_succ]
      --> this : ‖s.R e e' - t.R e' e‖ ≤ 3 / 4 * (S + 2 * (3 / 4) ^ k) + 8 * (Q s.c + Q t.c)
      --> ⊢ max (‖s.R e e' - t.R e' e‖ - 2 * ((3 / 4) ^ k * (3 / 4))) 0 ≤ S + 8 * (Q s.c + Q t.c)
      apply max_le <;> linarith [q.cvx.nn s.c, q.cvx.nn t.c, show 0 ≤ S by positivity]
  refine .lim fun δ p => ?_
  --> δ : ℝ;  p : δ > 0
  --> ⊢ ∃ G' Q, Good G' ∧ Quad δ Q ∧ EvOk fun s t => ‖s.R e e' - t.R e' e‖ ≤ G' s t + 8 * (Q s.c + Q t.c)
  obtain ⟨k, hk⟩ := exists_pow_lt_of_lt_one p (y := 3 / 4) (by norm_num)
  --> k : ℕ;  hk : (3 / 4) ^ k < δ
  refine ⟨_, _, A k e e', ((Quad.of e).smul p.le).le (by simp), .of_forall fun n s t u v => ?_⟩
  --> n : ℕ;  s t : St;  u : St.Ok n s;  v : St.Ok n t
  --> ⊢ (fun s t => ‖s.R e e' - t.R e' e‖ ≤ max (‖s.R e e' - t.R e' e‖ - 2 * (3 / 4) ^ k) 0 + 8 * (δ * ‖s.c e‖ ^ 2 + δ * ‖t.c e‖ ^ 2)) s t
  simp only; grw [← u.1.norm, ← v.1.norm, ← le_max_left]; /-> ⊢ ‖s.R e e' - t.R e' e‖ ≤ ‖s.R e e' - t.R e' e‖ - 2 * (3 / 4) ^ k + 8 * (δ * 1 ^ 2 + δ * 1 ^ 2) -/ linarith
alias_q good_R_q

noncomputable def sh (z : Site) (e : Bond) : Bond := (z + e.1, e.2)
lemma sh_inj_q (z) : (sh z).Injective := fun a b h => by simpa [sh, Prod.ext_iff] using h
alias_q sh_inj_q
lemma sh_zero_q (e) : sh 0 e = e := by simp [sh]
alias_q sh_zero_q
attribute [simp] sh_zero
lemma Exc.sh {Q} (h : Exc Q) (z) : Exc fun c => Q (c ∘ sh z) := by
  induction h with
  --> e : Bond;  a : ℝ  ⊢ Exc fun c => (fun c => max (‖c e‖ - a) 0) (c ∘ El.sh z)
  | of e a => exact .of _ a
  --> a✝¹ : ℝ;  a : 0 ≤ a✝¹;  a✝ : Exc Q✝;  h : Exc fun c => Q✝ (c ∘ El.sh z)
  --> ⊢ Exc fun c => (fun x => a✝¹ * Q✝ x) (c ∘ El.sh z)
  | smul a _ h => exact h.smul a
  --> a✝¹ : Exc P✝;  a✝ : Exc Q✝;  h : Exc fun c => P✝ (c ∘ El.sh z);  k : Exc fun c => Q✝ (c ∘ El.sh z)
  --> ⊢ Exc fun c => (fun c => P✝ c + Q✝ c) (c ∘ El.sh z)
  | add _ _ h k => exact h.add k
lemma Quad.sh {δ Q} (h : Quad δ Q) (z) : Quad δ fun c => Q (c ∘ sh z) := by
  induction h with
  --> e : Bond  ⊢ Quad 1 fun c => (fun x => ‖x e‖ ^ 2) (c ∘ El.sh z)
  | of e => exact .of _
  --> a : 0 ≤ a✝¹;  a✝ : Quad b✝ Q✝;  h : Quad b✝ fun c => Q✝ (c ∘ El.sh z)
  --> ⊢ Quad (a✝¹ * b✝) fun c => (fun x => a✝¹ * Q✝ x) (c ∘ El.sh z)
  | smul a _ h => exact h.smul a
  --> a✝¹ : Quad a✝² P✝;  a✝ : Quad b✝ Q✝;  h : Quad a✝² fun c => P✝ (c ∘ El.sh z)
  --> k : Quad b✝ fun c => Q✝ (c ∘ El.sh z)
  --> ⊢ Quad (a✝² + b✝) fun c => (fun c => P✝ c + Q✝ c) (c ∘ El.sh z)
  | add _ _ h k => exact h.add k
  --> a✝ : Quad a✝¹ Q✝;  l : a✝¹ ≤ b✝;  h : Quad a✝¹ fun c => Q✝ (c ∘ El.sh z)
  --> ⊢ Quad b✝ fun c => Q✝ (c ∘ El.sh z)
  | le _ l h => exact h.le l

variable {B : Finset Bond} {c u : CV} {z : Site} {e : Bond} {n : ℕ}
noncomputable def Around (B : Finset Bond) (n : ℕ) (z : Site) : Prop := ∀ e ∈ bb n, sh z e ∈ B
lemma Around.mem_q (h : Around B n z) (k : (e.1.1 - z.1).natAbs ≤ n ∧ (e.1.2 - z.2).natAbs ≤ n) : e ∈ B := by
  simpa [sh] using h (e.1 - z, e.2) (mem_bb.2 k)
alias_q Around.mem_q
lemma Around.add_q {p} (h : Around B (n + 1) z) (k : p ∈ bx n) : Around B 1 (z + p) := fun e m =>
  h.mem (by rw [mem_bx] at k; rw [mem_bb] at m; simp [sh]; /-> k : p.1.natAbs ≤ n ∧ p.2.natAbs ≤ n;  m : e.1.1.natAbs ≤ 1 ∧ e.1.2.natAbs ≤ 1  ⊢ (z.1 + p.1 + e.1.1 - z.1).natAbs ≤ n + 1 ∧ (z.2 + p.2 + e.1.2 - z.2).natAbs ≤ n + 1 -/ omega)
alias_q Around.add_q
lemma Around.one_q (h : Around B 1 z) : ∀ d, (z, d) ∈ B ∧ (z + dir d, !d) ∈ B ∧ (z - dir d, d) ∈ B := fun d => by
  --> ⊢ (z, d) ∈ B ∧ (z + dir d, !d) ∈ B ∧ (z - dir d, d) ∈ B
  refine ⟨h.mem ?_, h.mem ?_, h.mem ?_⟩ <;> cases d <;> simp [dir]
alias_q Around.one_q
lemma Around.curl_q (h : Around B 1 z) (g : u ∈ Grad B) : curl u z = 0 := by
  obtain ⟨ψ, rfl⟩ := g
  --> ψ : Site → ℂ
  --> ⊢ curl ({ toFun := fun ψ e => if e ∈ B then gr ψ e else 0, map_add' := ⋯, map_smul' := ⋯ } ψ) z = 0
  have := h.one; simp at this
  --> this : ((z, false) ∈ B ∧ (z + dir false, true) ∈ B ∧ (z - dir false, false) ∈ B) ∧ (z, true) ∈ B ∧ (z + dir true, false) ∈ B ∧ (z - dir true, true) ∈ B
  simp [El.curl, this, gr, add_right_comm z]; /-> ⊢ ψ (z + dir false + dir true) - ψ (z + dir true) - (ψ (z + dir false) - ψ z) - (ψ (z + dir false + dir true) - ψ (z + dir false) - (ψ (z + dir true) - ψ z)) = 0 -/ ring
alias_q Around.curl_q
lemma dvg_eq_q (h : ∀ d, (z, d) ∈ B ∧ (z - dir d, d) ∈ B) (j : CV) : ∑ b ∈ B, j b * gr (Pi.single z 1) b = -dvg j z := by
  have e (b) : j b * gr (Pi.single z 1) b = ∑ d, ((if b = (z - dir d, d) then j b else 0) - if b = (z, d) then j b else 0) := by
    rcases b with ⟨p, _ | _⟩ <;> simp [gr, Pi.single_apply, mul_sub, eq_sub_iff_add_eq (a := p)]
  simp [e, sum_add_distrib, h, dvg]
alias_q dvg_eq_q
lemma Pos.test_q (p : Pos B c) (m : e ∈ B) (ψ) : ∑ b ∈ B, c b * Res B c e b * gr ψ b = gr ψ e := by
  simpa +contextual [m] using (p.sol e).2 _ ⟨ψ, rfl⟩
alias_q Pos.test_q

lemma Pos1.loc_q (p : Pos1 c) (a : Around B (n + 1) z) (b : Around B 1 e.1) :
    Loc n (c ∘ sh z) (Res B c e ∘ sh z) (Pi.single e 1 ∘ sh z) := by
  have g := (p.pos.sol (B := B) e).1
  --> g : Res B c e ∈ Grad B
  refine ⟨fun s => ?_, fun q m => ⟨by simpa [curl, sh, add_assoc] using (a.add m).curl g, ?_⟩⟩
  --> s : Finset Bond  ⊢ ∑ e_1 ∈ s, ‖(Res B c e ∘ sh z) e_1‖ ^ 2 ≤ 3 / 4
  · have w := (p.pos.ward (B := B) (fun b _ => p b) e).trans (Complex.re_le_norm _)
    --> w : 1 * ∑ b ∈ B, ‖Res B c e b‖ ^ 2 ≤ ‖Res B c e e‖
    generalize Res B c e = u at *
    --> u : Bond → ℂ;  g : u ∈ Grad B;  w : 1 * ∑ b ∈ B, ‖u b‖ ^ 2 ≤ ‖u e‖
    --> ⊢ ∑ e ∈ s, ‖(u ∘ sh z) e‖ ^ 2 ≤ 3 / 4
    refine (sum_image (f := (‖u ·‖ ^ 2)) (sh_inj z).injOn).ge.trans <| (sum_le_hasSum (L := .unconditional _) _ (by simp)
      (hasSum_sum_of_ne_finset_zero (s := B) fun b n => by simp [grad_zero g n])).trans ?_
    --> ⊢ ∑ b ∈ B, ‖u b‖ ^ 2 ≤ 3 / 4
    have k := b.curl g
    --> k : curl u e.1 = 0
    have o := b.one
    --> o : ∀ (d : Bool), (e.1, d) ∈ B ∧ (e.1 + dir d, !d) ∈ B ∧ (e.1 - dir d, d) ∈ B
    obtain ⟨q, d⟩ := e
    --> q : Site;  d : Bool;  b : Around B 1 (q, d).1;  w : 1 * ∑ b ∈ B, ‖u b‖ ^ 2 ≤ ‖u (q, d)‖
    --> k : curl u (q, d).1 = 0
    --> o : ∀ (d_1 : Bool), ((q, d).1, d_1) ∈ B ∧ ((q, d).1 + dir d_1, !d_1) ∈ B ∧ ((q, d).1 - dir d_1, d_1) ∈ B
    have l := sum_le_sum_of_subset_of_nonneg (f := (‖u ·‖ ^ 2)) (t := B)
      (s := {(q, d), (q, !d), (q + dir d, !d), (q + dir (!d), d)}) (by
        --> ⊢ {(q, d), (q, !d), (q + dir d, !d), (q + dir !d, d)} ⊆ B
        simp only [insert_subset_iff, singleton_subset_iff]
        --> ⊢ (q, d) ∈ B ∧ (q, !d) ∈ B ∧ (q + dir d, !d) ∈ B ∧ (q + dir !d, d) ∈ B
        exact ⟨(o _).1, (o _).1, (o _).2.1, by simpa using (o !d).2.1⟩) fun _ _ _ => sq_nonneg _
    --> l : ∑ i ∈ {(q, d), (q, !d), (q + dir d, !d), (q + dir !d, d)}, ‖u i‖ ^ 2 ≤ ∑ i ∈ B, ‖u i‖ ^ 2
    rw [sum_insert, sum_insert, sum_pair] at l
    --> l : ‖u (q, d)‖ ^ 2 + (‖u (q, !d)‖ ^ 2 + (‖u (q + dir d, !d)‖ ^ 2 + ‖u (q + dir !d, d)‖ ^ 2)) ≤ ∑ i ∈ B, ‖u i‖ ^ 2
    · have : ‖u (q, d)‖ ≤ ‖u (q, !d)‖ + ‖u (q + dir d, !d)‖ + ‖u (q + dir (!d), d)‖ :=
        (congrArg _ (show _ = u (q, !d) - u (q + dir d, !d) + u (q + dir (!d), d) by
          cases d <;> simp [curl] at k ⊢ <;> first | linear_combination k | linear_combination -k)).trans_le
            (norm_add_le_of_le (norm_sub_le ..) le_rfl)
      have h (a b c d S : ℝ) (_ : 0 ≤ a) (_ : a ≤ b + c + d) (_ : a ^ 2 + (b ^ 2 + (c ^ 2 + d ^ 2)) ≤ S) (_ : 1 * S ≤ a) : S ≤ 3 / 4 := by
        nlinarith [sq_nonneg (4 * a - 3), sq_nonneg (4 * b - 1), sq_nonneg (4 * c - 1), sq_nonneg (4 * d - 1)]
      exact h _ _ _ _ _ (norm_nonneg _) this l w
    --> l : ‖u (q, d)‖ ^ 2 + (‖u (q, !d)‖ ^ 2 + ∑ x ∈ {(q + dir d, !d), (q + dir !d, d)}, ‖u x‖ ^ 2) ≤ ∑ i ∈ B, ‖u i‖ ^ 2
    --> ⊢ (q + dir d, !d) ≠ (q + dir !d, d)
    all_goals cases d <;> simp [dir]
  --> q : Site;  m : q ∈ bx n  ⊢ dvg (c ∘ sh z * Res B c e ∘ sh z - Pi.single e 1 ∘ sh z) q = 0
  have := dvg_eq (fun d => ((a.add m).one d).imp_right (·.2)) (c * Res B c e - Pi.single e 1)
  --> this : ∑ b ∈ B, (c * Res B c e - Pi.single e 1) b * gr (Pi.single (z + q) 1) b = -dvg (c * Res B c e - Pi.single e 1) (z + q)
  simp [sub_mul, Pi.single_apply e, p.pos.test (b.one e.2).1, (b.one e.2).1] at this
  --> this : dvg (c * Res B c e - Pi.single e 1) (z + q) = 0
  simpa only [dvg, add_sub_assoc] using! this
alias_q Pos1.loc_q

lemma lyap_q {ι : Type} [Fintype ι] (s : ι → Bond) {C δ : ℝ} (c : 0 < C) (h : 0 < δ) : ∀ᶠ n in atTop, ∀ z B B' r r',
    Around B (n + 1) z → Around B' (n + 1) z → (∀ c, ∀ e ∈ B, r c e = dr B c e) → (∀ c, ∀ e ∈ B', r' c e = dr B' c e) →
    Lya r r' δ fun c c' => C * ∑ i, ∑ j, ‖Res B c (sh z (s i)) (sh z (s j)) - Res B' c' (sh z (s i)) (sh z (s j))‖ := by
  obtain ⟨Ψ, Q, P, q, h⟩ := (Good.sum univ fun i => .sum univ fun j => good_R (s i) (s j)).smul c δ h
  --> Ψ Q : CV → ℝ;  P : Exc Ψ;  q : Quad δ Q
  --> h : EvOk fun s_1 t => (fun s_2 t => C * ∑ i, ∑ i_1, ‖s_2.R (s i) (s i_1) - t.R (s i_1) (s i)‖) s_1 t + Ψ (s_1.r - t.r) ≤ Ψ (s_1.c - t.c) / 2 + Q s_1.c + Q t.c
  filter_upwards [h] with n h z B B' r r' a a' k k'
  --> n : ℕ
  --> h : ∀ (s_1 t : St), St.Ok n s_1 → St.Ok n t → C * ∑ i, ∑ i_1, ‖s_1.R (s i) (s i_1) - t.R (s i_1) (s i)‖ + Ψ (s_1.r - t.r) ≤ …
  --> z : Site;  B B' : Finset Bond;  r r' : CV → CV;  a : Around B (n + 1) z;  a' : Around B' (n + 1) z
  --> k : ∀ (c : CV), ∀ e ∈ B, r c e = dr B c e;  k' : ∀ (c : CV), ∀ e ∈ B', r' c e = dr B' c e
  refine ⟨_, _, P.sh z, q.sh z, fun c c' p p' => ?_⟩
  --> c c' : Bond → ℂ;  p : Pos1 c;  p' : Pos1 c'
  --> ⊢ (fun c c' => …) c c' + Ψ ((r c - r' c') ∘ sh z) ≤ Ψ ((c - c') ∘ sh z) / 2 + Q (c ∘ sh z) + Q (c' ∘ sh z)
  have o {B c r} (p : Pos1 c) (a : Around B (n + 1) z) (k : ∀ e ∈ B, r e = dr B c e) :
      St.Ok n ⟨c ∘ sh z, r ∘ sh z, fun e => Res B c (sh z e) ∘ sh z⟩ := by
    refine ⟨fun _ => p _, fun e m => ?_⟩
    --> e : Bond;  m : e ∈ bb n
    --> ⊢ Loc n ….c ({ c := c ∘ sh z, r := r ∘ sh z, R := fun e => Res B c (sh z e) ∘ sh z }.R e) (Pi.single e 1) ∧ { c := c ∘ sh z, r := r ∘ sh z, R := fun e => Res B c (sh z e) ∘ sh z }.r e = { c := c ∘ sh z, r := r ∘ sh z, R := fun e => Res B c (sh z e) ∘ sh z }.R e e
    have b := a.add (mem_product.1 m).1
    --> b : Around B 1 (z + e.1)
    refine ⟨?_, k _ (b.one _).1⟩
    --> ⊢ Loc n { c := c ∘ sh z, r := r ∘ sh z, R := fun e => Res B c (sh z e) ∘ sh z }.c ({ c := c ∘ sh z, r := r ∘ sh z, R := fun e => Res B c (sh z e) ∘ sh z }.R e) (Pi.single e 1)
    convert p.loc (e := sh z e) a b using 1
    --> ⊢ Pi.single e 1 = Pi.single (sh z e) 1 ∘ sh z
    ext; /-> ⊢ Pi.single e 1 x✝ = (Pi.single (sh z e) 1 ∘ sh z) x✝ -/ simp [Pi.single_apply, (sh_inj z).eq_iff]
  have := h _ _ (o p a (k c)) (o p' a' (k' c'))
  refine le_of_eq_of_le ?_ this
  --> ⊢ … = C * ∑ i, ∑ i_1, ‖{ c := c ∘ sh z, r := r c ∘ sh z, R := fun e => Res B c (sh z e) ∘ sh z }.R (s i) (s i_1) - { c := c' ∘ sh z, r := r' c' ∘ sh z, R := fun e => Res B' c' (sh z e) ∘ sh z }.R (s i_1) (s i)‖ + Ψ ({ c := c ∘ sh z, r := r c ∘ sh z, R := fun e => Res B c (sh z e) ∘ sh z }.r - { c := c' ∘ sh z, r := r' c' ∘ sh z, R := fun e => Res B' c' (sh z e) ∘ sh z }.r)
  simp only; congr! 6; /-> x✝¹ : ι;  a✝¹ : x✝¹ ∈ univ;  x✝ : ι;  a✝ : x✝ ∈ univ  ⊢ Res B' c' (sh z (s x✝¹)) (sh z (s x✝)) = (Res B' c' (sh z (s x✝)) ∘ sh z) (s x✝¹) -/ exact p'.pos.symm ..
alias_q lyap_q

lemma far_q (e) {δ : ℝ} (h : 0 < δ) : ∃ Q, Quad δ Q ∧ ∀ᶠ n in atTop, ∀ B c e', Pos1 c → Around B (n + 1) 0 →
    Around B 1 e'.1 → e' ∉ bb (n + 1) → ‖Res B c e' e‖ ≤ 16 * Q c := by
  obtain ⟨m, Q, q, h⟩ := recip e e h
  --> m : ℕ;  Q : CV → ℝ;  q : Quad δ Q
  --> h : ∀ n ≥ m, ∀ (c c' : Bond → ℂ) (u u' : CV) (a : ℂ) (D : ℝ), Pos1 c → Pos1 c' → Loc n c u (Pi.single e 1) → Loc n c' u' (Pi.single e a) → ‖a‖ ≤ 1 → (∀ b ∈ bb m, ‖c b - c' b‖ ≤ D) → ‖u e * a - u' e‖ ≤ 3 / 4 * D + 8 * (Q c + Q c')
  refine ⟨Q, q, ?_⟩
  --> ⊢ ∀ᶠ (n : ℕ) in atTop, ∀ (B : Finset Bond) (c : Bond → ℂ) (e' : Bond), Pos1 c → Around B (n + 1) 0 → Around B 1 e'.1 → e' ∉ bb (n + 1) → ‖Res B c e' e‖ ≤ 16 * Q c
  filter_upwards [ev_bb e, eventually_ge_atTop m] with n he l B c e' p a b o
  --> n : ℕ;  he : e ∈ bb n;  l : m ≤ n;  B : Finset Bond;  c : Bond → ℂ;  e' : Bond;  p : Pos1 c
  --> a : Around B (n + 1) 0;  b : Around B 1 e'.1;  o : e' ∉ bb (n + 1)
  have L := p.loc a (e := e) (by simpa using a.add (mem_product.1 he).1)
  --> L : Loc n (c ∘ sh 0) (Res B c e ∘ sh 0) (Pi.single e 1 ∘ sh 0)
  have L' := p.loc a b
  --> L' : Loc n (c ∘ sh 0) (Res B c e' ∘ sh 0) (Pi.single e' 1 ∘ sh 0)
  simp only [Function.comp_def, sh_zero] at L L'
  --> L : Loc n (fun x => c x) (fun x => Res B c e x) fun x => Pi.single e 1 x
  --> L' : Loc n (fun x => c x) (fun x => Res B c e' x) fun x => Pi.single e' 1 x
  have := h n l c c _ _ 0 0 p p L ⟨L'.1, fun q m => (L'.2 q m).imp_right (.trans (sum_congr rfl fun d _ => by
    --> h : ∀ n ≥ m✝, ∀ (c c' : Bond → ℂ) (u u' : CV) (a : ℂ) (D : ℝ), Pos1 c → Pos1 c' → Loc n c u (Pi.single e 1) → Loc n c' u' (Pi.single e a) → ‖a‖ ≤ 1 → (∀ b ∈ bb m✝, ‖c b - c' b‖ ≤ D) → …
    --> l : m✝ ≤ n;  q : Site;  m : q ∈ bx n;  d : Bool;  x✝ : d ∈ univ
    --> ⊢ ((c * fun x => Res B c e' x) - Pi.single e 0) (q, d) - ((c * fun x => Res B c e' x) - Pi.single e 0) (q - dir d, d) = (((fun x => c x) * fun x => Res B c e' x) - fun x => Pi.single e' 1 x) (q, d) - (((fun x => c x) * fun x => Res B c e' x) - fun x => Pi.single e' 1 x) (q - dir d, d)
    rw [mem_bx] at m
    --> m : q.1.natAbs ≤ n ∧ q.2.natAbs ≤ n
    simp only [Pi.sub_apply]
    --> ⊢ (c * fun x => Res B c e' x) (q, d) - Pi.single e 0 (q, d) - ((c * fun x => Res B c e' x) (q - dir d, d) - Pi.single e 0 (q - dir d, d)) = … (q, d) - Pi.single e' 1 (q, d) - (… (q - dir d, d) - Pi.single e' 1 (q - dir d, d))
    rw [Pi.single_zero, Pi.single_eq_of_ne, Pi.single_eq_of_ne]; /-> ⊢ (c * fun x => Res B c e' x) (q, d) - 0 (q, d) - (… - 0 (q - dir d, d)) = … - 0 - (… - 0) -/ rfl
    --> ⊢ (q - dir d, d) ≠ e'
    all_goals rintro rfl; cases d <;> simp [mem_bb, dir] at o <;> omega))⟩ (by simp) (by simp)
  --> this : ‖Res B c e e * 0 - Res B c e' e‖ ≤ 3 / 4 * 0 + 8 * (Q c + Q c)
  simp at this; /-> this : ‖Res B c e' e‖ ≤ 8 * (Q c + Q c) -/ linarith
alias_q far_q
end
end El

end
end

section

noncomputable section
namespace El
open MeasureTheory ProbabilityTheory Filter Topology Finset
open scoped ENNReal ComplexConjugate
set_option autoImplicit false
section
open Problem (V)
variable {S T : Finset Site} {E : Type} [NormedAddCommGroup E] [NormedSpace ℝ E] {s : ℝ}

/-- Functions of the height differences in `S`. -/
noncomputable def Inv {A : Type} (S : Finset Site) (F : Cfg → A) : Prop := ∀ φ ψ t, (∀ p ∈ S, φ p = ψ p + t) → F φ = F ψ
lemma inv_Ham_q (S) : Inv S (Ham S) := fun φ ψ t h => sum_congr rfl fun e m => by
  --> ⊢ V (gr φ e) = V (gr ψ e)
  rw [gr, gr, h _ (mem_bonds.1 m).1, h _ (mem_bonds.1 m).2, add_sub_add_right_eq_sub]
alias_q inv_Ham_q
structure Aut where
  g : Site ≃ Site
  adj : ∀ p q, adj (g p) (g q) ↔ adj p q
noncomputable def Aut.tr (z : Site) : Aut := ⟨.addLeft z, by simp [El.adj]⟩
noncomputable def Aut.mir : Aut := ⟨.prodCongr (.neg _) (.refl _), fun _ _ => by simp [El.adj]; /-> ⊢ (-x✝¹.1 + x✝.1).natAbs + (x✝¹.2 - x✝.2).natAbs = 1 ↔ (x✝¹.1 - x✝.1).natAbs + (x✝¹.2 - x✝.2).natAbs = 1 -/ omega⟩
noncomputable def Aut.swp : Aut := ⟨.prodComm .., fun _ _ => by simp [El.adj]; /-> ⊢ (x✝¹.2 - x✝.2).natAbs + (x✝¹.1 - x✝.1).natAbs = 1 ↔ (x✝¹.1 - x✝.1).natAbs + (x✝¹.2 - x✝.2).natAbs = 1 -/ omega⟩
noncomputable def lev (d : Bool) (p : Site) : ℤ := if d then p.1 + p.2 else p.2
noncomputable def rf (d : Bool) (p : Site) : Site := if d then (-p.2, -p.1) else (p.1, -p.2)
lemma rf_rf_q (d p) : rf d (rf d p) = p := by cases d <;> simp [rf]
alias_q rf_rf_q
attribute [simp] rf_rf
lemma lev_rf_q (d p) : lev d (rf d p) = -lev d p := by cases d <;> simp [rf, lev]
alias_q lev_rf_q
attribute [simp] lev_rf
lemma rf_fix_q {d p} (h : lev d p = 0) : rf d p = p := by cases d <;> simp [rf, lev, Prod.ext_iff] at * <;> omega
alias_q rf_fix_q
noncomputable def Aut.rf (d : Bool) : Aut := ⟨⟨El.rf d, El.rf d, rf_rf d, rf_rf d⟩, fun _ _ => by cases d <;> simp [El.adj, El.rf] <;> omega⟩

lemma Aut.ham_q (a : Aut) (hs : s ^ 2 = 1) (S φ) : Ham S (fun p => s * φ (a.g p)) = Ham (S.image a.g) φ := by
  simp only [Ham_eq, sum_image a.g.injective.injOn, a.adj, ← mul_sub, V, mul_pow, show s ^ 4 = 1 by nlinarith, hs, one_mul]
alias_q Aut.ham_q

lemma Aut.leb_q (a : Aut) (hs : s ^ 2 = 1) {p q} (hp : p ∈ S) (hq : q ∈ S.image a.g) {G : Cfg → E} (m : StronglyMeasurable G)
    (i : Inv S G) : ∫ φ, G (fun p => s * φ (a.g p)) ∂leb ((S.image a.g).erase q) = ∫ φ, G φ ∂leb (S.erase p) := by
  obtain ⟨q, hr, rfl⟩ := mem_image.1 hq
  --> hr : q ∈ S;  hq : a.g q ∈ image (⇑a.g) S
  --> ⊢ ∫ (φ : Site → ℝ), G fun p => s * φ (a.g p) ∂leb ((image (⇑a.g) S).erase (a.g q)) = …
  rw [← image_erase a.g.injective, ← mp_int ((leb_repin hr hp).comp ((leb_sign hs).comp (leb_perm a.g _))) m.aestronglyMeasurable]
  --> ⊢ ∫ (φ : Site → ℝ), G fun p => s * φ (a.g p) ∂leb (image (⇑a.g) (S.erase q)) = ∫ (x : Site → ℝ), G (((fun φ => φ - ind S (φ p)) ∘ (fun φ i => s * φ i) ∘ fun φ i => φ (a.g i)) x) ∂leb (image (⇑a.g) (S.erase q))
  exact i_congr fun φ => i _ _ (s * φ (a.g p)) fun _ h => by simp [ind, h]
alias_q Aut.leb_q

lemma Aut.Z_q (a : Aut) (h : 0 ∈ S) (k : 0 ∈ T) (e : ∀ p, p ∈ S ↔ a.g p ∈ T) : S.image a.g = T ∧ Zf T = Zf S := by
  obtain rfl : S.image a.g = T := Finset.ext <| a.g.surjective.forall.2 fun p => a.g.injective.mem_finset_image.trans (e p)
  --> ⊢ image (⇑a.g) S = image (⇑a.g) S ∧ Zf (image (⇑a.g) S) = Zf S
  have := a.ham (one_pow 2)
  --> this : ∀ (S : Finset Site) (φ : Cfg), (Ham S fun p => 1 * φ (a.g p)) = Ham (image (⇑a.g) S) φ
  simp only [one_mul] at this
  --> this : ∀ (S : Finset Site) (φ : Cfg), (Ham S fun p => φ (a.g p)) = Ham (image (⇑a.g) S) φ
  simpa [this] using! a.leb (one_pow 2) h k (G := fun φ => (-Ham S φ).exp) (by fun_prop) fun _ _ _ h => by simp [inv_Ham S _ _ _ h]
alias_q Aut.Z_q

lemma Conn.iff_q (c : Conn S) {P : Site → Prop} (h : ∀ p ∈ S, ∀ q ∈ S, adj p q → P p → P q) : ∀ p ∈ S, P p ↔ P 0 :=
  c _ .rfl fun p m q n a => Iff.trans ⟨h q n p m (by unfold adj at *; omega), h p m q n a⟩
alias_q Conn.iff_q

noncomputable def act (a : Aut) (s : ℝ) (π : Bond → Bond) (x : Ω) : Ω := (fun p => s * x.1 (a.g p), fun e => x.2 (π e))
lemma Aut.dom_q (a : Aut) (hs : s ^ 2 = 1) {π : Bond → Bond} (hπ : π.Injective) (D : Dom) (h : a.g 0 ∈ D.S) :
    ∃ D' : Dom, (∀ p, p ∈ D'.S ↔ a.g p ∈ D.S) ∧ ∀ F : Ω → E, StronglyMeasurable F → Mom D'.ν F → Mom D.ν (F <| act a s π ·) →
      (∀ σ, Inv D'.S (F ⟨·, σ⟩)) → ∫ x, F (act a s π x) ∂D.ν = ∫ x, F x ∂D'.ν := by
  obtain ⟨S, e⟩ : ∃ S : Finset Site, ∀ p, p ∈ S ↔ a.g p ∈ D.S := ⟨D.S.map a.g.symm, fun _ => mem_map_equiv⟩
  have z := (e 0).2 h
  --> z : 0 ∈ S
  have c : Conn S := fun P p0 k p m => by
    --> P : Site → Prop;  p0 : P 0;  k : ∀ p ∈ S, ∀ q ∈ S, El.adj p q → P p → P q;  p : Site;  m : p ∈ S
    --> ⊢ P p
    have := D.conn.iff (P := P ∘ a.g.symm) fun p m q n b => k _ (by simpa [e]) _ (by simpa [e]) ((a.adj ..).1 (by simpa))
    --> this : ∀ p ∈ D.S, (P ∘ ⇑a.g.symm) p ↔ (P ∘ ⇑a.g.symm) 0
    simpa [p0] using (this _ ((e p).1 m)).trans (this _ h).symm
  refine ⟨⟨S, z, c⟩, e, fun F m i j v => ?_⟩
  --> F : Ω → E;  m : StronglyMeasurable F;  i : Mom { S := S, zero := z, conn := c }.ν F
  --> j : Mom D.ν fun x => F (act a s π x)
  --> v : ∀ (σ : Bond → ℝ), Inv { S := S, zero := z, conn := c }.S fun x => F (x, σ)
  --> ⊢ ∫ (x : Ω), F (act a s π x) ∂D.ν = ∫ (x : Ω), F x ∂{ S := S, zero := z, conn := c }.ν
  obtain ⟨e, Z⟩ := a.Z z D.zero e
  --> e : image (⇑a.g) S = D.S;  Z : Zf D.S = Zf S
  rw [Dom.ν, Dom.ν, integral_prod _ i.int, integral_prod _ j.int, Dom.int_eq, Dom.int_eq, Z, ← e]
  --> ⊢ (Zf S)⁻¹ • ∫ (φ : Site → ℝ), Real.exp (-Ham (image (⇑a.g) S) φ) • ∫ (y : Bond → ℝ), F (act a s π (φ, y)) ∂γ ∂El.leb ((image (⇑a.g) S).erase 0) = (Zf { S := S, zero := z, conn := c }.S)⁻¹ • ∫ (φ : Site → ℝ), Real.exp (-Ham { S := S, zero := z, conn := c }.S φ) • ∫ (y : Bond → ℝ), F (φ, y) ∂γ ∂El.leb ({ S := S, zero := z, conn := c }.S.erase 0)
  refine congrArg _ (.trans (i_congr fun φ => ?_) (a.leb hs z (e ▸ D.zero) (.smul (by fun_prop) m.integral_prod_right') fun _ _ _ h => ?_))
  --> φ : Site → ℝ
  --> ⊢ … = Real.exp (-Ham { S := S, zero := z, conn := c }.S fun p => s * φ (a.g p)) • ∫ (y : Bond → ℝ), F (fun p => s * φ (a.g p), y) ∂γ
  · rw [a.ham hs]; /-> ⊢ … = Real.exp (-Ham (image ⇑a.g { S := S, zero := z, conn := c }.S) φ) • … -/ exact congrArg _ (mp_int (γ_perm hπ) (F := (F ⟨fun p => s * φ (a.g p), ·⟩)) (m.comp_measurable measurable_prodMk_left).aestronglyMeasurable)
  --> x✝² x✝¹ : Cfg;  h : ∀ p ∈ S, x✝² p = x✝¹ p + x✝
  --> ⊢ Real.exp (-Ham { S := S, zero := z, conn := c }.S x✝²) • ∫ (y : Bond → ℝ), F (x✝², y) ∂γ = Real.exp (-Ham { S := S, zero := z, conn := c }.S x✝¹) • ∫ (y : Bond → ℝ), F (x✝¹, y) ∂γ
  · simp only [inv_Ham S _ _ _ h, fun σ => v σ _ _ _ h]
alias_q Aut.dom_q

noncomputable def Hp (d : Bool) (S : Finset Site) (φ : Cfg) : ℝ := ∑ p ∈ S with 0 ≤ lev d p, ∑ q ∈ S with 0 ≤ lev d q,
  (if adj p q then V (φ q - φ p) else 0) / if lev d p = 0 ∧ lev d q = 0 then 4 else 2
lemma Ham_split_q (d S φ) : Ham S φ = Hp d S φ + Hp d (S.image (rf d)) (φ <| rf d ·) := by
  simp only [Ham_eq, Hp, sum_filter, sum_image (Function.Involutive.injective (rf_rf d)).injOn, ite_sum_zero, sum_div,
    ← sum_add_distrib, rf_rf, lev_rf, show ∀ p q, adj (rf d p) (rf d q) ↔ _ from (Aut.rf d).adj]
  --> ⊢ ∑ x ∈ S, ∑ i ∈ S, (if adj x i then V (φ i - φ x) else 0) / 2 = ∑ x ∈ S, ∑ x_1 ∈ S, ((if 0 ≤ lev d x then if 0 ≤ lev d x_1 then (if adj x x_1 then V (φ x_1 - φ x) else 0) / if lev d x = 0 ∧ lev d x_1 = 0 then 4 else 2 else 0 else 0) + if 0 ≤ -lev d x then if 0 ≤ -lev d x_1 then (if adj x x_1 then V (φ x_1 - φ x) else 0) / if -lev d x = 0 ∧ -lev d x_1 = 0 then 4 else 2 else 0 else 0)
  congr! 2 with p _ q
  --> p : Site;  a✝¹ : p ∈ S;  q : Site;  a✝ : q ∈ S
  --> ⊢ (if adj p q then V (φ q - φ p) else 0) / 2 = (if 0 ≤ lev d p then if 0 ≤ lev d q then (if adj p q then V (φ q - φ p) else 0) / if lev d p = 0 ∧ lev d q = 0 then 4 else 2 else 0 else 0) + if 0 ≤ -lev d p then if 0 ≤ -lev d q then (if adj p q then V (φ q - φ p) else 0) / if -lev d p = 0 ∧ -lev d q = 0 then 4 else 2 else 0 else 0
  by_cases a : adj p q
  --> a : adj p q
  · have : (lev d p - lev d q).natAbs ≤ 1 := by cases d <;> simp [lev, adj] at a ⊢ <;> omega
    simp only [a, if_true]; /-> ⊢ V (φ q - φ p) / 2 = (if 0 ≤ lev d p then if 0 ≤ lev d q then V (φ q - φ p) / … else 0 else 0) + if 0 ≤ -lev d p then if 0 ≤ -lev d q then V (φ q - φ p) / … else 0 else 0 -/ split_ifs <;> first | omega | ring
  --> a : ¬adj p q
  · simp [a]
alias_q Ham_split_q

noncomputable def Up (d : Bool) (F : Cfg → ℝ) : Prop := ∀ φ ψ, (∀ p, 0 ≤ lev d p → φ p = ψ p) → F φ = F ψ
noncomputable def halfI (d : Bool) (S : Finset Site) (F : Cfg → ℝ) (φ : Cfg) : ℝ :=
  ∫ ψ, (-Hp d S (φ + ψ)).exp * F (φ + ψ) ∂leb {p ∈ S | 0 < lev d p}

lemma rp_split_q {d F} (u : Up d F) {A B : Finset Site} (a : ∀ p, 0 ≤ lev d p → (p ∈ A ↔ p ∈ S) ∧ (p ∈ B ↔ rf d p ∈ S))
    (t : ∀ p, p ∈ T ↔ (p ≠ 0 ∧ p ∈ S) ∧ lev d p = 0)
    (i : Integrable (fun φ => (-Ham S φ).exp * (F φ * F (φ <| rf d ·))) (leb (S.erase 0))) :
    Integrable (fun φ => halfI d A F φ * halfI d B F φ) (leb T) ∧
    ∫ φ, (-Ham S φ).exp * (F φ * F (φ <| rf d ·)) ∂leb (S.erase 0) = ∫ φ, halfI d A F φ * halfI d B F φ ∂leb T := by
  have mi (S : Finset Site) (p) : p ∈ S.image (rf d) ↔ rf d p ∈ S := by
    rw [← (Function.Involutive.injective (rf_rf d)).mem_finset_image (a := rf d p), rf_rf]
  have b (p) := a (rf d p)
  --> b : ∀ (p : Site), 0 ≤ lev d (rf d p) → (rf d p ∈ A ↔ rf d p ∈ S) ∧ (rf d p ∈ B ↔ rf d (rf d p) ∈ S)
  simp only [lev_rf, rf_rf] at b
  --> b : ∀ (p : Site), 0 ≤ -lev d p → (rf d p ∈ A ↔ rf d p ∈ S) ∧ (rf d p ∈ B ↔ p ∈ S)
  have z : lev d 0 = 0 := by simp [lev]
  have m : MeasurePreserving (fun x : Cfg × Cfg × Cfg => x.1 + (x.2.1 + (x.2.2 <| rf d ·)))
      ((leb T).prod ((leb {p ∈ A | 0 < lev d p}).prod (leb {p ∈ B | 0 < lev d p}))) (leb (S.erase 0)) := by
    have k {S T : Finset Site} (h : Disjoint S T) : MeasurePreserving (fun x => x.1 + x.2) ((leb S).prod (leb T)) (leb (S ∪ T)) :=
      ⟨by fun_prop, (leb_union h).symm⟩
    rw [show S.erase 0 = T ∪ ({p ∈ A | 0 < lev d p} ∪ {p ∈ S | lev d p < 0}) by ext p; have := a p; have := t p; clear a b t mi; /-> p : Site;  this✝ : 0 ≤ lev d p → (p ∈ A ↔ p ∈ S) ∧ (p ∈ B ↔ rf d p ∈ S);  this : p ∈ T ↔ (p ≠ 0 ∧ p ∈ S) ∧ lev d p = 0  ⊢ p ∈ S.erase 0 ↔ p ∈ T ∪ ({p ∈ A | 0 < lev d p} ∪ {p ∈ S | lev d p < 0}) -/ grind,
      show {p ∈ B | 0 < lev d p} = image (rf d) {p ∈ S | lev d p < 0} by ext p; rw [mi]; simp; /-> p : Site  ⊢ 0 < lev d p → (p ∈ B ↔ rf d p ∈ S) -/ exact fun h => (a p h.le).2]
    --> ⊢ MeasurePreserving … ((leb T).prod ((leb ({p ∈ A | 0 < lev d p})).prod (leb (image (rf d) ({p ∈ S | lev d p < 0}))))) (leb (T ∪ ({p ∈ A | 0 < lev d p} ∪ {p ∈ S | lev d p < 0})))
    exact (k (disjoint_left.2 fun p => by simp +contextual [t])).comp ((MeasurePreserving.id _).prod
      ((k (disjoint_left.2 fun p => by simp; omega)).comp ((MeasurePreserving.id _).prod (leb_perm (Aut.rf d).g _))))
  have j := m.integrable_comp_of_integrable i
  --> j : Integrable ((fun φ => Real.exp (-Ham S φ) * (F φ * F fun x => φ (rf d x))) ∘ fun x => x.1 + (x.2.1 + fun x_1 => x.2.2 (rf d x_1))) ((leb T).prod ((leb ({p ∈ A | 0 < lev d p})).prod (leb ({p ∈ B | 0 < lev d p}))))
  rw [← mp_int m i.1]
  --> ⊢ … ∧ ∫ (x : Cfg × Cfg × Cfg), Real.exp (-Ham S (x.1 + (x.2.1 + fun x_1 => x.2.2 (rf d x_1)))) * (F (x.1 + (x.2.1 + fun x_1 => x.2.2 (rf d x_1))) * F fun x_1 => (x.1 + (x.2.1 + fun x_2 => x.2.2 (rf d x_2))) (rf d x_1)) ∂(leb T).prod ((leb ({p ∈ A | 0 < lev d p})).prod (leb ({p ∈ B | 0 < lev d p}))) = …
  suffices e : _ from ⟨j.integral_prod_left.congr e, (integral_prod _ j).trans (integral_congr_ae e)⟩
  --> ⊢ (fun x => ∫ (y : Cfg × Cfg), ((fun φ => Real.exp (-Ham S φ) * (F φ * F fun x => φ (rf d x))) ∘ fun x => x.1 + …) (x, y) ∂(leb ({p ∈ A | 0 < lev d p})).prod (leb ({p ∈ B | 0 < lev d p}))) =ᵐ[leb T] fun φ => halfI d A F φ * halfI d B F φ
  filter_upwards [leb_ae T] with φ h
  --> φ : Cfg;  h : ∀ i ∉ T, φ i = 0  ⊢ ∫ (y : Cfg × Cfg), … (φ, y) ∂… = halfI d A F φ * halfI d B F φ
  rw [halfI, halfI, ← integral_prod_mul]
  --> ⊢ … = ∫ (z : (Site → ℝ) × (Site → ℝ)), Real.exp (-Hp d A (φ + z.1)) * F (φ + z.1) * (Real.exp (-Hp d B (φ + z.2)) * F (φ + z.2)) ∂(leb ({p ∈ A | 0 < lev d p})).prod (leb ({p ∈ B | 0 < lev d p}))
  apply integral_congr_ae
  --> ⊢ (fun a => … (φ, a)) =ᵐ[…] fun a => Real.exp (-Hp d A (φ + a.1)) * F (φ + a.1) * (Real.exp (-Hp d B (φ + a.2)) * F (φ + a.2))
  filter_upwards [Measure.quasiMeasurePreserving_fst.ae (leb_ae _), Measure.quasiMeasurePreserving_snd.ae (leb_ae _)] with x k l
  --> x : Cfg × Cfg;  k : ∀ i ∉ {p ∈ A | 0 < lev d p}, x.1 i = 0
  --> l : ∀ i ∉ {p ∈ B | 0 < lev d p}, x.2 i = 0
  --> ⊢ … (φ, x) = Real.exp (-Hp d A (φ + x.1)) * F (φ + x.1) * (Real.exp (-Hp d B (φ + x.2)) * F (φ + x.2))
  have c {S A φ ψ} (h : ∀ p, 0 ≤ lev d p → (p ∈ S ↔ p ∈ A) ∧ φ p = ψ p) : (-Hp d S φ).exp * F φ = (-Hp d A ψ).exp * F ψ := by
    rw [u φ ψ (h · · |>.2), Hp, Hp, show {p ∈ S | 0 ≤ lev d p} = {p ∈ A | 0 ≤ lev d p} by ext p; /-> p : Site  ⊢ p ∈ {p ∈ S | 0 ≤ lev d p} ↔ p ∈ {p ∈ A | 0 ≤ lev d p} -/ simpa using (h p · |>.1)]
    --> ⊢ Real.exp (-∑ p ∈ A with 0 ≤ lev d p, ∑ q ∈ A with 0 ≤ lev d q, (if adj p q then V (φ q - φ p) else 0) / if lev d p = 0 ∧ lev d q = 0 then 4 else 2) * F ψ = Real.exp (-∑ p ∈ A with 0 ≤ lev d p, ∑ q ∈ A with 0 ≤ lev d q, (if adj p q then V (ψ q - ψ p) else 0) / if lev d p = 0 ∧ lev d q = 0 then 4 else 2) * F ψ
    congr! 5 with p m q n
    --> p : Site;  m : p ∈ {p ∈ A | 0 ≤ lev d p};  q : Site;  n : q ∈ {q ∈ A | 0 ≤ lev d q}
    --> ⊢ ((if adj p q then V (φ q - φ p) else 0) / if lev d p = 0 ∧ lev d q = 0 then 4 else 2) = (if adj p q then V (ψ q - ψ p) else 0) / if lev d p = 0 ∧ lev d q = 0 then 4 else 2
    rw [(h p (mem_filter.1 m).2).2, (h q (mem_filter.1 n).2).2]
  simp only [Function.comp]
  --> ⊢ Real.exp (-Ham S (φ + (x.1 + fun x_1 => x.2 (rf d x_1)))) * (F (φ + (x.1 + fun x_1 => x.2 (rf d x_1))) * F fun x_1 => (φ + (x.1 + fun x_2 => x.2 (rf d x_2))) (rf d x_1)) = …
  rw [Ham_split d, neg_add, Real.exp_add, mul_mul_mul_comm]
  --> ⊢ Real.exp (-Hp d S …) * … * (Real.exp (-Hp d (image (rf d) S) …) * F fun x_1 => (φ + (x.1 + fun x_2 => x.2 (rf d x_2))) (rf d x_1)) = …
  refine congrArg₂ _ (c fun p n => ⟨(a p n).1.symm, ?_⟩) (c fun p n => ⟨(mi ..).trans (a p n).2.symm, ?_⟩)
  --> p : Site;  n : 0 ≤ lev d p  ⊢ (φ + (x.1 + fun x_1 => x.2 (rf d x_1))) p = (φ + x.1) p
  · simp [l (rf d p) (by simp [n])]
  --> p : Site;  n : 0 ≤ lev d p  ⊢ (φ + (x.1 + fun x_1 => x.2 (rf d x_1))) (rf d p) = (φ + x.2) p
  · simp [k (rf d p) (by simp [n])]
    --> ⊢ φ (rf d p) = φ p
    by_cases z : lev d p = 0
    --> z : lev d p = 0
    · rw [rf_fix z]
    --> z : ¬lev d p = 0
    · rw [h, h] <;> simp [t, z]
alias_q rp_split_q

noncomputable def bxD (n : ℕ) : Dom := ⟨bx n, by simp [mem_bx], conn_of (fun p => p.1.natAbs + p.2.natAbs) fun q m => by
  --> ⊢ q = 0 ∨ ∃ p ∈ bx n, adj p q ∧ p.1.natAbs + p.2.natAbs < q.1.natAbs + q.2.natAbs
  by_contra! h
  --> h : q ≠ 0 ∧ ∀ p ∈ bx n, adj p q → q.1.natAbs + q.2.natAbs ≤ p.1.natAbs + p.2.natAbs  ⊢ False
  have := And.intro (And.intro (h.2 (q.1 + 1, q.2)) (h.2 (q.1 - 1, q.2))) (And.intro (h.2 (q.1, q.2 + 1)) (h.2 (q.1, q.2 - 1)))
  replace h := h.1
  --> h : q ≠ 0
  simp [mem_bx, adj, Prod.ext_iff] at *; /-> m : q.1.natAbs ≤ n ∧ q.2.natAbs ≤ n;  this : (((q.1 + 1).natAbs ≤ n → q.2.natAbs ≤ n → q.1.natAbs ≤ (q.1 + 1).natAbs) ∧ ((q.1 - 1).natAbs ≤ n → q.2.natAbs ≤ n → q.1.natAbs ≤ (q.1 - 1).natAbs)) ∧ (q.1.natAbs ≤ n → (q.2 + 1).natAbs ≤ n → q.2.natAbs ≤ (q.2 + 1).natAbs) ∧ (q.1.natAbs ≤ n → (q.2 - 1).natAbs ≤ n → q.2.natAbs ≤ (q.2 - 1).natAbs);  h : q.1 = 0 → ¬q.2 = 0 -/ omega⟩

/-- A rectangle with diagonal sides. -/
noncomputable def rect (a b c d : ℤ) : Finset Site := {p ∈ bx (a.natAbs + b.natAbs + c.natAbs + d.natAbs) |
  a ≤ p.1 - p.2 ∧ p.1 - p.2 ≤ b ∧ c ≤ p.1 + p.2 ∧ p.1 + p.2 ≤ d}
lemma mem_rect_q {a b c d p} : p ∈ rect a b c d ↔ a ≤ p.1 - p.2 ∧ p.1 - p.2 ≤ b ∧ c ≤ p.1 + p.2 ∧ p.1 + p.2 ≤ d := by
  rw [rect, mem_filter, mem_bx, and_iff_right_iff_imp]; /-> ⊢ … → p.1.natAbs ≤ a.natAbs + b.natAbs + c.natAbs + d.natAbs ∧ p.2.natAbs ≤ a.natAbs + b.natAbs + c.natAbs + d.natAbs -/ omega
alias_q mem_rect_q
noncomputable def rectD (a b c d : ℤ) (h : a ≤ 0 ∧ 0 ≤ b ∧ c ≤ 0 ∧ 0 ≤ d ∧ a < b ∧ c < d := by omega) : Dom :=
  ⟨rect a b c d, by simp [mem_rect, h], conn_of (fun p => 3 * (p.1.natAbs + p.2.natAbs)) fun q m => by
  --> ⊢ q = 0 ∨ ∃ p ∈ rect a b c d, adj p q ∧ 3 * (p.1.natAbs + p.2.natAbs) < 3 * (q.1.natAbs + q.2.natAbs)
  by_contra! k
  --> k : q ≠ 0 ∧ ∀ p ∈ rect a b c d, adj p q → 3 * (q.1.natAbs + q.2.natAbs) ≤ 3 * (p.1.natAbs + p.2.natAbs)
  --> ⊢ False
  have := And.intro (And.intro (k.2 (q.1 + 1, q.2)) (k.2 (q.1 - 1, q.2))) (And.intro (k.2 (q.1, q.2 + 1)) (k.2 (q.1, q.2 - 1)))
  replace k := k.1
  --> k : q ≠ 0
  simp [mem_rect, adj, Prod.ext_iff] at *; /-> m : a ≤ q.1 - q.2 ∧ q.1 ≤ b + q.2 ∧ c ≤ q.1 + q.2 ∧ q.1 + q.2 ≤ d;  k : q.1 = 0 → ¬q.2 = 0 -/ omega⟩

noncomputable def Zr (w h : ℕ) : ℝ := Zf (rect 0 (2 * w) 0 (2 * h))
lemma Zr_pos_q {w h} (a : 0 < w) (b : 0 < h) : 0 < Zr w h := (rectD 0 (2 * w) 0 (2 * h)).Z_pos
alias_q Zr_pos_q
lemma Zr_eq_q {a b c d : ℤ} {w h : ℕ} (k : a ≤ 0 ∧ 0 ≤ b ∧ c ≤ 0 ∧ 0 ≤ d ∧ b = a + 2 * w ∧ d = c + 2 * h ∧ (a + c) % 2 = 0) :
    Zf (rect a b c d) = Zr w h :=
  ((Aut.tr ((a + c) / 2, (c - a) / 2)).Z (by simp [mem_rect]) (by simp [mem_rect]; omega) fun p => by simp [mem_rect, Aut.tr]; omega).2
alias_q Zr_eq_q
lemma Zr_comm_q (w h) : Zr w h = Zr h w :=
  (Aut.mir.Z (S := rect (-2 * h) 0 (-2 * w) 0) (by simp [mem_rect]) (by simp [mem_rect])
    fun p => by simp [mem_rect, Aut.mir]; omega).2.trans (Zr_eq (by omega))
alias_q Zr_comm_q

lemma Zr_cvx_q {w h} (w0 : 0 < w) (h0 : 0 < h) : Zr w (h + 1) ^ 2 ≤ Zr w h * Zr w (h + 2) := by
  let R (m n : ℕ) := rect (-(h % 2)) (-(h % 2) + 2 * w) (-m) n
  have k (m n l : ℕ) (o : m + n = 2 * l ∧ 0 < m ∧ m % 2 = h % 2) := rp_split (S := R m n) (d := true) (F := 1) (A := R n n) (B := R m m)
    (T := (R 0 0).erase 0) (fun _ _ _ => rfl) (fun p => by simp [R, mem_rect, lev, rf]; /-> m n l : ℕ;  o : m + n = 2 * l ∧ 0 < m ∧ m % 2 = h % 2;  p : Site  ⊢ 0 ≤ p.1 + p.2 → (p.2 ≤ p.1 + ↑h % 2 → ↑h % 2 + (p.1 - p.2) ≤ 2 * ↑w → p.1 + p.2 ≤ ↑n → (-↑n ≤ p.1 + p.2 ↔ -↑m ≤ p.1 + p.2)) ∧ (p.2 ≤ p.1 + ↑h % 2 → (↑h % 2 + (p.1 - p.2) ≤ 2 * ↑w ∧ -↑m ≤ p.1 + p.2 ∧ p.1 + p.2 ≤ ↑m ↔ ↑h % 2 + (-p.2 + p.1) ≤ 2 * ↑w ∧ p.1 + p.2 ≤ ↑m ∧ -p.2 ≤ ↑n + p.1)) -/ omega)
    (fun p => by simp [R, mem_rect, lev, Prod.ext_iff]; omega) (by simpa using! (rectD (-(h % 2)) (-(h % 2) + 2 * w) (-m) n).int)
  --> k : ∀ (m n l : ℕ), m + n = 2 * l ∧ 0 < m ∧ m % 2 = h % 2 → Integrable (fun φ => halfI true (R n n) 1 φ * halfI true (R m m) 1 φ) (leb ((R 0 0).erase 0)) ∧ ∫ (φ : Site → ℝ), Real.exp (-Ham (R m n) φ) * (1 φ * 1 fun x => φ (rf true x)) ∂leb ((R m n).erase 0) = ∫ (φ : Site → ℝ), halfI true (R n n) 1 φ * halfI true (R m m) 1 φ ∂leb ((R 0 0).erase 0)
  replace k (m n l o) := (k m n l o).imp_right (Eq.trans (a := Zr w l) (by simpa using! (Zr_eq (by omega)).symm))
  --> k : ∀ (m n l : ℕ), … → … ∧ Zr w l = …
  obtain ⟨i, a⟩ := k h h h (by omega)
  --> i : Integrable (fun φ => halfI true (R h h) 1 φ * halfI true (R h h) 1 φ) (leb ((R 0 0).erase 0))
  --> a : Zr w h = ∫ (φ : Site → ℝ), halfI true (R h h) 1 φ * halfI true (R h h) 1 φ ∂leb ((R 0 0).erase 0)
  obtain ⟨j, b⟩ := k h (h + 2) (h + 1) (by omega)
  --> j : Integrable (fun φ => halfI true (R (h + 2) (h + 2)) 1 φ * halfI true (R h h) 1 φ) (leb ((R 0 0).erase 0))
  --> b : Zr w (h + 1) = ∫ (φ : Site → ℝ), halfI true (R (h + 2) (h + 2)) 1 φ * halfI true (R h h) 1 φ ∂leb ((R 0 0).erase 0)
  obtain ⟨k, c⟩ := k (h + 2) (h + 2) (h + 2) (by omega)
  --> k : Integrable (fun φ => halfI true (R (h + 2) (h + 2)) 1 φ * halfI true (R (h + 2) (h + 2)) 1 φ) (leb ((R 0 0).erase 0))
  --> c : Zr w (h + 2) = ∫ (φ : Site → ℝ), halfI true (R (h + 2) (h + 2)) 1 φ * halfI true (R (h + 2) (h + 2)) 1 φ ∂leb ((R 0 0).erase 0)
  have := discrim_le_zero (a := Zr w h) (b := Zr w (h + 1) * 2) (c := Zr w (h + 2)) fun t => by
    --> t : ℝ  ⊢ 0 ≤ Zr w h * (t * t) + Zr w (h + 1) * 2 * t + Zr w (h + 2)
    simp only [a, b, c, ← integral_mul_const]
    --> ⊢ 0 ≤ ∫ (a : Site → ℝ), halfI true (R h h) 1 a * halfI true (R h h) 1 a * (t * t) ∂leb ((R 0 0).erase 0) + ∫ (a : Site → ℝ), halfI true (R (h + 2) (h + 2)) 1 a * halfI true (R h h) 1 a * 2 * t ∂leb ((R 0 0).erase 0) + ∫ (φ : Site → ℝ), halfI true (R (h + 2) (h + 2)) 1 φ * halfI true (R (h + 2) (h + 2)) 1 φ ∂leb ((R 0 0).erase 0)
    rw [← integral_add (by fun_prop) (by fun_prop), ← integral_add (by fun_prop) k]
    --> ⊢ 0 ≤ ∫ (a : Cfg), … + … + halfI true (R (h + 2) (h + 2)) 1 a * halfI true (R (h + 2) (h + 2)) 1 a ∂leb ((R 0 0).erase 0)
    exact integral_nonneg fun φ => (sq_nonneg (halfI true (R h h) 1 φ * t + halfI true (R (h + 2) (h + 2)) 1 φ)).trans_eq (by ring)
  --> this : discrim (Zr w h) (Zr w (h + 1) * 2) (Zr w (h + 2)) ≤ 0
  rw [discrim] at this; /-> this : (Zr w (h + 1) * 2) ^ 2 - 4 * Zr w h * Zr w (h + 2) ≤ 0 -/ linarith
alias_q Zr_cvx_q

noncomputable def big : Filter Dom := ⨅ p, 𝓟 {D | p ∈ D.S}
lemma to_big_q {X : Type} {l : Filter X} {f : X → Dom} : Tendsto f l big ↔ ∀ p, ∀ᶠ x in l, p ∈ (f x).S := by simp [big]
alias_q to_big_q
lemma ev_mem_q (p) : ∀ᶠ D in big, p ∈ D.S := to_big.1 tendsto_id p
alias_q ev_mem_q
lemma ev_bond_q (e) : ∀ᶠ D in big, e ∈ bonds D.S := by simp [mem_bonds, ev_mem]
alias_q ev_bond_q
lemma ev_around_q (n z) : ∀ᶠ D in big, Around (bonds D.S) n z := (eventually_all_finset _).2 fun _ _ => ev_bond _
alias_q ev_around_q
lemma ev_bx_q (p) : ∀ᶠ n in atTop, p ∈ bx n := by simpa only [mem_bb, mem_bx] using ev_bb (p, true)
alias_q ev_bx_q
lemma bxD_big_q : Tendsto bxD atTop big := to_big.2 ev_bx
alias_q bxD_big_q
noncomputable instance : big.NeBot := bxD_big.neBot
lemma of_big_q {P : Dom → Prop} (h : ∀ᶠ D in big, P D) : ∀ᶠ n in atTop, ∀ D, bx n ⊆ D.S → P D := by
  have := to_big (l := comap Prod.fst atTop ⊓ 𝓟 {x : ℕ × Dom | bx x.1 ⊆ x.2.S}) (f := Prod.snd) |>.2
    (fun p => eventually_inf_principal.2 <| ((ev_bx p).comap _).mono fun _ a b => b a) |>.eventually h
  --> this : ∀ᶠ (x : ℕ × Dom) in comap Prod.fst atTop ⊓ 𝓟 {x | bx x.1 ⊆ x.2.S}, P x.2
  exact (eventually_comap.1 (eventually_inf_principal.1 this)).mono fun n k D => k (n, D) rfl
alias_q of_big_q
end
end El

end
end

section

noncomputable section
namespace El
open MeasureTheory ProbabilityTheory Filter Topology Finset
open scoped ENNReal ComplexConjugate
set_option autoImplicit false
section
inductive Ob0 : (Ω → ℝ) → Prop
  | η (e) : Ob0 (η e)
  | sg (e) : Ob0 (sg e)
  | add {F G} : Ob0 F → Ob0 G → Ob0 fun x => F x + G x
  | mul {F G} : Ob0 F → Ob0 G → Ob0 fun x => F x * G x
  | un {F} (g : ℝ → ℝ) (C : ℝ) : Ob0 F → Continuous g → (∀ t, |g t| ≤ |t| + C) → Ob0 fun x => g (F x)
lemma Ob0.const_q (c : ℝ) : Ob0 fun _ => c := (η default).un (fun _ => c) |c| (by fun_prop) (by simp)
alias_q Ob0.const_q
variable {𝕜 : Type} [RCLike 𝕜] {F G : Ω → 𝕜} {f g : Ω → ℝ} {ι κ : Type}
/-- Local observables. -/
@[fun_prop] noncomputable def Ob (F : Ω → 𝕜) : Prop := Ob0 (RCLike.re <| F ·) ∧ Ob0 (RCLike.im <| F ·)
lemma Ob0.ob_q (h : Ob0 f) : Ob f := ⟨h, .const 0⟩
alias_q Ob0.ob_q
lemma ob_η_q (e) : Ob (η e) := (Ob0.η e).ob
alias_q ob_η_q
attribute [fun_prop] ob_η
lemma ob_sg_q (e) : Ob (sg e) := (Ob0.sg e).ob
alias_q ob_sg_q
attribute [fun_prop] ob_sg
noncomputable def damp (t : ℝ) : ℝ := (|t| + 1)⁻¹
namespace Ob
lemma const_q (c : 𝕜) : Ob fun _ => c := ⟨.const _, .const _⟩
alias_q const_q
attribute [fun_prop] const
lemma add_q (h : Ob F) (k : Ob G) : Ob fun x => F x + G x := by simpa [Ob] using ⟨h.1.add k.1, h.2.add k.2⟩
alias_q add_q
attribute [fun_prop] add
lemma mul_q (h : Ob F) (k : Ob G) : Ob fun x => F x * G x :=
  ⟨by simpa using! (h.1.mul k.1).add (.mul (.const (-1)) (h.2.mul k.2)), by simpa using (h.1.mul k.2).add (h.2.mul k.1)⟩
alias_q mul_q
attribute [fun_prop] mul
lemma neg_q (h : Ob F) : Ob fun x => -F x := by simpa using h.mul (.const (-1))
alias_q neg_q
attribute [fun_prop] neg
lemma sub_q (h : Ob F) (k : Ob G) : Ob fun x => F x - G x := by simp only [sub_eq_add_neg]; /-> ⊢ Ob fun x => F x + -G x -/ fun_prop
alias_q sub_q
attribute [fun_prop] sub
lemma div_q (h : Ob F) (c : 𝕜) : Ob fun x => F x / c := by simp only [div_eq_mul_inv]; /-> ⊢ Ob fun x => F x * c⁻¹ -/ fun_prop
alias_q div_q
attribute [fun_prop] div
lemma pow_q (h : Ob F) (n : ℕ) : Ob fun x => F x ^ n := by induction n <;> simp only [pow_zero, pow_succ] <;> fun_prop
alias_q pow_q
attribute [fun_prop] pow
lemma sum_q (s : Finset ι) {F : ι → Ω → 𝕜} (h : ∀ i, Ob (F i)) : Ob fun x => ∑ i ∈ s, F i x := by
  induction s using Finset.cons_induction <;> simp only [sum_empty, sum_cons] <;> fun_prop
alias_q sum_q
attribute [fun_prop] sum
lemma ofReal_q (h : Ob f) : Ob fun x => (f x : ℂ) := ⟨h.1, .const 0⟩
alias_q ofReal_q
attribute [fun_prop] ofReal
lemma star_q (h : Ob F) : Ob fun x => conj (F x) := ⟨by simpa using h.1, by simpa using h.2.ob.neg.1⟩
alias_q star_q
attribute [fun_prop] star
lemma re_q (h : Ob F) : Ob fun x => RCLike.re (F x) := h.1.ob
alias_q re_q
attribute [fun_prop] re
lemma norm_q (h : Ob F) : Ob fun x => ‖F x‖ := by
  simpa [← RCLike.norm_sq_eq_def] using (((h.1.mul h.1).add (h.2.mul h.2)).un (√·) 1 (by fun_prop) fun t => by
    --> t : ℝ  ⊢ |√t| ≤ |t| + 1
    rw [abs_of_nonneg (by positivity), Real.sqrt_le_left (by positivity)]; nlinarith [le_abs_self t, abs_nonneg t]).ob
alias_q norm_q
attribute [fun_prop] norm
lemma abs_q (h : Ob f) : Ob fun x => |f x| := h.norm
alias_q abs_q
attribute [fun_prop] abs
lemma damp_q (h : Ob f) : Ob fun x => damp (f x) := (h.1.un (fun t => (|t| + 1)⁻¹) 1
  (by fun_prop (disch := intros; positivity)) fun t => by
    --> ⊢ |(|t| + 1)⁻¹| ≤ |t| + 1
    rw [abs_of_nonneg (by positivity)]; field_simp; nlinarith [abs_nonneg t]).ob
alias_q damp_q
attribute [fun_prop] damp
lemma cis_q (h : Ob f) : Ob fun x => cis (f x) :=
  ⟨h.1.un (El.cis · |>.re) 1 (by fun_prop) fun _ => (Complex.abs_re_le_norm _).trans (by simp),
    h.1.un (El.cis · |>.im) 1 (by fun_prop) fun _ => (Complex.abs_im_le_norm _).trans (by simp)⟩
alias_q cis_q
attribute [fun_prop] cis
end Ob
lemma Ob0.all_q (h : Ob0 f) : Continuous f ∧ (∀ D : Dom, Mom D.ν f) ∧ ∀ᶠ D in big, ∀ σ, Inv D.S (f ⟨·, σ⟩) := by
  induction h with
  --> e : Bond
  --> ⊢ Continuous (El.η e) ∧ (∀ (D : Dom), Mom D.ν (El.η e)) ∧ ∀ᶠ (D : Dom) in big, ∀ (σ : Bond → ℝ), Inv D.S fun x => El.η e (x, σ)
  | η e => exact ⟨by unfold El.η gr; fun_prop, (mom_η · e), (ev_bond e).mono fun D m σ _ _ _ h => by
      --> D : Dom;  m : e ∈ bonds D.S;  σ : Bond → ℝ;  x✝² x✝¹ : Cfg;  x✝ : ℝ
      --> h : ∀ p ∈ D.S, x✝² p = x✝¹ p + x✝  ⊢ (fun x => El.η e (x, σ)) x✝² = (fun x => El.η e (x, σ)) x✝¹
      simp only [El.η, gr, h _ (mem_bonds.1 m).1, h _ (mem_bonds.1 m).2]; /-> ⊢ x✝¹ (e.1 + dir e.2) + x✝ - (x✝¹ e.1 + x✝) = x✝¹ (e.1 + dir e.2) - x✝¹ e.1 -/ ring⟩
  --> e : Bond
  --> ⊢ Continuous (El.sg e) ∧ (∀ (D : Dom), Mom D.ν (El.sg e)) ∧ ∀ᶠ (D : Dom) in big, ∀ (σ : Bond → ℝ), Inv D.S fun x => El.sg e (x, σ)
  | sg e => exact ⟨by unfold El.sg; fun_prop, (mom_sg · e), .of_forall fun _ _ _ _ _ _ => rfl⟩
  | add _ _ h k | mul _ _ h k =>
    obtain ⟨_, _, h⟩ := h; obtain ⟨_, _, k⟩ := k
    exact ⟨by fun_prop, fun _ => by fun_prop, (h.and k).mono fun _ h σ _ _ _ e => congrArg₂ _ (h.1 σ _ _ _ e) (h.2 σ _ _ _ e)⟩
  --> g : ℝ → ℝ;  C : ℝ;  a✝ : Ob0 F✝;  c : Continuous g;  l : ∀ (t : ℝ), |g t| ≤ |t| + C
  --> h : Continuous F✝ ∧ (∀ (D : Dom), Mom D.ν F✝) ∧ ∀ᶠ (D : Dom) in big, ∀ (σ : Bond → ℝ), Inv D.S fun x => F✝ (x, σ)
  --> ⊢ (Continuous fun x => g (F✝ x)) ∧ (∀ (D : Dom), Mom D.ν fun x => g (F✝ x)) ∧ ∀ᶠ (D : Dom) in big, ∀ (σ : Bond → ℝ), Inv D.S fun x => (fun x => g (F✝ x)) (x, σ)
  | un g C _ c l h => exact ⟨c.comp h.1, fun D => ((h.2.1 D).abs.add (.const C)).le (c.comp h.1).aestronglyMeasurable fun _ => l _,
      h.2.2.mono fun _ h σ _ _ _ e => congrArg g (h σ _ _ _ e)⟩
alias_q Ob0.all_q
lemma Ob.cont_q (h : Ob F) : Continuous F := by
  have c := RCLike.continuous_ofReal (K := 𝕜)
  --> c : Continuous[_, PseudoMetricSpace.toUniformSpace.toTopologicalSpace] RCLike.ofReal
  exact ((c.comp h.1.all.1).add ((c.comp h.2.all.1).mul continuous_const)).congr fun _ => RCLike.re_add_im _
alias_q Ob.cont_q
lemma Ob.mom_q (h : Ob F) (D : Dom) : Mom D.ν F := fun p n => memLp_re_im_iff.1 ⟨h.1.all.2.1 D p n, h.2.all.2.1 D p n⟩
alias_q Ob.mom_q
attribute [fun_prop] Ob.mom
lemma Ob.inv_q (h : Ob F) : ∀ᶠ D in big, ∀ σ, Inv D.S (F ⟨·, σ⟩) :=
  (h.1.all.2.2.and h.2.all.2.2).mono fun _ h σ _ _ _ e => RCLike.ext (h.1 σ _ _ _ e) (h.2 σ _ _ _ e)
alias_q Ob.inv_q
noncomputable def Bd (f : Ω → ℝ) : Prop := Ob f ∧ ∃ C, ∀ᶠ D in big, ∫ x, f x ∂D.ν ≤ C
lemma Ob.bd_q (h : Ob f) : Bd f := by
  have A {u f g : Ω → ℝ} (o : Ob u) (a : Bd f) (b : Bd g) (n : ℕ) (l : ∀ x, u x ≤ 2 ^ n * (f x + g x)) : Bd u := by
    obtain ⟨p, C, a⟩ := a; obtain ⟨q, C', b⟩ := b
    --> p : Ob f;  C : ℝ;  a : ∀ᶠ (D : Dom) in big, ∫ (x : Ω), f x ∂D.ν ≤ C;  q : Ob g;  C' : ℝ
    --> b : ∀ᶠ (D : Dom) in big, ∫ (x : Ω), g x ∂D.ν ≤ C'
    refine ⟨o, 2 ^ n * (C + C'), ?_⟩
    --> ⊢ ∀ᶠ (D : Dom) in big, ∫ (x : Ω), u x ∂D.ν ≤ 2 ^ n * (C + C')
    filter_upwards [a, b] with D a b
    --> D : Dom;  a : ∫ (x : Ω), f x ∂D.ν ≤ C;  b : ∫ (x : Ω), g x ∂D.ν ≤ C'
    refine (i_le l).trans ?_; ilin; /-> ⊢ 2 ^ n * (∫ (x : Ω), f x ∂D.ν + ∫ (x : Ω), g x ∂D.ν) ≤ 2 ^ n * (C + C') -/ gcongr
  have c (c) : Bd fun _ => c := ⟨.const c, c, by simp⟩
  --> c : ∀ (c : ℝ), Bd fun x => c
  suffices k : ∀ n, Bd (f · ^ (2 * n)) from A h (k 1) (c 1) 0 fun x => by norm_num; /-> k : ∀ (n : ℕ), Bd fun x => f x ^ (2 * n);  x : Ω  ⊢ f x ≤ f x ^ 2 + 1 -/ nlinarith
  replace h : Ob0 f := h.1
  induction h with intro n
  --> e : Bond;  n : ℕ  ⊢ Bd fun x => η e x ^ (2 * n)
  | η e => exact ⟨by fun_prop, (moment_le n).imp fun _ h => (ev_bond e).mono (h · e)⟩
  --> e : Bond;  n : ℕ  ⊢ Bd fun x => sg e x ^ (2 * n)
  | sg e => exact ⟨by fun_prop, _, .of_forall fun D => (mp_int measurePreserving_snd ((γ_mom e).pow _).int.1).le⟩
  --> a : Ob0 F✝;  b : Ob0 G✝;  h : ∀ (n : ℕ), Bd fun x => F✝ x ^ (2 * n)
  --> k : ∀ (n : ℕ), Bd fun x => G✝ x ^ (2 * n);  n : ℕ  ⊢ Bd fun x => (fun x => F✝ x + G✝ x) x ^ (2 * n)
  | add a b h k => exact A ((a.add b).ob.pow _) (h n) (k n) _ fun _ => (even_two_mul n).add_pow_le
  | @mul f g a b h k =>
    --> g : Ω → ℝ;  a : Ob0 f;  b : Ob0 g;  h : ∀ (n : ℕ), Bd fun x => f x ^ (2 * n)
    --> k : ∀ (n : ℕ), Bd fun x => g x ^ (2 * n);  n : ℕ  ⊢ Bd fun x => (fun x => f x * g x) x ^ (2 * n)
    refine A ((a.mul b).ob.pow _) (h (2 * n)) (k (2 * n)) 0 fun x => ?_
    --> x : Ω  ⊢ (fun x => f x * g x) x ^ (2 * n) ≤ 2 ^ 0 * (f x ^ (2 * (2 * n)) + g x ^ (2 * (2 * n)))
    simpa [mul_pow, pow_mul' _ 2 (2 * n)] using amgm one_pos (f x ^ (2 * n)) (g x ^ (2 * n))
  | un g C a b l h =>
    --> g : ℝ → ℝ;  C : ℝ;  a : Ob0 F✝;  b : Continuous g;  l : ∀ (t : ℝ), |g t| ≤ |t| + C
    --> h : ∀ (n : ℕ), Bd fun x => F✝ x ^ (2 * n);  n : ℕ  ⊢ Bd fun x => (fun x => g (F✝ x)) x ^ (2 * n)
    refine A ((a.un g C b l).ob.pow _) (h n) (c (C ^ (2 * n))) (2 * n - 1) fun x => ?_
    --> x : Ω  ⊢ (fun x => g (F✝ x)) x ^ (2 * n) ≤ 2 ^ (2 * n - 1) * (F✝ x ^ (2 * n) + C ^ (2 * n))
    have e := even_two_mul n
    --> e : Even (2 * n)
    grw [← e.pow_abs (g _), l, e.add_pow_le, e.pow_abs]
alias_q Ob.bd_q

variable [Fintype ι] [Fintype κ]
noncomputable def sf (s : ι → Bond) (g : ι → ℝ) (σ : Bond → ℝ) : ℂ := cis (∑ i, g i * σ (s i))
noncomputable def atom (s : ι → Bond) (f g : ι → ℝ) (x : Ω) : ℂ := cis (lf s f x) * sf s g x.2
lemma ob_lf_q (s : ι → Bond) (f) : Ob (lf s f) := by unfold lf; /-> ⊢ Ob fun x => ∑ i, f i * η (s i) x -/ fun_prop
alias_q ob_lf_q
attribute [fun_prop] ob_lf
lemma ob_atom_q (s : ι → Bond) (f g) : Ob (atom s f g) := .mul (by fun_prop) (.cis <| .sum _ fun _ => .mul (.const _) (ob_sg _))
alias_q ob_atom_q
attribute [fun_prop] ob_atom
lemma lf_elim_q (s : ι → Bond) (t : κ → Bond) (f g x) : lf (Sum.elim s t) (Sum.elim f g) x = lf s f x + lf t g x := by simp [lf]
alias_q lf_elim_q
inductive Tr : (Ω → ℂ) → Prop
  | of {J : Type} [i : Fintype J] (a : ℂ) (s : J → Bond) (f g : J → ℝ) : Tr fun x => a * atom s f g x
  | add {F G : Ω → ℂ} : Tr F → Tr G → Tr fun x => F x + G x
lemma Tr.const_q (a : ℂ) : Tr fun _ => a := by simpa [atom, lf, sf] using Tr.of a Empty.elim 0 0
alias_q Tr.const_q
lemma Tr.mul_q {F G} (h : Tr F) (k : Tr G) : Tr fun x => F x * G x := by
  induction h with
  --> a✝¹ : Tr F✝;  a✝ : Tr G✝;  a : Tr fun x => F✝ x * G x;  b : Tr fun x => G✝ x * G x
  --> ⊢ Tr fun x => (fun x => F✝ x + G✝ x) x * G x
  | add _ _ a b => simpa only [add_mul] using a.add b
  --> J✝ : Type;  i✝ : Fintype J✝;  a : ℂ;  s : J✝ → Bond;  f g : J✝ → ℝ
  --> ⊢ Tr fun x => (fun x => a * atom s f g x) x * G x
  | of a s f g => induction k with
    --> a✝¹ : Tr F✝;  a✝ : Tr G✝;  a : Tr fun x => (fun x => a✝² * atom s f g x) x * F✝ x
    --> b : Tr fun x => (fun x => a✝² * atom s f g x) x * G✝ x
    --> ⊢ Tr fun x => (fun x => a✝² * atom s f g x) x * (fun x => F✝ x + G✝ x) x
    | add _ _ a b => simpa only [mul_add] using a.add b
    | of b t u v =>
      --> i✝¹ : Fintype J✝¹;  s : J✝¹ → Bond;  f g : J✝¹ → ℝ;  b : ℂ;  t : J✝ → Bond;  u v : J✝ → ℝ
      --> ⊢ Tr fun x => (fun x => a * atom s f g x) x * (fun x => b * atom t u v x) x
      convert Tr.of (a * b) (Sum.elim s t) (Sum.elim f u) (Sum.elim g v) using 2
      --> x✝ : Ω
      --> ⊢ (fun x => a * atom s f g x) x✝ * (fun x => b * atom t u v x) x✝ = a * b * atom (Sum.elim s t) (Sum.elim f u) (Sum.elim g v) x✝
      simp [atom, lf, sf, cis_add]; /-> ⊢ a * (cis (∑ i, f i * η (s i) x✝) * cis (∑ i, g i * x✝.2 (s i))) * (b * (cis (∑ i, u i * η (t i) x✝) * cis (∑ i, v i * x✝.2 (t i)))) = a * b * (cis (∑ i, f i * η (s i) x✝) * cis (∑ i, u i * η (t i) x✝) * (cis (∑ i, g i * x✝.2 (s i)) * cis (∑ i, v i * x✝.2 (t i)))) -/ ring
alias_q Tr.mul_q
lemma Tr.ob_q {F} (h : Tr F) : Ob F ∧ ∃ M, ∀ x, ‖F x‖ ≤ M := by
  induction h with
  --> a✝¹ : Tr F✝;  a✝ : Tr G✝;  a : Ob F✝ ∧ ∃ M, ∀ (x : Ω), ‖F✝ x‖ ≤ M
  --> b : Ob G✝ ∧ ∃ M, ∀ (x : Ω), ‖G✝ x‖ ≤ M
  --> ⊢ (Ob fun x => F✝ x + G✝ x) ∧ ∃ M, ∀ (x : Ω), ‖(fun x => F✝ x + G✝ x) x‖ ≤ M
  | add _ _ a b => exact ⟨a.1.add b.1, _, fun x => norm_add_le_of_le (a.2.choose_spec x) (b.2.choose_spec x)⟩
  --> J✝ : Type;  i✝ : Fintype J✝;  a : ℂ;  s✝ : J✝ → Bond;  f✝ g✝ : J✝ → ℝ
  --> ⊢ (Ob fun x => a * atom s✝ f✝ g✝ x) ∧ ∃ M, ∀ (x : Ω), ‖(fun x => a * atom s✝ f✝ g✝ x) x‖ ≤ M
  | of a => exact ⟨by fun_prop, ‖a‖, by simp [atom, sf]⟩
alias_q Tr.ob_q
noncomputable def Cl (f : Ω → ℝ) : Prop := ∀ ε > 0, ∃ t : Ω → ℝ, Tr (t ·) ∧ ∀ x, |f x - t x| < ε
lemma Cl.add_q (h : Cl f) (k : Cl g) : Cl fun x => f x + g x := fun ε p => by
  --> ⊢ ∃ t, (Tr fun x => ↑(t x)) ∧ ∀ (x : Ω), |(fun x => f x + g x) x - t x| < ε
  obtain ⟨s, a, h⟩ := h _ (half_pos p); obtain ⟨t, b, k⟩ := k _ (half_pos p)
  --> s : Ω → ℝ;  a : Tr fun x => ↑(s x);  h : ∀ (x : Ω), |f x - s x| < ε / 2;  t : Ω → ℝ
  --> b : Tr fun x => ↑(t x);  k : ∀ (x : Ω), |g x - t x| < ε / 2
  exact ⟨s + t, by simpa using a.add b, fun x => by rw [Pi.add_apply, add_sub_add_comm]; grw [abs_add_le]; /-> x : Ω  ⊢ |f x - s x| + |g x - t x| < ε -/ linarith [h x, k x]⟩
alias_q Cl.add_q
lemma Cl.un_q (h : Cl f) (g : ℝ → ℝ) (c : Continuous g := by fun_prop) : Cl fun x => g (f x) := fun ε p => by
  --> ⊢ ∃ t, (Tr fun x => ↑(t x)) ∧ ∀ (x : Ω), |(fun x => g (f x)) x - t x| < ε
  obtain ⟨s, a, k⟩ := h 1 one_pos
  --> s : Ω → ℝ;  a : Tr fun x => ↑(s x);  k : ∀ (x : Ω), |f x - s x| < 1
  obtain ⟨M, m⟩ := a.ob.2
  --> M : ℝ;  m : ∀ (x : Ω), ‖↑(s x)‖ ≤ M
  obtain ⟨P, hP⟩ := exists_polynomial_near_of_continuousOn (-M - 2) (M + 2) g c.continuousOn _ (half_pos p)
  --> P : Polynomial ℝ;  hP : ∀ x ∈ Set.Icc (-M - 2) (M + 2), |Polynomial.eval x P - g x| < ε / 2
  obtain ⟨δ, d, u⟩ := Metric.uniformContinuousOn_iff.1 ((isCompact_Icc (a := -M - 2) (b := M + 2)).uniformContinuousOn_of_continuous
    c.continuousOn) _ (half_pos p)
  --> δ : ℝ;  d : δ > 0
  --> u : ∀ x ∈ Set.Icc (-M - 2) (M + 2), ∀ y ∈ Set.Icc (-M - 2) (M + 2), dist x y < δ → dist (g x) (g y) < ε / 2
  obtain ⟨t, b, l⟩ := h _ (lt_min d one_pos)
  --> t : Ω → ℝ;  b : Tr fun x => ↑(t x);  l : ∀ (x : Ω), |f x - t x| < min δ 1
  refine ⟨(P.eval <| t ·), ?_, fun x => ?_⟩
  --> ⊢ Tr fun x => ↑((fun x => Polynomial.eval (t x) P) x)
  · refine P.induction_on (fun a => by simpa using .const _) (fun _ _ a b => by simpa using a.add b) fun _ _ a => ?_
    --> x✝¹ : ℕ;  a : Tr fun x => ↑((fun x => Polynomial.eval (t x) (Polynomial.C x✝ * Polynomial.X ^ x✝¹)) x)
    --> ⊢ Tr fun x => ↑((fun x => Polynomial.eval (t x) (Polynomial.C x✝ * Polynomial.X ^ (x✝¹ + 1))) x)
    simpa [pow_succ, mul_assoc] using a.mul b
  --> x : Ω  ⊢ |(fun x => g (f x)) x - (fun x => Polynomial.eval (t x) P) x| < ε
  have := abs_lt.1 (k x); have := abs_le.1 (show |s x| ≤ M by simpa using m x); have l := lt_min_iff.1 (l x); have := abs_lt.1 l.2
  --> this✝¹ : -1 < f x - s x ∧ f x - s x < 1;  this✝ : -M ≤ s x ∧ s x ≤ M
  --> l : |f x - t x| < δ ∧ |f x - t x| < 1;  this : -1 < f x - t x ∧ f x - t x < 1
  have i : t x ∈ Set.Icc (-M - 2) (M + 2) := ⟨by linarith, by linarith⟩
  grw [abs_sub_le _ (g (t x)), abs_sub_comm (g (t x))]
  --> ⊢ |(fun x => g (f x)) x - g (t x)| + |(fun x => Polynomial.eval (t x) P) x - g (t x)| < ε
  exact (add_lt_add (u (f x) ⟨by linarith, by linarith⟩ _ i l.1) (hP _ i)).trans_eq (by simp)
alias_q Cl.un_q
lemma cl_sin_q (e) (a b : ℝ) : Cl fun x => (a * η e x + b * sg e x).sin := fun ε p => by
  --> ⊢ ∃ t, (Tr fun x => ↑(t x)) ∧ ∀ (x : Ω), |(fun x => Real.sin (a * η e x + b * sg e x)) x - t x| < ε
  refine ⟨_, ?_, fun x => by rwa [sub_self, abs_zero]⟩
  --> ⊢ Tr fun x => ↑(Real.sin (a * η e x + b * sg e x))
  convert (Tr.of (-.I / 2) ![e] ![a] ![b]).add (.of (.I / 2) ![e] ![-a] ![-b]) using 2
  --> x✝ : Ω
  --> ⊢ ↑(Real.sin (a * η e x✝ + b * sg e x✝)) = -Complex.I / 2 * atom ![e] ![a] ![b] x✝ + Complex.I / 2 * atom ![e] ![-a] ![-b] x✝
  simp only [atom, sf, ← cis_add]; simp [lf, cis, Complex.sin, sg]; /-> ⊢ (Complex.exp ((-(↑b * ↑(x✝.2 e)) + -(↑a * ↑(η e x✝))) * Complex.I) - Complex.exp ((↑a * ↑(η e x✝) + ↑b * ↑(x✝.2 e)) * Complex.I)) * Complex.I / 2 = -Complex.I / 2 * Complex.exp ((↑a * ↑(η e x✝) + ↑b * ↑(x✝.2 e)) * Complex.I) + Complex.I / 2 * Complex.exp ((-(↑a * ↑(η e x✝)) + -(↑b * ↑(x✝.2 e))) * Complex.I) -/ ring_nf
alias_q cl_sin_q
lemma Ob0.cl_q (h : Ob0 f) : ∃ W : Ω → ℝ, Ob W ∧ ∀ R > 0, ∃ t, Cl t ∧ ∀ x, |W x| ≤ R → t x = f x := by
  have B (e) (a b R : ℝ) (p : R > 0) : ∃ t, Cl t ∧ ∀ x, |a * El.η e x + b * El.sg e x| ≤ R → t x = a * El.η e x + b * El.sg e x := by
    refine ⟨_, (cl_sin e (a / R) (b / R)).un (R * ·.arcsin), fun x l => ?_⟩
    --> x : Ω;  l : |a * El.η e x + b * El.sg e x| ≤ R
    --> ⊢ R * Real.arcsin (Real.sin (a / R * El.η e x + b / R * El.sg e x)) = a * El.η e x + b * El.sg e x
    rw [abs_le] at l
    --> l : -R ≤ a * El.η e x + b * El.sg e x ∧ a * El.η e x + b * El.sg e x ≤ R
    rw [Real.arcsin_sin] <;> field_simp <;> nlinarith [Real.two_le_pi]
  have M {f g} (h : Cl f) (k : Cl g) : Cl fun x => f x * g x := by
    convert ((h.add k).un (· ^ 2 / 4)).add ((h.add (k.un (-·))).un (-· ^ 2 / 4)) using 2; /-> x✝ : Ω  ⊢ f x✝ * g x✝ = (f x✝ + g x✝) ^ 2 / 4 + -(f x✝ + -g x✝) ^ 2 / 4 -/ ring
  induction h with
  --> e : Bond  ⊢ ∃ W, Ob W ∧ ∀ R > 0, ∃ t, Cl t ∧ ∀ (x : Ω), |W x| ≤ R → t x = El.η e x
  | η e => exact ⟨_, ob_η e, by simpa using B e 1 0⟩
  --> e : Bond  ⊢ ∃ W, Ob W ∧ ∀ R > 0, ∃ t, Cl t ∧ ∀ (x : Ω), |W x| ≤ R → t x = El.sg e x
  | sg e => exact ⟨_, ob_sg e, by simpa using B e 0 1⟩
  | add _ _ h k | mul _ _ h k =>
    obtain ⟨V, _, h⟩ := h; obtain ⟨W, _, k⟩ := k
    refine ⟨fun x => |V x| + |W x|, by fun_prop, fun R p => ?_⟩
    obtain ⟨s, a, h⟩ := h R p; obtain ⟨t, b, k⟩ := k R p
    refine ⟨_, ?_, fun x l => congrArg₂ _ (h x (le_trans (by simp) (le_of_abs_le l))) (k x (le_trans (by simp) (le_of_abs_le l)))⟩
    first | exact a.add b | exact M a b
  | un g C _ c _ h =>
    --> g : ℝ → ℝ;  C : ℝ;  a✝¹ : Ob0 F✝;  c : Continuous g;  a✝ : ∀ (t : ℝ), |g t| ≤ |t| + C
    --> h : ∃ W, Ob W ∧ ∀ R > 0, ∃ t, Cl t ∧ ∀ (x : Ω), |W x| ≤ R → t x = F✝ x
    --> ⊢ ∃ W, Ob W ∧ ∀ R > 0, ∃ t, Cl t ∧ ∀ (x : Ω), |W x| ≤ R → t x = (fun x => g (F✝ x)) x
    refine h.imp fun W => And.imp_right fun h R p => ?_
    --> W : Ω → ℝ;  h : ∀ R > 0, ∃ t, Cl t ∧ ∀ (x : Ω), |W x| ≤ R → t x = F✝ x;  R : ℝ;  p : R > 0
    obtain ⟨s, a, h⟩ := h R p
    --> s : Ω → ℝ;  a : Cl s;  h : ∀ (x : Ω), |W x| ≤ R → s x = F✝ x
    exact ⟨_, a.un g, fun x l => congrArg g (h x l)⟩
alias_q Ob0.cl_q
lemma Ob0.apx_q (h : Ob0 f) : ∃ W : Ω → ℝ, Ob W ∧ ∀ ε > 0, ∃ t, Tr t ∧ ∀ x, ‖f x - t x‖ ≤ ε * W x := by
  obtain ⟨W, _, k⟩ := h.cl
  --> W : Ω → ℝ;  left✝ : Ob W;  k : ∀ R > 0, ∃ t, Cl t ∧ ∀ (x : Ω), |W x| ≤ R → t x = f x
  have := h.ob
  --> this : Ob f
  refine ⟨fun x => 2 * (|W x| + |f x|) ^ 2 + 1, by fun_prop, fun ε p => ?_⟩
  --> ε : ℝ;  p : ε > 0
  --> ⊢ ∃ t, Tr t ∧ ∀ (x : Ω), ‖↑(f x) - t x‖ ≤ ε * (fun x => 2 * (|W x| + |f x|) ^ 2 + 1) x
  have q := inv_pos.2 p
  --> q : 0 < ε⁻¹
  obtain ⟨s, a, k⟩ := k _ q
  --> s : Ω → ℝ;  a : Cl s;  k : ∀ (x : Ω), |W x| ≤ ε⁻¹ → s x = f x
  obtain ⟨t, b, l⟩ := a.un (fun y => max (-ε⁻¹) (min ε⁻¹ y)) (by fun_prop) ε p
  --> t : Ω → ℝ;  b : Tr fun x => ↑(t x)
  --> l : ∀ (x : Ω), |(fun x => max (-ε⁻¹) (min ε⁻¹ (s x))) x - t x| < ε
  refine ⟨_, b, fun x => ?_⟩
  --> x : Ω  ⊢ ‖↑(f x) - ↑(t x)‖ ≤ ε * (fun x => 2 * (|W x| + |f x|) ^ 2 + 1) x
  norm_cast; rw [mul_add_one]
  --> ⊢ ‖f x - t x‖ ≤ ε * (2 * (|W x| + |f x|) ^ 2) + ε
  refine (abs_sub_le ..).trans (add_le_add ?_ (l x).le)
  --> ⊢ |f x - (fun x => max (-ε⁻¹) (min ε⁻¹ (s x))) x| ≤ ε * (2 * (|W x| + |f x|) ^ 2)
  beta_reduce; have := abs_nonneg (W x); have := abs_le.1 (le_refl |f x|)
  --> this✝ : 0 ≤ |W x|;  this : -|f x| ≤ f x ∧ f x ≤ |f x|
  --> ⊢ |f x - max (-ε⁻¹) (min ε⁻¹ (s x))| ≤ ε * (2 * (|W x| + |f x|) ^ 2)
  obtain m | m := le_total (|W x| + |f x|) ε⁻¹
  --> m : |W x| + |f x| ≤ ε⁻¹
  · rw [k x, min_eq_right, max_eq_right, sub_self, abs_zero]; positivity; /-> ⊢ -ε⁻¹ ≤ f x -/ all_goals linarith
  --> m : ε⁻¹ ≤ |W x| + |f x|
  grw [abs_sub, show |max (-ε⁻¹) (min ε⁻¹ (s x))| ≤ ε⁻¹ by simp [abs_le, p.le]]
  --> ⊢ |f x| + ε⁻¹ ≤ ε * (2 * (|W x| + |f x|) ^ 2)
  nlinarith [(inv_le_iff_one_le_mul₀ p).1 m]
alias_q Ob0.apx_q

lemma Ob.dense_q {X : Type} {l : Filter X} {Λ : (Ω → ℂ) → X → ℂ} {F : Ω → ℂ} (h : Ob F)
    (a : ∀ F G a, Ob F → Ob G → Λ (fun x => a * F x + G x) = fun i => a * Λ F i + Λ G i)
    (b : ∀ W : Ω → ℝ, Ob W → ∃ C, ∀ᶠ i in l, ∀ ε > 0, ∀ F, Ob F → (∀ x, ‖F x‖ ≤ ε * W x) → ‖Λ F i‖ ≤ ε * C)
    (c : ∀ (ι : Type) [Fintype ι] (s : ι → Bond) f g, Tendsto (Λ (atom s f g)) l (𝓝 0)) : Tendsto (Λ F) l (𝓝 0) := by
  have T {t} (h : Tr t) : Tendsto (Λ t) l (𝓝 0) := by
    induction h with
    --> p : Tr F✝;  q : Tr G✝;  h : Tendsto (Λ F✝) l (𝓝 0);  k : Tendsto (Λ G✝) l (𝓝 0)
    --> ⊢ Tendsto (Λ fun x => F✝ x + G✝ x) l (𝓝 0)
    | add p q h k => have := a _ _ 1 p.ob.1 q.ob.1; simp only [one_mul] at this; /-> this : (Λ fun x => F✝ x + G✝ x) = fun i => Λ F✝ i + Λ G✝ i -/ simpa [this] using h.add k
    | of t s f g =>
      --> h : Ob F;  i✝ : Fintype J✝;  t : ℂ;  s : J✝ → Bond;  f g : J✝ → ℝ
      --> ⊢ Tendsto (Λ fun x => t * atom s f g x) l (𝓝 0)
      have := a _ _ (t - 1) (ob_atom s f g) (ob_atom s f g); simp [sub_mul] at this
      --> this : (Λ fun x => t * atom s f g x) = fun i => t * Λ (atom s f g) i
      simpa [this] using (c _ s f g).const_mul t
  obtain ⟨V, v, p⟩ := h.1.apx; obtain ⟨W, w, q⟩ := h.2.apx
  --> V : Ω → ℝ;  v : Ob V;  p : ∀ ε > 0, ∃ t, Tr t ∧ ∀ (x : Ω), ‖↑(RCLike.re (F x)) - t x‖ ≤ ε * V x
  --> W : Ω → ℝ;  w : Ob W;  q : ∀ ε > 0, ∃ t, Tr t ∧ ∀ (x : Ω), ‖↑(RCLike.im (F x)) - t x‖ ≤ ε * W x
  obtain ⟨C, b⟩ := b _ (v.add w)
  --> C : ℝ
  --> b : ∀ᶠ (i : X) in l, ∀ ε > 0, ∀ (F : Ω → ℂ), Ob F → (∀ (x : Ω), ‖F x‖ ≤ ε * (V x + W x)) → ‖Λ F i‖ ≤ ε * C
  refine NormedAddGroup.tendsto_nhds_zero.2 fun δ d => ?_
  --> δ : ℝ;  d : δ > 0  ⊢ ∀ᶠ (x : X) in l, ‖Λ F x‖ < δ
  obtain ⟨ε, e, l⟩ := exists_pos_mul_lt d C
  --> b✝ : ∀ (W : Ω → ℝ), Ob W → ∃ C, ∀ᶠ (i : X) in l✝, ∀ ε > 0, ∀ (F : Ω → ℂ), Ob F → (∀ (x : Ω), ‖F x‖ ≤ ε * W x) → ‖Λ F i‖ ≤ ε * C
  --> c : ∀ (ι : Type) [inst : Fintype ι] (s : ι → Bond) (f g : ι → ℝ), Tendsto (Λ (atom s f g)) l✝ (𝓝 0)
  --> T : ∀ {t : Ω → ℂ}, Tr t → Tendsto (Λ t) l✝ (𝓝 0)
  --> b : ∀ᶠ (i : X) in l✝, ∀ ε > 0, ∀ (F : Ω → ℂ), Ob F → (∀ (x : Ω), ‖F x‖ ≤ ε * (V x + W x)) → ‖Λ F i‖ ≤ ε * C
  --> ε : ℝ;  e : 0 < ε;  l : C * ε < δ  ⊢ ∀ᶠ (x : X) in l✝, ‖Λ F x‖ < δ
  obtain ⟨s, u, p⟩ := p ε e; obtain ⟨t, v, q⟩ := q ε e
  --> s : Ω → ℂ;  u : Tr s;  p : ∀ (x : Ω), ‖↑(RCLike.re (F x)) - s x‖ ≤ ε * V x;  t : Ω → ℂ;  v : Tr t
  --> q : ∀ (x : Ω), ‖↑(RCLike.im (F x)) - t x‖ ≤ ε * W x
  have u := u.add (v.mul (.const .I))
  --> u : Tr fun x => s x + t x * Complex.I
  filter_upwards [b, NormedAddGroup.tendsto_nhds_zero.1 (T u) _ (sub_pos.2 l)] with i b c
  --> i : X;  b : ∀ ε > 0, ∀ (F : Ω → ℂ), Ob F → (∀ (x : Ω), ‖F x‖ ≤ ε * (V x + W x)) → ‖Λ F i‖ ≤ ε * C
  --> c : ‖Λ (fun x => s x + t x * Complex.I) i‖ < δ - C * ε  ⊢ ‖Λ F i‖ < δ
  have := congrFun (a _ _ 1 (h.sub u.ob.1) u.ob.1) i
  --> this : Λ (fun x => 1 * (F x - (s x + t x * Complex.I)) + (s x + t x * Complex.I)) i = 1 * Λ (fun x => F x - (s x + t x * Complex.I)) i + Λ (fun x => s x + t x * Complex.I) i
  simp only [one_mul, sub_add_cancel] at this
  --> this : Λ (fun x => F x) i = Λ (fun x => F x - (s x + t x * Complex.I)) i + Λ (fun x => s x + t x * Complex.I) i
  grw [this, norm_add_le, b ε e _ (h.sub u.ob.1) fun x => ?_]; /-> ⊢ ε * C + ‖Λ (fun x => s x + t x * Complex.I) i‖ < δ -/ linarith
  --> x : Ω  ⊢ ‖F x - (s x + t x * Complex.I)‖ ≤ ε * (V x + W x)
  rw [← Complex.re_add_im (F x), add_sub_add_comm, ← sub_mul, mul_add]
  --> ⊢ ‖↑(F x).re - s x + (↑(F x).im - t x) * Complex.I‖ ≤ ε * V x + ε * W x
  exact norm_add_le_of_le (by simpa using p x) (by simpa using q x)
alias_q Ob.dense_q

variable {r r' : CV → CV} {δ δ' : ℝ} {P Q : CV → CV → ℝ}
lemma Lya.le_q (h : Lya r r' δ P) (l : ∀ c c', Pos1 c → Pos1 c' → Q c c' ≤ P c c') : Lya r r' δ Q :=
  h.imp fun _ => .imp fun _ h => ⟨h.1, h.2.1, fun c c' p q => by linarith [h.2.2 c c' p q, l c c' p q]⟩
alias_q Lya.le_q
lemma Quad.lya_q {Q} (q : Quad δ Q) : Lya r r' δ fun c _ => Q c :=
  ⟨_, _, (Exc.of default 0).smul le_rfl, q, fun _ _ _ _ => by simpa using q.cvx.nn _⟩
alias_q Quad.lya_q
lemma Lya.sum_q {P : ι → CV → CV → ℝ} (h : ∀ i, Lya r r' δ (P i)) (f : ι → ℝ) :
    Lya r r' (∑ i, |f i| * δ) fun c c' => ∑ i, |f i| * P i c c' := by
  induction (univ : Finset ι) using Finset.cons_induction with
  --> ⊢ Lya r r' (∑ i ∈ ∅, |f i| * δ) fun c c' => ∑ i ∈ ∅, |f i| * P i c c'
  | empty => exact Quad.zero.lya
  | cons i s n k =>
    --> i : ι;  s : Finset ι;  n : i ∉ s
    --> k : Lya r r' (∑ i ∈ s, |f i| * δ) fun c c' => ∑ i ∈ s, |f i| * P i c c'
    --> ⊢ Lya r r' (∑ i ∈ cons i s n, |f i| * δ) fun c c' => ∑ i ∈ cons i s n, |f i| * P i c c'
    obtain ⟨_, _, a, b, h⟩ := h i; obtain ⟨_, _, c, d, k⟩ := k
    --> w✝³ w✝² : CV → ℝ;  a : Exc w✝³;  b : Quad δ w✝²
    --> h : ∀ (c c' : Bond → ℂ), Pos1 c → Pos1 c' → P i c c' + w✝³ (r c - r' c') ≤ w✝³ (c - c') / 2 + w✝² c + w✝² c'
    --> w✝¹ w✝ : CV → ℝ;  c : Exc w✝¹;  d : Quad (∑ i ∈ s, |f i| * δ) w✝
    --> k : ∀ (c c' : Bond → ℂ), Pos1 c → Pos1 c' → (fun c c' => ∑ i ∈ s, |f i| * P i c c') c c' + w✝¹ (r c - r' c') ≤ w✝¹ (c - c') / 2 + w✝ c + w✝ c'
    have n := abs_nonneg (f i)
    --> n : 0 ≤ |f i|
    --> ⊢ Lya r r' (∑ i ∈ cons i s n✝, |f i| * δ) fun c c' => ∑ i ∈ cons i s n✝, |f i| * P i c c'
    simp only [sum_cons]
    --> ⊢ Lya r r' (|f i| * δ + ∑ i ∈ s, |f i| * δ) fun c c' => |f i| * P i c c' + ∑ i ∈ s, |f i| * P i c c'
    exact ⟨_, _, (a.smul n).add c, (b.smul n).add d, fun c c' p q => by nlinarith [h c c' p q, k c c' p q]⟩
alias_q Lya.sum_q

lemma near_ch_q (f : ι → ℝ) {ε : ℝ} (e : 0 < ε) : ∃ δ > 0, ∀ (D : Dom) (s : ι → Bond) r B M h (R : CV → ι → ι → ℂ),
    (∀ i, s i ∈ bonds D.S) → BH B M h → Drift B r → (∀ c, h c = (-1 / 2 * ∑ i, f i * ∑ j, f j * R c i j).exp) →
    (∀ i j, (∀ c, Pos1 c → ‖R c i j‖ ≤ 2) ∧ Lya (dr (bonds D.S)) r δ fun c c' => ‖Res (bonds D.S) c (s i) (s j) - R c' i j‖) →
    ∀ᶠ m in atTop, ‖∫ x, cis (lf s f x) ∂D.ν - It r h m‖ ≤ ε := by
  let K := ∑ i, |f i| * ∑ j, |f j| * 2
  obtain ⟨δ, d, l⟩ := (((by fun_prop : Continuous fun δ => 105 * (∑ i, |K.exp * f i| * ∑ j, |f j| * δ + δ)).tendsto' 0 0
    (by simp)).eventually_le_const e).exists_gt
  --> δ : ℝ;  d : 0 < δ;  l : 105 * (∑ i, |Real.exp K * f i| * ∑ j, |f j| * δ + δ) ≤ ε
  refine ⟨δ, d, fun D s r B M h R hs H dr k L => ?_⟩
  --> D : Dom;  s : ι → Bond;  r : CV → CV;  B : Finset Bond;  M : ℝ;  h : (Bond → ℂ) → ℂ
  --> R : CV → ι → ι → ℂ;  hs : ∀ (i : ι), s i ∈ bonds D.S;  H : BH B M h;  dr : Drift B r
  --> k : ∀ (c : Bond → ℂ), h c = Complex.exp (-1 / 2 * ∑ i, ↑(f i) * ∑ j, ↑(f j) * R c i j)
  --> L : ∀ (i j : ι), (∀ (c : Bond → ℂ), Pos1 c → ‖R c i j‖ ≤ 2) ∧ Lya (El.dr (bonds D.S)) r δ fun c c' => ‖Res (bonds D.S) c (s i) (s j) - R c' i j‖
  obtain ⟨_, _, a, b, c⟩ := Lya.sum (fun i => .sum (L i · |>.2) f) (K.exp * f ·)
  --> w✝¹ w✝ : CV → ℝ;  a : Exc w✝¹;  b : Quad (∑ i, |Real.exp K * f i| * ∑ i, |f i| * δ) w✝
  --> c : ∀ (c c' : Bond → ℂ), Pos1 c → Pos1 c' → (fun c c' => ∑ i, |Real.exp K * f i| * ∑ i_1, |f i_1| * ‖Res (bonds D.S) c (s i) (s i_1) - R c' i i_1‖) c c' + w✝¹ (El.dr (bonds D.S) c - r c') ≤ w✝¹ (c - c') / 2 + w✝ c + w✝ c'
  rw [char_eq hs]
  --> ⊢ ∀ᶠ (m : ℕ) in atTop, ‖∫ (x : Ω), ch (bonds D.S) s f (cv x) ∂D.ν - It r h m‖ ≤ ε
  refine ((Lya.le ⟨_, _, a, b.le (le_add_of_nonneg_right d.le), c⟩ fun c c' p q => ?_).near (bh_ch ..).choose_spec H dr
    (by positivity)).mono fun _ h => h.trans l
  --> c c' : Bond → ℂ;  p : Pos1 c;  q : Pos1 c'
  --> ⊢ ‖ch (bonds D.S) s f c - h c'‖ ≤ ∑ i, |Real.exp K * f i| * ∑ i_1, |f i_1| * ‖Res (bonds D.S) c (s i) (s i_1) - R c' i i_1‖
  have N {R : ι → ι → ℂ} {a : ι → ι → ℝ} (h : ∀ i j, ‖R i j‖ ≤ a i j) :
      ‖-1 / 2 * ∑ i, f i * ∑ j, f j * R i j‖ ≤ ∑ i, |f i| * ∑ j, |f j| * a i j :=
    (norm_mul_le_of_le (r₁ := 1) (by norm_num) <| norm_sum_le_of_le _ fun i _ => norm_mul_le_of_le (Complex.norm_real _).le <|
      norm_sum_le_of_le _ fun j _ => norm_mul_le_of_le (Complex.norm_real _).le (h i j)).trans_eq (one_mul _)
  rw [k]
  --> ⊢ ‖ch (bonds D.S) s f c - Complex.exp (-1 / 2 * ∑ i, ↑(f i) * ∑ j, ↑(f j) * R c' i j)‖ ≤ …
  refine ((convex_closedBall 0 K).norm_image_sub_le_of_norm_deriv_le (f := Complex.exp) (C := K.exp) (by simp)
    (fun z m => by grw [Complex.deriv_exp, Complex.norm_exp_le_exp_norm, mem_closedBall_zero_iff.1 m])
    (mem_closedBall_zero_iff.2 (N fun i j => (L i j).1 _ q)) (mem_closedBall_zero_iff.2 (N fun _ _ => p.pos.le ..))).trans ?_
  --> ⊢ Real.exp K * ‖-1 / 2 * ∑ i, ↑(f i) * ∑ j, ↑(f j) * Res (bonds D.S) c (s i) (s j) - -1 / 2 * …‖ ≤ …
  simp only [← mul_sub, ← sum_sub_distrib, abs_mul, Real.abs_exp, mul_assoc, ← mul_sum]
  --> ⊢ Real.exp K * ‖-1 / 2 * ∑ x, ↑(f x) * ∑ x_1, ↑(f x_1) * (Res (bonds D.S) c (s x) (s x_1) - R c' x x_1)‖ ≤ Real.exp K * ∑ i, |f i| * …
  gcongr; /-> ⊢ ‖-1 / 2 * ∑ x, ↑(f x) * ∑ x_1, ↑(f x_1) * (Res (bonds D.S) c (s x) (s x_1) - R c' x x_1)‖ ≤ ∑ i, |f i| * ∑ i_1, |f i_1| * ‖Res (bonds D.S) c (s i) (s i_1) - R c' i i_1‖ -/ exact N fun _ _ => le_rfl
alias_q near_ch_q

lemma lyap1_q (s : ι → Bond) (h : 0 < δ) : ∀ᶠ n in atTop, ∀ z B B' r, Around B (n + 1) z → Around B' (n + 1) z →
    (∀ c, ∀ e ∈ B', r c e = dr B' c e) → ∀ i, sh z (s i) ∈ B ∧ ∀ j, (∀ c, Pos1 c → ‖Res B' c (sh z (s i)) (sh z (s j))‖ ≤ 2) ∧
    Lya (dr B) r δ fun c c' => ‖Res B c (sh z (s i)) (sh z (s j)) - Res B' c' (sh z (s i)) (sh z (s j))‖ := by
  filter_upwards [lyap s one_pos h, (tendsto_add_atTop_nat 1).eventually (eventually_all.2 (ev_bb <| s ·))] with n h m z B B' r a b k i
  --> n : ℕ
  --> h : ∀ (z : Site) (B B' : Finset Bond) (r r' : CV → CV), Around B (n + 1) z → Around B' (n + 1) z → (∀ (c : CV), ∀ e ∈ B, r c e = dr B c e) → (∀ (c : CV), ∀ e ∈ B', r' c e = dr B' c e) → Lya r r' δ fun c c' => 1 * ∑ i, ∑ j, ‖Res B c (sh z (s i)) (sh z (s j)) - Res B' c' (sh z (s i)) (sh z (s j))‖
  --> m : ∀ (i : ι), s i ∈ bb (n + 1);  z : Site;  B B' : Finset Bond;  r : CV → CV;  a : Around B (n + 1) z
  --> b : Around B' (n + 1) z;  k : ∀ (c : CV), ∀ e ∈ B', r c e = dr B' c e;  i : ι
  refine ⟨a _ (m i), fun j => ⟨fun _ p => p.pos.le .., (h z B B' _ r a b (fun _ _ _ => rfl) k).le fun _ _ _ _ => ?_⟩⟩
  --> j : ι;  x✝³ x✝² : Bond → ℂ;  x✝¹ : Pos1 x✝³;  x✝ : Pos1 x✝²
  --> ⊢ ‖Res B x✝³ (sh z (s i)) (sh z (s j)) - Res B' x✝² (sh z (s i)) (sh z (s j))‖ ≤ 1 * ∑ i, ∑ j, ‖Res B x✝³ (sh z (s i)) (sh z (s j)) - Res B' x✝² (sh z (s i)) (sh z (s j))‖
  grw [one_mul, ← single_le_sum (fun _ _ => by positivity) (mem_univ i), ← single_le_sum (fun _ _ => by positivity) (mem_univ j)]
alias_q lyap1_q

lemma near1_q (s : ι → Bond) (f) (h : 0 < δ) : ∀ᶠ n in atTop, ∀ z (D : Dom) B B' r, Around (bonds D.S) (n + 1) z → Around B (n + 1) z →
    (∀ c, ∀ e ∈ B, r c e = dr B c e) → B ⊆ B' → Drift B' r →
    ∀ᶠ m in atTop, ‖∫ x, cis (lf (sh z <| s ·) f x) ∂D.ν - It r (ch B (sh z <| s ·) f) m‖ ≤ δ := by
  obtain ⟨ε, e, h⟩ := near_ch f h
  --> ε : ℝ;  e : ε > 0
  filter_upwards [lyap1 s e] with n L z D B B' r a b k u d
  --> n : ℕ
  --> L : ∀ (z : Site) (B B' : Finset Bond) (r : CV → CV), Around B (n + 1) z → Around B' (n + 1) z → (∀ (c : CV), ∀ e ∈ B', r c e = dr B' c e) → ∀ (i : ι), sh z (s i) ∈ B ∧ ∀ (j : ι), (∀ (c : Bond → ℂ), Pos1 c → ‖Res B' c (sh z (s i)) (sh z (s j))‖ ≤ 2) ∧ Lya (dr B) r ε fun c c' => ‖Res B c (sh z (s i)) (sh z (s j)) - Res B' c' (sh z (s i)) (sh z (s j))‖
  --> z : Site;  D : Dom;  B B' : Finset Bond;  r : CV → CV;  a : Around (bonds D.S) (n + 1) z
  --> b : Around B (n + 1) z;  k : ∀ (c : CV), ∀ e ∈ B, r c e = dr B c e;  u : B ⊆ B';  d : Drift B' r
  have L := L z _ B r a b k
  --> L : ∀ (i : ι), sh z (s i) ∈ bonds D.S ∧ ∀ (j : ι), (∀ (c : Bond → ℂ), Pos1 c → ‖Res B c (sh z (s i)) (sh z (s j))‖ ≤ 2) ∧ Lya (dr (bonds D.S)) r ε fun c c' => ‖Res (bonds D.S) c (sh z (s i)) (sh z (s j)) - Res B c' (sh z (s i)) (sh z (s j))‖
  exact h D _ r B' _ _ _ (L · |>.1) ((bh_ch ..).choose_spec.mono u) d (fun _ => rfl) (L · |>.2)
alias_q near1_q

lemma cis_mix_q (s : ι → Bond) (t : κ → Bond) (f g) (h : 0 < δ) : ∀ᶠ z in cofinite, ∀ᶠ D in big,
    ‖∫ x, cis (lf (Sum.elim s (sh z <| t ·)) (Sum.elim f g) x) ∂D.ν -
      (∫ x, cis (lf s f x) ∂D.ν) * ∫ x, cis (lf (sh z <| t ·) g x) ∂D.ν‖ ≤ δ + δ * (1 + δ) + 1 * δ := by
  obtain ⟨ε, e, N⟩ := near_ch (Sum.elim f g) h
  --> ε : ℝ;  e : ε > 0
  choose Q q F using fun i => far (s i) (δ := ε / 16) (by linarith)
  --> Q : ι → CV → ℝ;  q : ∀ (i : ι), Quad (ε / 16) (Q i)
  --> F : ∀ (i : ι), ∀ᶠ (n : ℕ) in atTop, ∀ (B : Finset Bond) (c : Bond → ℂ) (e' : Bond), Pos1 c → Around B (n + 1) 0 → Around B 1 e'.1 → e' ∉ bb (n + 1) → ‖Res B c e' (s i)‖ ≤ 16 * Q i c
  obtain ⟨n, F, L, L', A, A'⟩ := ((eventually_all.2 F).and <| (lyap1 s e).and <| (lyap1 t e).and <| (near1 s f h).and (near1 t g h)).exists
  --> n : ℕ;  F : ∀ (i : ι) (B : Finset Bond) (c : Bond → ℂ) (e' : Bond), …
  --> L : ∀ (z : Site) (B B' : Finset Bond) (r : CV → CV), Around B (n + 1) z → Around B' (n + 1) z → (∀ (c : CV), ∀ e ∈ B', r c e = dr B' c e) → ∀ (i : ι), sh z (s i) ∈ B ∧ ∀ (j : ι), (∀ (c : Bond → ℂ), Pos1 c → ‖Res B' c (sh z (s i)) (sh z (s j))‖ ≤ 2) ∧ Lya (dr B) r ε fun c c' => ‖Res B c (sh z (s i)) (sh z (s j)) - Res B' c' (sh z (s i)) (sh z (s j))‖
  --> L' : ∀ (z : Site) (B B' : Finset Bond) (r : CV → CV), Around B (n + 1) z → Around B' (n + 1) z → (∀ (c : CV), ∀ e ∈ B', r c e = dr B' c e) → ∀ (i : κ), sh z (t i) ∈ B ∧ ∀ (j : κ), (∀ (c : Bond → ℂ), Pos1 c → ‖Res B' c (sh z (t i)) (sh z (t j))‖ ≤ 2) ∧ Lya (dr B) r ε fun c c' => ‖Res B c (sh z (t i)) (sh z (t j)) - Res B' c' (sh z (t i)) (sh z (t j))‖
  --> A : ∀ (z : Site) (D : Dom) (B B' : Finset Bond) (r : CV → CV), Around (bonds D.S) (n + 1) z → Around B (n + 1) z → (∀ (c : CV), ∀ e ∈ B, r c e = dr B c e) → B ⊆ B' → Drift B' r → ∀ᶠ (m : ℕ) in atTop, ‖∫ (x : Ω), cis (lf (fun x => sh z (s x)) f x) ∂D.ν - It r (ch B (fun x => sh z (s x)) f) m‖ ≤ δ
  --> A' : ∀ (z : Site) (D : Dom) (B B' : Finset Bond) (r : CV → CV), Around (bonds D.S) (n + 1) z → Around B (n + 1) z → (∀ (c : CV), ∀ e ∈ B, r c e = dr B c e) → B ⊆ B' → Drift B' r → ∀ᶠ (m : ℕ) in atTop, ‖∫ (x : Ω), cis (lf (fun x => sh z (t x)) g x) ∂D.ν - It r (ch B (fun x => sh z (t x)) g) m‖ ≤ δ
  have o (e) : ∀ᶠ z in cofinite, sh z e ∉ bb (n + 1) :=
    (Function.Injective.tendsto_cofinite (f := (sh · e)) fun _ _ => by simp [sh]).eventually (eventually_cofinite_notMem (bb _))
  filter_upwards [eventually_all.2 (o <| t ·), (eventually_all_finset (bb (n + 1))).2 fun e _ => o e] with z o d
  --> z : Site;  o : ∀ (i : κ), sh z (t i) ∉ bb (n + 1);  d : ∀ i ∈ bb (n + 1), sh z i ∉ bb (n + 1)
  filter_upwards [ev_around (n + 1) 0, ev_around (n + 1) z, eventually_all.2 fun j => ev_around 1 (sh z (t j)).1] with D a a' u
  --> D : Dom;  a : Around (bonds D.S) (n + 1) 0;  a' : Around (bonds D.S) (n + 1) z
  --> u : ∀ (i : κ), Around (bonds D.S) 1 (sh z (t i)).1
  set B := bb (n + 1); let B' := B.image (sh z)
  have d : Disjoint B B' := disjoint_right.2 (forall_mem_image.2 d)
  have b : Around B (n + 1) 0 := fun _ => by simp [B]
  have b' : Around B' (n + 1) z := fun _ => mem_image_of_mem _
  have k (c e) (m : e ∈ B) : dr2 B B' c e = dr B c e := by rw [dr2, if_pos m]
  have k' (c e) (m : e ∈ B') : dr2 B B' c e = dr B' c e := by rw [dr2, if_neg (disjoint_right.1 d m)]
  have r := drift_dr2 B B'
  --> r : Drift (B ∪ B') (dr2 B B')
  replace L := L _ _ _ _ a b k; replace L' := L' _ _ _ _ a' b' k'
  --> L : ∀ (i : ι), sh 0 (s i) ∈ bonds D.S ∧ ∀ (j : ι), (∀ (c : Bond → ℂ), Pos1 c → ‖Res B c (sh 0 (s i)) (sh 0 (s j))‖ ≤ 2) ∧ Lya (dr (bonds D.S)) (dr2 B B') ε fun c c' => ‖Res (bonds D.S) c (sh 0 (s i)) (sh 0 (s j)) - Res B c' (sh 0 (s i)) (sh 0 (s j))‖
  --> L' : ∀ (i : κ), sh z (t i) ∈ bonds D.S ∧ ∀ (j : κ), … ∧ Lya (dr (bonds D.S)) (dr2 B B') ε fun c c' => ‖Res (bonds D.S) c (sh z (t i)) (sh z (t j)) - Res B' c' (sh z (t i)) (sh z (t j))‖
  replace A := A _ _ _ _ _ a b k subset_union_left r
  --> A : ∀ᶠ (m : ℕ) in atTop, ‖∫ (x : Ω), cis (lf (fun x => sh 0 (s x)) f x) ∂D.ν - It (dr2 B B') (ch B (fun x => sh 0 (s x)) f) m‖ ≤ δ
  simp only [sh_zero] at L A
  --> L : ∀ (i : ι), s i ∈ bonds D.S ∧ ∀ (j : ι), (∀ (c : Bond → ℂ), Pos1 c → ‖Res B c (s i) (s j)‖ ≤ 2) ∧ Lya (dr (bonds D.S)) (dr2 B B') ε fun c c' => ‖Res (bonds D.S) c (s i) (s j) - Res B c' (s i) (s j)‖
  --> A : ∀ᶠ (m : ℕ) in atTop, ‖∫ (x : Ω), cis (lf (fun x => s x) f x) ∂D.ν - It (dr2 B B') (ch B (fun x => s x) f) m‖ ≤ δ
  obtain ⟨_, H⟩ := bh_ch B s f; obtain ⟨_, H'⟩ := bh_ch B' (sh z <| t ·) g
  --> H : BH B w✝¹ (ch B s f);  H' : BH B' w✝ (ch B' (fun x => sh z (t x)) g)
  have X (i j) : Lya (dr (bonds D.S)) (dr2 B B') ε _ := (((q i).smul (a := 16) (by simp)).le (by linarith)).lya.le
    fun c _ p _ => F i _ c _ p a (u j) (o j)
  --> X : ∀ (i : ι) (j : κ), Lya (dr (bonds D.S)) (dr2 B B') ε fun c x => ‖Res (bonds D.S) c (sh z (t j)) (s i)‖
  have := N D (Sum.elim s (sh z <| t ·)) _ _ _ _ (fun c => Sum.elim (fun i => Sum.elim (Res B c (s i) <| s ·) 0)
    fun i => Sum.elim 0 (Res B' c (sh z (t i)) <| sh z <| t ·)) (Sum.rec (L · |>.1) (L' · |>.1))
    ((H.mono subset_union_left).mul (H'.mono subset_union_right)) r (by simp [ch, qf, mul_add, Complex.exp_add]) (by
      rintro (i | i) (j | j)
      --> i j : ι  ⊢ (long)
      exacts [(L i).2 j, ⟨by simp, (X i j).le fun c _ p _ => by simp [p.pos.symm (s i)]⟩, by simpa using X j i, (L' i).2 j])
  --> this : ∀ᶠ (m : ℕ) in atTop, ‖∫ (x : Ω), cis (lf (Sum.elim s fun x => sh z (t x)) (Sum.elim f g) x) ∂D.ν - It (dr2 B B') (fun c => ch B s f c * ch B' (fun x => sh z (t x)) g c) m‖ ≤ δ
  obtain ⟨m, x, y, w⟩ := (this.and <| A.and <| A' _ _ _ _ _ a' b' k' subset_union_right r).exists
  --> m : ℕ
  --> x : ‖∫ (x : Ω), cis (lf (Sum.elim s fun x => sh z (t x)) (Sum.elim f g) x) ∂D.ν - It (dr2 B B') (fun c => ch B s f c * ch B' (fun x => sh z (t x)) g c) m‖ ≤ δ
  --> y : ‖∫ (x : Ω), cis (lf (fun x => s x) f x) ∂D.ν - It (dr2 B B') (ch B (fun x => s x) f) m‖ ≤ δ
  --> w : ‖∫ (x : Ω), cis (lf (fun x => sh z (t x)) g x) ∂D.ν - It (dr2 B B') (ch B' (fun x => sh z (t x)) g) m‖ ≤ δ
  have o {ι : Type} [Fintype ι] (s : ι → Bond) (f) : ‖∫ x, cis (lf s f x) ∂D.ν‖ ≤ 1 := (i_norm fun _ => (norm_cis _).le).trans (by simp)
  rw [It_mul d H H'] at x
  --> x : ‖… - It (dr2 B B') (ch B s f) m * It (dr2 B B') (ch B' (fun x => sh z (t x)) g) m‖ ≤ δ
  exact (congrArg _ (by ring)).trans_le <| norm_sub_le_of_le (norm_sub_le_of_le x
    (norm_mul_le_of_le y (norm_sub_le_of_le (o (sh z <| t ·) g) w))) (norm_mul_le_of_le (o s f) w)
alias_q cis_mix_q

lemma atom_int_q (D : Dom) (s : ι → Bond) (f g) : ∫ x, atom s f g x ∂D.ν = (∫ x, cis (lf s f x) ∂D.ν) * ∫ σ, sf s g σ ∂γ := by
  have k (G) := integral_prod_mul (μ := D.μ) (ν := γ) (fun φ => cis (lf s f (φ, 0))) G
  --> k : ∀ (G : (Bond → ℝ) → ℂ), ∫ (z : Cfg × (Bond → ℝ)), cis (lf s f (z.1, 0)) * G z.2 ∂D.μ.prod γ = (∫ (x : Cfg), cis (lf s f (x, 0)) ∂D.μ) * ∫ (y : Bond → ℝ), G y ∂γ
  exact (k _).trans (congrArg₂ _ (by simpa using! (k 1).symm) rfl)
alias_q atom_int_q
lemma sf_le_q (s : ι → Bond) (g) : ‖∫ σ, sf s g σ ∂γ‖ ≤ 1 := (i_norm fun _ => (norm_cis _).le).trans (by simp)
alias_q sf_le_q
lemma tend0_q {X E : Type} [NormedAddCommGroup E] {l : Filter X} {u : X → E} (b : ℝ → ℝ) (h : ∀ δ > 0, ∀ᶠ i in l, ‖u i‖ ≤ b δ)
    (c : Continuous b := by fun_prop) (z : b 0 = 0 := by simp) : Tendsto u l (𝓝 0) :=
  NormedAddGroup.tendsto_nhds_zero.2 fun _ e =>
    have ⟨δ, d, k⟩ := ((c.tendsto' 0 0 z).eventually_lt_const e).exists_gt
    (h δ d).mono fun _ h => h.trans_lt k
alias_q tend0_q

/-- The infinite-volume state. -/
noncomputable def ω (F : Ω → 𝕜) : 𝕜 := limUnder big fun D => ∫ x, F x ∂D.ν
lemma Ob.tend_q (h : Ob F) : Tendsto (fun D => ∫ x, F x ∂D.ν) big (𝓝 (ω F)) := by
  suffices k : ∀ f, Ob0 f → ∃ a, Tendsto (fun D => ∫ x, f x ∂D.ν) big (𝓝 a) by
    --> k : ∀ (f : Ω → ℝ), Ob0 f → ∃ a, Tendsto (fun D => ∫ (x : Ω), f x ∂D.ν) big (𝓝 a)
    have c (f h) := (RCLike.continuous_ofReal (K := 𝕜)).continuousAt.tendsto.comp (k f h).choose_spec
    --> c : ∀ (f : Ω → ℝ) (h : Ob0 f), Tendsto (RCLike.ofReal ∘ fun D => ∫ (x : Ω), f x ∂D.ν) big (𝓝 ↑⋯.choose)
    exact tendsto_nhds_limUnder ⟨_, ((c _ h.1).add ((c _ h.2).mul_const _)).congr fun D => integral_re_add_im (h.mom D).int⟩
  refine fun f h => cauchy_map_iff_exists_tendsto.1 <| cauchy_map_iff'.2 <| tendsto_uniformity_iff_dist_tendsto_zero.2 ?_
  --> f : Ω → ℝ;  h : Ob0 f
  --> ⊢ Tendsto (fun x => dist (∫ (x : Ω), f x ∂x.1.ν, ∫ (x : Ω), f x ∂x.2.ν).1 (∫ (x : Ω), f x ∂x.1.ν, ∫ (x : Ω), f x ∂x.2.ν).2) (big ×ˢ big) (𝓝 0)
  refine (tendsto_zero_iff_norm_tendsto_zero.1 <| h.ob.ofReal.dense (Λ := fun F (D : Dom × Dom) => ∫ x, F x ∂D.1.ν - ∫ x, F x ∂D.2.ν)
    (fun _ _ _ _ _ => by ext; ilin; ring) (fun W w => ?_) fun ι _ s f g => tend0 (fun δ => (δ + δ) * 1) fun δ d => ?_).congr fun D => by norm_cast
  --> W : Ω → ℝ;  w : Ob W
  --> ⊢ ∃ C, ∀ᶠ (i : Dom × Dom) in big ×ˢ big, ∀ ε > 0, ∀ (F : Ω → ℂ), Ob F → (∀ (x : Ω), ‖F x‖ ≤ ε * W x) → ‖∫ (x : Ω), F x ∂i.1.ν - ∫ (x : Ω), F x ∂i.2.ν‖ ≤ ε * C
  · obtain ⟨C, c⟩ := w.bd.2
    --> C : ℝ;  c : ∀ᶠ (D : Dom) in big, ∫ (x : Ω), W x ∂D.ν ≤ C
    refine ⟨C + C, (c.prod_mk c).mono fun D c ε e F _ l => ?_⟩
    --> h✝ : Ob F✝;  D : Dom × Dom;  c : ∫ (x : Ω), W x ∂D.1.ν ≤ C ∧ ∫ (x : Ω), W x ∂D.2.ν ≤ C;  ε : ℝ
    --> e : ε > 0;  F : Ω → ℂ;  l : ∀ (x : Ω), ‖F x‖ ≤ ε * W x
    --> ⊢ ‖∫ (x : Ω), F x ∂D.1.ν - ∫ (x : Ω), F x ∂D.2.ν‖ ≤ ε * (C + C)
    refine (norm_sub_le_of_le (i_norm l) (i_norm l)).trans ?_
    --> ⊢ ∫ (x : Ω), ε * W x ∂D.1.ν + ∫ (x : Ω), ε * W x ∂D.2.ν ≤ ε * (C + C)
    ilin; /-> ⊢ ε * ∫ (a : Ω), W a ∂D.1.ν + ε * ∫ (a : Ω), W a ∂D.2.ν ≤ ε * (C + C) -/ grw [c.1, c.2, mul_add]
  --> h : Ob0 f✝;  ι : Type;  x✝ : Fintype ι;  s : ι → Bond;  f g : ι → ℝ;  δ : ℝ;  d : δ > 0
  --> ⊢ ∀ᶠ (i : Dom × Dom) in big ×ˢ big, ‖∫ (x : Ω), atom s f g x ∂i.1.ν - ∫ (x : Ω), atom s f g x ∂i.2.ν‖ ≤ (δ + δ) * 1
  obtain ⟨n, h⟩ := (near1 s f d).exists
  --> n : ℕ
  --> h : ∀ (z : Site) (D : Dom) (B B' : Finset Bond) (r : CV → CV), Around (bonds D.S) (n + 1) z → Around B (n + 1) z → (∀ (c : CV), ∀ e ∈ B, r c e = dr B c e) → B ⊆ B' → Drift B' r → ∀ᶠ (m : ℕ) in atTop, ‖∫ (x : Ω), El.cis (lf (fun x => sh z (s x)) f x) ∂D.ν - It r (ch B (fun x => sh z (s x)) f) m‖ ≤ δ
  have c := (ev_around (n + 1) 0).mono fun D a => h 0 D (bb (n + 1)) _ _ a (fun _ => by simp) (fun _ _ _ => rfl) le_rfl (drift_dr _)
  --> c : ∀ᶠ (x : Dom) in big, ∀ᶠ (m : ℕ) in atTop, ‖∫ (x : Ω), El.cis (lf (fun x => sh 0 (s x)) f x) ∂x.ν - It (dr (bb (n + 1))) (ch (bb (n + 1)) (fun x => sh 0 (s x)) f) m‖ ≤ δ
  filter_upwards [c.prod_mk c] with D h
  --> D : Dom × Dom
  --> h : (∀ᶠ (m : ℕ) in atTop, ‖∫ (x : Ω), El.cis (lf (fun x => sh 0 (s x)) f x) ∂D.1.ν - It (dr (bb (n + 1))) (ch (bb (n + 1)) (fun x => sh 0 (s x)) f) m‖ ≤ δ) ∧ ∀ᶠ (m : ℕ) in atTop, ‖∫ (x : Ω), El.cis (lf (fun x => sh 0 (s x)) f x) ∂D.2.ν - It (dr (bb (n + 1))) (ch (bb (n + 1)) (fun x => sh 0 (s x)) f) m‖ ≤ δ
  --> ⊢ ‖∫ (x : Ω), atom s f g x ∂D.1.ν - ∫ (x : Ω), atom s f g x ∂D.2.ν‖ ≤ (δ + δ) * 1
  obtain ⟨m, a, b⟩ := (h.1.and h.2).exists
  --> m : ℕ
  --> a : ‖∫ (x : Ω), El.cis (lf (fun x => sh 0 (s x)) f x) ∂D.1.ν - It (dr (bb (n + 1))) (ch (bb (n + 1)) (fun x => sh 0 (s x)) f) m‖ ≤ δ
  --> b : ‖∫ (x : Ω), El.cis (lf (fun x => sh 0 (s x)) f x) ∂D.2.ν - It (dr (bb (n + 1))) (ch (bb (n + 1)) (fun x => sh 0 (s x)) f) m‖ ≤ δ
  rw [atom_int, atom_int, ← sub_mul]
  --> ⊢ ‖(∫ (x : Ω), El.cis (lf s f x) ∂D.1.ν - ∫ (x : Ω), El.cis (lf s f x) ∂D.2.ν) * ∫ (σ : Bond → ℝ), sf s g σ ∂γ‖ ≤ (δ + δ) * 1
  exact norm_mul_le_of_le (by simpa using norm_sub_le_of_le a b) (sf_le ..)
alias_q Ob.tend_q

lemma ω_add_q (h : Ob F) (k : Ob G) : ω (fun x => F x + G x) = ω F + ω G := ((h.tend.add k.tend).congr fun D => by ilin).limUnder_eq
alias_q ω_add_q
lemma ω_sub_q (h : Ob F) (k : Ob G) : ω (fun x => F x - G x) = ω F - ω G := ((h.tend.sub k.tend).congr fun D => by ilin).limUnder_eq
alias_q ω_sub_q
lemma ω_neg_q (h : Ob F) : ω (fun x => -F x) = -ω F := (h.tend.neg.congr fun D => by ilin).limUnder_eq
alias_q ω_neg_q
lemma ω_cmul_q (a) (h : Ob F) : ω (fun x => a * F x) = a * ω F := ((h.tend.const_mul a).congr fun D => by ilin).limUnder_eq
alias_q ω_cmul_q
lemma ω_mulc_q (a) (h : Ob F) : ω (fun x => F x * a) = ω F * a := by simpa only [mul_comm] using ω_cmul a h
alias_q ω_mulc_q
lemma ω_div_q (a) (h : Ob F) : ω (fun x => F x / a) = ω F / a := by simpa only [div_eq_mul_inv] using ω_mulc _ h
alias_q ω_div_q
lemma ω_const_q (a : 𝕜) : ω (fun _ => a) = a := Tendsto.limUnder_eq (by simp)
alias_q ω_const_q
attribute [simp] ω_const
lemma ω_sum_q {ι : Type} {s : Finset ι} {F : ι → Ω → 𝕜} (h : ∀ i, Ob (F i)) : ω (fun x => ∑ i ∈ s, F i x) = ∑ i ∈ s, ω (F i) :=
  ((tendsto_finset_sum s fun i _ => (h i).tend).congr fun D => by ilin).limUnder_eq
alias_q ω_sum_q
lemma ω_ofReal_q (h : Ob f) : ω (fun x => (f x : ℂ)) = (ω f : ℝ) := (h.tend.ofReal.congr fun D => integral_complex_ofReal.symm).limUnder_eq
alias_q ω_ofReal_q
lemma ω_conj_q (h : Ob F) : ω (fun x => conj (F x)) = conj (ω F) := (h.tend.star.congr fun _ => integral_conj.symm).limUnder_eq
alias_q ω_conj_q
lemma ω_re_q (h : Ob F) : ω (fun x => RCLike.re (F x)) = RCLike.re (ω F) :=
  (((RCLike.continuous_re.tendsto _).comp h.tend).congr fun D => (integral_re (h.mom D).int).symm).limUnder_eq
alias_q ω_re_q
lemma ω_le_q (l : ∀ x, f x ≤ g x) (h : Ob f := by fun_prop) (k : Ob g := by fun_prop) : ω f ≤ ω g :=
  le_of_tendsto_of_tendsto' h.tend k.tend fun _ => i_le l
alias_q ω_le_q
lemma ω_nn_q (l : ∀ x, 0 ≤ f x := by intro; positivity) (h : Ob f := by fun_prop) : 0 ≤ ω f := by simpa using ω_le l
alias_q ω_nn_q
lemma ω_norm_q (l : ∀ x, ‖F x‖ ≤ g x) (h : Ob F := by fun_prop) (k : Ob g := by fun_prop) : ‖ω F‖ ≤ ω g :=
  le_of_tendsto_of_tendsto' h.tend.norm k.tend fun _ => i_norm l
alias_q ω_norm_q
lemma ω_congr_q (l : ∀ x, F x = G x) : ω F = ω G := congrArg _ (funext l)
alias_q ω_congr_q
macro "wlin" l:(Lean.Parser.Tactic.location)? : tactic => `(tactic| simp (disch := (intros; fun_prop)) only
  [ω_add, ω_sub, ω_sum, ω_cmul, ω_mulc, ω_div, ω_neg, ω_const, ω_ofReal, ω_conj] $[$l]?)
end
end El

end
end

section

noncomputable section
namespace El
open MeasureTheory ProbabilityTheory Filter Topology Finset
open scoped ENNReal ComplexConjugate
set_option autoImplicit false
section
variable {𝕜 : Type} [RCLike 𝕜] {F G : Ω → 𝕜} {f : Ω → ℝ} {g g' : Ω → Ω}
noncomputable def τ (z : Site) (x : Ω) : Ω := (fun p => x.1 (z + p), fun e => x.2 (sh z e))
noncomputable def rb (d : Bool) (e : Bond) : Bond := (rf d (if !d && e.2 then e.1 else e.1 + dir e.2), xor d e.2)
noncomputable def θ (d : Bool) (x : Ω) : Ω := (fun p => x.1 (rf d p), fun e => x.2 (rb d e))
lemma rb_rb_q (d e) : rb d (rb d e) = e := by rcases e with ⟨z, _ | _⟩ <;> cases d <;> simp [rb, rf, dir]
alias_q rb_rb_q
attribute [simp] rb_rb
lemma θ_θ_q (d x) : θ d (θ d x) = x := by simp [θ]
alias_q θ_θ_q
attribute [simp] θ_θ
lemma τ_zero_q (x) : τ 0 x = x := by simp [τ]
alias_q τ_zero_q
attribute [simp] τ_zero
lemma τ_τ_q (z w x) : τ z (τ w x) = τ (w + z) x := by simp [τ, sh, add_assoc]
alias_q τ_τ_q
attribute [simp] τ_τ
lemma τ_θ_q (z d x) : τ z (θ d x) = θ d (τ (rf d z) x) := by
  refine Prod.ext (funext fun p => congrArg x.1 ?_) (funext fun ⟨p, c⟩ => congrArg x.2 ?_)
  --> p : Site  ⊢ rf d (z + p) = rf d z + rf d p
  · cases d <;> simp [rf, add_comm]
  --> x✝ : Bond;  p : Site;  c : Bool  ⊢ rb d (sh z (p, c)) = sh (rf d z) (rb d (p, c))
  · cases c <;> cases d <;> simp [rb, rf, sh] <;> omega
alias_q τ_θ_q
lemma η_τ_q (e z x) : η e (τ z x) = η (z + e.1, e.2) x := by simp [η, τ, gr, add_assoc]
alias_q η_τ_q
attribute [simp] η_τ
lemma cc_τ_q (e z x) : cc e (τ z x) = cc (z + e.1, e.2) x := by rw [cc, η_τ]; /-> ⊢ 1 + ↑(η (z + e.1, e.2) x) ^ 2 + ↑(sg e (τ z x)) * Complex.I = cc (z + e.1, e.2) x -/ rfl
alias_q cc_τ_q
attribute [simp] cc_τ
lemma η_θ_q (e d x) : η e (θ d x) = (if !d && e.2 then 1 else -1) * η (rb d e) x := by
  rcases e with ⟨z, _ | _⟩ <;> cases d <;> simp [η, θ, gr, rb, rf, dir]
alias_q η_θ_q
lemma cc_θ_q (e d x) : cc e (θ d x) = cc (rb d e) x := by rw [cc, η_θ]; /-> ⊢ 1 + ↑((if (!d && e.2) = true then 1 else -1) * η (rb d e) x) ^ 2 + ↑(sg e (θ d x)) * Complex.I = cc (rb d e) x -/ split_ifs <;> simp [cc, sg, θ]
alias_q cc_θ_q

lemma Ob.unif_q (h : Ob F) {U} (u : U ∈ 𝓝 (ω F)) : ∀ᶠ n in atTop, ∀ (D : Dom) a π, π.Injective → Ob (F <| act a 1 π ·) →
    (∀ p ∈ bx n, a.g p ∈ D.S) → ∫ x, F (act a 1 π x) ∂D.ν ∈ U := by
  filter_upwards [of_big (h.inv.and (h.tend u))] with n k D a π i o m
  --> n : ℕ
  --> k : ∀ (D : Dom), bx n ⊆ D.S → (∀ (σ : Bond → ℝ), Inv D.S fun x => F (x, σ)) ∧ ∫ (x : Ω), F x ∂D.ν ∈ U
  --> D : Dom;  a : Aut;  π : Bond → Bond;  i : Function.Injective π;  o : Ob fun x => F (act a 1 π x)
  --> m : ∀ p ∈ bx n, a.g p ∈ D.S
  obtain ⟨D', e, j⟩ := a.dom (E := 𝕜) (one_pow 2) i D (m 0 (bxD n).zero)
  --> D' : Dom;  e : ∀ (p : Site), p ∈ D'.S ↔ a.g p ∈ D.S
  --> j : ∀ (F : Ω → 𝕜), StronglyMeasurable F → Mom D'.ν F → (Mom D.ν fun x => F (act a 1 π x)) → (∀ (σ : Bond → ℝ), Inv D'.S fun x => F (x, σ)) → ∫ (x : Ω), F (act a 1 π x) ∂D.ν = ∫ (x : Ω), F x ∂D'.ν
  have k := k D' fun p h => (e p).2 (m p h)
  --> k : (∀ (σ : Bond → ℝ), Inv D'.S fun x => F (x, σ)) ∧ ∫ (x : Ω), F x ∂D'.ν ∈ U
  rw [j F h.cont.stronglyMeasurable (h.mom _) (o.mom _) k.1]; /-> ⊢ ∫ (x : Ω), F x ∂D'.ν ∈ U -/ exact k.2
alias_q Ob.unif_q

@[fun_prop] noncomputable def Sy (g : Ω → Ω) : Prop := ∀ f, Ob0 f → Ob0 (f <| g ·) ∧ ω (f <| g ·) = ω f
lemma Sy.of_q (a π) (i : π.Injective) (e : g = act a 1 π) (h : ∀ e, Ob (η e <| g ·)) : Sy g := fun f o => by
  --> ⊢ (Ob0 fun x => f (g x)) ∧ (ω fun x => f (g x)) = ω f
  subst e
  --> h : ∀ (e : Bond), Ob fun x => η e (act a 1 π x)
  --> ⊢ (Ob0 fun x => f (act a 1 π x)) ∧ (ω fun x => f (act a 1 π x)) = ω f
  have p : Ob0 (f <| act a 1 π ·) := o.rec (h · |>.1) (.sg <| π ·) (fun _ _ => .add) (fun _ _ => .mul) fun g C _ c l h => h.un g C c l
  refine ⟨p, Tendsto.limUnder_eq fun U u => ?_⟩
  --> U : Set ℝ;  u : U ∈ 𝓝 (ω f)
  --> ⊢ U ∈ Filter.map (fun D => ∫ (x : Ω), (fun x => f (act a 1 π x)) x ∂D.ν) big
  obtain ⟨n, k⟩ := (o.ob.unif u).exists
  --> n : ℕ
  --> k : ∀ (D : Dom) (a : Aut) (π : Bond → Bond), Function.Injective π → (Ob fun x => f (act a 1 π x)) → (∀ p ∈ bx n, a.g p ∈ D.S) → ∫ (x : Ω), f (act a 1 π x) ∂D.ν ∈ U
  exact ((eventually_all_finset _).2 fun _ _ => ev_mem _).mono (k · a π i p.ob)
alias_q Sy.of_q
lemma τ_eq_q (z) : τ z = act (.tr z) 1 (sh z) := funext fun x => by simp [τ, act, Aut.tr]
alias_q τ_eq_q
lemma sy_τ_q (z) : Sy (τ z) := .of _ _ (sh_inj z) (τ_eq z) (by simp [ob_η])
alias_q sy_τ_q
attribute [fun_prop] sy_τ
lemma sy_θ_q (d) : Sy (θ d) := .of (.rf d) _ (Function.Involutive.injective (rb_rb d))
  (funext fun x => by simp [θ, act, Aut.rf]) fun e => by simp only [η_θ]; /-> ⊢ Ob fun x => (if (!d && e.2) = true then 1 else -1) * η (rb d e) x -/ fun_prop
alias_q sy_θ_q
attribute [fun_prop] sy_θ
lemma Sy.comp_q (h : Sy g) (k : Sy g') : Sy fun x => g (g' x) := fun f o => (k _ (h f o).1).imp_right (·.trans (h f o).2)
alias_q Sy.comp_q
attribute [fun_prop] Sy.comp
lemma Ob.sy_q (h : Ob F) (k : Sy g) : Ob fun x => F (g x) := ⟨(k _ h.1).1, (k _ h.2).1⟩
alias_q Ob.sy_q
attribute [fun_prop] Ob.sy
lemma ob_cc_q (e) : Ob (cc e) := by unfold cc; /-> ⊢ Ob fun x => 1 + ↑(η e x) ^ 2 + ↑(sg e x) * Complex.I -/ fun_prop
alias_q ob_cc_q
attribute [fun_prop] ob_cc
lemma Sy.ω_q (k : Sy g) (F : Ω → 𝕜) (h : Ob F := by fun_prop) : ω (fun x => F (g x)) = ω F := by
  have c {F : Ω → 𝕜} (h : Ob F) (L : 𝕜 →L[ℝ] ℝ) : El.ω (L <| F ·) = L (El.ω F) :=
    (((L.continuous.tendsto _).comp h.tend).congr fun D => (L.integral_comp_comm (h.mom D).int).symm).limUnder_eq
  have c (L o) := (c (h.sy k) L).symm.trans ((k (L <| F ·) o).2.trans (c h L))
  --> c : ∀ (L : 𝕜 →L[ℝ] ℝ), (Ob0 fun x => L (F x)) → L (ω fun x => F (g x)) = L (ω F)
  exact RCLike.ext (c RCLike.reCLM h.1) (c RCLike.imCLM h.2)
alias_q Sy.ω_q

noncomputable def Mix (F G : Ω → ℂ) : Prop := Tendsto (fun z => ω (fun x => F x * G (τ z x)) - ω F * ω G) cofinite (𝓝 0)
lemma Ob.mix_q {F G : Ω → ℂ} (h : Ob F) (k : Ob G) : Mix F G := by
  have A {F G : Ω → ℂ} (h : Ob F) (k : Ob G) (c : ∀ (ι : Type) [Fintype ι] (s : ι → Bond) f g, Mix G (atom s f g)) : Mix F G := by
    refine h.dense (Λ := fun F z => ω (fun x => F x * G (τ z x)) - ω F * ω G) (fun _ _ _ _ _ => ?_) (fun W _ => ?_)
      fun ι _ s f g => ((c ι s f g).comp neg_injective.tendsto_cofinite).congr fun z => congrArg₂ _ ?_ (mul_comm ..)
    --> x✝² : ℂ;  x✝¹ : Ob x✝⁴;  x✝ : Ob x✝³
    --> ⊢ (fun z => (ω fun x => (fun x => x✝² * x✝⁴ x + x✝³ x) x * G (τ z x)) - (ω fun x => x✝² * x✝⁴ x + x✝³ x) * ω G) = fun i => x✝² * ((ω fun x => x✝⁴ x * G (τ i x)) - ω x✝⁴ * ω G) + ((ω fun x => x✝³ x * G (τ i x)) - ω x✝³ * ω G)
    · ext; simp only [add_mul, mul_assoc]; wlin; /-> x✝² : Ob x✝⁵;  x✝ : Site  ⊢ ((x✝³ * ω fun x => x✝⁵ x * G (τ x✝ x)) + ω fun x => x✝⁴ x * G (τ x✝ x)) - (x✝³ * ω x✝⁵ + ω x✝⁴) * ω G = x✝³ * ((ω fun x => x✝⁵ x * G (τ x✝ x)) - ω x✝⁵ * ω G) + ((ω fun x => x✝⁴ x * G (τ x✝ x)) - ω x✝⁴ * ω G) -/ ring
    --> W : Ω → ℝ;  x✝ : Ob W
    --> ⊢ ∃ C, ∀ᶠ (i : Site) in cofinite, ∀ ε > 0, ∀ (F : Ω → ℂ), Ob F → (∀ (x : Ω), ‖F x‖ ≤ ε * W x) → ‖(ω fun x => F x * G (τ i x)) - ω F * ω G‖ ≤ ε * C
    · refine ⟨ω (W · ^ 2) + ω (‖G ·‖ ^ 2) + ω W * ‖ω G‖, .of_forall fun z ε e F _ l => ?_⟩
      --> h✝ : Ob F✝¹;  h : Ob F✝;  z : Site;  ε : ℝ;  e : ε > 0;  l : ∀ (x : Ω), ‖F x‖ ≤ ε * W x
      --> ⊢ ‖(ω fun x => F x * G (τ z x)) - ω F * ω G‖ ≤ ε * (((ω fun x => W x ^ 2) + ω fun x => ‖G x‖ ^ 2) + ω W * ‖ω G‖)
      refine (norm_sub_le_of_le (ω_norm (g := fun x => ε * (W x ^ 2 + ‖G (τ z x)‖ ^ 2)) fun x => ?_)
        (norm_mul_le_of_le (ω_norm l) le_rfl)).trans_eq ?_
      --> x : Ω  ⊢ ‖F x * G (τ z x)‖ ≤ ε * (W x ^ 2 + ‖G (τ z x)‖ ^ 2)
      · grw [norm_mul, l, mul_assoc, amgm one_pos (W x)]; /-> ⊢ ε * (1 * W x ^ 2 + ‖G (τ z x)‖ ^ 2 / 1) ≤ ε * (W x ^ 2 + ‖G (τ z x)‖ ^ 2) -/ simp
      --> ⊢ (ω fun x => ε * (W x ^ 2 + ‖G (τ z x)‖ ^ 2)) + (ω fun x => ε * W x) * ‖ω G‖ = …
      · wlin; rw [(sy_τ z).ω (‖G ·‖ ^ 2)]; /-> ⊢ ε * … + ε * ω W * ‖ω G‖ = ε * (((ω fun x => W x ^ 2) + ω fun x => ‖G x‖ ^ 2) + ω W * ‖ω G‖) -/ ring
    --> ι : Type;  x✝ : Fintype ι;  s : ι → Bond;  f g : ι → ℝ;  z : Site
    --> ⊢ (ω fun x => G x * atom s f g (τ (-z) x)) = ω fun x => atom s f g x * G (τ z x)
    · exact ((sy_τ z).ω _).symm.trans (by simp [mul_comm])
  refine A h k fun κ _ t u v => A k (ob_atom ..) fun ι _ s f g => ?_
  --> κ : Type;  x✝¹ : Fintype κ;  t : κ → Bond;  u v : κ → ℝ;  ι : Type;  x✝ : Fintype ι;  s : ι → Bond
  --> f g : ι → ℝ  ⊢ Mix (atom t u v) (atom s f g)
  refine tend0 (fun δ => (δ + δ * (1 + δ) + 1 * δ) * (1 * 1)) fun δ d => ?_
  --> δ : ℝ;  d : δ > 0
  --> ⊢ ∀ᶠ (i : Site) in cofinite, ‖(ω fun x => atom t u v x * atom s f g (τ i x)) - ω (atom t u v) * ω (atom s f g)‖ ≤ (δ + δ * (1 + δ) + 1 * δ) * (1 * 1)
  filter_upwards [cis_mix t s u f d, eventually_all.2 fun i => (Function.Injective.tendsto_cofinite (f := (sh · (s i)))
    fun _ _ => by simp [sh]).eventually (eventually_cofinite_notMem (image t univ))] with z h d
  --> z : Site
  --> h : ∀ᶠ (D : Dom) in big, ‖∫ (x : Ω), El.cis (lf (Sum.elim t fun x => sh z (s x)) (Sum.elim u f) x) ∂D.ν - (∫ (x : Ω), El.cis (lf t u x) ∂D.ν) * ∫ (x : Ω), El.cis (lf (fun x => sh z (s x)) f x) ∂D.ν‖ ≤ δ + δ * (1 + δ) + 1 * δ
  --> d : ∀ (i : ι), sh z (s i) ∉ image t univ
  --> ⊢ ‖(ω fun x => atom t u v x * atom s f g (τ z x)) - ω (atom t u v) * ω (atom s f g)‖ ≤ (δ + δ * (1 + δ) + 1 * δ) * (1 * 1)
  rw [← (sy_τ z).ω (atom s f g)]
  --> ⊢ ‖… - ω (atom t u v) * ω fun x => atom s f g (τ z x)‖ ≤ (δ + δ * (1 + δ) + 1 * δ) * (1 * 1)
  refine le_of_tendsto ((Ob.tend (by fun_prop)).sub ((Ob.tend (by fun_prop)).mul (Ob.tend (by fun_prop)))).norm (h.mono fun D h => ?_)
  --> D : Dom
  --> h : ‖∫ (x : Ω), El.cis (lf (Sum.elim t fun x => sh z (s x)) (Sum.elim u f) x) ∂D.ν - (∫ (x : Ω), El.cis (lf t u x) ∂D.ν) * ∫ (x : Ω), El.cis (lf (fun x => sh z (s x)) f x) ∂D.ν‖ ≤ δ + δ * (1 + δ) + 1 * δ
  --> ⊢ ‖∫ (x : Ω), atom t u v x * atom s f g (τ z x) ∂D.ν - (∫ (x : Ω), atom t u v x ∂D.ν) * ∫ (x : Ω), atom s f g (τ z x) ∂D.ν‖ ≤ (δ + δ * (1 + δ) + 1 * δ) * (1 * 1)
  have a (x) : atom s f g (τ z x) = atom (sh z <| s ·) f g x := by simp only [atom, lf, η_τ]; /-> ⊢ El.cis (∑ x_1, f x_1 * η (z + (s x_1).1, (s x_1).2) x) * sf s g (τ z x).2 = El.cis (∑ x_1, f x_1 * η (sh z (s x_1)) x) * sf (fun x => sh z (s x)) g x.2 -/ rfl
  have b (σ) : sf (Sum.elim t (sh z <| s ·)) (Sum.elim v g) σ = sf t v σ * sf (sh z <| s ·) g σ := by simp [sf, cis_add]
  have c (x) : atom t u v x * atom (sh z <| s ·) f g x = atom (Sum.elim t (sh z <| s ·)) (Sum.elim u f) (Sum.elim v g) x := by
    simp only [atom, b, lf_elim, cis_add]; /-> ⊢ El.cis (lf t u x) * sf t v x.2 * (El.cis (lf (fun x => sh z (s x)) f x) * sf (fun x => sh z (s x)) g x.2) = El.cis (lf t u x) * El.cis (lf (fun x => sh z (s x)) f x) * (sf t v x.2 * sf (fun x => sh z (s x)) g x.2) -/ ring
  simp only [a, c, atom_int, b]
  --> ⊢ ‖(∫ (x : Ω), El.cis (lf (Sum.elim t fun x => sh z (s x)) (Sum.elim u f) x) ∂D.ν) * ∫ (σ : Bond → ℝ), sf t v σ * sf (fun x => sh z (s x)) g σ ∂γ - ((∫ (x : Ω), El.cis (lf t u x) ∂D.ν) * ∫ (σ : Bond → ℝ), sf t v σ ∂γ) * ((∫ (x : Ω), El.cis (lf (fun x => sh z (s x)) f x) ∂D.ν) * ∫ (σ : Bond → ℝ), sf (fun x => sh z (s x)) g σ ∂γ)‖ ≤ (δ + δ * (1 + δ) + 1 * δ) * (1 * 1)
  rw [γ_indep (B := image t univ) (B' := image (sh z <| s ·) univ) (disjoint_right.2 (forall_mem_image.2 fun i _ => d i)),
    mul_mul_mul_comm, ← sub_mul]
  --> ⊢ ‖(∫ (x : Ω), … ∂D.ν - (∫ (x : Ω), El.cis (lf t u x) ∂D.ν) * ∫ (x : Ω), … ∂D.ν) * ((∫ (n : Bond → ℝ), sf t v n ∂γ) * ∫ (n : Bond → ℝ), sf (fun x => sh z (s x)) g n ∂γ)‖ ≤ (δ + δ * (1 + δ) + 1 * δ) * (1 * 1)
  · exact norm_mul_le_of_le h (norm_mul_le_of_le (sf_le ..) (sf_le ..))
  --> ⊢ Continuous (sf t v)
  iterate 2 unfold sf; fun_prop
  --> ⊢ ∀ (x y : Bond → ℝ), (∀ e ∈ image t univ, x e = y e) → sf t v x = sf t v y
  all_goals simp +contextual [sf, -Prod.forall]
alias_q Ob.mix_q

noncomputable def Half (d : Bool) (f : Ω → ℝ) : Prop := ∀ x y, (∀ p, 0 ≤ lev d p → x.1 p = y.1 p) → f x = f y
lemma Half.rp_q {d} (u : Half d f) (o : Ob f) : 0 ≤ ω fun x => f x * f (θ d x) := by
  have p := o.mul (o.sy (sy_θ d))
  --> p : Ob fun x => f x * f (θ d x)
  refine ge_of_tendsto' (p.tend.comp bxD_big) fun n => ?_
  --> n : ℕ  ⊢ 0 ≤ ((fun D => ∫ (x : Ω), f x * f (θ d x) ∂D.ν) ∘ bxD) n
  have e (φ σ) : f (φ, σ) * f (θ d (φ, σ)) = f (φ, 0) * f ((φ <| rf d ·), 0) := congrArg₂ _ (u _ _ fun _ _ => rfl) (u _ _ fun _ _ => rfl)
  have i := (p.mom (bxD n)).int
  --> i : Integrable (fun x => f x * f (θ d x)) (bxD n).ν
  refine le_of_le_of_eq ?_ (integral_prod _ i).symm
  --> ⊢ 0 ≤ ∫ (x : Cfg), ∫ (y : Bond → ℝ), f (x, y) * f (θ d (x, y)) ∂γ ∂(bxD n).μ
  have i := i.integral_prod_left
  --> i : Integrable (fun x => ∫ (y : Bond → ℝ), f (x, y) * f (θ d (x, y)) ∂γ) (bxD n).μ
  simp only [e, i_const] at i ⊢
  --> i : Integrable (fun x => f (x, 0) * f (fun x_1 => x (rf d x_1), 0)) (bxD n).μ
  --> ⊢ 0 ≤ ∫ (x : Cfg), f (x, 0) * f (fun x_1 => x (rf d x_1), 0) ∂(bxD n).μ
  rw [Dom.int_eq]
  --> ⊢ 0 ≤ (Zf (bxD n).S)⁻¹ • ∫ (φ : Site → ℝ), Real.exp (-Ham (bxD n).S φ) • (f (φ, 0) * f (fun x => φ (rf d x), 0)) ∂leb ((bxD n).S.erase 0)
  refine mul_nonneg (inv_pos.2 (bxD n).Z_pos).le (le_of_le_of_eq (integral_nonneg fun _ => mul_self_nonneg _)
    (rp_split (d := d) (F := (f ⟨·, 0⟩)) (A := bx n) (B := bx n) (T := {p ∈ (bx n).erase 0 | lev d p = 0}) (fun _ _ => u (_, 0) (_, 0)) (fun p _ => ?_)
      (by simp [bxD]) ((integrable_tilted_iff (bxD n).int _).1 i)).2.symm)
  --> p : Site;  x✝ : 0 ≤ lev d p  ⊢ (p ∈ bx n ↔ p ∈ (bxD n).S) ∧ (p ∈ bx n ↔ rf d p ∈ (bxD n).S)
  cases d <;> simp [bxD, mem_bx, rf, and_comm]
alias_q Half.rp_q

lemma ω_cs_q {A B : Ω → ℝ} (l : ∀ x, f x ^ 2 ≤ A x * B x) (a : ∀ x, 0 ≤ A x := by intro; positivity) (b : ∀ x, 0 ≤ B x := by intro; positivity)
    (_ : Ob f := by fun_prop) (_ : Ob A := by fun_prop) (_ : Ob B := by fun_prop) : ω f ^ 2 ≤ ω A * ω B := by
  have := discrim_le_zero (a := ω A) (b := ω f * 2) (c := ω B) fun t => by
    --> t : ℝ  ⊢ 0 ≤ ω A * (t * t) + ω f * 2 * t + ω B
    refine (ω_nn (f := fun x => A x * (t * t) + f x * 2 * t + B x) fun x => ?_).trans_eq (by wlin)
    --> x : Ω  ⊢ 0 ≤ A x * (t * t) + f x * 2 * t + B x
    have := abs_le_of_sq_le_sq' (a := f x * 2 * t) (b := A x * t ^ 2 + B x)
      (by nlinarith [l x, sq_nonneg t, sq_nonneg (A x * t ^ 2 - B x)]) (by nlinarith [a x, b x])
    --> this : -(A x * t ^ 2 + B x) ≤ f x * 2 * t ∧ f x * 2 * t ≤ A x * t ^ 2 + B x
    linarith
  --> this : discrim (ω A) (ω f * 2) (ω B) ≤ 0
  rw [discrim] at this; /-> this : (ω f * 2) ^ 2 - 4 * ω A * ω B ≤ 0 -/ linarith
alias_q ω_cs_q

noncomputable def ξ (s : Bool) (z : Site) : ℝ := if s ∧ (z.1 + z.2) % 2 = 1 then -1 else 1
noncomputable def pm (s : Bool) : ℝ := if s then -1 else 1
variable (s : Bool)
lemma ξ_add_q (z w) : ξ s (z + w) = ξ s z * ξ s w := by simp only [ξ, Prod.fst_add, Prod.snd_add]; /-> ⊢ (if s = true ∧ (z.1 + w.1 + (z.2 + w.2)) % 2 = 1 then -1 else 1) = (if s = true ∧ (z.1 + z.2) % 2 = 1 then -1 else 1) * if s = true ∧ (w.1 + w.2) % 2 = 1 then -1 else 1 -/ grind
alias_q ξ_add_q
attribute [simp] ξ_add
lemma ξ_neg_q (z) : ξ s (-z) = ξ s z := by simp only [ξ, Prod.fst_neg, Prod.snd_neg]; /-> ⊢ (if s = true ∧ (-z.1 + -z.2) % 2 = 1 then -1 else 1) = if s = true ∧ (z.1 + z.2) % 2 = 1 then -1 else 1 -/ grind
alias_q ξ_neg_q
attribute [simp] ξ_neg
lemma ξ_zero_q : ξ s 0 = 1 := by simp [ξ]
alias_q ξ_zero_q
attribute [simp] ξ_zero
lemma ξ_dir_q (d) : ξ s (dir d) = pm s := by cases d <;> simp [ξ, dir, pm]
alias_q ξ_dir_q
attribute [simp] ξ_dir
lemma ξ_abs_q (z) : |ξ s z| = 1 := by simp [ξ, apply_ite abs]
alias_q ξ_abs_q
attribute [simp] ξ_abs
lemma pm_abs_q : |pm s| = 1 := by simp [pm, apply_ite abs]
alias_q pm_abs_q
attribute [simp] pm_abs
noncomputable def Tw (f : Ω → ℂ) (x : Ω) (z : Site) : ℂ := ξ s z * f (τ z x)
noncomputable def vf (u : Bool → Ω → ℂ) (x : Ω) (e : Bond) : ℂ := Tw s (u e.2) x e.1
noncomputable def cu (u : Bool → Ω → ℂ) (x : Ω) : ℂ := curl (vf s u x) 0
noncomputable def di (u : Bool → Ω → ℂ) (x : Ω) : ℂ := dvg (fun e => cc e x * vf s u x e) 0
variable {u : Bool → Ω → ℂ} {h : Ω → ℂ}
lemma ob_Tw_q (z) (o : Ob h) : Ob fun x => Tw s h x z := by unfold Tw; /-> ⊢ Ob fun x => ↑(ξ s z) * h (τ z x) -/ fun_prop
alias_q ob_Tw_q
attribute [fun_prop] ob_Tw
lemma ob_vf_q (e) (o : ∀ d, Ob (u d)) : Ob fun x => vf s u x e := ob_Tw _ _ (o _)
alias_q ob_vf_q
attribute [fun_prop] ob_vf
lemma ob_cu_q (o : ∀ d, Ob (u d)) : Ob (cu s u) := by unfold cu curl; /-> ⊢ Ob fun x => vf s u x (0 + dir true, false) - vf s u x (0, false) - (vf s u x (0 + dir false, true) - vf s u x (0, true)) -/ fun_prop
alias_q ob_cu_q
attribute [fun_prop] ob_cu
lemma ob_di_q (o : ∀ d, Ob (u d)) : Ob (di s u) := by unfold di dvg; /-> ⊢ Ob fun x => ∑ d, ((fun e => cc e x * vf s u x e) (0, d) - (fun e => cc e x * vf s u x e) (0 - dir d, d)) -/ fun_prop
alias_q ob_di_q
attribute [fun_prop] ob_di
lemma norm_Tw_q (x z) : ‖Tw s h x z‖ = ‖h (τ z x)‖ := by simp [Tw]
alias_q norm_Tw_q
attribute [simp] norm_Tw

lemma Ob.cob_q (o : Ob h) (d) {ε : ℝ} (e : 0 < ε) :
    ∃ g, Ob g ∧ ω (fun x => ‖h x + (Tw s g x (dir d) - g x)‖) ≤ ε + ‖(1 + pm s) / 2 * ω h‖ := by
  obtain ⟨u, _, hu⟩ : ∃ u, Ob u ∧ u = (h · - ω h) := ⟨_, by fun_prop, rfl⟩
  have z : ω u = 0 := by rw [hu]; wlin; /-> ⊢ ω h - ω h = 0 -/ simp
  obtain ⟨S, _, hS⟩ : ∃ S : ℕ → Ω → ℂ, (∀ n, Ob (S n)) ∧ S = fun n x => ∑ i ∈ range n, Tw s u x (i • dir d) := ⟨_, fun _ => by fun_prop, rfl⟩
  have st (n x) : S (n + 1) x = pm s * S n (τ (dir d) x) + u x := by
    simp [hS, sum_range_succ', Tw, succ_nsmul', mul_sum, mul_assoc, -nsmul_eq_mul]
  let c (i : ℕ) := ‖ω fun x => conj (u x) * u (τ (i • dir d) x)‖
  have t : Tendsto c atTop (𝓝 0) := by
    simpa [z, Nat.cofinite_eq_atTop, c] using (((‹Ob u›).star.mix ‹Ob u›).comp
      (Function.Injective.tendsto_cofinite (f := fun i : ℕ => i • dir d) fun _ _ => by cases d <;> simp [dir])).norm
  have b (n) : ω (‖S n ·‖ ^ 2) ≤ 2 * n * ∑ i ∈ range n, c i := by
    induction n with
    --> ⊢ (ω fun x => ‖S 0 x‖ ^ 2) ≤ 2 * ↑0 * ∑ i ∈ range 0, c i
    | zero => simp [hS]
    | succ n ih =>
      --> ih : (ω fun x => ‖S n x‖ ^ 2) ≤ 2 * ↑n * ∑ i ∈ range n, c i
      --> ⊢ (ω fun x => ‖S (n + 1) x‖ ^ 2) ≤ 2 * ↑(n + 1) * ∑ i ∈ range (n + 1), c i
      refine (ω_le (g := fun x => ‖S n (τ (dir d) x)‖ ^ 2 + 2 * RCLike.re (conj (u x) * S (n + 1) x)) fun x => ?_).trans ?_
      --> x : Ω
      --> ⊢ ‖S (n + 1) x‖ ^ 2 ≤ ‖S n (τ (dir d) x)‖ ^ 2 + 2 * RCLike.re ((starRingEnd ℂ) (u x) * S (n + 1) x)
      · cases s <;> simp [st, Complex.sq_norm, Complex.normSq_apply, pm] <;> linarith [sq_nonneg (u x).re, sq_nonneg (u x).im]
      --> ⊢ (ω fun x => ‖S n (τ (dir d) x)‖ ^ 2 + 2 * RCLike.re ((starRingEnd ℂ) (u x) * S (n + 1) x)) ≤ …
      wlin; grw [(sy_τ _).ω (‖S n ·‖ ^ 2), ih, ω_re (by fun_prop), RCLike.re_le_norm]
      --> ⊢ 2 * ↑n * ∑ i ∈ range n, c i + 2 * ‖ω fun x => (starRingEnd ℂ) (u x) * S (n + 1) x‖ ≤ …
      simp only [hS, mul_sum _ _ (conj _), Tw, mul_left_comm (conj _)]; wlin
      --> ⊢ 2 * ↑n * ∑ i ∈ range n, c i + 2 * ‖∑ x ∈ range (n + 1), ↑(ξ s (x • dir d)) * ω fun x_1 => (starRingEnd ℂ) (u x_1) * u (τ (x • dir d) x_1)‖ ≤ …
      grw [norm_sum_le_of_le (n := c) _ (by simp [c]), sum_range_succ]
      --> ⊢ 2 * ↑n * ∑ i ∈ range n, c i + 2 * (∑ x ∈ range n, c x + c n) ≤ 2 * ↑(n + 1) * (∑ x ∈ range n, c x + c n)
      push_cast; /-> ⊢ 2 * ↑n * ∑ i ∈ range n, c i + 2 * (∑ i ∈ range n, c i + c n) ≤ 2 * (↑n + 1) * (∑ i ∈ range n, c i + c n) -/ linarith [show 0 ≤ n * c n by positivity]
  obtain ⟨n, l, n0⟩ := ((t.cesaro.eventually_le_const (half_pos (pow_pos e 2))).and (eventually_gt_atTop 0)).exists
  --> n : ℕ;  l : (↑n)⁻¹ * ∑ i ∈ range n, c i ≤ ε ^ 2 / 2;  n0 : 0 < n
  refine ⟨fun x => (∑ k ∈ range n, S k x) / n + (1 - pm s) / 4 * ω h, by fun_prop,
    (ω_le (g := fun x => ‖S n x / n‖ + ‖(1 + pm s) / 2 * ω h‖) fun x => (congrArg _ ?_).trans_le (norm_add_le ..)).trans ?_⟩
  --> x : Ω
  --> ⊢ h x + (Tw s (fun x => (∑ k ∈ range n, S k x) / ↑n + (1 - ↑(pm s)) / 4 * ω h) x (dir d) - (fun x => (∑ k ∈ range n, S k x) / ↑n + (1 - ↑(pm s)) / 4 * ω h) x) = S n x / ↑n + (1 + ↑(pm s)) / 2 * ω h
  · have := sum_range_sub (S · x) n
    --> this : ∑ i ∈ range n, (S (i + 1) x - S i x) = S n x - S 0 x
    simp [st, sum_add_distrib, ← mul_sum, hu, show S 0 x = 0 by simp [hS]] at this
    --> this : ↑(pm s) * ∑ i ∈ range n, S i (τ (dir d) x) + (↑n * h x - ↑n * ω h) - ∑ x_1 ∈ range n, S x_1 x = S n x
    have n0 := n0.ne'
    --> n0 : n ≠ 0
    rw [← this]; /-> ⊢ … = (↑(pm s) * ∑ i ∈ range n, S i (τ (dir d) x) + (↑n * h x - ↑n * ω h) - ∑ x_1 ∈ range n, S x_1 x) / ↑n + (1 + ↑(pm s)) / 2 * ω h -/ cases s <;> simp [Tw, pm] <;> field_simp <;> ring
  --> ⊢ (ω fun x => ‖S n x / ↑n‖ + ‖(1 + ↑(pm s)) / 2 * ω h‖) ≤ ε + ‖(1 + ↑(pm s)) / 2 * ω h‖
  simp only [norm_div]; wlin; gcongr
  --> ⊢ (ω fun x => ‖S n x‖) / ‖↑n‖ ≤ ε
  refine le_of_sq_le_sq ?_ e.le
  --> ⊢ ((ω fun x => ‖S n x‖) / ‖↑n‖) ^ 2 ≤ ε ^ 2
  grw [div_pow, ω_cs (B := fun _ => 1) fun x => (mul_one _).ge, ω_const, b]
  --> ⊢ (2 * ↑n * ∑ i ∈ range n, c i) * 1 / ‖↑n‖ ^ 2 ≤ ε ^ 2
  simp; field_simp at l ⊢; /-> l : (∑ i ∈ range n, c i) * 2 ≤ ↑n * ε ^ 2  ⊢ (∑ i ∈ range n, c i) * 2 ≤ ↑n * ε ^ 2 -/ linarith
alias_q Ob.cob_q

lemma le_sum_q {ι : Type} {s : Finset ι} {f : ι → ℝ} {i} (m : i ∈ s) (n : ∀ i, 0 ≤ f i := by intro; positivity) : f i ≤ ∑ i ∈ s, f i :=
  single_le_sum (fun i _ => n i) m
alias_q le_sum_q
lemma liouville_q {u : ℕ → Bool → Ω → ℂ} (o : ∀ n d, Ob (u n d)) {C : ℝ} (b : ∀ n d, ω (fun x => ‖cc (0, d) x * u n d x‖) ≤ C)
    (t : Tendsto (fun n => ω fun x => ‖cu s (u n) x‖ + ‖di s (u n) x‖) atTop (𝓝 0))
    (c : ∀ ε > 0, ∀ d, ∃ g, Ob g ∧ ∀ᶠ n in atTop, ω (fun x => ‖u n d x + (Tw s g x (dir d) - g x)‖) ≤ 4 * ε) :
    Tendsto (fun n => (∑ d, ω (‖u n d ·‖)) ^ 2) atTop (𝓝 0) := tend0 (· * (2000 * C)) fun ε e => by
  --> ⊢ ∀ᶠ (i : ℕ) in atTop, ‖(∑ d, ω fun x => ‖u i d x‖) ^ 2‖ ≤ ε * (2000 * C)
  choose g _ c using c ε e
  --> g : Bool → Ω → ℂ;  h✝ : ∀ (d : Bool), Ob (g d)
  --> c : ∀ (d : Bool), ∀ᶠ (n : ℕ) in atTop, (ω fun x => ‖u n d x + (Tw s (g d) x (dir d) - g d x)‖) ≤ 4 * ε
  obtain ⟨a, a0, l⟩ := exists_pos_mul_lt e (∑ d, ω (‖g d ·‖ ^ 2))
  --> a : ℝ;  a0 : 0 < a;  l : (∑ d, ω fun x => ‖g d x‖ ^ 2) * a < ε
  obtain ⟨r, r0, hr⟩ := ((eventually_gt_atTop 0).and ((tendsto_natCast_atTop_atTop.atTop_mul_const e).eventually_ge_atTop a⁻¹)).exists
  --> r : ℕ;  r0 : 0 < r;  hr : a⁻¹ ≤ ↑r * ε
  obtain ⟨K, K0, G⟩ := green r
  --> K : ℝ;  K0 : K ≥ 0
  --> G : ∀ (u j : CV) (U δ M : ℝ), (∀ e ∈ bb (r + 1), ‖u e‖ ≤ U ∧ ‖j e‖ ≤ U) → (∀ p ∈ bx r, ‖curl u p‖ ≤ δ ∧ ‖dvg j p‖ ≤ δ) → (∀ (s : Bool × Bool), ∀ n ≤ 2 * r, ‖∑ i ∈ range n, u (side r s i, s.1)‖ ≤ M) → ‖∑ e ∈ sqr r, u e * j e‖ ≤ (2 * M + 4 * ↑r ^ 2 * δ) * ∑ s, ∑ i ∈ range (2 * r), ‖j (side r s i - dir !s.1, !s.1)‖ + K * δ * U
  obtain ⟨N, N0, hN⟩ : ∃ N : ℝ, 0 < N ∧ #(bb (r + 1)) = N := ⟨_, by simp [bb, card_bx]; positivity, rfl⟩
  filter_upwards [eventually_all.2 c, ((t.const_mul (#(bx r) : ℝ)).const_mul (4 * r ^ 2 + K * N)).eventually_le_const (u := ε) (by simpa)] with n c t
  --> n : ℕ;  c : ∀ (i : Bool), (ω fun x => ‖u n i x + (Tw s (g i) x (dir i) - g i x)‖) ≤ 4 * ε
  --> t : (4 * ↑r ^ 2 + K * N) * (↑(#(bx r)) * ω fun x => ‖cu s (u n) x‖ + ‖di s (u n) x‖) ≤ ε
  --> ⊢ ‖(∑ d, ω fun x => ‖u n d x‖) ^ 2‖ ≤ ε * (2000 * C)
  specialize o n; specialize b n; generalize u n = u at *
  --> t✝ : Tendsto (fun n => ω fun x => ‖cu s (u✝ n) x‖ + ‖di s (u✝ n) x‖) atTop (𝓝 0)
  --> c✝¹ : ∀ ε > 0, ∀ (d : Bool), ∃ g, Ob g ∧ ∀ᶠ (n : ℕ) in atTop, (ω fun x => ‖u✝ n d x + (Tw s g x (dir d) - g x)‖) ≤ 4 * ε
  --> c✝ : ∀ (d : Bool), ∀ᶠ (n : ℕ) in atTop, (ω fun x => ‖u✝ n d x + (Tw s (g d) x (dir d) - g d x)‖) ≤ 4 * ε
  --> u : Bool → Ω → ℂ;  b : ∀ (d : Bool), (ω fun x => ‖cc (0, d) x * u d x‖) ≤ C
  --> o : ∀ (d : Bool), Ob (u d)
  --> c : ∀ (i : Bool), (ω fun x => ‖u i x + (Tw s (g i) x (dir i) - g i x)‖) ≤ 4 * ε
  --> t : (4 * ↑r ^ 2 + K * N) * (↑(#(bx r)) * ω fun x => ‖cu s u x‖ + ‖di s u x‖) ≤ ε
  --> ⊢ ‖(∑ d, ω fun x => ‖u d x‖) ^ 2‖ ≤ ε * (2000 * C)
  obtain ⟨y, _, hy⟩ : ∃ y : Bool → Ω → ℝ, (∀ d, Ob (y d)) ∧ y = fun d x => ‖u d x + (Tw s (g d) x (dir d) - g d x)‖ + a * ‖g d x‖ ^ 2 :=
    ⟨_, fun _ => by fun_prop, rfl⟩
  have y0 (d x) : |y d x| = y d x := abs_of_nonneg (by rw [hy]; /-> d : Bool;  x : Ω  ⊢ 0 ≤ (fun d x => ‖u d x + (Tw s (g d) x (dir d) - g d x)‖ + a * ‖g d x‖ ^ 2) d x -/ positivity)
  have P := ω_cs (f := fun x => ∑ e ∈ sqr r, ‖u e.2 (τ e.1 x)‖)
    (A := fun x => #(sqr r) * (2 * (3 * ∑ k, ∑ i ∈ range (2 * r + 1), |y k.1 (τ (side r k i) x)| + 2 * a⁻¹) +
      (4 * r ^ 2 + K * N) * ∑ p ∈ bx r, (‖cu s u (τ p x)‖ + ‖di s u (τ p x)‖)))
    (B := fun x => ∑ k, ∑ i ∈ range (2 * r), ‖cc (0, !k.1) (τ (side r k i - dir !k.1) x) * u (!k.1) (τ (side r k i - dir !k.1) x)‖ +
      (∑ e ∈ bb (r + 1), ‖cc (0, e.2) (τ e.1 x) * u e.2 (τ e.1 x)‖) / N) fun x => by
    --> x : Ω
    --> ⊢ (∑ e ∈ sqr r, ‖u e.2 (τ e.1 x)‖) ^ 2 ≤ ↑(#(sqr r)) * (2 * (3 * ∑ k, ∑ i ∈ range (2 * r + 1), |y k.1 (τ (side r k i) x)| + 2 * a⁻¹) + (4 * ↑r ^ 2 + K * N) * ∑ p ∈ bx r, (‖cu s u (τ p x)‖ + ‖di s u (τ p x)‖)) * (∑ k, ∑ i ∈ range (2 * r), ‖cc (0, !k.1) (τ (side r k i - dir !k.1) x) * u (!k.1) (τ (side r k i - dir !k.1) x)‖ + (∑ e ∈ bb (r + 1), ‖cc (0, e.2) (τ e.1 x) * u e.2 (τ e.1 x)‖) / N)
    have H {M δ J U X : ℝ} (h : X ≤ (2 * M + 4 * r ^ 2 * δ) * J + K * δ * U) {J'} (j : J' = J) (_ : 0 ≤ (2 * M + 4 * r ^ 2 * δ) * (U / N) + K * N * δ * J') :
        X ≤ (2 * M + (4 * r ^ 2 + K * N) * δ) * (J' + U / N) := by
      subst j; /-> h : X ≤ (2 * M + 4 * ↑r ^ 2 * δ) * J' + K * δ * U -/ linarith [show K * δ * U = K * N * δ * (U / N) by field_simp]
    grw [sq_sum_le_card_mul_sum_sq, mul_assoc]; gcongr
    --> ⊢ ∑ i ∈ sqr r, ‖u i.2 (τ i.1 x)‖ ^ 2 ≤ … * …
    refine le_trans ?_ (H (G (conj <| vf s u x ·) (fun e => cc e x * vf s u x e) _ _ _ (fun e m => ?_) (fun p m => ?_) fun k n l => ?_)
      (by simp [vf]) (by positivity))
    --> ⊢ ∑ i ∈ sqr r, ‖u i.2 (τ i.1 x)‖ ^ 2 ≤ ‖∑ e ∈ sqr r, (starRingEnd ℂ) (vf s u x e) * (cc e x * vf s u x e)‖
    · simp only [mul_comm (conj _)]; grw [← Complex.re_le_norm, energy_re]
      --> ⊢ ∑ i ∈ sqr r, ‖u i.2 (τ i.1 x)‖ ^ 2 ≤ ∑ b ∈ sqr r, (cc b x).re * ‖vf s u x b‖ ^ 2
      gcongr; grw [← cc_re]; /-> i : Bond;  a✝ : i ∈ sqr r  ⊢ ‖u i.2 (τ i.1 x)‖ ^ 2 ≤ 1 * ‖vf s u x i‖ ^ 2 -/ simp [vf]
    --> e : Bond;  m : e ∈ bb (r + 1)
    --> ⊢ ‖(starRingEnd ℂ) (vf s u x e)‖ ≤ ∑ e ∈ bb (r + 1), … ∧ ‖cc e x * vf s u x e‖ ≤ ∑ e ∈ bb (r + 1), ‖cc (0, e.2) (τ e.1 x) * u e.2 (τ e.1 x)‖
    · grw [← le_sum m]; /-> ⊢ ‖(starRingEnd ℂ) (vf s u x e)‖ ≤ … ∧ ‖cc e x * vf s u x e‖ ≤ … -/ simpa [vf] using! le_mul_of_one_le_left (norm_nonneg _) ((cv_pos x).norm e)
    --> p : Site;  m : p ∈ bx r
    --> ⊢ ‖curl (fun x_1 => (starRingEnd ℂ) (vf s u x x_1)) p‖ ≤ … ∧ ‖dvg (fun e => cc e x * vf s u x e) p‖ ≤ ∑ p ∈ bx r, (‖cu s u (τ p x)‖ + ‖di s u (τ p x)‖)
    · rw [show curl _ p = conj (Tw s (cu s u) x p) by simp [cu, curl, vf, Tw]; ring,
        show dvg _ p = Tw s (di s u) x p by simp [di, dvg, vf, Tw, sub_eq_add_neg]; ring]
      --> ⊢ ‖(starRingEnd ℂ) (Tw s (cu s u) x p)‖ ≤ … ∧ ‖Tw s (di s u) x p‖ ≤ …
      grw [← le_sum m]; /-> ⊢ … ≤ ‖cu s u (τ p x)‖ + ‖di s u (τ p x)‖ ∧ ‖Tw s (di s u) x p‖ ≤ ‖cu s u (τ p x)‖ + ‖di s u (τ p x)‖ -/ simp
    --> k : Bool × Bool;  l : n ≤ 2 * r
    --> ⊢ ‖∑ i ∈ range n, (starRingEnd ℂ) (vf s u x (side r k i, k.1))‖ ≤ … + 2 * a⁻¹
    have v (i) (m : i ≤ 2 * r) : ‖Tw s (g k.1) x (side r k i)‖ ≤ ∑ i ∈ range (2 * r + 1), |y k.1 (τ (side r k i) x)| + a⁻¹ := by
      grw [← le_sum (mem_range_succ_iff.2 m), y0, ← mul_one ‖_‖, amgm a0]; /-> ⊢ a * ‖Tw s (g k.1) x (side r k i)‖ ^ 2 + 1 ^ 2 / a ≤ y k.1 (τ (side r k i) x) + a⁻¹ -/ simp [hy]
    have w : ‖∑ i ∈ range n, (vf s u x (side r k i, k.1) + (Tw s (g k.1) x (side r k (i + 1)) - Tw s (g k.1) x (side r k i)))‖ ≤
        ∑ i ∈ range (2 * r + 1), |y k.1 (τ (side r k i) x)| := by
      grw [norm_sum_le]; refine sum_le_inj (fun i => i) (Set.injOn_id _) (by simp; omega) (fun i _ => ?_) (by simp)
      --> i : ℕ;  x✝ : i ∈ range n  ⊢ ‖vf s u x (side r k i, k.1) + …‖ ≤ |y k.1 (τ (side r k i) x)|
      rw [y0, hy, show side r k (i + 1) = side r k i + dir k.1 by rcases k with ⟨_ | _, _⟩ <;> simp [side, dir, add_assoc]]
      --> ⊢ ‖vf s u x (side r k i, k.1) + (Tw s (g k.1) x (side r k i + dir k.1) - Tw s (g k.1) x (side r k i))‖ ≤ (fun d x => ‖u d x + (Tw s (g d) x (dir d) - g d x)‖ + a * ‖g d x‖ ^ 2) k.1 (τ (side r k i) x)
      refine le_add_of_le_of_nonneg (le_of_eq (.trans (congrArg _ ?_) (norm_Tw s (h := fun x => u k.1 x + (Tw s (g k.1) x (dir k.1) - g k.1 x)) x _))) (by positivity)
      --> ⊢ … = Tw s (fun x => u k.1 x + (Tw s (g k.1) x (dir k.1) - g k.1 x)) x (side r k i)
      simp [vf, Tw]; /-> ⊢ ↑(ξ s (side r k i)) * u k.1 (τ (side r k i) x) + (↑(ξ s (side r k i)) * ↑(pm s) * g k.1 (τ (side r k i + dir k.1) x) - ↑(ξ s (side r k i)) * g k.1 (τ (side r k i) x)) = ↑(ξ s (side r k i)) * (u k.1 (τ (side r k i) x) + (↑(pm s) * g k.1 (τ (side r k i + dir k.1) x) - g k.1 (τ (side r k i) x))) -/ ring
    rw [sum_add_distrib, sum_range_sub (Tw s _ x <| side r k ·)] at w
    --> w : ‖∑ x_1 ∈ range n, vf s u x (side r k x_1, k.1) + (Tw s (g k.1) x (side r k n) - Tw s (g k.1) x (side r k 0))‖ ≤ …
    have := norm_sub_le_of_le w (norm_sub_le_of_le (v n l) (v 0 (by omega)))
    --> this : ‖∑ x_1 ∈ range n, vf s u x (side r k x_1, k.1) + (Tw s (g k.1) x (side r k n) - Tw s (g k.1) x (side r k 0)) - (Tw s (g k.1) x (side r k n) - Tw s (g k.1) x (side r k 0))‖ ≤ ∑ i ∈ range (2 * r + 1), |y k.1 (τ (side r k i) x)| + (∑ i ∈ range (2 * r + 1), |y k.1 (τ (side r k i) x)| + a⁻¹ + (∑ i ∈ range (2 * r + 1), |y k.1 (τ (side r k i) x)| + a⁻¹))
    rw [add_sub_cancel_right] at this
    --> this : ‖∑ x_1 ∈ range n, vf s u x (side r k x_1, k.1)‖ ≤ ∑ i ∈ range (2 * r + 1), |y k.1 (τ (side r k i) x)| + (∑ i ∈ range (2 * r + 1), |y k.1 (τ (side r k i) x)| + a⁻¹ + (∑ i ∈ range (2 * r + 1), |y k.1 (τ (side r k i) x)| + a⁻¹))
    grw [← map_sum, RCLike.norm_conj, ← le_sum (mem_univ k)]; /-> ⊢ ‖∑ x_1 ∈ range n, vf s u x (side r k x_1, k.1)‖ ≤ 3 * … + 2 * a⁻¹ -/ linarith
  have Y (d) : ω (|y d ·|) ≤ 5 * ε := by
    simp only [y0]; rw [hy]; wlin
    --> ⊢ ((ω fun x => ‖u d x + (Tw s (g d) x (dir d) - g d x)‖) + a * ω fun x => ‖g d x‖ ^ 2) ≤ 5 * ε
    grw [← le_sum (mem_univ d) fun _ => ω_nn] at l; /-> l : (ω fun x => ‖g d x‖ ^ 2) * a < ε -/ linarith [c d]
  have C0 := le_trans ω_nn (b true)
  --> C0 : 0 ≤ C
  simp (disch := (intros; fun_prop)) only [ω_add, ω_sum, ω_cmul, ω_div, ω_const, ↓fun z d => (sy_τ z).ω (‖u d ·‖), ↓fun z d => (sy_τ z).ω (|y d ·|),
    ↓fun z => (sy_τ z).ω fun x => ‖cu s u x‖ + ‖di s u x‖, ↓fun z d => (sy_τ z).ω fun x => ‖cc (0, d) x * u d x‖, sum_const, nsmul_eq_mul] at P
  --> P : (∑ x ∈ sqr r, ω fun x_1 => ‖u x.2 x_1‖) ^ 2 ≤ ↑(#(sqr r)) * (2 * ((3 * ∑ x, ↑(#(range (2 * r + 1))) * ω fun x_1 => |y x.1 x_1|) + 2 * a⁻¹) + (4 * ↑r ^ 2 + K * N) * (↑(#(bx r)) * ((ω fun x => ‖cu s u x‖) + ω fun x => ‖di s u x‖))) * ((∑ x, ↑(#(range (2 * r))) * ω fun x_1 => ‖cc (0, !x.1) x_1 * u (!x.1) x_1‖) + (∑ x ∈ bb (r + 1), ω fun x_1 => ‖cc (0, x.2) x_1 * u x.2 x_1‖) / N)
  have r1 : 1 ≤ (r : ℝ) := mod_cast r0
  replace P := P.trans (mul_le_mul (b := #(sqr r) * (365 * r * ε)) (d := 9 * r * C) (by
    --> ⊢ ↑(#(sqr r)) * (2 * ((3 * ∑ x, ↑(#(range (2 * r + 1))) * ω fun x_1 => |y x.1 x_1|) + 2 * a⁻¹) + (4 * ↑r ^ 2 + K * N) * (↑(#(bx r)) * ((ω fun x => ‖cu s u x‖) + ω fun x => ‖di s u x‖))) ≤ ↑(#(sqr r)) * (365 * ↑r * ε)
    gcongr _ * ?_; simp [Fintype.sum_prod_type]; wlin at t; grw [t, Y, Y, hr]; nlinarith) (by
    --> ⊢ (∑ x, ↑(#(range (2 * r))) * ω fun x_1 => ‖cc (0, !x.1) x_1 * u (!x.1) x_1‖) + (∑ x ∈ bb (r + 1), ω fun x_1 => ‖cc (0, x.2) x_1 * u x.2 x_1‖) / N ≤ 9 * ↑r * C
    grw [sum_le_card_nsmul _ _ C fun (e : Bond) _ => b e.2]; simp [Fintype.sum_prod_type, hN, N0.ne', -norm_mul, -Complex.norm_mul]; grw [b, b]; /-> ⊢ 2 * (2 * ↑r * C) + 2 * (2 * ↑r * C) + C ≤ 9 * ↑r * C -/ nlinarith)
    (add_nonneg (sum_nonneg fun _ _ => mul_nonneg (by simp) ω_nn) (div_nonneg (sum_nonneg fun _ _ => ω_nn) N0.le)) (by positivity))
  --> P : (∑ x ∈ sqr r, ω fun x_1 => ‖u x.2 x_1‖) ^ 2 ≤ ↑(#(sqr r)) * (365 * ↑r * ε) * (9 * ↑r * C)
  simp [sqr, sum_product, show (r + r : ℤ).toNat = 2 * r by omega] at P ⊢
  --> P : ((2 * ↑r * (2 * ↑r) * ω fun x => ‖u true x‖) + 2 * ↑r * (2 * ↑r) * ω fun x => ‖u false x‖) ^ 2 ≤ 2 * ↑r * (2 * ↑r) * 2 * (365 * ↑r * ε) * (9 * ↑r * C)
  --> ⊢ ((ω fun x => ‖u true x‖) + ω fun x => ‖u false x‖) ^ 2 ≤ ε * (2000 * C)
  exact le_of_mul_le_mul_left (a := (r : ℝ) ^ 4) (by linarith [show 0 ≤ r ^ 4 * ε * C by positivity]) (by positivity)
alias_q liouville_q
end
end El

end
end

section

noncomputable section
namespace El
open MeasureTheory ProbabilityTheory Filter Topology Finset
open scoped ENNReal ComplexConjugate
set_option autoImplicit false
section
variable {s : Bool} {u w t : Bool → Ω → ℂ} {F G : ℕ → Ω → ℂ} {δ : ℝ}
noncomputable def cg {A : Type} [Sub A] (G : Site → A) (e : Bond) : A := if e.2 then G e.1 - G (e.1 - dir false) else G (e.1 - dir true) - G e.1
noncomputable def Lop (s : Bool) (w : Bool → Ω → ℂ) (d : Bool) (x : Ω) : ℂ := cc (0, d) x * gr (Tw s (w true) x) (0, d) + cg (Tw s (w false) x) (0, d)
lemma Ob.ite_q {𝕜 : Type} [RCLike 𝕜] {F G : Ω → 𝕜} (p : Prop) [Decidable p] (h : Ob F) (k : Ob G) :
    Ob fun x => if p then F x else G x := by split_ifs <;> assumption
alias_q Ob.ite_q
attribute [fun_prop] Ob.ite
lemma ob_Lop_q (d) (o : ∀ d, Ob (w d)) : Ob (Lop s w d) := by unfold Lop gr cg; /-> ⊢ Ob fun x => cc (0, d) x * (Tw s (w true) x ((0, d).1 + dir (0, d).2) - Tw s (w true) x (0, d).1) + if (0, d).2 = true then Tw s (w false) x (0, d).1 - Tw s (w false) x ((0, d).1 - dir false) else Tw s (w false) x ((0, d).1 - dir true) - Tw s (w false) x (0, d).1 -/ fun_prop
alias_q ob_Lop_q
attribute [fun_prop] ob_Lop
lemma Lop_adj_q (o : ∀ d, Ob (u d)) (p : ∀ d, Ob (w d)) :
    ω (fun x => ∑ d, u d x * Lop s w d x) = ω fun x => w false x * cu s u x - w true x * di s u x := by
  obtain ⟨X, _, h⟩ : ∃ X : Bool → Ω → ℂ, (∀ d, Ob (X d)) ∧ X = fun d x =>
    w true x * cc (-dir d, d) x * vf s u x (-dir d, d) + pm d * u (!d) x * Tw s (w false) x (-dir d) := ⟨_, fun _ => by fun_prop, rfl⟩
  trans ω fun x => w false x * cu s u x - w true x * di s u x + ∑ d, (X d (τ (dir d) x) - X d x)
  --> ⊢ … = ω fun x => … + ∑ d, (X d (τ (dir d) x) - X d x)
  · refine ω_congr fun x => ?_; simp [h, Lop, cu, di, curl, dvg, gr, cg, vf, Tw, pm.eq_1 true, pm.eq_1 false]; /-> x : Ω  ⊢ (long) -/ ring
  --> ⊢ (ω fun x => … + ∑ d, (X d (τ (dir d) x) - X d x)) = ω fun x => w false x * cu s u x - w true x * di s u x
  wlin; /-> ⊢ ((ω fun x => w false x * cu s u x) - ω fun x => w true x * di s u x) + ∑ x, ((ω fun x_1 => X x (τ (dir x) x_1)) - ω (X x)) = (ω fun x => w false x * cu s u x) - ω fun x => w true x * di s u x -/ simp [fun z d => (sy_τ z).ω (X d)]
alias_q Lop_adj_q

noncomputable def B2 (F : ℕ → Ω → ℂ) : Prop := (∀ n, Ob (F n)) ∧ ∃ C, ∀ n, ω (‖F n ·‖ ^ 2) ≤ C
lemma B2.le_q (h : B2 F) (z) (l : ∀ n x, ‖G n x‖ ≤ ‖F n (τ z x)‖) (o : ∀ n, Ob (G n) := by intro; fun_prop) : B2 G :=
  have _ := h.1; ⟨o, h.2.imp fun _ h n => (ω_le fun x => by grw [l]).trans (((sy_τ z).ω _).trans_le (h n))⟩
alias_q B2.le_q
lemma B2.add_q (h : B2 F) (k : B2 G) : B2 fun n x => F n x + G n x := by
  obtain ⟨_, C, h⟩ := h; obtain ⟨_, C', k⟩ := k
  --> left✝¹ : ∀ (n : ℕ), Ob (F n);  C : ℝ;  h : ∀ (n : ℕ), (ω fun x => ‖F n x‖ ^ 2) ≤ C
  --> left✝ : ∀ (n : ℕ), Ob (G n);  C' : ℝ;  k : ∀ (n : ℕ), (ω fun x => ‖G n x‖ ^ 2) ≤ C'
  refine ⟨fun _ => by fun_prop, 2 * (C + C'), fun n => (ω_le (g := fun x => 2 * (‖F n x‖ ^ 2 + ‖G n x‖ ^ 2)) fun x => ?_).trans ?_⟩
  --> n : ℕ;  x : Ω  ⊢ ‖(fun n x => F n x + G n x) n x‖ ^ 2 ≤ 2 * (‖F n x‖ ^ 2 + ‖G n x‖ ^ 2)
  · simp only; /-> ⊢ ‖F n x + G n x‖ ^ 2 ≤ 2 * (‖F n x‖ ^ 2 + ‖G n x‖ ^ 2) -/ grw [norm_add_le, add_sq_le]
  --> n : ℕ  ⊢ (ω fun x => 2 * (‖F n x‖ ^ 2 + ‖G n x‖ ^ 2)) ≤ 2 * (C + C')
  · wlin; /-> ⊢ 2 * ((ω fun x => ‖F n x‖ ^ 2) + ω fun x => ‖G n x‖ ^ 2) ≤ 2 * (C + C') -/ grw [h, k]
alias_q B2.add_q
lemma B2.sub_q (h : B2 F) (k : B2 G) : B2 fun n x => F n x - G n x := h.add (k.le 0 (by simp) (k.1 · |>.neg))
alias_q B2.sub_q
lemma ω_abs_le_q {f : Ω → ℝ} (h : ω (f · ^ 2) ≤ δ ^ 2) (d : 0 < δ) (_ : Ob f := by fun_prop) : ω f ≤ δ :=
  le_of_sq_le_sq ((ω_cs (B := fun _ => 1) fun x => (mul_one _).ge).trans (by simpa)) d.le
alias_q ω_abs_le_q

lemma weak0_q {u : ℕ → Bool → Ω → ℂ} (b : ∀ d, B2 (u · d))
    (L : ∀ w : ℕ → Bool → Ω → ℂ, (∀ n d, Ob (w n d)) → (∀ d, B2 fun n => Lop s (w n) d) →
      Tendsto (fun n => ω fun x => ∑ d, u n d x * Lop s (w n) d x) atTop (𝓝 0))
    (c : ∀ d, Tendsto (fun n => (1 + pm s) / 2 * ω (u n d)) atTop (𝓝 0))
    (v : ∀ ε > 0, ∃ m, ∀ᶠ n in atTop, ∀ d, ω (fun x => ‖u n d x - u m d x‖ ^ 2) ≤ ε ^ 2) (d) {t} (_ : Ob t) :
    Tendsto (fun n => ω fun x => u n d x * t x) atTop (𝓝 0) := by
  have o (n d) : Ob (u n d) := (b d).1 n
  choose C hC using fun d => (b d).2
  --> C : Bool → ℝ;  hC : ∀ (d : Bool) (n : ℕ), (ω fun x => ‖(fun x => u x d) n x‖ ^ 2) ≤ C d
  have := liouville s o (C := ∑ d, |ω (‖cc (0, d) ·‖ ^ 2) + C d|) (fun n d => ?_) ?_ fun ε e d => ?_
  --> this : Tendsto (fun n => (∑ d, ω fun x => ‖u n d x‖) ^ 2) atTop (𝓝 0)
  · refine tend0 (fun ε => ε * (C d + ω (‖t ·‖ ^ 4)) + ε) fun ε e => ?_
    --> ε : ℝ;  e : ε > 0
    --> ⊢ ∀ᶠ (i : ℕ) in atTop, ‖ω fun x => u i d x * t x‖ ≤ ε * (C d + ω fun x => ‖t x‖ ^ 4) + ε
    filter_upwards [this.eventually_le_const (u := (ε * ε) ^ 2) (by positivity)] with n l
    --> n : ℕ;  l : (∑ d, ω fun x => ‖u n d x‖) ^ 2 ≤ (ε * ε) ^ 2
    --> ⊢ ‖ω fun x => u n d x * t x‖ ≤ ε * (C d + ω fun x => ‖t x‖ ^ 4) + ε
    refine (ω_norm (g := fun x => ε * (‖u n d x‖ ^ 2 + ‖t x‖ ^ 4) + ‖u n d x‖ / ε) fun x => ?_).trans ?_
    --> x : Ω  ⊢ ‖u n d x * t x‖ ≤ ε * (‖u n d x‖ ^ 2 + ‖t x‖ ^ 4) + ‖u n d x‖ / ε
    · nth_grw 1 [norm_mul, ← mul_one ‖t x‖, amgm e ‖t x‖]
      --> ⊢ ‖u n d x‖ * (ε * ‖t x‖ ^ 2 + 1 ^ 2 / ε) ≤ ε * (‖u n d x‖ ^ 2 + ‖t x‖ ^ 4) + ‖u n d x‖ / ε
      linear_combination ε * amgm one_pos ‖u n d x‖ (‖t x‖ ^ 2)
    --> ⊢ (ω fun x => ε * (‖u n d x‖ ^ 2 + ‖t x‖ ^ 4) + ‖u n d x‖ / ε) ≤ ε * (C d + ω fun x => ‖t x‖ ^ 4) + ε
    wlin; gcongr; /-> ⊢ (ω fun x => ‖u n d x‖ ^ 2) ≤ C d -/ exact hC d n
    --> ⊢ (ω fun x => ‖u n d x‖) / ε ≤ ε
    grw [div_le_iff₀ e, ← le_of_sq_le_sq l (by positivity), ← le_sum (mem_univ d) fun _ => ω_nn]
  --> n : ℕ  ⊢ (ω fun x => ‖cc (0, d) x * u n d x‖) ≤ ∑ d, |(ω fun x => ‖cc (0, d) x‖ ^ 2) + C d|
  · grw [← le_sum (mem_univ d), ← le_abs_self, ← hC d n]
    --> ⊢ (ω fun x => ‖cc (0, d) x * u n d x‖) ≤ (ω fun x => ‖cc (0, d) x‖ ^ 2) + ω fun x => ‖(fun x => u x d) n x‖ ^ 2
    exact (ω_le fun x => (norm_mul_le ..).trans (amgm one_pos ..)).trans (by wlin; /-> ⊢ (1 * ω fun x => ‖cc (0, d) x‖ ^ 2) + (ω fun x => ‖u n d x‖ ^ 2) / 1 ≤ (ω fun x => ‖cc (0, d) x‖ ^ 2) + ω fun x => ‖u n d x‖ ^ 2 -/ simp)
  --> ⊢ Tendsto (fun n => ω fun x => ‖cu s (u n) x‖ + ‖di s (u n) x‖) atTop (𝓝 0)
  · obtain ⟨W, _, hW⟩ : ∃ W, Ob W ∧ W = fun x => ∑ e ∈ bb 1, ‖cc e x‖ := ⟨_, by fun_prop, rfl⟩
    have V (e) : B2 fun n x => vf s (u n) x e := (b e.2).le e.1 (by simp [vf])
    have A : B2 fun n => cu s (u n) := ((V _).sub (V _)).sub ((V _).sub (V _))
    have B (e) (m : e ∈ bb 1) : B2 fun n x => damp (W x ^ 2) * cc e x * di s (u n) x := by
      have k (b) (n : b ∈ bb 1) : B2 fun n x => damp (W x ^ 2) * cc e x * (cc b x * vf s (u n) x b) := (V b).le 0 fun _ x => by
        --> b : Bond;  n : b ∈ bb 1;  x✝ : ℕ;  x : Ω
        --> ⊢ ‖↑(damp (W x ^ 2)) * cc e x * (cc b x * vf s (u x✝) x b)‖ ≤ ‖vf s (u x✝) (τ 0 x) b‖
        have l {e} (m : e ∈ bb 1) : ‖cc e x‖ ≤ |W x| := by rw [hW]; simp only; /-> ⊢ ‖cc e x‖ ≤ |∑ e ∈ bb 1, ‖cc e x‖| -/ grw [← le_abs_self, ← le_sum m]
        simp only [norm_mul, Complex.norm_real, τ_zero, damp, abs_sq]; grw [l m, l n, Real.norm_of_nonneg (by positivity)]; field_simp; /-> ⊢ |W x| ^ 2 * ‖vf s (u x✝) x b‖ ≤ (W x ^ 2 + 1) * ‖vf s (u x✝) x b‖ -/ simp [mul_add, mul_comm]
      simp only [di, dvg, Fintype.sum_bool, mul_add, mul_sub]
      --> ⊢ B2 fun n x => ↑(damp (W x ^ 2)) * cc e x * (cc (0, true) x * vf s (u n) x (0, true)) - ↑(damp (W x ^ 2)) * cc e x * (cc (0 - dir true, true) x * vf s (u n) x (0 - dir true, true)) + (↑(damp (W x ^ 2)) * cc e x * (cc (0, false) x * vf s (u n) x (0, false)) - ↑(damp (W x ^ 2)) * cc e x * (cc (0 - dir false, false) x * vf s (u n) x (0 - dir false, false)))
      exact ((k _ (by simp [mem_bb])).sub (k _ (by simp [mem_bb, dir]))).add ((k _ (by simp [mem_bb])).sub (k _ (by simp [mem_bb, dir])))
    have p (n) (d : Bool) : Ob fun x => if d then -(damp (W x ^ 2) * conj (di s (u n) x)) else conj (cu s (u n) x) := by fun_prop
    have T := L _ p fun d => by
      --> ⊢ B2 fun n => Lop s (fun d x => if d = true then -(↑(damp (W x ^ 2)) * (starRingEnd ℂ) (di s (u n) x)) else (starRingEnd ℂ) (cu s (u n) x)) d
      cases d <;> simp (config := {unfoldPartialApp := true}) only [Lop, gr, cg, mul_sub, if_true, Bool.false_eq_true, if_false]
      --> ⊢ B2 fun n x => cc (0, false) x * Tw s (fun x => …) x (0 + dir false) - cc (0, false) x * Tw s (fun x => -(↑(damp (W x ^ 2)) * (starRingEnd ℂ) (di s (u n) x))) x 0 + (Tw s (fun x => (starRingEnd ℂ) (cu s (u n) x)) x (0 - dir true) - Tw s (fun x => (starRingEnd ℂ) (cu s (u n) x)) x 0)
      · exact .add (.sub ((B (-dir false, false) (by simp [mem_bb, dir])).le (dir false) (by simp [mul_assoc, mul_left_comm]))
          ((B (0, false) (by simp [mem_bb])).le 0 (by simp [mul_assoc, mul_left_comm]))) (.sub (A.le (-dir true) (by simp)) (A.le 0 (by simp)))
      --> ⊢ B2 fun n x => cc (0, true) x * Tw s (fun x => …) x (0 + dir true) - cc (0, true) x * Tw s (fun x => -(↑(damp (W x ^ 2)) * (starRingEnd ℂ) (di s (u n) x))) x 0 + (Tw s (fun x => (starRingEnd ℂ) (cu s (u n) x)) x 0 - Tw s (fun x => (starRingEnd ℂ) (cu s (u n) x)) x (0 - dir false))
      · exact .add (.sub ((B (-dir true, true) (by simp [mem_bb, dir])).le (dir true) (by simp [mul_assoc, mul_left_comm]))
          ((B (0, true) (by simp [mem_bb])).le 0 (by simp [mul_assoc, mul_left_comm]))) (.sub (A.le 0 (by simp)) (A.le (-dir false) (by simp)))
    --> T : Tendsto (fun n => ω fun x => ∑ d, u n d x * Lop s (fun d x => if d = true then -(↑(damp (W x ^ 2)) * (starRingEnd ℂ) (di s (u n) x)) else (starRingEnd ℂ) (cu s (u n) x)) d x) atTop (𝓝 0)
    refine tend0 (fun ε => ε * ω (W · ^ 2 + 2) + ε * ε / ε) (fun ε e => ?_) (by simp; /-> ⊢ Continuous fun ε => (ε * ω fun x => W x ^ 2 + 2) + ε -/ fun_prop)
    --> ε : ℝ;  e : ε > 0
    --> ⊢ ∀ᶠ (i : ℕ) in atTop, ‖ω fun x => ‖cu s (u i) x‖ + ‖di s (u i) x‖‖ ≤ (ε * ω fun x => W x ^ 2 + 2) + ε * ε / ε
    filter_upwards [NormedAddGroup.tendsto_nhds_zero.1 T _ (mul_pos e e)] with n l
    --> n : ℕ
    --> l : ‖ω fun x => ∑ d, u n d x * Lop s (fun d x => if d = true then -(↑(damp (W x ^ 2)) * (starRingEnd ℂ) (di s (u n) x)) else (starRingEnd ℂ) (cu s (u n) x)) d x‖ < ε * ε
    --> ⊢ ‖ω fun x => ‖cu s (u n) x‖ + ‖di s (u n) x‖‖ ≤ (ε * ω fun x => W x ^ 2 + 2) + ε * ε / ε
    grw [Real.norm_of_nonneg ω_nn, ← l, Lop_adj (o n) (p n), ← RCLike.re_le_norm, ← ω_re, ← ω_cmul, ← ω_div, ← ω_add]
    --> ⊢ (ω …) ≤ ω fun x => ε * (W x ^ 2 + 2) + RCLike.re ((if false = true then -(↑(damp (W x ^ 2)) * (starRingEnd ℂ) (di s (u n) x)) else (starRingEnd ℂ) (cu s (u n) x)) * cu s (u n) x - (if true = true then -(↑(damp (W x ^ 2)) * (starRingEnd ℂ) (di s (u n) x)) else (starRingEnd ℂ) (cu s (u n) x)) * di s (u n) x) / ε
    refine ω_le fun x => ?_
    --> x : Ω  ⊢ ‖cu s (u n) x‖ + ‖di s (u n) x‖ ≤ …
    simp only [if_true, Bool.false_eq_true, if_false, neg_mul, mul_assoc, Complex.conj_mul', RCLike.re_to_complex]
    --> ⊢ ‖cu s (u n) x‖ + ‖di s (u n) x‖ ≤ ε * (W x ^ 2 + 2) + (↑‖cu s (u n) x‖ ^ 2 - -(↑(damp (W x ^ 2)) * ↑‖di s (u n) x‖ ^ 2)).re / ε
    norm_cast
    --> ⊢ ‖cu s (u n) x‖ + ‖di s (u n) x‖ ≤ ε * (W x ^ 2 + 2) + (‖cu s (u n) x‖ ^ 2 - -(damp (W x ^ 2) * ‖di s (u n) x‖ ^ 2)) / ε
    nth_grw 1 [← one_mul ‖cu ..‖, ← one_mul ‖di ..‖, amgm e 1, amgm (t := ε * (W x ^ 2 + 1)) (by positivity) 1]
    --> ⊢ ε * 1 ^ 2 + ‖cu s (u n) x‖ ^ 2 / ε + (ε * (W x ^ 2 + 1) * 1 ^ 2 + ‖di s (u n) x‖ ^ 2 / (ε * (W x ^ 2 + 1))) ≤ …
    simp [damp]; field_simp; /-> ⊢ (ε ^ 2 + ‖cu s (u n) x‖ ^ 2) * (W x ^ 2 + 1) + (ε ^ 2 * (W x ^ 2 + 1) ^ 2 + ‖di s (u n) x‖ ^ 2) ≤ ε ^ 2 * (W x ^ 2 + 1) * (W x ^ 2 + 2) + (‖cu s (u n) x‖ ^ 2 * (W x ^ 2 + 1) + ‖di s (u n) x‖ ^ 2) -/ linarith
    --> ⊢ Ob fun x => ε * (W x ^ 2 + 2)
    all_goals fun_prop
  --> ε : ℝ;  e : ε > 0
  --> ⊢ ∃ g, Ob g ∧ ∀ᶠ (n : ℕ) in atTop, (ω fun x => ‖u n d x + (Tw s g x (dir d) - g x)‖) ≤ 4 * ε
  obtain ⟨m, v⟩ := v ε e
  --> m : ℕ;  v : ∀ᶠ (n : ℕ) in atTop, ∀ (d : Bool), (ω fun x => ‖u n d x - u m d x‖ ^ 2) ≤ ε ^ 2
  obtain ⟨g, _, k⟩ := (o m d).cob s d e
  --> g : Ω → ℂ;  left✝ : Ob g
  --> k : (ω fun x => ‖u m d x + (Tw s g x (dir d) - g x)‖) ≤ ε + ‖(1 + ↑(pm s)) / 2 * ω (u m d)‖
  refine ⟨g, ‹_›, ?_⟩
  --> ⊢ ∀ᶠ (n : ℕ) in atTop, (ω fun x => ‖u n d x + (Tw s g x (dir d) - g x)‖) ≤ 4 * ε
  filter_upwards [v, NormedAddGroup.tendsto_nhds_zero.1 (c d) _ e] with n v c
  --> n : ℕ;  v : ∀ (d : Bool), (ω fun x => ‖u n d x - u m d x‖ ^ 2) ≤ ε ^ 2
  --> c : ‖(1 + ↑(pm s)) / 2 * ω (u n d)‖ < ε
  have v := ω_abs_le (v d) e
  --> v : (ω fun x => ‖u n d x - u m d x‖) ≤ ε
  have a := norm_sub_le_of_le c.le (norm_mul_le_of_le (a₁ := (1 + pm s : ℂ) / 2) (r₁ := 1) (by cases s <;> norm_num [pm]) ((ω_norm fun _ => le_rfl).trans v))
  --> a : ‖(1 + ↑(pm s)) / 2 * ω (u n d) - (1 + ↑(pm s)) / 2 * ω fun x => u n d x - u m d x‖ ≤ ε + 1 * ε
  have b := ω_le fun x => norm_add_le (u n d x - u m d x) (u m d x + (Tw s g x (dir d) - g x))
  --> b : (ω fun x => ‖u n d x - u m d x + (u m d x + (Tw s g x (dir d) - g x))‖) ≤ ω fun x => ‖u n d x - u m d x‖ + ‖u m d x + (Tw s g x (dir d) - g x)‖
  wlin at a b; simp only [mul_sub, sub_sub_cancel, ← add_assoc, sub_add_cancel] at a b; /-> a : ‖(1 + ↑(pm s)) / 2 * ω (u m d)‖ ≤ ε + 1 * ε;  b : (ω fun x => ‖u n d x + (Tw s g x (dir d) - g x)‖) ≤ (ω fun x => ‖u n d x - u m d x‖) + ω fun x => … -/ linarith
alias_q weak0_q

noncomputable def VO : Submodule ℂ (Bool → Ω → ℂ) where
  carrier := {u | ∀ d, Ob (u d)}
  add_mem' h k d := (h d).add (k d)
  zero_mem' _ := .const 0
  smul_mem' a _ h d := .mul (.const a) (h d)
noncomputable def ip (u v : Bool → Ω → ℂ) : ℂ := ω fun x => ∑ d, conj (u d x) * v d x
lemma ip_self_q (o : ∀ d, Ob (u d)) : RCLike.re (ip u u) = ∑ d, ω (‖u d ·‖ ^ 2) := by
  simp only [ip, Complex.conj_mul', ← Complex.ofReal_pow]; wlin; /-> ⊢ RCLike.re (∑ x, ↑(ω fun x_1 => ‖u x x_1‖ ^ 2)) = ∑ d, ω fun x => ‖u d x‖ ^ 2 -/ simp
alias_q ip_self_q
lemma hilb_q {V : Type} [AddCommGroup V] [Module ℂ V] (c : PreInnerProductSpace.Core ℂ V) : ∃ (H : Type) (_ : NormedAddCommGroup H)
    (_ : InnerProductSpace ℂ H) (_ : CompleteSpace H) (j : V →ₗ[ℂ] H), DenseRange j ∧ ∀ u v, inner ℂ (j u) (j v) = c.inner u v :=
  let _ := InnerProductSpace.Core.toSeminormedAddCommGroup (c := c)
  let _ := InnerProductSpace.ofCore c
  ⟨UniformSpace.Completion V, _, _, inferInstance, UniformSpace.Completion.toComplₗᵢ.1, UniformSpace.Completion.denseRange_coe,
    UniformSpace.Completion.inner_coe⟩
alias_q hilb_q
noncomputable def Cor (s : Bool) (t : Bool → Ω → ℂ) : Prop := ∀ δ > 0, ∃ w, (∀ d, Ob (w d)) ∧ ∀ d, ω (fun x => ‖t d x - Lop s w d x‖ ^ 2) < δ

lemma cor0_q (s) (o : ∀ d, Ob (t d)) : ∃ a : Bool → ℂ, Cor s fun d x => t d x - (1 + pm s) / 2 * a d := by
  obtain ⟨H, _, _, _, j, D, J⟩ := hilb (V := VO) ⟨⟨fun u v => ip u v⟩,
    fun ⟨u, (_ : ∀ d, _)⟩ ⟨v, (_ : ∀ d, _)⟩ => (ω_conj (by simp only; fun_prop)).symm.trans (ω_congr (by simp [mul_comm])),
    fun ⟨u, (o : ∀ d, _)⟩ => (sum_nonneg fun _ _ => ω_nn).trans (ip_self o).ge,
    fun ⟨u, (_ : ∀ d, _)⟩ ⟨v, (_ : ∀ d, _)⟩ ⟨w, (_ : ∀ d, _)⟩ => by simp [ip, add_mul]; wlin; /-> x✝² x✝¹ x✝ : ↥VO;  u : Bool → Ω → ℂ;  property✝² : ∀ (d : Bool), Ob (u d);  v : Bool → Ω → ℂ;  property✝¹ : ∀ (d : Bool), Ob (v d);  w : Bool → Ω → ℂ;  property✝ : ∀ (d : Bool), Ob (w d)  ⊢ (long) -/ ring,
    fun ⟨u, (_ : ∀ d, _)⟩ ⟨v, (_ : ∀ d, _)⟩ a => by simp [ip, mul_assoc]; wlin; /-> x✝¹ x✝ : ↥VO;  a : ℂ;  u : Bool → Ω → ℂ;  property✝¹ : ∀ (d : Bool), Ob (u d);  v : Bool → Ω → ℂ;  property✝ : ∀ (d : Bool), Ob (v d)  ⊢ (((starRingEnd ℂ) a * ω fun x => (starRingEnd ℂ) (u true x) * v true x) + (starRingEnd ℂ) a * ω fun x => (starRingEnd ℂ) (u false x) * v false x) = (starRingEnd ℂ) a * ((ω fun x => (starRingEnd ℂ) (u true x) * v true x) + ω fun x => (starRingEnd ℂ) (u false x) * v false x) -/ ring⟩
  --> H : Type;  w✝² : NormedAddCommGroup H;  w✝¹ : InnerProductSpace ℂ H;  w✝ : CompleteSpace H
  --> j : ↥VO →ₗ[ℂ] H;  D : DenseRange ⇑j;  J : ∀ (u v : ↥VO), inner ℂ (j u) (j v) = inner ℂ u v
  replace J : ∀ u v : VO, inner ℂ (j u) (j v) = ip u v := J
  have N (u : VO) : ‖j u‖ ^ 2 = ∑ d, ω (‖u.1 d ·‖ ^ 2) := by rw [← ip_self u.2, ← J, inner_self_eq_norm_sq]
  have M {u : VO} {C} (l : ‖j u‖ ≤ C) (d) : ω (‖u.1 d ·‖ ^ 2) ≤ C ^ 2 := by
    grw [← l, N, ← le_sum (mem_univ d) fun d => ω_nn (by simp) ((u.2 d).norm.pow 2)]
  let L : VO →ₗ[ℂ] VO := ⟨⟨fun w => ⟨Lop s w, (ob_Lop · w.2)⟩, fun _ _ => by ext (_ | _) <;> simp [Lop, gr, cg, Tw] <;> ring⟩,
    fun _ _ => by ext (_ | _) <;> simp [Lop, gr, cg, Tw] <;> ring⟩
  let K : (Bool → ℂ) →ₗ[ℂ] VO := ⟨⟨fun a => ⟨fun d _ => (1 + pm s) / 2 * a d, fun _ => .const _⟩, fun _ _ => by ext; /-> x✝³ x✝² : Bool → ℂ;  x✝ : Ω  ⊢ ↑⟨fun d x => (1 + ↑(pm s)) / 2 * (x✝³ + x✝²) d, ⋯⟩ x✝¹ x✝ = ↑(⟨fun d x => (1 + ↑(pm s)) / 2 * x✝³ d, ⋯⟩ + ⟨fun d x => (1 + ↑(pm s)) / 2 * x✝² d, ⋯⟩) x✝¹ x✝ -/ apply mul_add⟩,
    fun _ _ => by ext; /-> x✝³ : ℂ;  x✝² : Bool → ℂ;  x✝ : Ω  ⊢ ↑({ toFun := fun a => ⟨fun d x => (1 + ↑(pm s)) / 2 * a d, ⋯⟩, map_add' := ⋯ }.toFun (x✝³ • x✝²)) x✝¹ x✝ = ↑((RingHom.id ℂ) x✝³ • { toFun := fun a => ⟨fun d x => (1 + ↑(pm s)) / 2 * a d, ⋯⟩, map_add' := ⋯ }.toFun x✝²) x✝¹ x✝ -/ apply mul_left_comm⟩
  suffices e : (j ∘ₗ L).range.topologicalClosure ⊔ (j ∘ₗ K).range = ⊤ by
    --> e : (j ∘ₗ L).range.topologicalClosure ⊔ (j ∘ₗ K).range = ⊤
    obtain ⟨v, m, _, ⟨a, rfl⟩, e⟩ := Submodule.mem_sup.1 (Submodule.eq_top_iff'.1 e (j ⟨t, o⟩))
    --> v : H;  m : v ∈ (j ∘ₗ L).range.topologicalClosure;  a : Bool → ℂ;  e : v + (j ∘ₗ K) a = j ⟨t, o⟩
    refine ⟨a, fun δ p => ?_⟩
    --> δ : ℝ;  p : δ > 0
    --> ⊢ ∃ w, (∀ (d : Bool), Ob (w d)) ∧ ∀ (d : Bool), (ω fun x => ‖(fun d x => t d x - (1 + ↑(pm s)) / 2 * a d) d x - Lop s w d x‖ ^ 2) < δ
    obtain ⟨_, ⟨w, rfl⟩, l⟩ := Metric.mem_closure_iff.1 m _ (Real.sqrt_pos.2 p)
    --> w : ↥VO;  l : dist v ((j ∘ₗ L) w) < √δ
    refine ⟨w, w.2, fun d => lt_of_le_of_lt ?_ ((Real.lt_sqrt dist_nonneg).1 l)⟩
    --> d : Bool
    --> ⊢ (ω fun x => ‖(fun d x => t d x - (1 + ↑(pm s)) / 2 * a d) d x - Lop s (↑w) d x‖ ^ 2) ≤ dist v ((j ∘ₗ L) w) ^ 2
    exact (ω_congr fun x => by simp [K, L]).trans_le (M (u := ⟨t, o⟩ - K a - L w) (by simp [← e, dist_eq_norm]) d)
  have := (Submodule.isClosed_sup_finiteDimensional _ (j ∘ₗ K).range (j ∘ₗ L).range.isClosed_topologicalClosure).completeSpace_coe
  --> this : CompleteSpace ↑↑((j ∘ₗ L).range.topologicalClosure ⊔ (j ∘ₗ K).range)
  refine Submodule.orthogonal_eq_bot_iff.1 (eq_bot_iff.2 fun v m => ?_)
  --> v : H;  m : v ∈ ((j ∘ₗ L).range.topologicalClosure ⊔ (j ∘ₗ K).range)ᗮ  ⊢ v ∈ ⊥
  obtain ⟨r, e, t⟩ := mem_closure_iff_seq_limit.1 (D v)
  --> o : ∀ (d : Bool), Ob (t✝ d);  r : ℕ → H;  e : ∀ (n : ℕ), r n ∈ Set.range ⇑j
  --> t : Tendsto r atTop (𝓝 v)
  choose u e using e
  --> u : ℕ → ↥VO;  e : ∀ (n : ℕ), j (u n) = r n
  obtain rfl := funext e
  --> t : Tendsto (fun x => j (u x)) atTop (𝓝 v);  e : ∀ (n : ℕ), j (u n) = (fun x => j (u x)) n
  have T (w) := t.inner (𝕜 := ℂ) (tendsto_const_nhds (x := j w))
  --> T : ∀ (w : ↥VO), Tendsto (fun t => inner ℂ (j (u t)) (j w)) atTop (𝓝 (inner ℂ v (j w)))
  rw [Submodule.mem_orthogonal'] at m
  --> m : ∀ u ∈ (j ∘ₗ L).range.topologicalClosure ⊔ (j ∘ₗ K).range, inner ℂ v u = 0
  have I (u v : VO) : inner ℂ (j u) (j v) = ∑ d, ω fun x => conj (u.1 d x) * v.1 d x := by
    rw [J, ip, ω_sum fun d => (u.2 d).star.mul (v.2 d)]
  refine D.eq_zero_of_inner_left ℂ fun w => tendsto_nhds_unique (T w) ?_
  --> w : ↥VO  ⊢ Tendsto (fun t => inner ℂ (j (u t)) (j w)) atTop (𝓝 0)
  simp only [I] at T ⊢
  --> T : ∀ (w : ↥VO), Tendsto (fun t => ∑ d, ω fun x => (starRingEnd ℂ) (↑(u t) d x) * ↑w d x) atTop (𝓝 (inner ℂ v (j w)))
  --> ⊢ Tendsto (fun t => ∑ d, ω fun x => (starRingEnd ℂ) (↑(u t) d x) * ↑w d x) atTop (𝓝 0)
  obtain ⟨C, c⟩ := t.norm.bddAbove_range
  --> C : ℝ;  c : C ∈ upperBounds (Set.range fun x => ‖j (u x)‖)
  rw [← sum_const_zero (s := (univ : Finset Bool))]
  --> ⊢ Tendsto (fun t => ∑ d, ω fun x => (starRingEnd ℂ) (↑(u t) d x) * ↑w d x) atTop (𝓝 (∑ _x, 0))
  refine tendsto_finset_sum _ fun d _ => weak0 (s := s) (u := fun n d x => conj ((u n).1 d x))
    (fun d => ⟨fun n => ((u n).2 d).star, C ^ 2, fun n => by simpa using M (c ⟨n, rfl⟩) d⟩) (fun w o b => ?_) (fun d => ?_) (fun ε e => ?_) d (w.2 d)
  --> d : Bool;  x✝ : d ∈ univ;  w : ℕ → Bool → Ω → ℂ;  o : ∀ (n : ℕ) (d : Bool), Ob (w n d)
  --> b : ∀ (d : Bool), B2 fun n => Lop s (w n) d
  --> ⊢ Tendsto (fun n => ω fun x => ∑ d, (starRingEnd ℂ) (↑(u n) d x) * Lop s (w n) d x) atTop (𝓝 0)
  · choose C c using fun d => (b d).2
    --> c✝ : C✝ ∈ upperBounds (Set.range fun x => ‖j (u x)‖);  C : Bool → ℝ
    --> c : ∀ (d : Bool) (n : ℕ), (ω fun x => ‖(fun n => Lop s (w n) d) n x‖ ^ 2) ≤ C d
    refine squeeze_zero_norm (fun n => ?_) (zero_mul √(∑ d, C d) ▸ (tendsto_iff_norm_sub_tendsto_zero.1 t).mul_const _)
    --> n : ℕ
    --> ⊢ ‖ω fun x => ∑ d, (starRingEnd ℂ) (↑(u n) d x) * Lop s (w n) d x‖ ≤ ‖j (u n) - v‖ * √(∑ d, C d)
    grw [← Real.le_sqrt_of_sq_le ((N (L ⟨w n, o n⟩)).trans_le (sum_le_sum fun d _ => c d n)), ← norm_inner_le_norm (𝕜 := ℂ),
      inner_sub_left, m (j (L _)) (Submodule.mem_sup_left (Submodule.le_topologicalClosure _ ((j ∘ₗ L).mem_range_self _))), J, sub_zero]; /-> ⊢ ‖ω fun x => ∑ d, (starRingEnd ℂ) (↑(u n) d x) * Lop s (w n) d x‖ ≤ ‖ip ↑(u n) ↑(L ⟨w n, ⋯⟩)‖ -/ rfl
  --> x✝ : d✝ ∈ univ;  d : Bool
  --> ⊢ Tendsto (fun n => (1 + ↑(pm s)) / 2 * ω fun x => (starRingEnd ℂ) (↑(u n) d x)) atTop (𝓝 0)
  · have := T (K (Pi.single d 1))
    --> this : Tendsto (fun t => ∑ d_1, ω fun x => (starRingEnd ℂ) (↑(u t) d_1 x) * ↑(K (Pi.single d 1)) d_1 x) atTop (𝓝 (inner ℂ v (j (K (Pi.single d 1)))))
    rw [m (j (K _)) (Submodule.mem_sup_right ((j ∘ₗ K).mem_range_self _))] at this
    --> this : Tendsto (fun t => ∑ d_1, ω fun x => (starRingEnd ℂ) (↑(u t) d_1 x) * ↑(K (Pi.single d 1)) d_1 x) atTop (𝓝 0)
    refine this.congr fun n => ?_
    --> n : ℕ  ⊢ (∑ d_1, ω fun x => (starRingEnd ℂ) (↑(u n) d_1 x) * ↑(K (Pi.single d 1)) d_1 x) = …
    rw [mul_comm, ← ω_mulc _ ((u n).2 d).star]; /-> ⊢ … = ω fun x => (starRingEnd ℂ) (↑(u n) d x) * ((1 + ↑(pm s)) / 2) -/ cases d <;> simp [K]
  --> d : Bool;  x✝ : d ∈ univ;  ε : ℝ;  e : ε > 0
  --> ⊢ ∃ m, ∀ᶠ (n : ℕ) in atTop, ∀ (d : Bool), (ω fun x => ‖(starRingEnd ℂ) (↑(u n) d x) - (starRingEnd ℂ) (↑(u m) d x)‖ ^ 2) ≤ ε ^ 2
  · obtain ⟨m, h⟩ := Metric.cauchySeq_iff'.1 t.cauchySeq ε e
    --> m : ℕ;  h : ∀ n ≥ m, dist (j (u n)) (j (u m)) < ε
    exact ⟨m, eventually_atTop.2 ⟨m, fun n l d => by
      --> x✝ : d✝ ∈ univ;  n : ℕ;  l : m ≤ n
      simpa [← map_sub] using M (u := u n - u m) (by simpa [dist_eq_norm] using (h n l).le) d⟩⟩
alias_q cor0_q

noncomputable def tg (a : ℂ) (d : Bool) (x : Ω) : ℂ := if d then cc (0, true) x - a else 0
lemma ob_tg_q (a d) : Ob (tg a d) := by unfold tg; /-> ⊢ Ob fun x => if d = true then cc (0, true) x - a else 0 -/ fun_prop
alias_q ob_tg_q
attribute [fun_prop] ob_tg
lemma cor1_q : ∃ a, ∀ s, Cor s (tg a) := by
  obtain ⟨a, h⟩ := cor0 false (ob_tg 0)
  --> a : Bool → ℂ;  h : Cor false fun d x => tg 0 d x - (1 + ↑(pm false)) / 2 * a d
  refine ⟨a true, Bool.rec (fun δ p => ?_) (by simpa [pm] using cor0 true (ob_tg (a true)))⟩
  --> δ : ℝ;  p : δ > 0
  --> ⊢ ∃ w, (∀ (d : Bool), Ob (w d)) ∧ ∀ (d : Bool), (ω fun x => ‖tg (a true) d x - Lop false w d x‖ ^ 2) < δ
  obtain ⟨w, _, h⟩ := h δ p
  --> w : Bool → Ω → ℂ;  left✝ : ∀ (d : Bool), Ob (w d)
  --> h : ∀ (d : Bool), (ω fun x => ‖(fun d x => tg 0 d x - (1 + ↑(pm false)) / 2 * a d) d x - Lop false w d x‖ ^ 2) < δ
  refine ⟨fun d x => (w d x - pm d * w d (θ false (τ (if d then 0 else dir false) x))) / 2, fun _ => by fun_prop, fun d => ?_⟩
  --> d : Bool
  --> ⊢ (ω fun x => ‖tg (a true) d x - Lop false (fun d x => (w d x - ↑(pm d) * w d (θ false (τ (if d = true then 0 else dir false) x))) / 2) d x‖ ^ 2) < δ
  obtain ⟨r, _, e⟩ : ∃ r, Ob r ∧ r = fun x => tg 0 d x - (1 + pm false) / 2 * a d - Lop false w d x := ⟨_, by fun_prop, rfl⟩
  refine (ω_le (g := fun x => 2 * (‖r x‖ ^ 2 + ‖r (θ false (τ (if d then 0 else dir false) x))‖ ^ 2) / 2 ^ 2) fun x => ?_).trans_lt ?_
  --> x : Ω  ⊢ … ≤ 2 * (‖r x‖ ^ 2 + ‖r (θ false (τ (if d = true then 0 else dir false) x))‖ ^ 2) / 2 ^ 2
  · grw [← add_sq_le, ← div_pow]; gcongr
    --> ⊢ … ≤ (‖r x‖ + …) / 2
    refine le_trans (b := ‖(r x - pm d * r (θ false (τ (if d then 0 else dir false) x))) / 2‖) (congrArg _ ?_).le
      (by grw [norm_div, norm_sub_le]; /-> ⊢ (‖r x‖ + ‖↑(pm d) * …‖) / ‖2‖ ≤ (‖r x‖ + ‖r (θ false (τ (if d = true then 0 else dir false) x))‖) / 2 -/ simp)
    --> ⊢ … = (r x - ↑(pm d) * …) / 2
    cases d <;> simp [e, Lop, gr, cg, Tw, tg, pm, ξ, τ_θ, cc_θ, rb, rf, dir, Prod.mk_zero_zero] <;> ring
  --> ⊢ (ω fun x => 2 * (‖r x‖ ^ 2 + ‖r (θ false (τ (if d = true then 0 else dir false) x))‖ ^ 2) / 2 ^ 2) < δ
  wlin; rw [((sy_θ _).comp (sy_τ _)).ω (‖r ·‖ ^ 2), e]; /-> ⊢ 2 * ((ω fun x => ‖(fun x => tg 0 d x - (1 + ↑(pm false)) / 2 * a d - Lop false w d x) x‖ ^ 2) + ω fun x => ‖(fun x => tg 0 d x - (1 + ↑(pm false)) / 2 * a d - Lop false w d x) x‖ ^ 2) / 2 ^ 2 < δ -/ linarith [h d]
alias_q cor1_q
noncomputable def abar : ℂ := cor1.choose

noncomputable def Λ (a b : ℤ) : Finset Site := Ico a b ×ˢ Ico a b
lemma mem_Λ_q {a b p} : p ∈ Λ a b ↔ (a ≤ p.1 ∧ p.1 < b) ∧ a ≤ p.2 ∧ p.2 < b := by simp [Λ]
alias_q mem_Λ_q
variable {B E : Finset Bond} {c v : CV} {D : Dom}
lemma curl_eq_q {z} (h : Around B 1 z) (j : CV) : ∑ b ∈ B, j b * cg (Pi.single z 1) b = curl j z := by
  have e (b) : j b * cg (Pi.single z 1) b = ∑ d, pm d * ((if b = (z + dir !d, d) then j b else 0) - if b = (z, d) then j b else 0) := by
    rcases b with ⟨p, _ | _⟩ <;> simp [cg, pm, Pi.single_apply, sub_eq_iff_eq_add (a := p)] <;> simp [mul_sub]
  have := h.one; simp at this
  --> this : ((z, false) ∈ B ∧ (z + dir false, true) ∈ B ∧ (z - dir false, false) ∈ B) ∧ (z, true) ∈ B ∧ (z + dir true, false) ∈ B ∧ (z - dir true, true) ∈ B
  simp [e, sum_add_distrib, this, curl, pm]; /-> ⊢ j (z, true) - j (z + dir false, true) + (j (z + dir true, false) - j (z, false)) = j (z + dir true, false) - j (z, false) - (j (z + dir false, true) - j (z, true)) -/ ring
alias_q curl_eq_q
noncomputable def Harm (E : Finset Bond) (c v : CV) : Prop := ∀ z, Around E 1 z → curl v z = 0 ∧ dvg (c * v) z = 0
lemma Harm.orth_q (h : Harm E c v) {I : Finset Site} (a : ∀ z ∈ I, Around E 1 z) (F G : Site → ℂ) :
    ∑ e ∈ E, (c e * gr (fun z => if z ∈ I then F z else 0) e + cg (fun z => if z ∈ I then G z else 0) e) * v e = 0 := by
  trans ∑ z ∈ I, (F z * ∑ e ∈ E, (c * v) e * gr (Pi.single z 1) e + G z * ∑ e ∈ E, v e * cg (Pi.single z 1) e)
  --> ⊢ … = ∑ z ∈ I, (F z * ∑ e ∈ E, (c * v) e * gr (Pi.single z 1) e + G z * ∑ e ∈ E, v e * cg (Pi.single z 1) e)
  · simp only [mul_sum, ← sum_add_distrib]; rw [sum_comm]; congr! 1 with ⟨p, _ | _⟩ <;>
      simp [gr, cg, Pi.single_apply, mul_sub, sum_add_distrib] <;> split_ifs <;> ring
  --> ⊢ ∑ z ∈ I, (F z * ∑ e ∈ E, (c * v) e * gr (Pi.single z 1) e + G z * ∑ e ∈ E, v e * cg (Pi.single z 1) e) = 0
  exact sum_eq_zero fun z m => by rw [curl_eq (a z m), dvg_eq fun d => ((a z m).one d).imp_right (·.2)]; /-> z : Site;  m : z ∈ I  ⊢ F z * -dvg (c * v) z + G z * curl v z = 0 -/ simp [h z (a z m)]
alias_q Harm.orth_q
noncomputable def Box (L : ℕ) (D : Dom) (E : Finset Bond) : Prop := Λ 0 L ⊆ D.S ∧ E = {e ∈ bonds D.S | e.1 ∈ Λ 0 L}
lemma cc_bd_q (α β : ℂ) : ∃ C ≥ 0, ∀ D : Dom, ∀ e ∈ bonds D.S, ∫ x, ‖α * cc e x - β‖ ^ 2 ∂D.ν ≤ C := by
  obtain ⟨C, h⟩ := moment_le 2
  --> C : ℝ;  h : ∀ (D : Dom), ∀ e ∈ bonds D.S, ∫ (x : Ω), η e x ^ (2 * 2) ∂D.ν ≤ C
  refine ⟨2 * (‖α - β‖ ^ 2 + ‖α‖ ^ 2 * (2 * (|C| + ∫ t, t ^ 2 ∂N2))), by positivity, fun D e m => ?_⟩
  --> D : Dom;  e : Bond;  m : e ∈ bonds D.S
  --> ⊢ ∫ (x : Ω), ‖α * cc e x - β‖ ^ 2 ∂D.ν ≤ 2 * (‖α - β‖ ^ 2 + ‖α‖ ^ 2 * (2 * (|C| + ∫ (t : ℝ), t ^ 2 ∂N2)))
  refine (i_le (G := fun x => 2 * (‖α - β‖ ^ 2 + ‖α‖ ^ 2 * (2 * (η e x ^ (2 * 2) + sg e x ^ 2)))) fun x => ?_).trans ?_
  --> x : Ω  ⊢ ‖α * cc e x - β‖ ^ 2 ≤ 2 * (‖α - β‖ ^ 2 + ‖α‖ ^ 2 * (2 * (η e x ^ (2 * 2) + sg e x ^ 2)))
  · grw [show α * cc e x - β = α - β + α * (η e x ^ 2 + sg e x * .I) by rw [cc]; ring, norm_add_le, add_sq_le, norm_mul, mul_pow,
      norm_add_le, add_sq_le]; /-> ⊢ 2 * (‖α - β‖ ^ 2 + ‖α‖ ^ 2 * (2 * (‖↑(η e x) ^ 2‖ ^ 2 + ‖↑(sg e x) * Complex.I‖ ^ 2))) ≤ … -/ simp [← pow_mul]
  --> ⊢ ∫ (x : Ω), 2 * (‖α - β‖ ^ 2 + ‖α‖ ^ 2 * (2 * (η e x ^ (2 * 2) + sg e x ^ 2))) ∂D.ν ≤ …
  ilin; grw [h D e m, ← le_abs_self, ← mp_int ((γ_eval e).comp (measurePreserving_snd (μ := D.μ))) (by fun_prop)]; /-> ⊢ 2 * (‖α - β‖ ^ 2 + ‖α‖ ^ 2 * (2 * (C + ∫ (x : Ω), sg e x ^ 2 ∂D.ν))) ≤ 2 * (‖α - β‖ ^ 2 + ‖α‖ ^ 2 * (2 * (C + ∫ (x : Cfg × (Bond → ℝ)), ((fun σ => σ e) ∘ Prod.snd) x ^ 2 ∂D.μ.prod γ))) -/ rfl
alias_q cc_bd_q

lemma constit_q (s) (p : 0 < δ) : ∀ᶠ L : ℕ in atTop, ∀ D E, Box L D E → ∃ ρ : Bond → Ω → ℂ, (∀ e, Ob (ρ e)) ∧
    ∑ e ∈ E, ∫ x, ‖ρ e x‖ ^ 2 ∂D.ν ≤ 3 * δ * L ^ 2 ∧ ∀ x v, Harm E (cv x) v → ∑ e ∈ E, vf s (tg abar) x e * v e = ∑ e ∈ E, ρ e x * v e := by
  obtain ⟨w, _, h⟩ : ∃ w, _ ∧ ∀ d, ω (fun x => ‖tg abar d x - Lop s w d x‖ ^ 2) < δ := cor1.choose_spec s δ p
  --> w : Bool → Ω → ℂ;  left✝ : ∀ (d : Bool), Ob (w d)
  --> h : ∀ (d : Bool), (ω fun x => ‖tg abar d x - Lop s w d x‖ ^ 2) < δ
  obtain ⟨W, _, hW⟩ : ∃ W : Bool → Ω → ℝ, (∀ d, Ob (W d)) ∧ W = fun d x => (‖tg abar d x‖ + (‖cc (0, d) x‖ *
    (‖w true (τ (dir d) x)‖ + ‖w true x‖) + (‖w false x‖ + ‖w false (τ (-dir !d) x)‖))) ^ 2 := ⟨_, fun _ => by fun_prop, rfl⟩
  obtain ⟨K, K0, k⟩ := cc_bd 1 abar
  --> K : ℝ;  K0 : K ≥ 0;  k : ∀ (D : Dom), ∀ e ∈ bonds D.S, ∫ (x : Ω), ‖1 * cc e x - abar‖ ^ 2 ∂D.ν ≤ K
  obtain ⟨C, KC, c⟩ := ((eventually_ge_atTop K).and (eventually_all.2 fun d => eventually_gt_atTop (ω (W d)))).exists
  --> C : ℝ;  KC : K ≤ C;  c : ∀ (i : Bool), ω (W i) < C
  have U {f : Ω → ℝ} {C} (l : ω f < C) (o : Ob f := by fun_prop) : ∀ᶠ n in atTop, ∀ (D : Dom) z, (∀ p ∈ bx n, z + p ∈ D.S) → ∫ x, f (τ z x) ∂D.ν ≤ C :=
    (o.unif (Iic_mem_nhds l)).mono fun n h D z => τ_eq z ▸ h D (.tr z) _ (sh_inj z) (τ_eq z ▸ o.sy (sy_τ z))
  obtain ⟨n, u⟩ := (eventually_all.2 fun d => (U (h d)).and (U (c d))).exists
  --> n : ℕ
  --> u : ∀ (i : Bool), (∀ (D : Dom) (z : Site), (∀ p ∈ bx n, z + p ∈ D.S) → ∫ (x : Ω), ‖tg abar i (τ z x) - Lop s w i (τ z x)‖ ^ 2 ∂D.ν ≤ δ) ∧ ∀ (D : Dom) (z : Site), (∀ p ∈ bx n, z + p ∈ D.S) → ∫ (x : Ω), W i (τ z x) ∂D.ν ≤ C
  filter_upwards [eventually_ge_atTop (2 * n + 6), (tendsto_natCast_atTop_atTop.atTop_mul_const p).eventually_ge_atTop (8 * (n + 3) * C)]
    with L l l' D E ⟨b, hE⟩
  --> L : ℕ;  l : 2 * n + 6 ≤ L;  l' : 8 * (↑n + 3) * C ≤ ↑L * δ;  D : Dom;  E : Finset Bond
  --> b : Λ 0 ↑L ⊆ D.S;  hE : E = {e ∈ bonds D.S | e.1 ∈ Λ 0 ↑L}
  have i {p : Site} (h) := b (mem_Λ (p := p).2 h)
  --> i : ∀ {p : Site}, (0 ≤ p.1 ∧ p.1 < ↑L) ∧ 0 ≤ p.2 ∧ p.2 < ↑L → p ∈ D.S
  refine ⟨fun e x => vf s (tg abar) x e - (cc e x * gr (fun z => if z ∈ Λ (n + 2) (L - n - 2) then Tw s (w true) x z else 0) e +
    cg (fun z => if z ∈ Λ (n + 2) (L - n - 2) then Tw s (w false) x z else 0) e), fun _ => by unfold gr cg; fun_prop, ?_, fun x v h => ?_⟩
  swap
  --> x : Ω;  v : CV;  h : Harm E (cv x) v
  --> ⊢ ∑ e ∈ E, vf s (tg abar) x e * v e = ∑ e ∈ E, (fun e x => vf s (tg abar) x e - (cc e x * gr (fun z => if z ∈ Λ (↑n + 2) (↑L - ↑n - 2) then Tw s (w true) x z else 0) e + cg (fun z => if z ∈ Λ (↑n + 2) (↑L - ↑n - 2) then Tw s (w false) x z else 0) e)) e x * v e
  · simp only [sub_mul, sum_sub_distrib]
    --> ⊢ ∑ e ∈ E, vf s (tg abar) x e * v e = ∑ x_1 ∈ E, vf s (tg abar) x x_1 * v x_1 - ∑ x_1 ∈ E, (cc x_1 x * gr … x_1 + cg … x_1) * v x_1
    refine (sub_eq_self.2 (h.orth (fun z m ⟨p, d⟩ n => ?_) ..)).symm
    --> u : ∀ (i : Bool), (∀ (D : Dom) (z : Site), (∀ p ∈ bx n✝, z + p ∈ D.S) → …) ∧ ∀ (D : Dom) (z : Site), (∀ p ∈ bx n✝, z + p ∈ D.S) → ∫ (x : Ω), W i (τ z x) ∂D.ν ≤ C
    --> l : 2 * n✝ + 6 ≤ L;  l' : 8 * (↑n✝ + 3) * C ≤ ↑L * δ;  z : Site;  m : z ∈ Λ (↑n✝ + 2) (↑L - ↑n✝ - 2)
    --> x✝ : Bond;  p : Site;  d : Bool;  n : (p, d) ∈ bb 1  ⊢ sh z (p, d) ∈ E
    simp only [mem_Λ, mem_bb, hE, mem_filter, mem_bonds] at m n ⊢
    --> m : (↑n✝ + 2 ≤ z.1 ∧ z.1 < ↑L - ↑n✝ - 2) ∧ ↑n✝ + 2 ≤ z.2 ∧ z.2 < ↑L - ↑n✝ - 2
    --> n : p.1.natAbs ≤ 1 ∧ p.2.natAbs ≤ 1
    --> ⊢ ((sh z (p, d)).1 ∈ D.S ∧ (sh z (p, d)).1 + dir (sh z (p, d)).2 ∈ D.S) ∧ (0 ≤ (sh z (p, d)).1.1 ∧ (sh z (p, d)).1.1 < ↑L) ∧ 0 ≤ (sh z (p, d)).1.2 ∧ (sh z (p, d)).1.2 < ↑L
    refine ⟨⟨i ?_, i ?_⟩, ?_⟩ <;> cases d <;> simp [sh, dir] <;> omega
  --> ⊢ ∑ e ∈ E, ∫ (x : Ω), ‖(fun e x => vf s (tg abar) x e - (cc e x * gr (fun z => if z ∈ Λ (↑n + 2) (↑L - ↑n - 2) then Tw s (w true) x z else 0) e + cg (fun z => if z ∈ Λ (↑n + 2) (↑L - ↑n - 2) then Tw s (w false) x z else 0) e)) e x‖ ^ 2 ∂D.ν ≤ 3 * δ * ↑L ^ 2
  have C0 := K0.trans KC
  --> C0 : 0 ≤ C
  refine (sum_le_inj (fun e => e) (Set.injOn_id _) (t := Λ 0 L ×ˢ univ) (g := fun e => δ + (C - if e.1 ∈ Λ (n + 3) (L - n - 3) then C else 0))
    (by simp [hE]) (fun ⟨z, d⟩ m => ?_) fun _ => by split_ifs <;> linarith).trans ?_
  --> ⊢ ∑ k ∈ Λ 0 ↑L ×ˢ univ, (δ + (C - if k.1 ∈ Λ (↑n + 3) (↑L - ↑n - 3) then C else 0)) ≤ 3 * δ * ↑L ^ 2
  · obtain ⟨m, rfl⟩ := exists_add_of_le l
    --> m : ℕ;  l : 2 * n + 6 ≤ 2 * n + 6 + m;  l' : 8 * (↑n + 3) * C ≤ ↑(2 * n + 6 + m) * δ
    --> b : Λ 0 ↑(2 * n + 6 + m) ⊆ D.S;  hE : E = {e ∈ bonds D.S | e.1 ∈ Λ 0 ↑(2 * n + 6 + m)}
    --> i : ∀ {p : Site}, (0 ≤ p.1 ∧ p.1 < ↑(2 * n + 6 + m)) ∧ 0 ≤ p.2 ∧ p.2 < ↑(2 * n + 6 + m) → p ∈ D.S
    --> ⊢ ∑ k ∈ Λ 0 ↑(2 * n + 6 + m) ×ˢ univ, (δ + (C - if k.1 ∈ Λ (↑n + 3) (↑(2 * n + 6 + m) - ↑n - 3) then C else 0)) ≤ 3 * δ * ↑(2 * n + 6 + m) ^ 2
    simp only [sum_product_right, sum_add_distrib, sum_sub_distrib, sum_ite_mem]
    --> ⊢ ∑ y, ∑ x ∈ Λ 0 ↑(2 * n + 6 + m), δ + (∑ y, ∑ x ∈ Λ 0 ↑(2 * n + 6 + m), C - ∑ x, ∑ x ∈ Λ 0 ↑(2 * n + 6 + m) ∩ …, C) ≤ 3 * δ * ↑(2 * n + 6 + m) ^ 2
    rw [inter_eq_right.2 fun _ => by simp only [mem_Λ]; /-> x✝ : Site  ⊢ (↑n + 3 ≤ x✝.1 ∧ x✝.1 < ↑(2 * n + 6 + m) - ↑n - 3) ∧ ↑n + 3 ≤ x✝.2 ∧ x✝.2 < ↑(2 * n + 6 + m) - ↑n - 3 → (0 ≤ x✝.1 ∧ x✝.1 < ↑(2 * n + 6 + m)) ∧ 0 ≤ x✝.2 ∧ x✝.2 < ↑(2 * n + 6 + m) -/ omega]
    --> ⊢ ∑ y, ∑ x ∈ Λ 0 ↑(2 * n + 6 + m), δ + (∑ y, ∑ x ∈ Λ 0 ↑(2 * n + 6 + m), C - ∑ x, ∑ x ∈ …, C) ≤ 3 * δ * ↑(2 * n + 6 + m) ^ 2
    simp only [sum_const, Λ, card_product, Int.card_Ico, sub_zero, Int.toNat_natCast, show ↑(2 * n + 6 + m) - n - 3 - (n + 3) = (m : ℤ) by omega]
    --> ⊢ #univ • ((2 * n + 6 + m) * (2 * n + 6 + m)) • δ + (#univ • ((2 * n + 6 + m) * (2 * n + 6 + m)) • C - #univ • (m * m) • C) ≤ 3 * δ * ↑(2 * n + 6 + m) ^ 2
    simp at l' ⊢; /-> l' : 8 * (↑n + 3) * C ≤ (2 * ↑n + 6 + ↑m) * δ  ⊢ 2 * ((2 * ↑n + 6 + ↑m) * (2 * ↑n + 6 + ↑m) * δ) + (2 * ((2 * ↑n + 6 + ↑m) * (2 * ↑n + 6 + ↑m) * C) - 2 * (↑m * ↑m * C)) ≤ 3 * δ * (2 * ↑n + 6 + ↑m) ^ 2 -/ nlinarith [mul_le_mul_of_nonneg_left l' (show (0 : ℝ) ≤ 2 * n + 6 + m by positivity), show 0 ≤ C * (n + 3) ^ 2 by positivity]
  --> x✝ : Site × Bool;  z : Site;  d : Bool;  m : (z, d) ∈ E
  --> ⊢ ∫ (x : Ω), ‖… (z, d) x‖ ^ 2 ∂D.ν ≤ δ + (C - if (z, d).1 ∈ Λ (↑n + 3) (↑L - ↑n - 3) then C else 0)
  have e (d) : (dir d).1 + (dir d).2 = 1 ∧ 0 ≤ (dir d).1 ∧ 0 ≤ (dir d).2 := by cases d <;> simp [dir]
  have := e d; have := e true; have := e false
  --> this✝¹ : (dir d).1 + (dir d).2 = 1 ∧ 0 ≤ (dir d).1 ∧ 0 ≤ (dir d).2
  --> this✝ : (dir true).1 + (dir true).2 = 1 ∧ 0 ≤ (dir true).1 ∧ 0 ≤ (dir true).2
  --> this : (dir false).1 + (dir false).2 = 1 ∧ 0 ≤ (dir false).1 ∧ 0 ≤ (dir false).2
  simp only [gr, cg, mem_Λ, Prod.fst_add, Prod.snd_add, Prod.fst_sub, Prod.snd_sub]
  by_cases a : z ∈ Λ n (L - n) <;> rw [mem_Λ] at a
  swap
  --> a : ¬((↑n ≤ z.1 ∧ z.1 < ↑L - ↑n) ∧ ↑n ≤ z.2 ∧ z.2 < ↑L - ↑n)  ⊢ (long)
  · simp (disch := omega) only [if_neg]
    --> ⊢ ∫ (x : Ω), ‖vf s (tg abar) x (z, d) - (cc (z, d) x * (0 - 0) + if d = true then 0 - 0 else 0 - 0)‖ ^ 2 ∂D.ν ≤ δ + (C - 0)
    cases d <;> simp [vf, tg] at k ⊢; /-> m : (z, false) ∈ E;  k : ∀ (D : Dom) (a b : ℤ), (((a, b), false) ∈ bonds D.S → ∫ (x : Ω), ‖cc ((a, b), false) x - abar‖ ^ 2 ∂D.ν ≤ K) ∧ (((a, b), true) ∈ bonds D.S → ∫ (x : Ω), ‖cc ((a, b), true) x - abar‖ ^ 2 ∂D.ν ≤ K)  ⊢ 0 ≤ δ + C -/ linarith
    --> m : (z, true) ∈ E;  this : (dir true).1 + (dir true).2 = 1 ∧ 0 ≤ (dir true).1 ∧ 0 ≤ (dir true).2
    --> k : ∀ (D : Dom) (a b : ℤ), (((a, b), false) ∈ bonds D.S → ∫ (x : Ω), ‖cc ((a, b), false) x - abar‖ ^ 2 ∂D.ν ≤ K) ∧ (((a, b), true) ∈ bonds D.S → ∫ (x : Ω), ‖cc ((a, b), true) x - abar‖ ^ 2 ∂D.ν ≤ K)
    --> ⊢ ∫ (x : Ω), ‖cc (z, true) x - abar‖ ^ 2 ∂D.ν ≤ δ + C
    linarith [(k D z.1 z.2).2 (mem_filter.1 (hE ▸ m)).1]
  --> a : (↑n ≤ z.1 ∧ z.1 < ↑L - ↑n) ∧ ↑n ≤ z.2 ∧ z.2 < ↑L - ↑n  ⊢ (long)
  have j (p) (m : p ∈ bx n) : z + p ∈ D.S := i (by rw [mem_bx] at m; simp; /-> p : Site;  m : p.1.natAbs ≤ n ∧ p.2.natAbs ≤ n  ⊢ (0 ≤ z.1 + p.1 ∧ z.1 + p.1 < ↑L) ∧ 0 ≤ z.2 + p.2 ∧ z.2 + p.2 < ↑L -/ omega)
  by_cases a : z ∈ Λ (n + 3) (L - n - 3) <;> rw [mem_Λ] at a
  --> a : (↑n + 3 ≤ z.1 ∧ z.1 < ↑L - ↑n - 3) ∧ ↑n + 3 ≤ z.2 ∧ z.2 < ↑L - ↑n - 3  ⊢ (long)
  · simp (disch := omega) only [if_pos]
    --> ⊢ ∫ (x : Ω), ‖vf s (tg abar) x (z, d) - (cc (z, d) x * (Tw s (w true) x (z + dir d) - Tw s (w true) x z) + if d = true then Tw s (w false) x z - Tw s (w false) x (z - dir false) else Tw s (w false) x (z - dir true) - Tw s (w false) x z)‖ ^ 2 ∂D.ν ≤ δ + (C - C)
    refine le_of_eq_of_le (i_congr fun x => ?_) (((u d).1 D z j).trans (by simp))
    --> x : Ω  ⊢ … = ‖tg abar d (τ z x) - Lop s w d (τ z x)‖ ^ 2
    rw [← norm_Tw s (h := fun x => _ - Lop s w d x)]; congr 2
    --> ⊢ … = Tw s (fun x => tg abar d x - Lop s w d x) x z
    cases d <;> simp [vf, Tw, Lop, gr, cg, sub_eq_add_neg] <;> ring
  --> a : ¬((↑n + 3 ≤ z.1 ∧ z.1 < ↑L - ↑n - 3) ∧ ↑n + 3 ≤ z.2 ∧ z.2 < ↑L - ↑n - 3)  ⊢ (long)
  refine (i_le (fun x => ?_) (Ob.mom (by fun_prop) D) (Ob.mom (by fun_prop) D)).trans (((u d).2 D z j).trans (by rw [if_neg a]; /-> ⊢ C ≤ δ + (C - 0) -/ linarith))
  --> x : Ω  ⊢ (long)
  have t (p) [Decidable p] (a : ℂ) : ‖if p then a else 0‖ ≤ ‖a‖ := by split_ifs <;> simp
  grw [norm_sub_le, norm_add_le, norm_mul]
  cases d <;> simp only [if_true, Bool.false_eq_true, if_false] <;> grw [norm_sub_le, norm_sub_le, t, t, t, t] <;>
    simp [vf, hW, sub_eq_add_neg, add_comm]
alias_q constit_q

lemma macro0_q (s) {C : ℝ} (c : 0 < C) (p : 0 < δ) : ∀ᶠ L : ℕ in atTop, ∀ D E (v : Bond → Ω → ℂ), Box L D E → (∀ e, Mom D.ν (v e)) →
    (∀ x, Harm E (cv x) (v · x)) → ∑ e ∈ E, ∫ x, ‖v e x‖ ^ 2 ∂D.ν ≤ C * L ^ 2 →
    ‖∫ x, ∑ e ∈ E, vf s (tg abar) x e * v e x ∂D.ν‖ ≤ δ * L ^ 2 := by
  filter_upwards [constit s (δ := δ ^ 2 / (12 * C)) (by positivity)] with L h D E v b _ H l
  --> L : ℕ
  --> h : ∀ (D : Dom) (E : Finset Bond), Box L D E → ∃ ρ, (∀ (e : Bond), Ob (ρ e)) ∧ ∑ e ∈ E, ∫ (x : Ω), ‖ρ e x‖ ^ 2 ∂D.ν ≤ 3 * (δ ^ 2 / (12 * C)) * ↑L ^ 2 ∧ ∀ (x : Ω) (v : CV), Harm E (cv x) v → ∑ e ∈ E, vf s (tg abar) x e * v e = ∑ e ∈ E, ρ e x * v e
  --> D : Dom;  E : Finset Bond;  v : Bond → Ω → ℂ;  b : Box L D E;  a✝ : ∀ (e : Bond), Mom D.ν (v e)
  --> H : ∀ (x : Ω), Harm E (cv x) fun x_1 => v x_1 x
  --> l : ∑ e ∈ E, ∫ (x : Ω), ‖v e x‖ ^ 2 ∂D.ν ≤ C * ↑L ^ 2
  obtain ⟨ρ, o, k, h⟩ := h D E b
  --> ρ : Bond → Ω → ℂ;  o : ∀ (e : Bond), Ob (ρ e)
  --> k : ∑ e ∈ E, ∫ (x : Ω), ‖ρ e x‖ ^ 2 ∂D.ν ≤ 3 * (δ ^ 2 / (12 * C)) * ↑L ^ 2
  --> h : ∀ (x : Ω) (v : CV), Harm E (cv x) v → ∑ e ∈ E, vf s (tg abar) x e * v e = ∑ e ∈ E, ρ e x * v e
  have o (e) := (o e).mom D
  --> o : ∀ (e : Bond), Mom D.ν (ρ e)
  simp only [fun x => h x _ (H x)]
  --> ⊢ ‖∫ (x : Ω), ∑ e ∈ E, ρ e x * v e x ∂D.ν‖ ≤ δ * ↑L ^ 2
  refine (i_norm fun x => norm_sum_le_of_le _ fun e _ => (norm_mul_le ..).trans (amgm (t := 2 * C / δ) (by positivity) ..)).trans ?_
  --> ⊢ ∫ (x : Ω), ∑ b ∈ E, (2 * C / δ * ‖ρ b x‖ ^ 2 + ‖v b x‖ ^ 2 / (2 * C / δ)) ∂D.ν ≤ δ * ↑L ^ 2
  ilin; grw [sum_add_distrib, ← mul_sum, ← sum_div, k, l]; field_simp; /-> ⊢ ↑L ^ 2 * (2 ^ 2 * 3 + 12) ≤ 2 * 12 * ↑L ^ 2 -/ linarith
alias_q macro0_q
end
end El

end
end

section

noncomputable section
namespace El
open MeasureTheory ProbabilityTheory Filter Topology Finset
open scoped ENNReal ComplexConjugate
set_option autoImplicit false
section
variable {B E E' : Finset Bond} {c : CV} {D : Dom} {e e' : Bond} {δ : ℝ}
noncomputable def resp (B E : Finset Bond) (c q : CV) (e : Bond) : ℂ := ∑ b ∈ E, q b * Res B c b e
lemma Pos1.resp_q (p : Pos1 c) (s : E ⊆ B) (q) : resp B E c q ∈ Grad B ∧
    (∀ ψ, ∑ b ∈ B, c b * resp B E c q b * gr ψ b = ∑ b ∈ E, q b * gr ψ b) ∧ ∑ b ∈ B, ‖resp B E c q b‖ ^ 2 ≤ ∑ b ∈ E, ‖q b‖ ^ 2 := by
  have g : El.resp B E c q ∈ Grad B := by
    convert (Grad B).sum_smul_mem (t := E) q fun b _ => (p.pos.sol b).1; ext; /-> x✝ : Bond  ⊢ resp B E c q x✝ = (∑ i ∈ E, q i • Res B c i) x✝ -/ simp [El.resp]
  have k (u) (m : u ∈ Grad B) : ∑ b ∈ B, c b * El.resp B E c q b * u b = ∑ b ∈ E, q b * u b := by
    simp only [El.resp, mul_sum, sum_mul]; rw [sum_comm]; congr! 1 with b
    --> b : Bond;  a✝ : b ∈ E  ⊢ ∑ x ∈ B, c x * (q b * Res B c b x) * u x = q b * u b
    rw [← (p.pos.sol b).2 u m, mul_sum]; congr! 1; /-> a✝ : x✝ ∈ B  ⊢ c x✝ * (q b * Res B c b x✝) * u x✝ = q b * (c x✝ * Res B c b x✝ * u x✝) -/ ring
  refine ⟨g, fun ψ => by simpa +contextual [inter_eq_left.2 s] using k _ ⟨ψ, rfl⟩, ?_⟩
  --> ⊢ ∑ b ∈ B, ‖resp B E c q b‖ ^ 2 ≤ ∑ b ∈ E, ‖q b‖ ^ 2
  generalize El.resp B E c q = v at *
  --> v : Bond → ℂ;  g : v ∈ Grad B;  k : ∀ u ∈ Grad B, ∑ b ∈ B, c b * v b * u b = ∑ b ∈ E, q b * u b
  --> ⊢ ∑ b ∈ B, ‖v b‖ ^ 2 ≤ ∑ b ∈ E, ‖q b‖ ^ 2
  have a : ∑ b ∈ B, 1 * ‖v b‖ ^ 2 ≤ ∑ b ∈ E, (‖q b‖ ^ 2 + ‖v b‖ ^ 2) / 2 := by
    refine le_trans (by gcongr; exact p _) ((energy_re.symm.trans (congrArg _ (k _ (grad_conj g)))).trans_le ?_)
    --> ⊢ (∑ b ∈ E, q b * (starRingEnd ℂ) (v b)).re ≤ ∑ b ∈ E, (‖q b‖ ^ 2 + ‖v b‖ ^ 2) / 2
    rw [Complex.re_sum]; gcongr; grw [Complex.re_le_norm, ← two_mul_le_add_sq]; /-> i : Bond;  a✝ : i ∈ E  ⊢ ‖q i * (starRingEnd ℂ) (v i)‖ ≤ 2 * ‖q i‖ * ‖v i‖ / 2 -/ simp [mul_assoc]
  rw [← sum_div, sum_add_distrib, ← mul_sum] at a
  --> a : 1 * ∑ i ∈ B, ‖v i‖ ^ 2 ≤ (∑ x ∈ E, ‖q x‖ ^ 2 + ∑ x ∈ E, ‖v x‖ ^ 2) / 2
  linarith [show ∑ b ∈ E, ‖v b‖ ^ 2 ≤ ∑ b ∈ B, ‖v b‖ ^ 2 by gcongr]
alias_q Pos1.resp_q
noncomputable def Rs (D : Dom) (e e' : Bond) (x : Ω) : ℂ := Res (bonds D.S) (cv x) e e'
lemma mom_Rs_q (e e') : Mom D.ν (Rs D e e') := (bh_res ..).hol.1
alias_q mom_Rs_q
attribute [fun_prop] mom_Rs
noncomputable def rsp (D : Dom) (E : Finset Bond) (k : ℝ × ℝ) (e : Bond) (x : Ω) : ℂ := ∑ b ∈ E, (k.1 * cc b x - k.2) * Rs D b e x
lemma mom_rsp_q (k e) : Mom D.ν (rsp D E k e) := by unfold rsp; /-> ⊢ Mom D.ν fun x => ∑ b ∈ E, (↑k.1 * cc b x - ↑k.2) * Rs D b e x -/ fun_prop
alias_q mom_rsp_q
attribute [fun_prop] mom_rsp
lemma rsp_le_q (k) : ∃ C > 0, ∀ (D : Dom) E E', E ⊆ bonds D.S → E' ⊆ bonds D.S → ∑ e ∈ E, ∫ x, ‖rsp D E' k e x‖ ^ 2 ∂D.ν ≤ #E' * C := by
  obtain ⟨C, _, h⟩ := cc_bd k.1 k.2
  --> C : ℝ;  left✝ : C ≥ 0
  --> h : ∀ (D : Dom), ∀ e ∈ bonds D.S, ∫ (x : Ω), ‖↑k.1 * cc e x - ↑k.2‖ ^ 2 ∂D.ν ≤ C
  refine ⟨C + 1, by linarith, fun D E E' s t => ?_⟩
  --> D : Dom;  E E' : Finset Bond;  s : E ⊆ bonds D.S;  t : E' ⊆ bonds D.S
  --> ⊢ ∑ e ∈ E, ∫ (x : Ω), ‖rsp D E' k e x‖ ^ 2 ∂D.ν ≤ ↑(#E') * (C + 1)
  have := i_le (m := D.ν) (F := fun x => ∑ e ∈ bonds D.S, ‖rsp D E' k e x‖ ^ 2) fun x => ((cv_pos x).resp t (k.1 * cc · x - k.2)).2.2
  --> this : ∫ (x : Ω), ∑ e ∈ bonds D.S, ‖rsp D E' k e x‖ ^ 2 ∂D.ν ≤ ∫ (x : Ω), ∑ b ∈ E', ‖↑k.1 * cc b x - ↑k.2‖ ^ 2 ∂D.ν
  ilin at this; grw [s, this, sum_le_sum fun e m => h D e (t m)]; /-> this : ∑ i ∈ bonds D.S, ∫ (x : Ω), ‖rsp D E' k i x‖ ^ 2 ∂D.ν ≤ ∑ i ∈ E', ∫ (x : Ω), ‖↑k.1 * cc i x - ↑k.2‖ ^ 2 ∂D.ν  ⊢ ∑ i ∈ E', C ≤ ↑(#E') * (C + 1) -/ simp [mul_add]
alias_q rsp_le_q
lemma card_Λ_q (L : ℕ) : #(Λ 0 L) = L ^ 2 := by simp [Λ, sq]
alias_q card_Λ_q

lemma macro1_q (s k) (p : 0 < δ) : ∀ᶠ L : ℕ in atTop, ∀ D E E' (o : Bool), Box L D E → E' ⊆ bonds D.S → #E' ≤ L ^ 2 →
    (∀ e ∈ E, e ∈ E' ↔ o ∧ e.2) →
    ‖∫ x, ∑ e ∈ E with e.2, ξ s e.1 * ((cc e x - abar) * (rsp D E' k e x - ↑(if o then k.1 else 0))) ∂D.ν‖ ≤ δ * L ^ 2 := by
  obtain ⟨C, _, c⟩ := rsp_le k
  --> C : ℝ;  left✝ : C > 0
  --> c : ∀ (D : Dom) (E E' : Finset Bond), E ⊆ bonds D.S → E' ⊆ bonds D.S → ∑ e ∈ E, ∫ (x : Ω), ‖rsp D E' k e x‖ ^ 2 ∂D.ν ≤ ↑(#E') * C
  filter_upwards [macro0 s (C := 2 * C + 4 * k.1 ^ 2) (by positivity) p] with L h D E E' o b t l i
  --> L : ℕ
  --> h : ∀ (D : Dom) (E : Finset Bond) (v : Bond → Ω → ℂ), Box L D E → (∀ (e : Bond), Mom D.ν (v e)) → (∀ (x : Ω), Harm E (cv x) fun x_1 => v x_1 x) → ∑ e ∈ E, ∫ (x : Ω), ‖v e x‖ ^ 2 ∂D.ν ≤ (2 * C + 4 * k.1 ^ 2) * ↑L ^ 2 → ‖∫ (x : Ω), ∑ e ∈ E, vf s (tg abar) x e * v e x ∂D.ν‖ ≤ δ * ↑L ^ 2
  --> D : Dom;  E E' : Finset Bond;  o : Bool;  b : Box L D E;  t : E' ⊆ bonds D.S;  l : #E' ≤ L ^ 2
  --> i : ∀ e ∈ E, e ∈ E' ↔ o = true ∧ e.2 = true
  have u : E ⊆ bonds D.S := b.2 ▸ filter_subset ..
  refine (congrArg _ (i_congr fun x => ?_)).trans_le
    (h D E (fun e x => rsp D E' k e x - ↑(if o ∧ e.2 then k.1 else 0)) b (fun _ => by fun_prop) (fun x z a => ?_) ?_)
  --> x : Ω
  --> ⊢ … = ∑ e ∈ E, vf s (tg abar) x e * (rsp D E' k e x - ↑(if o = true ∧ e.2 = true then k.1 else 0))
  · rw [sum_filter]; /-> ⊢ (∑ a ∈ E, if a.2 = true then ↑(ξ s a.1) * ((cc a x - abar) * (rsp D E' k a x - ↑(if o = true then k.1 else 0))) else 0) = … -/ congr! 1 with ⟨z, _ | _⟩ <;> simp [vf, Tw, tg, mul_assoc]
  --> x : Ω;  z : Site;  a : Around E 1 z
  --> ⊢ curl (fun x_1 => rsp D E' k x_1 x - ↑(if o = true ∧ x_1.2 = true then k.1 else 0)) z = 0 ∧ dvg (cv x * fun x_1 => rsp D E' k x_1 x - ↑(if o = true ∧ x_1.2 = true then k.1 else 0)) z = 0
  · obtain ⟨g, r, -⟩ := (cv_pos x).resp t (k.1 * cc · x - k.2)
    --> g : (resp (bonds D.S) E' (cv x) fun x_1 => ↑k.1 * cc x_1 x - ↑k.2) ∈ Grad (bonds D.S)
    --> r : ∀ (ψ : Site → ℂ), ∑ b ∈ bonds D.S, cv x b * resp (bonds D.S) E' (cv x) (fun x_1 => ↑k.1 * cc x_1 x - ↑k.2) b * gr ψ b = ∑ b ∈ E', (↑k.1 * cc b x - ↑k.2) * gr ψ b
    have a' : Around (bonds D.S) 1 z := fun e m => u (a e m)
    have g := a'.curl g
    --> g : curl (resp (bonds D.S) E' (cv x) fun x_1 => ↑k.1 * cc x_1 x - ↑k.2) z = 0
    rw [show resp _ _ _ _ = (rsp D E' k · x) from rfl] at g r
    --> r : ∀ (ψ : Site → ℂ), ∑ b ∈ bonds D.S, cv x b * (fun x_1 => rsp D E' k x_1 x) b * gr ψ b = …
    --> g : curl (fun x_1 => rsp D E' k x_1 x) z = 0
    have := dvg_eq (fun d => (a'.one d).imp_right (·.2)) fun e => cv x e * rsp D E' k e x - if e ∈ E' then k.1 * cc e x - k.2 else 0
    --> this : ∑ b ∈ bonds D.S, (cv x b * rsp D E' k b x - if b ∈ E' then ↑k.1 * cc b x - ↑k.2 else 0) * gr (Pi.single z 1) b = -dvg (fun e => cv x e * rsp D E' k e x - if e ∈ E' then ↑k.1 * cc e x - ↑k.2 else 0) z
    simp only [sub_mul (cv x _ * _), sum_sub_distrib, r] at this
    --> this : ∑ b ∈ E', (↑k.1 * cc b x - ↑k.2) * gr (Pi.single z 1) b - ∑ x_1 ∈ bonds D.S, (if x_1 ∈ E' then ↑k.1 * cc x_1 x - ↑k.2 else 0) * gr (Pi.single z 1) x_1 = …
    simp [inter_eq_right.2 t, dvg, fun d => i _ (a.one d).1, fun d => i _ (a.one d).2.2, curl, cv] at this g ⊢
    --> g : rsp D E' k (z + dir true, false) x - rsp D E' k (z, false) x - (rsp D E' k (z + dir false, true) x - rsp D E' k (z, true) x) = 0
    --> this : 0 = (cc (z - dir true, true) x * rsp D E' k (z - dir true, true) x + cc (z - dir false, false) x * rsp D E' k (z - dir false, false) x - if o = true then ↑k.1 * cc (z - dir true, true) x - ↑k.2 else 0) - (cc (z, true) x * rsp D E' k (z, true) x + cc (z, false) x * rsp D E' k (z, false) x - if o = true then ↑k.1 * cc (z, true) x - ↑k.2 else 0)
    --> ⊢ (long)
    refine ⟨g, .trans ?_ (neg_eq_zero.2 this.symm)⟩; cases o <;> simp; /-> i : ∀ e ∈ E, e ∈ E' ↔ true = true ∧ e.2 = true;  this : 0 = (… - if true = true then … else 0) - (… - if true = true then ↑k.1 * cc (z, true) x - ↑k.2 else 0)  ⊢ (long) -/ ring
  --> ⊢ ∑ e ∈ E, ∫ (x : Ω), ‖rsp D E' k e x - ↑(if o = true ∧ e.2 = true then k.1 else 0)‖ ^ 2 ∂D.ν ≤ (2 * C + 4 * k.1 ^ 2) * ↑L ^ 2
  have : #E ≤ L ^ 2 * 2 := (card_le_card (t := Λ 0 L ×ˢ univ) fun e => by simp [b.2]).trans (by simp [card_Λ])
  refine (sum_le_sum fun e _ => i_le (G := fun x => 2 * (‖rsp D E' k e x‖ ^ 2 + k.1 ^ 2)) fun x => ?_).trans ?_
  --> e : Bond;  x✝ : e ∈ E;  x : Ω
  --> ⊢ ‖rsp D E' k e x - ↑(if o = true ∧ e.2 = true then k.1 else 0)‖ ^ 2 ≤ 2 * (‖rsp D E' k e x‖ ^ 2 + k.1 ^ 2)
  · grw [norm_sub_le, add_sq_le]; /-> ⊢ 2 * (‖rsp D E' k e x‖ ^ 2 + ‖…‖ ^ 2) ≤ … -/ split_ifs <;> simp [sq_nonneg]
  --> ⊢ ∑ i ∈ E, ∫ (x : Ω), 2 * (‖rsp D E' k i x‖ ^ 2 + k.1 ^ 2) ∂D.ν ≤ (2 * C + 4 * k.1 ^ 2) * ↑L ^ 2
  ilin; grw [← mul_sum, sum_add_distrib, c D E E' u t, l, sum_const, nsmul_eq_mul, this]; push_cast; /-> ⊢ 2 * (↑L ^ 2 * C + ↑L ^ 2 * 2 * k.1 ^ 2) ≤ (2 * C + 4 * k.1 ^ 2) * ↑L ^ 2 -/ linarith
alias_q macro1_q

noncomputable def sqD (L : ℕ) : Dom := ⟨Λ 0 (L + 1), by simp [mem_Λ], conn_of (fun p => p.1.natAbs + p.2.natAbs) fun q m => by
  --> ⊢ q = 0 ∨ ∃ p ∈ Λ 0 (↑L + 1), adj p q ∧ p.1.natAbs + p.2.natAbs < q.1.natAbs + q.2.natAbs
  by_contra! h
  --> h : q ≠ 0 ∧ ∀ p ∈ Λ 0 (↑L + 1), adj p q → q.1.natAbs + q.2.natAbs ≤ p.1.natAbs + p.2.natAbs  ⊢ False
  have := And.intro (h.2 (q.1 - 1, q.2)) (h.2 (q.1, q.2 - 1))
  --> this : ((q.1 - 1, q.2) ∈ Λ 0 (↑L + 1) → adj (q.1 - 1, q.2) q → q.1.natAbs + q.2.natAbs ≤ (q.1 - 1, q.2).1.natAbs + (q.1 - 1, q.2).2.natAbs) ∧ ((q.1, q.2 - 1) ∈ Λ 0 (↑L + 1) → adj (q.1, q.2 - 1) q → q.1.natAbs + q.2.natAbs ≤ (q.1, q.2 - 1).1.natAbs + (q.1, q.2 - 1).2.natAbs)
  replace h := h.1
  --> h : q ≠ 0
  simp [mem_Λ, adj, Prod.ext_iff] at *; /-> m : (0 ≤ q.1 ∧ q.1 ≤ ↑L) ∧ 0 ≤ q.2 ∧ q.2 ≤ ↑L;  this : (1 ≤ q.1 → q.1 ≤ ↑L + 1 → 0 ≤ q.2 → q.2 ≤ ↑L → q.1.natAbs ≤ (q.1 - 1).natAbs) ∧ (0 ≤ q.1 → q.1 ≤ ↑L → 1 ≤ q.2 → q.2 ≤ ↑L + 1 → q.2.natAbs ≤ (q.2 - 1).natAbs);  h : q.1 = 0 → ¬q.2 = 0 -/ omega⟩
lemma sum_sq_q (L : ℕ) (f : Bond → ℝ) : ∑ e ∈ bonds (sqD L).S, f e = ∑ i : Fin L, ∑ j : Fin (L + 1), (f ((i, j), true) + f ((j, i), false)) := by
  have this (d) : (sqD L).S.filter (· + dir d ∈ (sqD L).S) = Ico 0 (L + (!d).toNat : ℤ) ×ˢ Ico 0 (L + d.toNat : ℤ) := by
    ext; /-> a✝ : Site  ⊢ a✝ ∈ {x ∈ (sqD L).S | x + dir d ∈ (sqD L).S} ↔ a✝ ∈ Ico 0 (↑L + ↑(!d).toNat) ×ˢ Ico 0 (↑L + ↑d.toNat) -/ cases d <;> simp [sqD, mem_Λ, dir] <;> omega
  rw [bonds, sum_filter, sum_product_right]; simp only [← sum_filter, this]
  --> ⊢ ∑ x, ∑ x_1 ∈ Ico 0 (↑L + ↑(!x).toNat) ×ˢ Ico 0 (↑L + ↑x.toNat), f (x_1, x) = …
  simp [sum_product, Int.Ico_eq_finset_map, sum_range, sum_add_distrib]; /-> ⊢ ∑ x, ∑ x_1, f ((↑↑x, ↑↑x_1), true) + ∑ x, ∑ x_1, f ((↑↑x, ↑↑x_1), false) = ∑ x, ∑ x_1, f ((↑↑x, ↑↑x_1), true) + ∑ x, ∑ x_1, f ((↑↑x_1, ↑↑x), false) -/ exact congrArg _ Finset.sum_comm
alias_q sum_sq_q
open Problem in
lemma tilt_eq_q (L) : tiltVariance L = ∫ x, (∑ e ∈ bonds (sqD L).S with e.2, η e x) ^ 2 ∂(sqD L).ν := by
  set D := sqD L
  --> ⊢ tiltVariance L = ∫ (x : Ω), (∑ e ∈ bonds D.S with e.2 = true, η e x) ^ 2 ∂D.ν
  let P (φ : Cfg) : Heights L := fun p => φ (p.1, p.2)
  have a : MeasurePreserving P (leb D.S) volume := by
    let e := Equiv.ofBijective (fun p : Fin (L + 1) × Fin (L + 1) => (⟨(p.1, p.2), mem_Λ.2 (by simp; omega)⟩ : D.S))
      ⟨fun _ _ h => by simpa [Prod.ext_iff, Fin.ext_iff] using congrArg (·.1) h, fun ⟨p, m⟩ => have := mem_Λ.1 m
        ⟨(⟨p.1.toNat, by omega⟩, ⟨p.2.toNat, by omega⟩), by simp [this]⟩⟩
    refine ⟨by fun_prop, .trans ?_ (volume_preserving_arrowCongr' e.symm (.refl ℝ) (.id _)).2⟩
    --> ⊢ Measure.map P (leb D.S) = Measure.map ⇑(MeasurableEquiv.arrowCongr' e.symm (MeasurableEquiv.refl ℝ)) ℙ
    rw [leb, Measure.map_map (by fun_prop) (by fun_prop)]; congr 1; ext x p; /-> x : ↥D.S → ℝ;  p : Fin (L + 1) × Fin (L + 1)  ⊢ (P ∘ Function.updateFinset 0 D.S) x p = (MeasurableEquiv.arrowCongr' e.symm (MeasurableEquiv.refl ℝ)) x p -/ exact dif_pos (e p).2
  have b : MeasurePreserving (fun x => x.1 + ind D.S x.2) ((leb (D.S.erase 0)).prod volume) (leb D.S) :=
    ⟨by fun_prop, Measure.ext_of_lintegral _ fun F m => by
      --> F : (Site → ℝ) → ℝ≥0∞;  m : Measurable F
      --> ⊢ ∫⁻ (a : Site → ℝ), F a ∂Measure.map (fun x => x.1 + ind D.S x.2) ((leb (D.S.erase 0)).prod ℙ) = ∫⁻ (a : Site → ℝ), F a ∂leb D.S
      rw [leb_block D.zero le_rfl m, lintegral_map m (by fun_prop), lintegral_prod _ (by fun_prop)]⟩
  have e (φ) : energy (P φ) = Ham D.S φ := by simp [Ham, D, sum_sq, energy, P, gr, dir]
  have t (φ) : tilt (P φ) = ∑ e ∈ bonds D.S with e.2, gr φ e := by
    rw [sum_filter, sum_sq, sum_comm]
    --> ⊢ tilt (P φ) = ∑ y, ∑ x, ((if ((↑↑x, ↑↑y), true).2 = true then gr φ ((↑↑x, ↑↑y), true) else 0) + if ((↑↑y, ↑↑x), false).2 = true then gr φ ((↑↑y, ↑↑x), false) else 0)
    exact sum_congr rfl fun j _ => by simpa [P, gr, dir, sum_range] using (sum_range_sub (φ ⟨·, j⟩) L).symm
  have k (n : ℕ) : ∫ φ : Heights L, tilt φ ^ n * weight φ = (∫ φ, (-Ham D.S φ).exp * tilt (P φ) ^ n ∂leb (D.S.erase 0)) * ∫ t : ℝ, (-2⁻¹ * t ^ 2).exp := by
    rw [← mp_int (a.comp b) (by unfold tilt weight energy; fun_prop), ← integral_prod_mul]
    --> ⊢ ∫ (x : (Site → ℝ) × ℝ), tilt ((P ∘ fun x => x.1 + ind D.S x.2) x) ^ n * weight ((P ∘ fun x => x.1 + ind D.S x.2) x) ∂(leb (D.S.erase 0)).prod ℙ = ∫ (z : (Site → ℝ) × ℝ), Real.exp (-Ham D.S z.1) * tilt (P z.1) ^ n * Real.exp (-2⁻¹ * z.2 ^ 2) ∂(leb (D.S.erase 0)).prod ℙ
    refine integral_congr_ae ((Measure.quasiMeasurePreserving_fst.ae (leb_ae _)).mono fun x h => ?_)
    --> x : (Site → ℝ) × ℝ;  h : ∀ i ∉ D.S.erase 0, x.1 i = 0  ⊢ (fun x => …) x = (fun z => …) x
    simp only [Function.comp, weight, e, t, inv_Ham D.S (x.1 + ind D.S x.2) x.1 x.2 fun _ m => by simp [ind, m]]
    --> ⊢ (∑ e ∈ bonds D.S with e.2 = true, gr (x.1 + ind D.S x.2) e) ^ n * Real.exp (-Ham D.S x.1 - P (x.1 + ind D.S x.2) (0, 0) ^ 2 / 2) = Real.exp (-Ham D.S x.1) * (∑ e ∈ bonds D.S with e.2 = true, gr x.1 e) ^ n * Real.exp (-2⁻¹ * x.2 ^ 2)
    rw [sum_congr rfl (g := gr x.1) fun e m => by simp [gr, ind, mem_bonds.1 (mem_filter.1 m).1], sub_eq_add_neg, Real.exp_add]
    --> ⊢ {e ∈ bonds D.S | e.2 = true}.sum (gr x.1) ^ n * (Real.exp (-Ham D.S x.1) * Real.exp (-(P (x.1 + ind D.S x.2) (0, 0) ^ 2 / 2))) = …
    simp [P, ind, Prod.mk_zero_zero, D.zero, h 0]; /-> ⊢ … * (Real.exp (-Ham D.S x.1) * Real.exp (-(x.2 ^ 2 / 2))) = … * Real.exp (-(2⁻¹ * x.2 ^ 2)) -/ ring_nf
  have z := k 0; simp only [pow_zero, one_mul, mul_one] at z
  --> z : ∫ (φ : Heights L), weight φ = (∫ (φ : Site → ℝ), Real.exp (-Ham D.S φ) ∂leb (D.S.erase 0)) * ∫ (t : ℝ), Real.exp (-2⁻¹ * t ^ 2)
  rw [tiltVariance, k, z, integral_gaussian, mul_div_mul_right _ _ (by positivity), Dom.ν, integral_prod _ (show Integrable _ D.ν by mom), Dom.int_eq]
  --> ⊢ (∫ (φ : Site → ℝ), Real.exp (-Ham D.S φ) * tilt (P φ) ^ 2 ∂leb (D.S.erase 0)) / ∫ (φ : Site → ℝ), Real.exp (-Ham D.S φ) ∂leb (D.S.erase 0) = (Zf D.S)⁻¹ • ∫ (φ : Site → ℝ), Real.exp (-Ham D.S φ) • ∫ (y : Bond → ℝ), (∑ e ∈ bonds D.S with e.2 = true, η e (φ, y)) ^ 2 ∂γ ∂leb (D.S.erase 0)
  simp [η, t, Zf, div_eq_inv_mul]
alias_q tilt_eq_q

noncomputable def ab : ℝ := value⁻¹
lemma abar_eq_q : abar = ab ∧ 1 ≤ ab := by
  obtain ⟨H, hH⟩ : ∃ H : ℕ → _, ∀ L, {e ∈ bonds (sqD L).S | e.2} = H L := ⟨_, fun _ => rfl⟩
  --> H : ℕ → Finset Bond;  hH : ∀ (L : ℕ), {e ∈ bonds (sqD L).S | e.2 = true} = H L
  have s (L) : H L ⊆ bonds (sqD L).S := hH L ▸ filter_subset ..
  have n (L) : #(H L) = L * (L + 1) := by rify; /-> ⊢ ↑(#(H L)) = ↑L * (↑L + 1) -/ simpa [hH, mul_add] using sum_sq L (if ·.2 then 1 else 0)
  have T (L) : ∑ e ∈ H L, ∫ x, rsp (sqD L) (H L) (0, -1) e x ∂(sqD L).ν = Problem.tiltVariance L := by
    rw [tilt_eq, hH, ← integral_complex_ofReal]; simp [rsp, sq, sum_mul_sum]; ilin; rw [sum_comm]
    --> ⊢ ∑ y ∈ H L, ∑ x ∈ H L, ∫ (x_1 : Ω), Rs (sqD L) y x x_1 ∂(sqD L).ν = ∑ x ∈ H L, ∑ i ∈ H L, ∫ (x_1 : Ω), ↑(η x x_1) * ↑(η i x_1) ∂(sqD L).ν
    congr! 2 with e m b n; /-> e : Bond;  m : e ∈ H L;  b : Bond;  n : b ∈ H L  ⊢ ∫ (x : Ω), Rs (sqD L) e b x ∂(sqD L).ν = ∫ (x : Ω), ↑(η e x) * ↑(η b x) ∂(sqD L).ν -/ simpa using! ((Hol.const 1).two (s L m) (s L n)).symm
  have U (L x) : ∑ e ∈ H L, cc e x * rsp (sqD L) (H L) (0, -1) e x = #(H L) := by
    have this (e) : gr (fun p => (p.1 : ℂ)) e = if e.2 then 1 else 0 := by rcases e with ⟨_, _ | _⟩ <;> simp [gr, dir]
    simpa [this, ← sum_filter, ← hH, filter_filter, rsp, resp, Rs, cv] using ((cv_pos x).resp (s L) 1).2.1 (·.1)
  have t : Tendsto (fun L => abar * (Problem.tiltVariance L / L ^ 2 : ℝ)) atTop (𝓝 1) := by
    refine tendsto_sub_nhds_zero_iff.1 (tend0 (fun δ => δ + 4 * δ) fun δ p => ?_)
    --> δ : ℝ;  p : δ > 0  ⊢ ∀ᶠ (i : ℕ) in atTop, ‖abar * ↑(Problem.tiltVariance i / ↑i ^ 2) - 1‖ ≤ δ + 4 * δ
    filter_upwards [(tendsto_add_atTop_nat 1).eventually (macro1 false (0, -1) p), eventually_ne_atTop 0,
      tendsto_inv_atTop_nhds_zero_nat.eventually_le_const p] with L h z l
    --> L : ℕ
    --> h : ∀ (D : Dom) (E E' : Finset Bond) (o : Bool), Box (L + 1) D E → E' ⊆ bonds D.S → #E' ≤ (L + 1) ^ 2 → (∀ e ∈ E, e ∈ E' ↔ o = true ∧ e.2 = true) → ‖∫ (x : Ω), ∑ e ∈ E with e.2 = true, ↑(ξ false e.1) * ((cc e x - abar) * (rsp D E' (0, -1) e x - ↑(if o = true then 0 else 0))) ∂D.ν‖ ≤ δ * ↑(L + 1) ^ 2
    --> z : L ≠ 0;  l : (↑L)⁻¹ ≤ δ  ⊢ ‖abar * ↑(Problem.tiltVariance L / ↑L ^ 2) - 1‖ ≤ δ + 4 * δ
    have := h (sqD L) (bonds (sqD L).S) (H L) true ⟨le_rfl, (filter_true_of_mem fun _ m => (mem_bonds.1 m).1).symm⟩ (s L)
      (by simp [n, sq]) (by simp +contextual [← hH])
    --> this : ‖∫ (x : Ω), ∑ e ∈ bonds (sqD L).S with e.2 = true, ↑(ξ false e.1) * ((cc e x - abar) * (rsp (sqD L) (H L) (0, -1) e x - ↑(if true = true then 0 else 0))) ∂(sqD L).ν‖ ≤ δ * ↑(L + 1) ^ 2
    simp [hH, ξ, sub_mul, U, n] at this; ilin at this; rw [← mul_sum, T] at this
    --> this : ‖↑L * (↑L + 1) - abar * ↑(Problem.tiltVariance L)‖ ≤ δ * (↑L + 1) ^ 2
    have o : 1 ≤ (L : ℝ) := by norm_cast; /-> ⊢ 1 ≤ L -/ omega
    refine (congrArg _ ?_).trans_le (norm_sub_le_of_le (a₁ := (L : ℂ)⁻¹) (by simpa)
      ((norm_mul_le_of_le this (le_refl ‖(L ^ 2 : ℂ)⁻¹‖)).trans ?_)) <;> simp <;> field_simp
    --> ⊢ abar * ↑(Problem.tiltVariance L) - ↑L ^ 2 = ↑L - (↑L * (↑L + 1) - abar * ↑(Problem.tiltVariance L))
    ring; /-> ⊢ (↑L + 1) ^ 2 ≤ ↑L ^ 2 * 4 -/ nlinarith
  have z : abar ≠ 0 := fun h => by simp [h] at t
  replace t := t.const_mul abar⁻¹
  --> t : Tendsto (fun x => abar⁻¹ * (abar * ↑(Problem.tiltVariance x / ↑x ^ 2))) atTop (𝓝 (abar⁻¹ * 1))
  simp only [inv_mul_cancel_left₀ z, mul_one] at t
  --> t : Tendsto (fun x => ↑(Problem.tiltVariance x / ↑x ^ 2)) atTop (𝓝 abar⁻¹)
  have u : Tendsto _ _ (𝓝 value) := have u := (Complex.continuous_re.tendsto _).comp t; u.limsup_eq ▸ u
  --> u : Tendsto (Complex.re ∘ fun x => ↑(Problem.tiltVariance x / ↑x ^ 2)) atTop (𝓝 value)
  have e : abar = ab := by rw [ab, Complex.ofReal_inv, tendsto_nhds_unique u.ofReal t, inv_inv]
  refine ⟨e, (one_le_inv₀ (lt_of_le_of_ne' (ge_of_tendsto' u fun L => div_nonneg (by rw [tilt_eq]; positivity) (sq_nonneg _))
    (by simpa [e, ab] using z))).2 ((le_of_tendsto_of_tendsto' u (tendsto_inv_atTop_nhds_zero_nat.const_add 1) fun L => ?_).trans (by simp))⟩
  --> L : ℕ  ⊢ (Complex.re ∘ fun x => ↑(Problem.tiltVariance x / ↑x ^ 2)) L ≤ 1 + (↑L)⁻¹
  have := i_norm (m := (sqD L).ν) (F := fun x => ∑ e ∈ H L, rsp (sqD L) (H L) (0, -1) e x) (G := fun _ => #(H L)) fun x => by
    --> x : Ω  ⊢ ‖∑ e ∈ H L, rsp (sqD L) (H L) (0, -1) e x‖ ≤ ↑(#(H L))
    refine (norm_sum_le_of_le (n := fun e => (1 ^ 2 + ‖resp (bonds (sqD L).S) (H L) (cv x) 1 e‖ ^ 2) / 2) _ fun e _ => ?_).trans ?_
    --> e : Bond;  x✝ : e ∈ H L
    --> ⊢ ‖rsp (sqD L) (H L) (0, -1) e x‖ ≤ (1 ^ 2 + ‖resp (bonds (sqD L).S) (H L) (cv x) 1 e‖ ^ 2) / 2
    · grw [← two_mul_le_add_sq]; /-> ⊢ ‖rsp (sqD L) (H L) (0, -1) e x‖ ≤ 2 * 1 * ‖resp (bonds (sqD L).S) (H L) (cv x) 1 e‖ / 2 -/ simp [rsp, resp, Rs]
    --> ⊢ ∑ b ∈ H L, (1 ^ 2 + ‖resp (bonds (sqD L).S) (H L) (cv x) 1 b‖ ^ 2) / 2 ≤ ↑(#(H L))
    grw [← sum_div, sum_add_distrib, sum_const, sum_le_sum_of_subset_of_nonneg (s L) (by simp), ((cv_pos x).resp (s L) 1).2.2]; /-> ⊢ (#(H L) • 1 ^ 2 + ∑ b ∈ H L, ‖1 b‖ ^ 2) / 2 ≤ ↑(#(H L)) -/ simp
  --> this : ‖∫ (x : Ω), ∑ e ∈ H L, rsp (sqD L) (H L) (0, -1) e x ∂(sqD L).ν‖ ≤ ∫ (x : Ω), ↑(#(H L)) ∂(sqD L).ν
  ilin at this; rw [T, n] at this
  --> this : ‖↑(Problem.tiltVariance L)‖ ≤ ↑(L * (L + 1))
  simp only [Function.comp, Complex.ofReal_re]
  --> ⊢ Problem.tiltVariance L / ↑L ^ 2 ≤ 1 + (↑L)⁻¹
  grw [le_of_abs_le (by simpa using this : |Problem.tiltVariance L| ≤ L * (L + 1))]
  --> ⊢ ↑L * (↑L + 1) / ↑L ^ 2 ≤ 1 + (↑L)⁻¹
  cases L; simp; field_simp; /-> this : ‖↑(Problem.tiltVariance (n✝ + 1))‖ ≤ ↑((n✝ + 1) * (n✝ + 1 + 1))  ⊢ 1 ≤ 1 -/ rfl
alias_q abar_eq_q

noncomputable def Ac (k : ℝ × ℝ) (e : Bond) (x : Ω) : ℝ := k.1 * (η e x + η e x ^ 3) - k.2 * η e x
lemma ob_Ac_q (k e) : Ob (Ac k e) := by unfold Ac; /-> ⊢ Ob fun x => k.1 * (η e x + η e x ^ 3) - k.2 * η e x -/ fun_prop
alias_q ob_Ac_q
attribute [fun_prop] ob_Ac
noncomputable def SS (k l : ℝ × ℝ) (e b : Bond) : ℝ := ω fun x => Ac k e x * Ac l b x
noncomputable def m2 : ℝ := ω (η (0, true) · ^ 2)
lemma ω_sq_q (e) : ω (η e · ^ 2) = m2 := by
  rw [← (sy_τ (-e.1)).ω _]; rcases e with ⟨z, _ | _⟩ <;> simp [m2]
  --> z : Site  ⊢ (ω fun x => η (0, false) x ^ 2) = ω fun x => η (0, true) x ^ 2
  rw [← ((sy_θ true).comp (sy_τ (1, 0))).ω _]; simp [η_θ, rb, rf, dir]; /-> ⊢ (ω fun x => η ((0, 0), true) x ^ 2) = ω fun x => η (0, true) x ^ 2 -/ rfl
alias_q ω_sq_q
lemma int_cc_q (e) : (∫ x, cc e x ∂D.ν).re = 1 + ∫ x, η e x ^ 2 ∂D.ν := by
  refine (integral_re (mom_cc D e).int).symm.trans ?_; simp [cc, sq]; /-> ⊢ ∫ (x : Ω), 1 + η e x * η e x ∂D.ν = 1 + ∫ (x : Ω), η e x * η e x ∂D.ν -/ ilin
alias_q int_cc_q
lemma two_pt_q (k l : ℝ × ℝ) (m : e ∈ bonds D.S) (n : e' ∈ bonds D.S) : (∫ x, (k.1 * cc e x - k.2) * ((l.1 * cc e' x - l.2) * Rs D e' e x) ∂D.ν).re =
    ∫ x, Ac k e x * Ac l e' x ∂D.ν - (if e' = e then 2 * k.1 * l.1 else 0) * ∫ x, η e x ^ 2 ∂D.ν := by
  have h {e} (m : e ∈ bonds D.S) (a b : ℂ) : Hol D fun x => a * cc e x - b := ⟨by fun_prop, fun b _ => if b = e then a else 0,
    fun _ => .const _, fun v x => by simpa [m, mul_comm a] using (cc_line e x v).mul_const a⟩
  have a := ((h m k.1 k.2).mul (h n l.1 l.2)).two n m
  --> a : ∫ (x : Ω), ↑(η e' x) * ↑(η e x) * ((↑k.1 * cc e x - ↑k.2) * (↑l.1 * cc e' x - ↑l.2)) ∂D.ν = ∫ (x : Ω), Res (bonds D.S) (cv x) e' e * ((↑k.1 * cc e x - ↑k.2) * (↑l.1 * cc e' x - ↑l.2)) ∂D.ν
  have b := ν_ibp D e (fun x => ↑(sg e' x * (η e x * η e' x))) (fun x => ((if e' = e then 1 else 0) * η e x ^ 2 : ℝ))
    (fun x => .ofReal_comp <| ((hasD_line (sg e' x) (sg e' (0, Pi.single e 1))).fun_mul
      ((η_line e x (0, Pi.single e 1)).fun_mul (η_line e' x (0, Pi.single e 1)))).congr_deriv <| by
      --> x : Ω
      --> ⊢ sg e' (0, Pi.single e 1) * (η e (x + 0 • (0, Pi.single e 1)) * η e' (x + 0 • (0, Pi.single e 1))) + (sg e' x + 0 * sg e' (0, Pi.single e 1)) * (η e (0, Pi.single e 1) * η e' (x + 0 • (0, Pi.single e 1)) + η e (x + 0 • (0, Pi.single e 1)) * η e' (0, Pi.single e 1)) = (if e' = e then 1 else 0) * η e x ^ 2
      by_cases h : e' = e <;> simp [η, gr, h, sq, sg]) (by mom) (by mom)
  --> b : ∫ (x : Ω), ↑((if e' = e then 1 else 0) * η e x ^ 2) - ↑((fun x => sg e x / 2) x) * ↑(sg e' x * (η e x * η e' x)) ∂D.ν = 0
  norm_cast at b; ilin at b
  --> b : ↑(if e' = e then 1 else 0) * ∫ (a : Ω), η e a ^ 2 ∂D.ν - ∫ (x : Ω), sg e x / 2 * (sg e' x * (η e x * η e' x)) ∂D.ν = 0
  refine (congrArg _ ((i_congr fun x => by rw [Rs]; ring).trans a.symm)).trans <| (integral_re (𝕜 := ℂ) (Ob.mom (by fun_prop) D).int).symm.trans <|
    (i_congr (G := fun x => Ac k e x * Ac l e' x - 2 * k.1 * l.1 * (sg e x / 2 * (sg e' x * (η e x * η e' x)))) fun x => ?_).trans ?_
  --> x : Ω
  --> ⊢ RCLike.re (↑(η e' x) * ↑(η e x) * ((↑k.1 * cc e x - ↑k.2) * (↑l.1 * cc e' x - ↑l.2))) = Ac k e x * Ac l e' x - 2 * k.1 * l.1 * (sg e x / 2 * (sg e' x * (η e x * η e' x)))
  · simp [cc, Ac, sq]; /-> ⊢ η e' x * η e x * ((k.1 * (1 + η e x * η e x) - k.2) * (l.1 * (1 + η e' x * η e' x) - l.2) - k.1 * sg e x * (l.1 * sg e' x)) = (k.1 * (η e x + η e x ^ 3) - k.2 * η e x) * (l.1 * (η e' x + η e' x ^ 3) - l.2 * η e' x) - … -/ ring
  --> ⊢ ∫ (x : Ω), Ac k e x * Ac l e' x - 2 * k.1 * l.1 * (sg e x / 2 * (sg e' x * (η e x * η e' x))) ∂D.ν = …
  · ilin; rw [← sub_eq_zero.1 b]; /-> ⊢ … - 2 * k.1 * l.1 * (↑(if e' = e then 1 else 0) * ∫ (a : Ω), η e a ^ 2 ∂D.ν) = ∫ (x : Ω), Ac k e x * Ac l e' x ∂D.ν - … -/ simp
alias_q two_pt_q

lemma macro2_q (s k) (p : 0 < δ) : ∀ᶠ L : ℕ in atTop, ∀ E (o : Bool), #E ≤ L ^ 2 → (∀ e : Bond, e.1 ∈ Λ 0 L → (e ∈ E ↔ o ∧ e.2)) →
    |∑ z ∈ Λ 0 L, ξ s z * (∑ e ∈ E, SS (1, ab) k (z, true) e - (if o then k.1 else 0) * (1 - ab + 3 * m2))| ≤ δ * L ^ 2 := by
  filter_upwards [macro1 s k p] with L h E o l i
  --> L : ℕ
  --> h : ∀ (D : Dom) (E E' : Finset Bond) (o : Bool), Box L D E → E' ⊆ bonds D.S → #E' ≤ L ^ 2 → (∀ e ∈ E, e ∈ E' ↔ o = true ∧ e.2 = true) → ‖∫ (x : Ω), ∑ e ∈ E with e.2 = true, ↑(ξ s e.1) * ((cc e x - abar) * (rsp D E' k e x - ↑(if o = true then k.1 else 0))) ∂D.ν‖ ≤ δ * ↑L ^ 2
  --> E : Finset Bond;  o : Bool;  l : #E ≤ L ^ 2
  --> i : ∀ (e : Bond), e.1 ∈ Λ 0 ↑L → (e ∈ E ↔ o = true ∧ e.2 = true)
  refine le_of_tendsto (tendsto_finset_sum _ fun z _ => ((tendsto_finset_sum _ fun e _ => Ob.tend (by fun_prop)).sub
    ((((ω_sq (z, true) ▸ Ob.tend (by fun_prop)).const_mul 3).const_add _).const_mul _)).const_mul _).abs ?_
  --> ⊢ ∀ᶠ (c : Dom) in big, |∑ c_1 ∈ Λ 0 ↑L, ξ s c_1 * (∑ c_2 ∈ E, ∫ (x : Ω), Ac (1, ab) (c_1, true) x * Ac k c_2 x ∂c.ν - (if o = true then k.1 else 0) * (1 - ab + 3 * ∫ (x : Ω), η (c_1, true) x ^ 2 ∂c.ν))| ≤ δ * ↑L ^ 2
  filter_upwards [(eventually_all_finset E).2 fun e _ => ev_bond e, (eventually_all_finset (Λ 0 L)).2 fun z _ => ev_bond (z, true)] with D a b
  --> D : Dom;  a : ∀ i ∈ E, i ∈ bonds D.S;  b : ∀ i ∈ Λ 0 ↑L, (i, true) ∈ bonds D.S
  --> ⊢ |∑ c ∈ Λ 0 ↑L, ξ s c * (∑ c_1 ∈ E, ∫ (x : Ω), Ac (1, ab) (c, true) x * Ac k c_1 x ∂D.ν - (if o = true then k.1 else 0) * (1 - ab + 3 * ∫ (x : Ω), η (c, true) x ^ 2 ∂D.ν))| ≤ δ * ↑L ^ 2
  refine le_trans (le_of_eq_of_le (congrArg _ ?_) (Complex.abs_re_le_norm _))
    (h D _ E o ⟨fun z m => (mem_bonds.1 (b z m)).1, rfl⟩ a l fun e m => i e (mem_filter.1 m).2)
  --> ⊢ … = (∫ (x : Ω), ∑ e ∈ {e ∈ bonds D.S | e.1 ∈ Λ 0 ↑L} with e.2 = true, ↑(ξ s e.1) * ((cc e x - abar) * (rsp D E k e x - ↑(if o = true then k.1 else 0))) ∂D.ν).re
  rw [show filter _ _ = Λ 0 L ×ˢ {true} by ext ⟨z, _ | _⟩ <;> simp [-product_singleton]; /-> z : Site  ⊢ z ∈ Λ 0 ↑L → (z, true) ∈ bonds D.S -/ exact b z]
  --> ⊢ … = (∫ (x : Ω), ∑ e ∈ Λ 0 ↑L ×ˢ {true}, … ∂D.ν).re
  ilin; simp only [sum_product, sum_singleton, Complex.re_sum, Complex.re_ofReal_mul]
  --> ⊢ … = ∑ x ∈ Λ 0 ↑L, ξ s x * (∫ (a : Ω), (cc (x, true) a - abar) * (rsp D E k (x, true) a - ↑(if o = true then k.1 else 0)) ∂D.ν).re
  congr! 2 with z m
  --> z : Site;  m : z ∈ Λ 0 ↑L
  --> ⊢ ∑ c ∈ E, ∫ (x : Ω), Ac (1, ab) (z, true) x * Ac k c x ∂D.ν - (if o = true then k.1 else 0) * (1 - ab + 3 * ∫ (x : Ω), η (z, true) x ^ 2 ∂D.ν) = (∫ (a : Ω), (cc (z, true) a - abar) * (rsp D E k (z, true) a - ↑(if o = true then k.1 else 0)) ∂D.ν).re
  simp only [rsp, mul_sub (_ - abar), mul_sum]; ilin
  --> ⊢ … = (∑ i ∈ E, ∫ (x : Ω), (cc (z, true) x - abar) * ((↑k.1 * cc i x - ↑k.2) * Rs D i (z, true) x) ∂D.ν - (∫ (x : Ω), cc (z, true) x ∂D.ν - abar) * ↑(if o = true then k.1 else 0)).re
  have this (e n) := two_pt (1, ab) k (b z m) (a e n)
  --> this : ∀ e ∈ E, (∫ (x : Ω), (↑(1, ab).1 * cc (z, true) x - ↑(1, ab).2) * ((↑k.1 * cc e x - ↑k.2) * Rs D e (z, true) x) ∂D.ν).re = ∫ (x : Ω), Ac (1, ab) (z, true) x * Ac k e x ∂D.ν - (if e = (z, true) then 2 * (1, ab).1 * k.1 else 0) * ∫ (x : Ω), η (z, true) x ^ 2 ∂D.ν
  simp only [Complex.ofReal_one, one_mul] at this
  --> this : ∀ e ∈ E, (∫ (x : Ω), (cc (z, true) x - ↑ab) * … ∂D.ν).re = … - (if e = (z, true) then 2 * 1 * k.1 else 0) * ∫ (x : Ω), η (z, true) x ^ 2 ∂D.ν
  simp +contextual [abar_eq, this, int_cc, i (z, true) m]; /-> ⊢ (… - if o = true then k.1 * … else 0) = (∑ x ∈ E, ∫ (x_1 : Ω), Ac (1, ab) (z, true) x_1 * Ac k x x_1 ∂D.ν - if o = true then 2 * k.1 * ∫ (x : Ω), η (z, true) x ^ 2 ∂D.ν else 0) - if o = true then (1 + ∫ (x : Ω), η (z, true) x ^ 2 ∂D.ν - ab) * k.1 else 0 -/ split_ifs <;> ring
alias_q macro2_q

lemma macro3_q : ∃ C > 0, ∀ (L : ℕ) s E, #E ≤ L ^ 2 → |∑ z ∈ Λ 0 L, ξ s z * ∑ e ∈ E, SS (0, -1) (0, -1) (z, true) e| ≤ C * L ^ 2 := by
  obtain ⟨C, _, c⟩ := rsp_le (0, -1)
  --> C : ℝ;  left✝ : C > 0
  --> c : ∀ (D : Dom) (E E' : Finset Bond), E ⊆ bonds D.S → E' ⊆ bonds D.S → ∑ e ∈ E, ∫ (x : Ω), ‖rsp D E' (0, -1) e x‖ ^ 2 ∂D.ν ≤ ↑(#E') * C
  refine ⟨1 + C, by linarith, fun L s E l => le_of_tendsto (tendsto_finset_sum _ fun z _ =>
    (tendsto_finset_sum _ fun e _ => Ob.tend (by fun_prop)).const_mul _).abs ?_⟩
  --> L : ℕ;  s : Bool;  E : Finset Bond;  l : #E ≤ L ^ 2
  --> ⊢ ∀ᶠ (c : Dom) in big, |∑ c_1 ∈ Λ 0 ↑L, ξ s c_1 * ∑ c_2 ∈ E, ∫ (x : Ω), Ac (0, -1) (c_1, true) x * Ac (0, -1) c_2 x ∂c.ν| ≤ (1 + C) * ↑L ^ 2
  filter_upwards [(eventually_all_finset E).2 fun e _ => ev_bond e, (eventually_all_finset (Λ 0 L ×ˢ {true})).2 fun e _ => ev_bond e] with D a b
  --> D : Dom;  a : ∀ i ∈ E, i ∈ bonds D.S;  b : ∀ i ∈ Λ 0 ↑L ×ˢ {true}, i ∈ bonds D.S
  --> ⊢ |∑ c ∈ Λ 0 ↑L, ξ s c * ∑ c_1 ∈ E, ∫ (x : Ω), Ac (0, -1) (c, true) x * Ac (0, -1) c_1 x ∂D.ν| ≤ (1 + C) * ↑L ^ 2
  refine (norm_sum_le_of_le (E := ℝ) (n := fun z => ∫ x, 1 + ‖rsp D E (0, -1) (z, true) x‖ ^ 2 ∂D.ν) _ fun z m => ?_).trans ?_
  --> z : Site;  m : z ∈ Λ 0 ↑L
  --> ⊢ ‖ξ s z * ∑ c ∈ E, ∫ (x : Ω), Ac (0, -1) (z, true) x * Ac (0, -1) c x ∂D.ν‖ ≤ ∫ (x : Ω), 1 + ‖rsp D E (0, -1) (z, true) x‖ ^ 2 ∂D.ν
  · grw [← i_norm (F := rsp D E (0, -1) (z, true)) (G := fun x => 1 + ‖rsp D E (0, -1) (z, true) x‖ ^ 2) fun x => by nlinarith, ← Complex.abs_re_le_norm]
    --> ⊢ … ≤ |(∫ (x : Ω), rsp D E (0, -1) (z, true) x ∂D.ν).re|
    have := sum_congr rfl fun e n => two_pt (0, -1) (0, -1) (b (z, true) (by simpa)) (a e n)
    --> this : ∑ e ∈ E, (∫ (x : Ω), (↑(0, -1).1 * cc (z, true) x - ↑(0, -1).2) * ((↑(0, -1).1 * cc e x - ↑(0, -1).2) * Rs D e (z, true) x) ∂D.ν).re = ∑ e ∈ E, (∫ (x : Ω), Ac (0, -1) (z, true) x * Ac (0, -1) e x ∂D.ν - (if e = (z, true) then 2 * (0, -1).1 * (0, -1).1 else 0) * ∫ (x : Ω), η (z, true) x ^ 2 ∂D.ν)
    simp [rsp] at this ⊢; ilin; /-> this : ∑ x ∈ E, (∫ (x_1 : Ω), Rs D x (z, true) x_1 ∂D.ν).re = ∑ x ∈ E, ∫ (x_1 : Ω), Ac (0, -1) (z, true) x_1 * Ac (0, -1) x x_1 ∂D.ν  ⊢ |…| ≤ |(∑ i ∈ E, ∫ (x : Ω), Rs D i (z, true) x ∂D.ν).re| -/ simp [this]
  --> ⊢ ∑ b ∈ Λ 0 ↑L, ∫ (x : Ω), 1 + ‖rsp D E (0, -1) (b, true) x‖ ^ 2 ∂D.ν ≤ (1 + C) * ↑L ^ 2
  have := c D _ _ b a
  --> this : ∑ e ∈ Λ 0 ↑L ×ˢ {true}, ∫ (x : Ω), ‖rsp D E (0, -1) e x‖ ^ 2 ∂D.ν ≤ ↑(#E) * C
  ilin; simp [sum_add_distrib, card_Λ] at this ⊢; grw [this, l]; push_cast; /-> this : ∑ x ∈ Λ 0 ↑L, ∫ (x_1 : Ω), ‖rsp D E (0, -1) (x, true) x_1‖ ^ 2 ∂D.ν ≤ ↑(#E) * C  ⊢ ↑L ^ 2 + ↑L ^ 2 * C ≤ (1 + C) * ↑L ^ 2 -/ linarith
alias_q macro3_q
end
end El

end
end

section

noncomputable section
namespace El
open MeasureTheory ProbabilityTheory Filter Topology Finset
open scoped ENNReal ComplexConjugate
set_option autoImplicit false
section
variable {f g : Ω → ℝ} {d : Bool} {k l : ℝ × ℝ} {e b : Bond} {i j : ℕ} {δ : ℝ}
noncomputable def ww (d : Bool) : Site := if d then (1, 1) else (0, 2)
noncomputable def os (d : Bool) (f g : Ω → ℝ) (z : Site) : ℝ := ω fun x => f (τ z x) * g (θ d x)
noncomputable def tt (d : Bool) (f : Ω → ℝ) (i : ℕ) : ℝ := os d f f (i • ww d)
lemma lev_add_q (p q) : lev d (p + q) = lev d p + lev d q := by cases d <;> simp [lev]; /-> ⊢ p.1 + q.1 + (p.2 + q.2) = p.1 + p.2 + (q.1 + q.2) -/ ring
alias_q lev_add_q
lemma lev_sub_q (p q) : lev d (p - q) = lev d p - lev d q := by cases d <;> simp [lev]; /-> ⊢ p.1 - q.1 + (p.2 - q.2) = p.1 + p.2 - (q.1 + q.2) -/ ring
alias_q lev_sub_q
lemma os_sh_q (_ : Ob f) (_ : Ob g) (z y) : ω (fun x => f (τ z x) * g (τ y (θ d x))) = os d f g (z - rf d y) :=
  ((sy_τ (-rf d y)).ω _).symm.trans (by simp [τ_θ, os, neg_add_eq_sub])
alias_q os_sh_q
noncomputable def HO (d : Bool) (f : Ω → ℝ) : Prop := Half d f ∧ Ob f
lemma HO.τ_q (h : HO d f) {z} (l : 0 ≤ lev d z) : HO d (f <| τ z ·) :=
  ⟨fun _ _ k => h.1 _ _ fun p n => k _ (lev_add .. ▸ add_nonneg l n), h.2.sy (sy_τ z)⟩
alias_q HO.τ_q
lemma HO.lin_q (h : HO d f) (k : HO d g) (t) : HO d fun x => t * f x + g x :=
  ⟨fun _ _ e => by simp only [h.1 _ _ e, k.1 _ _ e], .add (.mul (.const t) h.2) k.2⟩
alias_q HO.lin_q
lemma tt_eq_q (o : Ob f) {z} (h : lev d z = i) : tt d f i = ω fun x => f (τ z x) * f (τ z (θ d x)) := by
  rw [os_sh o o, tt]; congr; /-> ⊢ i • ww d = z - rf d z -/ cases d <;> simp [lev, ww, rf, Prod.ext_iff] at * <;> omega
alias_q tt_eq_q
lemma HO.nn_q (h : HO d f) (i) : 0 ≤ tt d f i :=
  have e : lev d (0, i) = i := by simp [lev]
  have k := h.τ (i.cast_nonneg.trans e.ge); (k.1.rp k.2).trans (tt_eq h.2 e).ge
alias_q HO.nn_q
lemma cs_of_q {a b c : ℝ} (h : ∀ t, 0 ≤ a * t ^ 2 + 2 * b * t + c) : b ^ 2 ≤ a * c := by
  have := discrim_le_zero (a := a) (b := 2 * b) (c := c) fun t => by linarith [h t]
  rw [discrim] at this; linarith
alias_q cs_of_q
noncomputable def Δ (d : Bool) (f : Ω → ℝ) (x : Ω) : ℝ := f (τ (ww d) x) - f x
lemma HO.Δ_q (h : HO d f) : HO d (Δ d f) := by simpa [neg_add_eq_sub] using! h.lin (h.τ (z := ww d) (by cases d <;> decide)) (-1)
alias_q HO.Δ_q
lemma os_Δ_q (_ : Ob f) (_ : Ob g) (z) : os d (Δ d f) g z = os d f g (z + ww d) - os d f g z := by simp [os, Δ, sub_mul]; /-> ⊢ (ω fun x => f (τ (z + ww d) x) * g (θ d x) - f (τ z x) * g (θ d x)) = (ω fun x => f (τ (z + ww d) x) * g (θ d x)) - ω fun x => f (τ z x) * g (θ d x) -/ wlin
alias_q os_Δ_q
lemma HO.tt_q (h : HO d f) (i) : tt d (El.Δ d f) i = tt d f (i + 2) - 2 * tt d f (i + 1) + tt d f i := by
  have o := h.2
  --> o : Ob f
  rw [El.tt, os_Δ o h.Δ.2]; simp only [os, El.Δ, mul_sub]; wlin
  --> ⊢ ((ω fun x => f (El.τ (i • ww d + ww d) x) * f (El.τ (ww d) (θ d x))) - ω fun x => f (El.τ (i • ww d + ww d) x) * f (θ d x)) - ((ω fun x => f (El.τ (i • ww d) x) * f (El.τ (ww d) (θ d x))) - ω fun x => f (El.τ (i • ww d) x) * f (θ d x)) = …
  simp only [os_sh o o, ← os.eq_1, El.tt, succ_nsmul, show rf d (ww d) = -ww d by cases d <;> rfl, sub_neg_eq_add]; /-> ⊢ os d f f (i • ww d + ww d + ww d) - os d f f (i • ww d + ww d) - (os d f f (i • ww d + ww d) - os d f f (i • ww d)) = os d f f (i • ww d + ww d + ww d) - 2 * os d f f (i • ww d + ww d) + os d f f (i • ww d) -/ ring
alias_q HO.tt_q
lemma HO.anti_q (h : HO d f) : Antitone (El.tt d f) := antitone_nat_of_succ_le fun i => le_of_not_gt fun l => by
  --> ⊢ False
  have o := h.2
  --> o : Ob f
  have c (i) := h.tt i ▸ h.Δ.nn i
  --> c : ∀ (i : ℕ), 0 ≤ El.tt d f (i + 2) - 2 * El.tt d f (i + 1) + El.tt d f i
  have b (i) : El.tt d f i ≤ 2 * ω (f · ^ 2) := (ω_le fun _ => amgm one_pos ..).trans <| by
    --> l : El.tt d f i✝ < El.tt d f (i✝ + 1)
    --> ⊢ (ω fun x => 1 * f (El.τ (i • ww d) x) ^ 2 + f (θ d x) ^ 2 / 1) ≤ 2 * ω fun x => f x ^ 2
    wlin; rw [(sy_τ _).ω (f · ^ 2), (sy_θ _).ω (f · ^ 2)]; /-> ⊢ (1 * ω fun x => f x ^ 2) + (ω fun x => f x ^ 2) / 1 ≤ 2 * ω fun x => f x ^ 2 -/ linarith
  have z := h.nn i
  --> z : 0 ≤ El.tt d f i
  generalize El.tt d f = t at *
  --> t : ℕ → ℝ;  l : t i < t (i + 1);  c : ∀ (i : ℕ), 0 ≤ t (i + 2) - 2 * t (i + 1) + t i
  --> b : ∀ (i : ℕ), t i ≤ 2 * ω fun x => f x ^ 2;  z : 0 ≤ t i
  obtain ⟨n, l⟩ := exists_lt_nsmul (sub_pos.2 l) (2 * ω (f · ^ 2))
  --> n : ℕ;  l : (2 * ω fun x => f x ^ 2) < n • (t (i + 1) - t i)
  have this (n : ℕ) : n • (t (i + 1) - t i) ≤ t (i + n) ∧ t (i + 1) - t i ≤ t (i + n + 1) - t (i + n) := by
    induction n with
    --> l : (2 * ω fun x => f x ^ 2) < n • (t (i + 1) - t i)
    --> ⊢ 0 • (t (i + 1) - t i) ≤ t (i + 0) ∧ t (i + 1) - t i ≤ t (i + 0 + 1) - t (i + 0)
    | zero => simpa
    --> ih : n • (t (i + 1) - t i) ≤ t (i + n) ∧ t (i + 1) - t i ≤ t (i + n + 1) - t (i + n)
    --> ⊢ (n + 1) • (t (i + 1) - t i) ≤ t (i + (n + 1)) ∧ t (i + 1) - t i ≤ t (i + (n + 1) + 1) - t (i + (n + 1))
    | succ n ih => rw [succ_nsmul, ← add_assoc]; /-> ⊢ n • (t (i + 1) - t i) + (t (i + 1) - t i) ≤ t (i + n + 1) ∧ t (i + 1) - t i ≤ t (i + n + 1 + 1) - t (i + n + 1) -/ constructor <;> linarith [c (i + n)]
  linarith [this n, b (i + n)]
alias_q HO.anti_q
lemma HO.cs_q (h : HO d f) (k : HO d g) {z} (l : i + j ≤ lev d z) : os d f g z ^ 2 ≤ El.tt d f i * El.tt d g j := by
  have e : lev d (0, j) = j := by simp [lev]
  obtain ⟨n, a, l⟩ : ∃ n : ℕ, lev d (z + rf d (0, j)) = n ∧ i ≤ n := ⟨(lev d z - j).toNat, by rw [lev_add, lev_rf]; /-> ⊢ lev d z + -lev d (0, ↑j) = ↑(lev d z - ↑j).toNat ∧ i ≤ (lev d z - ↑j).toNat -/ omega⟩
  refine le_trans ?_ (mul_le_mul_of_nonneg_right (h.anti l) (k.nn j))
  --> ⊢ os d f g z ^ 2 ≤ El.tt d f n * El.tt d g j
  rw [← add_sub_cancel_right z (rf d (0, j)), ← os_sh h.2 k.2, tt_eq h.2 a, tt_eq k.2 e]
  --> ⊢ (ω fun x => f (El.τ (z + rf d (0, ↑j)) x) * g (El.τ (0, ↑j) (θ d x))) ^ 2 ≤ (ω fun x => f (El.τ (z + rf d (0, ↑j)) x) * f (El.τ (z + rf d (0, ↑j)) (θ d x))) * ω fun x => g (El.τ (0, ↑j) x) * g (El.τ (0, ↑j) (θ d x))
  suffices c : ∀ {f g}, HO d f → HO d g → ω (fun x => f x * g (θ d x)) ^ 2 ≤ ω (fun x => f x * f (θ d x)) * ω fun x => g x * g (θ d x) from
    (c (h.τ (n.cast_nonneg.trans a.ge)) (k.τ (j.cast_nonneg.trans e.ge)) :)
  intro f g h k
  --> h✝ : HO d f✝;  k✝ : HO d g✝
  have := h.2; have := k.2
  --> this✝ : Ob f;  this : Ob g
  refine cs_of fun t => ((h.lin k t).1.rp (h.lin k t).2).trans_eq ?_
  --> t : ℝ
  --> ⊢ (ω fun x => (t * f x + g x) * (t * f (θ d x) + g (θ d x))) = (ω fun x => f x * f (θ d x)) * t ^ 2 + (2 * ω fun x => f x * g (θ d x)) * t + ω fun x => g x * g (θ d x)
  simp only [add_mul, mul_add, mul_assoc, mul_left_comm _ t]; wlin
  --> ⊢ (t * (t * ω fun x => f x * f (θ d x)) + t * ω fun x => g x * f (θ d x)) + ((t * ω fun x => f x * g (θ d x)) + ω fun x => g x * g (θ d x)) = … + 2 * ((ω fun x => f x * g (θ d x)) * t) + ω fun x => g x * g (θ d x)
  rw [← (sy_θ d).ω fun x => g x * f _]; simp [mul_comm (g _) (f _)]; /-> ⊢ (… + t * ω fun x => f x * g (θ d x)) + … = … -/ ring
alias_q HO.cs_q
lemma HO.smooth_q (h : HO d f) (i m : ℕ) : m ^ 2 * El.tt d (El.Δ d f) (i + m) ≤ 2 * El.tt d f i := by
  suffices _ ∧ m * El.tt d (El.Δ d f) (i + m) ≤ El.tt d f i - El.tt d f (i + 1) from this.1
  --> ⊢ … ∧ ↑m * El.tt d (El.Δ d f) (i + m) ≤ El.tt d f i - El.tt d f (i + 1)
  induction m generalizing i with
  --> ⊢ ↑0 ^ 2 * El.tt d (El.Δ d f) (i + 0) ≤ 2 * El.tt d f i ∧ ↑0 * El.tt d (El.Δ d f) (i + 0) ≤ El.tt d f i - El.tt d f (i + 1)
  | zero => simpa using ⟨h.nn i, h.anti (by simp)⟩
  | succ m ih =>
    --> ih : ∀ (i : ℕ), ↑m ^ 2 * El.tt d (El.Δ d f) (i + m) ≤ 2 * El.tt d f i ∧ ↑m * El.tt d (El.Δ d f) (i + m) ≤ El.tt d f i - El.tt d f (i + 1)
    --> ⊢ ↑(m + 1) ^ 2 * El.tt d (El.Δ d f) (i + (m + 1)) ≤ 2 * El.tt d f i ∧ ↑(m + 1) * El.tt d (El.Δ d f) (i + (m + 1)) ≤ El.tt d f i - El.tt d f (i + 1)
    rw [show i + (m + 1) = i + 1 + m by ring]; push_cast
    --> ⊢ (↑m + 1) ^ 2 * El.tt d (El.Δ d f) (i + 1 + m) ≤ 2 * El.tt d f i ∧ (↑m + 1) * El.tt d (El.Δ d f) (i + 1 + m) ≤ El.tt d f i - El.tt d f (i + 1)
    constructor <;> linarith [ih (i + 1), h.tt i, h.Δ.nn i, h.Δ.anti (show i ≤ i + 1 + m by omega)]
alias_q HO.smooth_q

lemma Ac_τ_q (z x) : Ac k e (τ z x) = Ac k (z + e.1, e.2) x := by simp [Ac]
alias_q Ac_τ_q
attribute [simp] Ac_τ
lemma Ac_θ_q (x) : Ac k e (θ d x) = pm (d || !e.2) * Ac k (rb d e) x := by cases h : e.2 <;> cases d <;> simp [Ac, η_θ, pm, h] <;> ring
alias_q Ac_θ_q
lemma ho_Ac_q (k d c) : HO d (Ac k (0, c)) := ⟨fun _ _ h => by
  --> ⊢ Ac k (0, c) x✝¹ = Ac k (0, c) x✝
  simp [Ac, η, gr, h 0 (by simp [lev]), h (dir c) (by cases c <;> cases d <;> decide)], ob_Ac ..⟩
alias_q ho_Ac_q
lemma SS_tr_q (z) : SS k l e b = SS k l (z + e.1, e.2) (z + b.1, b.2) := ((sy_τ z).ω _).symm.trans (by simp [SS])
alias_q SS_tr_q
lemma SS_sub_q (z y c d) : SS k l (z, c) (y, d) = SS k l (z - y, c) (0, d) := (SS_tr (-y)).trans (by simp [neg_add_eq_sub])
alias_q SS_sub_q
lemma SS_rf_q (d) : SS k l e b = pm (d || !e.2) * pm (d || !b.2) * SS k l (rb d e) (rb d b) :=
  ((sy_θ d).ω _).symm.trans (by simp only [Ac_θ, mul_mul_mul_comm _ (Ac ..)]; wlin; /-> ⊢ (pm (d || !e.2) * pm (d || !b.2) * ω fun x => Ac k (rb d e) x * Ac l (rb d b) x) = pm (d || !e.2) * pm (d || !b.2) * SS k l (rb d e) (rb d b) -/ rfl)
alias_q SS_rf_q
lemma SS_comm_q : SS k l e b = SS l k b e := ω_congr fun _ => mul_comm ..
alias_q SS_comm_q
lemma SS_os_q (d z c) : SS k l (z, c) b = pm (d || !(rb d b).2) * os d (Ac k (0, c)) (Ac l (0, (rb d b).2)) (z - rf d (rb d b).1) := by
  rw [← os_sh (ob_Ac ..) (ob_Ac ..), ← ω_cmul _ (by fun_prop)]
  --> ⊢ SS k l (z, c) b = ω fun x => pm (d || !(rb d b).2) * (Ac k (0, c) (τ z x) * Ac l (0, (rb d b).2) (τ (rb d b).1 (θ d x)))
  refine ω_congr fun x => ?_; simp [Ac_θ]; /-> x : Ω  ⊢ Ac k (z, c) x * Ac l b x = pm (d || !(rb d b).2) * (Ac k (z, c) x * (pm (d || !(rb d b).2) * Ac l b x)) -/ cases d || !(rb d b).2 <;> simp [pm]
alias_q SS_os_q
lemma lev_rb_q (d z b) : lev d z - lev d b.1 - 1 ≤ lev d (z - rf d (rb d b).1) := by
  rcases b with ⟨_, _ | _⟩ <;> cases d <;> simp [rb, lev, dir] <;> omega
alias_q lev_rb_q
noncomputable def nm (p : Site) : ℕ := p.1.natAbs + p.2.natAbs
noncomputable def mid (e : Bond) : Site := e.1 + e.1 + dir e.2
noncomputable def NN (k : ℝ × ℝ) (i : ℕ) : ℝ := -SS k k ((i, i + 1), true) (0, false)
lemma tt_SS_q (d c) : tt d (Ac k (0, c)) i = pm (d || !c) * SS k k (i • ww d, c) (rb d (0, c)) := by
  rw [SS_os d]; simp [tt, rf, Prod.mk_zero_zero]; /-> ⊢ os d (Ac k (0, c)) (Ac k (0, c)) (↑i * ww d) = pm (d || !c) * (pm (d || !c) * os d (Ac k (0, c)) (Ac k (0, c)) (↑i * ww d)) -/ cases d || !c <;> simp [pm]
alias_q tt_SS_q
lemma tt_NN_q (k c) : tt true (Ac k (0, c)) = NN k := by
  ext i; rw [tt_SS]; cases c; rw [SS_comm, SS_rf false, SS_rf true, SS_rf false, SS_rf true]
  --> i : ℕ  ⊢ (long)
  all_goals simp [rb, rf, dir, pm, ww, NN]; rw [SS_sub]; simp
alias_q tt_NN_q
lemma NN_nn_q (k i) : 0 ≤ NN k i := tt_NN k true ▸ (ho_Ac ..).nn i
alias_q NN_nn_q
lemma NN_anti_q (k) : Antitone (NN k) := tt_NN k true ▸ (ho_Ac ..).anti
alias_q NN_anti_q
lemma SS_far_q (h : 4 * i < nm (mid e - mid b)) : SS k l e b ^ 2 ≤ NN k i * NN l i := by
  have A {k l} {e b : Bond} (h : 2 * i < lev true e.1 - lev true b.1) : SS k l e b ^ 2 ≤ NN k i * NN l i := by
    rw [SS_os true, mul_pow, ← sq_abs, pm_abs]
    --> ⊢ 1 ^ 2 * os true (Ac k (0, e.2)) (Ac l (0, (rb true b).2)) (e.1 - rf true (rb true b).1) ^ 2 ≤ NN k i * NN l i
    simpa [tt_NN] using (ho_Ac k ..).cs (ho_Ac l ..) (i := i) (j := i) (le_trans (by omega) (lev_rb true e.1 b))
  have B {e b : Bond} (h : 2 * i < (lev true e.1 - lev true b.1).natAbs) : SS k l e b ^ 2 ≤ NN k i * NN l i := by
    by_cases lev true b.1 ≤ lev true e.1
    --> h✝ : lev true b.1 ≤ lev true e.1
    · exact A (by omega)
    --> h✝ : ¬lev true b.1 ≤ lev true e.1
    · rw [SS_comm, mul_comm]; /-> ⊢ SS l k b e ^ 2 ≤ NN l i * NN k i -/ exact A (by omega)
  refine (em _).elim B fun n => ?_
  --> n : ¬2 * i < (lev true e.1 - lev true b.1).natAbs
  rw [SS_rf false, mul_pow, ← sq_abs]; simp only [abs_mul, pm_abs, one_mul, one_pow]
  --> ⊢ SS k l (rb false e) (rb false b) ^ 2 ≤ NN k i * NN l i
  apply B; /-> ⊢ 2 * i < (lev true (rb false e).1 - lev true (rb false b).1).natAbs -/ rcases e with ⟨_, _ | _⟩ <;> rcases b with ⟨_, _ | _⟩ <;> simp [lev, rb, rf, nm, mid, dir] at h n ⊢ <;> omega
alias_q SS_far_q
lemma SS_le_q (h : 4 * i < nm (mid e - mid b)) : |SS k k e b| ≤ NN k i := abs_le_of_sq_le_sq (sq (NN k i) ▸ SS_far h) (NN_nn ..)
alias_q SS_le_q

lemma SS_smooth_q (d z) (p : 0 < i) (h : 3 * i + 3 ≤ lev d z) : |SS k k (z + ww d, true) (0, false) - SS k k (z, true) (0, false)| ≤ 2 * NN k i / i := by
  have t (c) : tt d (Ac k (0, c)) (i + 1) ≤ NN k i := le_of_abs_le <| by
    --> c : Bool  ⊢ |tt d (Ac k (0, c)) (i + 1)| ≤ NN k i
    rw [tt_SS, abs_mul, pm_abs, one_mul]; apply SS_le; /-> ⊢ 4 * i < nm (mid ((i + 1) • ww d, c) - mid (rb d (0, c))) -/ cases c <;> cases d <;> simp [rb, rf, nm, mid, dir, ww] <;> omega
  have := NN_nn k i
  --> this : 0 ≤ NN k i
  rw [SS_os d, SS_os d, ← mul_sub, abs_mul, pm_abs, one_mul, add_sub_right_comm, ← os_Δ (ob_Ac ..) (ob_Ac ..)]
  --> ⊢ |os d (Δ d (Ac k (0, true))) (Ac k (0, (rb d (0, false)).2)) (z - rf d (rb d (0, false)).1)| ≤ 2 * NN k i / ↑i
  refine abs_le_of_sq_le_sq (((ho_Ac ..).Δ.cs (ho_Ac ..) (i := i + 1 + i) (j := i + 1)
    (le_trans (by simp [lev] at h ⊢; omega) (lev_rb ..))).trans ?_) (by positivity)
  --> ⊢ tt d (Δ d (Ac k (0, true))) (i + 1 + i) * tt d (Ac k (0, (rb d (0, false)).2)) (i + 1) ≤ (2 * NN k i / ↑i) ^ 2
  have := (ho_Ac k d true).Δ.nn (i + 1 + i)
  --> this : 0 ≤ tt d (Δ d (Ac k (0, true))) (i + 1 + i)
  grw [t, div_pow, le_div_iff₀' (by positivity), ← mul_assoc, (ho_Ac ..).smooth, t]; /-> ⊢ 2 * NN k i * NN k i ≤ (2 * NN k i) ^ 2 -/ nlinarith
alias_q SS_smooth_q

lemma NN_dec_q (p : 0 < δ) (h : ∀ s, ∀ᶠ L : ℕ in atTop, ∀ E : Finset Bond, #E ≤ L ^ 2 → (∀ e ∈ E, e.1 ∉ Λ 0 L) →
    |∑ z ∈ Λ 0 L, ξ s z * ∑ e ∈ E, SS k k (z, true) e| ≤ δ * L ^ 2) : ∀ᶠ n : ℕ in atTop, n ^ 2 * NN k (3500 * (n / 15000)) ≤ 10 ^ 11 * δ := by
  obtain ⟨N, h⟩ := eventually_atTop.1 ((eventually_all.2 h).and (eventually_ge_atTop 4))
  --> N : ℕ
  --> h : ∀ (b : ℕ), N ≤ b → (∀ (i : Bool) (E : Finset Bond), #E ≤ b ^ 2 → (∀ e ∈ E, e.1 ∉ Λ 0 ↑b) → |∑ z ∈ Λ 0 ↑b, ξ i z * ∑ e ∈ E, SS k k (z, true) e| ≤ δ * ↑b ^ 2) ∧ 4 ≤ b
  have R (L) (l : N ≤ L) : NN k (14000 * L) ≤ 2 * δ / L ^ 2 + NN k (3500 * L) / 250 := by
    obtain ⟨h, l⟩ := h L l
    --> h : ∀ (i : Bool) (E : Finset Bond), #E ≤ L ^ 2 → (∀ e ∈ E, e.1 ∉ Λ 0 ↑L) → |∑ z ∈ Λ 0 ↑L, ξ i z * ∑ e ∈ E, SS k k (z, true) e| ≤ δ * ↑L ^ 2
    --> l : 4 ≤ L
    have n := NN_nn k (3500 * L)
    --> n : 0 ≤ NN k (3500 * L)
    have s (d z h) := (abs_le.1 (SS_smooth (k := k) (i := 3500 * L) d z (by omega) h)).2
    --> s : ∀ (d : Bool) (z : Site), 3 * ↑(3500 * L) + 3 ≤ lev d z → SS k k (z + ww d, true) (0, false) - SS k k (z, true) (0, false) ≤ 2 * NN k (3500 * L) / ↑(3500 * L)
    have a (x y : ℕ) : SS k k ((14000 * L + x, 14000 * L + 1 + x + 2 * y), true) (0, false) ≤ -NN k (14000 * L) + (x + y) * (NN k (3500 * L) / 1750 / L) := by
      induction y with
      | succ y ih =>
        --> ih : SS k k ((14000 * ↑L + ↑x, 14000 * ↑L + 1 + ↑x + 2 * ↑y), true) (0, false) ≤ -NN k (14000 * L) + (↑x + ↑y) * (NN k (3500 * L) / 1750 / ↑L)
        --> ⊢ SS k k ((14000 * ↑L + ↑x, 14000 * ↑L + 1 + ↑x + 2 * ↑(y + 1)), true) (0, false) ≤ -NN k (14000 * L) + (↑x + ↑(y + 1)) * (NN k (3500 * L) / 1750 / ↑L)
        have := s false (14000 * L + x, 14000 * L + 1 + x + 2 * y) (by simp [lev]; /-> ⊢ 3 * (3500 * ↑L) + 3 ≤ 14000 * ↑L + 1 + ↑x + 2 * ↑y -/ omega)
        --> this : SS k k ((14000 * ↑L + ↑x, 14000 * ↑L + 1 + ↑x + 2 * ↑y) + ww false, true) (0, false) - SS k k ((14000 * ↑L + ↑x, 14000 * ↑L + 1 + ↑x + 2 * ↑y), true) (0, false) ≤ 2 * NN k (3500 * L) / ↑(3500 * L)
        simp [ww, mul_add, ← add_assoc] at this ⊢; /-> this : SS k k ((14000 * ↑L + ↑x, 14000 * ↑L + 1 + ↑x + 2 * ↑y + 2), true) (0, false) ≤ 2 * NN k (3500 * L) / (3500 * ↑L) + …  ⊢ NN k (14000 * L) + SS k k ((14000 * ↑L + ↑x, 14000 * ↑L + 1 + ↑x + 2 * ↑y + 2), true) (0, false) ≤ (↑x + ↑y + 1) * (NN k (3500 * L) / 1750 / ↑L) -/ linear_combination this + ih
      --> ⊢ SS k k ((14000 * ↑L + ↑x, 14000 * ↑L + 1 + ↑x + 2 * ↑0), true) (0, false) ≤ -NN k (14000 * L) + (↑x + ↑0) * (NN k (3500 * L) / 1750 / ↑L)
      | zero => induction x with
        --> ⊢ SS k k ((14000 * ↑L + ↑0, 14000 * ↑L + 1 + ↑0 + 2 * ↑0), true) (0, false) ≤ -NN k (14000 * L) + (↑0 + ↑0) * (NN k (3500 * L) / 1750 / ↑L)
        | zero => simp [NN]
        | succ x ih =>
          --> ih : SS k k ((14000 * ↑L + ↑x, 14000 * ↑L + 1 + ↑x + 2 * ↑0), true) (0, false) ≤ -NN k (14000 * L) + (↑x + ↑0) * (NN k (3500 * L) / 1750 / ↑L)
          --> ⊢ SS k k ((14000 * ↑L + ↑(x + 1), 14000 * ↑L + 1 + ↑(x + 1) + 2 * ↑0), true) (0, false) ≤ -NN k (14000 * L) + (↑(x + 1) + ↑0) * (NN k (3500 * L) / 1750 / ↑L)
          have := s true (14000 * L + x, 14000 * L + 1 + x) (by simp [lev]; /-> ⊢ 3 * (3500 * ↑L) + 3 ≤ 14000 * ↑L + ↑x + (14000 * ↑L + 1 + ↑x) -/ omega)
          --> this : SS k k ((14000 * ↑L + ↑x, 14000 * ↑L + 1 + ↑x) + ww true, true) (0, false) - SS k k ((14000 * ↑L + ↑x, 14000 * ↑L + 1 + ↑x), true) (0, false) ≤ 2 * NN k (3500 * L) / ↑(3500 * L)
          simp [ww, ← add_assoc] at this ih ⊢; /-> this : SS k k ((14000 * ↑L + ↑x + 1, 14000 * ↑L + 1 + ↑x + 1), true) (0, false) ≤ 2 * NN k (3500 * L) / (3500 * ↑L) + …;  ih : NN k (14000 * L) + SS k k ((14000 * ↑L + ↑x, 14000 * ↑L + 1 + ↑x), true) (0, false) ≤ ↑x * (NN k (3500 * L) / 1750 / ↑L)  ⊢ NN k (14000 * L) + SS k k ((14000 * ↑L + ↑x + 1, 14000 * ↑L + 1 + ↑x + 1), true) (0, false) ≤ (↑x + 1) * (NN k (3500 * L) / 1750 / ↑L) -/ linear_combination this + ih
    have b (s) := (abs_le.1 (h s ((Λ 0 L).image fun y => (-((14000 * L + 2 * y.1, 14004 * L + 1 + 2 * y.2) : Site), false))
      (card_Λ L ▸ card_image_le) (forall_mem_image.2 fun _ => by simp [mem_Λ]; omega))).1
    --> b : ∀ (s : Bool), -(δ * ↑L ^ 2) ≤ ∑ z ∈ Λ 0 ↑L, ξ s z * ∑ e ∈ image (fun y => (-(14000 * ↑L + 2 * y.1, 14004 * ↑L + 1 + 2 * y.2), false)) (Λ 0 ↑L), SS k k (z, true) e
    have b := add_le_add (b false) (b true)
    --> b : -(δ * ↑L ^ 2) + -(δ * ↑L ^ 2) ≤ ∑ z ∈ Λ 0 ↑L, ξ false z * … + ∑ z ∈ Λ 0 ↑L, ξ true z * ∑ e ∈ image (fun y => (-(14000 * ↑L + 2 * y.1, 14004 * ↑L + 1 + 2 * y.2), false)) (Λ 0 ↑L), SS k k (z, true) e
    rw [← sum_add_distrib] at b
    --> b : -(δ * ↑L ^ 2) + -(δ * ↑L ^ 2) ≤ ∑ x ∈ Λ 0 ↑L, (ξ false x * ∑ e ∈ …, SS k k (x, true) e + ξ true x * ∑ e ∈ …, SS k k (x, true) e)
    replace b := b.trans (sum_le_sum (g := fun z => (1 + ξ true z) * ∑ _ ∈ Λ 0 L, (-NN k (14000 * L) + NN k (3500 * L) / 250)) fun z m => by
      --> z : Site;  m : z ∈ Λ 0 ↑L
      --> ⊢ ξ false z * ∑ e ∈ image (fun y => (-(14000 * ↑L + 2 * y.1, 14004 * ↑L + 1 + 2 * y.2), false)) (Λ 0 ↑L), SS k k (z, true) e + ξ true z * ∑ e ∈ image (fun y => (-(14000 * ↑L + 2 * y.1, 14004 * ↑L + 1 + 2 * y.2), false)) (Λ 0 ↑L), SS k k (z, true) e ≤ (1 + ξ true z) * ∑ x ∈ Λ 0 ↑L, (-NN k (14000 * L) + NN k (3500 * L) / 250)
      rw [← add_mul, sum_image fun _ _ _ _ => by simp [Prod.ext_iff]]
      --> ⊢ (ξ false z + ξ true z) * ∑ x ∈ Λ 0 ↑L, SS k k (z, true) (-(14000 * ↑L + 2 * x.1, 14004 * ↑L + 1 + 2 * x.2), false) ≤ …
      by_cases o : (z.1 + z.2) % 2 = 1
      --> o : (z.1 + z.2) % 2 = 1
      · simp [ξ, o]
      --> o : ¬(z.1 + z.2) % 2 = 1
      simp only [ξ, o, and_false, if_false]; gcongr with y n
      --> y : Site;  n : y ∈ Λ 0 ↑L
      --> ⊢ SS k k (z, true) (-(14000 * ↑L + 2 * y.1, 14004 * ↑L + 1 + 2 * y.2), false) ≤ -NN k (14000 * L) + NN k (3500 * L) / 250
      rw [mem_Λ] at m n; rw [SS_sub]
      --> m : (0 ≤ z.1 ∧ z.1 < ↑L) ∧ 0 ≤ z.2 ∧ z.2 < ↑L;  n : (0 ≤ y.1 ∧ y.1 < ↑L) ∧ 0 ≤ y.2 ∧ y.2 < ↑L
      --> ⊢ SS k k (z - …, true) (0, false) ≤ …
      refine le_of_eq_of_le ?_ ((a (z.1 + 2 * y.1).toNat ((z.2 - z.1) / 2 + 2 * L + y.2 - y.1).toNat).trans ?_)
      --> ⊢ … = SS k k ((14000 * ↑L + ↑(z.1 + 2 * y.1).toNat, 14000 * ↑L + 1 + ↑(z.1 + 2 * y.1).toNat + 2 * ↑((z.2 - z.1) / 2 + 2 * ↑L + y.2 - y.1).toNat), true) (0, false)
      · congr 2; /-> ⊢ z - -(14000 * ↑L + 2 * y.1, 14004 * ↑L + 1 + 2 * y.2) = (14000 * ↑L + ↑(z.1 + 2 * y.1).toNat, 14000 * ↑L + 1 + ↑(z.1 + 2 * y.1).toNat + 2 * ↑((z.2 - z.1) / 2 + 2 * ↑L + y.2 - y.1).toNat) -/ ext <;> simp <;> omega
      --> ⊢ -NN k (14000 * L) + (↑(z.1 + 2 * y.1).toNat + ↑((z.2 - z.1) / 2 + 2 * ↑L + y.2 - y.1).toNat) * (NN k (3500 * L) / 1750 / ↑L) ≤ …
      grw [← Nat.cast_add, show (z.1 + 2 * y.1).toNat + ((z.2 - z.1) / 2 + 2 * L + y.2 - y.1).toNat ≤ 7 * L by omega]
      --> ⊢ -NN k (14000 * L) + ↑(7 * L) * (NN k (3500 * L) / 1750 / ↑L) ≤ -NN k (14000 * L) + NN k (3500 * L) / 250
      push_cast; field_simp; /-> ⊢ (-(NN k (14000 * L) * 1750) + 7 * NN k (3500 * L)) * 250 ≤ 1750 * (-(NN k (14000 * L) * 250) + NN k (3500 * L)) -/ linarith)
    --> b : -(δ * ↑L ^ 2) + -(δ * ↑L ^ 2) ≤ ∑ i ∈ Λ 0 ↑L, (1 + ξ true i) * ∑ x ∈ Λ 0 ↑L, (-NN k (14000 * L) + NN k (3500 * L) / 250)
    have c : 0 ≤ ∑ z ∈ Λ 0 L, ξ true z := (mul_self_nonneg (∑ x ∈ Ico 0 (L : ℤ), ξ true (x, 0))).trans_eq <| by
      --> ⊢ (∑ x ∈ Ico 0 ↑L, ξ true (x, 0)) * ∑ x ∈ Ico 0 ↑L, ξ true (x, 0) = ∑ z ∈ Λ 0 ↑L, ξ true z
      simp only [sum_mul_sum, ← ξ_add, Λ, sum_product]; /-> ⊢ ∑ x ∈ Ico 0 ↑L, ∑ x_1 ∈ Ico 0 ↑L, ξ true ((x, 0) + (x_1, 0)) = ∑ x ∈ Ico 0 ↑L, ∑ y ∈ Ico 0 ↑L, ξ true (x, y) -/ simp [ξ]
    rw [← sum_mul, sum_const, sum_add_distrib] at b; simp only [sum_const, card_Λ, nsmul_eq_mul, Nat.cast_pow] at b
    --> b : -(δ * ↑L ^ 2) + -(δ * ↑L ^ 2) ≤ (↑L ^ 2 * 1 + ∑ x ∈ Λ 0 ↑L, ξ true x) * (↑L ^ 2 * …)
    field_simp; by_contra! o
    --> o : 2 * δ * 250 + ↑L ^ 2 * NN k (3500 * L) < NN k (14000 * L) * ↑L ^ 2 * 250  ⊢ False
    nlinarith [mul_lt_mul_of_pos_left o (show 0 < L ^ 2 + ∑ z ∈ Λ 0 L, ξ true z by positivity)]
  have N4 := (h N le_rfl).2
  --> N4 : 4 ≤ N
  obtain ⟨C, C0, c⟩ := ((eventually_ge_atTop 0).and (eventually_ge_atTop (NN k 0 * (4 * N) ^ 3))).exists
  --> C : ℝ;  C0 : 0 ≤ C;  c : NN k 0 * (4 * ↑N) ^ 3 ≤ C
  have S (L : ℕ) (o : 0 < L) : NN k (3500 * L) ≤ 100 * δ / L ^ 2 + C / L ^ 3 := by
    induction L using Nat.strong_induction_on with | _ L ih
    --> ih : ∀ m < L, 0 < m → NN k (3500 * m) ≤ 100 * δ / ↑m ^ 2 + C / ↑m ^ 3
    obtain l | l := le_total L (4 * N)
    --> l : L ≤ 4 * N
    · have := NN_nn k 0
      --> this : 0 ≤ NN k 0
      rify at l; grw [NN_anti k (Nat.zero_le _), ← c, ← l, ← p]; /-> l : ↑L ≤ 4 * ↑N  ⊢ NN k 0 ≤ 100 * 0 / ↑L ^ 2 + NN k 0 * ↑L ^ 3 / ↑L ^ 3 -/ simp [o.ne']
    --> l : 4 * N ≤ L
    have : L / 5 ≤ ((L / 4 : ℕ) : ℝ) := by field_simp; norm_cast; /-> ⊢ L ≤ 5 * (L / 4) -/ omega
    grw [NN_anti k (show 14000 * (L / 4) ≤ 3500 * L by omega), R _ (by omega), ih _ (by omega) (by omega), ← this]
    --> ⊢ 2 * δ / (↑L / 5) ^ 2 + (100 * δ / (↑L / 5) ^ 2 + C / (↑L / 5) ^ 3) / 250 ≤ 100 * δ / ↑L ^ 2 + C / ↑L ^ 3
    exact le_of_eq (by ring) |>.trans (sub_le_self _ (show 0 ≤ 40 * δ / L ^ 2 + C / 2 / L ^ 3 by positivity))
  filter_upwards [eventually_ge_atTop 60000, (tendsto_natCast_atTop_atTop.atTop_mul_const p).eventually_ge_atTop (200 * C)] with n l c
  --> n : ℕ;  l : 60000 ≤ n;  c : 200 * C ≤ ↑n * δ
  have : n / 20000 ≤ ((n / 15000 : ℕ) : ℝ) := by field_simp; norm_cast; /-> ⊢ n ≤ 20000 * (n / 15000) -/ omega
  grw [S _ (by omega), ← this]; field_simp; /-> ⊢ 20000 ^ 2 * (↑n * 100 * δ + 20000 * C) ≤ ↑n * δ * 10 ^ 11 -/ linarith
alias_q NN_dec_q

lemma SS_dec_q (k) (p : 0 < δ) : ∀ᶠ n : ℕ in atTop, ∀ e b, n ≤ nm (mid e - mid b) → n ^ 2 * |SS (1, ab) k e b| ≤ δ := by
  have A {δ} (p : 0 < δ) := NN_dec (k := (1, ab)) p fun s => (macro2 s (1, ab) p).mono fun L h E l n => by
    --> p✝ : 0 < δ✝;  s : Bool;  L : ℕ
    --> h : ∀ (E : Finset Bond) (o : Bool), #E ≤ L ^ 2 → (∀ (e : Bond), e.1 ∈ Λ 0 ↑L → (e ∈ E ↔ o = true ∧ e.2 = true)) → |∑ z ∈ Λ 0 ↑L, ξ s z * (∑ e ∈ E, SS (1, ab) (1, ab) (z, true) e - (if o = true then (1, ab).1 else 0) * (1 - ab + 3 * m2))| ≤ δ * ↑L ^ 2
    --> E : Finset Bond;  l : #E ≤ L ^ 2;  n : ∀ e ∈ E, e.1 ∉ Λ 0 ↑L
    --> ⊢ |∑ z ∈ Λ 0 ↑L, ξ s z * ∑ e ∈ E, SS (1, ab) (1, ab) (z, true) e| ≤ δ * ↑L ^ 2
    simpa using h E false l fun e m => by simpa using (n e · m)
  --> A : ∀ {δ : ℝ}, 0 < δ → ∀ᶠ (n : ℕ) in atTop, ↑n ^ 2 * NN (1, ab) (3500 * (n / 15000)) ≤ 10 ^ 11 * δ
  obtain ⟨C, c, B⟩ := macro3
  --> C : ℝ;  c : C > 0
  --> B : ∀ (L : ℕ) (s : Bool) (E : Finset Bond), #E ≤ L ^ 2 → |∑ z ∈ Λ 0 ↑L, ξ s z * ∑ e ∈ E, SS (0, -1) (0, -1) (z, true) e| ≤ C * ↑L ^ 2
  have T {k C} (c : 0 < C) (h : ∀ᶠ n : ℕ in atTop, n ^ 2 * NN k (3500 * (n / 15000)) ≤ 10 ^ 11 * C) {δ : ℝ} (p : 0 < δ) :
      ∀ᶠ n : ℕ in atTop, ∀ e b, n ≤ nm (mid e - mid b) → n ^ 2 * |SS (1, ab) k e b| ≤ δ := by
    filter_upwards [h, A (δ := δ ^ 2 / C / 10 ^ 22) (by positivity), eventually_gt_atTop 0] with n h a o e b l
    --> n : ℕ;  h : ↑n ^ 2 * NN k (3500 * (n / 15000)) ≤ 10 ^ 11 * C
    --> a : ↑n ^ 2 * NN (1, ab) (3500 * (n / 15000)) ≤ 10 ^ 11 * (δ ^ 2 / C / 10 ^ 22);  o : 0 < n
    --> e b : Bond;  l : n ≤ nm (mid e - mid b)
    refine le_of_sq_le_sq (le_trans ?_ ((mul_le_mul a h (mul_nonneg (sq_nonneg _) (NN_nn ..)) (by positivity)).trans_eq (by field_simp))) p.le
    --> ⊢ (↑n ^ 2 * |SS (1, ab) k e b|) ^ 2 ≤ ↑n ^ 2 * NN (1, ab) (3500 * (n / 15000)) * (↑n ^ 2 * NN k (3500 * (n / 15000)))
    grw [mul_pow, sq_abs, SS_far (i := 3500 * (n / 15000)) (by omega)]; /-> ⊢ (↑n ^ 2) ^ 2 * (NN (1, ab) (3500 * (n / 15000)) * NN k (3500 * (n / 15000))) ≤ … -/ linarith
  obtain ⟨ε, e, l⟩ := exists_pos_mul_lt p (|k.1| + |k.1 * ab - k.2|)
  --> ε : ℝ;  e : 0 < ε;  l : (|k.1| + |k.1 * ab - k.2|) * ε < δ
  filter_upwards [T p (A p) e, T c (NN_dec c fun s => .of_forall fun L E l _ => B L s E l) e] with n u v e b m
  --> n : ℕ;  u : ∀ (e b : Bond), n ≤ nm (mid e - mid b) → ↑n ^ 2 * |SS (1, ab) (1, ab) e b| ≤ ε
  --> v : ∀ (e b : Bond), n ≤ nm (mid e - mid b) → ↑n ^ 2 * |SS (1, ab) (0, -1) e b| ≤ ε;  e b : Bond
  --> m : n ≤ nm (mid e - mid b)
  rw [show SS _ k e b = k.1 * SS (1, ab) (1, ab) e b + (k.1 * ab - k.2) * SS (1, ab) (0, -1) e b by
    simp (disch := fun_prop) only [SS, ← ω_cmul, ← ω_add]; /-> ⊢ (ω fun x => Ac (1, ab) e x * Ac k b x) = ω fun x => k.1 * (Ac (1, ab) e x * Ac (1, ab) b x) + (k.1 * ab - k.2) * (Ac (1, ab) e x * Ac (0, -1) b x) -/ exact ω_congr fun x => by simp only [Ac]; /-> x : Ω  ⊢ (1 * (η e x + η e x ^ 3) - ab * η e x) * (k.1 * (η b x + η b x ^ 3) - k.2 * η b x) = k.1 * ((1 * (η e x + η e x ^ 3) - ab * η e x) * (1 * (η b x + η b x ^ 3) - ab * η b x)) + (k.1 * ab - k.2) * ((1 * (η e x + η e x ^ 3) - ab * η e x) * (0 * (η b x + η b x ^ 3) - -1 * η b x)) -/ ring]
  --> ⊢ ↑n ^ 2 * |k.1 * SS (1, ab) (1, ab) e b + (k.1 * ab - k.2) * SS (1, ab) (0, -1) e b| ≤ δ
  grw [abs_add_le, ← l, abs_mul, abs_mul]; /-> ⊢ ↑n ^ 2 * (|k.1| * |SS (1, ab) (1, ab) e b| + |k.1 * ab - k.2| * |SS (1, ab) (0, -1) e b|) ≤ (|k.1| + |k.1 * ab - k.2|) * ε -/ linear_combination |k.1| * u e b m + |k.1 * ab - k.2| * v e b m
alias_q SS_dec_q

lemma SS_sum_q (k) : Tendsto (fun L : ℕ => ∑ z ∈ Λ (-L) L, SS (1, ab) k (z, true) (0, true)) atTop (𝓝 (k.1 * (1 - ab + 3 * m2))) := by
  obtain ⟨f, hf⟩ : ∃ f : Site → ℝ, ∀ z, SS (1, ab) k (z, true) (0, true) = f z := ⟨_, fun _ => rfl⟩
  have T (L : ℕ) (g : ℤ → ℝ) : ∑ x ∈ Ico 0 (L : ℤ), ∑ y ∈ Ico 0 (L : ℤ), g (x - y) = ∑ u ∈ Ico (-L : ℤ) L, (L - u.natAbs) * g u := by
    rw [sum_congr rfl fun (x : ℤ) _ => sum_equiv (.subLeft x) (s := Ico 0 (L : ℤ)) (f := (g <| x - ·)) (t := Ioc (x - L) x) (g := g) (by simp; omega) (by simp),
      sum_comm' (t' := Ico (-L : ℤ) L) (s' := fun u => Ico (max 0 u) (min L (L + u))) (by simp; /-> ⊢ ∀ (x y : ℤ), (0 ≤ x ∧ x < ↑L) ∧ x - ↑L < y ∧ y ≤ x ↔ ((0 ≤ x ∧ y ≤ x) ∧ x < ↑L ∧ x < ↑L + y) ∧ -↑L ≤ y ∧ y < ↑L -/ omega)]
    --> ⊢ ∑ y ∈ Ico (-↑L) ↑L, ∑ x ∈ Ico (max 0 y) (min (↑L) (↑L + y)), g y = ∑ u ∈ Ico (-↑L) ↑L, (↑L - ↑u.natAbs) * g u
    congr! 1 with u m; rw [sum_const, nsmul_eq_mul, Int.card_Ico, mem_Ico] at *; congr; rw [eq_sub_iff_add_eq]; norm_cast; /-> u : ℤ;  m : -↑L ≤ u ∧ u < ↑L  ⊢ (min (↑L) (↑L + u) - max 0 u).toNat + u.natAbs = L -/ omega
  let F n := ∑ z ∈ bx n, nm z * |f z|
  have S : Tendsto (fun n => F (n + 1) - F n) atTop (𝓝 0) := tend0 (16 * ·) fun δ p => by
    --> δ : ℝ;  p : δ > 0  ⊢ ∀ᶠ (i : ℕ) in atTop, ‖F (i + 1) - F i‖ ≤ 16 * δ
    filter_upwards [(tendsto_add_atTop_nat 1).eventually (SS_dec k p)] with n h
    --> n : ℕ;  h : ∀ (e b : Bond), n + 1 ≤ nm (mid e - mid b) → ↑(n + 1) ^ 2 * |SS (1, ab) k e b| ≤ δ
    --> ⊢ ‖F (n + 1) - F n‖ ≤ 16 * δ
    have s : bx n ⊆ bx (n + 1) := fun _ => by simp only [mem_bx]; /-> x✝ : Site  ⊢ x✝.1.natAbs ≤ n ∧ x✝.2.natAbs ≤ n → x✝.1.natAbs ≤ n + 1 ∧ x✝.2.natAbs ≤ n + 1 -/ omega
    rw [← sum_sdiff_eq_sub s]
    --> ⊢ ‖∑ x ∈ bx (n + 1) \ bx n, ↑(nm x) * |f x|‖ ≤ 16 * δ
    refine (norm_sum_le_of_le (n := fun _ => 2 * δ / (n + 1)) _ fun z m => ?_).trans ?_
    --> z : Site;  m : z ∈ bx (n + 1) \ bx n  ⊢ ‖↑(nm z) * |f z|‖ ≤ 2 * δ / (↑n + 1)
    · simp only [Finset.mem_sdiff, mem_bx] at m
      --> m : (z.1.natAbs ≤ n + 1 ∧ z.2.natAbs ≤ n + 1) ∧ ¬(z.1.natAbs ≤ n ∧ z.2.natAbs ≤ n)
      grw [← h (z, true) (0, true) (by simp [nm, mid]; omega), hf, Real.norm_of_nonneg (by positivity), show nm z ≤ 2 * (n + 1) by rw [nm]; /-> ⊢ z.1.natAbs + z.2.natAbs ≤ 2 * (n + 1) -/ omega]
      --> ⊢ ↑(2 * (n + 1)) * |f z| ≤ 2 * (↑(n + 1) ^ 2 * |f z|) / (↑n + 1)
      push_cast; field_simp; /-> ⊢ |f z| ≤ |f z| -/ rfl
    --> ⊢ ∑ b ∈ bx (n + 1) \ bx n, 2 * δ / (↑n + 1) ≤ 16 * δ
    rw [sum_sdiff_eq_sub s]; simp [card_bx]; field_simp; /-> ⊢ 2 * (2 * (↑n + 1) + 1) ^ 2 ≤ (↑n + 1) * 16 + 2 * (2 * ↑n + 1) ^ 2 -/ linarith
  refine tendsto_sub_nhds_zero_iff.1 (tend0 (2 * ·) fun δ p => ?_)
  --> δ : ℝ;  p : δ > 0
  --> ⊢ ∀ᶠ (i : ℕ) in atTop, ‖∑ z ∈ Λ (-↑i) ↑i, SS (1, ab) k (z, true) (0, true) - k.1 * (1 - ab + 3 * m2)‖ ≤ 2 * δ
  filter_upwards [S.cesaro.eventually_le_const p, macro2 false k p, eventually_gt_atTop 0] with L a b o
  --> L : ℕ;  a : (↑L)⁻¹ * ∑ i ∈ range L, (F (i + 1) - F i) ≤ δ
  --> b : ∀ (E : Finset Bond) (o : Bool), #E ≤ L ^ 2 → (∀ (e : Bond), e.1 ∈ Λ 0 ↑L → (e ∈ E ↔ o = true ∧ e.2 = true)) → |∑ z ∈ Λ 0 ↑L, ξ false z * (∑ e ∈ E, SS (1, ab) k (z, true) e - (if o = true then k.1 else 0) * (1 - ab + 3 * m2))| ≤ δ * ↑L ^ 2
  --> o : 0 < L  ⊢ ‖∑ z ∈ Λ (-↑L) ↑L, SS (1, ab) k (z, true) (0, true) - k.1 * (1 - ab + 3 * m2)‖ ≤ 2 * δ
  replace b := b (Λ 0 L ×ˢ {true}) true (by simp [card_Λ]) fun _ m => by simp [m, -product_singleton]
  --> b : |∑ z ∈ Λ 0 ↑L, ξ false z * (∑ e ∈ Λ 0 ↑L ×ˢ {true}, SS (1, ab) k (z, true) e - (if true = true then k.1 else 0) * (1 - ab + 3 * m2))| ≤ δ * ↑L ^ 2
  have c : ∑ z ∈ Λ 0 L, ∑ y ∈ Λ 0 L, SS (1, ab) k (z, true) (y, true) = ∑ z ∈ Λ (-L) L, (L - z.1.natAbs) * ((L - z.2.natAbs) * f z) := by
    simp only [fun z y => (SS_sub z y ..).trans (hf _), Λ, sum_product, ← mul_sum, ← T]
    --> ⊢ ∑ x ∈ Ico 0 ↑L, ∑ y ∈ Ico 0 ↑L, ∑ x_1 ∈ Ico 0 ↑L, ∑ y_1 ∈ Ico 0 ↑L, f ((x, y) - (x_1, y_1)) = ∑ x ∈ Ico 0 ↑L, ∑ y ∈ Ico 0 ↑L, ∑ x_1 ∈ Ico 0 ↑L, ∑ y_1 ∈ Ico 0 ↑L, f (x - y, x_1 - y_1)
    exact sum_congr rfl fun _ _ => sum_comm
  have d : |∑ z ∈ Λ (-L) L, (L ^ 2 * f z - (L - z.1.natAbs) * ((L - z.2.natAbs) * f z))| ≤ L * F L := by
    grw [abs_sum_le_sum_abs, mul_sum]
    --> ⊢ ∑ i ∈ Λ (-↑L) ↑L, |↑L ^ 2 * f i - (↑L - ↑i.1.natAbs) * ((↑L - ↑i.2.natAbs) * f i)| ≤ ∑ i ∈ bx L, ↑L * (↑(nm i) * |f i|)
    have s (z) : z ∈ Λ (-L) L → z ∈ bx L := by rw [mem_Λ, mem_bx]; /-> ⊢ (-↑L ≤ z.1 ∧ z.1 < ↑L) ∧ -↑L ≤ z.2 ∧ z.2 < ↑L → z.1.natAbs ≤ L ∧ z.2.natAbs ≤ L -/ omega
    refine sum_le_inj (fun z => z) (Set.injOn_id _) s (fun z m => ?_) fun _ => by positivity
    --> z : Site;  m : z ∈ Λ (-↑L) ↑L
    --> ⊢ |↑L ^ 2 * f z - (↑L - ↑z.1.natAbs) * ((↑L - ↑z.2.natAbs) * f z)| ≤ ↑L * (↑(nm z) * |f z|)
    rw [← mul_assoc, ← sub_mul, abs_mul, ← mul_assoc, nm, Nat.cast_add]; gcongr
    --> ⊢ |↑L ^ 2 - (↑L - ↑z.1.natAbs) * (↑L - ↑z.2.natAbs)| ≤ ↑L * (↑z.1.natAbs + ↑z.2.natAbs)
    have : (z.1.natAbs : ℝ) ≤ L := mod_cast (mem_bx.1 (s z m)).1
    rw [abs_le]; /-> ⊢ -(↑L * (↑z.1.natAbs + ↑z.2.natAbs)) ≤ … ∧ ↑L ^ 2 - (↑L - ↑z.1.natAbs) * (↑L - ↑z.2.natAbs) ≤ ↑L * (↑z.1.natAbs + ↑z.2.natAbs) -/ constructor <;> nlinarith [z.1.natAbs.cast_nonneg (α := ℝ), z.2.natAbs.cast_nonneg (α := ℝ)]
  simp [ξ, c, card_Λ, -Nat.cast_natAbs] at b
  --> b : |∑ z ∈ Λ (-↑L) ↑L, (↑L - ↑z.1.natAbs) * ((↑L - ↑z.2.natAbs) * f z) - ↑L ^ 2 * (k.1 * (1 - ab + 3 * m2))| ≤ δ * ↑L ^ 2
  rw [sum_range_sub, show F 0 = 0 by simp [F, bx, nm], sub_zero, inv_mul_le_iff₀ (by positivity)] at a
  --> a : F L ≤ ↑L * δ
  grw [sum_sub_distrib, ← mul_sum, a] at d
  --> d : |↑L ^ 2 * ∑ i ∈ Λ (-↑L) ↑L, f i - ∑ x ∈ Λ (-↑L) ↑L, (↑L - ↑x.1.natAbs) * ((↑L - ↑x.2.natAbs) * f x)| ≤ ↑L * (↑L * δ)
  simp only [hf, Real.norm_eq_abs, abs_le] at b d ⊢
  --> b : -(δ * ↑L ^ 2) ≤ … ∧ ∑ z ∈ Λ (-↑L) ↑L, (↑L - ↑z.1.natAbs) * ((↑L - ↑z.2.natAbs) * f z) - ↑L ^ 2 * (k.1 * (1 - ab + 3 * m2)) ≤ δ * ↑L ^ 2
  --> d : -(↑L * (↑L * δ)) ≤ … ∧ ↑L ^ 2 * ∑ i ∈ Λ (-↑L) ↑L, f i - ∑ x ∈ Λ (-↑L) ↑L, (↑L - ↑x.1.natAbs) * ((↑L - ↑x.2.natAbs) * f x) ≤ ↑L * (↑L * δ)
  --> ⊢ -(2 * δ) ≤ ∑ x ∈ Λ (-↑L) ↑L, f x - k.1 * (1 - ab + 3 * m2) ∧ ∑ x ∈ Λ (-↑L) ↑L, f x - k.1 * (1 - ab + 3 * m2) ≤ 2 * δ
  constructor <;> exact le_of_mul_le_mul_left (a := (L : ℝ) ^ 2) (by linarith) (by positivity)
alias_q SS_sum_q
end
end El

end
end

section

noncomputable section
namespace El
open MeasureTheory ProbabilityTheory Filter Topology Finset
open scoped ENNReal ComplexConjugate
set_option autoImplicit false
section
open Problem (V)
variable {D : Dom} {t : Bond → ℝ}
noncomputable def qq (D : Dom) (t : Bond → ℝ) (x : Ω) : ℝ := ∑ e ∈ bonds D.S, t e * η e x ^ 2
lemma int_qq_q (D : Dom) (t) (l : ℝ) : Integrable (fun x => (l * qq D t x).exp) D.ν := by
  refine Integrable.comp_fst (f := fun φ => (l * ∑ e ∈ bonds D.S, t e * gr φ e ^ 2).exp) ((integrable_tilted_iff D.int _).2 <|
    (D.int_half.const_mul (∑ e ∈ bonds D.S, 2 * (l * t e) ^ 2).exp).mono' (Measurable.aestronglyMeasurable (by fun_prop)) (.of_forall fun φ => ?_)) γ
  --> φ : Cfg
  --> ⊢ ‖Real.exp (-Ham D.S φ) • Real.exp (l * ∑ e ∈ bonds D.S, t e * gr φ e ^ 2)‖ ≤ Real.exp (∑ e ∈ bonds D.S, 2 * (l * t e) ^ 2) * Real.exp (-Ham D.S φ / 2)
  simp only [smul_eq_mul, ← Real.exp_add, Real.norm_eq_abs, Real.abs_exp, Ham, ← sum_neg_distrib, sum_div, mul_sum, ← sum_add_distrib, V]
  --> ⊢ Real.exp (∑ x ∈ bonds D.S, (-(gr φ x ^ 2 / 2 + gr φ x ^ 4 / 4) + l * (t x * gr φ x ^ 2))) ≤ Real.exp (∑ x ∈ bonds D.S, (2 * (l * t x) ^ 2 + -(gr φ x ^ 2 / 2 + gr φ x ^ 4 / 4) / 2))
  gcongr 2 with e; /-> e : Bond;  a✝ : e ∈ bonds D.S  ⊢ -(gr φ e ^ 2 / 2 + gr φ e ^ 4 / 4) + l * (t e * gr φ e ^ 2) ≤ 2 * (l * t e) ^ 2 + -(gr φ e ^ 2 / 2 + gr φ e ^ 4 / 4) / 2 -/ linarith [sq_nonneg (gr φ e), sq_nonneg (gr φ e ^ 2 - 4 * l * t e)]
alias_q int_qq_q
lemma mom_qq_q (D : Dom) (t) (l : ℝ) : Mom D.ν fun x => (l * qq D t x).exp := fun p n => by
  --> ⊢ MemLp (fun x => Real.exp (l * qq D t x)) p D.ν
  obtain rfl | z := eq_or_ne p 0
  --> n : 0 ≠ ∞  ⊢ MemLp (fun x => Real.exp (l * qq D t x)) 0 D.ν
  · simpa using (int_qq D t l).1
  --> z : p ≠ 0
  refine (integrable_norm_rpow_iff (int_qq D t l).1 z n).1 ((int_qq D t (l * p.toReal)).congr (.of_forall fun x => ?_))
  --> x : Ω
  --> ⊢ (fun x => Real.exp (l * p.toReal * qq D t x)) x = (fun x => ‖Real.exp (l * qq D t x)‖ ^ p.toReal) x
  simp [← Real.exp_mul, mul_right_comm]
alias_q mom_qq_q
lemma Pos1.form_q {B c} (p : Pos1 c) (f : Bond → ℝ) : ∑ e ∈ B, f e * ∑ b ∈ B, f b * (Res B c b e).re ≤ ∑ e ∈ B, f e ^ 2 / (c e).re := by
  obtain ⟨⟨ψ, g⟩, h, -⟩ := p.resp (le_refl B) (f ·)
  --> ψ : Site → ℂ
  --> g : { toFun := fun ψ e => if e ∈ B then gr ψ e else 0, map_add' := ⋯, map_smul' := ⋯ } ψ = El.resp B B c fun x => ↑(f x)
  --> h : ∀ (ψ : Site → ℂ), ∑ b ∈ B, c b * El.resp B B c (fun x => ↑(f x)) b * gr ψ b = ∑ b ∈ B, ↑(f b) * gr ψ b
  have k := h (conj <| ψ ·)
  --> k : ∑ b ∈ B, c b * El.resp B B c (fun x => ↑(f x)) b * gr (fun x => (starRingEnd ℂ) (ψ x)) b = ∑ b ∈ B, ↑(f b) * gr (fun x => (starRingEnd ℂ) (ψ x)) b
  have a (e) (m : e ∈ B) : gr (conj <| ψ ·) e = conj (El.resp B B c (f ·) e) := by simp [← g, m, gr]
  simp +contextual only [a] at k
  --> k : ∑ x ∈ B, c x * El.resp B B c (fun x => ↑(f x)) x * (starRingEnd ℂ) (El.resp B B c (fun x => ↑(f x)) x) = ∑ x ∈ B, ↑(f x) * (starRingEnd ℂ) (El.resp B B c (fun x => ↑(f x)) x)
  replace k := energy_re.symm.trans (congrArg _ k)
  --> k : ∑ b ∈ B, (c b).re * ‖El.resp B B c (fun x => ↑(f x)) b‖ ^ 2 = (∑ x ∈ B, …).re
  simp only [← Complex.re_ofReal_mul (f _) (Res ..), ← Complex.re_sum, ← El.resp.eq_1 B B c (f ·)]
  --> ⊢ ∑ x ∈ B, f x * (El.resp B B c (fun x => ↑(f x)) x).re ≤ ∑ e ∈ B, f e ^ 2 / (c e).re
  generalize El.resp B B c (f ·) = v at k
  --> v : Bond → ℂ;  k : ∑ b ∈ B, (c b).re * ‖v b‖ ^ 2 = (∑ x ∈ B, ↑(f x) * (starRingEnd ℂ) (v x)).re
  --> ⊢ ∑ x ∈ B, f x * (v x).re ≤ ∑ e ∈ B, f e ^ 2 / (c e).re
  have := sum_le_sum (s := B) fun e _ => show 2 * (f e * (v e).re) ≤ (c e).re * ‖v e‖ ^ 2 + f e ^ 2 / (c e).re by
    have := p e; grw [← Complex.abs_re_le_norm, sq_abs]; field_simp; /-> this : 1 ≤ (c e).re  ⊢ 2 * f e * (v e).re * (c e).re ≤ (v e).re ^ 2 * (c e).re ^ 2 + f e ^ 2 -/ linarith [sq_nonneg (f e - (c e).re * (v e).re)]
  --> this : ∑ i ∈ B, 2 * (f i * (v i).re) ≤ ∑ i ∈ B, ((c i).re * ‖v i‖ ^ 2 + f i ^ 2 / (c i).re)
  simp [sum_add_distrib, ← mul_sum] at k this; /-> k : ∑ b ∈ B, (c b).re * ‖v b‖ ^ 2 = ∑ x ∈ B, f x * (v x).re;  this : 2 * ∑ i ∈ B, f i * (v i).re ≤ ∑ x ∈ B, (c x).re * ‖v x‖ ^ 2 + ∑ x ∈ B, f x ^ 2 / (c x).re -/ linarith
alias_q Pos1.form_q
noncomputable def kap (t : ℝ) : ℝ := ∫ u in 0..t, max 1 (2 * u)
lemma kap_d_q (t) : HasDerivAt kap (max 1 (2 * t)) t := (Continuous.integral_hasStrictDerivAt (by fun_prop) ..).hasDerivAt
alias_q kap_d_q
lemma kap_eq_q {t} (h : 0 ≤ t) : kap t = if t ≤ 1 / 2 then t else t ^ 2 + 1 / 4 := by
  have a {t} (h : 0 ≤ t) (l : t ≤ 1 / 2) : kap t = t :=
    (intervalIntegral.integral_congr fun u m => max_eq_left (by linarith [(Set.uIcc_of_le h ▸ m).2])).trans (by simp)
  split_ifs with l; /-> l : t ≤ 1 / 2  ⊢ kap t = t -/ exact a h l
  --> l : ¬t ≤ 1 / 2  ⊢ kap t = t ^ 2 + 1 / 4
  have := intervalIntegral.integral_eq_sub_of_hasDerivAt (a := 1 / 2) (b := t) (fun t _ => kap_d t) (Continuous.intervalIntegrable (by fun_prop) ..)
  --> this : ∫ (y : ℝ) in 1 / 2..t, max 1 (2 * y) = kap t - kap (1 / 2)
  rw [a (by simp) le_rfl, intervalIntegral.integral_congr fun u m => max_eq_right (by linarith [(Set.uIcc_of_not_ge l ▸ m).1]),
    intervalIntegral.integral_const_mul, integral_id] at this; /-> this : 2 * ((t ^ 2 - (1 / 2) ^ 2) / 2) = kap t - 1 / 2 -/ linarith
alias_q kap_eq_q
lemma exp_mom_q (D : Dom) (h : ∀ e, 0 ≤ t e) : ∫ x, (qq D t x).exp ∂D.ν ≤ (∑ e ∈ bonds D.S, kap (t e)).exp := by
  have d (l) := (hasDerivAt_mgf (X := qq D t) (μ := D.ν) (t := l) (by simp [integrableExpSet, int_qq])).fun_mul
    (HasDerivAt.fun_sum (u := bonds D.S) fun e _ => (kap_d _).comp l (hasDerivAt_mul_const (t e))).fun_neg.exp
  --> d : ∀ (l : ℝ), HasDerivAt (fun i => mgf (qq D t) D.ν i * Real.exp (-∑ i_1 ∈ bonds D.S, (kap ∘ fun x => x * t i_1) i)) ((∫ (x : Ω), (fun ω => qq D t ω * Real.exp (l * qq D t ω)) x ∂D.ν) * Real.exp (-∑ i ∈ bonds D.S, (kap ∘ fun x => x * t i) l) + mgf (qq D t) D.ν l * (Real.exp (-∑ i ∈ bonds D.S, (kap ∘ fun x => x * t i) l) * -∑ i ∈ bonds D.S, max 1 (2 * (l * t i)) * t i)) l
  obtain ⟨l, ⟨l0, -⟩, k⟩ := exists_hasDerivAt_eq_slope _ _ one_pos (fun l _ => (d l).continuousAt.continuousWithinAt) fun l _ => d l
  --> l : ℝ;  l0 : 0 < l
  suffices a : ∫ x, qq D t x * (l * qq D t x).exp ∂D.ν ≤ mgf (qq D t) D.ν l * ∑ e ∈ bonds D.S, max 1 (2 * (l * t e)) * t e by
    --> a : ∫ (x : Ω), qq D t x * Real.exp (l * qq D t x) ∂D.ν ≤ mgf (qq D t) D.ν l * ∑ e ∈ bonds D.S, max 1 (2 * (l * t e)) * t e
    have := k.ge.trans (show _ ≤ (0 : ℝ) by grw [a]; /-> ⊢ (mgf (qq D t) D.ν l * ∑ e ∈ bonds D.S, max 1 (2 * (l * t e)) * t e) * … + … ≤ 0 -/ linarith)
    --> this : (mgf (qq D t) D.ν 1 * Real.exp (-∑ i ∈ bonds D.S, (kap ∘ fun x => x * t i) 1) - mgf (qq D t) D.ν 0 * Real.exp (-∑ i ∈ bonds D.S, (kap ∘ fun x => x * t i) 0)) / (1 - 0) ≤ 0
    simpa [mgf, kap_eq le_rfl, Real.exp_neg, mul_inv_le_iff₀ (Real.exp_pos _)] using this
  obtain ⟨X, _, hX⟩ : ∃ X, Mom D.ν X ∧ ∀ x, (l * qq D t x).exp = X x := ⟨_, mom_qq D t l, fun _ => rfl⟩
  have K (e) (m : e ∈ bonds D.S) := (Hol.const 1).key' (s := fun b : bonds D.S => b) (F := fun x => (η e x * X x : ℝ))
    (F' := fun b x => (((if b = e then 1 else 0) + 2 * l * η e x * (t b * η b x)) * X x : ℝ)) (by fun_prop) (fun _ => by fun_prop) (fun v x => by
      --> e : Bond;  m : e ∈ bonds D.S;  v x : Ω
      --> ⊢ HasDerivAt (fun t => ↑(η e (x + t • v) * X (x + t • v))) (∑ i, ↑(η (↑i) v) * ↑(((if ↑i = e then 1 else 0) + 2 * l * η e x * (t ↑i * η (↑i) x)) * X x)) 0
      simp only [← hX, ← Complex.ofReal_mul, ← Complex.ofReal_sum]
      --> ⊢ HasDerivAt (fun t_1 => ↑(η e (x + t_1 • v) * Real.exp (l * qq D t (x + t_1 • v)))) (↑(∑ i, η (↑i) v * (… * Real.exp (l * qq D t x)))) 0
      refine .ofReal_comp <| ((η_line e x v).fun_mul ((HasDerivAt.fun_sum fun e _ => ((η_line e x v).fun_pow 2).const_mul _).const_mul l).exp).congr_deriv ?_
      --> ⊢ η e v * Real.exp (l * ∑ i ∈ bonds D.S, t i * η i (x + 0 • v) ^ 2) + η e (x + 0 • v) * (Real.exp (l * ∑ i ∈ bonds D.S, t i * η i (x + 0 • v) ^ 2) * (l * ∑ i ∈ bonds D.S, t i * (↑2 * η i (x + 0 • v) ^ (2 - 1) * η i v))) = ∑ i, …
      rw [sum_coe_sort _ fun b => η b v * (((if b = e then 1 else 0) + 2 * l * η e x * (t b * η b x)) * _)]
      --> ⊢ … = ∑ i ∈ bonds D.S, η i v * (((if i = e then 1 else 0) + 2 * l * η e x * (t i * η i x)) * Real.exp (l * qq D t x))
      simp [← qq.eq_1, add_mul, mul_add, sum_add_distrib, m, mul_sum]; congr! 1; ring) (·.2) m
  --> K : ∀ e ∈ bonds D.S, ∫ (x : Ω), ↑(η e x) * ↑(η e x * X x) * 1 ∂D.ν = ∫ (x : Ω), (∑ i, Res (bonds D.S) (cv x) e ↑i * ↑(((if ↑i = e then 1 else 0) + 2 * l * η e x * (t ↑i * η (↑i) x)) * X x)) * 1 ∂D.ν
  simp only [← Rs.eq_1, mgf, hX, ← integral_mul_const] at K ⊢
  --> K : ∀ e ∈ bonds D.S, … = ∫ (x : Ω), (∑ x_1, Rs D e (↑x_1) x * ↑(((if ↑x_1 = e then 1 else 0) + 2 * l * η e x * (t ↑x_1 * η (↑x_1) x)) * X x)) * 1 ∂D.ν
  --> ⊢ ∫ (x : Ω), qq D t x * X x ∂D.ν ≤ ∫ (a : Ω), X a * ∑ e ∈ bonds D.S, max 1 (2 * (l * t e)) * t e ∂D.ν
  have K := congrArg RCLike.re (sum_congr rfl fun e m => congrArg ((t e : ℂ) * ·) (K e m))
  --> K : RCLike.re (∑ e ∈ bonds D.S, ↑(t e) * …) = RCLike.re (∑ e ∈ bonds D.S, ↑(t e) * …)
  simp (disch := (intros; fun_prop)) only [← integral_const_mul, ← i_sum] at K
  --> K : RCLike.re (∫ (x : Ω), ∑ i ∈ bonds D.S, ↑(t i) * (↑(η i x) * ↑(η i x * X x) * 1) ∂D.ν) = RCLike.re (∫ (x : Ω), ∑ i ∈ bonds D.S, ↑(t i) * ((∑ x_1, Rs D i (↑x_1) x * ↑(((if ↑x_1 = i then 1 else 0) + 2 * l * η i x * (t ↑x_1 * η (↑x_1) x)) * X x)) * 1) ∂D.ν)
  rw [← integral_re (by mom), ← integral_re (by mom)] at K
  --> K : ∫ (x : Ω), RCLike.re (∑ i ∈ bonds D.S, …) ∂D.ν = ∫ (x : Ω), RCLike.re (∑ i ∈ bonds D.S, …) ∂D.ν
  refine ((i_congr fun x => by simp [qq, sum_mul, sq, mul_assoc]).trans K).trans_le (integral_mono (.re (by mom)) (by mom) fun x => ?_)
  --> x : Ω
  --> ⊢ RCLike.re (∑ i ∈ bonds D.S, ↑(t i) * ((∑ x_1, Rs D i (↑x_1) x * ↑(((if ↑x_1 = i then 1 else 0) + 2 * l * η i x * (t ↑x_1 * η (↑x_1) x)) * X x)) * 1)) ≤ X x * …
  have c (e) : (cv x e).re = 1 + η e x ^ 2 := by simp [cv, cc, sq]
  trans X x * (∑ e ∈ bonds D.S, t e * (Rs D e e x).re + 2 * l * ∑ e ∈ bonds D.S, t e * η e x * ∑ b ∈ bonds D.S, t b * η b x * (Rs D b e x).re)
  --> ⊢ … ≤ X x * (∑ e ∈ bonds D.S, t e * (Rs D e e x).re + 2 * l * ∑ e ∈ bonds D.S, t e * η e x * ∑ b ∈ bonds D.S, t b * η b x * (Rs D b e x).re)
  · simp only [mul_sum, ← sum_add_distrib, map_sum]; gcongr with e m
    --> e : Bond;  m : e ∈ bonds D.S
    --> ⊢ RCLike.re (↑(t e) * ((∑ x_1, Rs D e (↑x_1) x * ↑(((if ↑x_1 = e then 1 else 0) + 2 * l * η e x * (t ↑x_1 * η (↑x_1) x)) * X x)) * 1)) ≤ X x * (t e * (Rs D e e x).re + ∑ i ∈ bonds D.S, 2 * l * (t e * η e x * (t i * η i x * (Rs D i e x).re)))
    rw [sum_coe_sort _ fun b => Rs D e b x * (((if b = e then 1 else 0) + 2 * l * η e x * (t b * η b x)) * _ : ℝ)]
    --> ⊢ RCLike.re (↑(t e) * ((∑ i ∈ bonds D.S, Rs D e i x * ↑(((if i = e then 1 else 0) + 2 * l * η e x * (t i * η i x)) * X x)) * 1)) ≤ …
    simp only [RCLike.re_to_complex, mul_one, Complex.re_ofReal_mul, Complex.re_mul_ofReal, Complex.re_sum]
    --> ⊢ t e * ∑ x_1 ∈ bonds D.S, (Rs D e x_1 x).re * (((if x_1 = e then 1 else 0) + 2 * l * η e x * (t x_1 * η x_1 x)) * X x) ≤ …
    simp [add_mul, mul_add, sum_add_distrib, m, mul_sum, Rs, (cv_pos x).pos.symm e]; /-> ⊢ t e * ((Res (bonds D.S) (cv x) e e).re * X x) + ∑ i ∈ bonds D.S, t e * ((Res (bonds D.S) (cv x) e i).re * (2 * l * η e x * (t i * η i x) * X x)) ≤ X x * (t e * (Res (bonds D.S) (cv x) e e).re) + ∑ i ∈ bonds D.S, X x * (2 * l * (t e * η e x * (t i * η i x * (Res (bonds D.S) (cv x) e i).re))) -/ gcongr ?_ + ∑ _ ∈ _, ?_ <;> linarith
  --> ⊢ X x * (∑ e ∈ bonds D.S, t e * (Rs D e e x).re + 2 * l * ∑ e ∈ bonds D.S, t e * η e x * ∑ b ∈ bonds D.S, t b * η b x * (Rs D b e x).re) ≤ …
  refine mul_le_mul_of_nonneg_left ?_ (hX x ▸ Real.exp_nonneg _)
  --> ⊢ ∑ e ∈ bonds D.S, t e * (Rs D e e x).re + 2 * l * ∑ e ∈ bonds D.S, t e * η e x * ∑ b ∈ bonds D.S, t b * η b x * (Rs D b e x).re ≤ ∑ e ∈ bonds D.S, max 1 (2 * (l * t e)) * t e
  unfold Rs; grw [(cv_pos x).form, mul_sum, ← sum_add_distrib]; gcongr with e m
  --> e : Bond;  m : e ∈ bonds D.S
  --> ⊢ t e * (Res (bonds D.S) (cv x) e e).re + 2 * l * ((t e * η e x) ^ 2 / (cv x e).re) ≤ max 1 (2 * (l * t e)) * t e
  have := (cv_pos x).form (B := bonds D.S) (if · = e then 1 else 0)
  --> this : ∑ e_1 ∈ bonds D.S, (if e_1 = e then 1 else 0) * ∑ b ∈ bonds D.S, (if b = e then 1 else 0) * (Res (bonds D.S) (cv x) b e_1).re ≤ ∑ e_1 ∈ bonds D.S, (if e_1 = e then 1 else 0) ^ 2 / (cv x e_1).re
  simp [m, ite_div] at this; have h := h e
  --> this : (Res (bonds D.S) (cv x) e e).re ≤ (cv x e).re⁻¹;  h : 0 ≤ t e
  grw [this, c]; generalize hm : max 1 (2 * (l * t e)) = M; field_simp
  --> M : ℝ;  hm : max 1 (2 * (l * t e)) = M
  --> ⊢ t e * (1 + t e * η e x ^ 2 * 2 * l) ≤ t e * (1 + η e x ^ 2) * M
  linear_combination t e * (max_le_iff.1 hm.le).1 + t e * η e x ^ 2 * (max_le_iff.1 hm.le).2
alias_q exp_mom_q

noncomputable def mu (b : Bool) : Measure ℝ := if b then .map ((↑) : ℤ → ℝ) .count else volume
lemma emb_int_q : MeasurableEmbedding ((↑) : ℤ → ℝ) := Int.isClosedEmbedding_coe_real.measurableEmbedding
alias_q emb_int_q
noncomputable instance (b) : SigmaFinite (mu b) := by cases b; /-> ⊢ SigmaFinite (mu false) -/ exacts [inferInstanceAs (SigmaFinite volume), emb_int.sigmaFinite_map]
lemma mu_true_q {f : ℝ → ℝ} (h : Integrable f (mu true)) : HasSum (fun n : ℤ => f n) (∫ x, f x ∂mu true) := by
  have h := emb_int.integrable_map_iff.1 h
  --> h : Integrable (f ∘ Int.cast) Measure.count
  simpa [mu, emb_int.integral_map, integral_countable (f := fun n : ℤ => f n) h] using! (integrable_count_iff.1 h).of_norm.hasSum
alias_q mu_true_q
lemma int_abs_q {c : ℝ} (p : 0 < c) (b) : Integrable (fun x => (-c * |x|).exp) (mu b) := by
  cases b
  --> ⊢ Integrable (fun x => Real.exp (-c * |x|)) (mu false)
  · refine (Continuous.locallyIntegrable (μ := volume) (by fun_prop)).integrable_of_isBigO_atTop_of_norm_isNegInvariant (.of_forall (by simp))
      (EventuallyEq.isBigO ((eventually_ge_atTop 0).mono fun x h => by simp [abs_of_nonneg h])) ⟨_, Ioi_mem_atTop 0, exp_neg_integrableOn_Ioi 0 p⟩
  --> ⊢ Integrable (fun x => Real.exp (-c * |x|)) (mu true)
  refine emb_int.integrable_map_iff.2 (integrable_count_iff.2 (.of_nat_of_neg ?_ ?_)) <;>
    simpa [mul_comm] using Real.summable_exp_nat_mul_iff.2 (neg_lt_zero.2 p)
alias_q int_abs_q
noncomputable def Dcy (f : ℝ → ℝ) : Prop := Continuous f ∧ ∃ C, ∀ x, |f x| ≤ C * (-|x|).exp
variable {f g : ℝ → ℝ} {ι : Type} {s : Finset ι}
lemma Dcy.int_q (h : Dcy f) (b) : Integrable f (mu b) :=
  ((int_abs one_pos b).const_mul h.2.choose).mono' h.1.aestronglyMeasurable (.of_forall (by simpa using h.2.choose_spec))
alias_q Dcy.int_q
lemma Dcy.bd_q (h : Dcy f) : ∃ C, ∀ x, |f x| ≤ C := ⟨|h.2.choose| * 1, fun x => (h.2.choose_spec x).trans (by gcongr <;> simp [le_abs_self])⟩
alias_q Dcy.bd_q
lemma Dcy.prod_q {f : ι → ℝ → ℝ} (n : s.Nonempty) (h : ∀ i, Dcy (f i)) : Dcy fun x => ∏ i ∈ s, f i x := by
  rw [← prod_fn]; refine prod_induction_nonempty _ _ (fun f g a b => ?_) n fun i _ => h i
  --> h : ∀ (i : ι), Dcy (f✝ i);  f g : ℝ → ℝ;  a : Dcy f;  b : Dcy g  ⊢ Dcy (f * g)
  obtain ⟨C, c⟩ := a.bd; obtain ⟨K, k⟩ := b.2
  --> C : ℝ;  c : ∀ (x : ℝ), |f x| ≤ C;  K : ℝ;  k : ∀ (x : ℝ), |g x| ≤ K * Real.exp (-|x|)
  exact ⟨a.1.mul b.1, C * K, fun x => mul_assoc C .. ▸ norm_mul_le_of_le (a₁ := f x) (c x) (k x)⟩
alias_q Dcy.prod_q

lemma poisson_q {G : ℂ → ℂ} {s : ℝ} (p : 0 < s) (d : Differentiable ℂ G) (b : Dcy g) (l : ∀ z : ℂ, |z.im| ≤ s → ‖G z‖ ≤ g z.re) :
    ‖∑' n : ℤ, G n - ∫ x : ℝ, G x‖ ≤ 2 / ((2 * Real.pi * s).exp - 1) * ∫ x, g x := by
  have O : g =O[cocompact ℝ] (|·| ^ (-2 : ℝ)) := .trans (.of_bound b.2.choose (.of_forall (by simpa using b.2.choose_spec)))
    ((isLittleO_exp_neg_mul_rpow_atTop one_pos _).isBigO.comp_tendsto tendsto_norm_cocompact_atTop)
  have T := O.trans_tendsto ((tendsto_rpow_neg_atTop two_pos).comp tendsto_norm_cocompact_atTop)
  --> T : Tendsto g (cocompact ℝ) (𝓝 0)
  have S {F : ℂ → ℂ} (d : Differentiable ℂ F) (k y) (o : |y| = s) (l : ∀ z : ℂ, |z.im| ≤ s → ‖F z‖ ≤ (k * z.im).exp * g z.re) :
      ‖∫ x : ℝ, F x‖ ≤ (k * y).exp * ∫ x, g x := by
    have := d.continuous
    --> this : Continuous F
    have m (y : ℝ) (o : |y| ≤ s) (x : ℝ) : ‖F (x + y * .I)‖ ≤ (k * y).exp * g x := by simpa [o] using l (x + y * .I)
    have i (y o) := intervalIntegral_tendsto_integral (((b.int false).const_mul _).mono' (by fun_prop) (.of_forall (m y o))) tendsto_neg_atTop_atBot tendsto_id
    --> i : ∀ (y : ℝ), |y| ≤ s → Tendsto (fun i => ∫ (x : ℝ) in -i..id i, F (↑x + ↑y * Complex.I) ∂mu false) atTop (𝓝 (∫ (x : ℝ), F (↑x + ↑y * Complex.I) ∂mu false))
    have v := squeeze_zero_norm (fun x : ℝ => intervalIntegral.norm_integral_le_of_norm_le_const (a := 0) (b := y) fun u n =>
      have l : |u| ≤ s := by simpa [o] using Set.abs_sub_left_of_mem_uIcc (Set.uIoc_subset_uIcc n)
      (m u l x).trans (show _ ≤ (|k| * s).exp * |g x| by grw [le_abs_self (g x), le_abs_self (k * u), abs_mul, l]))
      (by simpa only [abs_zero, mul_zero, zero_mul] using (T.abs.const_mul (|k| * s).exp).mul_const |y - 0|)
    --> v : Tendsto (fun x => ∫ (x_1 : ℝ) in 0..y, F (↑x + ↑x_1 * Complex.I)) (cocompact ℝ) (𝓝 0)
    have := tendsto_const_nhds_iff.1 <| ((((i 0 (by simp [p.le])).sub (i y o.le)).add ((v.mono_left atTop_le_cocompact).const_smul Complex.I)).sub
      (((v.mono_left atBot_le_cocompact).comp tendsto_neg_atTop_atBot).const_smul Complex.I)).congr
      fun R => Complex.integral_boundary_rect_eq_zero_of_differentiableOn F ⟨-R, 0⟩ ⟨R, y⟩ d.differentiableOn
    --> this : 0 = ∫ (x : ℝ), F (↑x + ↑0 * Complex.I) ∂mu false - ∫ (x : ℝ), F (↑x + ↑y * Complex.I) ∂mu false + Complex.I • 0 - Complex.I • 0
    simp [mu, eq_sub_iff_add_eq] at this
    --> this : ∫ (x : ℝ), F (↑x + ↑y * Complex.I) ∂ℙ = ∫ (x : ℝ), F ↑x ∂ℙ
    rw [← this, ← integral_const_mul]; /-> ⊢ ‖∫ (x : ℝ), F (↑x + ↑y * Complex.I) ∂ℙ‖ ≤ ∫ (a : ℝ), Real.exp (k * y) * g a -/ exact norm_integral_le_of_norm_le ((b.int false).const_mul _) (.of_forall (m y o.le))
  generalize hq : (2 * Real.pi * s).exp = q
  --> q : ℝ;  hq : Real.exp (2 * Real.pi * s) = q
  --> ⊢ ‖∑' (n : ℤ), G ↑n - ∫ (x : ℝ), G ↑x‖ ≤ 2 / (q - 1) * ∫ (x : ℝ), g x
  have q1 : 1 < q := hq ▸ Real.one_lt_exp_iff.2 (by positivity)
  have := d.continuous
  --> this : Continuous G
  have B (k : ℝ) (y o) := S (F := fun z => (-(2 * Real.pi * z * k * .I)).exp * G z) (by fun_prop) (2 * Real.pi * k) y o fun z h => by
    --> k y : ℝ;  o : |y| = s;  z : ℂ;  h : |z.im| ≤ s
    --> ⊢ ‖Complex.exp (-(2 * ↑Real.pi * z * ↑k * Complex.I)) * G z‖ ≤ Real.exp (2 * Real.pi * k * z.im) * g z.re
    grw [norm_mul, l z h, Complex.norm_exp]; /-> ⊢ Real.exp (-(2 * ↑Real.pi * z * ↑k * Complex.I)).re * g z.re ≤ Real.exp (2 * Real.pi * k * z.im) * g z.re -/ simp [mul_right_comm _ k]
  --> B : ∀ (k y : ℝ), |y| = s → ‖∫ (x : ℝ), Complex.exp (-(2 * ↑Real.pi * ↑x * ↑k * Complex.I)) * G ↑x‖ ≤ Real.exp (2 * Real.pi * k * y) * ∫ (x : ℝ), g x
  have P := Real.tsum_eq_tsum_fourier_of_rpow_decay_of_summable (f := (G ·)) (by fun_prop) one_lt_two
    (.trans (.of_norm_le fun x => l x (by simp [p.le])) O) (x := 0)
  --> P : (Summable fun n => FourierTransform.fourier (fun x => G ↑x) ↑n) → ∑' (n : ℤ), G ↑(0 + ↑n) = ∑' (n : ℤ), FourierTransform.fourier (fun x => G ↑x) ↑n * (fourier n) ↑0
  obtain ⟨a, ha⟩ : ∃ a : ℤ → ℂ, ∀ n : ℤ, FourierTransform.fourier (fun x : ℝ => G x) (n : ℝ) = a n := ⟨_, fun _ => rfl⟩
  have H := ((hasSum_geometric_of_lt_one (by positivity) (inv_lt_one_of_one_lt₀ q1)).mul_right q⁻¹).mul_right (∫ x, g x)
  --> H : HasSum (fun i => q⁻¹ ^ i * q⁻¹ * ∫ (x : ℝ), g x) ((1 - q⁻¹)⁻¹ * q⁻¹ * ∫ (x : ℝ), g x)
  have A (n : ℕ) : ‖a (n + 1)‖ ≤ q⁻¹ ^ n * q⁻¹ * ∫ x, g x ∧ ‖a (-(n + 1))‖ ≤ q⁻¹ ^ n * q⁻¹ * ∫ x, g x := by
    simp only [← ha, Real.fourier_real_eq_integral_exp_smul, ← hq, ← Real.exp_neg, ← Real.exp_nat_mul, ← Real.exp_add]
    --> ⊢ ‖∫ (v : ℝ), Complex.exp (↑(-2 * Real.pi * v * ↑(↑n + 1)) * Complex.I) • G ↑v‖ ≤ Real.exp (↑n * -(2 * Real.pi * s) + -(2 * Real.pi * s)) * ∫ (x : ℝ), g x ∧ ‖∫ (v : ℝ), Complex.exp (↑(-2 * Real.pi * v * ↑(-(↑n + 1))) * Complex.I) • G ↑v‖ ≤ Real.exp (↑n * -(2 * Real.pi * s) + -(2 * Real.pi * s)) * ∫ (x : ℝ), g x
    convert And.intro (B (n + 1) (-s) (by simp [p.le])) (B (-(n + 1)) s (by simp [p.le])) using 2 <;> simp <;> ring_nf <;> simp
  have u := H.summable.of_norm_bounded (A · |>.1) |>.hasSum.of_add_one_of_neg_add_one (H.summable.of_norm_bounded (A · |>.2)).hasSum
  --> u : HasSum a (∑' (b : ℕ), a (↑b + 1) + a 0 + ∑' (b : ℕ), a (-(↑b + 1)))
  simp [ha, u.summable] at P
  --> P : ∑' (n : ℤ), G ↑n = ∑' (n : ℤ), a n
  grw [P, u.tsum_eq, add_right_comm, show a 0 = ∫ x : ℝ, G x by simp [← ha, Real.fourier_real_eq_integral_exp_smul], add_sub_cancel_right,
    norm_add_le, tsum_of_norm_bounded H (A · |>.1), tsum_of_norm_bounded H (A · |>.2)]
  --> ⊢ ((1 - q⁻¹)⁻¹ * q⁻¹ * ∫ (x : ℝ), g x) + (1 - q⁻¹)⁻¹ * q⁻¹ * ∫ (x : ℝ), g x ≤ 2 / (q - 1) * ∫ (x : ℝ), g x
  apply le_of_eq; field_simp; /-> ⊢ (∫ (x : ℝ), g x) * (1 + 1) / (q - 1) = (∫ (x : ℝ), g x) * 2 / (q - 1) -/ ring
alias_q poisson_q

/-- A factor of an observable, with a bound on its analytic continuation. -/
structure Fac where
  f : ℝ → ℝ
  (c t : ℝ)
  F : ℂ → ℂ
  le : ∀ z : ℂ, |z.im| ≤ 0.9 → ‖F z‖ ≤ c * (t * z.re ^ 2).exp
  t0 : 0 ≤ t := by positivity
  eq : ∀ x : ℝ, F x = f x := by simp
  d : Differentiable ℂ F := by fun_prop
noncomputable def env (t x : ℝ) : ℝ := (t * x ^ 2 - V x).exp
lemma cont_env_q (t) : Continuous (env t) := by unfold env; /-> ⊢ Continuous fun x => Real.exp (t * x ^ 2 - V x) -/ fun_prop
alias_q cont_env_q
attribute [fun_prop] cont_env
lemma env_pos_q (t x) : 0 < env t x := Real.exp_pos _
alias_q env_pos_q
lemma env_le_q (t x u) : env t x ≤ ((t + u - 1 / 2) ^ 2 - u * x ^ 2).exp :=
  Real.exp_le_exp.2 (by rw [V]; /-> ⊢ t * x ^ 2 - (x ^ 2 / 2 + x ^ 4 / 4) ≤ (t + u - 1 / 2) ^ 2 - u * x ^ 2 -/ linarith [sq_nonneg (t + u - 1 / 2 - x ^ 2 / 2)])
alias_q env_le_q
lemma dcy_env_q {c t d : ℝ} (k : Continuous f) (l : ∀ x, |f x| ≤ |c| * env t x) (n : d ≠ 0) (a) : Dcy fun x => f (d * (x - a)) := by
  refine ⟨by fun_prop, |c| * ((t + d⁻¹ ^ 2 - 1 / 2) ^ 2 + |a| + 1).exp, fun x => ?_⟩
  --> x : ℝ
  --> ⊢ |(fun x => f (d * (x - a))) x| ≤ |c| * Real.exp ((t + d⁻¹ ^ 2 - 1 / 2) ^ 2 + |a| + 1) * Real.exp (-|x|)
  simp only; grw [l, env_le _ _ (d⁻¹ ^ 2), mul_assoc, ← Real.exp_add, ← mul_pow, inv_mul_cancel_left₀ n, ← sq_abs (x - a)]
  --> ⊢ |c| * Real.exp ((t + d⁻¹ ^ 2 - 1 / 2) ^ 2 - |x - a| ^ 2) ≤ |c| * Real.exp ((t + d⁻¹ ^ 2 - 1 / 2) ^ 2 + |a| + 1 + -|x|)
  gcongr; /-> ⊢ (t + d⁻¹ ^ 2 - 1 / 2) ^ 2 - |x - a| ^ 2 ≤ (t + d⁻¹ ^ 2 - 1 / 2) ^ 2 + |a| + 1 + -|x| -/ nlinarith [abs_sub_abs_le_abs_sub x a]
alias_q dcy_env_q
namespace Fac
variable (F G : Fac)
noncomputable def w (x : ℝ) : ℝ := F.f x * env 0 x
noncomputable def b (u x : ℝ) : ℝ := F.c * env (F.t + u) x
lemma c0_q : 0 ≤ F.c := by simpa using nonneg_of_norm (F.le 0 (by norm_num))
alias_q c0_q
lemma cont_q : Continuous F.f := (Complex.continuous_re.comp (F.d.continuous.comp Complex.continuous_ofReal)).congr (by simp [F.eq])
alias_q cont_q
attribute [fun_prop] cont
lemma cont_w_q : Continuous F.w := by unfold w; /-> ⊢ Continuous fun x => F.f x * env 0 x -/ fun_prop
alias_q cont_w_q
attribute [fun_prop] cont_w
lemma cont_b_q (u) : Continuous (F.b u) := by unfold b; /-> ⊢ Continuous fun x => F.c * env (F.t + u) x -/ fun_prop
alias_q cont_b_q
attribute [fun_prop] cont_b
lemma b0_q (u x) : 0 ≤ F.b u x := mul_nonneg F.c0 (env_pos ..).le
alias_q b0_q
lemma w_le_q (x) : |F.w x| ≤ F.b 0 x := by
  have := F.le x (by norm_num); simp [F.eq] at this
  --> this : |F.f x| ≤ F.c * Real.exp (F.t * x ^ 2)
  grw [w, abs_mul, this]; /-> ⊢ F.c * Real.exp (F.t * x ^ 2) * |env 0 x| ≤ F.b 0 x -/ simp [b, env, sub_eq_add_neg, Real.exp_add, mul_assoc]
alias_q w_le_q
lemma dw_q {d} (n : d ≠ 0) (a) : Dcy fun x => F.w (d * (x - a)) := dcy_env (c := F.c) F.cont_w (by rw [abs_of_nonneg F.c0]; exact F.w_le) n a
alias_q dw_q
lemma db_q {d} (n : d ≠ 0) (u a) : Dcy fun x => F.b u (d * (x - a)) := dcy_env (c := F.c) (t := F.t + u) (F.cont_b u) (by simp [b, env]) n a
alias_q db_q
noncomputable def gau (c t : ℝ) (p : 0 ≤ c := by positivity) (q : 0 ≤ t := by positivity) : Fac :=
  {f x := c * (t * x ^ 2).exp, c, t, F z := c * (t * z ^ 2).exp, le z _ := by simp [Complex.norm_exp, sq, abs_of_nonneg p]; gcongr; simp [mul_self_nonneg]}
lemma zle_q {z : ℂ} (h : |z.im| ≤ 0.9) : ‖z‖ ≤ 1.35 * (z.re ^ 2 / 8).exp := le_of_sq_le_sq (by
  --> ⊢ ‖z‖ ^ 2 ≤ (1.35 * Real.exp (z.re ^ 2 / 8)) ^ 2
  have := Real.sum_le_exp_of_nonneg (x := (2 : ℕ) * (z.re ^ 2 / 8)) (by positivity) 4
  --> this : ∑ i ∈ range 4, (↑2 * (z.re ^ 2 / 8)) ^ i / ↑i.factorial ≤ Real.exp (↑2 * (z.re ^ 2 / 8))
  grw [mul_pow, ← Real.exp_nat_mul, ← this, Complex.sq_norm, Complex.normSq_apply, ← abs_mul_abs_self z.im, h]
  --> ⊢ z.re * z.re + 0.9 * |z.im| ≤ 1.35 ^ 2 * ∑ i ∈ range 4, (↑2 * (z.re ^ 2 / 8)) ^ i / ↑i.factorial
  norm_num [sum_range_succ]; nlinarith [sq_nonneg (z.re ^ 2 - 3.4), sq_nonneg (z.re * (z.re ^ 2 - 3.4)), sq_nonneg z.re]) (by positivity)
alias_q zle_q
noncomputable def mon (n : ℕ) : Fac := .mk (· ^ n) (1.35 ^ n) (n / 8) (· ^ n) fun z h => by
  --> ⊢ ‖z ^ n‖ ≤ 1.35 ^ n * Real.exp (↑n / 8 * z.re ^ 2)
  grw [norm_pow, zle h, mul_pow, ← Real.exp_nat_mul]; gcongr 2; /-> ⊢ ↑n * (z.re ^ 2 / 8) ≤ ↑n / 8 * z.re ^ 2 -/ linarith
noncomputable def cub (a : ℝ) : Fac := .mk (fun x => x ^ 3 + (1 - a) * x) (1.35 ^ 3 + |1 - a| * 1.35) (3 / 8) (fun z => z ^ 3 + (1 - a : ℝ) * z) fun z h => by
  --> ⊢ ‖z ^ 3 + ↑(1 - a) * z‖ ≤ (1.35 ^ 3 + |1 - a| * 1.35) * Real.exp (3 / 8 * z.re ^ 2)
  grw [norm_add_le_of_le (a₁ := z ^ 3) ((mon 3).le z h) (norm_mul_le_of_le (Complex.norm_real _).le (zle h))]
  --> ⊢ (mon 3).c * Real.exp ((mon 3).t * z.re ^ 2) + ‖1 - a‖ * (1.35 * Real.exp (z.re ^ 2 / 8)) ≤ …
  simp [mon, add_mul, mul_assoc]; gcongr; /-> ⊢ z.re ^ 2 / 8 ≤ 3 / 8 * z.re ^ 2 -/ nlinarith
lemma cle_q {z : ℂ} (h : |z.im| ≤ 0.9) : ‖F.F z * (-(z ^ 2 / 2 + z ^ 4 / 4)).exp‖ ≤ Real.exp 0.241 * F.b 1.215 z.re := by
  have := F.c0
  --> this : 0 ≤ F.c
  grw [norm_mul, F.le z h, Complex.norm_exp, b, mul_left_comm, mul_assoc, env, ← Real.exp_add, ← Real.exp_add]; gcongr 2
  --> ⊢ F.t * z.re ^ 2 + (-(z ^ 2 / 2 + z ^ 4 / 4)).re ≤ 0.241 + ((F.t + 1.215) * z.re ^ 2 - V z.re)
  have : z.im ^ 2 ≤ 0.81 := by grw [← sq_abs, h]; /-> ⊢ 0.9 ^ 2 ≤ 0.81 -/ norm_num
  simp [pow_succ, V]; /-> ⊢ F.t * (z.re * z.re) + (-((((z.re * z.re - z.im * z.im) * z.re - (z.re * z.im + z.im * z.re) * z.im) * z.re - ((z.re * z.re - z.im * z.im) * z.im + (z.re * z.im + z.im * z.re) * z.re) * z.im) / 4) + -((z.re * z.re - z.im * z.im) / 2)) ≤ 0.241 + ((F.t + 1.215) * (z.re * z.re) - (z.re * z.re / 2 + z.re * z.re * z.re * z.re / 4)) -/ nlinarith [sq_nonneg z.re, sq_nonneg (z.im ^ 2 - 0.81)]
alias_q cle_q
end Fac
noncomputable def al (d : ℝ) : ℝ := 2 / ((2 * Real.pi * (0.9 / |d|)).exp - 1) * Real.exp 0.241 ^ 4
lemma al0_q (d) : 0 ≤ 2 / ((2 * Real.pi * (0.9 / |d|)).exp - 1) := div_nonneg (by simp) (sub_nonneg.2 (Real.one_le_exp (by positivity)))
alias_q al0_q
lemma alias_le_q (F : ι → Fac) (a : ι → ℝ) {d} (z : d ≠ 0) (n : s.Nonempty) (l : #s ≤ 4) :
    |∫ x, ∏ i ∈ s, (F i).w (d * (x - a i)) ∂mu true - ∫ x, ∏ i ∈ s, (F i).w (d * (x - a i))| ≤ al d * ∫ x, ∏ i ∈ s, (F i).b 1.215 (d * (x - a i)) := by
  have _ (i) := (F i).d
  --> x✝ : ∀ (i : ι), Differentiable ℂ (F i).F
  have := poisson (G := fun x => ∏ i ∈ s, (F i).F (d * (x - a i)) * (-((d * (x - a i)) ^ 2 / 2 + (d * (x - a i)) ^ 4 / 4)).exp)
    (s := 0.9 / |d|) (by positivity) (by fun_prop) (.prod n fun i => dcy_env (f := (Real.exp 0.241 * (F i).b 1.215 ·))
      (c := Real.exp 0.241 * (F i).c) (t := (F i).t + 1.215) (by fun_prop) (by simp [Fac.b, env, mul_assoc]) z (a i)) fun x h => by
    --> x : ℂ;  h : |x.im| ≤ 0.9 / |d|
    --> ⊢ ‖∏ i ∈ s, (F i).F (↑d * (x - ↑(a i))) * Complex.exp (-((↑d * (x - ↑(a i))) ^ 2 / 2 + (↑d * (x - ↑(a i))) ^ 4 / 4))‖ ≤ ∏ i ∈ s, Real.exp 0.241 * (F i).b 1.215 (d * (x.re - a i))
    rw [norm_prod]; gcongr; grw [Fac.cle]; /-> b : ι;  a✝ : b ∈ s  ⊢ Real.exp 0.241 * (F b).b 1.215 (↑d * (x - ↑(a b))).re ≤ Real.exp 0.241 * (F b).b 1.215 (d * (x.re - a b)) -/ simp
    --> b : ι;  a✝ : b ∈ s  ⊢ |(↑d * (x - ↑(a b))).im| ≤ 0.9
    simpa using (le_div_iff₀' (by positivity)).1 h
  --> this : ‖∑' (n : ℤ), ∏ i ∈ s, (F i).F (↑d * (↑n - ↑(a i))) * Complex.exp (-((↑d * (↑n - ↑(a i))) ^ 2 / 2 + (↑d * (↑n - ↑(a i))) ^ 4 / 4)) - ∫ (x : ℝ), ∏ i ∈ s, (F i).F (↑d * (↑x - ↑(a i))) * Complex.exp (-((↑d * (↑x - ↑(a i))) ^ 2 / 2 + (↑d * (↑x - ↑(a i))) ^ 4 / 4))‖ ≤ 2 / (Real.exp (2 * Real.pi * (0.9 / |d|)) - 1) * ∫ (x : ℝ), ∏ i ∈ s, Real.exp 0.241 * (F i).b 1.215 (d * (x - a i))
  simp only [← Complex.ofReal_intCast, ← Complex.ofReal_sub, ← Complex.ofReal_mul, ← Complex.ofReal_prod, ← Complex.ofReal_tsum, integral_complex_ofReal,
    show ∀ (F : Fac) (x : ℝ), F.F x * (-((x : ℂ) ^ 2 / 2 + x ^ 4 / 4)).exp = F.w x by simp [Fac.eq, Fac.w, env, V], Complex.norm_real] at this
  --> this : ‖∑' (a_1 : ℤ), ∏ i ∈ s, (F i).w (d * (↑a_1 - a i)) - ∫ (x : ℝ), ∏ i ∈ s, (F i).w (d * (x - a i))‖ ≤ …
  rw [← (mu_true ((Dcy.prod n fun i => (F i).dw z _).int _)).tsum_eq, al, mul_assoc]
  --> ⊢ |∑' (b : ℤ), ∏ i ∈ s, (F i).w (d * (↑b - a i)) - …| ≤ 2 / (Real.exp (2 * Real.pi * (0.9 / |d|)) - 1) * (Real.exp 0.241 ^ 4 * …)
  refine this.trans (mul_le_mul_of_nonneg_left ?_ (al0 d))
  --> ⊢ ∫ (x : ℝ), ∏ i ∈ s, Real.exp 0.241 * (F i).b 1.215 (d * (x - a i)) ≤ Real.exp 0.241 ^ 4 * …
  simp only [prod_mul_distrib, integral_const_mul, prod_const]; gcongr
  --> ⊢ 0 ≤ ∫ (a_1 : ℝ), ∏ x ∈ s, (F x).b 1.215 (d * (a_1 - a x))
  exacts [integral_nonneg fun _ => prod_nonneg fun _ _ => Fac.b0 .., by norm_num]
alias_q alias_le_q
end
end El

end
end

section

noncomputable section
namespace El
open MeasureTheory ProbabilityTheory Filter Topology Finset
open scoped ENNReal ComplexConjugate
set_option autoImplicit false
section
open Function (updateFinset update)
variable {ι κ X : Type} [DecidableEq ι] [Countable ι] [DecidableEq κ] [Countable κ] [MeasurableSpace X]
  {G : ι → Bool} {G' : κ → Bool} {S R T : Finset ι} {T' : Finset κ} {A B : ι → Prop} {φ : ι → ℝ} {p q : ι}
  {F H : (ι → ℝ) → ℝ≥0∞} {f g : (ι → ℝ) → ℝ} {U : (ι → ℝ) → X}
/-- The coordinates in `S` vary over `ℤ` or `ℝ`, according to `G`. -/
noncomputable def pn (G : ι → Bool) (S : Finset ι) (φ : ι → ℝ) : Measure (ι → ℝ) := .map (updateFinset φ S) (.pi fun i : S => mu (G i))
noncomputable def II (G : ι → Bool) := lmarginal (mu <| G ·)
lemma pn_lint_q (h : Measurable F) : ∫⁻ ψ, F ψ ∂pn G S φ = II G S F φ := lintegral_map h measurable_updateFinset
alias_q pn_lint_q
lemma pn_int_q (h : Measurable f) : ∫ ψ, f ψ ∂pn G S φ = ∫ y, f (updateFinset φ S y) ∂.pi fun i : S => mu (G i) :=
  integral_map (by fun_prop) h.aestronglyMeasurable
alias_q pn_int_q
lemma pn_ae_q (G S) (φ : ι → ℝ) : ∀ᵐ ψ ∂pn G S φ, ∀ i ∉ S, ψ i = φ i :=
  (ae_map_iff (by fun_prop) (by measurability)).2 (.of_forall (by simp +contextual [updateFinset]))
alias_q pn_ae_q
lemma II_congr_q (h : ∀ ψ, (∀ i ∉ S, ψ i = φ i) → F ψ = H ψ) : II G S F φ = II G S H φ := lintegral_congr fun _ => h _ fun _ n => dif_neg n
alias_q II_congr_q
lemma meas_II_q (h : Measurable F) : Measurable (II G S F) := h.lmarginal _
alias_q meas_II_q
attribute [fun_prop] meas_II
noncomputable def JJ (G : ι → Bool) (S : Finset ι) (f : (ι → ℝ) → ℝ) (φ : ι → ℝ) : ℝ := ∫ ψ, f ψ ∂pn G S φ
lemma meas_JJ_q (h : Measurable f) : Measurable (JJ G S f) := by
  unfold JJ; simp only [pn_int h]; /-> ⊢ Measurable fun φ => ∫ (y : ↥S → ℝ), f (updateFinset φ S y) ∂Measure.pi fun i => mu (G ↑i) -/ exact (h.comp measurable_updateFinset').stronglyMeasurable.integral_prod_right'.measurable
alias_q meas_JJ_q
attribute [fun_prop] meas_JJ
noncomputable def Part (S R T : Finset ι) : Prop := ∀ i, (i ∈ S ↔ i ∈ R ∨ i ∈ T) ∧ (i ∈ R → i ∉ T)
lemma Part.eq_q (h : Part S R T) : S = R ∪ T ∧ Disjoint R T := ⟨by ext i; simp [(h i).1], disjoint_left.2 (h · |>.2)⟩
alias_q Part.eq_q
lemma Part.II_q (h : Part S R T) (m : Measurable F) : II G S F = II G R (II G T F) := h.eq.1 ▸ lmarginal_union _ _ m h.eq.2
alias_q Part.II_q
lemma Part.JJ_q (h : Part S R T) (m : Measurable f) (i : Integrable f (pn G S φ)) :
    Integrable (JJ G T f) (pn G R φ) ∧ JJ G S f φ = JJ G R (JJ G T f) φ := by
  obtain ⟨rfl, d⟩ := h.eq
  --> d : Disjoint R T;  h : Part (R ∪ T) R T;  i : Integrable f (pn G (R ∪ T) φ)
  --> ⊢ Integrable (JJ G T f) (pn G R φ) ∧ JJ G (R ∪ T) f φ = JJ G R (JJ G T f) φ
  have p := MeasurePreserving.comp (μc := pn G _ φ) ⟨measurable_updateFinset, rfl⟩ (measurePreserving_piFinsetUnion d (mu <| G ·))
  --> p : MeasurePreserving (updateFinset φ (R ∪ T) ∘ ⇑(MeasurableEquiv.piFinsetUnion (fun x => ℝ) d)) ((Measure.pi fun i => mu (G ↑i)).prod (Measure.pi fun i => mu (G ↑i))) (pn G (R ∪ T) φ)
  have j := p.integrable_comp_of_integrable i
  --> j : Integrable (f ∘ updateFinset φ (R ∪ T) ∘ ⇑(MeasurableEquiv.piFinsetUnion (fun x => ℝ) d)) ((Measure.pi fun i => mu (G ↑i)).prod (Measure.pi fun i => mu (G ↑i)))
  rw [El.JJ, El.JJ, ← mp_int p i.1, pn_int (meas_JJ m), pn, integrable_map_measure (meas_JJ m).aestronglyMeasurable (by fun_prop)]
  --> ⊢ Integrable (JJ G T f ∘ updateFinset φ R) (Measure.pi fun i => mu (G ↑i)) ∧ ∫ (x : (↥R → ℝ) × (↥T → ℝ)), f ((updateFinset φ (R ∪ T) ∘ ⇑(MeasurableEquiv.piFinsetUnion (fun x => ℝ) d)) x) ∂(Measure.pi fun i => mu (G ↑i)).prod (Measure.pi fun i => mu (G ↑i)) = ∫ (y : ↥R → ℝ), JJ G T f (updateFinset φ R y) ∂Measure.pi fun i => mu (G ↑i)
  simp only [Function.comp_def, El.JJ, pn_int m, Function.updateFinset_updateFinset d]
  --> ⊢ Integrable (fun x => ∫ (y : ↥T → ℝ), f (updateFinset φ (R ∪ T) ((Equiv.piFinsetUnion (fun a => ℝ) d) (x, y))) ∂Measure.pi fun i => mu (G ↑i)) (Measure.pi fun i => mu (G ↑i)) ∧ ∫ (x : (↥R → ℝ) × (↥T → ℝ)), f (updateFinset φ (R ∪ T) (… x)) ∂… = ∫ (x : ↥R → ℝ), ∫ (y : ↥T → ℝ), f (updateFinset φ (R ∪ T) ((Equiv.piFinsetUnion (fun a => ℝ) d) (x, y))) ∂Measure.pi fun i => mu (G ↑i) ∂Measure.pi fun i => mu (G ↑i)
  exact ⟨j.integral_prod_left, integral_prod _ j⟩
alias_q Part.JJ_q
lemma mu_shift_q {b} {t : ℝ} (h : b = true → ∃ n : ℤ, n = t) (F : ℝ → ℝ≥0∞) : ∫⁻ x, F (x + t) ∂mu b = ∫⁻ x, F x ∂mu b := by
  cases b; /-> h : false = true → ∃ n, ↑n = t  ⊢ ∫⁻ (x : ℝ), F (x + t) ∂mu false = ∫⁻ (x : ℝ), F x ∂mu false -/ exact lintegral_add_right_eq_self (μ := volume) ..
  --> h : true = true → ∃ n, ↑n = t  ⊢ ∫⁻ (x : ℝ), F (x + t) ∂mu true = ∫⁻ (x : ℝ), F x ∂mu true
  obtain ⟨n, rfl⟩ := h rfl
  --> n : ℤ;  h : true = true → ∃ n_1, ↑n_1 = ↑n
  --> ⊢ ∫⁻ (x : ℝ), F (x + ↑n) ∂mu true = ∫⁻ (x : ℝ), F x ∂mu true
  simpa [mu, emb_int.lintegral_map] using lintegral_add_right_eq_self (μ := .count) (fun n : ℤ => F n) n
alias_q mu_shift_q
lemma chart0_q {e : κ → ι} (i : e.Injective) (t : ℝ) (h : ∀ k ∈ T', G (e k) = G' k ∧ (G' k → ∃ n : ℤ, n = t)) (φ) :
    MeasurePreserving (fun ψ k => ψ (e k) + t) (pn G (T'.image e) φ) (pn G' T' fun k => φ (e k) + t) := by
  refine ⟨by fun_prop, Measure.ext_of_lintegral _ fun F m => ?_⟩
  --> F : (κ → ℝ) → ℝ≥0∞;  m : Measurable F
  --> ⊢ ∫⁻ (a : κ → ℝ), F a ∂Measure.map (fun ψ k => ψ (e k) + t) (pn G (image e T') φ) = ∫⁻ (a : κ → ℝ), F a ∂pn G' T' fun k => φ (e k) + t
  rw [lintegral_map m (by fun_prop), pn_lint m, pn_lint (by fun_prop)]; unfold II
  --> ⊢ (∫⋯∫⁻_image e T', fun a => F fun k => a (e k) + t ∂fun x => mu (G x)) φ = (∫⋯∫⁻_T', F ∂fun x => mu (G' x)) fun k => φ (e k) + t
  induction T' using Finset.induction generalizing φ with
  --> h : ∀ k ∈ ∅, G (e k) = G' k ∧ (G' k = true → ∃ n, ↑n = t)
  --> ⊢ (∫⋯∫⁻_image e ∅, fun a => F fun k => a (e k) + t ∂fun x => mu (G x)) φ = (∫⋯∫⁻_∅, F ∂fun x => mu (G' x)) fun k => φ (e k) + t
  | empty => simp
  | insert k T n ih =>
    --> k : κ;  T : Finset κ;  n : k ∉ T
    --> ih : (∀ k ∈ T, G (e k) = G' k ∧ (G' k = true → ∃ n, ↑n = t)) → ∀ (φ : ι → ℝ), (∫⋯∫⁻_image e T, fun a => F fun k => a (e k) + t ∂fun x => mu (G x)) φ = (∫⋯∫⁻_T, F ∂fun x => mu (G' x)) fun k => φ (e k) + t
    --> h : ∀ k_1 ∈ insert k T, G (e k_1) = G' k_1 ∧ (G' k_1 = true → ∃ n, ↑n = t)
    --> ⊢ (∫⋯∫⁻_image e (insert k T), fun a => F fun k => a (e k) + t ∂fun x => mu (G x)) φ = (∫⋯∫⁻_insert k T, F ∂fun x => mu (G' x)) fun k => φ (e k) + t
    rw [forall_mem_insert] at h
    --> h : (G (e k) = G' k ∧ (G' k = true → ∃ n, ↑n = t)) ∧ ∀ x ∈ T, G (e x) = G' x ∧ (G' x = true → ∃ n, ↑n = t)
    rw [image_insert, lmarginal_insert _ m n, lmarginal_insert _ (by fun_prop) (by rwa [i.mem_finset_image]), h.1.1]
    --> ⊢ ∫⁻ (xᵢ : ℝ), (∫⋯∫⁻_image e T, fun a => F fun k => a (e k) + t ∂fun x => mu (G x)) (update φ (e k) xᵢ) ∂mu (G' k) = ∫⁻ (xᵢ : ℝ), (∫⋯∫⁻_T, F ∂fun x => mu (G' x)) (update (fun k => φ (e k) + t) k xᵢ) ∂mu (G' k)
    refine .trans (lintegral_congr fun x => (ih h.2 _).trans (congrArg _ ?_)) (mu_shift h.1.2 fun x => II G' T F (update (fun k => φ (e k) + t) k x))
    --> x : ℝ  ⊢ (fun k_1 => update φ (e k) x (e k_1) + t) = update (fun k => φ (e k) + t) k (x + t)
    ext j; /-> j : κ  ⊢ update φ (e k) x (e j) + t = update (fun k => φ (e k) + t) k (x + t) j -/ by_cases n : j = k <;> simp [n, i.eq_iff]
alias_q chart0_q
noncomputable def Chart (G : ι → Bool) (S : Finset ι) (G' : κ → Bool) (T : Finset κ) (e : κ → ι) (r : ι → κ) : Prop :=
  (∀ k, r (e k) = k ∧ (k ∈ T → e k ∈ S ∧ (G (e k) ↔ G' k))) ∧ ∀ i ∈ S, r i ∈ T ∧ e (r i) = i
lemma Chart.mp_q {e r} (h : Chart G S G' T' e r) (φ) : MeasurePreserving (fun ψ k => ψ (e k)) (pn G S φ) (pn G' T' (φ <| e ·)) := by
  rw [show S = T'.image e from le_antisymm (fun i m => mem_image.2 ⟨_, h.2 i m⟩) (image_subset_iff.2 fun k m => ((h.1 k).2 m).1)]
  --> ⊢ MeasurePreserving (fun ψ k => ψ (e k)) (pn G (image e T') φ) (pn G' T' fun x => φ (e x))
  simpa using chart0 (Function.LeftInverse.injective (h.1 · |>.1)) 0 (fun k m => ⟨Bool.eq_iff_iff.2 ((h.1 k).2 m).2, by simp⟩) φ
alias_q Chart.mp_q
lemma Chart.II_q {e r} (h : Chart G S G' T' e r) {F} (m : Measurable F) (φ) : II G S (fun ψ => F (ψ <| e ·)) φ = II G' T' F (φ <| e ·) := by
  rw [← pn_lint m, ← (h.mp φ).lintegral_comp m, pn_lint (by fun_prop)]
alias_q Chart.II_q

structure Lc (A : ι → Prop) (U : (ι → ℝ) → X) : Prop where
  m : Measurable U
  eq : ∀ (φ ψ : ι → ℝ) (n : ℤ), (∀ i, A i → φ i = ψ i + n) → U φ = U ψ
namespace Lc
variable {Y : Type} [MeasurableSpace Y]
lemma comp_q (h : Lc A U) (e : ι → κ) {B : κ → Prop} (s : ∀ i, A i → B (e i)) : Lc B fun φ => U (φ <| e ·) :=
  ⟨h.1.comp (by fun_prop), fun _ _ n k => h.2 _ _ n fun i m => k _ (s i m)⟩
alias_q comp_q
lemma mono_q (h : Lc A U) (B : ι → Prop) (s : ∀ i, A i → B i) : Lc B U := h.comp id s
alias_q mono_q
lemma un_q (h : Lc A U) (g : X → Y) (m : Measurable g := by fun_prop) : Lc A (g <| U ·) := ⟨m.comp h.1, fun _ _ n k => congrArg g (h.2 _ _ n k)⟩
alias_q un_q
lemma pair_q {V : _ → Y} (h : Lc A U) (k : Lc A V) : Lc A fun φ => (U φ, V φ) := ⟨h.1.prodMk k.1, fun _ _ n e => Prod.ext (h.2 _ _ n e) (k.2 _ _ n e)⟩
alias_q pair_q
lemma const_q (c : X) : Lc A fun _ => c := ⟨by fun_prop, by simp⟩
alias_q const_q
lemma mul_q [Mul X] [MeasurableMul₂ X] {V : _ → X} (h : Lc A U) (k : Lc A V) : Lc A fun φ => U φ * V φ := (h.pair k).un fun x => x.1 * x.2
alias_q mul_q
lemma add_q [Add X] [MeasurableAdd₂ X] {V : _ → X} (h : Lc A U) (k : Lc A V) : Lc A fun φ => U φ + V φ := (h.pair k).un fun x => x.1 + x.2
alias_q add_q
lemma div_q [Div X] [MeasurableDiv₂ X] {V : _ → X} (h : Lc A U) (k : Lc A V) : Lc A fun φ => U φ / V φ := (h.pair k).un fun x => x.1 / x.2
alias_q div_q
lemma pow_q (h : Lc A F) (n : ℕ) : Lc A (F · ^ n) := h.un (· ^ n)
alias_q pow_q
lemma prod_q [CommMonoid X] [MeasurableMul₂ X] {s : Finset Y} {U : Y → _ → X} (h : ∀ y ∈ s, Lc A (U y)) : Lc A fun φ => ∏ y ∈ s, U y φ :=
  ⟨s.measurable_prod (h · · |>.1), fun _ _ n k => prod_congr rfl fun y m => (h y m).2 _ _ n k⟩
alias_q prod_q
end Lc
lemma pn_shift_q (m : Measurable U) {t : ℝ} (h : ∀ φ ψ, (∀ i, A i → φ i = ψ i + t) → U φ = U ψ) (g : ∀ i ∈ S, G i → ∃ n : ℤ, n = t)
    {ψ : ι → ℝ} (e : ∀ i, A i → i ∉ S → φ i = ψ i + t) : IdentDistrib U U (pn G S φ) (pn G S ψ) := by
  refine ⟨m.aemeasurable, m.aemeasurable, .trans ?_ <| (congrArg (Measure.map U) (chart0 (G := G) Function.injective_id t (⟨rfl, g · ·⟩) ψ).2.symm).trans ?_⟩
  --> ⊢ Measure.map U (pn G S φ) = Measure.map U (pn (fun x1 => G (id x1)) S fun k => ψ (id k) + t)
  · rw [pn, pn, Measure.map_map m (by fun_prop), Measure.map_map m (by fun_prop)]; congr 1; ext y
    --> y : ↥S → ℝ  ⊢ (U ∘ updateFinset φ S) y = (U ∘ updateFinset (fun k => ψ (id k) + t) S) y
    refine (h _ (updateFinset φ S y · - t) (by simp)).trans (h _ _ fun i a => ?_).symm
    --> i : ι;  a : A i  ⊢ updateFinset (fun k => ψ (id k) + t) S y i = updateFinset φ S y i - t + t
    by_cases n : i ∈ S <;> simp [updateFinset, n, e i a]
  --> ⊢ Measure.map U (Measure.map (fun ψ k => ψ (id k) + t) (pn G (image id S) ψ)) = Measure.map U (pn G S ψ)
  rw [Measure.map_map m (by fun_prop), image_id]; congr 1; /-> ⊢ (U ∘ fun ψ k => ψ (id k) + t) = U -/ exact funext fun _ => h _ _ fun _ _ => rfl
alias_q pn_shift_q
lemma Lc.II_q (h : Lc (fun i => i ∈ S ∨ A i) F) : Lc A (II G S F) := ⟨meas_II h.1, fun _ _ n e => by
  --> ⊢ II G S F x✝¹ = II G S F x✝
  simpa only [pn_lint h.1] using (pn_shift (G := G) (S := S) h.1 (h.2 · · n) (by simp) fun i a n => e i (a.resolve_left n)).lintegral_eq⟩
alias_q Lc.II_q
lemma Lc.JJ_q (h : Lc (fun i => i ∈ S ∨ A i) f) : Lc A (JJ G S f) :=
  ⟨meas_JJ h.1, fun _ _ n e => (pn_shift h.1 (h.2 · · n) (by simp) fun i a n => e i (a.resolve_left n)).integral_eq⟩
alias_q Lc.JJ_q
lemma Lc.pull_q (h : Lc (· ∉ S) F) (m : Measurable H) : El.II G S (fun ψ => F ψ * H ψ) = fun φ => F φ * El.II G S H φ := funext fun φ =>
  (II_congr (H := (F φ * H ·)) fun ψ e => by rw [h.2 ψ φ 0 (by simpa)]).trans (lintegral_const_mul _ (m.comp measurable_updateFinset))
alias_q Lc.pull_q
lemma Lc.pullJ_q (h : Lc (· ∉ S) f) : El.JJ G S (fun ψ => f ψ * g ψ) = fun φ => f φ * El.JJ G S g φ := funext fun φ =>
  (integral_congr_ae ((pn_ae ..).mono fun ψ e => congrArg (· * g ψ) (h.2 ψ φ 0 (by simpa)))).trans (integral_const_mul ..)
alias_q Lc.pullJ_q
lemma Part.mul_q (p : Part S R T) (h : Lc (· ∉ T) F) (k : Lc (· ∉ R) H) (φ) : El.II G S (fun ψ => F ψ * H ψ) φ = El.II G R F φ * El.II G T H φ := by
  rw [p.II (h.1.fun_mul k.1), h.pull k.1]; simp only [mul_comm _ (El.II G T ..)]
  --> ⊢ El.II G R (fun φ => El.II G T H φ * F φ) φ = El.II G T H φ * El.II G R F φ
  rw [(k.mono _ fun _ => .inr).II.pull h.1]
alias_q Part.mul_q
lemma Part.mulJ_q (p : Part S R T) (h : Lc (· ∉ T) f) (k : Lc (· ∉ R) g) (φ) : El.JJ G S (fun ψ => f ψ * g ψ) φ = El.JJ G R f φ * El.JJ G T g φ := by
  obtain ⟨rfl, d⟩ := p.eq
  --> d : Disjoint R T;  p : Part (R ∪ T) R T
  --> ⊢ El.JJ G (R ∪ T) (fun ψ => f ψ * g ψ) φ = El.JJ G R f φ * El.JJ G T g φ
  simp only [El.JJ, pn_int h.1, pn_int k.1, pn_int (h.1.fun_mul k.1)]
  --> ⊢ (∫ (y : ↥(R ∪ T) → ℝ), f (updateFinset φ (R ∪ T) y) * g (updateFinset φ (R ∪ T) y) ∂Measure.pi fun i => mu (G ↑i)) = (∫ (y : ↥R → ℝ), f (updateFinset φ R y) ∂Measure.pi fun i => mu (G ↑i)) * ∫ (y : ↥T → ℝ), g (updateFinset φ T y) ∂Measure.pi fun i => mu (G ↑i)
  rw [← (measurePreserving_piFinsetUnion d (mu <| G ·)).integral_comp', ← integral_prod_mul]
  --> ⊢ ∫ (x : (↥R → ℝ) × (↥T → ℝ)), f (updateFinset φ (R ∪ T) ((MeasurableEquiv.piFinsetUnion (fun x => ℝ) d) x)) * g (updateFinset φ (R ∪ T) ((MeasurableEquiv.piFinsetUnion (fun x => ℝ) d) x)) ∂(Measure.pi fun i => mu (G ↑i)).prod (Measure.pi fun i => mu (G ↑i)) = ∫ (z : (↥R → ℝ) × (↥T → ℝ)), f (updateFinset φ R z.1) * g (updateFinset φ T z.2) ∂(Measure.pi fun i => mu (G ↑i)).prod (Measure.pi fun i => mu (G ↑i))
  refine i_congr fun y => ?_
  --> y : (↥R → ℝ) × (↥T → ℝ)
  --> ⊢ f (updateFinset φ (R ∪ T) (… y)) * g (updateFinset φ (R ∪ T) (… y)) = f (updateFinset φ R y.1) * g (updateFinset φ T y.2)
  rw [show updateFinset φ (R ∪ T) (MeasurableEquiv.piFinsetUnion (fun _ => ℝ) d y) = _ from (Function.updateFinset_updateFinset d).symm]
  --> ⊢ f (updateFinset (updateFinset φ R y.1) T y.2) * g (updateFinset (updateFinset φ R y.1) T y.2) = …
  refine congrArg₂ _ (h.2 _ _ 0 ?_) (k.2 _ _ 0 ?_) <;> simp +contextual [updateFinset]
alias_q Part.mulJ_q
lemma II_cs_q {K} (m : Measurable F) (n : Measurable H) (l : ∀ φ, K φ ^ 2 ≤ F φ * H φ) : II G S K φ ^ 2 ≤ II G S F φ * II G S H φ := by
  have e {a b c : ℝ≥0∞} : a ^ 2 ≤ b * c ↔ a ≤ b ^ (2⁻¹ : ℝ) * c ^ (2⁻¹ : ℝ) := by
    rw [← ENNReal.mul_rpow_of_nonneg _ _ (by simp), ENNReal.le_rpow_inv_iff two_pos]; /-> ⊢ a ^ 2 ≤ b * c ↔ a ^ 2 ≤ b * c -/ simp
  exact e.2 ((lintegral_mono fun _ => e.1 (l _)).trans (ENNReal.lintegral_mul_norm_pow_le (by fun_prop) (by fun_prop) (by simp) (by simp) (by norm_num)))
alias_q II_cs_q

noncomputable def pp (G : ι → Bool) (S : Finset ι) (p : ι) := (pn G S 0).restrict {φ | ⌊φ p⌋ = 0}
lemma ms_fl_q (p : ι) (n) : MeasurableSet {φ : ι → ℝ | ⌊φ p⌋ = n} := (measurable_pi_apply p).floor (.singleton n)
alias_q ms_fl_q
lemma ident_q {m m' : Measure (ι → ℝ)} (u : Measurable U) (h : ∀ g, Measurable g → ∫⁻ φ, g (U φ) ∂m = ∫⁻ φ, g (U φ) ∂m') : IdentDistrib U U m m' :=
  ⟨u.aemeasurable, u.aemeasurable, Measure.ext_of_lintegral _ fun g k => by simp only [lintegral_map k u, h g k]⟩
alias_q ident_q
lemma Lc.repin_q (h : Lc (· ∈ S) U) (a : p ∈ S) (b : q ∈ S) : IdentDistrib U U (pp G S p) (pp G S q) := ident h.1 fun g m => by
  --> ⊢ ∫⁻ (φ : ι → ℝ), g (U φ) ∂pp G S p = ∫⁻ (φ : ι → ℝ), g (U φ) ∂pp G S q
  have M (p q n k) : Measurable fun φ => if ⌊φ p⌋ = n ∧ ⌊φ q⌋ = k then g (U φ) else 0 := .ite ((ms_fl ..).inter (ms_fl ..)) (m.comp h.1) measurable_const
  have e (p q) : ∫⁻ φ, g (U φ) ∂pp G S p = ∑' n, ∫⁻ φ, (if ⌊φ p⌋ = 0 ∧ ⌊φ q⌋ = n then g (U φ) else 0) ∂pn G S 0 := by
    rw [← lintegral_tsum fun _ => (M ..).aemeasurable, pp, ← lintegral_indicator (ms_fl ..)]
    --> ⊢ ∫⁻ (a : ι → ℝ), {φ | ⌊φ p⌋ = 0}.indicator (fun φ => g (U φ)) a ∂pn G S 0 = ∫⁻ (a : ι → ℝ), ∑' (i : ℤ), if ⌊a p⌋ = 0 ∧ ⌊a q⌋ = i then g (U a) else 0 ∂pn G S 0
    exact lintegral_congr fun φ => by by_cases h : ⌊φ p⌋ = 0 <;> simp [h, -Int.floor_eq_zero_iff]
  rw [e p q, e q p, ← tsum_comp_neg]
  --> ⊢ ∑' (d : ℤ), ∫⁻ (φ : ι → ℝ), if ⌊φ p⌋ = 0 ∧ ⌊φ q⌋ = -d then g (U φ) else 0 ∂pn G S 0 = ∑' (n : ℤ), ∫⁻ (φ : ι → ℝ), if ⌊φ q⌋ = 0 ∧ ⌊φ p⌋ = n then g (U φ) else 0 ∂pn G S 0
  refine tsum_congr fun n => .trans ?_ (((chart0 (G := G) (G' := G) (T' := S) Function.injective_id n (by simp) 0).lintegral_comp (M q p 0 n)).trans ?_)
  --> n : ℤ
  --> ⊢ ∫⁻ (φ : ι → ℝ), if ⌊φ p⌋ = 0 ∧ ⌊φ q⌋ = -n then g (U φ) else 0 ∂pn G S 0 = ∫⁻ (a : ι → ℝ), if ⌊(fun k => a (id k) + ↑n) q⌋ = 0 ∧ ⌊(fun k => a (id k) + ↑n) p⌋ = n then g (U fun k => a (id k) + ↑n) else 0 ∂pn G (image id S) 0
  · simp only [image_id, id, fun φ => h.2 _ φ n fun _ _ => rfl, Int.floor_add_intCast, add_eq_right, add_eq_zero_iff_eq_neg, and_comm]
  --> n : ℤ
  --> ⊢ (∫⁻ (b : ι → ℝ), if ⌊b q⌋ = 0 ∧ ⌊b p⌋ = n then g (U b) else 0 ∂pn G S fun k => 0 (id k) + ↑n) = …
  simp only [pn_lint (M _ _ _ _)]
  --> ⊢ (El.II G S (fun φ => …) fun k => 0 (id k) + ↑n) = El.II G S (fun φ => if ⌊φ q⌋ = 0 ∧ ⌊φ p⌋ = n then g (U φ) else 0) 0
  refine lintegral_congr fun y => if_congr ?_ (congrArg g (h.2 _ _ 0 ?_)) rfl <;> simp +contextual [updateFinset, a, b]
alias_q Lc.repin_q
lemma unpin_q (m : Measurable U) (a : p ∈ S) (h : ∀ t : ℝ, (G p → ∃ n : ℤ, n = t) →
    (∀ φ ψ, (∀ i ∈ S, φ i = ψ i + t) → U φ = U ψ) ∧ ∀ i ∈ S.erase p, G i → ∃ n : ℤ, n = t) :
    IdentDistrib U U (pp G S p) (pn G (S.erase p) 0) := ident m fun g k => by
  --> ⊢ ∫⁻ (φ : ι → ℝ), g (U φ) ∂pp G S p = ∫⁻ (φ : ι → ℝ), g (U φ) ∂pn G (S.erase p) 0
  have M := Measurable.indicator (f := (g <| U ·)) (k.comp m) (ms_fl p 0)
  --> M : Measurable ({φ | ⌊φ p⌋ = 0}.indicator fun x => g (U x))
  rw [pp, ← lintegral_indicator (ms_fl ..), pn_lint M, II, lmarginal_erase _ M a]
  --> ⊢ ∫⁻ (xᵢ : ℝ), (∫⋯∫⁻_S.erase p, {φ | ⌊φ p⌋ = 0}.indicator fun x => g (U x) ∂fun x => mu (G x)) (update 0 p xᵢ) ∂mu (G p) = …
  have e (b) : mu b (.Ico 0 1) = 1 ∧ ∀ᵐ t : ℝ ∂mu b, b → ∃ n : ℤ, n = t := by
    cases b <;> simp [mu, emb_int.ae_map_iff, emb_int.map_apply, show Set.Ico (0 : ℤ) 1 = {0} by grind]
  rw [← mul_one (∫⁻ _, _ ∂pn ..), ← (e (G p)).1, ← lintegral_indicator_const measurableSet_Ico]
  --> ⊢ … = ∫⁻ (a : ℝ), (Set.Ico 0 1).indicator (fun x => ∫⁻ (x : ι → ℝ), g (U x) ∂pn G (S.erase p) 0) a ∂mu (G p)
  refine lintegral_congr_ae ((e _).2.mono fun t n => ?_)
  --> t : ℝ;  n : G p = true → ∃ n, ↑n = t  ⊢ (fun xᵢ => …) t = (Set.Ico 0 1).indicator … t
  by_cases i : t ∈ Set.Ico 0 1
  --> i : t ∈ Set.Ico 0 1
  · refine (II_congr fun ψ e => ?_).trans <| (pn_lint (k.comp m)).symm.trans <|
      ((pn_shift m (h t n).1 (h t n).2 ?_).comp k).lintegral_eq.trans (Set.indicator_of_mem i fun _ => _).symm
    --> ψ : ι → ℝ;  e : ∀ i ∉ S.erase p, ψ i = update 0 p t i
    --> ⊢ {φ | ⌊φ p⌋ = 0}.indicator (fun x => g (U x)) ψ = (g ∘ U) ψ
    · simp [e p, i, -Set.mem_Ico]
    --> ⊢ ∀ i ∈ S, i ∉ S.erase p → update 0 p t i = 0 i + t
    · simp +contextual
  --> i : t ∉ Set.Ico 0 1
  exact (II_congr (H := 0) fun ψ e => by simp [e p, i, -Set.mem_Ico]).trans (by simp [i, II, lmarginal])
alias_q unpin_q
lemma Lc.pin_q (h : Lc (· ∈ S) U) (a : p ∈ S ∧ G p) : IdentDistrib U U (pp G S p) (pn G (S.erase p) 0) :=
  unpin h.1 a.1 fun t k => by obtain ⟨n, rfl⟩ := k a.2; /-> n : ℤ;  k : G p = true → ∃ n_1, ↑n_1 = ↑n  ⊢ (∀ (φ ψ : ι → ℝ), (∀ i ∈ S, φ i = ψ i + ↑n) → U φ = U ψ) ∧ ∀ i ∈ S.erase p, G i = true → ∃ n_1, ↑n_1 = ↑n -/ exact ⟨(h.2 · · n), by simp⟩
alias_q Lc.pin_q
lemma Lc.move_q (h : Lc (· ∈ S) U) (a : (p ∈ S ∧ G p) ∧ q ∈ S ∧ G q) : IdentDistrib U U (pn G (S.erase p) 0) (pn G (S.erase q) 0) :=
  (h.pin a.1).symm.trans ((h.repin a.1.1 a.2.1).trans (h.pin a.2))
alias_q Lc.move_q
lemma Lc.moveI_q (h : Lc (· ∈ S) F) (a : (p ∈ S ∧ G p) ∧ q ∈ S ∧ G q) : El.II G (S.erase p) F 0 = El.II G (S.erase q) F 0 := by
  simpa only [pn_lint h.1] using (h.move a).lintegral_eq
alias_q Lc.moveI_q

/-- Schur's test. -/
lemma schur_q {R : Bool → Finset ι} {P U : Bool → (ι → ℝ) → ℝ≥0∞} {L} (q : Bool → ι) (m : Lc (· ∈ S) F) (a : p ∈ S ∧ G p)
    (s : ∀ t, R t ⊆ S ∧ q t ∈ R t ∧ G (q t)) (l : ∀ t, Lc (· ∈ R t) (P t)) (u : ∀ t, Lc (· ∈ R t) (U t)) (n : ∀ t φ, U t φ ≠ 0 ∧ U t φ ≠ ⊤)
    (h : ∀ t φ, II G (S \ R t) (fun ψ => F ψ * U (!t) ψ) φ ≤ L * U t φ) :
    II G (S.erase p) (fun φ => F φ * ∏ t, P t φ) 0 ^ 2 ≤ ∏ t, L * II G ((R t).erase (q t)) (P t · ^ 2) 0 := by
  have v (t) := (u t).mono (· ∈ S) (s t).1
  --> v : ∀ (t : Bool), Lc (fun x => x ∈ S) (U t)
  have k (t) := ((((l t).mono (· ∈ S) (s t).1).pow 2).div (v t)).mul (m.mul (v !t))
  --> k : ∀ (t : Bool), Lc (fun x => x ∈ S) fun φ => P t φ ^ 2 / U t φ * (F φ * U (!t) φ)
  refine (II_cs (k true).1 (k false).1 fun φ => ?_).trans <| (Fintype.prod_bool _).ge.trans <| prod_le_prod' fun t _ =>
    ((k t).moveI ⟨a, (s t).2.imp_left ((s t).1 ·)⟩).trans_le ?_
  --> φ : ι → ℝ
  --> ⊢ (F φ * ∏ t, P t φ) ^ 2 ≤ P true φ ^ 2 / U true φ * (F φ * U (!true) φ) * (P false φ ^ 2 / U false φ * (F φ * U (!false) φ))
  · have c (t) := ENNReal.mul_inv_cancel (n t φ).1 (n t φ).2
    --> c : ∀ (t : Bool), U t φ * (U t φ)⁻¹ = 1
    rw [← mul_one (_ ^ 2), ← c true, ← mul_one (_ ^ 2), ← c false]; apply le_of_eq; simp [div_eq_mul_inv]; /-> ⊢ (F φ * (P true φ * P false φ)) ^ 2 * (U false φ * (U false φ)⁻¹) * (U true φ * (U true φ)⁻¹) = P true φ ^ 2 * (U true φ)⁻¹ * (F φ * U false φ) * (P false φ ^ 2 * (U false φ)⁻¹ * (F φ * U true φ)) -/ ring
  --> t : Bool;  x✝ : t ∈ univ
  --> ⊢ II G (S.erase (q t)) (fun φ => P t φ ^ 2 / U t φ * (F φ * U (!t) φ)) 0 ≤ …
  rw [Part.II (R := (R t).erase (q t)) (T := S \ R t) (fun i => by have := s t; clear * - this; grind) (k t).1,
    (((l t).pow 2).div (u t) |>.mono _ (by simp +contextual)).pull (m.1.fun_mul (u _).1), ← congrFun ((Lc.const L).pull ((l t).pow 2).1)]
  --> ⊢ II G ((R t).erase (q t)) (fun φ => P t φ ^ 2 / U t φ * II G (S \ R t) (fun i => F i * U (!t) i) φ) 0 ≤ II G ((R t).erase (q t)) (fun ψ => L * P t ψ ^ 2) 0
  exact lmarginal_mono (fun φ => by simp only; grw [h, mul_left_comm, ENNReal.div_mul_cancel (n t φ).1 (n t φ).2]) _
alias_q schur_q

noncomputable def Dm (f g : (ι → ℝ) → ℝ) : Prop := ∃ C, ∀ φ, |f φ| ≤ C * (-g φ).exp
lemma Dm.prod_q {f g : κ → (ι → ℝ) → ℝ} (h : ∀ k, Dm (f k) (g k)) (T) : Dm (∏ k ∈ T, f k ·) (∑ k ∈ T, g k ·) := by
  choose C h using h
  --> C : κ → ℝ;  h : ∀ (k : κ) (φ : ι → ℝ), |f k φ| ≤ C k * Real.exp (-g k φ)
  exact ⟨∏ k ∈ T, C k, fun φ => by grw [abs_prod, h, ← sum_neg_distrib, Real.exp_sum, prod_mul_distrib]⟩
alias_q Dm.prod_q
lemma Dm.int_q (d : Dm f g) (m : Measurable f) (n : ∀ φ, 0 ≤ g φ) {ν} (l : ν ≤ pn G S φ) (r : ι → ℕ)
    (h : ∀ p ∈ S, (∀ᵐ ψ ∂ν, |ψ p| ≤ 1) ∨ ∃ q, r q < r p ∧ ∀ ψ, |ψ p - ψ q| ≤ g ψ) : Integrable f ν := by
  have this (p) : ∀ᶠ C in atTop, ∀ᵐ ψ ∂ν, |ψ p| ≤ C * (1 + g ψ) := by
    induction p using (measure r).wf.induction with | _ p ih
    --> ih : ∀ (y : ι), WellFoundedRelation.rel y p → ∀ᶠ (C : ℝ) in atTop, ∀ᵐ (ψ : ι → ℝ) ∂ν, |ψ y| ≤ C * (1 + g ψ)
    have B (K) (h : ∀ᵐ ψ ∂ν, |ψ p| ≤ K * (1 + g ψ)) : ∀ᶠ C in atTop, ∀ᵐ ψ ∂ν, |ψ p| ≤ C * (1 + g ψ) :=
      (eventually_ge_atTop K).mono fun _ _ => h.mono fun ψ _ => by nlinarith [n ψ]
    by_cases a : p ∉ S
    --> a : p ∉ S
    · exact B |φ p| (ae_mono l ((pn_ae ..).mono fun ψ e => by grw [e p a, ← n]; /-> ψ : ι → ℝ;  e : ∀ i ∉ S, ψ i = φ i  ⊢ |φ p| ≤ |φ p| * (1 + 0) -/ simp))
    --> a : ¬p ∉ S
    obtain h | ⟨q, l, h⟩ := h p (not_not.1 a)
    --> h : ∀ᵐ (ψ : ι → ℝ) ∂ν, |ψ p| ≤ 1
    · exact B 1 (h.mono fun ψ _ => by linarith [n ψ])
    --> q : ι;  l : r q < r p;  h : ∀ (ψ : ι → ℝ), |ψ p - ψ q| ≤ g ψ
    obtain ⟨C, c⟩ := (ih q l).exists
    --> C : ℝ;  c : ∀ᵐ (ψ : ι → ℝ) ∂ν, |ψ q| ≤ C * (1 + g ψ)
    exact B (C + 1) (c.mono fun ψ _ => by linarith [h ψ, abs_sub_abs_le_abs_sub (ψ p) (ψ q)])
  obtain ⟨C, c, h⟩ := ((eventually_gt_atTop 0).and (eventually_all.2 fun p : S => this p)).exists
  --> C : ℝ;  c : 0 < C;  h : ∀ (i : ↥S), ∀ᵐ (ψ : ι → ℝ) ∂ν, |ψ ↑i| ≤ C * (1 + g ψ)
  obtain ⟨K, k⟩ := d
  --> K : ℝ;  k : ∀ (φ : ι → ℝ), |f φ| ≤ K * Real.exp (-g φ)
  have i : Integrable (fun ψ => ∏ p : S, (-(1 / C / (#S + 1)) * |ψ p|).exp) (pn G S φ) := by
    rw [pn, integrable_map_measure (Measurable.aestronglyMeasurable (by fun_prop)) (by fun_prop)]
    --> ⊢ Integrable (… ∘ updateFinset φ S) (Measure.pi fun i => mu (G ↑i))
    simpa [Function.comp_def, updateFinset] using Integrable.fintype_prod fun p : S => int_abs (c := 1 / C / (#S + 1)) (by positivity) (G p)
  refine ((i.mono_measure l).const_mul (|K| * Real.exp 1)).mono' m.aestronglyMeasurable ((eventually_all.2 h).mono fun ψ h => (k ψ).trans ?_)
  --> ψ : ι → ℝ;  h : ∀ (i : ↥S), |ψ ↑i| ≤ C * (1 + g ψ)
  --> ⊢ K * Real.exp (-g ψ) ≤ |K| * Real.exp 1 * ∏ p, Real.exp (-(1 / C / (↑(#S) + 1)) * |ψ ↑p|)
  simp only [mul_assoc, ← Real.exp_sum, ← Real.exp_add, neg_mul]; grw [h, ← le_abs_self]
  --> ⊢ K * Real.exp (-g ψ) ≤ K * Real.exp (1 + ∑ x, -(1 / C / (↑(#S) + 1) * (C * (1 + g ψ))))
  · have := nonneg_of_mul_nonneg_left ((abs_nonneg _).trans (k ψ)) (Real.exp_pos _)
    --> this : 0 ≤ K
    gcongr; simp; field_simp; /-> ⊢ ↑(#S) * (1 + g ψ) ≤ (↑(#S) + 1) * (g ψ + 1) -/ linarith [n ψ]
alias_q Dm.int_q
lemma JJ_prod_q (f : ι → (ι → ℝ) → ℝ → ℝ) (m : Measurable g) (h : ∀ ψ, (∀ i ∉ S, ψ i = φ i) → g ψ = ∏ i ∈ S, f i φ (ψ i)) :
    JJ G S g φ = ∏ i ∈ S, ∫ x, f i φ x ∂mu (G i) := by
  rw [JJ, pn_int m, ← prod_coe_sort, ← integral_fintype_prod_eq_prod]
  --> ⊢ (∫ (y : ↥S → ℝ), g (updateFinset φ S y) ∂Measure.pi fun i => mu (G ↑i)) = ∫ (x : ↥S → ℝ), ∏ i, f (↑i) φ (x i) ∂Measure.pi fun i => mu (G ↑i)
  exact i_congr fun y => (h _ fun _ n => dif_neg n).trans (by simp [← prod_attach S, updateFinset])
alias_q JJ_prod_q
end
end El

end
end

section

noncomputable section
namespace El
open MeasureTheory ProbabilityTheory Filter Topology Finset
open scoped ENNReal ComplexConjugate
set_option autoImplicit false
section
open Problem (V)
/-- The grid spacing. -/
irreducible_def dd : ℝ := 0.244
lemma dd_pos_q : 0 < dd := by norm_num [dd_def]
alias_q dd_pos_q
irreducible_def HH : ℕ := 37
noncomputable abbrev Kn := Bool × Bool
noncomputable def kv (k : Kn) : Site := (if k.1 then 1 else 0, if k.2 then 1 else 0)
lemma kv_inj_q {x y : Site × Kn} (h : x.1 + kv x.2 = y.1 + kv y.2) (k : x.2 = y.2) : x = y := Prod.ext (by simpa [k] using h) k
alias_q kv_inj_q
noncomputable def emb (i : Site × Bool) : Site := (i.1.1 + i.1.2 + if i.2 then 1 else 0, i.1.2 - i.1.1)
noncomputable def bme (z : Site) : Site × Bool := (((z.1 - z.2) / 2, (z.1 + z.2) / 2), (z.1 + z.2) % 2 = 1)
noncomputable def bnd : Site × Kn ≃ Bond where
  toFun x := (if x.2.2 then emb (x.1, true) else emb (x.1 + kv x.2, false), x.2.1 == x.2.2)
  invFun e := if (bme e.1).2 then ((bme e.1).1, e.2, true) else ((bme (e.1 + dir e.2)).1, !e.2, false)
  left_inv := by rintro ⟨⟨x, y⟩, _ | _, _ | _⟩ <;> simp [emb, bme, kv, dir] <;> grind
  right_inv := by rintro ⟨⟨x, y⟩, _ | _⟩ <;> by_cases h : (x + y) % 2 = 1 <;> simp only [bme, h] <;> simp [emb, kv, dir] <;> omega
noncomputable def ζ (x : Site × Kn) (y : Ω) : ℝ := pm x.2.2 * η (bnd x) y
lemma ζ_eq_q (x y) : ζ x y = y.1 (emb (x.1, true)) - y.1 (emb (x.1 + kv x.2, false)) := by
  rcases x with ⟨_, _ | _, _ | _⟩ <;> simp [ζ, η, gr, pm, bnd, emb, kv, dir] <;> ring_nf
alias_q ζ_eq_q
lemma ζ_sq_q (x y) : ζ x y ^ 2 = η (bnd x) y ^ 2 := by rw [← sq_abs, ζ, abs_mul]; /-> ⊢ (|pm x.2.2| * |η (bnd x) y|) ^ 2 = η (bnd x) y ^ 2 -/ simp
alias_q ζ_sq_q
macro "omegas" : tactic => `(tactic| ((repeat' first | with_reducible apply And.intro | intro _) <;> omega))
structure Rc where
  (a a' b b' : ℤ)
  ok : a ≤ 0 ∧ 0 ≤ a' ∧ b ≤ 0 ∧ 0 ≤ b' ∧ a < a' ∧ b < b' := by omega
noncomputable def zz (w h : ℕ) : ℝ := Zr w h / dd ^ (2 * w * h + w + h)
noncomputable def gs (T : Finset Site) (i : Site × Bool) : Bool := !i.2 && i.1 ∈ T
noncomputable def Fac.up (F : Fac) (u : ℝ) (c : ℝ := 0) : Fac := .gau (F.c * c.exp) (F.t + |u|) (mul_nonneg F.c0 c.exp_nonneg) (add_nonneg F.t0 (abs_nonneg _))
noncomputable def Fac.K (F : Fac) : ℝ := F.c * (2.43 * F.t + F.t ^ 2).exp
lemma Fac.K0_q (F : Fac) : 0 ≤ F.K := mul_nonneg F.c0 (Real.exp_nonneg _)
alias_q Fac.K0_q
lemma Fac.up_w_q (F : Fac) (u c x) : (F.up u c).w x = (c + |u| * x ^ 2).exp * F.b 0 x := by simp [up, gau, w, b, env, Real.exp_add, add_mul, sub_eq_add_neg]; /-> ⊢ F.c * Real.exp c * (Real.exp (F.t * x ^ 2) * Real.exp (|u| * x ^ 2)) * Real.exp (-V x) = Real.exp c * Real.exp (|u| * x ^ 2) * (F.c * (Real.exp (F.t * x ^ 2) * Real.exp (-V x))) -/ ring
alias_q Fac.up_w_q
noncomputable def ee : ℝ := al dd * Real.exp 6.905
lemma al_nn_q (d) : 0 ≤ al d := mul_nonneg (al0 d) (by positivity)
alias_q al_nn_q
lemma ee0_q : 0 ≤ ee := mul_nonneg (al_nn _) (by positivity)
alias_q ee0_q
noncomputable def E2 (n : ℕ) : ℝ := ∑ k ∈ range (n + 1), n.choose k * if k < 2 then 0 else ee ^ k
noncomputable def WW (F : Kn → Fac) (v : Kn → ℝ) : ℝ := ∫ s, ∏ k, (F k).w (dd * (s - v k))
noncomputable def cor (φ : Cfg) (c : Site) (k : Kn) : ℝ := φ (c + kv k)
lemma meas_WW_q (F) : Measurable (WW F) :=
  (StronglyMeasurable.integral_prod_right (by unfold Function.uncurry; fun_prop)).measurable
alias_q meas_WW_q
attribute [fun_prop] meas_WW
lemma meas_cor_q (c) : Measurable (cor · c) := by unfold cor; /-> ⊢ Measurable fun x k => x (c + kv k) -/ fun_prop
alias_q meas_cor_q
attribute [fun_prop] meas_cor
lemma pn_congr_q {ι : Type} [DecidableEq ι] {G G' : ι → Bool} {S} (h : ∀ i ∈ S, G i = G' i) : pn G S = pn G' S := by unfold pn; /-> ⊢ (fun φ => Measure.map (Function.updateFinset φ S) (Measure.pi fun i => mu (G ↑i))) = fun φ => Measure.map (Function.updateFinset φ S) (Measure.pi fun i => mu (G' ↑i)) -/ simp [h]
alias_q pn_congr_q
namespace Rc
variable (R : Rc) (F : Site × Kn → Fac) (T : Finset Site)
noncomputable def S : Finset Site := Icc R.a R.a' ×ˢ Icc R.b R.b'
noncomputable def K : Finset Site := Ico R.a R.a' ×ˢ Ico R.b R.b'
lemma mem_S_q {p} : p ∈ R.S ↔ (R.a ≤ p.1 ∧ p.1 ≤ R.a') ∧ R.b ≤ p.2 ∧ p.2 ≤ R.b' := by simp only [S, mem_product, mem_Icc]
alias_q mem_S_q
attribute [simp] mem_S
lemma mem_K_q {p} : p ∈ R.K ↔ (R.a ≤ p.1 ∧ p.1 < R.a') ∧ R.b ≤ p.2 ∧ p.2 < R.b' := by simp [K]
alias_q mem_K_q
attribute [simp] mem_K
noncomputable def D : Dom := have := R.ok; rectD (2 * R.a) (2 * R.a') (2 * R.b) (2 * R.b')
noncomputable def z : ℝ := zz (R.a' - R.a).toNat (R.b' - R.b).toNat
lemma z_pos_q : 0 < R.z := have := R.ok; div_pos (Zr_pos (by omega) (by omega)) (pow_pos dd_pos _)
alias_q z_pos_q
noncomputable def sit : Finset (Site × Bool) := R.K ×ˢ {true} ∪ R.S ×ˢ {false}
noncomputable def Pw (φ : Site × Bool → ℝ) : ℝ := ∏ x ∈ R.K ×ˢ univ, (F x).w (dd * (φ (x.1, true) - φ (x.1 + kv x.2, false)))
lemma meas_Pw_q : Measurable (R.Pw F) := by unfold Pw; /-> ⊢ Measurable fun φ => ∏ x ∈ R.K ×ˢ univ, (F x).w (dd * (φ (x.1, true) - φ (x.1 + kv x.2, false))) -/ fun_prop
alias_q meas_Pw_q
attribute [fun_prop] meas_Pw
lemma cor_mem_q {c} (m : c ∈ R.K) (k) : c + kv k ∈ R.S := by simp [kv] at *; /-> m : (R.a ≤ c.1 ∧ c.1 < R.a') ∧ R.b ≤ c.2 ∧ c.2 < R.b'  ⊢ ((R.a ≤ c.1 + if k.1 = true then 1 else 0) ∧ (c.1 + if k.1 = true then 1 else 0) ≤ R.a') ∧ (R.b ≤ c.2 + if k.2 = true then 1 else 0) ∧ (c.2 + if k.2 = true then 1 else 0) ≤ R.b' -/ grind
alias_q cor_mem_q
lemma Pw_inv_q (t φ ψ) (h : ∀ i ∈ R.sit, φ i = ψ i + t) : R.Pw F φ = R.Pw F ψ := prod_congr rfl fun x m => by
  --> ⊢ (F x).w (dd * (φ (x.1, true) - φ (x.1 + kv x.2, false))) = (F x).w (dd * (ψ (x.1, true) - ψ (x.1 + kv x.2, false)))
  have m := (mem_product.1 m).1
  --> m : x.1 ∈ R.K
  rw [h, h, add_sub_add_right_eq_sub] <;> simp [sit, -mem_S, -mem_K, m, R.cor_mem]
alias_q Pw_inv_q
lemma lc_Pw_q : Lc (· ∈ R.sit) (R.Pw F) := ⟨by fun_prop, fun _ _ _ => R.Pw_inv F _ _ _⟩
alias_q lc_Pw_q
lemma sit0_q : (0, false) ∈ R.sit := by simp [sit, R.ok]
alias_q sit0_q
lemma int_Pw_q : Integrable (R.Pw F) (pp (gs T) R.sit (0, false)) := by
  refine (Dm.prod (g := fun x φ => |φ (x.1, true) - φ (x.1 + kv x.2, false)|) (fun x => ((F x).dw dd_pos.ne' 0).2.imp fun _ h _ =>
    by simpa using h _) _).int (R.meas_Pw F) (fun _ => by positivity) Measure.restrict_le_self (nm <| emb ·) fun ⟨p, b⟩ m => ?_
  --> x✝ : Site × Bool;  p : Site;  b : Bool;  m : (p, b) ∈ R.sit
  --> ⊢ (∀ᵐ (ψ : Site × Bool → ℝ) ∂pp (gs T) R.sit (0, false), |ψ (p, b)| ≤ 1) ∨ ∃ q, nm (emb q) < nm (emb (p, b)) ∧ ∀ (ψ : Site × Bool → ℝ), |ψ (p, b) - ψ q| ≤ ∑ k ∈ R.K ×ˢ univ, |ψ (k.1, true) - ψ (k.1 + kv k.2, false)|
  by_cases z : (p, b) = (0, false)
  --> z : (p, b) = (0, false)
  · exact .inl ((ae_restrict_mem (ms_fl ..)).mono fun _ h => by simp at h; /-> x✝ : Site × Bool → ℝ;  h : 0 ≤ x✝ (0, false) ∧ x✝ (0, false) < 1  ⊢ |x✝ (p, b)| ≤ 1 -/ grind)
  --> z : ¬(p, b) = (0, false)
  have := R.ok
  --> this : R.a ≤ 0 ∧ 0 ≤ R.a' ∧ R.b ≤ 0 ∧ 0 ≤ R.b' ∧ R.a < R.a' ∧ R.b < R.b'
  cases b <;> simp [sit, Prod.ext_iff] at m z
  --> m : (R.a ≤ p.1 ∧ p.1 ≤ R.a') ∧ R.b ≤ p.2 ∧ p.2 ≤ R.b';  z : p.1 = 0 → ¬p.2 = 0
  --> ⊢ (∀ᵐ (ψ : Site × Bool → ℝ) ∂pp (gs T) R.sit (0, false), |ψ (p, false)| ≤ 1) ∨ ∃ q, nm (emb q) < nm (emb (p, false)) ∧ ∀ (ψ : Site × Bool → ℝ), |ψ (p, false) - ψ q| ≤ …
  · obtain ⟨k, a, b⟩ : ∃ k, p - kv k ∈ R.K ∧ nm (emb (p - kv k, true)) < nm (emb (p, false)) :=
      ⟨(min R.a' 1 ≤ p.1, min R.b' 1 ≤ p.2), by simp [kv, nm, emb]; omegas⟩
    exact .inr ⟨_, b, fun _ => by grw [← le_sum (mk_mem_product a (mem_univ k)), abs_sub_comm]; /-> x✝ : Site × Bool → ℝ  ⊢ |x✝ (p - kv k, true) - x✝ (p, false)| ≤ |x✝ ((p - kv k, k).1, true) - x✝ ((p - kv k, k).1 + kv (p - kv k, k).2, false)| -/ simp⟩
  --> m : (R.a ≤ p.1 ∧ p.1 < R.a') ∧ R.b ≤ p.2 ∧ p.2 < R.b';  z : True
  --> ⊢ (∀ᵐ (ψ : Site × Bool → ℝ) ∂pp (gs T) R.sit (0, false), |ψ (p, true)| ≤ 1) ∨ ∃ q, nm (emb q) < nm (emb (p, true)) ∧ ∀ (ψ : Site × Bool → ℝ), |ψ (p, true) - ψ q| ≤ …
  · obtain ⟨k, b⟩ : ∃ k, nm (emb (p + kv k, false)) < nm (emb (p, true)) := ⟨(p.1 < 0, p.2 < 0), by simp [kv, nm, emb]; /-> ⊢ ((p.1 + if p.1 < 0 then 1 else 0) + (p.2 + if p.2 < 0 then 1 else 0)).natAbs + ((p.2 + if p.2 < 0 then 1 else 0) - (p.1 + if p.1 < 0 then 1 else 0)).natAbs < (p.1 + p.2 + 1).natAbs + (p.2 - p.1).natAbs -/ omega⟩
    exact .inr ⟨_, b, fun _ => by grw [← le_sum (i := (p, k)) (by simpa)]⟩
alias_q int_Pw_q
noncomputable def Z : ℝ := ∫ φ, R.Pw F φ ∂pp (gs T) R.sit (0, false)
lemma Z_one_q {p} (m : (p, false) ∈ R.sit) (s : T ⊆ {p}) : R.Z F T = ∫ φ, R.Pw F φ ∂leb (R.sit.erase (p, false)) := by
  have e : ∀ i ∈ R.sit.erase (p, false), gs T i = false := by simp only [gs]; /-> ⊢ ∀ i ∈ R.sit.erase (p, false), (!i.2 && decide (i.1 ∈ T)) = false -/ grind
  rw [Z, (((R.lc_Pw F).repin R.sit0 m).trans (unpin (by fun_prop) m fun t _ => ⟨R.Pw_inv F t, fun i m => by simp [e i m]⟩)).integral_eq, pn_congr e]; /-> ⊢ ∫ (x : Site × Bool → ℝ), R.Pw F x ∂pn (fun i => false) (R.sit.erase (p, false)) 0 = … -/ rfl
alias_q Z_one_q
lemma bnd_mem_q (x) : x ∈ R.K ×ˢ univ ↔ bnd x ∈ bonds R.D.S := by
  rcases x with ⟨_, _ | _, _ | _⟩ <;> simp [bnd, mem_bonds, D, rectD, mem_rect, emb, kv, dir] <;> omega
alias_q bnd_mem_q
lemma Z_zero_q : R.Z F ∅ = R.z * ∫ y, ∏ x ∈ R.K ×ˢ univ, (F x).f (ζ x y) ∂ R.D.ν := by
  have := R.ok
  --> this : R.a ≤ 0 ∧ 0 ≤ R.a' ∧ R.b ≤ 0 ∧ 0 ≤ R.b' ∧ R.a < R.a' ∧ R.b < R.b'
  obtain ⟨w, hw⟩ := Int.le.dest (show R.a ≤ R.a' by omega); obtain ⟨h, hh⟩ := Int.le.dest (show R.b ≤ R.b' by omega)
  --> w : ℕ;  hw : R.a + ↑w = R.a';  h : ℕ;  hh : R.b + ↑h = R.b'
  have n : #(R.sit.erase (0, false)) = 2 * w * h + w + h := by
    rw [card_erase_of_mem R.sit0, sit, card_union_of_disjoint (disjoint_product.2 (by simp))]
    --> ⊢ #(R.K ×ˢ {true}) + #(R.S ×ˢ {false}) - 1 = 2 * w * h + w + h
    apply Nat.sub_eq_of_eq_add; simp only [S, K, card_product]; simp [← hw, ← hh, add_assoc]; /-> ⊢ w * h + (w + 1) * (h + 1) = 2 * w * h + (w + (h + 1)) -/ ring
  have a (S) : ∫ φ, R.Pw F (dd⁻¹ • φ) ∂leb S = dd ^ #S * ∫ φ, R.Pw F φ ∂leb S := by
    refine (pn_int (G := fun _ => false) (by fun_prop)).trans (.trans ?_ (congrArg _ (pn_int (G := fun _ => false) (by fun_prop)).symm))
    --> ⊢ (∫ (y : ↥S → ℝ), R.Pw F (dd⁻¹ • Function.updateFinset 0 S y) ∂Measure.pi fun i => mu false) = dd ^ #S * ∫ (y : ↥S → ℝ), R.Pw F (Function.updateFinset 0 S y) ∂Measure.pi fun i => mu false
    refine (i_congr fun y => congrArg _ ?_).trans ((volume.integral_comp_inv_smul_of_nonneg (R.Pw F <| Function.updateFinset 0 S ·) dd_pos.le).trans (by simp; /-> ⊢ (∫ (x : ↥S → ℝ), R.Pw F (Function.updateFinset 0 S x) = ∫ (x : ↥S → ℝ), R.Pw F (Function.updateFinset 0 S x) ∂Measure.pi fun i => mu false) ∨ dd = 0 ∧ ¬S = ∅ -/ exact .inl rfl))
    --> y : ↥S → ℝ  ⊢ dd⁻¹ • Function.updateFinset 0 S y = Function.updateFinset 0 S (dd⁻¹ • y)
    ext; /-> x✝ : Site × Bool  ⊢ (dd⁻¹ • Function.updateFinset 0 S y) x✝ = Function.updateFinset 0 S (dd⁻¹ • y) x✝ -/ simp [Function.updateFinset]
  have b := mp_int (m := leb (R.D.S.erase 0)) (m' := leb (R.sit.erase (0, false))) (F := fun φ => R.Pw F (dd⁻¹ • φ))
    (Chart.mp (G := fun _ => false) (G' := fun _ => false) (e := emb) (r := bme) (by
      --> ⊢ Chart (fun x => false) (R.D.S.erase 0) (fun x => false) (R.sit.erase (0, false)) emb bme
      simp [Chart, emb, bme, sit, D, rectD, mem_rect, -product_singleton]; omegas) 0) (Measurable.aestronglyMeasurable (by fun_prop))
  --> b : ∫ (x : Site → ℝ), R.Pw F (dd⁻¹ • fun k => x (emb k)) ∂leb (R.D.S.erase 0) = ∫ (y : Site × Bool → ℝ), R.Pw F (dd⁻¹ • y) ∂leb (R.sit.erase (0, false))
  have c : Zf R.D.S = Zr w h := Zr_eq (by omega)
  have d := mp_int (measurePreserving_fst (μ := R.D.μ) (ν := γ)) (F := fun φ => ∏ x ∈ R.K ×ˢ univ, (F x).f (ζ x (φ, 0)))
    (by simp only [ζ_eq]; /-> ⊢ AEStronglyMeasurable (fun φ => ∏ x ∈ R.K ×ˢ univ, (F x).f (φ (emb (x.1, true)) - φ (emb (x.1 + kv x.2, false)))) R.D.μ -/ exact Continuous.aestronglyMeasurable (by fun_prop))
  --> d : ∫ (x : Cfg × (Bond → ℝ)), ∏ x_1 ∈ R.K ×ˢ univ, (F x_1).f (ζ x_1 (x.1, 0)) ∂ R.D.μ.prod γ = ∫ (y : Cfg), ∏ x ∈ R.K ×ˢ univ, (F x).f (ζ x (y, 0)) ∂ R.D.μ
  rw [a, ← R.Z_one F ∅ R.sit0 (by simp)] at b
  --> b : … = dd ^ #(R.sit.erase (0, false)) * R.Z F ∅
  rw [Dom.int_eq, (i_congr fun φ => ?_).trans b, c] at d
  --> d : … = (Zr w h)⁻¹ • (dd ^ #(R.sit.erase (0, false)) * R.Z F ∅)
  · have p := R.D.Z_pos; rw [c] at p; have := dd_pos
    --> p : 0 < Zr w h;  this : 0 < dd
    simp only [ζ_eq] at d ⊢; rw [Dom.ν, d, n]
    --> d : ∫ (x : Cfg × (Bond → ℝ)), ∏ x_1 ∈ R.K ×ˢ univ, (F x_1).f (x.1 (emb (x_1.1, true)) - x.1 (emb (x_1.1 + kv x_1.2, false))) ∂ R.D.μ.prod γ = …
    --> ⊢ R.Z F ∅ = R.z * (Zr w h)⁻¹ • (dd ^ (2 * w * h + w + h) * R.Z F ∅)
    simp [z, zz, ← hw, ← hh]; /-> ⊢ R.Z F ∅ = Zr w h / dd ^ (2 * w * h + w + h) * ((Zr w h)⁻¹ * (dd ^ (2 * w * h + w + h) * R.Z F ∅)) -/ field_simp
  --> d : … = (Zf R.D.S)⁻¹ • ∫ (φ : Site → ℝ), Real.exp (-Ham R.D.S φ) • ∏ x ∈ R.K ×ˢ univ, (F x).f (ζ x (φ, 0)) ∂leb (R.D.S.erase 0)
  --> φ : Site → ℝ
  --> ⊢ Real.exp (-Ham R.D.S φ) • ∏ x ∈ R.K ×ˢ univ, (F x).f (ζ x (φ, 0)) = R.Pw F (dd⁻¹ • fun k => φ (emb k))
  rw [Ham, ← sum_neg_distrib, Real.exp_sum, ← prod_equiv bnd R.bnd_mem fun _ _ => rfl, smul_eq_mul, ← prod_mul_distrib]
  --> ⊢ ∏ x ∈ R.K ×ˢ univ, Real.exp (-V (gr φ (bnd x))) * (F x).f (ζ x (φ, 0)) = R.Pw F (dd⁻¹ • fun k => φ (emb k))
  refine prod_congr rfl fun x _ => ?_
  --> x : Site × Kn;  x✝ : x ∈ R.K ×ˢ univ
  --> ⊢ … = (F x).w (dd * ((dd⁻¹ • fun k => φ (emb k)) (x.1, true) - (dd⁻¹ • fun k => φ (emb k)) (x.1 + kv x.2, false)))
  rw [show dd * _ = ζ x (φ, 0) by simp [mul_sub, dd_pos.ne', ζ_eq]]; /-> ⊢ Real.exp (-V (gr φ (bnd x))) * (F x).f (ζ x (φ, 0)) = (F x).w (ζ x (φ, 0)) -/ cases h : x.2.2 <;> simp [Fac.w, env, V, ζ, pm, h, η] <;> ring_nf
alias_q Z_zero_q
lemma Z_up_q (u : Site × Kn → ℝ) (h : ∀ x, u x = if x.1 + kv x.2 ∈ T then 1.215 else 0) :
    R.Z (fun x => (F x).up (u x)) ∅ ≤ R.z * ((∏ x ∈ R.K ×ˢ univ, (F x).K) * Real.exp 6.905 ^ #T) := by
  have := exp_mom R.D fun e => ((F (bnd.symm e)).up (u (bnd.symm e))).t0
  --> this : ∫ (x : Ω), Real.exp (qq R.D (fun e => ((F (bnd.symm e)).up (u (bnd.symm e))).t) x) ∂ R.D.ν ≤ Real.exp (∑ e ∈ bonds R.D.S, kap ((F (bnd.symm e)).up (u (bnd.symm e))).t)
  simp only [qq, ← sum_equiv bnd R.bnd_mem fun _ _ => rfl, bnd.symm_apply_apply, Z_zero, ζ_sq, Fac.up, Fac.gau, Real.exp_zero, mul_one,
    Fac.K, prod_mul_distrib, integral_const_mul, ← Real.exp_sum, mul_assoc, ← Real.exp_nat_mul, ← Real.exp_add] at this ⊢
  --> this : ∫ (x : Ω), Real.exp (∑ x_1 ∈ R.K ×ˢ univ, ((F x_1).t + |u x_1|) * η (bnd x_1) x ^ 2) ∂ R.D.ν ≤ Real.exp (∑ x ∈ R.K ×ˢ univ, kap ((F x).t + |u x|))
  --> ⊢ R.z * ((∏ x ∈ R.K ×ˢ univ, (F x).c) * ∫ (a : Ω), Real.exp (∑ x ∈ R.K ×ˢ univ, ((F x).t + |u x|) * η (bnd x) a ^ 2) ∂ R.D.ν) ≤ R.z * ((∏ x ∈ R.K ×ˢ univ, (F x).c) * Real.exp (∑ x ∈ R.K ×ˢ univ, (2.43 * (F x).t + (F x).t ^ 2) + ↑(#T) * 6.905))
  have z := R.z_pos; have c := prod_nonneg (s := R.K ×ˢ univ) fun x _ => (F x).c0
  --> z : 0 < R.z;  c : 0 ≤ ∏ i ∈ R.K ×ˢ univ, (F i).c
  grw [this, sum_le_sum (g := fun x => 2.43 * (F x).t + (F x).t ^ 2 + if x.1 + kv x.2 ∈ T then 1.72625 else 0) fun x _ => ?_]
  --> ⊢ R.z * ((∏ x ∈ R.K ×ˢ univ, (F x).c) * Real.exp (∑ i ∈ R.K ×ˢ univ, (2.43 * (F i).t + (F i).t ^ 2 + if i.1 + kv i.2 ∈ T then 1.72625 else 0))) ≤ …
  · grw [sum_add_distrib, ← sum_filter, sum_const, nsmul_eq_mul, card_le_card_of_injOn (t := T ×ˢ univ) (fun x : Site × Kn => (x.1 + kv x.2, x.2))
      (fun _ => by simp +contextual) fun _ _ _ _ h => kv_inj (Prod.ext_iff.1 h).1 (Prod.ext_iff.1 h).2]
    --> ⊢ R.z * ((∏ x ∈ R.K ×ˢ univ, (F x).c) * Real.exp (… + ↑(#(T ×ˢ univ)) * 1.72625)) ≤ R.z * ((∏ x ∈ R.K ×ˢ univ, (F x).c) * Real.exp (∑ x ∈ R.K ×ˢ univ, (2.43 * (F x).t + (F x).t ^ 2) + ↑(#T) * 6.905))
    gcongr 3; simp; /-> ⊢ ↑(#T) * 4 * 1.72625 ≤ ↑(#T) * 6.905 -/ linarith
  --> x : Site × Kn;  x✝ : x ∈ R.K ×ˢ univ
  --> ⊢ kap ((F x).t + |u x|) ≤ 2.43 * (F x).t + (F x).t ^ 2 + if x.1 + kv x.2 ∈ T then 1.72625 else 0
  have := (F x).t0
  --> this : 0 ≤ (F x).t
  rw [kap_eq (by positivity), h, abs_of_nonneg (by positivity)]; /-> ⊢ (if ((F x).t + if x.1 + kv x.2 ∈ T then 1.215 else 0) ≤ 1 / 2 then (F x).t + if x.1 + kv x.2 ∈ T then 1.215 else 0 else ((F x).t + if x.1 + kv x.2 ∈ T then 1.215 else 0) ^ 2 + 1 / 4) ≤ … -/ split_ifs <;> linarith [sq_nonneg (F x).t]
alias_q Z_up_q

noncomputable def fib (p : Site) : Finset (Site × Kn) := {x ∈ R.K ×ˢ univ | x.1 + kv x.2 = p}
noncomputable def gg (b : Bool) (p : Site) (ψ : Site × Bool → ℝ) : ℝ := ∫ y, ∏ x ∈ R.fib p, (F x).w (-dd * (y - ψ (x.1, true))) ∂mu b
lemma Z_cen_q : ∃ m : Measure _, ∀ F T, Integrable (fun ψ => ∏ p ∈ R.S, R.gg F (p ∈ T) p ψ) m ∧ R.Z F T = ∫ ψ, ∏ p ∈ R.S, R.gg F (p ∈ T) p ψ ∂m := by
  refine ⟨pp (fun _ => false) (R.K ×ˢ {true}) ((R.a, R.b), true), fun F T => ?_⟩
  --> F : Site × Kn → Fac;  T : Finset Site
  --> ⊢ Integrable … (pp (fun x => false) (R.K ×ˢ {true}) ((R.a, R.b), true)) ∧ R.Z F T = ∫ (ψ : Site × Bool → ℝ), … ∂pp (fun x => false) (R.K ×ˢ {true}) ((R.a, R.b), true)
  have r := (R.lc_Pw F).repin (G := gs T) R.sit0 (q := ((R.a, R.b), true)) (by simp [sit, R.ok])
  --> r : IdentDistrib (R.Pw F) (R.Pw F) (pp (gs T) R.sit (0, false)) (pp (gs T) R.sit ((R.a, R.b), true))
  have m := ms_fl ((R.a, R.b), true) 0
  --> m : MeasurableSet {φ | ⌊φ ((R.a, R.b), true)⌋ = 0}
  have := Part.JJ (R := R.K ×ˢ {true}) (T := R.S ×ˢ {false}) (by simp [Part, sit]) ((R.meas_Pw F).indicator m)
    ((integrable_indicator_iff m).2 (r.integrable_snd (R.int_Pw F T)))
  --> this : Integrable (JJ (gs T) (R.S ×ˢ {false}) ({φ | ⌊φ ((R.a, R.b), true)⌋ = 0}.indicator (R.Pw F))) (pn (gs T) (R.K ×ˢ {true}) 0) ∧ JJ (gs T) R.sit ({φ | ⌊φ ((R.a, R.b), true)⌋ = 0}.indicator (R.Pw F)) 0 = JJ (gs T) (R.K ×ˢ {true}) (JJ (gs T) (R.S ×ˢ {false}) ({φ | ⌊φ ((R.a, R.b), true)⌋ = 0}.indicator (R.Pw F))) 0
  rw [Z, r.integral_eq, pp, pp, ← IntegrableOn, ← integrable_indicator_iff m, ← integral_indicator m, ← integral_indicator m,
    pn_congr (G' := gs T) (by simp [gs])]
  --> ⊢ Integrable ({φ | ⌊φ ((R.a, R.b), true)⌋ = 0}.indicator fun ψ => …) (pn (gs T) (R.K ×ˢ {true}) 0) ∧ ∫ (x : (ℤ × ℤ) × Bool → ℝ), {φ | ⌊φ ((R.a, R.b), true)⌋ = 0}.indicator (R.Pw F) x ∂pn (gs T) R.sit 0 = ∫ (x : (ℤ × ℤ) × Bool → ℝ), {φ | ⌊φ ((R.a, R.b), true)⌋ = 0}.indicator (fun ψ => …) x ∂pn (gs T) (R.K ×ˢ {true}) 0
  rwa [show JJ _ (R.S ×ˢ _) _ = Set.indicator {φ | ⌊φ ((R.a, R.b), true)⌋ = 0} fun ψ => ∏ p ∈ R.S, R.gg F (p ∈ T) p ψ from funext fun ψ => ?_] at this
  --> ψ : Site × Bool → ℝ  ⊢ JJ (gs T) (R.S ×ˢ {false}) (… (R.Pw F)) ψ = … … ψ
  by_cases h : ψ ∈ {φ | ⌊φ ((R.a, R.b), true)⌋ = 0}
  --> h : ψ ∈ {φ | ⌊φ ((R.a, R.b), true)⌋ = 0}
  · rw [Set.indicator_of_mem h, JJ_prod (fun p ψ y => ∏ x ∈ R.fib p.1, (F x).w (-dd * (y - ψ (x.1, true)))) ((R.meas_Pw F).indicator m) fun φ e => ?_]
    --> ⊢ ∏ i ∈ R.S ×ˢ {false}, ∫ (x : ℝ), ∏ x_1 ∈ R.fib i.1, (F x_1).w (-dd * (x - ψ (x_1.1, true))) ∂mu (gs T i) = …
    · simp [gs, gg]
    --> φ : Site × Bool → ℝ;  e : ∀ i ∉ R.S ×ˢ {false}, φ i = ψ i
    --> ⊢ … (R.Pw F) φ = ∏ i ∈ R.S ×ˢ {false}, ∏ x ∈ R.fib i.1, (F x).w (-dd * (φ i - ψ (x.1, true)))
    rw [Set.indicator_of_mem (by simpa [e] using h), prod_product, Pw, ← prod_fiberwise_of_maps_to fun x m => R.cor_mem (mem_product.1 m).1 x.2]
    --> ⊢ ∏ j ∈ R.S, ∏ i ∈ R.K ×ˢ univ with i.1 + kv i.2 = j, (F i).w (dd * (φ (i.1, true) - φ (i.1 + kv i.2, false))) = ∏ x ∈ R.S, ∏ y ∈ {false}, ∏ x_1 ∈ R.fib (x, y).1, (F x_1).w (-dd * (φ (x, y) - ψ (x_1.1, true)))
    simp only [prod_singleton]; congr! 3 with p _ x m; simp [e, (mem_filter.1 m).2]; /-> p : Site;  a✝ : p ∈ R.S;  x : Site × Kn;  m : x ∈ R.fib p  ⊢ dd * (ψ (x.1, true) - φ (p, false)) = -(dd * (φ (p, false) - ψ (x.1, true))) -/ ring
  --> h : ψ ∉ {φ | ⌊φ ((R.a, R.b), true)⌋ = 0}
  rw [Set.indicator_of_notMem h]
  --> ⊢ JJ (gs T) (R.S ×ˢ {false}) ({φ | ⌊φ ((R.a, R.b), true)⌋ = 0}.indicator (R.Pw F)) ψ = 0
  exact integral_eq_zero_of_ae ((pn_ae ..).mono fun φ e => Set.indicator_of_notMem (by simpa [e] using h) _)
alias_q Z_cen_q

lemma Z_cmp_q (s : T ⊆ R.S) : |R.Z F T - R.Z F ∅| ≤ R.z * (∏ x ∈ R.K ×ˢ univ, (F x).K) * E2 #T := by
  obtain ⟨m, h⟩ := R.Z_cen
  --> m : Measure (Site × Bool → ℝ)
  --> h : ∀ (F : Site × Kn → Fac) (T : Finset Site), Integrable (fun ψ => ∏ p ∈ R.S, R.gg F (decide (p ∈ T)) p ψ) m ∧ R.Z F T = ∫ (ψ : Site × Bool → ℝ), ∏ p ∈ R.S, R.gg F (decide (p ∈ T)) p ψ ∂m
  let d (T : Finset Site) ψ := ∏ p ∈ R.S, if p ∈ T then R.gg F true p ψ - R.gg F false p ψ else R.gg F false p ψ
  have b (T) (s : T ⊆ R.S) (ψ) : ‖d T ψ‖ ≤ al dd ^ #T * ∏ p ∈ R.S, R.gg (fun x => (F x).up (if x.1 + kv x.2 ∈ T then 1.215 else 0)) false p ψ := by
    rw [show al dd ^ #T = ∏ p ∈ R.S, if p ∈ T then al dd else 1 by simp [inter_eq_right.2 s], ← prod_mul_distrib, norm_prod]
    --> ⊢ ∏ b ∈ R.S, ‖if b ∈ T then R.gg F true b ψ - R.gg F false b ψ else R.gg F false b ψ‖ ≤ ∏ x ∈ R.S, (if x ∈ T then al dd else 1) * R.gg … false x ψ
    gcongr with p m
    --> h : ∀ (F : Site × Kn → Fac) (T : Finset Site), Integrable … m✝ ∧ R.Z F T = ∫ (ψ : Site × Bool → ℝ), … ∂m✝
    --> p : Site;  m : p ∈ R.S
    --> ⊢ ‖if p ∈ T then R.gg F true p ψ - R.gg F false p ψ else R.gg F false p ψ‖ ≤ (if p ∈ T then al dd else 1) * R.gg … false p ψ
    have n : (R.fib p).Nonempty := by
      obtain ⟨k, a⟩ : ∃ k, p - kv k ∈ R.K := by have := R.ok; simp [kv] at m ⊢; /-> this : R.a ≤ 0 ∧ 0 ≤ R.a' ∧ R.b ≤ 0 ∧ 0 ≤ R.b' ∧ R.a < R.a' ∧ R.b < R.b';  m : (R.a ≤ p.1 ∧ p.1 ≤ R.a') ∧ R.b ≤ p.2 ∧ p.2 ≤ R.b'  ⊢ ((R.a ≤ p.1 ∧ p.1 < R.a') ∧ R.b ≤ p.2 ∧ p.2 < R.b' ∨ (R.a ≤ p.1 ∧ p.1 < R.a') ∧ R.b < p.2 ∧ p.2 ≤ R.b') ∨ (R.a < p.1 ∧ p.1 ≤ R.a') ∧ R.b ≤ p.2 ∧ p.2 < R.b' ∨ (R.a < p.1 ∧ p.1 ≤ R.a') ∧ R.b < p.2 ∧ p.2 ≤ R.b' -/ omega
      exact ⟨_, mem_filter.2 ⟨mk_mem_product a (mem_univ k), by simp⟩⟩
    have e (x) (m : x ∈ R.fib p) (y) : ((F x).up (if x.1 + kv x.2 ∈ T then 1.215 else 0)).w y = (F x).b (if p ∈ T then 1.215 else 0) y := by
      rw [(mem_filter.1 m).2, Fac.up_w, abs_of_nonneg (by positivity)]; simp only [Fac.b, env, mul_left_comm _ (F x).c, ← Real.exp_add]; /-> ⊢ (F x).c * Real.exp (0 + (if p ∈ T then 1.215 else 0) * y ^ 2 + (((F x).t + 0) * y ^ 2 - V y)) = (F x).c * Real.exp (((F x).t + if p ∈ T then 1.215 else 0) * y ^ 2 - V y) -/ ring_nf
    simp +contextual only [gg, e]; split_ifs
    --> h✝ : p ∈ T
    --> ⊢ ‖∫ (y : ℝ), ∏ x ∈ R.fib p, (F x).w (-dd * (y - ψ (x.1, true))) ∂mu true - ∫ (y : ℝ), ∏ x ∈ R.fib p, (F x).w (-dd * (y - ψ (x.1, true))) ∂mu false‖ ≤ al dd * ∫ (y : ℝ), ∏ x ∈ R.fib p, (F x).b 1.215 (-dd * (y - ψ (x.1, true))) ∂mu false
    · simpa only [al, abs_neg] using! alias_le F (ψ ⟨·.1, true⟩) (neg_ne_zero.2 dd_pos.ne') n
        (card_le_card_of_injOn (t := univ) Prod.snd (by simp) fun _ a _ b => kv_inj ((mem_filter.1 a).2.trans (mem_filter.1 b).2.symm))
    --> h✝ : p ∉ T
    --> ⊢ ‖∫ (y : ℝ), ∏ x ∈ R.fib p, (F x).w (-dd * (y - ψ (x.1, true))) ∂mu false‖ ≤ 1 * ∫ (y : ℝ), ∏ x ∈ R.fib p, (F x).b 0 (-dd * (y - ψ (x.1, true))) ∂mu false
    rw [one_mul]
    --> ⊢ ‖∫ (y : ℝ), ∏ x ∈ R.fib p, (F x).w (-dd * (y - ψ (x.1, true))) ∂mu false‖ ≤ ∫ (y : ℝ), ∏ x ∈ R.fib p, (F x).b 0 (-dd * (y - ψ (x.1, true))) ∂mu false
    exact norm_integral_le_of_norm_le ((Dcy.prod n fun x => (F x).db (neg_ne_zero.2 dd_pos.ne') ..).int _) (.of_forall fun _ => by
      --> x✝ : ℝ
      --> ⊢ ‖∏ x ∈ R.fib p, (F x).w (-dd * (x✝ - ψ (x.1, true)))‖ ≤ ∏ x ∈ R.fib p, (F x).b 0 (-dd * (x✝ - ψ (x.1, true)))
      rw [norm_prod]; gcongr; /-> b : Site × Kn;  a✝ : b ∈ R.fib p  ⊢ ‖(F b).w (-dd * (x✝ - ψ (b.1, true)))‖ ≤ (F b).b 0 (-dd * (x✝ - ψ (b.1, true))) -/ apply Fac.w_le)
  have i (T s) : Integrable (d T) m := ((h _ ∅).1.const_mul _).mono' (aestronglyMeasurable_fun_prod _ fun p _ => by
    --> s✝ : T✝ ⊆ R.S;  p : Site;  x✝ : p ∈ R.S
    --> ⊢ AEStronglyMeasurable (fun ψ => if p ∈ T then R.gg F true p ψ - R.gg F false p ψ else R.gg F false p ψ) m
    have this (b) : AEStronglyMeasurable (R.gg F b p) m := (StronglyMeasurable.integral_prod_right (by unfold Function.uncurry; fun_prop)).aestronglyMeasurable
    split_ifs <;> fun_prop) (.of_forall (b T s))
  have e (T) (s : T ⊆ R.S) : R.Z F T = ∑ U ∈ T.powerset, ∫ ψ, d U ψ ∂m := by
    rw [(h F T).2, ← integral_finset_sum _ fun U m => i U ((mem_powerset.1 m).trans s)]
    --> ⊢ ∫ (ψ : Site × Bool → ℝ), ∏ p ∈ R.S, R.gg F (decide (p ∈ T)) p ψ ∂m = ∫ (a : Site × Bool → ℝ), ∑ i ∈ T.powerset, d i a ∂m
    refine i_congr fun ψ => ?_
    --> ψ : Site × Bool → ℝ  ⊢ ∏ p ∈ R.S, R.gg F (decide (p ∈ T)) p ψ = ∑ i ∈ T.powerset, d i ψ
    rw [← prod_sdiff s, prod_congr (s₁ := T) rfl (g := fun p => R.gg F true p ψ - R.gg F false p ψ + R.gg F false p ψ) (by simp +contextual), prod_add, mul_sum]
    --> ⊢ ∑ i ∈ T.powerset, (∏ x ∈ R.S \ T, R.gg F (decide (x ∈ T)) x ψ) * ((∏ i ∈ i, (R.gg F true i ψ - R.gg F false i ψ)) * ∏ i ∈ T \ i, R.gg F false i ψ) = ∑ i ∈ T.powerset, d i ψ
    congr! 1 with U m; rw [mem_powerset] at m
    --> h : ∀ (F : Site × Kn → Fac) (T : Finset Site), Integrable … m✝ ∧ R.Z F T = ∫ (ψ : Site × Bool → ℝ), … ∂m✝
    --> i : ∀ T ⊆ R.S, Integrable (d T) m✝;  U : Finset Site;  m : U ⊆ T
    --> ⊢ … * ((∏ i ∈ U, …) * ∏ i ∈ T \ U, R.gg F false i ψ) = d U ψ
    simp only [d, ← prod_sdiff s, ← prod_sdiff m, mul_comm (U.prod _)]
    --> ⊢ … * ((∏ i ∈ T \ U, R.gg F false i ψ) * ∏ i ∈ U, …) = (∏ x ∈ R.S \ T, if x ∈ U then R.gg F true x ψ - R.gg F false x ψ else R.gg F false x ψ) * ((∏ x ∈ T \ U, if x ∈ U then R.gg F true x ψ - R.gg F false x ψ else R.gg F false x ψ) * ∏ x ∈ U, if x ∈ U then R.gg F true x ψ - R.gg F false x ψ else R.gg F false x ψ)
    have this (p) := mt (@m p)
    --> this : ∀ p ∉ T, p ∉ U
    refine congrArg₂ _ ?_ (congrArg₂ _ ?_ ?_) <;> exact prod_congr rfl fun p => by simp +contextual [this p]
  rw [e T s, ← sum_ite_eq_of_mem' _ _ (fun _ => R.Z F ∅) (empty_mem_powerset T), ← sum_sub_distrib]
  --> ⊢ |∑ x ∈ T.powerset, (∫ (ψ : Site × Bool → ℝ), d x ψ ∂m - if x = ∅ then R.Z F ∅ else 0)| ≤ …
  simp only [E2, ← nsmul_eq_mul, ← sum_powerset_apply_card]
  --> ⊢ … ≤ (R.z * ∏ x ∈ R.K ×ˢ univ, (F x).K) * ∑ m ∈ T.powerset, if #m < 2 then 0 else ee ^ #m
  grw [abs_sum_le_sum_abs, mul_sum]; gcongr with U n
  --> U : Finset Site;  n : U ∈ T.powerset
  --> ⊢ |∫ (ψ : Site × Bool → ℝ), d U ψ ∂m - if U = ∅ then R.Z F ∅ else 0| ≤ (R.z * ∏ x ∈ R.K ×ˢ univ, (F x).K) * if #U < 2 then 0 else ee ^ #U
  have s := (mem_powerset.1 n).trans s
  --> s : U ⊆ R.S
  obtain rfl | z := eq_or_ne U ∅
  --> n : ∅ ∈ T.powerset;  s : ∅ ⊆ R.S
  --> ⊢ |∫ (ψ : Site × Bool → ℝ), d ∅ ψ ∂m - if ∅ = ∅ then R.Z F ∅ else 0| ≤ (R.z * ∏ x ∈ R.K ×ˢ univ, (F x).K) * if #∅ < 2 then 0 else ee ^ #∅
  · simp [e ∅]
  --> z : U ≠ ∅
  rw [if_neg z, sub_zero]; split_ifs with l
  --> l : #U < 2  ⊢ |∫ (ψ : Site × Bool → ℝ), d U ψ ∂m| ≤ (R.z * ∏ x ∈ R.K ×ˢ univ, (F x).K) * 0
  · obtain ⟨p, rfl⟩ := card_eq_one.1 (show #U = 1 by have := mt card_eq_zero.1 z; /-> this : ¬#U = 0 -/ omega)
    --> p : Site;  n : {p} ∈ T.powerset;  s : {p} ⊆ R.S;  z : {p} ≠ ∅;  l : #{p} < 2
    --> ⊢ |∫ (ψ : Site × Bool → ℝ), d {p} ψ ∂m| ≤ (R.z * ∏ x ∈ R.K ×ˢ univ, (F x).K) * 0
    have m : (p, false) ∈ R.sit := by simpa [sit] using s
    --> ⊢ |∫ (ψ : Site × Bool → ℝ), d {p} ψ ∂m✝| ≤ (R.z * ∏ x ∈ R.K ×ˢ univ, (F x).K) * 0
    have := (R.Z_one F _ m le_rfl).trans (R.Z_one F ∅ m (by simp)).symm
    --> this : R.Z F {p} = R.Z F ∅
    simpa [e _ s, e ∅, show powerset {p} = {∅, {p}} from rfl] using this
  --> l : ¬#U < 2  ⊢ |∫ (ψ : Site × Bool → ℝ), d U ψ ∂m| ≤ (R.z * ∏ x ∈ R.K ×ˢ univ, (F x).K) * ee ^ #U
  refine (norm_integral_le_of_norm_le ((h _ ∅).1.const_mul _) (.of_forall (b U s))).trans ?_
  --> ⊢ ∫ (x : Site × Bool → ℝ), al dd ^ #U * ∏ p ∈ R.S, R.gg (fun x => (F x).up (if x.1 + kv x.2 ∈ U then 1.215 else 0)) (decide (p ∈ ∅)) p x ∂m ≤ …
  have := al_nn dd
  --> this : 0 ≤ al dd
  grw [integral_const_mul, ← (h _ _).2, R.Z_up F U _ fun _ => rfl, ee, mul_pow]; /-> ⊢ al dd ^ #U * (R.z * ((∏ x ∈ R.K ×ˢ univ, (F x).K) * Real.exp 6.905 ^ #U)) ≤ (R.z * ∏ x ∈ R.K ×ˢ univ, (F x).K) * (al dd ^ #U * Real.exp 6.905 ^ #U) -/ linarith
alias_q Z_cmp_q

lemma Z_le_q (s : T ⊆ R.S) (u c : Site × Kn → ℝ) :
    R.Z (fun x => (F x).up (u x) (c x)) T ≤ R.z * (∏ x ∈ R.K ×ˢ univ, ((F x).up (u x) (c x)).K) * (1 + E2 #T) := by
  have := R.Z_up (fun x => (F x).up (u x) (c x)) ∅ (fun _ => 0) (by simp)
  --> this : R.Z (fun x => ((F x).up (u x) (c x)).up 0) ∅ ≤ R.z * ((∏ x ∈ R.K ×ˢ univ, ((F x).up (u x) (c x)).K) * Real.exp 6.905 ^ #∅)
  simp only [show ∀ (F : Fac) u c, (F.up u c).up 0 = F.up u c by simp [Fac.up, Fac.gau], card_empty] at this
  --> this : R.Z (fun x => (F x).up (u x) (c x)) ∅ ≤ R.z * (… * Real.exp 6.905 ^ 0)
  linarith [le_of_abs_le (R.Z_cmp (fun x => (F x).up (u x) (c x)) T s)]
alias_q Z_le_q

lemma Z_cor_q (z : 0 ∈ T) {χ : Cfg → ℝ} (c : Lc (· ∈ R.S) χ) (l : ∀ φ, ‖χ φ‖ ≤ 1) :
    ∫ φ, χ (φ ⟨·, false⟩) * R.Pw F φ ∂pp (gs T) R.sit (0, false) = JJ (· ∈ T) (R.S.erase 0) (fun φ => χ φ * ∏ c ∈ R.K, WW (F ⟨c, ·⟩) (cor φ c)) 0 := by
  have a := (c.comp (·, false) fun _ => by simp [sit]).mul (R.lc_Pw F)
  --> a : Lc (fun x => x ∈ R.sit) fun φ => (χ fun x => φ (x, false)) * R.Pw F φ
  have r := a.pin (G := gs T) ⟨R.sit0, by simpa [gs]⟩
  --> r : IdentDistrib (fun φ => (χ fun x => φ (x, false)) * R.Pw F φ) (fun φ => (χ fun x => φ (x, false)) * R.Pw F φ) (pp (gs T) R.sit (0, false)) (pn (gs T) (R.sit.erase (0, false)) 0)
  have m := c.1
  --> m : Measurable χ
  refine r.integral_eq.trans ((Part.JJ (T := R.K ×ˢ {true}) (R := R.S.erase 0 ×ˢ {false}) (by simp [Part, sit]) a.1
    (r.integrable_snd ((R.int_Pw F T).bdd_mul (Measurable.aestronglyMeasurable (by fun_prop)) (.of_forall fun _ => l _)))).2.trans ?_)
  --> ⊢ JJ (gs T) (R.S.erase 0 ×ˢ {false}) (JJ (gs T) (R.K ×ˢ {true}) fun φ => …) 0 = …
  refine (i_congr fun φ => ?_).trans (mp_int (Chart.mp (e := (·, false)) (r := Prod.fst) (by simp +contextual [Chart, gs, -product_singleton]) 0) (Measurable.aestronglyMeasurable (by fun_prop)))
  --> φ : Site × Bool → ℝ
  --> ⊢ JJ (gs T) (R.K ×ˢ {true}) (fun φ => …) φ = (χ fun k => φ (k, false)) * ∏ c ∈ R.K, WW (fun x => F (c, x)) (cor (fun k => φ (k, false)) c)
  rw [congrFun (c.comp (·, false) (by simp)).pullJ, JJ_prod (fun c φ y => ∏ k, (F (c.1, k)).w (dd * (y - φ (c.1 + kv k, false)))) (by fun_prop) fun ψ e => ?_]
  --> ⊢ (χ fun x => φ (x, false)) * ∏ i ∈ R.K ×ˢ {true}, ∫ (x : ℝ), ∏ k, (F (i.1, k)).w (dd * (x - φ (i.1 + kv k, false))) ∂mu (gs T i) = …
  · simp [gs, WW, cor, mu]
  --> ψ : Site × Bool → ℝ;  e : ∀ i ∉ R.K ×ˢ {true}, ψ i = φ i
  --> ⊢ R.Pw F ψ = ∏ i ∈ R.K ×ˢ {true}, ∏ k, (F (i.1, k)).w (dd * (ψ i - φ (i.1 + kv k, false)))
  · simp [Pw, prod_product, e]
alias_q Z_cor_q
end Rc

noncomputable def one : Kn → Fac := fun _ => .mon 0
lemma WW_pos_q (v) : 0 < WW one v := by
  have := (Dcy.prod univ_nonempty fun k => (one k).dw dd_pos.ne' (v k)).int false
  --> this : Integrable (fun x => ∏ i, (one i).w (dd * (x - v i))) (mu false)
  simp [WW, one, Fac.mon, Fac.w, env, ← Real.exp_sum, mu] at this ⊢; /-> this : Integrable (fun x => Real.exp (-∑ x_1, V (dd * (x - v x_1)))) ℙ  ⊢ 0 < ∫ (s : ℝ), Real.exp (-∑ x, V (dd * (s - v x))) -/ exact integral_exp_pos this
alias_q WW_pos_q
lemma WW_add_q (F) (v : Kn → ℝ) (t) : WW F (v · + t) = WW F v := (integral_add_right_eq_self _ t).symm.trans (by simp [WW])
alias_q WW_add_q
noncomputable def dia (v : Kn → ℝ) : ℝ := ∑ k, ∑ l, |v k - v l|
lemma WW_dm_q (F c) : Dm (WW F <| cor · c) (dia <| cor · c) := by
  have d := dd_pos
  --> d : 0 < dd
  choose C h using fun k => ((F k).dw (d := dd / 9) (by positivity) 0).2
  --> C : Kn → ℝ;  h : ∀ (k : Kn) (x : ℝ), |(fun x => (F k).w (dd / 9 * (x - 0))) x| ≤ C k * Real.exp (-|x|)
  refine ⟨|∏ k, C k| * ∫ x : ℝ, (-1 * |x|).exp, fun φ => ?_⟩
  --> φ : Site → ℝ
  --> ⊢ |(fun x => WW F (cor x c)) φ| ≤ (|∏ k, C k| * ∫ (x : ℝ), Real.exp (-1 * |x|)) * Real.exp (-(fun x => dia (cor x c)) φ)
  simp only; generalize cor φ c = v
  --> v : Kn → ℝ  ⊢ |WW F v| ≤ (|∏ k, C k| * ∫ (x : ℝ), Real.exp (-1 * |x|)) * Real.exp (-dia v)
  rw [← integral_sub_right_eq_self _ (v default), ← integral_const_mul, ← integral_mul_const]
  --> ⊢ |WW F v| ≤ ∫ (a : ℝ), |∏ k, C k| * Real.exp (-1 * |a - v default|) * Real.exp (-dia v) ∂ℙ
  refine norm_integral_le_of_norm_le (G := ℝ) (((Integrable.comp_sub_right (μ := volume) (int_abs one_pos false) _).const_mul _).mul_const _) (.of_forall fun s => ?_)
  --> s : ℝ
  --> ⊢ ‖∏ k, (F k).w (dd * (s - v k))‖ ≤ |∏ k, C k| * Real.exp (-1 * |s - v default|) * Real.exp (-dia v)
  refine (Finset.norm_prod_le ..).trans ((prod_le_prod (by simp) fun k _ => le_of_eq_of_le (by simp; ring_nf) (h k (9 * (s - v k)))).trans ?_)
  --> ⊢ ∏ i, C i * Real.exp (-|9 * (s - v i)|) ≤ |∏ k, C k| * Real.exp (-1 * |s - v default|) * Real.exp (-dia v)
  rw [prod_mul_distrib, ← Real.exp_sum, mul_assoc, ← Real.exp_add]; gcongr; /-> ⊢ ∏ x, C x ≤ |∏ k, C k| -/ apply le_abs_self
  --> ⊢ ∑ x, -|9 * (s - v x)| ≤ -1 * |s - v default| + -dia v
  grw [show dia v ≤ ∑ k, ∑ l, (|v k - s| + |s - v l|) by unfold dia; gcongr; /-> k : Kn;  a✝¹ : k ∈ univ;  l : Kn;  a✝ : l ∈ univ  ⊢ |v k - v l| ≤ |v k - s| + |s - v l| -/ apply abs_sub_le]
  --> ⊢ ∑ x, -|9 * (s - v x)| ≤ -1 * |s - v default| + -∑ k, ∑ l, (|v k - s| + |s - v l|)
  simp [sum_add_distrib, ← mul_sum, abs_sub_comm _ s]; /-> ⊢ |s - v default| + -(9 * ∑ i, |s - v i|) + 4 * ∑ i, |s - v i| ≤ -(4 * ∑ x, |s - v x|) -/ linarith [le_sum (f := (|s - v ·|)) (mem_univ default)]
alias_q WW_dm_q
noncomputable def Big (v : Kn → ℝ) : Prop := ∃ k l, HH + 1 ≤ v k - v l
open Classical in
noncomputable def cut (b : Bool) (v : Kn → ℝ) : ℝ := if b ∧ Big v then 0 else 1
lemma cut_mem_q (b v) : cut b v ∈ Set.Icc 0 1 := by unfold cut; /-> ⊢ (if b = true ∧ Big v then 0 else 1) ∈ Set.Icc 0 1 -/ split_ifs <;> simp
alias_q cut_mem_q
lemma meas_cut_q (b) : Measurable (cut b) := .ite (measurableSet_setOf.2 (by unfold Big; fun_prop)) (by fun_prop) (by fun_prop)
alias_q meas_cut_q
attribute [fun_prop] meas_cut
noncomputable def Wt (C K : Finset Site) (φ : Cfg) : ℝ := ∏ c ∈ K, cut (c ∈ C) (cor φ c) * WW one (cor φ c)
noncomputable def rat (F : Kn → Fac) (c : Site) (φ : Cfg) : ℝ := WW F (cor φ c) / WW one (cor φ c)
variable {A : Site → Prop} {c : Site} {C K T G : Finset Site} {ρ : Cfg → ℝ} {O : Ω → ℝ} {M : ℝ}
lemma lc_WW_q (F) (h : ∀ k, A (c + kv k)) : Lc A (WW F <| cor · c) :=
  ⟨by fun_prop, fun _ _ n e => (congrArg _ (funext (e _ <| h ·))).trans (WW_add ..)⟩
alias_q lc_WW_q
lemma lc_cut_q (b) (h : ∀ k, A (c + kv k)) : Lc A (cut b <| cor · c) := ⟨by fun_prop, fun _ _ n e => by simp [cut, Big, cor, e _ (h _)]⟩
alias_q lc_cut_q
lemma lc_Wt_q (C) (h : ∀ c ∈ K, ∀ k, A (c + kv k)) : Lc A (Wt C K) := .prod fun c m => (lc_cut _ (h c m)).mul (lc_WW _ (h c m))
alias_q lc_Wt_q
/-- `ρ` is the conditional expectation of `O` given the corners. -/
inductive CE (K : Finset Site) : (Cfg → ℝ) → (Ω → ℝ) → ℝ → Prop
  | of (T : Finset Site) (F : Site → Kn → Fac) : T ⊆ K → (∀ c k, (F c k).t ≤ 1) →
    CE K (fun φ => ∏ c ∈ T, rat (F c) c φ) (fun y => ∏ c ∈ T, ∏ k, (F c k).f (ζ (c, k) y)) (∏ c ∈ T, ∏ k, (F c k).K)
  | sum (s : Finset ℕ) (a : ℕ → ℝ) {ρ : ℕ → Cfg → ℝ} {O : ℕ → Ω → ℝ} {M : ℕ → ℝ} : (∀ i ∈ s, CE K (ρ i) (O i) (M i)) →
    CE K (fun φ => ∑ i ∈ s, a i * ρ i φ) (fun y => ∑ i ∈ s, a i * O i y) (∑ i ∈ s, |a i| * M i)
lemma CE.one_q : CE K (fun _ => 1) (fun _ => 1) 1 := .of ∅ (fun _ => El.one) (by simp) (by simp [El.one, Fac.mon])
alias_q CE.one_q
lemma CE.mono_q (h : CE T ρ O M) (s : T ⊆ K) : CE K ρ O M := h.rec (fun T F t => .of T F (t.trans s)) fun s a _ _ _ _ => .sum s a
alias_q CE.mono_q
lemma CE.lc_q (h : CE K ρ O M) (a : ∀ c ∈ K, ∀ k, A (c + kv k)) : Lc A ρ := by
  induction h with
  --> T : Finset Site;  F : Site → Kn → Fac;  s : T ⊆ K;  a✝ : ∀ (c : Site) (k : Kn), (F c k).t ≤ 1
  --> ⊢ Lc A fun φ => ∏ c ∈ T, rat (F c) c φ
  | of T F s => exact .prod fun c m => (lc_WW _ (a c (s m))).div (lc_WW _ (a c (s m)))
  --> s : Finset ℕ;  a : ℕ → ℝ;  ρ✝ : ℕ → Cfg → ℝ;  O✝ : ℕ → Ω → ℝ;  M✝ : ℕ → ℝ
  --> a✝ : ∀ i ∈ s, CE K (ρ✝ i) (O✝ i) (M✝ i);  h : ∀ i ∈ s, Lc A (ρ✝ i)
  --> ⊢ Lc A fun φ => ∑ i ∈ s, a i * ρ✝ i φ
  | sum s a _ h => exact ⟨s.measurable_sum (h · · |>.1.const_mul _), fun _ _ n k => sum_congr rfl fun y m => congrArg _ ((h y m).2 _ _ n k)⟩
alias_q CE.lc_q
lemma Wt_rat_q (s : T ⊆ K) (F : Site → Kn → Fac) (φ) :
    Wt C K φ * ∏ c ∈ T, rat (F c) c φ = (∏ c ∈ K, cut (c ∈ C) (cor φ c)) * ∏ c ∈ K, WW (if c ∈ T then F c else one) (cor φ c) := by
  nth_rw 1 [← inter_eq_right.2 s]; simp only [Wt, ← prod_ite_mem, ← prod_mul_distrib, rat]; congr! 1 with c
  --> c : Site;  a✝ : c ∈ K
  --> ⊢ (cut (decide (c ∈ C)) (cor φ c) * WW one (cor φ c) * if c ∈ T then WW (F c) (cor φ c) / WW one (cor φ c) else 1) = cut (decide (c ∈ C)) (cor φ c) * …
  have := WW_pos (cor φ c); /-> this : 0 < WW one (cor φ c) -/ split_ifs <;> field_simp
alias_q Wt_rat_q
lemma cuts_le_q (C K : Finset Site) (φ) : ‖∏ c ∈ K, cut (c ∈ C) (cor φ c)‖ ≤ 1 :=
  (Finset.norm_prod_le ..).trans (prod_le_one (by simp) fun _ _ => by unfold cut; /-> ⊢ ‖if decide (x✝¹ ∈ C) = true ∧ Big (cor φ x✝¹) then 0 else 1‖ ≤ 1 -/ split_ifs <;> simp)
alias_q cuts_le_q
lemma CE.int (h : CE K ρ O M) (C G) {S} (φ) (R : Rc) (r : ∀ p ∈ S, p ≠ 0 ∧ p - kv (min R.a' 1 ≤ p.1, min R.b' 1 ≤ p.2) ∈ K) :
    Integrable (fun φ => Wt C K φ * ρ φ) (pn G S φ) := by
  induction h with
  --> s : Finset ℕ;  a : ℕ → ℝ;  ρ✝ : ℕ → Cfg → ℝ;  O✝ : ℕ → Ω → ℝ;  M✝ : ℕ → ℝ
  --> a✝ : ∀ i ∈ s, CE K (ρ✝ i) (O✝ i) (M✝ i)
  --> h : ∀ i ∈ s, Integrable (fun φ => Wt C K φ * ρ✝ i φ) (pn G S φ)
  --> ⊢ Integrable (fun φ => Wt C K φ * (fun φ => ∑ i ∈ s, a i * ρ✝ i φ) φ) (pn G S φ)
  | sum s a _ h => simp only [mul_sum, mul_left_comm _ (a _)]; /-> ⊢ Integrable (fun φ => ∑ x ∈ s, a x * (Wt C K φ * ρ✝ x φ)) (pn G S φ) -/ exact integrable_finset_sum _ (h · · |>.const_mul _)
  | of T F s =>
    --> T : Finset Site;  F : Site → Kn → Fac;  s : T ⊆ K;  a✝ : ∀ (c : Site) (k : Kn), (F c k).t ≤ 1
    --> ⊢ Integrable (fun φ => Wt C K φ * (fun φ => ∏ c ∈ T, rat (F c) c φ) φ) (pn G S φ)
    simp only [Wt_rat s]
    --> ⊢ Integrable (fun φ => (∏ c ∈ K, cut (decide (c ∈ C)) (cor φ c)) * ∏ c ∈ K, WW (if c ∈ T then F c else El.one) (cor φ c)) (pn G S φ)
    refine .bdd_mul ((Dm.prod (fun c => WW_dm _ c) K).int (by fun_prop) (fun _ => by unfold dia; positivity) le_rfl nm fun p m => .inr ?_)
      (Measurable.aestronglyMeasurable (by fun_prop)) (.of_forall (cuts_le C K))
    --> p : Site;  m : p ∈ S  ⊢ ∃ q, nm q < nm p ∧ ∀ (ψ : Site → ℝ), |ψ p - ψ q| ≤ ∑ k ∈ K, dia (cor ψ k)
    obtain ⟨k, a, l, b⟩ : ∃ k, p - kv k ∈ K ∧ ∃ l, nm (p - kv k + kv l) < nm p := ⟨_, (r p m).2, (p.1 + min R.a' 1 ≤ 0, p.2 + min R.b' 1 ≤ 0), by
      --> ⊢ nm (p - kv (decide (min R.a' 1 ≤ p.1), decide (min R.b' 1 ≤ p.2)) + kv (decide (p.1 + min R.a' 1 ≤ 0), decide (p.2 + min R.b' 1 ≤ 0))) < nm p
      have := R.ok; have := (r p m).1; simp [kv, nm, Prod.ext_iff] at this ⊢; /-> this✝ : R.a ≤ 0 ∧ 0 ≤ R.a' ∧ R.b ≤ 0 ∧ 0 ≤ R.b' ∧ R.a < R.a' ∧ R.b < R.b';  this : p.1 = 0 → ¬p.2 = 0  ⊢ ((p.1 - if R.a' ≤ p.1 ∨ 1 ≤ p.1 then 1 else 0) + if p.1 + min R.a' 1 ≤ 0 then 1 else 0).natAbs + ((p.2 - if R.b' ≤ p.2 ∨ 1 ≤ p.2 then 1 else 0) + if p.2 + min R.b' 1 ≤ 0 then 1 else 0).natAbs < p.1.natAbs + p.2.natAbs -/ omega⟩
    exact ⟨_, b, fun _ => by grw [← le_sum a fun _ => by unfold dia; positivity, dia, ← le_sum (mem_univ k), ← le_sum (mem_univ l)]; /-> ⊢ |x✝ p - x✝ (p - kv k + kv l)| ≤ |cor x✝ (p - kv k) k - cor x✝ (p - kv k) l| -/ simp [cor]⟩
noncomputable def uu : ℝ := ((dd * (HH + 1) / 2) ^ 2 - 4.43) / 2
noncomputable def E3 (n : ℕ) : ℝ := E2 n + 4 * n * (-uu ^ 2).exp * (1 + E2 n)
lemma E2_nn_q (n) : 0 ≤ E2 n := by have := ee0; unfold E2; /-> this : 0 ≤ ee  ⊢ 0 ≤ ∑ k ∈ range (n + 1), ↑(n.choose k) * if k < 2 then 0 else ee ^ k -/ positivity
alias_q E2_nn_q
lemma E2_mono_q {m n} (h : m ≤ n) : E2 m ≤ E2 n := by have := ee0; unfold E2; refine sum_le_inj (fun k => k) (Set.injOn_id _) (by simp; omega) (fun k _ => ?_) (fun _ => by positivity); /-> this : 0 ≤ ee;  k : ℕ;  x✝ : k ∈ range (m + 1)  ⊢ (↑(m.choose k) * if k < 2 then 0 else ee ^ k) ≤ ↑(n.choose k) * if k < 2 then 0 else ee ^ k -/ grw [Nat.choose_le_choose k h]
alias_q E2_mono_q
attribute [gcongr] E2_mono

lemma Rc.Z_cut_q (R : Rc) (F : Site × Kn → Fac) (t : ∀ x, (F x).t ≤ 1) (s : G ⊆ R.S) :
    |∫ φ, (∏ c ∈ R.K, cut (c ∈ C) (cor (φ ⟨·, false⟩) c)) * R.Pw F φ ∂pp (gs G) R.sit (0, false) - R.Z F G| ≤
    4 * #C * (R.z * ((∏ x ∈ R.K ×ˢ univ, (F x).K) * (-uu ^ 2).exp) * (1 + E2 #G)) := by
  have u : |uu| = uu := by norm_num [uu, dd_def, HH_def]
  let H y x := (F x).up (if x = y then uu else 0) (if x = y then -uu * (2 * uu + 4.43) else 0)
  have i (y) (_ : y ∈ (R.K ∩ C) ×ˢ univ) := R.int_Pw (H y) G
  --> i : ∀ y ∈ (R.K ∩ C) ×ˢ univ, Integrable (R.Pw (H y)) (pp (gs G) R.sit (0, false))
  have j : (R.K ∩ C) ×ˢ univ ⊆ R.K ×ˢ (univ : Finset Kn) := by gcongr; /-> ⊢ R.K ∩ C ⊆ R.K -/ simp
  rw [Rc.Z, ← integral_sub ((R.int_Pw F G).bdd_mul (Measurable.aestronglyMeasurable (by fun_prop)) (.of_forall fun _ => cuts_le ..)) (R.int_Pw F G)]
  --> ⊢ |∫ (a : Site × Bool → ℝ), (∏ c ∈ R.K, cut (decide (c ∈ C)) (cor (fun x => a (x, false)) c)) * R.Pw F a - R.Pw F a ∂pp (gs G) R.sit (0, false)| ≤ …
  refine (norm_integral_le_of_norm_le (G := ℝ) (integrable_finset_sum _ i) (.of_forall fun φ => ?_)).trans ?_
  --> φ : Site × Bool → ℝ
  --> ⊢ ‖(∏ c ∈ R.K, cut (decide (c ∈ C)) (cor (fun x => φ (x, false)) c)) * R.Pw F φ - R.Pw F φ‖ ≤ ∑ i ∈ (R.K ∩ C) ×ˢ univ, R.Pw (H i) φ
  · have n (y) : 0 ≤ R.Pw (H y) φ := prod_nonneg fun _ _ => Fac.up_w .. ▸ mul_nonneg (by positivity) (Fac.b0 ..)
    by_cases! h : ∀ c ∈ R.K, c ∈ C → ¬Big (cor (φ ⟨·, false⟩) c)
    --> h : ∀ c ∈ R.K, c ∈ C → ¬Big (cor (fun x => φ (x, false)) c)
    · rw [prod_eq_one fun c m => by exact if_neg (by simpa using h c m)]; /-> ⊢ ‖1 * R.Pw F φ - R.Pw F φ‖ ≤ ∑ i ∈ (R.K ∩ C) ×ˢ univ, R.Pw (H i) φ -/ simpa using sum_nonneg' n
    --> h : ∃ c ∈ R.K, c ∈ C ∧ Big (cor (fun x => φ (x, false)) c)
    obtain ⟨c, a, b, h⟩ := h
    --> c : Site;  a : c ∈ R.K;  b : c ∈ C;  h : Big (cor (fun x => φ (x, false)) c)
    rw [prod_eq_zero a (by exact if_pos (by simp [b, h])), zero_mul, zero_sub, norm_neg]
    --> ⊢ ‖R.Pw F φ‖ ≤ ∑ i ∈ (R.K ∩ C) ×ˢ univ, R.Pw (H i) φ
    obtain ⟨k, h⟩ : ∃ k, dd * (HH + 1) / 2 ≤ |dd * (φ (c, true) - φ (c + kv k, false))| := by
      obtain ⟨k, l, h⟩ := h; by_contra! n; unfold cor at h; /-> k l : Kn;  h : ↑HH + 1 ≤ (fun x => φ (x, false)) (c + kv k) - (fun x => φ (x, false)) (c + kv l);  n : ∀ (k : Kn), |dd * (φ (c, true) - φ (c + kv k, false))| < dd * (↑HH + 1) / 2  ⊢ False -/ nlinarith [abs_lt.1 (n k), abs_lt.1 (n l), dd_pos]
    have m := mk_mem_product (mem_inter_of_mem a b) (mem_univ k)
    --> m : (c, k) ∈ (R.K ∩ C) ×ˢ univ
    grw [← le_sum m n, Rc.Pw, Rc.Pw, norm_prod]; gcongr with x
    --> x : Site × Kn;  a✝ : x ∈ R.K ×ˢ univ
    --> ⊢ ‖(F x).w (dd * (φ (x.1, true) - φ (x.1 + kv x.2, false)))‖ ≤ (H (c, k) x).w (dd * (φ (x.1, true) - φ (x.1 + kv x.2, false)))
    refine (Fac.w_le ..).trans (Fac.up_w .. ▸ le_mul_of_one_le_left (Fac.b0 ..) (Real.one_le_exp ?_))
    --> ⊢ 0 ≤ (if x = (c, k) then -uu * (2 * uu + 4.43) else 0) + |if x = (c, k) then uu else 0| * … ^ 2
    have := dd_pos
    --> this : 0 < dd
    split_ifs with e; swap; /-> e : ¬x = (c, k)  ⊢ 0 ≤ 0 + |0| * (dd * (φ (x.1, true) - φ (x.1 + kv x.2, false))) ^ 2 -/ simp
    --> e : x = (c, k)
    --> ⊢ 0 ≤ -uu * (2 * uu + 4.43) + |uu| * (dd * (φ (x.1, true) - φ (x.1 + kv x.2, false))) ^ 2
    grw [e, ← sq_abs, ← h, u, uu]; /-> ⊢ 0 ≤ -(((dd * (↑HH + 1) / 2) ^ 2 - 4.43) / 2) * (2 * (((dd * (↑HH + 1) / 2) ^ 2 - 4.43) / 2) + 4.43) + ((dd * (↑HH + 1) / 2) ^ 2 - 4.43) / 2 * (dd * (↑HH + 1) / 2) ^ 2 -/ linarith
  --> ⊢ ∫ (x : Site × Bool → ℝ), ∑ i ∈ (R.K ∩ C) ×ˢ univ, R.Pw (H i) x ∂pp (gs G) R.sit (0, false) ≤ …
  have := R.z_pos; have := E2_nn #G; have := prod_nonneg (s := R.K ×ˢ univ) fun x _ => (F x).K0
  --> this✝¹ : 0 < R.z;  this✝ : 0 ≤ E2 #G;  this : 0 ≤ ∏ i ∈ R.K ×ˢ univ, (F i).K
  grw [integral_finset_sum _ i, ← card_le_card (inter_subset_right (s₁ := R.K) (s₂ := C))]
  --> ⊢ ∑ i ∈ (R.K ∩ C) ×ˢ univ, ∫ (a : Site × Bool → ℝ), R.Pw (H i) a ∂pp (gs G) R.sit (0, false) ≤ 4 * ↑(#(R.K ∩ C)) * …
  refine (sum_le_card_nsmul _ _ _ fun y m => (R.Z_le F G s ..).trans ?_).trans_eq ((nsmul_eq_mul ..).trans (congrArg (· * _) (by simp [mul_comm])))
  --> y : Site × Kn;  m : y ∈ (R.K ∩ C) ×ˢ univ
  --> ⊢ (R.z * ∏ x ∈ R.K ×ˢ univ, ((F x).up (if x = y then uu else 0) (if x = y then -uu * (2 * uu + 4.43) else 0)).K) * (1 + E2 #G) ≤ … * (1 + E2 #G)
  gcongr; rw [← prod_ite_eq_of_mem' _ y (fun _ => Real.exp _) (j m), ← prod_mul_distrib]
  --> ⊢ … ≤ ∏ x ∈ R.K ×ˢ univ, (F x).K * if x = y then Real.exp (-uu ^ 2) else 1
  refine prod_le_prod (fun _ _ => Fac.K0 _) fun x _ => ?_
  --> x : Site × Kn;  x✝ : x ∈ R.K ×ˢ univ
  --> ⊢ ((F x).up (if x = y then uu else 0) (if x = y then -uu * (2 * uu + 4.43) else 0)).K ≤ (F x).K * if x = y then Real.exp (-uu ^ 2) else 1
  have := (F x).c0
  --> this : 0 ≤ (F x).c
  split_ifs <;> simp [Fac.K, Fac.up, Fac.gau, mul_assoc, ← Real.exp_add, u]
  --> h✝ : x = y
  --> ⊢ (F x).c * Real.exp (-(uu * (2 * uu + 4.43)) + (2.43 * ((F x).t + uu) + ((F x).t + uu) ^ 2)) ≤ (F x).c * Real.exp (2.43 * (F x).t + (F x).t ^ 2 + -uu ^ 2)
  gcongr 2; /-> ⊢ -(uu * (2 * uu + 4.43)) + … ≤ 2.43 * (F x).t + (F x).t ^ 2 + -uu ^ 2 -/ nlinarith [t x, abs_nonneg uu]
alias_q Rc.Z_cut_q

lemma CE.cmp_q {R : Rc} (h : CE R.K ρ O M) (z : 0 ∈ G) (s : G ⊆ R.S) {n} (a : #G ≤ n) (b : #C ≤ n) :
    Mom R.D.ν O ∧ |JJ (· ∈ G) (R.S.erase 0) (fun φ => Wt C R.K φ * ρ φ) 0 - R.z * ∫ y, O y ∂ R.D.ν| ≤ M * (R.z * E3 n) := by
  induction h with
  | sum s a k h =>
    --> s : Finset ℕ;  a : ℕ → ℝ;  ρ✝ : ℕ → Cfg → ℝ;  O✝ : ℕ → Ω → ℝ;  M✝ : ℕ → ℝ
    --> k : ∀ i ∈ s, CE R.K (ρ✝ i) (O✝ i) (M✝ i)
    --> h : ∀ i ∈ s, Mom R.D.ν (O✝ i) ∧ |JJ (fun x => decide (x ∈ G)) (R.S.erase 0) (fun φ => Wt C R.K φ * ρ✝ i φ) 0 - R.z * ∫ (y : Ω), O✝ i y ∂ R.D.ν| ≤ M✝ i * (R.z * E3 n)
    --> ⊢ (Mom R.D.ν fun y => ∑ i ∈ s, a i * O✝ i y) ∧ |JJ (fun x => decide (x ∈ G)) (R.S.erase 0) (fun φ => Wt C R.K φ * (fun φ => ∑ i ∈ s, a i * ρ✝ i φ) φ) 0 - R.z * ∫ (y : Ω), (fun y => ∑ i ∈ s, a i * O✝ i y) y ∂ R.D.ν| ≤ (∑ i ∈ s, |a i| * M✝ i) * (R.z * E3 n)
    refine ⟨fun p n => memLp_finset_sum _ fun i m => ((h i m).1 p n).const_mul _, ?_⟩
    --> ⊢ |JJ (fun x => decide (x ∈ G)) (R.S.erase 0) (fun φ => Wt C R.K φ * (fun φ => ∑ i ∈ s, a i * ρ✝ i φ) φ) 0 - R.z * ∫ (y : Ω), (fun y => ∑ i ∈ s, a i * O✝ i y) y ∂ R.D.ν| ≤ (∑ i ∈ s, |a i| * M✝ i) * (R.z * E3 n)
    simp only [mul_sum, mul_left_comm _ (a _)]
    --> ⊢ |JJ (fun x => decide (x ∈ G)) (R.S.erase 0) (fun φ => ∑ x ∈ s, a x * (Wt C R.K φ * ρ✝ x φ)) 0 - R.z * ∫ (y : Ω), ∑ i ∈ s, a i * O✝ i y ∂ R.D.ν| ≤ …
    rw [JJ, integral_finset_sum _ (h · · |>.1.int.const_mul _), integral_finset_sum _ fun i m => ((k i m).int _ _ _ R fun p => by
      --> i : ℕ;  m : i ∈ s;  p : Site
      --> ⊢ p ∈ R.S.erase 0 → p ≠ 0 ∧ p - kv (decide (min R.a' 1 ≤ p.1), decide (min R.b' 1 ≤ p.2)) ∈ R.K
      have := R.ok; simp [kv, Prod.ext_iff]; omegas).const_mul _]
    --> ⊢ |∑ i ∈ s, ∫ (a_1 : Cfg), a i * (Wt C R.K a_1 * ρ✝ i a_1) ∂pn (fun x => decide (x ∈ G)) (R.S.erase 0) 0 - R.z * ∑ i ∈ s, ∫ (a_1 : Ω), a i * O✝ i a_1 ∂ R.D.ν| ≤ …
    grw [mul_sum, ← sum_sub_distrib, abs_sum_le_sum_abs, sum_mul]; gcongr with i m
    --> i : ℕ;  m : i ∈ s  ⊢ |… - R.z * ∫ (a_1 : Ω), a i * O✝ i a_1 ∂ R.D.ν| ≤ |a i| * M✝ i * (R.z * E3 n)
    grw [mul_assoc, ← (h i m).2, ← abs_mul, JJ]; ilin; ring_nf; /-> ⊢ |a i * ∫ (a : Cfg), Wt C R.K a * ρ✝ i a ∂… - a i * R.z * ∫ (a : Ω), O✝ i a ∂ R.D.ν| ≤ |a i * ∫ (a : Cfg), Wt C R.K a * ρ✝ i a ∂pn (fun x => decide (x ∈ G)) (R.S.erase 0) 0 - a i * R.z * ∫ (a : Ω), O✝ i a ∂ R.D.ν| -/ rfl
  | of T F u t =>
    --> T : Finset Site;  F : Site → Kn → Fac;  u : T ⊆ R.K;  t : ∀ (c : Site) (k : Kn), (F c k).t ≤ 1
    --> ⊢ (Mom R.D.ν fun y => ∏ c ∈ T, ∏ k, (F c k).f (ζ (c, k) y)) ∧ |JJ (fun x => decide (x ∈ G)) (R.S.erase 0) (fun φ => Wt C R.K φ * (fun φ => ∏ c ∈ T, rat (F c) c φ) φ) 0 - R.z * ∫ (y : Ω), (fun y => ∏ c ∈ T, ∏ k, (F c k).f (ζ (c, k) y)) y ∂ R.D.ν| ≤ (∏ c ∈ T, ∏ k, (F c k).K) * (R.z * E3 n)
    let H (x : Site × Kn) := (if x.1 ∈ T then F x.1 else El.one) x.2
    have e (g : Site × Kn → Fac → ℝ) (h : ∀ x, g x (.mon 0) = 1) : ∏ c ∈ T, ∏ k, g (c, k) (F c k) = ∏ x ∈ R.K ×ˢ univ, g x (H x) := by
      rw [prod_product]; /-> ⊢ ∏ c ∈ T, ∏ k, g (c, k) (F c k) = ∏ x ∈ R.K, ∏ y, g (x, y) (H (x, y)) -/ apply prod_subset_one_on_sdiff u <;> intro <;> simp +contextual [H, El.one, h]
    refine ⟨?_, ?_⟩
    --> ⊢ Mom R.D.ν fun y => ∏ c ∈ T, ∏ k, (F c k).f (ζ (c, k) y)
    · have m {ι : Type} {f : ι → Ω → ℝ} (s : Finset ι) (h : ∀ i, Mom R.D.ν (f i)) : Mom R.D.ν fun y => ∏ i ∈ s, f i y := by
        induction s using Finset.cons_induction <;> simp only [prod_empty, prod_cons] <;> fun_prop
      simp only [← prod_attach T]
      --> ⊢ Mom R.D.ν fun y => ∏ x ∈ T.attach, ∏ k, (F (↑x) k).f (ζ (↑x, k) y)
      refine m _ fun ⟨c, i⟩ => m _ fun k => ((Mom.const (F c k).c).mul (mom_qq R.D 1 (F c k).t)).le
        (Measurable.aestronglyMeasurable (by unfold ζ; fun_prop)) fun y => ?_
      --> x✝ : ↥T;  c : Site;  i : c ∈ T;  k : Kn;  y : Ω
      --> ⊢ ‖(F (↑⟨c, i⟩) k).f (ζ (↑⟨c, i⟩, k) y)‖ ≤ (F c k).c * Real.exp ((F c k).t * qq R.D 1 y)
      have := (F c k).le (ζ (c, k) y) (by norm_num); simp [Fac.eq] at this
      --> this : |(F c k).f (ζ (c, k) y)| ≤ (F c k).c * Real.exp ((F c k).t * ζ (c, k) y ^ 2)
      refine this.trans ?_; have := (F c k).c0; have := (F c k).t0
      --> this✝ : 0 ≤ (F c k).c;  this : 0 ≤ (F c k).t
      --> ⊢ (F c k).c * Real.exp ((F c k).t * ζ (c, k) y ^ 2) ≤ (F c k).c * Real.exp ((F c k).t * qq R.D 1 y)
      grw [qq, ← le_sum ((R.bnd_mem _).1 (mk_mem_product (u i) (mem_univ k))) (by simp [sq_nonneg]), ζ_sq]; /-> ⊢ (F c k).c * Real.exp ((F c k).t * η (bnd (c, k)) y ^ 2) ≤ (F c k).c * Real.exp ((F c k).t * (1 (bnd (c, k)) * η (bnd (c, k)) y ^ 2)) -/ simp
    --> ⊢ |JJ (fun x => decide (x ∈ G)) (R.S.erase 0) (fun φ => Wt C R.K φ * (fun φ => ∏ c ∈ T, rat (F c) c φ) φ) 0 - R.z * ∫ (y : Ω), (fun y => ∏ c ∈ T, ∏ k, (F c k).f (ζ (c, k) y)) y ∂ R.D.ν| ≤ (∏ c ∈ T, ∏ k, (F c k).K) * (R.z * E3 n)
    simp only [Wt_rat u, e (fun _ => Fac.K) (by simp [Fac.K, Fac.mon]), fun y => e (fun x F => F.f (ζ x y)) (by simp [Fac.mon])]
    --> ⊢ |JJ (fun x => decide (x ∈ G)) (R.S.erase 0) (fun φ => (∏ c ∈ R.K, cut (decide (c ∈ C)) (cor φ c)) * ∏ c ∈ R.K, WW (if c ∈ T then F c else El.one) (cor φ c)) 0 - R.z * ∫ (y : Ω), ∏ x ∈ R.K ×ˢ univ, (H x).f (ζ x y) ∂ R.D.ν| ≤ (∏ x ∈ R.K ×ˢ univ, (H x).K) * (R.z * E3 n)
    have := R.z_pos; have := E2_nn #G; have := E2_nn n; have := prod_nonneg (s := R.K ×ˢ univ) fun x _ => (H x).K0
    --> this✝² : 0 < R.z;  this✝¹ : 0 ≤ E2 #G;  this✝ : 0 ≤ E2 n;  this : 0 ≤ ∏ i ∈ R.K ×ˢ univ, (H i).K
    grw [← R.Z_zero, ← R.Z_cor H G z (.prod fun c m => lc_cut _ (R.cor_mem m)) (cuts_le C R.K), abs_sub_le _ (R.Z H G), R.Z_cmp H G s,
      R.Z_cut H (fun x => by simp only [H]; split_ifs; apply t; simp [El.one, Fac.mon]) s, a, b, E3]; /-> ⊢ 4 * ↑n * (R.z * ((∏ x ∈ R.K ×ˢ univ, (H x).K) * Real.exp (-uu ^ 2)) * (1 + E2 n)) + (R.z * ∏ x ∈ R.K ×ˢ univ, (H x).K) * E2 n ≤ (∏ x ∈ R.K ×ˢ univ, (H x).K) * (R.z * (E2 n + 4 * ↑n * Real.exp (-uu ^ 2) * (1 + E2 n))) -/ linarith
alias_q CE.cmp_q
end
end El

end
end

section

noncomputable section
namespace El
open MeasureTheory ProbabilityTheory Filter Topology Finset
open scoped ENNReal ComplexConjugate
set_option autoImplicit false
section
noncomputable def rr (a a' b b' : ℤ) : Finset Site := Icc a a' ×ˢ Icc b b'
lemma mem_rr_q {a a' b b' p} : p ∈ rr a a' b b' ↔ (a ≤ p.1 ∧ p.1 ≤ a') ∧ b ≤ p.2 ∧ p.2 ≤ b' := by simp only [rr, mem_product, mem_Icc]
alias_q mem_rr_q
attribute [simp] mem_rr
noncomputable def af (f : Kn) (o p : Site) : Site := (o.1 + if f.1 then -p.1 else p.1, o.2 + if f.2 then -p.2 else p.2)
noncomputable def xk (f : Kn) : Kn ≃ Kn := Function.Involutive.toPerm (fun k => (xor f.1 k.1, xor f.2 k.2)) (by intro; /-> ⊢ (fun k => (f.1 ^^ k.1, f.2 ^^ k.2)) ((fun k => (f.1 ^^ k.1, f.2 ^^ k.2)) x✝) = x✝ -/ simp)
noncomputable def col (d : ℕ) (p : Site) : Bool := p.1.natAbs ≤ d
noncomputable def GG (N : ℕ) (p : Site) : Bool := p ∈ bx N
namespace Rc
variable (B : Rc)
noncomputable def i (s : Bool) : ℤ := if s then B.a' else B.a
noncomputable def j (t : Bool) : ℤ := if t then B.b' else B.b
noncomputable def e (s : Bool) (p : Site) : Site × Bool := (p, s && (p.1 < B.a ∨ B.a' < p.1))
noncomputable def DS (S : Finset Site) : Finset (Site × Bool) := {i ∈ S ×ˢ univ | i.2 → i.1.1 < B.a ∨ B.a' < i.1.1}
noncomputable def n : ℕ := (B.a' - B.a).toNat
noncomputable def m : ℕ := (B.b' - B.b).toNat
noncomputable def Bd : Finset Site := B.S \ rr (B.a + 1) (B.a' - 1) (B.b + 1) (B.b' - 1)
end Rc
macro "geo" : tactic => `(tactic| simp [Part, Chart, subset_iff, af, kv, col, GG, mem_bx, Rc.i, Rc.j, Rc.e, Rc.DS, Rc.Bd, Rc.m, Rc.n,
  Prod.ext_iff, -product_singleton, -Nat.cast_natAbs, -Int.natCast_natAbs] <;> omegas)
lemma af_kv_q (f o c k) : af f o (c + kv k) = af f o c - kv f + kv (xk f k) := by revert f k; simp [xk]; geo
alias_q af_kv_q
lemma WW_perm_q (F v) (e : Kn ≃ Kn) : WW (F <| e ·) (v <| e ·) = WW F v := i_congr fun _ => e.prod_comp fun k => (F k).w (dd * (_ - v k))
alias_q WW_perm_q
lemma prod_af_q {M : Type} [CommMonoid M] {K K' : Finset Site} {u v : Site → M} (f o) (h : ∀ c, c ∈ K ↔ af f o c - kv f ∈ K')
    (k : ∀ c ∈ K, u c = v (af f o c - kv f)) : ∏ c ∈ K, u c = ∏ c ∈ K', v c :=
  prod_equiv ⟨_, fun c => af f 0 (c + kv f - o), fun c => by clear h k; revert f; geo, fun c => by clear h k; revert f; geo⟩ h k
alias_q prod_af_q
noncomputable def We (K : Finset Site) (φ : Cfg) : ℝ≥0∞ := ∏ c ∈ K, ‖WW one (cor φ c)‖ₑ
variable {K K' S T X C : Finset Site} {φ ψ : Cfg} {w d N : ℕ} {A : Site → Prop}
lemma lc_We_q (h : ∀ c ∈ K, ∀ k, A (c + kv k)) : Lc A (We K) := .prod fun c m => (lc_WW _ (h c m)).un (‖·‖ₑ)
alias_q lc_We_q
lemma meas_We_q : Measurable (We K) := by unfold We; /-> ⊢ Measurable fun φ => ∏ c ∈ K, ‖WW one (cor φ c)‖ₑ -/ fun_prop
alias_q meas_We_q
attribute [fun_prop] meas_We
lemma We_af_q (f o) (h : ∀ c, c ∈ K ↔ af f o c - kv f ∈ K') (k : ∀ c ∈ K, ∀ k, φ (c + kv k) = ψ (af f o (c + kv k))) : We K φ = We K' ψ :=
  prod_af f o h fun c m => by rw [← WW_perm _ (cor ψ _) (xk f)]; unfold cor; simp only [k c m, af_kv]; /-> ⊢ ‖WW one fun k => ψ (af f o c - kv f + kv ((xk f) k))‖ₑ = ‖WW (fun x => one ((xk f) x)) fun k => ψ (af f o c - kv f + kv ((xk f) k))‖ₑ -/ rfl
alias_q We_af_q
lemma Part.We_q (h : Part S T X) (φ) : We S φ = We T φ * We X φ := h.eq.1 ▸ prod_union h.eq.2
alias_q Part.We_q
lemma We_eq_q : We K φ = ‖Wt ∅ K φ‖ₑ := by simp [We, Wt, cut, enorm_eq_nnnorm]
alias_q We_eq_q
lemma Wt_nn_q : 0 ≤ Wt C K φ := prod_nonneg fun _ _ => mul_nonneg (cut_mem ..).1 (WW_pos _).le
alias_q Wt_nn_q
lemma Wt_le_q : ‖Wt C K φ‖ₑ ≤ We K φ := by
  grw [We_eq, enorm_le_iff_norm_le, Wt, prod_mul_distrib, norm_mul, cuts_le]; /-> ⊢ 1 * ‖∏ x ∈ K, WW one (cor φ x)‖ ≤ ‖Wt ∅ K φ‖ -/ simp [Wt, cut]
alias_q Wt_le_q
noncomputable def e4 : ℝ := (ee + 1) * (1 + 4 * (-uu ^ 2).exp)
lemma e4_ge_q : 1 ≤ e4 := by grw [e4, ← ee0, ← Real.exp_nonneg]; /-> ⊢ 1 ≤ (0 + 1) * (1 + 4 * 0) -/ simp
alias_q e4_ge_q
lemma E3_le_q (n) : 1 + E3 n ≤ 2 * e4 ^ n := by
  have := ee0
  --> this : 0 ≤ ee
  have a : E2 n ≤ (ee + 1) ^ n := by rw [add_pow, E2]; gcongr 1; split_ifs <;> simp [mul_comm]; /-> k : ℕ;  a✝ : k ∈ range (n + 1);  h✝ : k < 2  ⊢ 0 ≤ ee ^ k * ↑(n.choose k) -/ positivity
  grw [e4, mul_pow, ← one_add_mul_le_pow (by linarith [(-uu ^ 2).exp_pos]), ← mul_assoc,
    ← show 1 + E2 n ≤ 2 * (ee + 1) ^ n by linarith [one_le_pow₀ (n := n) (show 1 ≤ ee + 1 by simpa)], E3]; /-> ⊢ 1 + (E2 n + 4 * ↑n * Real.exp (-uu ^ 2) * (1 + E2 n)) ≤ (1 + E2 n) * (1 + ↑n * (4 * Real.exp (-uu ^ 2))) -/ linarith
alias_q E3_le_q
noncomputable def Zs (w d h : ℕ) (u : Cfg → ℝ≥0∞) : Cfg → ℝ≥0∞ :=
  II (col d) (rr (-w) w 1 h) fun φ => We (rr (-w) (w - 1) 0 (h - 1)) φ * u fun p => φ (p + ((0, h) : Site))
noncomputable def Z1 (w d h : ℕ) := II (col d) (rr (-w) w 1 h) (We (rr (-w) (w - 1) 0 (h - 1)))
lemma lc_Z1_q (w d h : ℕ) : Lc (· ∈ rr (-w) w 0 0) (Z1 w d h) := .II (lc_We (by geo))
alias_q lc_Z1_q
lemma Zs_add_q (m h) : Zs w d m (Z1 w d h) = Z1 w d (h + m) := by
  conv_rhs => rw [Z1, Part.II (R := rr (-w) w 1 m) (T := rr (-w) w (m + 1) (m + h)) (by geo) meas_We,
    funext (Part.We (S := rr (-w) (w - 1) 0 (↑(h + m) - 1)) (T := rr (-w) (w - 1) 0 (m - 1)) (X := rr (-w) (w - 1) m (m + h - 1)) (by geo)),
    Lc.pull (lc_We (by geo)) meas_We]
  --> ⊢ Zs w d m (Z1 w d h) = II (col d) (rr (-↑w) (↑w) 1 ↑m) fun φ => We (rr (-↑w) (↑w - 1) 0 (↑m - 1)) φ * II (col d) (rr (-↑w) (↑w) (↑m + 1) (↑m + ↑h)) (We (rr (-↑w) (↑w - 1) (↑m) (↑m + ↑h - 1))) φ
  refine congrArg _ (funext fun φ => congrArg _ ((Chart.II (r := (· - ((0, m) : Site))) ?_ meas_We φ).symm.trans
    (II_congr fun _ _ => We_af (false, false) (0, m) (by geo) fun _ _ _ => congrArg _ (by geo)))); /-> φ : ℤ × ℤ → ℝ  ⊢ Chart (col d) (rr (-↑w) (↑w) (↑m + 1) (↑m + ↑h)) (col d) (rr (-↑w) (↑w) 1 ↑h) (fun x => x + (0, ↑m)) fun x => x - (0, ↑m) -/ geo
alias_q Zs_add_q
lemma Z1_int_q (w d h : ℕ) (p : 0 < w) (q : 0 < h) :
    II (col d) ((rr (-w) w 0 0).erase 0) (Z1 w d h) 0 ≤ ENNReal.ofReal (zz (2 * w) h * (2 * e4 ^ ((2 * d + 1) * (h + 1)))) := by
  let R : Rc := .mk (-w) w 0 h
  have c := (CE.one.cmp (R := R) (G := {p ∈ R.S | col d p}) (C := ∅) (n := (2 * d + 1) * (h + 1)) (by simp [R, col]) (filter_subset ..)
    ((card_le_card (t := rr (-d) d 0 h) (by unfold R; geo)).trans (by rw [rr, card_product]; gcongr <;> simp; omega)) (by simp)).2
  --> c : |JJ (fun x => decide (x ∈ {p ∈ R.S | col d p = true})) (R.S.erase 0) (fun φ => Wt ∅ R.K φ * 1) 0 - R.z * ∫ (y : Ω), 1 ∂ R.D.ν| ≤ 1 * (R.z * E3 ((2 * d + 1) * (h + 1)))
  have z := R.z_pos
  --> z : 0 < R.z
  grw [Z1, ← Part.II (S := R.S.erase 0) (by unfold R; geo) meas_We, ← pn_lint meas_We, 
    show zz _ _ = R.z from congrArg₂ _ (by simp [R]; omega) (by simp [R]), show rr .. = R.K by ext; simp [R], ← E3_le]
  --> ⊢ ∫⁻ (ψ : Site → ℝ), We R.K ψ ∂pn (col d) (R.S.erase 0) 0 ≤ ENNReal.ofReal (R.z * (1 + E3 ((2 * d + 1) * (h + 1))))
  refine le_trans ?_ (ENNReal.ofReal_le_ofReal ((sub_le_iff_le_add'.1 (le_of_abs_le c)).trans (by simp [mul_add])))
  --> ⊢ … ≤ ENNReal.ofReal (JJ (fun x => decide (x ∈ {p ∈ R.S | col d p = true})) (R.S.erase 0) (fun φ => Wt ∅ R.K φ * 1) 0)
  rw [JJ, ofReal_integral_eq_lintegral_ofReal (CE.one.int _ _ _ R (by unfold R; geo)) (.of_forall (by simp [Wt_nn]))]
  --> ⊢ … ≤ ∫⁻ (x : Cfg), ENNReal.ofReal (Wt ∅ R.K x * 1) ∂pn … (R.S.erase 0) 0
  simp only [We_eq, mul_one, Real.enorm_eq_ofReal Wt_nn]
  --> ⊢ ∫⁻ (ψ : Site → ℝ), ENNReal.ofReal (Wt ∅ R.K ψ) ∂pn (col d) (R.S.erase 0) 0 ≤ ∫⁻ (x : Cfg), ENNReal.ofReal (Wt ∅ R.K x) ∂…
  rw [pn_congr]; /-> ⊢ ∀ i ∈ R.S.erase 0, col d i = decide (i ∈ {p ∈ R.S | col d p = true}) -/ simp +contextual
alias_q Z1_int_q
noncomputable def Sup (w d : ℕ) (L : ℝ) : Prop := ∃ u, Lc (· ∈ rr (-w) w 0 0) u ∧ (∀ φ, u φ ≠ 0 ∧ u φ ≠ ⊤) ∧ ∀ m φ, Zs w d m u φ ≤ ENNReal.ofReal L ^ m * u φ
noncomputable instance (b) : NeZero (mu b) := by cases b; /-> ⊢ NeZero (mu false) -/ exacts [inferInstanceAs (NeZero (volume : Measure ℝ)), ⟨(Measure.map_ne_zero_iff (by fun_prop)).2 (NeZero.ne _)⟩]
lemma II_ne_q {G} {F : Cfg → _} (m : Measurable F) (h : ∀ φ, F φ ≠ 0) (S φ) : II G S F φ ≠ 0 := by
  induction S using Finset.induction generalizing φ with
  --> ⊢ II G ∅ F φ ≠ 0
  | empty => simp [II, h]
  | insert p S n ih =>
    --> p : Site;  n : p ∉ S;  ih : ∀ (φ : Site → ℝ), II G S F φ ≠ 0  ⊢ II G (insert p S) F φ ≠ 0
    rw [II, lmarginal_insert _ m n, Ne, lintegral_eq_zero_iff (by rw [← II]; /-> ⊢ Measurable fun xᵢ => II G S F (Function.update φ p xᵢ) -/ fun_prop)]
    --> ⊢ ¬(fun xᵢ => (∫⋯∫⁻_S, F ∂fun x => mu (G x)) (Function.update φ p xᵢ)) =ᵐ[mu (G p)] 0
    exact fun h => ih _ h.exists.choose_spec
alias_q II_ne_q
lemma sup_of_q {Λ L : ℝ} (p : 0 < w) (t : Tendsto (fun h => zz (2 * w) (h + 1) / zz (2 * w) h) atTop (𝓝 Λ)) (l : |Λ * e4 ^ (2 * d + 1)| < L) : Sup w d L := by
  have L0 := (abs_nonneg _).trans_lt l
  --> L0 : 0 < L
  have z (h) := (lc_Z1 w d h).1
  --> z : ∀ (h : ℕ), Measurable (Z1 w d h)
  refine ⟨fun φ => ∑' h, ENNReal.ofReal L⁻¹ ^ h * Z1 w d h φ, ⟨by fun_prop, fun _ _ n e => by simp only [(lc_Z1 w d _).2 _ _ n e]⟩,
    fun φ => ⟨fun h => by simpa [Z1, II, rr, We] using ENNReal.tsum_eq_zero.1 h 0, ?_⟩, fun m φ => ?_⟩
  swap
  --> m : ℕ;  φ : Cfg
  --> ⊢ Zs w d m (fun φ => ∑' (h : ℕ), ENNReal.ofReal L⁻¹ ^ h * Z1 w d h φ) φ ≤ ENNReal.ofReal L ^ m * (fun φ => ∑' (h : ℕ), ENNReal.ofReal L⁻¹ ^ h * Z1 w d h φ) φ
  · refine le_trans ?_ (mul_le_mul_right (ENNReal.tsum_comp_le_tsum_of_injective (add_left_injective m) _) _)
    --> ⊢ … ≤ ENNReal.ofReal L ^ m * ∑' (x : ℕ), ENNReal.ofReal L⁻¹ ^ (x + m) * Z1 w d (x + m) φ
    simp only [← Zs_add, Zs, II, lmarginal, ← ENNReal.tsum_mul_left, mul_left_comm (We _ _)]
    rw [lintegral_tsum (by intro; fun_prop)]; gcongr with h
    --> h : ℕ  ⊢ (long)
    rw [lintegral_const_mul _ (by fun_prop), ← mul_assoc, pow_add, mul_left_comm, ← mul_pow, ← ENNReal.ofReal_mul L0.le]; simp [L0.ne']
  --> φ : Site → ℝ  ⊢ (fun φ => ∑' (h : ℕ), ENNReal.ofReal L⁻¹ ^ h * Z1 w d h φ) φ ≠ ∞
  obtain ⟨C, c⟩ := Dm.prod (WW_dm one) (rr (-w) (w - 1) 0 0)
  --> C : ℝ
  --> c : ∀ (φ : Site → ℝ), |(fun x => ∏ k ∈ rr (-↑w) (↑w - 1) 0 0, WW one (cor x k)) φ| ≤ C * Real.exp (-(fun x => ∑ k ∈ rr (-↑w) (↑w - 1) 0 0, dia (cor x k)) φ)
  obtain ⟨g, i, hg⟩ : ∃ g, Integrable g (mu true) ∧ ∀ x, g x = |C| * (|φ 0|).exp * (-1 * |x|).exp := ⟨_, (int_abs one_pos _).const_mul _, fun _ => rfl⟩
  have b (h) : Z1 w d (h + 1) φ ≤ (∫⁻ x, ‖g x‖ₑ ∂mu true) * II (col d) ((rr (-w) w 0 0).erase 0) (Z1 w d h) 0 := by
    rw [← Zs_add, Zs, II, lmarginal_erase _ (by fun_prop) (i := (0, 1)) (by geo), ← lintegral_mul_const'' _ i.1.enorm, show col d _ = true by geo]
    --> ⊢ ∫⁻ (xᵢ : ℝ), (∫⋯∫⁻_(rr (-↑w) (↑w) 1 ↑1).erase (0, 1), fun φ => We (rr (-↑w) (↑w - 1) 0 (↑1 - 1)) φ * Z1 w d h fun p => φ (p + (0, ↑1)) ∂fun x => mu (col d x)) (Function.update φ (0, 1) xᵢ) ∂mu true ≤ ∫⁻ (a : ℝ), ‖g a‖ₑ * (∫⋯∫⁻_(rr (-↑w) (↑w) 0 0).erase 0, Z1 w d h ∂fun x => mu (col d x)) 0 ∂mu true
    refine lintegral_mono_ae (emb_int.ae_map_iff.2 (.of_forall fun n => ?_))
    --> n : ℤ  ⊢ … (Function.update φ (0, 1) ↑n) ≤ ‖g ↑n‖ₑ * …
    rw [← II, ← (Lc.II (A := (· = 0)) ((lc_Z1 w d h).mono _ (by geo))).2 (fun p => Function.update φ (0, 1) n (p + (0, 1))) 0 n (by simp),
      ← Chart.II (G := col d) (S := (rr (-w) w 1 1).erase (0, 1)) (r := (· - (0, 1))) (by geo) (z h)]
    --> ⊢ II (col d) ((rr (-↑w) (↑w) 1 ↑1).erase (0, 1)) (fun φ => …) (Function.update φ (0, 1) ↑n) ≤ ‖g ↑n‖ₑ * II (col d) ((rr (-↑w) (↑w) 1 1).erase (0, 1)) (fun ψ => Z1 w d h fun x => ψ (x + (0, 1))) (Function.update φ (0, 1) ↑n)
    refine (lintegral_mono fun y => mul_le_mul_left ?_ _).trans (lintegral_const_mul' _ _ enorm_ne_top).le
    --> y : (i : ↥((rr (-↑w) (↑w) 1 ↑1).erase (0, 1))) → (fun x => ℝ) ↑i
    --> ⊢ We (rr (-↑w) (↑w - 1) 0 (↑1 - 1)) (Function.updateFinset (Function.update φ (0, 1) ↑n) ((rr (-↑w) (↑w) 1 ↑1).erase (0, 1)) y) ≤ ‖g ↑n‖ₑ
    rw [We_eq, enorm_le_iff_norm_le]
    --> ⊢ ‖Wt ∅ (rr (-↑w) (↑w - 1) 0 (↑1 - 1)) …‖ ≤ ‖g ↑n‖
    refine le_trans (by simp [Wt, cut, abs_prod]; rfl) ((c _).trans (le_trans ?_ (le_abs_self _)))
    --> ⊢ C * Real.exp (-(fun x => ∑ k ∈ rr (-↑w) (↑w - 1) 0 0, dia (cor x k)) (Function.updateFinset (Function.update φ (0, 1) ↑n) ((rr (-↑w) (↑w) 1 1).erase (0, 1)) y)) ≤ g ↑n
    rw [hg, mul_assoc, ← Real.exp_add]; gcongr; /-> ⊢ C ≤ |C| -/ apply le_abs_self
    --> ⊢ -… ≤ |φ 0| + -1 * |↑n|
    beta_reduce; grw [← le_sum (i := 0) (by geo) fun _ => by unfold dia; positivity, dia, ← le_sum (mem_univ (false, true)), ← le_sum (mem_univ (false, false)), ← abs_sub_abs_le_abs_sub]
    --> ⊢ -(|cor … 0 (false, true)| - |cor (Function.updateFinset (Function.update φ (0, 1) ↑n) ((rr (-↑w) (↑w) 1 1).erase (0, 1)) y) 0 (false, false)|) ≤ |φ 0| + -1 * |↑n|
    simp [cor, kv, Function.updateFinset, Prod.mk_zero_zero, Prod.ext_iff]
  have e := one_pos.trans_le e4_ge
  --> e : 0 < e4
  have s : Summable fun h => L⁻¹ ^ (h + 1) * (zz (2 * w) h * (2 * e4 ^ ((2 * d + 1) * (h + 1)))) := by
    refine summable_of_ratio_test_tendsto_lt_one ((div_lt_one L0).2 l) ((eventually_gt_atTop 0).mono fun h q => ?_) (((t.mul_const _).abs.div_const L).congr fun h => ?_)
    --> h : ℕ;  q : 0 < h  ⊢ L⁻¹ ^ (h + 1) * (zz (2 * w) h * (2 * e4 ^ ((2 * d + 1) * (h + 1)))) ≠ 0
    · have := Zr_pos (w := 2 * w) (by omega) q; have := dd_pos; unfold zz; /-> this✝ : 0 < Zr (2 * w) h;  this : 0 < dd  ⊢ L⁻¹ ^ (h + 1) * (Zr (2 * w) h / dd ^ (2 * (2 * w) * h + 2 * w + h) * (2 * e4 ^ ((2 * d + 1) * (h + 1)))) ≠ 0 -/ positivity
    --> h : ℕ
    --> ⊢ |zz (2 * w) (h + 1) / zz (2 * w) h * e4 ^ (2 * d + 1)| / L = ‖L⁻¹ ^ (h + 1 + 1) * (zz (2 * w) (h + 1) * (2 * e4 ^ ((2 * d + 1) * (h + 1 + 1))))‖ / ‖…‖
    nth_rw 1 [← abs_of_pos L0, ← norm_div, ← abs_div]; refine congrArg abs ?_; simp only [pow_mul, pow_succ]; /-> ⊢ zz (2 * w) (h + 1) / zz (2 * w) h * ((e4 ^ 0 * e4 * e4) ^ d * e4) / L = L⁻¹ ^ h * L⁻¹ * L⁻¹ * (zz (2 * w) (h + 1) * (2 * (((e4 ^ 0 * e4 * e4) ^ d * e4) ^ h * ((e4 ^ 0 * e4 * e4) ^ d * e4) * ((e4 ^ 0 * e4 * e4) ^ d * e4)))) / (L⁻¹ ^ h * L⁻¹ * (zz (2 * w) h * (2 * (((e4 ^ 0 * e4 * e4) ^ d * e4) ^ h * ((e4 ^ 0 * e4 * e4) ^ d * e4))))) -/ field_simp
  refine ne_top_of_le_ne_top (ENNReal.add_ne_top.2 ⟨ENNReal.sum_ne_top.2 fun h _ => ENNReal.mul_ne_top (by simp) ?_, ne_top_of_le_ne_top
    (ENNReal.mul_ne_top i.2.ne ((summable_nat_add_iff 1).2 s).tsum_ofReal_ne_top) ?_⟩) (ENNReal.summable.sum_add_tsum_nat_add' (k := 2)).ge
  --> h : ℕ;  x✝ : h ∈ range 2  ⊢ Z1 w d h φ ≠ ∞
  · rw [Z1, ← pn_lint meas_We]; /-> ⊢ ∫⁻ (ψ : Site → ℝ), We (rr (-↑w) (↑w - 1) 0 (↑h - 1)) ψ ∂pn (col d) (rr (-↑w) (↑w) 1 ↑h) φ ≠ ∞ -/ simpa [We_eq] using ((CE.one (K := rr (-w) (w - 1) 0 (h - 1))).int ∅ (col d) (S := rr (-w) w 1 h) φ (.mk 0 1 0 1) (by geo)).2.ne
  --> ⊢ ∑' (i : ℕ), ENNReal.ofReal L⁻¹ ^ (i + 2) * Z1 w d (i + 2) φ ≤ (∫⁻ (a : ℝ), ‖g a‖ₑ ∂mu true) * ∑' (i : ℕ), ENNReal.ofReal (L⁻¹ ^ (i + 1 + 1) * (zz (2 * w) (i + 1) * (2 * e4 ^ ((2 * d + 1) * (i + 1 + 1)))))
  rw [← ENNReal.tsum_mul_left]; gcongr 1 with h
  --> h : ℕ
  --> ⊢ ENNReal.ofReal L⁻¹ ^ (h + 2) * Z1 w d (h + 2) φ ≤ (∫⁻ (a : ℝ), ‖g a‖ₑ ∂mu true) * ENNReal.ofReal (L⁻¹ ^ (h + 1 + 1) * (zz (2 * w) (h + 1) * (2 * e4 ^ ((2 * d + 1) * (h + 1 + 1)))))
  grw [b, Z1_int _ _ _ p h.succ_pos, mul_left_comm, ← ENNReal.ofReal_pow (by positivity), ← ENNReal.ofReal_mul (by positivity)]
alias_q sup_of_q

variable (B : Rc)
lemma Rc.dbl_q (G : Site → Bool) {F} (p : Part S T X) (h : Lc (fun p => p ∈ X ∨ B.a ≤ p.1 ∧ p.1 ≤ B.a') F)
    (o : ∀ p ∈ S, p ∈ X ↔ p.1 < B.a ∨ B.a' < p.1) :
    II (G ·.1) (B.DS S) (fun ψ => ∏ s, F (ψ <| B.e s ·)) 0 = II G T (II G X F · ^ 2) 0 := by
  have m := h.1
  --> m : Measurable F
  have k (i) := And.intro (p i) (o i)
  --> k : ∀ (i : Site), ((i ∈ S ↔ i ∈ T ∨ i ∈ X) ∧ (i ∈ T → i ∉ X)) ∧ (i ∈ S → (i ∈ X ↔ i.1 < B.a ∨ B.a' < i.1))
  rw [Part.II (R := T ×ˢ {false}) (T := X ×ˢ univ) (fun i => by have := k i.1; clear * - this; simp only [DS]; grind) (by fun_prop)]
  --> ⊢ II (fun x => G x.1) (T ×ˢ {false}) (II (fun x => G x.1) (X ×ˢ univ) fun ψ => ∏ s, F fun x => ψ (B.e s x)) 0 = II G T (fun x => II G X F x ^ 2) 0
  refine (II_congr fun ψ _ => ?_).trans (Chart.II (e := (·, false)) (r := Prod.fst) (by geo) (by fun_prop) 0)
  --> ψ : Site × Bool → ℝ;  x✝ : ∀ i ∉ T ×ˢ {false}, ψ i = 0 i
  --> ⊢ II (fun x => G x.1) (X ×ˢ univ) (fun ψ => ∏ s, F fun x => ψ (B.e s x)) ψ = (II G X F fun x => ψ (x, false)) ^ 2
  have l (s) : Lc (· ∉ X ×ˢ {!s}) _ := h.comp (B.e s) fun i => by have := k i; clear * - this; simp only [e]; /-> s : Bool;  i : Site;  this : ((i ∈ S ↔ i ∈ T ∨ i ∈ X) ∧ (i ∈ T → i ∉ X)) ∧ (i ∈ S → (i ∈ X ↔ i.1 < B.a ∨ B.a' < i.1))  ⊢ i ∈ X ∨ B.a ≤ i.1 ∧ i.1 ≤ B.a' → (i, s && decide (i.1 < B.a ∨ B.a' < i.1)) ∉ X ×ˢ {!s} -/ grind
  --> l : ∀ (s : Bool), Lc (fun x => x ∉ X ×ˢ {!s}) fun φ => F fun x => φ (B.e s x)
  have c (s) := (Chart.II (G := (G ·.1)) (S := X ×ˢ {s}) (G' := G) (T' := X) (e := B.e s) (r := Prod.fst)
    (by clear * - k; constructor <;> simp only [e] <;> grind) m ψ).trans (h.II.2 _ (ψ ⟨·, false⟩) 0 fun i n => by simp [e, n.1.not_gt, n.2.not_gt])
  --> c : ∀ (s : Bool), II (fun x => G x.1) (X ×ˢ {s}) (fun ψ => F fun x => ψ (B.e s x)) ψ = II G X F fun x => ψ (x, false)
  simp only [Fintype.prod_bool]
  --> ⊢ II (fun x => G x.1) (X ×ˢ univ) (fun ψ => (F fun x => ψ (B.e true x)) * F fun x => ψ (B.e false x)) ψ = …
  exact (Part.mul (by geo) (l true) (l false) ψ).trans (by simp only [Bool.not_true, Bool.not_false, c, sq])
alias_q Rc.dbl_q

noncomputable def Rc.ch (s t : Bool) (p : Site) : Site × Bool := (af (!s, t) (B.i s, B.j t) (if 0 < p.1 then p.1 else -p.1, p.2), 0 < p.1)
lemma II_mono_q {ι : Type} [DecidableEq ι] {G : ι → Bool} {S F H φ} (h : ∀ φ, F φ ≤ H φ) : II G S F φ ≤ II G S H φ := lmarginal_mono h _
alias_q II_mono_q
attribute [local irreducible] II We rr Rc.DS
lemma Rc.core_q (l : (N < w ∧ -N ≤ B.a ∧ B.a' ≤ N) ∧ -N ≤ B.b ∧ B.b' ≤ N) {P : Bool → Cfg → ℝ≥0∞} {L : Bool → ℝ}
    (h : ∀ t, Lc (· ∈ rr (-w) w (B.j t) (B.j t)) (P t)) (k : ∀ s, Sup (w - (B.i s).natAbs) (N - (B.i s).natAbs) (L s)) :
    II (GG N) (B.Bd.erase (B.a, B.b)) (II (GG N) (rr (-w) w B.b B.b' \ B.S) (fun φ => We (rr (-w) (w - 1) B.b (B.b' - 1) \ B.K) φ * ∏ t, P t φ) · ^ 2) 0 ^ 2 ≤
    ∏ t, (∏ s, ENNReal.ofReal (L s) ^ B.m) * II (GG N) {(B.a', B.j t)}
      (II (GG N) (rr (-w) w (B.j t) (B.j t) \ {(B.a, B.j t), (B.a', B.j t)}) (P t · ^ 2) · ^ 2) 0 := by
  have := B.ok
  --> this : B.a ≤ 0 ∧ 0 ≤ B.a' ∧ B.b ≤ 0 ∧ 0 ≤ B.b' ∧ B.a < B.a' ∧ B.b < B.b'
  have m (t) := (h t).1
  --> m : ∀ (t : Bool), Measurable (P t)
  choose u c n k using k
  --> u : Bool → (Site → ℝ) → ℝ≥0∞
  --> c : ∀ (s : Bool), Lc (fun x => x ∈ rr (-↑(w - (B.i s).natAbs)) (↑(w - (B.i s).natAbs)) 0 0) (u s)
  --> n : ∀ (s : Bool) (φ : Site → ℝ), u s φ ≠ 0 ∧ u s φ ≠ ∞
  --> k : ∀ (s : Bool) (m : ℕ) (φ : Cfg), Zs (w - (B.i s).natAbs) (N - (B.i s).natAbs) m (u s) φ ≤ ENNReal.ofReal (L s) ^ m * u s φ
  let I t := rr (B.a + 1) (B.a' - 1) (B.j t) (B.j t)
  let Y b b' := B.DS (rr (-w) w b b' \ rr (B.a + 1) (B.a' - 1) b b')
  have M {A} (a) : Lc A fun ψ => ∏ s, We (rr (-w) (w - 1) B.b (B.b' - 1) \ B.K) (ψ <| B.e s ·) :=
    .prod fun s _ => (lc_We (A := (∀ s, A <| B.e s ·)) a).comp _ fun _ h => h s
  have Q {A} (t) (a : ∀ s, _) : Lc A fun ψ => ∏ s, P t (ψ <| B.e s ·) := .prod fun s _ => (h t).comp _ (a s)
  refine le_trans (pow_le_pow_left' (le_of_eq ?_) 2) ((schur (L := ∏ s, ENNReal.ofReal (L s) ^ B.m)
    (P := fun t => II (GG N ·.1) (I t ×ˢ {false}) fun ψ => ∏ s, P t (ψ <| B.e s ·)) (G := (GG N ·.1)) (S := Y B.b B.b') (R := fun t => Y (B.j t) (B.j t)) (p := ((B.a, B.b), false))
    (U := fun t ψ => ∏ s, u s (ψ <| B.ch s t ·)) (fun t => ((B.a, B.j t), false)) (M (by unfold Y; geo)) (by unfold Y; geo) (by unfold Y; /-> ⊢ ∀ (t : Bool), B.DS (rr (-↑w) (↑w) (B.j t) (B.j t) \ rr (B.a + 1) (B.a' - 1) (B.j t) (B.j t)) ⊆ B.DS (rr (-↑w) (↑w) B.b B.b' \ rr (B.a + 1) (B.a' - 1) B.b B.b') ∧ ((B.a, B.j t), false) ∈ B.DS (rr (-↑w) (↑w) (B.j t) (B.j t) \ rr (B.a + 1) (B.a' - 1) (B.j t) (B.j t)) ∧ GG N ((B.a, B.j t), false).1 = true -/ geo)
    (fun t => Lc.II (G := (GG N ·.1)) (S := I t ×ˢ {false}) (Q t (by revert t; unfold Y I; /-> ⊢ ∀ (t s : Bool), ∀ i ∈ rr (-↑w) (↑w) (B.j t) (B.j t), B.e s i ∈ rr (B.a + 1) (B.a' - 1) (B.j t) (B.j t) ×ˢ {false} ∨ B.e s i ∈ B.DS (rr (-↑w) (↑w) (B.j t) (B.j t) \ rr (B.a + 1) (B.a' - 1) (B.j t) (B.j t)) -/ geo)))
    (fun t => .prod fun s o => (c s).comp _ (by revert s t; unfold Y ch; geo)) (by simp [n, ENNReal.mul_eq_top]) fun t ψ => ?_).trans
    (prod_le_prod' fun t _ => mul_le_mul_right ?_ _))
  --> ⊢ … = II (fun x => GG N x.1) ((Y B.b B.b').erase ((B.a, B.b), false)) (fun φ => (∏ s, We (rr (-↑w) (↑w - 1) B.b (B.b' - 1) \ B.K) fun x => φ (B.e s x)) * ∏ t, II (fun x => GG N x.1) (I t ×ˢ {false}) (fun ψ => ∏ s, P t fun x => ψ (B.e s x)) φ) 0
  · rw [← B.dbl (S := (rr (-w) w B.b B.b' \ (B.S \ B.Bd)).erase (B.a, B.b)) _ (by geo)
      ((lc_We (by geo)).mul (.prod fun t o => (h t).mono _ (by revert t; geo))) (by geo),
      Part.II (R := (Y B.b B.b').erase ((B.a, B.b), false)) (T := (I true ∪ I false) ×ˢ {false}) (by unfold Y I; geo) (by fun_prop)]
    --> ⊢ II (fun x => GG N x.1) … (II (fun x => GG N x.1) ((I true ∪ I false) ×ˢ {false}) fun ψ => ∏ s, (We … fun x => ψ (B.e s x)) * ∏ y, P y fun x => ψ (B.e s x)) 0 = II (fun x => GG N x.1) ((Y B.b B.b').erase ((B.a, B.b), false)) (fun φ => (∏ s, We (rr (-↑w) (↑w - 1) B.b (B.b' - 1) \ B.K) fun x => φ (B.e s x)) * …) 0
    simp only [prod_mul_distrib]; rw [(M (by unfold I; geo)).pull (by fun_prop)]
    --> ⊢ II (fun x => GG N x.1) … (fun φ => … * II (fun x => GG N x.1) ((I true ∪ I false) ×ˢ {false}) (fun ψ => ∏ x, ∏ y, P y fun x_1 => ψ (B.e x x_1)) φ) 0 = II (fun x => GG N x.1) ((Y B.b B.b').erase ((B.a, B.b), false)) (fun φ => (∏ s, We (rr (-↑w) (↑w - 1) B.b (B.b' - 1) \ B.K) fun x => φ (B.e s x)) * …) 0
    refine II_congr fun ψ _ => congrArg _ ?_
    --> ψ : Site × Bool → ℝ;  x✝ : ∀ i ∉ (Y B.b B.b').erase ((B.a, B.b), false), ψ i = 0 i
    --> ⊢ II (fun x => GG N x.1) ((I true ∪ I false) ×ˢ {false}) … ψ = ∏ t, II (fun x => GG N x.1) (I t ×ˢ {false}) … ψ
    rw [Fintype.prod_bool, ← Part.mul (S := (I true ∪ I false) ×ˢ {false}) ?_ (Q _ ?_) (Q _ ?_)]
    --> ⊢ … = II (fun x => GG N x.1) ((I true ∪ I false) ×ˢ {false}) (fun ψ => (∏ s, P true fun x => ψ (B.e s x)) * ∏ s, P false fun x => ψ (B.e s x)) ψ
    exact II_congr fun _ _ => prod_comm.trans (Fintype.prod_bool _)
    --> ⊢ Part ((I true ∪ I false) ×ˢ {false}) (I true ×ˢ {false}) (I false ×ˢ {false})
    all_goals unfold I; geo
  --> t : Bool;  ψ : Site × Bool → ℝ
  --> ⊢ II (fun x => GG N x.1) (Y B.b B.b' \ Y (B.j t) (B.j t)) (fun ψ => (∏ s, We … fun x => ψ (B.e s x)) * ∏ s, u s fun x => ψ (B.ch s (!t) x)) ψ ≤ (∏ s, ENNReal.ofReal (L s) ^ B.m) * ∏ s, u s fun x => ψ (B.ch s t x)
  · obtain ⟨v, hv⟩ : ∃ v : Bool → ℕ, ∀ s, w - (B.i s).natAbs = v s := ⟨_, fun _ => rfl⟩
    obtain ⟨d, hd⟩ : ∃ v : Bool → ℕ, ∀ s, N - (B.i s).natAbs = v s := ⟨_, fun _ => rfl⟩
    have : v false = w + B.a ∧ v true = w - B.a' ∧ d false = N + B.a ∧ d true = N - B.a' ∧ B.m = B.b' - B.b := by simp only [← hv, ← hd]; /-> ⊢ ↑(w - (B.i false).natAbs) = ↑w + B.a ∧ ↑(w - (B.i true).natAbs) = ↑w - B.a' ∧ ↑(N - (B.i false).natAbs) = ↑N + B.a ∧ ↑(N - (B.i true).natAbs) = ↑N - B.a' ∧ ↑B.m = B.b' - B.b -/ geo
    simp only [hv, hd] at c k; generalize B.m = z at this ⊢
    --> c : ∀ (s : Bool), Lc (fun x => x ∈ rr (-↑(v s)) (↑(v s)) 0 0) (u s)
    --> k : ∀ (s : Bool) (m : ℕ) (φ : Cfg), Zs (v s) (d s) m (u s) φ ≤ ENNReal.ofReal (L s) ^ m * u s φ
    --> z : ℕ
    --> this : ↑(v false) = ↑w + B.a ∧ ↑(v true) = ↑w - B.a' ∧ ↑(d false) = ↑N + B.a ∧ ↑(d true) = ↑N - B.a' ∧ ↑z = B.b' - B.b
    --> ⊢ … ≤ (∏ s, ENNReal.ofReal (L s) ^ z) * ∏ s, u s fun x => ψ (B.ch s t x)
    have a (s) := (lc_We (K := rr (-v s) (v s - 1) 0 (z - 1)) (A := fun _ => True) (by simp)).mul ((c s).comp (· + ((0, z) : Site)) (by simp))
    --> a : ∀ (s : Bool), Lc (fun x => True) fun φ => We (rr (-↑(v s)) (↑(v s) - 1) 0 (↑z - 1)) φ * u s fun x => φ (x + (0, ↑z))
    rw [← prod_mul_distrib]
    --> ⊢ … ≤ ∏ x, ENNReal.ofReal (L x) ^ z * u x fun x_1 => ψ (B.ch x t x_1)
    refine le_trans (le_of_eq ?_) (prod_le_prod' fun s o => (Chart.II (G := (GG N ·.1)) (e := B.ch s t)
      (S := {i ∈ Y B.b B.b' \ Y (B.j t) (B.j t) | B.a < i.1.1 ↔ s}) (r := fun i => af (xor s i.2, t) 0 (i.1 - (B.i s, B.j t)))
      (by revert s t; unfold Y ch; geo) (a s).1 ψ).trans_le (k s z _))
    --> ⊢ … = ∏ i, II (fun x => GG N x.1) ({i_1 ∈ Y B.b B.b' \ Y (B.j t) (B.j t) | B.a < i_1.1.1 ↔ i = true}) (fun ψ => (We (rr (-↑(v i)) (↑(v i) - 1) 0 (↑z - 1)) fun x => ψ (B.ch i t x)) * u i fun x => (fun x => ψ (B.ch i t x)) (x + (0, ↑z))) ψ
    rw [Fintype.prod_bool]
    refine (II_congr fun ψ _ => ?_).trans (Part.mul ?_ ((a _).comp _ ?_) ((a _).comp _ ?_) ψ)
    rotate_left; /-> ⊢ Part (Y B.b B.b' \ Y (B.j t) (B.j t)) ({i ∈ Y B.b B.b' \ Y (B.j t) (B.j t) | B.a < i.1.1 ↔ true = true}) ({i ∈ Y B.b B.b' \ Y (B.j t) (B.j t) | B.a < i.1.1 ↔ false = true}) -/ iterate 3 revert t; unfold Y; (try unfold ch); geo
    --> x✝ : ∀ i ∉ Y B.b B.b' \ Y (B.j t) (B.j t), ψ i = ψ✝ i
    --> ⊢ (… * ∏ s, u s fun x => ψ (B.ch s (!t) x)) = ((We (rr (-↑(v true)) (↑(v true) - 1) 0 (↑z - 1)) fun x => ψ (B.ch true t x)) * u true fun x => (fun x => ψ (B.ch true t x)) (x + (0, ↑z))) * ((We (rr (-↑(v false)) (↑(v false) - 1) 0 (↑z - 1)) fun x => ψ (B.ch false t x)) * u false fun x => (fun x => ψ (B.ch false t x)) (x + (0, ↑z)))
    let H (s : Bool) := {c ∈ rr (-w) (w - 1) B.b (B.b' - 1) \ B.K | B.a < c.1 ↔ s}
    let J (s r : Bool) := {c ∈ rr (-v s) (v s - 1) 0 (z - 1) | 0 ≤ c.1 ↔ r}
    have p (s) : Part (rr (-v s) (v s - 1) 0 (z - 1)) (J s true) (J s false) := by unfold J; /-> ⊢ Part … ({c ∈ rr (-↑(v s)) (↑(v s) - 1) 0 (↑z - 1) | 0 ≤ c.1 ↔ true = true}) ({c ∈ rr (-↑(v s)) (↑(v s) - 1) 0 (↑z - 1) | 0 ≤ c.1 ↔ false = true}) -/ geo
    have q : Part (rr (-w) (w - 1) B.b (B.b' - 1) \ B.K) (H true) (H false) := by unfold H; /-> ⊢ Part … ({c ∈ rr (-↑w) (↑w - 1) B.b (B.b' - 1) \ B.K | B.a < c.1 ↔ true = true}) ({c ∈ rr (-↑w) (↑w - 1) B.b (B.b' - 1) \ B.K | B.a < c.1 ↔ false = true}) -/ geo
    have e (s r) : We (J s r) (ψ <| B.ch s t ·) = We (H s) (ψ <| B.e r ·) :=
      We_af (xor s r, t) (B.i s, B.j t) (by revert s r t; unfold J H; geo) fun c m k => congrArg ψ (by rw [Prod.ext_iff, Bool.eq_iff_iff]; revert s r t c k; unfold J ch; geo)
    have f (s) : u s (ψ <| B.ch s (!t) ·) = u s fun p => ψ (B.ch s t (p + ((0, z) : Site))) :=
      (c s).2 _ _ 0 fun p m => by rw [Int.cast_zero, add_zero]; refine congrArg ψ ?_; revert s t p; unfold ch; geo
    simp only [Fintype.prod_bool, (p _).We, q.We, e, f]; ring
  --> t : Bool;  x✝ : t ∈ univ
  --> ⊢ II (fun x => GG N x.1) ((Y (B.j t) (B.j t)).erase ((B.a, B.j t), false)) (fun x => II (fun x => GG N x.1) (I t ×ˢ {false}) (fun ψ => ∏ s, P t fun x => ψ (B.e s x)) x ^ 2) 0 ≤ …
  rw [Part.II (S := rr (-w) w (B.j t) (B.j t) \ {(B.a, B.j t), (B.a', B.j t)}) (R := rr (-w) w (B.j t) (B.j t) \ B.S) (T := I t) ?_ ((h t).pow 2).1,
    ← B.dbl (S := (rr (-w) w (B.j t) (B.j t) \ I t).erase (B.a, B.j t)) (T := {(B.a', B.j t)}) (X := rr (-w) w (B.j t) (B.j t) \ B.S) (GG N) ?_
    (Lc.II (G := GG N) (S := I t) (((h t).pow 2).mono _ ?_)) ?_]
  rotate_left; /-> ⊢ Part ((rr (-↑w) (↑w) (B.j t) (B.j t) \ I t).erase (B.a, B.j t)) {(B.a', B.j t)} (rr (-↑w) (↑w) (B.j t) (B.j t) \ B.S) -/ iterate 4 revert t; unfold I; geo
  --> ⊢ … ≤ II (fun x => GG N x.1) (B.DS ((rr (-↑w) (↑w) (B.j t) (B.j t) \ I t).erase (B.a, B.j t))) (fun ψ => ∏ s, II (GG N) (I t) (fun x => P t x ^ 2) fun x => ψ (B.e s x)) 0
  rw [show B.DS _ = (Y (B.j t) (B.j t)).erase ((B.a, B.j t), false) by rw [Finset.ext_iff]; unfold Y I; /-> ⊢ ∀ (a : Site × Bool), a ∈ B.DS ((rr (-↑w) (↑w) (B.j t) (B.j t) \ rr (B.a + 1) (B.a' - 1) (B.j t) (B.j t)).erase (B.a, B.j t)) ↔ a ∈ (B.DS (rr (-↑w) (↑w) (B.j t) (B.j t) \ rr (B.a + 1) (B.a' - 1) (B.j t) (B.j t))).erase ((B.a, B.j t), false) -/ geo]
  --> ⊢ … ≤ II (fun x => GG N x.1) ((Y (B.j t) (B.j t)).erase ((B.a, B.j t), false)) … 0
  refine II_mono fun ψ => ?_
  --> ψ : Site × Bool → ℝ  ⊢ II (fun x => GG N x.1) (I t ×ˢ {false}) … ψ ^ 2 ≤ …
  have c (s) : II (GG N ·.1) (I t ×ˢ {false}) (fun ψ => P t (ψ <| B.e s ·) ^ 2) ψ = II (GG N) (I t) (P t · ^ 2) (ψ <| B.e s ·) :=
    Chart.II (r := Prod.fst) (by revert s; unfold I; geo) ((h t).pow 2).1 ψ
  simp only [Fintype.prod_bool, ← c]
  --> ⊢ II (fun x => GG N x.1) (I t ×ˢ {false}) (fun ψ => (P t fun x => ψ (B.e true x)) * P t fun x => ψ (B.e false x)) ψ ^ 2 ≤ II (fun x => GG N x.1) (I t ×ˢ {false}) (fun ψ => (P t fun x => ψ (B.e true x)) ^ 2) ψ * II (fun x => GG N x.1) (I t ×ˢ {false}) (fun ψ => (P t fun x => ψ (B.e false x)) ^ 2) ψ
  exact II_cs (by fun_prop) (by fun_prop) fun _ => (mul_pow ..).le
alias_q Rc.core_q
end
end El

end
end

section

noncomputable section
namespace El
open MeasureTheory ProbabilityTheory Filter Topology Finset
open scoped ENNReal ComplexConjugate
set_option autoImplicit false
attribute [-simp] product_singleton Nat.cast_natAbs Int.natCast_natAbs
section
variable {w h N : ℕ} {lam : ℝ}
lemma zz_pos_q (a : 0 < w := by omega) (b : 0 < h := by omega) : 0 < zz w h := div_pos (Zr_pos a b) (pow_pos dd_pos _)
alias_q zz_pos_q
noncomputable def lz (w h : ℕ) : ℝ := (zz w h).log
lemma lz_eq_q (a : 0 < w) (b : 0 < h) : lz w h = (Zr w h).log - (2 * w * h + w + h) * dd.log := by
  rw [lz, zz, Real.log_div (Zr_pos a b).ne' (pow_pos dd_pos _).ne']; /-> ⊢ Real.log (Zr w h) - Real.log (dd ^ (2 * w * h + w + h)) = … -/ simp
alias_q lz_eq_q
lemma lz_comm_q (w h) : lz w h = lz h w := by rw [lz, lz, zz, zz, Zr_comm]; /-> ⊢ Real.log (Zr h w / dd ^ (2 * w * h + w + h)) = Real.log (Zr h w / dd ^ (2 * h * w + h + w)) -/ ring_nf
alias_q lz_comm_q
lemma lz_cvx_q (a : 0 < w) (b : 0 < h) : 2 * lz w (h + 1) ≤ lz w h + lz w (h + 2) := by
  have := Real.log_le_log (pow_pos (Zr_pos a h.add_one_pos) 2) (Zr_cvx a b)
  --> this : Real.log (Zr w (h + 1) ^ 2) ≤ Real.log (Zr w h * Zr w (h + 2))
  rw [Real.log_pow, Real.log_mul (Zr_pos a b).ne' (Zr_pos a (by omega)).ne'] at this
  --> this : ↑2 * Real.log (Zr w (h + 1)) ≤ Real.log (Zr w h) + Real.log (Zr w (h + 2))
  simp [lz_eq a, b] at this ⊢; /-> this : 2 * Real.log (Zr w (h + 1)) ≤ Real.log (Zr w h) + Real.log (Zr w (h + 2))  ⊢ 2 * (Real.log (Zr w (h + 1)) - (2 * ↑w * (↑h + 1) + ↑w + (↑h + 1)) * Real.log dd) ≤ Real.log (Zr w h) - (2 * ↑w * ↑h + ↑w + ↑h) * Real.log dd + (Real.log (Zr w (h + 2)) - (2 * ↑w * (↑h + 2) + ↑w + (↑h + 2)) * Real.log dd) -/ linarith
alias_q lz_cvx_q
lemma Zr_le_q : ∃ C ≥ 1, ∀ w > 0, ∀ h > 0, Zr w h ≤ C ^ ((2 * w + 1) * (2 * h + 1)) := by
  obtain ⟨g, m, i, hg⟩ : ∃ g : ℝ → ℝ≥0∞, Measurable g ∧ ∫⁻ x, g x < ⊤ ∧ ∀ x, g x = .ofReal (-4⁻¹ * x ^ 2).exp :=
    ⟨_, by fun_prop, (integrable_exp_neg_mul_sq (by simp)).lintegral_lt_top, fun _ => rfl⟩
  obtain ⟨C, c, l⟩ := ((eventually_ge_atTop 1).and (ENNReal.tendsto_ofReal_atTop.eventually_const_le i)).exists
  --> C : ℝ;  c : 1 ≤ C;  l : ∫⁻ (x : ℝ), g x ≤ ENNReal.ofReal C
  refine ⟨C, c, fun w a h b => ?_⟩
  --> w : ℕ;  a : w > 0;  h : ℕ;  b : h > 0
  let D := rectD 0 (2 * w) 0 (2 * h)
  have this (q) (m : q ∈ D.S.erase 0) : ∃ p ∈ D.S, adj q p ∧ nm p < nm q := by
    by_contra! k
    --> k : ∀ p ∈ D.S, adj q p → nm q ≤ nm p  ⊢ False
    have := And.intro (And.intro (k (q.1 + 1, q.2)) (k (q.1 - 1, q.2))) (And.intro (k (q.1, q.2 + 1)) (k (q.1, q.2 - 1)))
    --> this : (((q.1 + 1, q.2) ∈ D.S → adj q (q.1 + 1, q.2) → nm q ≤ nm (q.1 + 1, q.2)) ∧ ((q.1 - 1, q.2) ∈ D.S → adj q (q.1 - 1, q.2) → nm q ≤ nm (q.1 - 1, q.2))) ∧ ((q.1, q.2 + 1) ∈ D.S → adj q (q.1, q.2 + 1) → nm q ≤ nm (q.1, q.2 + 1)) ∧ ((q.1, q.2 - 1) ∈ D.S → adj q (q.1, q.2 - 1) → nm q ≤ nm (q.1, q.2 - 1))
    simp [D, rectD, nm, mem_rect, adj, Prod.ext_iff] at this m; /-> m : (q.1 = 0 → ¬q.2 = 0) ∧ q.2 ≤ q.1 ∧ q.1 ≤ 2 * ↑w + q.2 ∧ 0 ≤ q.1 + q.2 ∧ q.1 + q.2 ≤ 2 * ↑h -/ omega
  choose! P p q r using this
  --> P : Site → Site;  p : ∀ q ∈ D.S.erase 0, P q ∈ D.S;  q : ∀ q ∈ D.S.erase 0, adj q (P q)
  --> r : ∀ q ∈ D.S.erase 0, nm (P q) < nm q
  have k (S) (s : S ⊆ D.S.erase 0) : ∫⁻ φ, ∏ p ∈ S, g (φ (P p) - φ p) ∂leb S ≤ ENNReal.ofReal C ^ #S := by
    induction S using Finset.induction_on_max_value nm with
    --> s : ∅ ⊆ D.S.erase 0  ⊢ ∫⁻ (φ : Site → ℝ), ∏ p ∈ ∅, g (φ (P p) - φ p) ∂leb ∅ ≤ ENNReal.ofReal C ^ #∅
    | empty => simp [leb_empty]
    | insert q S n o ih =>
      --> q : Site;  n : q ∉ S;  o : ∀ x ∈ S, nm x ≤ nm q
      --> ih : S ⊆ D.S.erase 0 → ∫⁻ (φ : Site → ℝ), ∏ p ∈ S, g (φ (P p) - φ p) ∂leb S ≤ ENNReal.ofReal C ^ #S
      --> s : insert q S ⊆ D.S.erase 0
      --> ⊢ ∫⁻ (φ : Site → ℝ), ∏ p ∈ insert q S, g (φ (P p) - φ p) ∂leb (insert q S) ≤ ENNReal.ofReal C ^ #(insert q S)
      rw [insert_subset_iff] at s
      --> s : q ∈ D.S.erase 0 ∧ S ⊆ D.S.erase 0
      grw [leb_erase (mem_insert_self ..) (by fun_prop), erase_insert n, card_insert_of_notMem n, pow_succ', ← ih s.2, ← l, ← lintegral_const_mul' _ _ i.ne]
      --> ⊢ ∫⁻ (φ : Site → ℝ), ∫⁻ (t : ℝ), ∏ p ∈ insert q S, g ((φ + Pi.single q t) (P p) - (φ + Pi.single q t) p) ∂leb S ≤ ∫⁻ (a : Site → ℝ), (∫⁻ (x : ℝ), g x) * ∏ p ∈ S, g (a (P p) - a p) ∂leb S
      gcongr 1 with φ; rw [← lintegral_sub_left_eq_self g (φ (P q) - φ q), ← lintegral_mul_const _ (by fun_prop)]
      --> φ : Site → ℝ  ⊢ … ≤ ∫⁻ (a : ℝ), g (φ (P q) - φ q - a) * ∏ p ∈ S, g (φ (P p) - φ p) ∂ℙ
      have this (p) (m : p ∈ S) := And.intro (ne_of_mem_of_not_mem m n) (ne_of_apply_ne nm ((r p (s.2 m)).trans_le (o p m)).ne)
      --> this : ∀ p ∈ S, p ≠ q ∧ P p ≠ q
      simp +contextual [prod_insert n, this, ne_of_apply_ne nm (r q s.1).ne, sub_sub]
  refine le_trans ?_ (pow_le_pow_right₀ c ((card_le_card_of_injOn (s := D.S.erase 0) (t := rr 0 (2 * w) 0 (2 * h)) (fun p => (p.1 - p.2, p.1 + p.2))
    (fun _ => by simp +contextual [D, rectD, mem_rect]) fun _ _ _ _ => by geo).trans (by rw [rr, card_product]; /-> ⊢ #(Icc 0 (2 * ↑w)) * #(Icc 0 (2 * ↑h)) ≤ (2 * w + 1) * (2 * h + 1) -/ gcongr <;> simp)))
  --> ⊢ Zr w h ≤ C ^ #(D.S.erase 0)
  rw [← ENNReal.ofReal_le_ofReal_iff (by positivity), ENNReal.ofReal_pow (by positivity)]
  --> ⊢ ENNReal.ofReal (Zr w h) ≤ ENNReal.ofReal C ^ #(D.S.erase 0)
  refine (ofReal_integral_eq_lintegral_ofReal D.int (.of_forall fun _ => Real.exp_nonneg _)).trans_le ((lintegral_mono fun φ => ?_).trans (k _ le_rfl))
  --> φ : Cfg  ⊢ ENNReal.ofReal (Real.exp (-Ham D.S φ)) ≤ ∏ p ∈ D.S.erase 0, g (φ (P p) - φ p)
  simp only [hg, ← ENNReal.ofReal_prod_of_nonneg fun _ _ => Real.exp_nonneg _, ← Real.exp_sum, neg_mul, sum_neg_distrib, Ham_eq, sum_div, Problem.V]
  --> ⊢ ENNReal.ofReal (Real.exp (-∑ x ∈ D.S, ∑ i ∈ D.S, (if adj x i then (φ i - φ x) ^ 2 / 2 + (φ i - φ x) ^ 4 / 4 else 0) / 2)) ≤ ENNReal.ofReal (Real.exp (-∑ x ∈ D.S.erase 0, 4⁻¹ * (φ (P x) - φ x) ^ 2))
  gcongr 3; refine sum_le_inj (fun p => p) (Set.injOn_id _) (by simp) (fun z m => ?_) fun _ => by positivity
  --> z : Site;  m : z ∈ D.S.erase 0
  --> ⊢ 4⁻¹ * (φ (P z) - φ z) ^ 2 ≤ ∑ i ∈ D.S, (if adj z i then (φ i - φ z) ^ 2 / 2 + (φ i - φ z) ^ 4 / 4 else 0) / 2
  grw [← le_sum (p z m), if_pos (q z m)]; /-> ⊢ 4⁻¹ * (φ (P z) - φ z) ^ 2 ≤ ((φ (P z) - φ z) ^ 2 / 2 + (φ (P z) - φ z) ^ 4 / 4) / 2 -/ linarith [sq_nonneg ((φ (P z) - φ z) ^ 2)]
alias_q Zr_le_q
lemma slope_le_q {u : ℕ → ℝ} {c B : ℝ} (A) (h : ∀ᶠ n in atTop, c ≤ u (n + 1) - u n) (k : ∃ᶠ n in atTop, u n ≤ A + n * B) : c ≤ B := le_of_not_gt fun l => by
  --> ⊢ False
  obtain ⟨m, h⟩ := eventually_atTop.1 h
  --> m : ℕ;  h : ∀ (b : ℕ), m ≤ b → c ≤ u (b + 1) - u b
  obtain ⟨n, k, a, b⟩ := (k.and_eventually <| (eventually_ge_atTop m).and <|
    (tendsto_natCast_atTop_atTop.atTop_mul_const (sub_pos.2 l)).eventually_gt_atTop (A - u m + m * c)).exists
  --> n : ℕ;  k : u n ≤ A + ↑n * B;  a : m ≤ n;  b : A - u m + ↑m * c < ↑n * (c - B)
  have : u m + (n - m) * c ≤ u n := Nat.le_induction (by simp) (fun n l _ => by push_cast; linarith [h n l]) n a
  linarith
alias_q slope_le_q
noncomputable def LL (w : ℕ) : ℝ := limUnder atTop fun h => lz w (h + 1) - lz w h
lemma to_LL_q (a : 0 < w) : Tendsto (fun h => lz w (h + 1) - lz w h) atTop (𝓝 (LL w)) := by
  obtain ⟨C, c, k⟩ := Zr_le
  --> C : ℝ;  c : C ≥ 1;  k : ∀ w > 0, ∀ h > 0, Zr w h ≤ C ^ ((2 * w + 1) * (2 * h + 1))
  have := tendsto_atTop_of_monotone (f := fun h => lz w (h + 1 + 1) - lz w (h + 1)) (monotone_nat_of_le_succ fun h => by linarith [lz_cvx a h.add_one_pos])
  --> this : Tendsto (fun h => lz w (h + 1 + 1) - lz w (h + 1)) atTop atTop ∨ ∃ l, Tendsto (fun h => lz w (h + 1 + 1) - lz w (h + 1)) atTop (𝓝 l)
  simp only [tendsto_add_atTop_iff_nat (f := fun h => lz w (h + 1) - lz w h)] at this
  --> this : Tendsto (fun h => lz w (h + 1) - lz w h) atTop atTop ∨ ∃ l, Tendsto (fun h => lz w (h + 1) - lz w h) atTop (𝓝 l)
  refine tendsto_nhds_limUnder (this.resolve_left fun t => (lt_add_one ((2 * w + 1) * (2 * C.log - dd.log))).not_ge <|
    slope_le ((2 * w + 1) * C.log - w * dd.log) (t.eventually_ge_atTop _) ((eventually_gt_atTop 0).frequently.mono fun h b => ?_))
  --> t : Tendsto (fun h => lz w (h + 1) - lz w h) atTop atTop;  h : ℕ;  b : 0 < h
  --> ⊢ lz w h ≤ (2 * ↑w + 1) * Real.log C - ↑w * Real.log dd + ↑h * ((2 * ↑w + 1) * (2 * Real.log C - Real.log dd))
  have := Zr_pos a b
  --> this : 0 < Zr w h
  grw [lz_eq a b, k w a h b]; simp; /-> ⊢ (2 * ↑w + 1) * (2 * ↑h + 1) * Real.log C ≤ … + (2 * ↑w * ↑h + ↑w + ↑h) * Real.log dd -/ linarith
alias_q to_LL_q
lemma LL_cvx_q (a : 0 < w) : 2 * LL (w + 1) - LL w - LL (w + 2) ≤ 0 := le_of_forall_lt_imp_le_of_dense fun c l =>
  slope_le (u := fun h => 2 * lz (w + 1) h - lz w h - lz (w + 2) h) 0
    ((((((to_LL w.add_one_pos).const_mul 2).sub (to_LL a)).sub (to_LL (by omega))).eventually_const_le l).mono fun _ _ => by linarith)
    ((eventually_gt_atTop 0).frequently.mono fun h b => by simp only [lz_comm _ h]; /-> ⊢ 2 * lz h (w + 1) - lz h w - lz h (w + 2) ≤ 0 + ↑h * 0 -/ linarith [lz_cvx b a])
alias_q LL_cvx_q
lemma sup_LL_q (a : 0 < w) {d c} (l : e4 ^ (2 * d + 1) < Real.exp c) : Sup w d (LL (2 * w) + c).exp :=
  sup_of a ((to_LL (w := 2 * w) (by omega)).rexp.congr' ((eventually_gt_atTop 0).mono fun h b => by
    --> ⊢ Real.exp (lz (2 * w) (h + 1) - lz (2 * w) h) = (fun h => zz (2 * w) (h + 1) / zz (2 * w) h) h
    simp only [Real.exp_sub, lz]; rw [Real.exp_log zz_pos, Real.exp_log zz_pos])) (by have := e4_ge; rw [Real.exp_add, abs_of_pos (by positivity)]; /-> this : 1 ≤ e4  ⊢ Real.exp (LL (2 * w)) * e4 ^ (2 * d + 1) < Real.exp (LL (2 * w)) * Real.exp c -/ gcongr)
alias_q sup_LL_q

section
variable (g : ℕ → ℤ → ℝ≥0∞) (nx : ℕ → ℤ → ℕ)
noncomputable def ps (j : ℤ) : ℕ → ℤ → ℕ → Cfg → ℝ≥0∞
  | 0, _, _, _ => 1
  | n + 1, i, s, φ => g s ⌊φ (i + 1, j) - φ (i, j)⌋ * ps j n (i + 1) (nx s ⌊φ (i + 1, j) - φ (i, j)⌋) φ
lemma lc_ps_q (j) (n : ℕ) (i s) : Lc (· ∈ rr i (i + n) j j) (ps g nx j n i s) := by
  induction n generalizing i s with
  --> ⊢ Lc (fun x => x ∈ rr i (i + ↑0) j j) (ps g nx j 0 i s)
  | zero => exact .const 1
  | succ n ih =>
    --> ih : ∀ (i : ℤ) (s : ℕ), Lc (fun x => x ∈ rr i (i + ↑n) j j) (ps g nx j n i s)
    --> ⊢ Lc (fun x => x ∈ rr i (i + ↑(n + 1)) j j) (ps g nx j (n + 1) i s)
    refine ⟨(measurable_from_prod_countable_left (f := fun x : Cfg × ℤ => g s x.2 * ps g nx j n (i + 1) (nx s x.2) x.1)
      fun t => (ih _ (nx s t)).1.const_mul (g s t)).comp (measurable_id.prodMk (.floor (by fun_prop))), fun φ ψ m e => ?_⟩
    --> φ ψ : Site → ℝ;  m : ℤ;  e : ∀ i_1 ∈ rr i (i + ↑(n + 1)) j j, φ i_1 = ψ i_1 + ↑m
    --> ⊢ ps g nx j (n + 1) i s φ = ps g nx j (n + 1) i s ψ
    rw [ps, ps, (ih ..).2 φ ψ m fun p h => e p (by revert h; geo), e _ (by geo), e _ (by geo), add_sub_add_right_eq_sub]
alias_q lc_ps_q
noncomputable def vv (h t h' : ℤ) (k : Kn) : ℝ := (if k.1 then t + if k.2 then 0 else h' else if k.2 then 0 else h : ℤ)
lemma II_ins_q {G : Site → Bool} {S T F} (p) (m : Measurable F) (h : Part S {p} T ∧ G p) (φ) (a : ℤ) :
    II G S F φ = ∑' t : ℤ, II G T F (Function.update φ p (a + t)) := by
  rw [h.1.II m, II, lmarginal_singleton, h.2]; simp only; rw [← mu_shift fun _ => ⟨a, rfl⟩]; /-> ⊢ ∫⁻ (x : ℝ), (∫⋯∫⁻_T, F ∂fun x => mu (G x)) (Function.update φ p (x + ↑a)) ∂mu true = ∑' (t : ℤ), (∫⋯∫⁻_T, F ∂fun x => mu (G x)) (Function.update φ p (↑a + ↑t)) -/ simp [mu, emb_int.lintegral_map, add_comm, lintegral_count]
alias_q II_ins_q
attribute [local irreducible] We rr
lemma rayleigh_q (v : ℕ → ℕ → ℤ → ℝ≥0∞) {l : ℝ} (a : ∀ s, ∑' t, g s t ^ 2 ≤ 1) (b : ∀ s r h, v s r h ≤ 1) (c : v 0 0 0 ≠ 0) (o : lam + e4.log < l)
    (k : ∀ s r h, ENNReal.ofReal l.exp * v s r h ≤ ∑' t, ∑' u, ‖WW one (vv h t (h + u - t))‖ₑ * g s t * g r u * v (nx s t) (nx r u) (h + u - t)) :
    ∀ᶠ w in atTop, lam ≤ LL (w + 1) - LL w := by
  have m (j n i s) := (lc_ps g nx j n i s).1
  --> m : ∀ (j : ℤ) (n : ℕ) (i : ℤ) (s : ℕ), Measurable (ps g nx j n i s)
  have M {G : Site → Bool} {S F H φ c} (m : Measurable F) (e : ∀ ψ, (∀ i ∉ S, ψ i = φ i) → H ψ = c * F ψ) : II G S H φ = c * II G S F φ :=
    (II_congr e).trans (congrFun ((Lc.const c).pull m) φ)
  have A (w n : ℕ) (j i : ℤ) (s) (φ : Cfg) (x : ℤ) (e : φ (i, j) = x) (h : -w ≤ i ∧ i + n = w) : II (col w) (rr (i + 1) w j j) (ps g nx j n i s · ^ 2) φ ≤ 1 := by
    induction n generalizing i s φ x with
    --> h : -↑w ≤ i ∧ i + ↑0 = ↑w  ⊢ II (col w) (rr (i + 1) (↑w) j j) (fun x => ps g nx j 0 i s x ^ 2) φ ≤ 1
    | zero => simp [II, rr, ← h.2, ps]
    | succ n ih =>
      --> ih : ∀ (i : ℤ) (s : ℕ) (φ : Cfg) (x : ℤ), φ (i, j) = ↑x → -↑w ≤ i ∧ i + ↑n = ↑w → II (col w) (rr (i + 1) (↑w) j j) (fun x => ps g nx j n i s x ^ 2) φ ≤ 1
      --> h : -↑w ≤ i ∧ i + ↑(n + 1) = ↑w
      --> ⊢ II (col w) (rr (i + 1) (↑w) j j) (fun x => ps g nx j (n + 1) i s x ^ 2) φ ≤ 1
      grw [II_ins (T := rr (i + 1 + 1) w j j) (i + 1, j) (by fun_prop) (by geo) φ x, ← a s]; gcongr with t
      --> t : ℤ  ⊢ II (col w) (rr (i + 1 + 1) (↑w) j j) … (Function.update φ (i + 1, j) (↑x + ↑t)) ≤ g s t ^ 2
      grw [M ((m j n (i + 1) (nx s t)).pow_const 2) (c := g s t ^ 2) fun ψ h => by simp [ps, h, e, mul_pow], ih _ _ _ (x + t) (by simp) (by omega), mul_one]
  have B (w n : ℕ) (i : ℤ) (s r φ) (x y : ℤ) (e : φ (i, 1) = (x : ℝ) ∧ φ (i, 0) = ↑(x + y)) (h : -w ≤ i ∧ i + n = w) : ENNReal.ofReal l.exp ^ n * v s r y ≤
      II (col w) (rr (i + 1) w 0 1) (fun φ => We (rr i (w - 1) 0 0) φ * (ps g nx 1 n i s φ * ps g nx 0 n i r φ)) φ := by
    induction n generalizing i s r φ x y with
    --> h : -↑w ≤ i ∧ i + ↑0 = ↑w
    --> ⊢ ENNReal.ofReal (Real.exp l) ^ 0 * v s r y ≤ II (col w) (rr (i + 1) (↑w) 0 1) (fun φ => We (rr i (↑w - 1) 0 0) φ * (ps g nx 1 0 i s φ * ps g nx 0 0 i r φ)) φ
    | zero => simp [II, rr, ← h.2, ps, We, b]
    | succ n ih =>
      --> ih : ∀ (i : ℤ) (s r : ℕ) (φ : Site → ℝ) (x y : ℤ), φ (i, 1) = ↑x ∧ φ (i, 0) = ↑(x + y) → -↑w ≤ i ∧ i + ↑n = ↑w → ENNReal.ofReal (Real.exp l) ^ n * v s r y ≤ II (col w) (rr (i + 1) (↑w) 0 1) (fun φ => We (rr i (↑w - 1) 0 0) φ * (ps g nx 1 n i s φ * ps g nx 0 n i r φ)) φ
      --> h : -↑w ≤ i ∧ i + ↑(n + 1) = ↑w
      --> ⊢ ENNReal.ofReal (Real.exp l) ^ (n + 1) * v s r y ≤ II (col w) (rr (i + 1) (↑w) 0 1) (fun φ => We (rr i (↑w - 1) 0 0) φ * (ps g nx 1 (n + 1) i s φ * ps g nx 0 (n + 1) i r φ)) φ
      grw [II_ins (T := (rr (i + 1) w 0 1).erase (i + 1, 1)) (i + 1, 1) (by fun_prop) (by geo) φ x, pow_succ, mul_assoc, k, ← ENNReal.tsum_mul_left]
      --> ⊢ ∑' (i : ℤ), ENNReal.ofReal (Real.exp l) ^ n * ∑' (u : ℤ), ‖WW one (vv y i (y + u - i))‖ₑ * g s i * g r u * v (nx s i) (nx r u) (y + u - i) ≤ ∑' (t : ℤ), II (col w) ((rr (i + 1) (↑w) 0 1).erase (i + 1, 1)) … (Function.update φ (i + 1, 1) (↑x + ↑t))
      gcongr 1 with t; rw [II_ins (T := rr (i + 1 + 1) w 0 1) (i + 1, 0) (by fun_prop) (by geo) _ (x + y), ← ENNReal.tsum_mul_left]
      --> t : ℤ
      --> ⊢ ∑' (i : ℤ), ENNReal.ofReal (Real.exp l) ^ n * (‖WW one (vv y t (y + i - t))‖ₑ * g s t * g r i * v (nx s t) (nx r i) (y + i - t)) ≤ ∑' (t_1 : ℤ), II (col w) (rr (i + 1 + 1) (↑w) 0 1) … (Function.update … (i + 1, 0) (↑(x + y) + ↑t_1))
      gcongr 1 with u; rw [mul_left_comm]
      --> u : ℤ
      --> ⊢ ‖WW one (vv y t (y + u - t))‖ₑ * g s t * g r u * (ENNReal.ofReal (Real.exp l) ^ n * v (nx s t) (nx r u) (y + u - t)) ≤ II (col w) (rr (i + 1 + 1) (↑w) 0 1) … (Function.update … (i + 1, 0) (↑(x + y) + ↑u))
      refine (mul_le_mul_right (ih (i + 1) _ _ _ (x + t) _ (by simp; ring) (by omega)) _).trans (M (by fun_prop) fun ψ h => ?_).ge
      --> ψ : Site → ℝ
      --> h : ∀ i_1 ∉ rr (i + 1 + 1) (↑w) 0 1, ψ i_1 = Function.update (Function.update φ (i + 1, 1) (↑x + ↑t)) (i + 1, 0) (↑(x + y) + ↑u) i_1
      --> ⊢ We (rr i (↑w - 1) 0 0) ψ * (ps g nx 1 (n + 1) i s ψ * ps g nx 0 (n + 1) i r ψ) = … * (We (rr (i + 1) (↑w - 1) 0 0) ψ * (ps g nx 1 n (i + 1) (nx s t) ψ * ps g nx 0 n (i + 1) (nx r u) ψ))
      rw [Part.We (T := {(i, 0)}) (X := rr (i + 1) (w - 1) 0 0) (by geo), We, prod_singleton,
        show cor ψ (i, 0) = (vv y t (y + u - t) · + x) by ext ⟨_ | _, _ | _⟩ <;> simp [cor, kv, vv, h, e] <;> ring, WW_add]
      --> ⊢ ‖WW one (vv y t (y + u - t))‖ₑ * We (rr (i + 1) (↑w - 1) 0 0) ψ * … = …
      simp [ps, h, e]; /-> ⊢ … * (g s t * ps g nx 1 n (i + 1) (nx s t) ψ * (g r u * ps g nx 0 n (i + 1) (nx r u) ψ)) = … -/ ring
  have e := e4_ge
  --> e : 1 ≤ e4
  obtain ⟨z, q⟩ : ∃ z : ℝ, ENNReal.ofReal z.exp ≤ v 0 0 0 := ((ENNReal.tendsto_ofReal Real.tendsto_exp_atBot).eventually_le_const (u := v 0 0 0) (by simpa using c.pos)).exists
  have C (w : ℕ) (p : 0 < w) : 2 * w * l + z ≤ LL (2 * w) + ((e4 ^ (2 * w + 1)).log + 1) := by
    obtain ⟨u, c, n, k⟩ := sup_LL (d := w) p ((Real.le_exp_log _).trans_lt (Real.exp_lt_exp.2 (lt_add_one _)))
    --> u : (Site → ℝ) → ℝ≥0∞;  c : Lc (fun x => x ∈ rr (-↑w) (↑w) 0 0) u
    --> n : ∀ (φ : Site → ℝ), u φ ≠ 0 ∧ u φ ≠ ∞
    --> k : ∀ (m : ℕ) (φ : Cfg), Zs w w m u φ ≤ ENNReal.ofReal (Real.exp (LL (2 * w) + (Real.log (e4 ^ (2 * w + 1)) + 1))) ^ m * u φ
    let J (t : Bool) : ℤ := if t then 1 else 0
    have Z (t φ) : II (col w) (rr (-w) w 0 1 \ rr (-w) w (J t) (J t)) (fun ψ => We (rr (-w) (w - 1) 0 0) ψ * u (ψ <| af (false, !t) (0, J !t) ·)) φ =
        Zs w w 1 u (φ <| af (false, t) (0, J t) ·) := by
      refine .trans ?_ (Chart.II (G := col w) (S := rr (-w) w 0 1 \ rr (-w) w (J t) (J t)) (e := af (false, t) (0, J t)) (r := af (false, t) (0, J t))
        (by revert t; unfold J; geo) (by have := c.1; fun_prop) φ)
      --> ⊢ … = II (col w) (rr (-↑w) (↑w) 0 1 \ rr (-↑w) (↑w) (J t) (J t)) (fun ψ => (We (rr (-↑w) (↑w - 1) 0 (↑1 - 1)) fun x => ψ (af (false, t) (0, J t) x)) * u fun p => (fun x => ψ (af (false, t) (0, J t) x)) (p + (0, ↑1))) φ
      refine II_congr fun ψ _ => congrArg₂ _ (We_af (false, t) (0, J t) ?_ fun _ _ _ => rfl).symm (c.2 _ _ 0 fun p m => ?_)
      --> ψ : Site → ℝ;  x✝ : ∀ i ∉ rr (-↑w) (↑w) 0 1 \ rr (-↑w) (↑w) (J t) (J t), ψ i = φ i
      --> ⊢ ∀ (c : Site), c ∈ rr (-↑w) (↑w - 1) 0 (↑1 - 1) ↔ af (false, t) (0, J t) c - kv (false, t) ∈ rr (-↑w) (↑w - 1) 0 0
      · unfold J; /-> ⊢ ∀ (c : Site), c ∈ rr (-↑w) (↑w - 1) 0 (↑1 - 1) ↔ af (false, t) (0, if t = true then 1 else 0) c - kv (false, t) ∈ rr (-↑w) (↑w - 1) 0 0 -/ cases t <;> geo
      --> ψ : Site → ℝ;  x✝ : ∀ i ∉ rr (-↑w) (↑w) 0 1 \ rr (-↑w) (↑w) (J t) (J t), ψ i = φ i;  p : Site
      --> m : p ∈ rr (-↑w) (↑w) 0 0
      --> ⊢ ψ (af (false, !t) (0, J !t) p) = (fun x => ψ (af (false, t) (0, J t) x)) (p + (0, ↑1)) + ↑0
      cases t <;> simp [af, J, show p.2 = 0 by revert m; geo]
    have S := schur (G := col w) (S := rr (-w) w 0 1) (R := fun t => rr (-w) w (J t) (J t)) (p := (-w, 1)) (F := We (rr (-w) (w - 1) 0 0))
      (P := fun t => ps g nx (J t) (2 * w) (-w) 0) (U := fun t φ => u (φ <| af (false, t) (0, J t) ·)) (fun t => (-w, J t)) (lc_We (by geo)) (by geo)
      (by unfold J; geo) (fun _ => (lc_ps ..).mono _ (by geo)) (fun t => c.comp _ (by revert t; geo)) (fun _ _ => n _) fun t φ => (Z t φ).trans_le (k 1 _)
    --> S : II (col w) ((rr (-↑w) (↑w) 0 1).erase (-↑w, 1)) (fun φ => We (rr (-↑w) (↑w - 1) 0 0) φ * ∏ t, ps g nx (J t) (2 * w) (-↑w) 0 φ) 0 ^ 2 ≤ ∏ t, ENNReal.ofReal (Real.exp (LL (2 * w) + (Real.log (e4 ^ (2 * w + 1)) + 1))) ^ 1 * II (col w) ((rr (-↑w) (↑w) (J t) (J t)).erase (-↑w, J t)) (fun x => ps g nx (J t) (2 * w) (-↑w) 0 x ^ 2) 0
    rw [← Real.exp_le_exp, ← ENNReal.ofReal_le_ofReal_iff (by positivity), ← ENNReal.pow_le_pow_left_iff two_ne_zero]
    --> ⊢ ENNReal.ofReal (Real.exp (2 * ↑w * l + z)) ^ 2 ≤ ENNReal.ofReal (Real.exp (LL (2 * w) + (Real.log (e4 ^ (2 * w + 1)) + 1))) ^ 2
    refine (pow_le_pow_left' ?_ 2).trans <| S.trans <| (prod_le_prod' fun t _ => mul_le_mul_right
      (le_of_eq_of_le ?_ (A w (2 * w) (J t) (-w) 0 0 0 (by simp) (by omega))) _).trans (by simp)
    --> ⊢ … ≤ II (col w) ((rr (-↑w) (↑w) 0 1).erase (-↑w, 1)) (fun φ => We (rr (-↑w) (↑w - 1) 0 0) φ * ∏ t, ps g nx (J t) (2 * w) (-↑w) 0 φ) 0
    · grw [II_ins (T := rr (-w + 1) w 0 1) (-w, 0) (by fun_prop) (by geo) 0 0, ← ENNReal.le_tsum 0]; simp only [Fintype.prod_bool]
      --> ⊢ … ≤ II (col w) (rr (-↑w + 1) (↑w) 0 1) (fun φ => We (rr (-↑w) (↑w - 1) 0 0) φ * (ps g nx (J true) (2 * w) (-↑w) 0 φ * ps g nx (J false) (2 * w) (-↑w) 0 φ)) (Function.update 0 (-↑w, 0) (↑0 + ↑0))
      refine le_trans ?_ (B w _ _ _ _ _ 0 0 (by simp) (by omega))
      --> ⊢ ENNReal.ofReal (Real.exp (2 * ↑w * l + z)) ≤ ENNReal.ofReal (Real.exp l) ^ (2 * w) * v 0 0 0
      grw [← q, ← ENNReal.ofReal_pow (by positivity), ← ENNReal.ofReal_mul (by positivity), ← Real.exp_nat_mul]; /-> ⊢ ENNReal.ofReal (Real.exp (2 * ↑w * l + z)) ≤ ENNReal.ofReal (Real.exp (↑(2 * w) * l) * Real.exp z) -/ simp [Real.exp_add]
    --> t : Bool;  x✝ : t ∈ univ
    --> ⊢ II (col w) ((rr (-↑w) (↑w) (J t) (J t)).erase (-↑w, J t)) (fun x => ps g nx (J t) (2 * w) (-↑w) 0 x ^ 2) 0 = II (col w) (rr (-↑w + 1) (↑w) (J t) (J t)) (fun x => ps g nx (J t) (2 * w) (-↑w) 0 x ^ 2) 0
    congr 1; ext; /-> a✝ : Site  ⊢ a✝ ∈ (rr (-↑w) (↑w) (J t) (J t)).erase (-↑w, J t) ↔ a✝ ∈ rr (-↑w + 1) (↑w) (J t) (J t) -/ geo
  obtain ⟨n, p, h⟩ : ∃ n > 0, lam ≤ LL (n + 1) - LL n := by
    by_contra! h
    --> h : ∀ n > 0, LL (n + 1) - LL n < lam  ⊢ False
    linarith [slope_le (u := (-LL ·)) (c := -lam) (B := e4.log - l) (e4.log + 1 - z) ((eventually_gt_atTop 0).mono fun n p => by linarith [h n p])
      (frequently_atTop.2 fun n => ⟨2 * (n + 1), by omega, by have := C _ n.add_one_pos; simp at this; push_cast; /-> n : ℕ;  this : 2 * (↑n + 1) * l + z ≤ LL (2 * (n + 1)) + ((2 * (↑n + 1) + 1) * Real.log e4 + 1)  ⊢ -LL (2 * (n + 1)) ≤ Real.log e4 + 1 - z + 2 * (↑n + 1) * (Real.log e4 - l) -/ linarith⟩)]
  exact eventually_atTop.2 ⟨n, Nat.le_induction h fun n l _ => by linarith [LL_cvx (p.trans_le l)]⟩
alias_q rayleigh_q
end

noncomputable def CC (N : ℕ) : Finset Site := rr (-N) (N - 1) (-N) (N - 1)
noncomputable def RR (w h : ℕ) : Rc := .mk (-(w + 1)) (w + 1) (-(h + 1)) (h + 1)
lemma RR_big_q {P : Dom → Prop} (h : ∀ᶠ D in big, P D) : ∀ᶠ w in atTop, ∀ h ≥ w, P (RR w h).D := by
  obtain ⟨n, k⟩ := (of_big h).exists
  --> n : ℕ;  k : ∀ (D : Dom), bx n ⊆ D.S → P D
  filter_upwards [eventually_ge_atTop n] with w a h b
  --> w : ℕ;  a : n ≤ w;  h : ℕ;  b : h ≥ w
  exact k _ fun _ => by simp [mem_bx, RR, Rc.D, rectD, mem_rect]; /-> x✝ : Site  ⊢ x✝.1.natAbs ≤ n → x✝.2.natAbs ≤ n → 2 * (-1 + -↑w) ≤ x✝.1 - x✝.2 ∧ x✝.1 ≤ 2 * (↑w + 1) + x✝.2 ∧ 2 * (-1 + -↑h) ≤ x✝.1 + x✝.2 ∧ x✝.1 + x✝.2 ≤ 2 * (↑h + 1) -/ omega
alias_q RR_big_q
lemma card_rr_q {a a' b b' : ℤ} (h : a' ≤ a + 2 * N ∧ b' ≤ b + (2 * N : ℤ)) : #(rr a a' b b') ≤ (2 * N + 1) ^ 2 := by rw [rr, card_product, sq]; /-> ⊢ #(Icc a a') * #(Icc b b') ≤ (2 * N + 1) * (2 * N + 1) -/ gcongr <;> simp <;> omega
alias_q card_rr_q
lemma JJ_le_q {G S φ c} {f : Cfg → ℝ} (h : Integrable f (pn G S φ) → ‖JJ G S f φ‖ₑ ≤ c) : ‖JJ G S f φ‖ₑ ≤ c := by
  by_cases n : Integrable f (pn G S φ); exact h n; /-> n : ¬Integrable f (pn G S φ) -/ simp [JJ, integral_undef n]
alias_q JJ_le_q
lemma JJ_II_q {G S φ F} {f : Cfg → ℝ} (h : ∀ φ, ‖f φ‖ₑ ≤ F φ) : ‖JJ G S f φ‖ₑ ≤ II G S F φ :=
  (enorm_integral_le_lintegral_enorm _).trans <| (lintegral_map_le ..).trans <| lintegral_mono fun _ => h _
alias_q JJ_II_q
noncomputable def Ex (N : ℕ) (S K : Finset Site) (ρ : Cfg → ℝ) : Cfg → ℝ := JJ (GG N) S fun φ => Wt (CC N) K φ * ρ φ
attribute [local irreducible] rr Wt pn
namespace Rc
variable (B : Rc)
noncomputable abbrev In (N : ℕ) : Prop := (-N ≤ B.a ∧ B.a' ≤ N) ∧ -N ≤ B.b ∧ B.b' ≤ N
noncomputable def un (t s : Bool) : Site → Site := af (false, s) (0, if s then B.j t else -B.j t)
noncomputable def Rf (N : ℕ) (t : Bool) (ρ : Cfg → ℝ) (o : ℝ) : Prop := Lc (fun p => p ∈ bx N ∧ 0 ≤ (B.un t (!t) p).2) ρ ∧
  ∃ O M, Ob O ∧ CE (CC N) (fun φ => ρ (φ <| B.un t true ·) * ρ (φ <| B.un t false ·)) O M ∧ ω O + M * E3 ((2 * N + 1) ^ 2) < o
noncomputable def cap (t : Bool) (S : Finset Site) (e : ℤ) : Finset Site := {p ∈ S | if t then B.b' + e ≤ p.2 else p.2 < B.b}
noncomputable def Ψ (N : ℕ) (R : Rc) (t : Bool) := Ex N (B.cap t R.S 1) (B.cap t R.K 0)
lemma cap_eq_q {t ρ o} {d : ℕ} (i : B.In N ∧ N ≤ w ∧ w ≤ h ∧ d ≤ N) (r : B.Rf N t ρ o) (e : d = if t then B.b' else -B.b) (φ) : JJ (· ∈ rr (-N) N (d - N) (N - d)) {p ∈ (RR w h).S | p.2 ≠ 0}
    (fun φ => Wt (rr (-N) (N - 1) (d - N) (N - d - 1)) (RR w h).K φ * (ρ (φ <| B.un t true ·) * ρ (φ <| B.un t false ·))) φ = B.Ψ N (RR w (h + d)) t ρ (φ <| B.un t false ·) ^ 2 := by
  replace r := r.1; have := B.ok
  --> r : Lc (fun p => p ∈ bx N ∧ 0 ≤ (B.un t (!t) p).2) ρ
  --> this : B.a ≤ 0 ∧ 0 ≤ B.a' ∧ B.b ≤ 0 ∧ 0 ≤ B.b' ∧ B.a < B.a' ∧ B.b < B.b'
  let G := rr (-N) N (d - N) (N - d); let C := rr (-N) (N - 1) (d - N) (N - d - 1)
  set R := RR w (h + d) with hR
  --> ⊢ … = (B.Ψ N R t ρ fun x => φ (B.un t false x)) ^ 2
  have L : Lc (fun p => p ∈ B.cap t R.S 1 ∨ p ∈ rr (-(w + 1)) (w + 1) (B.j t) (B.j t)) _ :=
    (lc_Wt (CC N) (K := B.cap t R.K 0) (by revert e; unfold R RR cap; cases t <;> geo)).mul (r.mono _ (by revert e; unfold R RR cap un; /-> ⊢ (↑d = if t = true then B.b' else -B.b) → ∀ (i : Site), i ∈ bx N ∧ 0 ≤ (af (false, !t) (0, if (!t) = true then B.j t else -B.j t) i).2 → i ∈ {p ∈ { a := -(↑w + 1), a' := ↑w + 1, b := -(↑(h + d) + 1), b' := ↑(h + d) + 1, ok := ⋯ }.S | if t = true then B.b' + 1 ≤ p.2 else p.2 < B.b} ∨ i ∈ rr (-(↑w + 1)) (↑w + 1) (B.j t) (B.j t) -/ cases t <;> geo))
  --> L : Lc (fun p => p ∈ B.cap t R.S 1 ∨ p ∈ rr (-(↑w + 1)) (↑w + 1) (B.j t) (B.j t)) fun φ => Wt (CC N) (B.cap t R.K 0) φ * ρ φ
  let S (s : Bool) := {p ∈ (RR w h).S | p.2 ≠ 0 ∧ (p.2 < 0 ↔ s = t)}; let K (s : Bool) := {p ∈ (RR w h).K | p.2 < 0 ↔ s = t}
  have u (s) := (mp_int (Chart.mp (G := (· ∈ G)) (G' := GG N) (S := S s) (e := B.un t s) (r := af (false, s) (0, B.j t))
    (by revert e s; unfold G S R RR cap un; cases t <;> geo) φ) L.1.aestronglyMeasurable).trans
    (L.JJ.2 _ (φ <| B.un t false ·) 0 fun p m => by cases s <;> simp [un, af, (mem_rr.1 m).2.2.antisymm (mem_rr.1 m).2.1])
  --> u : ∀ (s : Bool), ∫ (x : Site → ℝ), (Wt (CC N) (B.cap t R.K 0) fun k => x (B.un t s k)) * ρ fun k => x (B.un t s k) ∂pn (fun x => decide (x ∈ G)) (S s) φ = JJ (GG N) (B.cap t R.S 1) (fun φ => Wt (CC N) (B.cap t R.K 0) φ * ρ φ) fun x => φ (B.un t false x)
  refine .trans (i_congr fun ψ => ?_) <| (Part.mulJ ?_ (L.comp (B.un t true) ?_) (L.comp (B.un t false) ?_) φ).trans <|
    (congrArg₂ _ (u true) (u false)).trans (sq _).symm
  rotate_left; /-> ⊢ Part ({p ∈ (RR w h).S | p.2 ≠ 0}) (S true) (S false) -/ iterate 3 unfold S; (try unfold cap un); cases t <;> geo
  --> ψ : Site → ℝ
  --> ⊢ Wt … (RR w h).K ψ * ((ρ fun x => ψ (B.un t true x)) * ρ fun x => ψ (B.un t false x)) = ((Wt (CC N) (B.cap t R.K 0) fun x => ψ (B.un t true x)) * ρ fun x => ψ (B.un t true x)) * ((Wt (CC N) (B.cap t R.K 0) fun x => ψ (B.un t false x)) * ρ fun x => ψ (B.un t false x))
  have v (s) : Wt (CC N) (B.cap t R.K 0) (ψ <| B.un t s ·) = Wt C (K s) ψ := by
    rw [Wt, Wt]; refine prod_af (false, s) (0, if s then B.j t else -B.j t) (by revert e s; unfold K R RR cap; cases t <;> geo) fun c m => ?_
    --> c : Site;  m : c ∈ B.cap t R.K 0
    --> ⊢ cut (decide (c ∈ CC N)) (cor (fun x => ψ (B.un t s x)) c) * WW one (cor (fun x => ψ (B.un t s x)) c) = cut (decide (af (false, s) (0, if s = true then B.j t else -B.j t) c - kv (false, s) ∈ C)) (cor ψ (af (false, s) (0, if s = true then B.j t else -B.j t) c - kv (false, s))) * WW one (cor ψ (af (false, s) (0, if s = true then B.j t else -B.j t) c - kv (false, s)))
    rw [← WW_perm _ (cor ψ _) (xk (false, s))]; unfold cor cut Big un; simp only [af_kv]; congr 3
    --> ⊢ (decide (c ∈ CC N) = true) = (decide … = true)
    · revert e s c; unfold C CC cap; /-> ⊢ (↑d = if t = true then B.b' else -B.b) → ∀ (s : Bool), ∀ c ∈ {p ∈ R.K | if t = true then B.b' + 0 ≤ p.2 else p.2 < B.b}, (decide (c ∈ rr (-↑N) (↑N - 1) (-↑N) (↑N - 1)) = true) = (decide (… ∈ rr (-↑N) (↑N - 1) (↑d - ↑N) (↑N - ↑d - 1)) = true) -/ cases t <;> geo
    --> ⊢ (∃ k l, ↑HH + 1 ≤ ψ (… + kv ((xk (false, s)) k)) - ψ (… - kv (false, s) + kv ((xk (false, s)) l))) = ∃ k l, ↑HH + 1 ≤ ψ (… - kv (false, s) + kv k) - ψ (af (false, s) (0, if s = true then B.j t else -B.j t) c - kv (false, s) + kv l)
    exact propext ((xk _).exists_congr fun _ => (xk _).exists_congr fun _ => .rfl)
  have p : Part (RR w h).K (K true) (K false) := by unfold K; /-> ⊢ Part (RR w h).K ({p ∈ (RR w h).K | p.2 < 0 ↔ true = t}) ({p ∈ (RR w h).K | p.2 < 0 ↔ false = t}) -/ cases t <;> geo
  rw [mul_mul_mul_comm, v, v, p.eq.1, Wt, prod_union p.eq.2, Wt, Wt]
alias_q cap_eq_q
lemma cap_le_q {t ρ o} (i : B.In N) (r : B.Rf N t ρ o) : ∀ᶠ w : ℕ in atTop, ∀ h ≥ w, 0 ≤ o ∧ II (GG N) ((rr (-(w + 1)) (w + 1) (B.j t) (B.j t)).erase (B.a, B.j t))
    (‖B.Ψ N (RR w (h + (B.j t).natAbs)) t ρ ·‖ₑ ^ 2) 0 ≤ ENNReal.ofReal ((RR w h).z * o) := by
  have r0 := r; obtain ⟨r, O, M, a, c, l⟩ := r
  --> r0 : B.Rf N t ρ o;  r : Lc (fun p => p ∈ bx N ∧ 0 ≤ (B.un t (!t) p).2) ρ;  O : Ω → ℝ;  M : ℝ
  --> a : Ob O;  c : CE (CC N) (fun φ => (ρ fun x => φ (B.un t true x)) * ρ fun x => φ (B.un t false x)) O M
  --> l : ω O + M * E3 ((2 * N + 1) ^ 2) < o
  filter_upwards [RR_big (a.tend.eventually_le_const (lt_sub_iff_add_lt.2 l)), eventually_ge_atTop N] with w l _ h hw
  --> w : ℕ;  l : ∀ h ≥ w, ∫ (x : Ω), O x ∂(RR w h).D.ν ≤ o - M * E3 ((2 * N + 1) ^ 2);  a✝ : N ≤ w;  h : ℕ
  --> hw : h ≥ w
  have := B.ok
  --> this : B.a ≤ 0 ∧ 0 ≤ B.a' ∧ B.b ≤ 0 ∧ 0 ≤ B.b' ∧ B.a < B.a' ∧ B.b < B.b'
  obtain ⟨d, hd, e⟩ : ∃ d, (B.j t).natAbs = d ∧ d = if t then B.b' else -B.b := ⟨_, rfl, by cases t <;> geo⟩
  have : d ≤ N := by revert e; /-> ⊢ (↑d = if t = true then B.b' else -B.b) → d ≤ N -/ cases t <;> geo
  replace c := c.mono (K := (RR w h).K) (by unfold RR CC; /-> ⊢ rr (-↑N) (↑N - 1) (-↑N) (↑N - 1) ⊆ { a := -(↑w + 1), a' := ↑w + 1, b := -(↑h + 1), b' := ↑h + 1, ok := ⋯ }.K -/ geo)
  --> c : CE (RR w h).K (fun φ => (ρ fun x => φ (B.un t true x)) * ρ fun x => φ (B.un t false x)) O M
  let G := rr (-N) N (d - N) (N - d); let C := rr (-N) (N - 1) (d - N) (N - d - 1)
  have k := le_of_abs_le (c.cmp (G := G) (C := C) (by unfold G; geo) (by unfold G RR; geo) (card_rr (N := N) (by omega)) (card_rr (by omega))).2
  --> k : JJ (fun x => decide (x ∈ G)) ((RR w h).S.erase 0) (fun φ => Wt C (RR w h).K φ * ((ρ fun x => φ (B.un t true x)) * ρ fun x => φ (B.un t false x))) 0 - (RR w h).z * ∫ (y : Ω), O y ∂(RR w h).D.ν ≤ M * ((RR w h).z * E3 ((2 * N + 1) ^ 2))
  have f := Part.JJ (R := (rr (-(w + 1)) (w + 1) 0 0).erase 0) (T := {p ∈ (RR w h).S | p.2 ≠ 0}) (S := (RR w h).S.erase 0) (by unfold RR; /-> ⊢ Part ({ a := -(↑w + 1), a' := ↑w + 1, b := -(↑h + 1), b' := ↑h + 1, ok := ⋯ }.S.erase 0) ((rr (-(↑w + 1)) (↑w + 1) 0 0).erase 0) ({p ∈ { a := -(↑w + 1), a' := ↑w + 1, b := -(↑h + 1), b' := ↑h + 1, ok := ⋯ }.S | p.2 ≠ 0}) -/ geo)
    ((lc_Wt C (A := fun _ => True) (by simp)).mul (c.lc (by simp))).1 (c.int C (· ∈ G) 0 (.mk 0 1 0 1) (by unfold RR; /-> ⊢ ∀ p ∈ { a := -(↑w + 1), a' := ↑w + 1, b := -(↑h + 1), b' := ↑h + 1, ok := ⋯ }.S.erase 0, p ≠ 0 ∧ p - kv (decide (min { a := 0, a' := 1, b := 0, b' := 1, ok := ⋯ }.a' 1 ≤ p.1), decide (min { a := 0, a' := 1, b := 0, b' := 1, ok := ⋯ }.b' 1 ≤ p.2)) ∈ { a := -(↑w + 1), a' := ↑w + 1, b := -(↑h + 1), b' := ↑h + 1, ok := ⋯ }.K -/ geo))
  rw [hd]; clear hd
  --> ⊢ 0 ≤ o ∧ II (GG N) … (fun x => ‖B.Ψ N (RR w (h + d)) t ρ x‖ₑ ^ 2) 0 ≤ ENNReal.ofReal ((RR w h).z * o)
  set R := RR w (h + d) with hR
  --> ⊢ 0 ≤ o ∧ II (GG N) … (fun x => ‖B.Ψ N R t ρ x‖ₑ ^ 2) 0 ≤ ENNReal.ofReal ((RR w h).z * o)
  have L : Lc (fun p => p ∈ B.cap t R.S 1 ∨ p ∈ rr (-(w + 1)) (w + 1) (B.j t) (B.j t)) _ :=
    (lc_Wt (CC N) (K := B.cap t R.K 0) (by revert e; unfold R RR cap; cases t <;> geo)).mul (r.mono _ (by revert e; unfold R RR cap un; cases t <;> geo))
  --> L : Lc (fun p => p ∈ B.cap t R.S 1 ∨ p ∈ rr (-(↑w + 1)) (↑w + 1) (B.j t) (B.j t)) fun φ => Wt (CC N) (B.cap t R.K 0) φ * ρ φ
  rw [show JJ _ (filter _ _) _ = fun φ => B.Ψ N R t ρ (φ <| B.un t false ·) ^ 2 from funext fun φ => ?_] at f
  --> f : Integrable (fun φ => (B.Ψ N R t ρ fun x => φ (B.un t false x)) ^ 2) (pn (fun x => decide (x ∈ G)) ((rr (-(↑w + 1)) (↑w + 1) 0 0).erase 0) 0) ∧ JJ (fun x => decide (x ∈ G)) ((RR w h).S.erase 0) (fun φ => Wt C (RR w h).K φ * ((ρ fun x => φ (B.un t true x)) * ρ fun x => φ (B.un t false x))) 0 = JJ (fun x => decide (x ∈ G)) ((rr (-(↑w + 1)) (↑w + 1) 0 0).erase 0) (fun φ => (B.Ψ N R t ρ fun x => φ (B.un t false x)) ^ 2) 0
  · obtain ⟨j, f⟩ := f; have z := (RR w h).z_pos
    --> j : Integrable (fun φ => (B.Ψ N R t ρ fun x => φ (B.un t false x)) ^ 2) (pn (fun x => decide (x ∈ G)) ((rr (-(↑w + 1)) (↑w + 1) 0 0).erase 0) 0)
    --> f : JJ (fun x => decide (x ∈ G)) ((RR w h).S.erase 0) (fun φ => Wt C (RR w h).K φ * ((ρ fun x => φ (B.un t true x)) * ρ fun x => φ (B.un t false x))) 0 = JJ (fun x => decide (x ∈ G)) ((rr (-(↑w + 1)) (↑w + 1) 0 0).erase 0) (fun φ => (B.Ψ N R t ρ fun x => φ (B.un t false x)) ^ 2) 0
    --> z : 0 < (RR w h).z
    have u : _ ≤ (RR w h).z * o := f.ge.trans (by nlinarith [l h hw])
    --> u : JJ (fun x => decide (x ∈ G)) ((rr (-(↑w + 1)) (↑w + 1) 0 0).erase 0) (fun φ => (B.Ψ N R t ρ fun x => φ (B.un t false x)) ^ 2) 0 ≤ (RR w h).z * o
    refine ⟨nonneg_of_mul_nonneg_right ((integral_nonneg fun _ => sq_nonneg _).trans u) z, le_trans (le_of_eq ?_) (ENNReal.ofReal_le_ofReal u)⟩
    --> ⊢ … = ENNReal.ofReal (JJ (fun x => decide (x ∈ G)) ((rr (-(↑w + 1)) (↑w + 1) 0 0).erase 0) (fun φ => (B.Ψ N R t ρ fun x => φ (B.un t false x)) ^ 2) 0)
    have L := (L.JJ (G := GG N) |>.un (‖·‖ₑ)).pow 2
    --> L : Lc (Membership.mem (rr (-(↑w + 1)) (↑w + 1) (B.j t) (B.j t))) fun x => ‖JJ (GG N) (B.cap t R.S 1) (fun φ => Wt (CC N) (B.cap t R.K 0) φ * ρ φ) x‖ₑ ^ 2
    rw [JJ, ofReal_integral_eq_lintegral_ofReal j (.of_forall fun _ => sq_nonneg _)]
    --> ⊢ … = ∫⁻ (x : Site → ℝ), ENNReal.ofReal ((B.Ψ N R t ρ fun x_1 => x (B.un t false x_1)) ^ 2) ∂pn (fun x => decide (x ∈ G)) … 0
    simp only [← Real.enorm_eq_ofReal (sq_nonneg _), enorm_pow]
    --> ⊢ … = ∫⁻ (x : Site → ℝ), ‖B.Ψ N R t ρ fun x_1 => x (B.un t false x_1)‖ₑ ^ 2 ∂…
    exact (L.moveI (q := (0, B.j t)) (by cases t <;> geo)).trans ((pn_lint (L.comp (B := fun _ => True) (B.un t false) (by simp)).1).trans
      (Chart.II (r := (· + (0, B.j t))) (by revert e; unfold G un; cases t <;> geo) L.1 0)).symm
  --> φ : Site → ℝ
  --> ⊢ JJ (fun x => decide (x ∈ G)) ({p ∈ (RR w h).S | p.2 ≠ 0}) (fun φ => Wt C (RR w h).K φ * ((ρ fun x => φ (B.un t true x)) * ρ fun x => φ (B.un t false x))) φ = (B.Ψ N R t ρ fun x => φ (B.un t false x)) ^ 2
  exact B.cap_eq (by omega) r0 e φ
alias_q cap_le_q

end Rc
end
end El

end
end

section

noncomputable section
namespace El
open MeasureTheory ProbabilityTheory Filter Topology Finset
open scoped ENNReal ComplexConjugate
set_option autoImplicit false
attribute [-simp] product_singleton Nat.cast_natAbs Int.natCast_natAbs
section
variable {K G : Finset Site} {ι : Type} {w h N : ℕ} {lam : ℝ} {p q : Site}
lemma CE.add_q {ρ ρ' O O' M M'} (h : CE K ρ O M) (k : CE K ρ' O' M') (a) : CE K (fun φ => a * ρ φ + ρ' φ) (fun y => a * O y + O' y) (|a| * M + M') := by
  simpa using CE.sum (K := K) {0, 1} (if · = 0 then a else 1) (ρ := (if · = 0 then ρ else ρ')) (O := (if · = 0 then O else O'))
    (M := (if · = 0 then M else M')) (by simp [h, k])
alias_q CE.add_q
lemma CE.fsum_q (s : Finset ι) (a : ι → ℝ) {ρ : ι → Cfg → ℝ} {O : ι → Ω → ℝ} {M : ι → ℝ} (h : ∀ i ∈ s, CE K (ρ i) (O i) (M i)) :
    CE K (fun φ => ∑ i ∈ s, a i * ρ i φ) (fun y => ∑ i ∈ s, a i * O i y) (∑ i ∈ s, |a i| * M i) := by
  induction s using Finset.cons_induction with
  --> h : ∀ i ∈ ∅, CE K (ρ i) (O i) (M i)
  --> ⊢ CE K (fun φ => ∑ i ∈ ∅, a i * ρ i φ) (fun y => ∑ i ∈ ∅, a i * O i y) (∑ i ∈ ∅, |a i| * M i)
  | empty => exact .sum ∅ 0 fun _ _ => .one
  --> i : ι;  n : i ∉ s
  --> ih : (∀ i ∈ s, CE K (ρ i) (O i) (M i)) → CE K (fun φ => ∑ i ∈ s, a i * ρ i φ) (fun y => ∑ i ∈ s, a i * O i y) (∑ i ∈ s, |a i| * M i)
  --> h : ∀ i_1 ∈ cons i s n, CE K (ρ i_1) (O i_1) (M i_1)
  --> ⊢ CE K (fun φ => ∑ i ∈ cons i s n, a i * ρ i φ) (fun y => ∑ i ∈ cons i s n, a i * O i y) (∑ i ∈ cons i s n, |a i| * M i)
  | cons i s n ih => rw [forall_mem_cons] at h; /-> h : CE K (ρ i) (O i) (M i) ∧ ∀ x ∈ s, CE K (ρ x) (O x) (M x) -/ simpa only [sum_cons] using h.1.add (ih h.2) _
alias_q CE.fsum_q
lemma ob_ζ_q (x) : Ob (ζ x) := by unfold ζ; /-> ⊢ Ob fun y => pm x.2.2 * η (bnd x) y -/ fun_prop
alias_q ob_ζ_q
attribute [fun_prop] ob_ζ
noncomputable def F2 (k l : Kn) : Fac := if l = k then .mon 2 else .mon 0
lemma F2_prod_q (g : Kn → Fac → ℝ) (h : ∀ x, g x (.mon 0) = 1) (k) : ∏ l, g l (F2 k l) = g k (.mon 2) := by simp only [F2, apply_ite (g _), h]; /-> ⊢ (∏ l, if l = k then g l (Fac.mon 2) else 1) = g k (Fac.mon 2) -/ simp
alias_q F2_prod_q
lemma F2_w_q (k) (x : Kn → ℝ) : ∏ l, (F2 k l).w (x l) = x k ^ 2 * ∏ l, env 0 (x l) := by
  simp only [Fac.w, prod_mul_distrib, F2_prod (fun k F => F.f (x k)) fun _ => pow_zero _]; /-> ⊢ (Fac.mon 2).f (x k) * ∏ x_1, env 0 (x x_1) = x k ^ 2 * ∏ x_1, env 0 (x x_1) -/ rfl
alias_q F2_w_q
noncomputable def lW (v : Kn → ℝ) := (WW one v).log
lemma lW_two_q (v u : Kn → ℝ) : 2 * lW v ≤ lW (v + u) + lW (v - u) + ∑ k, ((dd * u k) ^ 2 * (1 + 3 * (WW (F2 k) v / WW one v)) + (dd * u k) ^ 4 / 2) := by
  generalize e : Finset.sum univ (_ : Kn → ℝ) = x; have p := WW_pos
  --> x : ℝ;  e : ∑ k, ((dd * u k) ^ 2 * (1 + 3 * (WW (F2 k) v / WW one v)) + (dd * u k) ^ 4 / 2) = x
  --> p : ∀ (v : Kn → ℝ), 0 < WW one v  ⊢ 2 * lW v ≤ lW (v + u) + lW (v - u) + x
  have i (F : Kn → Fac) (v : Kn → ℝ) : Integrable fun s => ∏ k, (F k).w (dd * (s - v k)) := (Dcy.prod univ_nonempty fun k => (F k).dw dd_pos.ne' (v k)).int false
  let f (F : Kn → Fac) (v : Kn → ℝ) s := ∏ k, (F k).w (dd * (s - v k)); replace i (F v) : Integrable (f F v) := i F v
  have this (a : ℝ) : ∫ s, (2 + x) * f one v s - ∑ k, ((dd * u k) ^ 2 * (f one v s + 3 * f (F2 k) v s) + (dd * u k) ^ 4 / 2 * f one v s) ≤ ∫ s, a.exp * f one (v + u) s + (x - a).exp * f one (v - u) s := by
    refine integral_mono (by clear_value f; fun_prop) (by clear_value f; fun_prop) fun s => ?_
    --> s : ℝ
    --> ⊢ (2 + x) * f one v s - ∑ k, ((dd * u k) ^ 2 * (f one v s + 3 * f (F2 k) v s) + (dd * u k) ^ 4 / 2 * f one v s) ≤ Real.exp a * f one (v + u) s + Real.exp (x - a) * f one (v - u) s
    have T {a b c y : ℝ} (h : y = (a - c + 1 + (b - c + 1)) * c.exp) : y ≤ a.exp + b.exp := by grw [h, Real.add_one_le_exp, Real.add_one_le_exp]; /-> ⊢ (Real.exp (a - c) + Real.exp (b - c)) * Real.exp c ≤ Real.exp a + Real.exp b -/ simp [add_mul, ← Real.exp_add]
    simp only [f, F2_w]; simp only [one, Fac.w, Fac.mon, pow_zero, one_mul, env, ← Real.exp_sum, ← Real.exp_add]
    apply T (c := ∑ k, (0 * (dd * (s - v k)) ^ 2 - Problem.V (dd * (s - v k)))); generalize Real.exp _ = E; simp [← e, Fintype.sum_prod_type, Problem.V]; /-> E : ℝ  ⊢ (long) -/ ring
  have w (F v) : ∫ s, f F v s = WW F v := rfl
  clear_value f; replace this := this (lW v - lW (v + u)); revert this; simp (disch := intros; fun_prop) only [integral_add, integral_sub, integral_finset_sum, integral_const_mul]; simp only [w]; intro this
  --> this : (2 + x) * WW one v - ∑ x, ((dd * u x) ^ 2 * (WW one v + 3 * WW (F2 x) v) + (dd * u x) ^ 4 / 2 * WW one v) ≤ Real.exp (lW v - lW (v + u)) * WW one (v + u) + Real.exp (x - (lW v - lW (v + u))) * WW one (v - u)
  have z (v) : (lW v).exp = WW one v := Real.exp_log (p v)
  rw [show Finset.sum univ (_ : Kn → ℝ) = x * WW one v by have := p v; rw [← e, sum_mul]; exact sum_congr rfl fun _ _ => by field_simp, Real.exp_sub, z, z, div_mul_cancel₀ _ (p _).ne', ← z (v - u), ← z v, ← Real.exp_add] at this
  --> this : (2 + x) * Real.exp (lW v) - x * Real.exp (lW v) ≤ Real.exp (lW v) + Real.exp (x - (lW v - lW (v + u)) + lW (v - u))
  linarith [(Real.exp_le_exp (x := lW v) (y := x - (lW v - lW (v + u)) + lW (v - u))).1 (by linarith)]
alias_q lW_two_q
noncomputable def dW (φ : Cfg) (p : Site) (m : ℝ) := ∑ k, (lW (cor φ (p - kv k) + Pi.single k m) - lW (cor φ (p - kv k)))
noncomputable def chi (k l : Kn) : ℝ := if l = k then 3 / 4 else -1 / 4
noncomputable def Y2 (p : Site) (φ : Cfg) := ∑ k : Kn × Kn, chi k.1 k.2 ^ 2 * rat (F2 k.2) (p - kv k.1) φ
lemma Y2_nn_q (p φ) : 0 ≤ Y2 p φ := sum_nonneg fun _ _ => mul_nonneg (sq_nonneg _) <| div_nonneg (by simp only [WW, F2_w, env]; positivity) (WW_pos _).le
alias_q Y2_nn_q
noncomputable def X2 (y m : ℝ) := (dd * m) ^ 2 * (3 + 1.5 * y) + (dd * m) ^ 4 * 21 / 32
lemma dW_two_q (φ p m) : -X2 (2 * Y2 p φ) m ≤ dW φ p m + dW φ p (-m) := by
  have e (v k m) : lW (v + Pi.single k m) = lW (v + m • chi k) := congrArg Real.log <| .trans (congrArg _ <| funext fun l => by by_cases h : l = k <;> simp [chi, h] <;> ring) (WW_add _ _ (m / 4))
  have := sum_le_sum (s := univ) fun k _ => lW_two (cor φ (p - kv k)) (m • chi k)
  --> this : ∑ i, 2 * lW (cor φ (p - kv i)) ≤ ∑ i, (lW (cor φ (p - kv i) + m • chi i) + lW (cor φ (p - kv i) - m • chi i) + ∑ k, ((dd * (m • chi i) k) ^ 2 * (1 + 3 * (WW (F2 k) (cor φ (p - kv i)) / WW one (cor φ (p - kv i)))) + (dd * (m • chi i) k) ^ 4 / 2))
  simp only [dW, e, neg_smul, ← sub_eq_add_neg, X2, Y2, rat]; simp [Fintype.sum_prod_type, chi] at this ⊢; linarith
alias_q dW_two_q
lemma Wt_sh_q (h : ∀ k, p - kv k ∈ K) (φ m) : Wt ∅ K (φ + Pi.single p m) = (dW φ p m).exp * Wt ∅ K φ := by
  have e (φ) : Wt ∅ K φ = (∑ c ∈ K, lW (cor φ c)).exp := by simp [Wt, cut, Real.exp_sum, lW, Real.exp_log (WW_pos _)]
  have i : kv.Injective := by decide
  rw [e, e, ← Real.exp_add, Real.exp_eq_exp, ← sub_eq_iff_eq_add, ← sum_sub_distrib, eq_comm]
  --> ⊢ dW φ p m = ∑ x ∈ K, (lW (cor (φ + Pi.single p m) x) - lW (cor φ x))
  refine sum_of_injOn (p - kv ·) (sub_right_injective.comp i).injOn (fun k _ => h k) (fun c _ n => sub_eq_zero.2 ?_) fun k _ => ?_
  --> c : Site;  x✝ : c ∈ K;  n : c ∉ (fun x => p - kv x) '' ↑univ
  --> ⊢ lW (cor (φ + Pi.single p m) c) = lW (cor φ c)
  · congr 1; ext k; /-> k : Kn  ⊢ cor (φ + Pi.single p m) c k = cor φ c k -/ simp [cor, show c + kv k ≠ p from fun e => n ⟨k, by simp [← e]⟩]
  --> k : Kn;  x✝ : k ∈ univ
  --> ⊢ lW (cor φ (p - kv k) + Pi.single k m) - lW (cor φ (p - kv k)) = lW (cor (φ + Pi.single p m) (p - kv k)) - lW (cor φ (p - kv k))
  congr 2; ext l; /-> l : Kn  ⊢ (cor φ (p - kv k) + Pi.single k m) l = cor (φ + Pi.single p m) (p - kv k) l -/ simp [cor, Pi.single_apply, sub_add, sub_eq_zero, i.eq_iff, eq_comm (a := k)]
alias_q Wt_sh_q
noncomputable def tht (y : ℝ) := ∑ m ∈ range 25, (-(X2 y ((m / 2 : ℕ) - 6) + X2 y (((m + 1) / 2 : ℕ) - 6)) / 2).exp
noncomputable def h2 (p q : Site) (φ : Cfg) : ℝ := 0.1315 * 1 + ∑ b : Bool, 0.024 * Y2 (if b then p else q) φ
noncomputable def Tht : Prop := ∀ y ≥ 0, 1 ≤ tht y * (0.1315 + 0.024 * y)
/-- The height difference of two sites is spread over several values. -/
lemma spread_q {S} (t : Tht) (l : ∀ c ∈ K, ∀ k, c + kv k ∈ S) (o : (∀ k, p - kv k ∈ K) ∧ (∀ k, q - kv k ∈ K) ∧ q ∈ G ∧ q ∈ S ∧ p.1 + 2 ≤ q.1) :
    II (· ∈ G) {q} (II (· ∈ G) (S \ {p, q}) (We K) · ^ 2) 0 ≤ II (· ∈ G) (S.erase p) (We K) 0 * II (· ∈ G) (S.erase p) (fun φ => .ofReal (Wt ∅ K φ * h2 p q φ)) 0 := by
  obtain ⟨a, b, g, s, o⟩ := o; have n : p ≠ q := by geo
  --> a : ∀ (k : Kn), p - kv k ∈ K;  b : ∀ (k : Kn), q - kv k ∈ K;  g : q ∈ G;  s : q ∈ S
  --> o : p.1 + 2 ≤ q.1
  have P : Part (S.erase p) {q} (S \ {p, q}) := fun i => by by_cases h : i = q <;> simp [h, s, n.symm, and_comm]
  have M : Measurable fun φ => ENNReal.ofReal (Wt ∅ K φ * h2 p q φ) := by unfold Wt h2 Y2 rat; /-> ⊢ Measurable fun φ => ENNReal.ofReal ((∏ c ∈ K, cut (decide (c ∈ ∅)) (cor φ c) * WW one (cor φ c)) * (0.1315 * 1 + ∑ b, 24e-3 * ∑ k, chi k.1 k.2 ^ 2 * (WW (F2 k.2) (cor φ ((if b = true then p else q) - kv k.1)) / WW one (cor φ ((if b = true then p else q) - kv k.1))))) -/ fun_prop
  have L : Lc (· ∈ ({p, q} : Finset _)) (II (· ∈ G) (S \ {p, q}) (We K)) := (lc_We fun c m k => by rw [Finset.mem_sdiff]; have := l c m k; tauto).II
  --> L : Lc (fun x => x ∈ {p, q}) (II (fun x => decide (x ∈ G)) (S \ {p, q}) (We K))
  rw [P.II M, ← congrFun ((Lc.const _).pull (meas_II M))]
  --> ⊢ … ≤ II (fun x => decide (x ∈ G)) {q} (fun ψ => … * II (fun x => decide (x ∈ G)) (S \ {p, q}) … ψ) 0
  simp only [show ∀ F, II (· ∈ G) {q} F = _ from fun F => lmarginal_singleton F q, g, decide_true, mu.eq_1 true, if_true, emb_int.lintegral_map]; refine lintegral_mono fun j => ?_
  --> j : ℤ
  --> ⊢ II (fun x => decide (x ∈ G)) (S \ {p, q}) (We K) (Function.update 0 q ↑j) ^ 2 ≤ … * II (fun x => decide (x ∈ G)) (S \ {p, q}) … (Function.update 0 q ↑j)
  let sh (m b : ℕ) : Cfg := Pi.single p (-(((m + 1 - b) / 2 : ℕ) - 6 : ℝ)) + Pi.single q (((m + b) / 2 : ℕ) - 6 : ℝ)
  refine (II_cs (F := fun φ => ∑ m ∈ range 25, 2⁻¹ * ∑ b ∈ range 2, We K (φ + sh m b)) (by fun_prop) M fun φ => ?_).trans (mul_le_mul_left ?_ _)
  --> φ : Site → ℝ
  --> ⊢ We K φ ^ 2 ≤ (∑ m ∈ range 25, 2⁻¹ * ∑ b ∈ range 2, We K (φ + sh m b)) * ENNReal.ofReal (Wt ∅ K φ * h2 p q φ)
  · have W (φ) : 0 ≤ Wt ∅ K φ := Wt_nn
    have e (x y) : Wt ∅ K (φ + (Pi.single p x + Pi.single q y)) = (dW φ q y + dW φ p x).exp * Wt ∅ K φ := by
      rw [← add_assoc, Wt_sh b, Wt_sh a, Real.exp_add, mul_assoc]; congr 2; unfold dW cor; /-> ⊢ ∑ k, (lW ((fun k_1 => (φ + Pi.single p x) (q - kv k + kv k_1)) + Pi.single k y) - lW fun k_1 => (φ + Pi.single p x) (q - kv k + kv k_1)) = ∑ k, (lW ((fun k_1 => φ (q - kv k + kv k_1)) + Pi.single k y) - lW fun k_1 => φ (q - kv k + kv k_1)) -/ simp [show ∀ k l, q - kv k + kv l ≠ p by clear * - o; geo]
    simp only [We_eq, Real.enorm_eq_ofReal (W _)]; replace W := W φ; rw [show (2⁻¹ : ℝ≥0∞) = .ofReal 2⁻¹ by simp [ENNReal.ofReal_inv_of_pos]]
    --> W : 0 ≤ Wt ∅ K φ
    --> ⊢ ENNReal.ofReal (Wt ∅ K φ) ^ 2 ≤ (∑ x ∈ range 25, ENNReal.ofReal 2⁻¹ * ∑ x_1 ∈ range 2, ENNReal.ofReal (Wt ∅ K (φ + sh x x_1))) * …
    simp (disch := intros; positivity) only [sh, e, ← ENNReal.ofReal_sum_of_nonneg, ← ENNReal.ofReal_mul, ← ENNReal.ofReal_pow]; gcongr
    --> ⊢ Wt ∅ K φ ^ 2 ≤ (∑ i ∈ range 25, 2⁻¹ * ∑ i_1 ∈ range 2, Real.exp (dW φ q (↑((i + i_1) / 2) - 6) + dW φ p (-(↑((i + 1 - i_1) / 2) - 6))) * Wt ∅ K φ) * (Wt ∅ K φ * h2 p q φ)
    simp only [← sum_mul, ← mul_assoc]; have := Y2_nn p φ; have := Y2_nn q φ; replace t := t (Y2 p φ + Y2 q φ) (by positivity)
    --> this✝ : 0 ≤ Y2 p φ;  this : 0 ≤ Y2 q φ
    --> t : 1 ≤ tht (Y2 p φ + Y2 q φ) * (0.1315 + 24e-3 * (Y2 p φ + Y2 q φ))
    --> ⊢ Wt ∅ K φ ^ 2 ≤ (∑ i ∈ range 25, 2⁻¹ * ∑ i_1 ∈ range 2, …) * Wt ∅ K φ * Wt ∅ K φ * h2 p q φ
    have k : 0 ≤ h2 p q φ := by simp [h2]; /-> ⊢ 0 ≤ 0.1315 + (24e-3 * Y2 p φ + 24e-3 * Y2 q φ) -/ positivity
    grw [← show tht (Y2 p φ + Y2 q φ) ≤ (range 25).sum _ from ?_]; simp [h2]; /-> ⊢ Wt ∅ K φ ^ 2 ≤ tht (Y2 p φ + Y2 q φ) * Wt ∅ K φ * Wt ∅ K φ * (0.1315 + (24e-3 * Y2 p φ + 24e-3 * Y2 q φ)) -/ linear_combination Wt ∅ K φ ^ 2 * t
    --> ⊢ tht (Y2 p φ + Y2 q φ) ≤ ∑ i ∈ range 25, …
    rw [← mul_le_mul_iff_right₀ two_pos, two_mul (Finset.sum ..)]; nth_rw 1 [← sum_range_reflect]; rw [← sum_add_distrib, tht, mul_sum]; gcongr 1 with m l
    --> m : ℕ;  l : m ∈ range 25
    --> ⊢ 2 * Real.exp (-(X2 (Y2 p φ + Y2 q φ) (↑(m / 2) - 6) + X2 (Y2 p φ + Y2 q φ) (↑((m + 1) / 2) - 6)) / 2) ≤ 2⁻¹ * ∑ i ∈ range 2, Real.exp (dW φ q (↑((25 - 1 - m + i) / 2) - 6) + dW φ p (-(↑((25 - 1 - m + 1 - i) / 2) - 6))) + 2⁻¹ * ∑ i ∈ range 2, Real.exp (dW φ q (↑((m + i) / 2) - 6) + dW φ p (-(↑((m + 1 - i) / 2) - 6)))
    have T {a b c d x : ℝ} (h : 4 * x ≤ a + b + c + d) : 2 * x.exp ≤ 2⁻¹ * (a.exp + b.exp) + 2⁻¹ * (c.exp + d.exp) := by
      have e (a) := (le_div_iff₀ x.exp_pos).1 (Real.exp_sub a x ▸ (a - x).add_one_le_exp); /-> e : ∀ (a : ℝ), (a - x + 1) * Real.exp x ≤ Real.exp a -/ linear_combination (e a + e b + e c + e d + x.exp * h) / 2
    have e (a b : ℕ) (h : a + b = 12) : (a - 6 : ℝ) = -(b - 6) := by rify at h; /-> h : ↑a + ↑b = 12 -/ linarith
    rw [mem_range] at l; simp only [sum_range_succ _ 1, sum_range_one, add_zero, Nat.sub_zero, Nat.add_sub_cancel]; apply T; rw [e ((24 - m) / 2) ((m + 1) / 2) (by omega), e ((24 - m + 1) / 2) (m / 2) (by omega), neg_neg, neg_neg]
    --> l : m < 25
    --> ⊢ 4 * … ≤ dW φ q (-(↑((m + 1) / 2) - 6)) + dW φ p (↑(m / 2) - 6) + (dW φ q (-(↑(m / 2) - 6)) + dW φ p (↑((m + 1) / 2) - 6)) + (dW φ q (↑(m / 2) - 6) + dW φ p (-(↑((m + 1) / 2) - 6))) + (dW φ q (↑((m + 1) / 2) - 6) + dW φ p (-(↑(m / 2) - 6)))
    generalize ((m / 2 : ℕ) - 6 : ℝ) = x, (((m + 1) / 2 : ℕ) - 6 : ℝ) = y; have d := dW_two φ; unfold X2 at d ⊢; /-> x y : ℝ;  d : ∀ (p : Site) (m : ℝ), -((dd * m) ^ 2 * (3 + 1.5 * (2 * Y2 p φ)) + (dd * m) ^ 4 * 21 / 32) ≤ dW φ p m + dW φ p (-m)  ⊢ 4 * (-((dd * x) ^ 2 * (3 + 1.5 * (Y2 p φ + Y2 q φ)) + (dd * x) ^ 4 * 21 / 32 + ((dd * y) ^ 2 * (3 + 1.5 * (Y2 p φ + Y2 q φ)) + (dd * y) ^ 4 * 21 / 32)) / 2) ≤ dW φ q (-y) + dW φ p x + (dW φ q (-x) + dW φ p y) + (dW φ q x + dW φ p (-y)) + (dW φ q y + dW φ p (-x)) -/ linarith [d p x, d p y, d q x, d q y]
  --> ⊢ II (fun x => decide (x ∈ G)) (S \ {p, q}) (fun φ => ∑ m ∈ range 25, 2⁻¹ * ∑ b ∈ range 2, We K (φ + sh m b)) (Function.update 0 q ↑j) ≤ …
  grw [II_ins q meas_We ⟨P, by simpa⟩ 0 (j - 12), ← ENNReal.sum_le_tsum ((range 25).map Nat.castEmbedding), sum_map, ← pn_lint (by fun_prop)]
  --> ⊢ ∫⁻ (ψ : Site → ℝ), ∑ m ∈ range 25, 2⁻¹ * ∑ b ∈ range 2, We K (ψ + sh m b) ∂pn (fun x => decide (x ∈ G)) (S \ {p, q}) (Function.update 0 q ↑j) ≤ ∑ x ∈ range 25, II (fun x => decide (x ∈ G)) (S \ {p, q}) (We K) (Function.update 0 q (↑(j - 12) + ↑(Nat.castEmbedding x)))
  simp (disch := intros; fun_prop) only [lintegral_finset_sum, lintegral_const_mul]; gcongr with m
  --> m : ℕ;  a✝ : m ∈ range 25
  --> ⊢ 2⁻¹ * ∑ b ∈ range 2, ∫⁻ (a : Site → ℝ), We K (a + sh m b) ∂… ≤ II (fun x => decide (x ∈ G)) (S \ {p, q}) (We K) (Function.update 0 q (↑(j - 12) + ↑(Nat.castEmbedding m)))
  rw [sum_eq_card_nsmul fun b l => ?_]; /-> ⊢ 2⁻¹ * #(range 2) • ?m.1563 ≤ … -/ (rw [card_range, nsmul_eq_mul, Nat.cast_ofNat, ENNReal.inv_mul_cancel_left] <;> simp)
  --> b : ℕ;  l : b ∈ range 2
  --> ⊢ ∫⁻ (a : Site → ℝ), We K (a + sh m b) ∂pn (fun x => decide (x ∈ G)) (S \ {p, q}) (Function.update 0 q ↑j) = II (fun x => decide (x ∈ G)) (S \ {p, q}) (We K) (Function.update 0 q (↑(j - 12) + ↑(Nat.castEmbedding m)))
  refine .trans ?_ (L.2 (Function.update (0 : Cfg) q j + sh m b) _ (6 - ((m + 1 - b) / 2 : ℕ)) ?_)
  --> ⊢ … = II (fun x => decide (x ∈ G)) (S \ {p, q}) (We K) (Function.update 0 q ↑j + sh m b)
  · rw [pn_lint (by fun_prop)]; refine lintegral_congr fun y => congrArg (We K) (funext fun i => ?_)
    --> y : (i : ↥(S \ {p, q})) → (fun x => ℝ) ↑i;  i : Site
    --> ⊢ (Function.updateFinset (Function.update 0 q ↑j) (S \ {p, q}) y + sh m b) i = Function.updateFinset (Function.update 0 q ↑j + sh m b) (S \ {p, q}) y i
    simp only [Function.updateFinset, Pi.add_apply]; split_ifs with h; simp at h; simp [sh, h]; /-> h : i ∉ S \ {p, q}  ⊢ Function.update 0 q (↑j) i + sh m b i = Function.update 0 q (↑j) i + sh m b i -/ rfl
  --> ⊢ ∀ i ∈ {p, q}, (Function.update 0 q ↑j + sh m b) i = Function.update 0 q … i + ↑(6 - ↑((m + 1 - b) / 2))
  have : (m + 1 - b) / 2 + (m + b) / 2 = m := by revert l; /-> l : ∀ c ∈ K, ∀ (k : Kn), c + kv k ∈ S  ⊢ b ∈ range 2 → (m + 1 - b) / 2 + (m + b) / 2 = m -/ geo
  unfold sh; generalize (m + 1 - b) / 2 = x, (m + b) / 2 = y at this ⊢; simp [n, n.symm, ← this]; /-> x y : ℕ;  this : x + y = m  ⊢ ↑j + (↑y - 6) = ↑j - 12 + (↑x + ↑y) + (6 - ↑x) -/ ring
alias_q spread_q
lemma ce_h2_q (o : (∀ k, p - kv k ∈ K) ∧ ∀ k, q - kv k ∈ K) : ∃ M ≤ 1, CE K (h2 p q) (fun y => 0.1315 * 1 + ∑ b : Bool, 0.024 * ∑ k : Kn × Kn, chi k.1 k.2 ^ 2 * ζ ((if b then p else q) - kv k.1, k.2) y ^ 2) M := by
  refine ⟨_, ?_, CE.one.add (.fsum _ _ fun b _ => .fsum (M := fun _ => (Fac.mon 2).K) _ _ fun k _ => ?_) _⟩
  --> ⊢ |0.1315| * 1 + ∑ i, |24e-3| * ∑ i, |chi i.1 i.2 ^ 2| * (Fac.mon 2).K ≤ 1
  · norm_num [Fintype.sum_prod_type, chi, Fac.K, Fac.mon]; linarith [Real.exp_one_lt_three, Real.exp_le_exp.2 (show 67 / 100 ≤ 1 by norm_num)]
  --> b : Bool;  x✝¹ : b ∈ univ;  k : Kn × Kn;  x✝ : k ∈ univ
  --> ⊢ CE K (rat (F2 k.2) ((if b = true then p else q) - kv k.1)) (fun y => …) (Fac.mon 2).K
  have := CE.of (K := K) {(if b then p else q) - kv k.1} (fun _ => F2 k.2) (by cases b <;> simp [o]) fun _ _ => by unfold F2; /-> x✝ : Kn  ⊢ (if x✝ = k.2 then Fac.mon 2 else Fac.mon 0).t ≤ 1 -/ split_ifs <;> norm_num [Fac.mon]
  --> this : CE K (fun φ => ∏ c ∈ {(if b = true then p else q) - kv k.1}, rat (F2 k.2) c φ) (fun y => ∏ c ∈ {(if b = true then p else q) - kv k.1}, ∏ k_1, (F2 k.2 k_1).f (ζ (c, k_1) y)) (∏ c ∈ {(if b = true then p else q) - kv k.1}, ∏ k_1, (F2 k.2 k_1).K)
  simpa only [prod_singleton, F2_prod (fun _ => Fac.K) (by simp [Fac.K, Fac.mon]), fun c y => F2_prod (fun k F => F.f (ζ (c, k) y)) fun _ => pow_zero _] using! this
alias_q ce_h2_q
lemma CE.lint_q {R : Rc} {ρ O M n o} (c : CE R.K ρ O M) (m : M ≤ 1) (r : ∀ φ, 0 ≤ ρ φ) (e : E3 n < 1e-8) (k : #G ≤ n) (g : G ⊆ R.S ∧ 0 ∈ G ∧ p ∈ G) (l : ∫ y, O y ∂ R.D.ν ≤ o) :
    II (· ∈ G) (R.S.erase p) (fun φ => .ofReal (Wt ∅ R.K φ * ρ φ)) 0 ≤ .ofReal (R.z * (o + 1e-8)) := by
  have L := ((lc_Wt ∅ fun _ => R.cor_mem).mul (c.lc (A := (· ∈ R.S)) fun _ => R.cor_mem)).un ENNReal.ofReal
  --> L : Lc (Membership.mem R.S) fun x => ENNReal.ofReal (Wt ∅ R.K x * ρ x)
  rw [L.moveI (q := 0) ⟨⟨g.1 g.2.2, by simp [g]⟩, g.1 g.2.1, by simp [g]⟩, ← pn_lint L.1, ← ofReal_integral_eq_lintegral_ofReal (c.int _ _ _ R fun p => by have := R.ok; simp [kv, Prod.ext_iff]; omegas) (.of_forall fun _ => mul_nonneg Wt_nn (r _))]
  --> ⊢ ENNReal.ofReal (∫ (x : Cfg), Wt ∅ R.K x * ρ x ∂pn (fun x => decide (x ∈ G)) (R.S.erase 0) 0) ≤ ENNReal.ofReal (R.z * (o + 1e-8))
  have z := R.z_pos; have : 0 ≤ E3 n := by have := E2_nn n; unfold E3; /-> z : 0 < R.z;  this : 0 ≤ E2 n  ⊢ 0 ≤ E2 n + 4 * ↑n * Real.exp (-uu ^ 2) * (1 + E2 n) -/ positivity
  --> z : 0 < R.z
  have h := le_of_abs_le (c.cmp (C := ∅) g.2.1 g.1 k n.zero_le).2; grw [m, e, JJ] at h; gcongr; /-> h : ∫ (ψ : Site → ℝ), Wt ∅ R.K ψ * ρ ψ ∂pn (fun x => decide (x ∈ G)) (R.S.erase 0) 0 - R.z * ∫ (y : Ω), O y ∂ R.D.ν < 1 * (R.z * 1e-8)  ⊢ ∫ (x : Cfg), Wt ∅ R.K x * ρ x ∂pn (fun x => decide (x ∈ G)) (R.S.erase 0) 0 ≤ R.z * (o + 1e-8) -/ nlinarith
alias_q CE.lint_q
attribute [local irreducible] rr Wt pn
namespace Rc
variable (B : Rc)
noncomputable def Ac (N : ℕ) : Prop := B.a + 2 ≤ B.a' ∧ Tht ∧ m2 ≤ 0.3661 ∧ E3 ((2 * N + 1) ^ 2) < 1e-8
noncomputable def Rg (N : ℕ) (t : Bool) (ρ : Cfg → ℝ) (o : ℝ) : Prop := B.Rf N t ρ o ∨ ρ = (fun _ => 1) ∧ o = 0.43 ∧ B.Ac N
lemma Rg.rf_q {B : Rc} {t ρ o} (r : B.Rg N t ρ o) : ∃ o, B.Rf N t ρ o := r.elim (⟨_, ·⟩) fun h => h.1 ▸ ⟨_, .const _, _, _, .const 1, by simpa using CE.one, lt_add_one (_ + 1 * _)⟩
alias_q Rg.rf_q
lemma cap2_q {t ρ o} (i : B.In N) (r : B.Rg N t ρ o) : ∀ᶠ w : ℕ in atTop, ∀ h ≥ w, 0 ≤ o ∧ II (GG N) {(B.a', B.j t)} (II (GG N) (rr (-(w + 1)) (w + 1) (B.j t) (B.j t) \ {(B.a, B.j t), (B.a', B.j t)})
    (‖B.Ψ N (RR w (h + (B.j t).natAbs)) t ρ ·‖ₑ ^ 2) · ^ 2) 0 ≤ ENNReal.ofReal ((RR w h).z * o) ^ 2 := by
  obtain ⟨o', f⟩ := r.rf; have := B.ok
  --> o' : ℝ;  f : B.Rf N t ρ o';  this : B.a ≤ 0 ∧ 0 ≤ B.a' ∧ B.b ≤ 0 ∧ 0 ≤ B.b' ∧ B.a < B.a' ∧ B.b < B.b'
  have P {R} : Lc (fun _ => True) (‖B.Ψ N R t ρ ·‖ₑ) := ((lc_Wt _ (by simp)).mul (f.1.mono _ (by simp))).JJ.un _
  --> P : ∀ {R : Rc}, Lc (fun x => True) fun x => ‖B.Ψ N R t ρ x‖ₑ
  rcases r with r | ⟨rfl, rfl, n, T, m, e⟩; swap
  --> f : B.Rf N t (fun x => 1) o';  P : ∀ {R : Rc}, Lc (fun x => True) fun x => ‖B.Ψ N R t (fun x => 1) x‖ₑ
  --> n : B.a + 2 ≤ B.a';  T : Tht;  m : m2 ≤ 0.3661;  e : E3 ((2 * N + 1) ^ 2) < 1e-8
  --> ⊢ ∀ᶠ (w : ℕ) in atTop, ∀ h ≥ w, 0 ≤ 0.43 ∧ II (GG N) {(B.a', B.j t)} (fun x => II (GG N) … (fun x => ‖B.Ψ N (RR w (h + (B.j t).natAbs)) t (fun x => 1) x‖ₑ ^ 2) x ^ 2) 0 ≤ ENNReal.ofReal ((RR w h).z * 0.43) ^ 2
  · have u {O : Ω → ℝ} (o) (a : Ob O) (l : ω O < o) := RR_big (a.tend.eventually_le_const l)
    --> u : ∀ {O : Ω → ℝ} (o : ℝ), Ob O → ω O < o → ∀ᶠ (w : ℕ) in atTop, ∀ h ≥ w, ∫ (x : Ω), O x ∂(RR w h).D.ν ≤ o
    filter_upwards [eventually_ge_atTop N, u (O := fun y => 0.1315 * 1 + ∑ b : Bool, 0.024 * ∑ k : Kn × Kn, chi k.1 k.2 ^ 2 * ζ ((if b then (B.a, 0) else (B.a', 0)) - kv k.1, k.2) y ^ 2) 0.1845 (by fun_prop)
      (by wlin; simp only [ζ_sq, ω_sq]; norm_num [Fintype.sum_prod_type, chi]; linarith)] with w _ l h hw
    --> w : ℕ;  a✝ : N ≤ w
    --> l : ∀ h ≥ w, ∫ (x : Ω), 0.1315 * 1 + ∑ b, 24e-3 * ∑ k, chi k.1 k.2 ^ 2 * ζ ((if b = true then (B.a, 0) else (B.a', 0)) - kv k.1, k.2) x ^ 2 ∂(RR w h).D.ν ≤ 0.1845
    --> h : ℕ;  hw : h ≥ w
    obtain ⟨d, hd, j⟩ : ∃ d, (B.j t).natAbs = d ∧ d = if t then B.b' else -B.b := ⟨_, rfl, by cases t <;> geo⟩
    have : d ≤ N := by revert j; cases t <;> geo
    let G := rr (-N) N (d - N) (N - d); have g : G ⊆ (RR w h).S ∧ 0 ∈ G ∧ (B.a, 0) ∈ G := by unfold G RR; /-> ⊢ rr (-↑N) (↑N) (↑d - ↑N) (↑N - ↑d) ⊆ { a := -(↑w + 1), a' := ↑w + 1, b := -(↑h + 1), b' := ↑h + 1, ok := ⋯ }.S ∧ 0 ∈ rr (-↑N) (↑N) (↑d - ↑N) (↑N - ↑d) ∧ (B.a, 0) ∈ rr (-↑N) (↑N) (↑d - ↑N) (↑N - ↑d) -/ geo
    obtain ⟨M, m, c⟩ := ce_h2 (K := (RR w h).K) (p := (B.a, 0)) (q := (B.a', 0)) (by unfold RR; /-> ⊢ (∀ (k : Kn), (B.a, 0) - kv k ∈ { a := -(↑w + 1), a' := ↑w + 1, b := -(↑h + 1), b' := ↑h + 1, ok := ⋯ }.K) ∧ ∀ (k : Kn), (B.a', 0) - kv k ∈ { a := -(↑w + 1), a' := ↑w + 1, b := -(↑h + 1), b' := ↑h + 1, ok := ⋯ }.K -/ geo)
    --> M : ℝ;  m : M ≤ 1
    --> c : CE (RR w h).K (h2 (B.a, 0) (B.a', 0)) (fun y => 0.1315 * 1 + ∑ b, 24e-3 * ∑ k, chi k.1 k.2 ^ 2 * ζ ((if b = true then (B.a, 0) else (B.a', 0)) - kv k.1, k.2) y ^ 2) M
    have a := CE.one.lint le_rfl (by simp) e (card_rr (by omega)) g (o := 1) (by simp); simp only [mul_one, ← Real.enorm_eq_ofReal Wt_nn, ← We_eq] at a
    --> a : II (fun x => decide (x ∈ rr (-↑N) (↑N) (↑d - ↑N) (↑N - ↑d))) ((RR w h).S.erase (B.a, 0)) (fun φ => We (RR w h).K φ) 0 ≤ ENNReal.ofReal ((RR w h).z * (1 + 1e-8))
    have s := (spread (G := G) T (fun _ => (RR w h).cor_mem) (by unfold G RR; geo)).trans (mul_le_mul' a (c.lint m (fun φ => by grw [h2, ← sum_nonneg fun _ _ => mul_nonneg (by norm_num) (Y2_nn _ φ)]; norm_num) e (card_rr (by omega)) g (l h hw)))
    --> s : II (fun x => decide (x ∈ G)) {(B.a', 0)} (fun x => II (fun x => decide (x ∈ G)) ((RR w h).S \ {(B.a, 0), (B.a', 0)}) (We (RR w h).K) x ^ 2) 0 ≤ ENNReal.ofReal ((RR w h).z * (1 + 1e-8)) * ENNReal.ofReal ((RR w h).z * (0.1845 + 1e-8))
    have z := (RR w h).z_pos; refine ⟨by norm_num, le_trans ?_ (s.trans (by rw [← ENNReal.ofReal_mul (by positivity), ← ENNReal.ofReal_pow (by positivity)]; gcongr; /-> z : 0 < (RR w h).z  ⊢ (RR w h).z * (1 + 1e-8) * ((RR w h).z * (0.1845 + 1e-8)) ≤ ((RR w h).z * 0.43) ^ 2 -/ nlinarith))⟩
    --> z : 0 < (RR w h).z
    --> ⊢ … ≤ II (fun x => decide (x ∈ G)) {(B.a', 0)} (fun x => II (fun x => decide (x ∈ G)) ((RR w h).S \ {(B.a, 0), (B.a', 0)}) (We (RR w h).K) x ^ 2) 0
    rw [hd]; clear hd s a c l
    --> ⊢ II (GG N) {(B.a', B.j t)} (fun x => II (GG N) … (fun x => ‖B.Ψ N (RR w (h + d)) t (fun x => 1) x‖ₑ ^ 2) x ^ 2) 0 ≤ …
    refine (Chart.II (G := (· ∈ G)) (S := {(B.a', 0)}) (e := B.un t false) (r := (· + (0, B.j t))) (by revert j; unfold G un; cases t <;> geo) ((meas_II (P.pow 2).1).pow_const 2) 0).ge.trans (II_mono fun φ => pow_le_pow_left' ?_ 2)
    --> φ : Site → ℝ
    --> ⊢ (II (GG N) … … fun x => φ (B.un t false x)) ≤ II (fun x => decide (x ∈ G)) … (We (RR w h).K) φ
    rw [Part.II (R := rr (-(w + 1)) (w + 1) 0 0 \ {(B.a, 0), (B.a', 0)}) (T := {p ∈ (RR w h).S | p.2 ≠ 0}) (by unfold RR; geo) meas_We]
    --> ⊢ … ≤ II (fun x => decide (x ∈ G)) (rr (-(↑w + 1)) (↑w + 1) 0 0 \ {(B.a, 0), (B.a', 0)}) (II (fun x => decide (x ∈ G)) ({p ∈ (RR w h).S | p.2 ≠ 0}) (We (RR w h).K)) φ
    refine (Chart.II (G := (· ∈ G)) (r := (· + (0, B.j t))) ?_ (P.pow 2).1 φ).ge.trans (II_mono fun φ => ?_); /-> ⊢ Chart (fun x => decide (x ∈ G)) … (GG N) (rr (-(↑w + 1)) (↑w + 1) (B.j t) (B.j t) \ {(B.a, B.j t), (B.a', B.j t)}) (B.un t false) fun x => x + (0, B.j t) -/ (revert j; unfold G un; /-> ⊢ (↑d = if t = true then B.b' else -B.b) → Chart (fun x => decide (x ∈ rr (-↑N) (↑N) (↑d - ↑N) (↑N - ↑d))) … (GG N) … (af (false, false) (0, if false = true then B.j t else -B.j t)) fun x => x + (0, B.j t) -/ cases t <;> geo)
    --> ⊢ ‖B.Ψ N (RR w (h + d)) t (fun x => 1) fun x => φ (B.un t false x)‖ₑ ^ 2 ≤ II (fun x => decide (x ∈ G)) ({p ∈ (RR w h).S | p.2 ≠ 0}) (We (RR w h).K) φ
    rw [← enorm_pow, ← B.cap_eq (by omega) f j]; /-> ⊢ ‖JJ (fun x => decide (x ∈ rr (-↑N) (↑N) (↑d - ↑N) (↑N - ↑d))) ({p ∈ (RR w h).S | p.2 ≠ 0}) (fun φ => Wt (rr (-↑N) (↑N - 1) (↑d - ↑N) (↑N - ↑d - 1)) (RR w h).K φ * (1 * 1)) φ‖ₑ ≤ … -/ exact JJ_II fun _ => by simpa using Wt_le
  --> r : B.Rf N t ρ o
  filter_upwards [B.cap_le i r, eventually_ge_atTop N] with w c _ h l; refine ⟨(c h l).1, le_trans ?_ (pow_le_pow_left' (c h l).2 2)⟩
  --> w : ℕ
  --> c : ∀ h ≥ w, 0 ≤ o ∧ II (GG N) ((rr (-(↑w + 1)) (↑w + 1) (B.j t) (B.j t)).erase (B.a, B.j t)) (fun x => ‖B.Ψ N (RR w (h + (B.j t).natAbs)) t ρ x‖ₑ ^ 2) 0 ≤ ENNReal.ofReal ((RR w h).z * o)
  --> a✝ : N ≤ w;  h : ℕ;  l : h ≥ w
  --> ⊢ … ≤ II (GG N) ((rr (-(↑w + 1)) (↑w + 1) (B.j t) (B.j t)).erase (B.a, B.j t)) (fun x => ‖B.Ψ N (RR w (h + (B.j t).natAbs)) t ρ x‖ₑ ^ 2) 0 ^ 2
  · rw [Part.II (S := (rr (-(w + 1)) (w + 1) (B.j t) (B.j t)).erase (B.a, B.j t)) (R := {(B.a', B.j t)}) (T := rr (-(w + 1)) (w + 1) (B.j t) (B.j t) \ {(B.a, B.j t), (B.a', B.j t)}) (by geo) (P.pow 2).1]
    --> ⊢ … ≤ II (GG N) {(B.a', B.j t)} (II (GG N) (rr (-(↑w + 1)) (↑w + 1) (B.j t) (B.j t) \ {(B.a, B.j t), (B.a', B.j t)}) fun x => …) 0 ^ 2
    simp only [II, lmarginal_singleton, show GG N (B.a', B.j t) = true by cases t <;> geo, mu.eq_1 true, if_true, emb_int.lintegral_map, lintegral_count]
    --> ⊢ ∑' (a : ℤ), (∫⋯∫⁻_… \ {(B.a, B.j t), (B.a', B.j t)}, … ∂fun x => mu (GG N x)) (Function.update 0 (B.a', B.j t) ↑a) ^ 2 ≤ (∑' (a : ℤ), (∫⋯∫⁻_rr (-(↑w + 1)) (↑w + 1) (B.j t) (B.j t) \ {(B.a, B.j t), (B.a', B.j t)}, fun x => ‖B.Ψ N (RR w (h + (B.j t).natAbs)) t ρ x‖ₑ ^ 2 ∂fun x => mu (GG N x)) (Function.update 0 (B.a', B.j t) ↑a)) ^ 2
    rw [sq (tsum _), ← ENNReal.tsum_mul_left]; gcongr 1 with n; /-> n : ℤ  ⊢ … (Function.update 0 (B.a', B.j t) ↑n) ^ 2 ≤ … * (∫⋯∫⁻_rr (-(↑w + 1)) (↑w + 1) (B.j t) (B.j t) \ {(B.a, B.j t), (B.a', B.j t)}, fun x => ‖B.Ψ N (RR w (h + (B.j t).natAbs)) t ρ x‖ₑ ^ 2 ∂fun x => mu (GG N x)) (Function.update 0 (B.a', B.j t) ↑n) -/ grw [← ENNReal.le_tsum n, sq]
alias_q cap2_q
lemma ex_le_q {ρ : Bool → Cfg → ℝ} {o : Bool → ℝ} {ε} (i : B.In N) (r : ∀ t, B.Rg N t (ρ t) (o t)) (e : e4 ^ (2 * N + 1) < Real.exp ε)
    (l : ∀ᶠ w in atTop, lam ≤ LL (w + 1) - LL w) : ∀ᶠ w in atTop, ∀ᶠ h in atTop,
    II (GG N) (B.Bd.erase (B.a, B.b)) (‖Ex N ((RR w h).S \ B.S) ((RR w h).K \ B.K) (∏ t, ρ t ·) ·‖ₑ ^ 2) 0 ≤
    ENNReal.ofReal ((RR w h).z ^ 2 * (B.m * (4 * ε - 2 * B.n * lam)).exp) * ∏ t, ENNReal.ofReal (o t) := by
  have T {u : ℕ → ℝ} {c} (h : ∀ᶠ n in atTop, c ≤ u (n + 1) - u n) (d : ℕ) : ∀ᶠ n in atTop, u (2 * (n + 1 - d)) ≤ u (2 * (n + 1)) - 2 * d * c := by
    obtain ⟨m, h⟩ := eventually_atTop.1 h
    --> m : ℕ;  h : ∀ (b : ℕ), m ≤ b → c ≤ u (b + 1) - u b
    filter_upwards [eventually_ge_atTop (m + d)] with n l
    --> n : ℕ;  l : m + d ≤ n
    have := sum_le_sum (s := Ico (2 * (n + 1 - d)) (2 * (n + 1))) fun k m => h k (by rw [mem_Ico] at m; /-> h : ∀ (b : ℕ), m✝ ≤ b → c ≤ u (b + 1) - u b;  l : m✝ + d ≤ n;  k : ℕ;  m : 2 * (n + 1 - d) ≤ k ∧ k < 2 * (n + 1)  ⊢ m✝ ≤ k -/ omega)
    --> this : ∑ i ∈ Ico (2 * (n + 1 - d)) (2 * (n + 1)), c ≤ ∑ i ∈ Ico (2 * (n + 1 - d)) (2 * (n + 1)), (u (i + 1) - u i)
    rw [sum_Ico_sub _ (by omega), sum_const, show #(Ico ..) = 2 * d by simp; omega] at this; simp at this; /-> this : 2 * ↑d * c ≤ u (2 * (n + 1)) - u (2 * (n + 1 - d)) -/ linarith
  have p := Real.one_lt_exp_iff.1 ((one_le_pow₀ e4_ge).trans_lt e)
  --> p : 0 < ε
  filter_upwards [eventually_all.2 fun t => B.cap2 i (r t), eventually_all.2 fun s => T l (B.i s).natAbs, eventually_ge_atTop N] with w c a _
  --> w : ℕ
  --> c : ∀ (i : Bool), ∀ h ≥ w, 0 ≤ o i ∧ II (GG N) {(B.a', B.j i)} (fun x => II (GG N) (rr (-(↑w + 1)) (↑w + 1) (B.j i) (B.j i) \ {(B.a, B.j i), (B.a', B.j i)}) (fun x => ‖B.Ψ N (RR w (h + (B.j i).natAbs)) i (ρ i) x‖ₑ ^ 2) x ^ 2) 0 ≤ ENNReal.ofReal ((RR w h).z * o i) ^ 2
  --> a : ∀ (i : Bool), LL (2 * (w + 1 - (B.i i).natAbs)) ≤ LL (2 * (w + 1)) - 2 * ↑(B.i i).natAbs * lam
  --> a✝ : N ≤ w  ⊢ ∀ᶠ (h : ℕ) in atTop, …
  filter_upwards [eventually_all.2 fun t => T ((to_LL (w := 2 * (w + 1)) (by omega)).eventually_const_le (sub_lt_self _ p)) (B.j t).natAbs,
    eventually_ge_atTop (w + N)] with h b _
  --> h : ℕ
  --> b : ∀ (i : Bool), lz (2 * (w + 1)) (2 * (h + 1 - (B.j i).natAbs)) ≤ lz (2 * (w + 1)) (2 * (h + 1)) - 2 * ↑(B.j i).natAbs * (LL (2 * (w + 1)) - ε)
  --> a✝ : w + N ≤ h
  have := B.ok
  --> this : B.a ≤ 0 ∧ 0 ≤ B.a' ∧ B.b ≤ 0 ∧ 0 ≤ B.b' ∧ B.a < B.a' ∧ B.b < B.b'
  have L (t) : Lc (fun p => p ∈ B.cap t (RR w h).S 1 ∨ p ∈ rr (-(w + 1)) (w + 1) (B.j t) (B.j t)) _ :=
    (lc_Wt (CC N) (K := B.cap t (RR w h).K 0) (by revert t; unfold RR cap; geo)).mul ((r t).rf.choose_spec.1.mono _ (by revert t; unfold RR cap un; /-> ⊢ ∀ (t : Bool) (i : Site), i ∈ bx N ∧ 0 ≤ (af (false, !t) (0, if (!t) = true then B.j t else -B.j t) i).2 → i ∈ {p ∈ { a := -(↑w + 1), a' := ↑w + 1, b := -(↑h + 1), b' := ↑h + 1, ok := ⋯ }.S | if t = true then B.b' + 1 ≤ p.2 else p.2 < B.b} ∨ i ∈ rr (-(↑w + 1)) (↑w + 1) (B.j t) (B.j t) -/ geo))
  --> L : ∀ (t : Bool), Lc (fun p => p ∈ B.cap t (RR w h).S 1 ∨ p ∈ rr (-(↑w + 1)) (↑w + 1) (B.j t) (B.j t)) fun φ => Wt (CC N) (B.cap t (RR w h).K 0) φ * ρ t φ
  have P (t) : Lc _ (‖B.Ψ N (RR w h) t (ρ t) ·‖ₑ) := (L t).JJ.un _
  --> P : ∀ (t : Bool), Lc (Membership.mem (rr (-(↑w + 1)) (↑w + 1) (B.j t) (B.j t))) fun x => ‖B.Ψ N (RR w h) t (ρ t) x‖ₑ
  rw [← ENNReal.pow_le_pow_left_iff two_ne_zero]
  --> ⊢ … ^ 2 ≤ (… * ∏ t, ENNReal.ofReal (o t)) ^ 2
  refine (pow_le_pow_left' (lmarginal_mono (fun φ => pow_le_pow_left' ?_ 2) _) 2).trans <| (B.core (w := w + 1) (N := N) (by omega) P
    fun s => sup_LL (by cases s <;> geo) ((pow_le_pow_right₀ e4_ge (by omega)).trans_lt e)).trans <|
    (prod_le_prod' fun t _ => mul_le_mul_right (le_trans ?_ ((c t (h - (B.j t).natAbs) (by cases t <;> geo)).2)) _).trans ?_
  --> φ : Site → ℝ
  --> ⊢ ‖Ex N ((RR w h).S \ B.S) ((RR w h).K \ B.K) (fun x => ∏ t, ρ t x) φ‖ₑ ≤ II (GG N) (rr (-↑(w + 1)) (↑(w + 1)) B.b B.b' \ B.S) (fun φ => We (rr (-↑(w + 1)) (↑(w + 1) - 1) B.b (B.b' - 1) \ B.K) φ * ∏ t, ‖B.Ψ N (RR w h) t (ρ t) φ‖ₑ) φ
  · let K := rr (-(w + 1)) (w + 1 - 1) B.b (B.b' - 1) \ B.K
    have W := lc_Wt (CC N) (K := K) (A := (· ∉ B.cap true (RR w h).S 1 ∪ B.cap false (RR w h).S 1)) (by unfold K cap; /-> ⊢ ∀ c ∈ rr (-(↑w + 1)) (↑w + 1 - 1) B.b (B.b' - 1) \ B.K, ∀ (k : Kn), c + kv k ∉ {p ∈ (RR w h).S | if true = true then B.b' + 1 ≤ p.2 else p.2 < B.b} ∪ {p ∈ (RR w h).S | if false = true then B.b' + 1 ≤ p.2 else p.2 < B.b} -/ geo)
    --> W : Lc (fun x => x ∉ B.cap true (RR w h).S 1 ∪ B.cap false (RR w h).S 1) (Wt (CC N) K)
    have p : Part ((RR w h).K \ B.K) K (B.cap true (RR w h).K 0 ∪ B.cap false (RR w h).K 0) := by unfold K cap RR; /-> ⊢ Part ({ a := -(↑w + 1), a' := ↑w + 1, b := -(↑h + 1), b' := ↑h + 1, ok := ⋯ }.K \ B.K) (rr (-(↑w + 1)) (↑w + 1 - 1) B.b (B.b' - 1) \ B.K) ({p ∈ { a := -(↑w + 1), a' := ↑w + 1, b := -(↑h + 1), b' := ↑h + 1, ok := ⋯ }.K | if true = true then B.b' + 0 ≤ p.2 else p.2 < B.b} ∪ {p ∈ { a := -(↑w + 1), a' := ↑w + 1, b := -(↑h + 1), b' := ↑h + 1, ok := ⋯ }.K | if false = true then B.b' + 0 ≤ p.2 else p.2 < B.b}) -/ geo
    have q (S) (e : ℕ) : Part (B.cap true S e ∪ B.cap false S e) (B.cap true S e) (B.cap false S e) := fun _ => ⟨mem_union, by unfold cap; /-> S : Finset Site;  e : ℕ;  x✝ : Site  ⊢ x✝ ∈ {p ∈ S | if true = true then B.b' + ↑e ≤ p.2 else p.2 < B.b} → x✝ ∉ {p ∈ S | if false = true then B.b' + ↑e ≤ p.2 else p.2 < B.b} -/ geo⟩
    have f (φ) : Wt (CC N) ((RR w h).K \ B.K) φ * ∏ t, ρ t φ = Wt (CC N) K φ * ∏ t, Wt (CC N) (B.cap t (RR w h).K 0) φ * ρ t φ := by
      erw [p.eq.1, Wt, prod_union p.eq.2, prod_union (q _ 0).eq.2]; simp [Wt]; ring
    simp only [Ex, f]; simp only [Fintype.prod_bool]
    --> ⊢ ‖JJ (GG N) ((RR w h).S \ B.S) (fun φ => Wt (CC N) K φ * (Wt (CC N) (B.cap true (RR w h).K 0) φ * ρ true φ * (Wt (CC N) (B.cap false (RR w h).K 0) φ * ρ false φ))) φ‖ₑ ≤ II (GG N) … (fun φ => … * (‖B.Ψ N (RR w h) true (ρ true) φ‖ₑ * ‖B.Ψ N (RR w h) false (ρ false) φ‖ₑ)) φ
    refine JJ_le fun i => ?_
    --> i : Integrable (fun φ => Wt (CC N) K φ * (Wt (CC N) (B.cap true (RR w h).K 0) φ * ρ true φ * (Wt (CC N) (B.cap false (RR w h).K 0) φ * ρ false φ))) (pn (GG N) ((RR w h).S \ B.S) φ)
    rw [(Part.JJ (R := rr (-(w + 1)) (w + 1) B.b B.b' \ B.S) ?_ (W.1.fun_mul ((L _).1.fun_mul (L _).1)) i).2, W.pullJ]
    swap; unfold cap RR; /-> ⊢ Part ({ a := -(↑w + 1), a' := ↑w + 1, b := -(↑h + 1), b' := ↑h + 1, ok := ⋯ }.S \ B.S) (rr (-(↑w + 1)) (↑w + 1) B.b B.b' \ B.S) ({p ∈ { a := -(↑w + 1), a' := ↑w + 1, b := -(↑h + 1), b' := ↑h + 1, ok := ⋯ }.S | if true = true then B.b' + 1 ≤ p.2 else p.2 < B.b} ∪ {p ∈ { a := -(↑w + 1), a' := ↑w + 1, b := -(↑h + 1), b' := ↑h + 1, ok := ⋯ }.S | if false = true then B.b' + 1 ≤ p.2 else p.2 < B.b}) -/ geo
    --> ⊢ ‖JJ (GG N) (rr (-(↑w + 1)) (↑w + 1) B.b B.b' \ B.S) (fun φ => Wt (CC N) K φ * JJ (GG N) (B.cap true (RR w h).S 1 ∪ B.cap false (RR w h).S 1) (fun i => Wt (CC N) (B.cap true (RR w h).K 0) i * ρ true i * (Wt (CC N) (B.cap false (RR w h).K 0) i * ρ false i)) φ) φ‖ₑ ≤ …
    refine JJ_II fun φ => ?_
    --> i : Integrable … (pn (GG N) ((RR w h).S \ B.S) φ✝);  φ : Cfg
    --> ⊢ ‖Wt (CC N) K φ * JJ (GG N) (B.cap true (RR w h).S 1 ∪ B.cap false (RR w h).S 1) (fun i => Wt (CC N) (B.cap true (RR w h).K 0) i * ρ true i * (Wt (CC N) (B.cap false (RR w h).K 0) i * ρ false i)) φ‖ₑ ≤ We (rr (-↑(w + 1)) (↑(w + 1) - 1) B.b (B.b' - 1) \ B.K) φ * (‖B.Ψ N (RR w h) true (ρ true) φ‖ₑ * ‖B.Ψ N (RR w h) false (ρ false) φ‖ₑ)
    erw [(q _ 1).mulJ ((L _).mono _ (by unfold cap; geo)) ((L _).mono _ (by unfold cap; geo)), enorm_mul, enorm_mul]
    --> ⊢ ‖Wt (CC N) K φ‖ₑ * (‖JJ (GG N) (B.cap true (RR w h).S ↑1) (fun φ => Wt (CC N) (B.cap true (RR w h).K 0) φ * ρ true φ) φ‖ₑ * ‖JJ (GG N) (B.cap false (RR w h).S ↑1) (fun φ => Wt (CC N) (B.cap false (RR w h).K 0) φ * ρ false φ) φ‖ₑ) ≤ …
    exact mul_le_mul_left Wt_le _
  --> t : Bool;  x✝ : t ∈ univ
  --> ⊢ II (GG N) {(B.a', B.j t)} (fun x => II (GG N) (rr (-↑(w + 1)) (↑(w + 1)) (B.j t) (B.j t) \ {(B.a, B.j t), (B.a', B.j t)}) (fun x => ‖B.Ψ N (RR w h) t (ρ t) x‖ₑ ^ 2) x ^ 2) 0 ≤ II (GG N) {(B.a', B.j t)} (fun x => II (GG N) (rr (-(↑w + 1)) (↑w + 1) (B.j t) (B.j t) \ {(B.a, B.j t), (B.a', B.j t)}) (fun x => ‖B.Ψ N (RR w (h - (B.j t).natAbs + (B.j t).natAbs)) t (ρ t) x‖ₑ ^ 2) x ^ 2) 0
  · rw [Nat.sub_add_cancel (by cases t <;> geo)]; /-> ⊢ … ≤ II (GG N) {(B.a', B.j t)} (fun x => II (GG N) … (fun x => ‖B.Ψ N (RR w h) t (ρ t) x‖ₑ ^ 2) x ^ 2) 0 -/ rfl
  --> ⊢ ∏ i, (∏ s, ENNReal.ofReal (Real.exp (LL (2 * (w + 1 - (B.i s).natAbs)) + ε)) ^ B.m) * ENNReal.ofReal ((RR w (h - (B.j i).natAbs)).z * o i) ^ 2 ≤ …
  have z (w h) : (RR w h).z = (lz (2 * (w + 1)) (2 * (h + 1))).exp := by rw [lz, Real.exp_log zz_pos, z]; /-> ⊢ zz ((RR w h).a' - (RR w h).a).toNat ((RR w h).b' - (RR w h).b).toNat = zz (2 * (w + 1)) (2 * (h + 1)) -/ congr <;> simp [RR] <;> omega
  have n : B.n = (B.i true).natAbs + (B.i false).natAbs ∧ B.m = (B.j true).natAbs + (B.j false).natAbs := by geo
  simp only [z, show ∀ t, h - (B.j t).natAbs + 1 = h + 1 - (B.j t).natAbs by geo, ENNReal.ofReal_mul (Real.exp_nonneg _), mul_pow, prod_mul_distrib, prod_pow, ← mul_assoc]
  --> ⊢ (∏ x, ∏ x, ENNReal.ofReal (Real.exp (LL (2 * (w + 1 - (B.i x).natAbs)) + ε))) ^ B.m * (∏ x, ENNReal.ofReal (Real.exp (lz (2 * (w + 1)) (2 * (h + 1 - (B.j x).natAbs))))) ^ 2 * (∏ x, ENNReal.ofReal (o x)) ^ 2 ≤ ENNReal.ofReal (Real.exp (lz (2 * (w + 1)) (2 * (h + 1))) ^ 2 * …) ^ 2 * (∏ x, ENNReal.ofReal (o x)) ^ 2
  gcongr ?_ * _; simp (disch := positivity) only [Fintype.prod_bool, ← ENNReal.ofReal_mul, ← ENNReal.ofReal_pow, ← Real.exp_add, ← Real.exp_nat_mul]
  gcongr 2; grw [a, a, b, b, n.1, n.2]; push_cast; linarith
alias_q ex_le_q
end Rc
end
end El

end
end

section

noncomputable section
namespace El
open MeasureTheory ProbabilityTheory Filter Topology Finset
open scoped ENNReal ComplexConjugate
set_option autoImplicit false
attribute [-simp] product_singleton Nat.cast_natAbs Int.natCast_natAbs
section
variable {K K' S T : Finset Site} {c c' : Site} {ι : Type}
noncomputable def FA (a : ℝ) (k l : Kn) : Fac := if l = k then .cub a else .mon 0
lemma FA_t_q (a k l) : (FA a k l).t ≤ 1 := by unfold FA; /-> ⊢ (if l = k then Fac.cub a else Fac.mon 0).t ≤ 1 -/ split_ifs <;> norm_num [Fac.cub, Fac.mon]
alias_q FA_t_q
noncomputable def Az (a : ℝ) (x : Site × Kn) (y : Ω) : ℝ := (Fac.cub a).f (ζ x y)
lemma ob_Az_q (a x) : Ob (Az a x) := by unfold Az; simp only [Fac.cub]; /-> ⊢ Ob fun y => ζ x y ^ 3 + (1 - a) * ζ x y -/ fun_prop
alias_q ob_Az_q
attribute [fun_prop] ob_Az
noncomputable def Ya (a : ℝ) (x : Site × Kn) := rat (FA a x.2) x.1
lemma CE.many_q (a) (s : T ⊆ K) (k : Site → Kn) : CE K (∏ c ∈ T, Ya a (c, k c) ·) (∏ c ∈ T, Az a (c, k c) ·) ((Fac.cub a).K ^ #T) := by
  have e (g : Kn → Fac → ℝ) (h : ∀ x, g x (.mon 0) = 1) (k) : ∏ l, g l (FA a k l) = g k (.cub a) := by simp only [FA, apply_ite (g _), h]; /-> ⊢ (∏ l, if l = k then g l (Fac.cub a) else 1) = g k (Fac.cub a) -/ simp
  simpa only [e (fun _ => Fac.K) (by simp [Fac.K, Fac.mon]), fun c y => e (fun k F => F.f (ζ (c, k) y)) (by simp [Fac.mon]), prod_const, Ya]
    using! CE.of T (FA a <| k ·) s fun _ => FA_t _ _
alias_q CE.many_q
noncomputable def um (f : Kn) (o : Site) (x : Site × Kn) := (af f o x.1 - kv f, xk f x.2)
lemma Ya_af_q (a x f o) (φ : Cfg) : Ya a x (φ <| af f o ·) = Ya a (um f o x) φ := by
  simp only [Ya, rat, um, ← WW_perm _ (cor φ _) (xk f)]; unfold cor FA; simp only [af_kv, (xk f).injective.eq_iff]; /-> ⊢ ((WW (fun l => if l = x.2 then Fac.cub a else Fac.mon 0) fun k => φ (af f o x.1 - kv f + kv ((xk f) k))) / WW one fun k => φ (af f o x.1 - kv f + kv ((xk f) k))) = (WW (fun l => if l = x.2 then Fac.cub a else Fac.mon 0) fun k => φ (af f o x.1 - kv f + kv ((xk f) k))) / WW (fun x => one ((xk f) x)) fun k => φ (af f o x.1 - kv f + kv ((xk f) k)) -/ rfl
alias_q Ya_af_q
noncomputable def FF : Filter Rc := (atTop.curry atTop).map fun x => RR x.1 x.2
noncomputable instance : FF.NeBot := ⟨fun h => (show ∀ᶠ _ : ℕ in atTop, ∀ᶠ _ : ℕ in atTop, False from eventually_false_iff_eq_bot.2 h).exists.choose_spec.exists.choose_spec⟩
lemma FF_big_q : Tendsto Rc.D FF big := fun _ h => (RR_big h).mono fun w h => (eventually_ge_atTop w).mono h
alias_q FF_big_q
noncomputable abbrev Rc.Out (R : Rc) (N : ℕ) : Prop := R.a < -N ∧ N < R.a' ∧ R.b < -N ∧ N < R.b'
lemma FF_out_q (N) : ∀ᶠ R in FF, R.Out N := (eventually_ge_atTop N).mono fun w _ => (eventually_ge_atTop N).mono fun h _ =>
  show (RR w h).Out N by simp only [RR, Rc.Out]; /-> ⊢ -(↑w + 1) < -↑N ∧ ↑N < ↑w + 1 ∧ -(↑h + 1) < -↑N ∧ ↑N < ↑h + 1 -/ omega
alias_q FF_out_q
noncomputable def ExB (N : ℕ) (l β : ℝ) : Prop := ∀ (B : Rc) (ρ : Bool → Cfg → ℝ) (o : Bool → ℝ), B.In N → (∀ t, B.Rg N t (ρ t) (o t)) → ∀ᶠ R in FF,
  II (GG N) (B.Bd.erase (B.a, B.b)) (‖Ex N (R.S \ B.S) (R.K \ B.K) (∏ t, ρ t ·) ·‖ₑ ^ 2) 0 ≤ ENNReal.ofReal ((R.z / l ^ (B.n * B.m)) ^ 2 * β) * ∏ t, ENNReal.ofReal (o t)
structure Job where
  (N n np : ℕ)
  (a l e β : ℝ)
  (co w : ℕ → ℝ)
  x : ℕ → Site × Kn
  d : ℕ → Kn → ℕ
  ok : 0 < l ∧ 0 ≤ β ∧ E3 ((2 * N + 1) ^ 2) < e ∧ ∀ i < np, (x i).1 ∈ CC N
  ex : ExB N l β
noncomputable def fc (a : ℝ) (d : ℕ) : Fac := if d < 9 then .mon d else .cub a
lemma fc_t_q (a d) : (fc a d).t ≤ 1 := by unfold fc; split_ifs <;> norm_num [Fac.cub, Fac.mon, div_le_one]; /-> h✝ : d < 9  ⊢ d ≤ 8 -/ omega
alias_q fc_t_q
lemma ob_fc_q (a d x) : Ob fun y => (fc a d).f (ζ x y) := by unfold fc; /-> ⊢ Ob fun y => (if d < 9 then Fac.mon d else Fac.cub a).f (ζ x y) -/ split_ifs <;> simp only [Fac.cub, Fac.mon] <;> fun_prop
alias_q ob_fc_q
attribute [fun_prop] ob_fc
lemma Ob.prod_q {f : ι → Ω → ℝ} (s : Finset ι) (h : ∀ i, Ob (f i)) : Ob fun y => ∏ i ∈ s, f i y := by
  induction s using Finset.cons_induction <;> simp only [prod_empty, prod_cons] <;> fun_prop
alias_q Ob.prod_q
attribute [fun_prop] Ob.prod
lemma sum_le_II_q {G : Site → Bool} {F} (l : Lc (· ∈ S) F) (g : ∀ p ∈ S, G p) (s : Finset ι) (φ : ι → Site → ℤ)
    (h : ∀ x ∈ s, ∀ y ∈ s, (∃ t, ∀ p ∈ S, φ x p = φ y p + t) → x = y) : ∑ x ∈ s, F (φ x ·) ≤ II G (S.erase c) F 0 := by
  classical
  refine le_trans ?_ (setLIntegral_le_lintegral (s.image fun x (p : S.erase c) => ((φ x p - φ x c : ℤ) : ℝ) : Finset _) _)
  --> ⊢ (∑ x ∈ s, F fun x_1 => ↑(φ x x_1)) ≤ ∫⁻ (x : (i : ↥(S.erase c)) → (fun x => ℝ) ↑i) in ↑(image (fun x p => ↑(φ x ↑p - φ x c)) s), F (Function.updateFinset 0 (S.erase c) x) ∂Measure.pi fun i => (fun x => mu (G x)) ↑i
  rw [lintegral_finset, sum_image fun x m y n e => h x m y n ⟨φ x c - φ y c, fun p m => ?_⟩]
  --> ⊢ (∑ x ∈ s, F fun x_1 => ↑(φ x x_1)) ≤ ∑ x ∈ s, F (Function.updateFinset 0 (S.erase c) fun p => ↑(φ x ↑p - φ x c)) * (Measure.pi fun i => (fun x => mu (G x)) ↑i) {fun p => ↑(φ x ↑p - φ x c)}
  · gcongr with x; rw [Measure.pi_singleton, prod_eq_one fun p _ => by simp [mu, g p (mem_of_mem_erase p.2), emb_int.map_apply, Set.preimage, -Int.cast_sub], mul_one]
    --> x : ι;  a✝ : x ∈ s
    --> ⊢ (F fun x_1 => ↑(φ x x_1)) ≤ F (Function.updateFinset 0 (S.erase c) fun p => ↑(φ x ↑p - φ x c))
    exact (l.2 _ _ (φ x c) fun p m => by by_cases h : p = c <;> simp [Function.updateFinset, h, m]).le
  --> x : ι;  m✝ : x ∈ ↑s;  y : ι;  n : y ∈ ↑s
  --> e : (fun p => ↑(φ x ↑p - φ x c)) = fun p => ↑(φ y ↑p - φ y c);  p : Site;  m : p ∈ S
  --> ⊢ φ x p = φ y p + (φ x c - φ y c)
  by_cases h : p = c; /-> h : p = c -/ simp [h]
  --> h : ¬p = c
  have := Int.cast_injective (congrFun e ⟨p, by simp [h, m]⟩); simp only at this; /-> this : φ x p - φ x c = φ y p - φ y c -/ omega
alias_q sum_le_II_q
noncomputable def Gd (S K : Finset Site) : Prop := ∀ p ∈ S, p ≠ 0 ∧ p - kv (1 ≤ p.1, 1 ≤ p.2) ∈ K
namespace Job
variable (J : Job)
noncomputable def I (K : Finset Site) := {i ∈ range J.np | (J.x i).1 ∈ K}
noncomputable def Y (K : Finset Site) (φ : Cfg) : ℝ := ∑ i ∈ J.I K, J.w i * Ya J.a (J.x i) φ
noncomputable def bi (K K' : Finset Site) (f g : Site × Kn → Site × Kn) (y : Ω) : ℝ := ∑ i ∈ J.I K, J.w i * ∑ j ∈ J.I K', J.w j * (Az J.a (f (J.x i)) y * Az J.a (g (J.x j)) y)
lemma ob_bi_q (f g) : Ob (J.bi K K' f g) := by unfold bi; /-> ⊢ Ob fun y => ∑ i ∈ J.I K, J.w i * ∑ j ∈ J.I K', J.w j * (Az J.a (f (J.x i)) y * Az J.a (g (J.x j)) y) -/ fun_prop
alias_q ob_bi_q
attribute [fun_prop] ob_bi
noncomputable def bM (K K' : Finset Site) : ℝ := ∑ i ∈ J.I K, |J.w i| * ∑ j ∈ J.I K', |J.w j| * (Fac.cub J.a).K ^ 2
lemma ce_bi_q (f g : Site × Kn → Site × Kn) (h : ∀ x y : Site × Kn, x.1 ∈ K → y.1 ∈ K' → (f x).1 ≠ (g y).1 ∧ (f x).1 ∈ T ∧ (g y).1 ∈ T) :
    CE T (fun φ => (∑ i ∈ J.I K, J.w i * Ya J.a (f (J.x i)) φ) * ∑ j ∈ J.I K', J.w j * Ya J.a (g (J.x j)) φ) (J.bi K K' f g) (J.bM K K') := by
  simp only [sum_mul, mul_assoc, mul_sum _ _ (Ya ..), mul_left_comm (Ya ..)]
  --> ⊢ CE T (fun φ => ∑ x ∈ J.I K, J.w x * ∑ x_1 ∈ J.I K', J.w x_1 * (Ya J.a (f (J.x x)) φ * Ya J.a (g (J.x x_1)) φ)) (J.bi K K' f g) (J.bM K K')
  refine .sum _ _ fun i m => .sum _ _ fun j n => ?_
  --> i : ℕ;  m : i ∈ J.I K;  j : ℕ;  n : j ∈ J.I K'
  --> ⊢ CE T (fun φ => Ya J.a (f (J.x i)) φ * Ya J.a (g (J.x j)) φ) (fun y => Az J.a (f (J.x i)) y * Az J.a (g (J.x j)) y) ((Fac.cub J.a).K ^ 2)
  obtain ⟨n, s⟩ := h _ _ (mem_filter.1 m).2 (mem_filter.1 n).2
  --> n : (f (J.x i)).1 ≠ (g (J.x j)).1;  s : (f (J.x i)).1 ∈ T ∧ (g (J.x j)).1 ∈ T
  simpa [n, n.symm] using CE.many (K := T) (T := {(f (J.x i)).1, (g (J.x j)).1}) J.a (by simpa [insert_subset_iff]) (if · = (f (J.x i)).1 then (f (J.x i)).2 else (g (J.x j)).2)
alias_q ce_bi_q
noncomputable def WR (v : Kn → ℝ) : ℝ := ∑ i ∈ range J.n, J.co i * WW (fc J.a <| J.d i ·) v
noncomputable def ob (K : Finset Site) (p : ℕ) (φ : Cfg) : ℝ := if p = 0 then 1 else if 0 ∈ K then J.WR (cor φ 0) / WW one (cor φ 0) + J.Y {0} φ * J.Y (K.erase 0) φ else J.Y K φ
noncomputable def Obs (K : Finset Site) (y : Ω) : ℝ := ∑ i ∈ range J.n, J.co i * ∏ k, (fc J.a (J.d i k)).f (ζ (0, k) y) + J.bi {0} (K.erase 0) id id y
noncomputable def M (K : Finset Site) : ℝ := ∑ i ∈ range J.n, |J.co i| * ∏ k, (fc J.a (J.d i k)).K + J.bM {0} (K.erase 0)
lemma ce_root_q (z : 0 ∈ K) : CE K (J.ob K 1) (J.Obs K) (J.M K) := by
  have := (CE.sum (range J.n) J.co fun i _ => .of {0} (fun _ k => fc J.a (J.d i k)) (singleton_subset_iff.2 z) fun _ _ => fc_t ..).add
    (J.ce_bi (K := {0}) (K' := K.erase 0) id id fun _ _ => by simp +contextual [z, eq_comm]) 1
  --> this : CE K (fun φ => 1 * ∑ i ∈ range J.n, J.co i * ∏ c ∈ {0}, rat (fun k => fc J.a (J.d i k)) c φ + (∑ i ∈ J.I {0}, J.w i * Ya J.a (id (J.x i)) φ) * ∑ j ∈ J.I (K.erase 0), J.w j * Ya J.a (id (J.x j)) φ) (fun y => 1 * ∑ i ∈ range J.n, J.co i * ∏ c ∈ {0}, ∏ k, (fc J.a (J.d i k)).f (ζ (c, k) y) + J.bi {0} (K.erase 0) id id y) (|1| * ∑ i ∈ range J.n, |J.co i| * ∏ c ∈ {0}, ∏ k, (fc J.a (J.d i k)).K + J.bM {0} (K.erase 0))
  unfold ob; /-> ⊢ CE K (fun φ => if 1 = 0 then 1 else if 0 ∈ K then J.WR (cor φ 0) / WW one (cor φ 0) + J.Y {0} φ * J.Y (K.erase 0) φ else J.Y K φ) (J.Obs K) (J.M K) -/ simpa [z, WR, sum_div, rat, mul_div] using! this
alias_q ce_root_q
lemma ce_Y_q (K) : ∃ O M, CE K (J.Y K) O M := ⟨_, _, .sum (J.I K) J.w (O := (Az J.a <| J.x ·)) (M := fun _ => (Fac.cub J.a).K) fun i m => by
  --> ⊢ CE K (Ya J.a (J.x i)) (Az J.a (J.x i)) (Fac.cub J.a).K
  simpa using CE.many J.a (singleton_subset_iff.2 (mem_filter.1 m).2) fun _ => (J.x i).2⟩
alias_q ce_Y_q
lemma ce_ob_q (K p) : ∃ O M, CE K (J.ob K p) O M := by
  have := J.ce_root (K := K); unfold ob at *; split_ifs with _ z
  --> this : 0 ∈ K → CE K (fun φ => if 1 = 0 then 1 else if 0 ∈ K then J.WR (cor φ 0) / WW one (cor φ 0) + J.Y {0} φ * J.Y (K.erase 0) φ else J.Y K φ) (J.Obs K) (J.M K)
  --> _ : p = 0  ⊢ ∃ O M, CE K (fun φ => 1) O M
  exacts [⟨_, _, .one⟩, ⟨_, _, by simpa [z] using this z⟩, J.ce_Y K]
alias_q ce_ob_q
lemma int_q (g : Gd S K) (p φ) : Integrable (fun φ => Wt (CC J.N) K φ * J.ob K p φ) (pn (GG J.N) S φ) :=
  have ⟨_, _, h⟩ := J.ce_ob K p; h.int _ _ _ (.mk 0 1 0 1) g
alias_q int_q
lemma lc_q {A : Site → Prop} (p) (a : ∀ c ∈ K, ∀ k, A (c + kv k)) : Lc A fun φ => Wt (CC J.N) K φ * J.ob K p φ :=
  have ⟨_, _, h⟩ := J.ce_ob K p; (lc_Wt _ a).mul (h.lc a)
alias_q lc_q
noncomputable def X (S K : Finset Site) (p : ℕ) (φ : Site → ℤ) : ℝ := Ex J.N S K (J.ob K p) (φ ·)
lemma X_site_q (g : Gd S K) (q) (h : Part S {q} T) (m : GG J.N q) (p φ a) : J.X S K p φ = ∑' t, J.X T K p (Function.update φ q (a + t)) := by
  have l := (J.lc (K := K) (A := fun _ => True) p (by simp)).1
  --> l : Measurable fun φ => Wt (CC J.N) K φ * J.ob K p φ
  obtain ⟨i, e⟩ := h.JJ l (J.int g p (φ ·))
  --> i : Integrable (JJ (GG J.N) T fun φ => Wt (CC J.N) K φ * J.ob K p φ) (pn (GG J.N) {q} fun x => ↑(φ x))
  --> e : (JJ (GG J.N) S (fun φ => Wt (CC J.N) K φ * J.ob K p φ) fun x => ↑(φ x)) = JJ (GG J.N) {q} (JJ (GG J.N) T fun φ => Wt (CC J.N) K φ * J.ob K p φ) fun x => ↑(φ x)
  have u : MeasurePreserving (Function.update (φ · : Cfg) q) (mu (GG J.N q)) (pn (GG J.N) {q} (φ ·)) := ⟨by fun_prop,
    Measure.ext_of_lintegral _ fun f k => by rw [pn_lint k, II, lmarginal_singleton, lintegral_map k (by fun_prop)]⟩
  rw [m] at u
  --> u : MeasurePreserving (Function.update (fun x => ↑(φ x)) q) (mu true) (pn (GG J.N) {q} fun x => ↑(φ x))
  rw [X, Ex, e, JJ, ← mp_int u i.1]
  --> ⊢ ∫ (x : ℝ), JJ (GG J.N) T (fun φ => Wt (CC J.N) K φ * J.ob K p φ) (Function.update (fun x => ↑(φ x)) q x) ∂mu true = …
  refine (mu_true (u.integrable_comp_of_integrable i)).tsum_eq.symm.trans <| ((Equiv.addLeft a).tsum_eq _).symm.trans <| tsum_congr fun t => congrArg (JJ _ _ _) ?_
  --> t : ℤ
  --> ⊢ Function.update (fun x => ↑(φ x)) q ↑((Equiv.addLeft a) t) = fun x => ↑(Function.update φ q (a + t) x)
  exact (Function.comp_update Int.cast φ ..).symm
alias_q X_site_q
noncomputable def KW (c : Site) (p r : ℕ) (v : Kn → ℝ) : ℝ := if p < r then 0 else if p = 1 ∧ (c = 0 ↔ r = 1) then ∑ i ∈ J.I {c}, J.w i * WW (FA J.a (J.x i).2) v
  else if p = r then WW one v else J.WR v
lemma X_cen_q (g : Gd S K) (n : c ∉ K) (z : 0 ∉ K) (m : c ∈ CC J.N) (s : ∀ k, c + kv k ∉ S) {p} (l : p < 2) (φ) :
    J.X S (insert c K) p φ = ∑ r ∈ range 2, cut true (cor (φ ·) c) * J.KW c p r (cor (φ ·) c) * J.X S K r φ := by
  simp only [X, Ex, JJ, ← integral_const_mul]; rw [← integral_finset_sum _ fun _ _ => (J.int g ..).const_mul _]
  --> ⊢ (∫ (ψ : Site → ℝ), Wt (CC J.N) (insert c K) ψ * J.ob (insert c K) p ψ ∂pn (GG J.N) S fun x => ↑(φ x)) = ∫ (a : Cfg), ∑ i ∈ range 2, cut true (cor (fun x => ↑(φ x)) c) * J.KW c p i (cor (fun x => ↑(φ x)) c) * (Wt (CC J.N) K a * J.ob K i a) ∂pn (GG J.N) S fun x => ↑(φ x)
  refine integral_congr_ae ((pn_ae ..).mono fun ψ e => ?_)
  --> ψ : Site → ℝ;  e : ∀ i ∉ S, ψ i = ↑(φ i)  ⊢ (fun ψ => …) ψ = (fun a => …) ψ
  rw [← show cor ψ c = cor (φ ·) c from funext (e _ <| s ·)]
  --> ⊢ … = (fun a => ∑ i ∈ range 2, cut true (cor ψ c) * J.KW c p i (cor ψ c) * (Wt (CC J.N) K a * J.ob K i a)) ψ
  have a : J.Y (insert c K) ψ = J.Y {c} ψ + J.Y K ψ := by
    simp only [Y, I, sum_filter, ← sum_add_distrib]; congr! 1 with i; /-> i : ℕ;  a✝ : i ∈ range J.np  ⊢ (if (J.x i).1 ∈ insert c K then J.w i * Ya J.a (J.x i) ψ else 0) = (if (J.x i).1 ∈ {c} then J.w i * Ya J.a (J.x i) ψ else 0) + if (J.x i).1 ∈ K then J.w i * Ya J.a (J.x i) ψ else 0 -/ by_cases h : (J.x i).1 = c <;> simp [h, n]
  have b : J.Y {c} ψ = (∑ i ∈ J.I {c}, J.w i * WW (FA J.a (J.x i).2) (cor ψ c)) / WW one (cor ψ c) := by
    rw [sum_div]; /-> ⊢ J.Y {c} ψ = ∑ i ∈ J.I {c}, J.w i * WW (FA J.a (J.x i).2) (cor ψ c) / WW one (cor ψ c) -/ exact sum_congr rfl (by simp +contextual [I, Ya, rat, mul_div])
  have := WW_pos (cor ψ c)
  --> this : 0 < WW one (cor ψ c)
  simp only [Wt, prod_insert n, m, ob, a]
  obtain rfl | h := eq_or_ne 0 c
  --> n : 0 ∉ K;  m : 0 ∈ CC J.N;  s : ∀ (k : Kn), 0 + kv k ∉ S
  --> a : J.Y (insert 0 K) ψ = J.Y {0} ψ + J.Y K ψ
  --> b : J.Y {0} ψ = (∑ i ∈ J.I {0}, J.w i * WW (FA J.a (J.x i).2) (cor ψ 0)) / WW one (cor ψ 0)
  --> this : 0 < WW one (cor ψ 0)  ⊢ (long)
  · interval_cases p <;> simp [sum_range_succ, KW, z, b] <;> field_simp
  --> h : 0 ≠ c  ⊢ (long)
  · interval_cases p <;> simp [sum_range_succ, KW, z, b, h, h.symm] <;> field_simp
alias_q X_cen_q
lemma E3_nn_q (n) : 0 ≤ E3 n := by have := E2_nn n; unfold E3; /-> this : 0 ≤ E2 n  ⊢ 0 ≤ E2 n + 4 * ↑n * Real.exp (-uu ^ 2) * (1 + E2 n) -/ positivity
alias_q E3_nn_q
lemma start_q : ∀ᶠ R in FF, ω (J.Obs (CC J.N)) ≤ J.X (R.S.erase 0) R.K 1 0 / R.z + (|J.M (CC J.N)| + 1) * J.e := by
  have e := J.ok.2.2.1; have := E3_nn ((2 * J.N + 1) ^ 2)
  --> e : E3 ((2 * J.N + 1) ^ 2) < J.e;  this : 0 ≤ E3 ((2 * J.N + 1) ^ 2)
  filter_upwards [FF_out J.N, ((Ob.tend (F := J.Obs (CC J.N)) (by unfold Obs; fun_prop)).comp FF_big).eventually_const_le (sub_lt_self _ (this.trans_lt e))] with R o l
  --> R : Rc;  o : R.Out J.N
  --> l : ω (J.Obs (CC J.N)) - J.e ≤ ((fun D => ∫ (x : Ω), J.Obs (CC J.N) x ∂D.ν) ∘ Rc.D) R
  have c := (abs_le.1 ((J.ce_root (K := R.K) (by geo)).cmp (G := bx J.N) (C := CC J.N) (by geo) (by geo) (card_bx _).le (card_rr (by omega))).2).1
  --> c : -(J.M R.K * (R.z * E3 ((2 * J.N + 1) ^ 2))) ≤ JJ (fun x => decide (x ∈ bx J.N)) (R.S.erase 0) (fun φ => Wt (CC J.N) R.K φ * J.ob R.K 1 φ) 0 - R.z * ∫ (y : Ω), J.Obs R.K y ∂ R.D.ν
  have i : J.I (R.K.erase 0) = J.I ((CC J.N).erase 0) := filter_congr fun i m => by have := J.ok.2.2.2 i (mem_range.1 m); revert this; unfold CC; /-> i : ℕ;  m : i ∈ range J.np  ⊢ (J.x i).1 ∈ rr (-↑J.N) (↑J.N - 1) (-↑J.N) (↑J.N - 1) → ((J.x i).1 ∈ R.K.erase 0 ↔ (J.x i).1 ∈ (rr (-↑J.N) (↑J.N - 1) (-↑J.N) (↑J.N - 1)).erase 0) -/ geo
  have z := R.z_pos
  --> z : 0 < R.z
  rw [show J.Obs R.K = J.Obs (CC J.N) by unfold Obs bi; rw [i], show J.M R.K = J.M (CC J.N) by simp only [M, bM, i]] at c
  --> c : -(J.M (CC J.N) * (R.z * E3 ((2 * J.N + 1) ^ 2))) ≤ … - R.z * ∫ (y : Ω), J.Obs (CC J.N) y ∂ R.D.ν
  grw [le_abs_self (J.M _), e.le] at c
  --> c : -(|J.M (CC J.N)| * (R.z * J.e)) ≤ …
  rw [show J.X _ _ 1 0 = JJ (· ∈ bx J.N) (R.S.erase 0) (fun φ => Wt (CC J.N) R.K φ * J.ob R.K 1 φ) 0 by simp [X]; /-> ⊢ (Ex J.N (R.S.erase 0) R.K (J.ob R.K 1) fun x => 0) = … -/ rfl]
  --> ⊢ ω (J.Obs (CC J.N)) ≤ JJ (fun x => decide (x ∈ bx J.N)) (R.S.erase 0) (fun φ => Wt (CC J.N) R.K φ * J.ob R.K 1 φ) 0 / R.z + (|J.M (CC J.N)| + 1) * J.e
  simp only [Function.comp] at l; field_simp; /-> l : ω (J.Obs (CC J.N)) - J.e ≤ ∫ (x : Ω), J.Obs (CC J.N) x ∂ R.D.ν  ⊢ ω (J.Obs (CC J.N)) * R.z ≤ … + R.z * (|J.M (CC J.N)| + 1) * J.e -/ linear_combination c + R.z * l
alias_q start_q
variable (B : Rc)
noncomputable def os (t : Bool) : ℝ := ω (J.bi (B.cap t (CC J.N) 0) (B.cap t (CC J.N) 0) (um (false, true) (0, B.j t)) (um (false, false) (0, -B.j t))) +
  (J.bM (B.cap t (CC J.N) 0) (B.cap t (CC J.N) 0) + 1e-9) * J.e
open Classical in def o1 : ℝ := if Rc.Ac B J.N then 0.43 else 1 + J.e
noncomputable def nb (p : ℕ) : ℝ := J.β * (J.o1 B) * if p = 0 then J.o1 B else 2 * ∑ t, J.os B t
lemma X_le_q (i : B.In J.N) (u : ∀ i < J.np, B.b ≤ (J.x i).1.2 → (J.x i).1.2 < B.b' → (J.x i).1 ∈ B.K) : ∀ᶠ R in FF, ∀ (s : Finset ι) (φ : ι → Site → ℤ),
    (∀ x ∈ s, ∀ y ∈ s, (∃ t, ∀ p ∈ B.Bd, φ x p = φ y p + t) → x = y) → ∀ p, ∑ x ∈ s, J.X (R.S \ B.S) (R.K \ B.K) (if 0 ∈ B.K then p else 0) (φ x) ^ 2 ≤
    (R.z / J.l ^ (B.n * B.m)) ^ 2 * J.nb B (if 0 ∈ B.K then p else 0) := by
  obtain ⟨-, b, e, x⟩ := J.ok; have := B.ok; have e0 := (E3_nn _).trans_lt e; have e1 : 0 < J.o1 B := by unfold o1; /-> b : 0 ≤ J.β;  e : E3 ((2 * J.N + 1) ^ 2) < J.e;  x : ∀ i < J.np, (J.x i).1 ∈ CC J.N;  this : B.a ≤ 0 ∧ 0 ≤ B.a' ∧ B.b ≤ 0 ∧ 0 ≤ B.b' ∧ B.a < B.a' ∧ B.b < B.b';  e0 : 0 < J.e  ⊢ 0 < if B.Ac J.N then 0.43 else 1 + J.e -/ positivity
  --> b : 0 ≤ J.β;  e : E3 ((2 * J.N + 1) ^ 2) < J.e;  x : ∀ i < J.np, (J.x i).1 ∈ CC J.N
  --> this : B.a ≤ 0 ∧ 0 ≤ B.a' ∧ B.b ≤ 0 ∧ 0 ≤ B.b' ∧ B.a < B.a' ∧ B.b < B.b';  e0 : 0 < J.e
  have e0 := (E3_nn _).trans_lt e
  let ρ (t b : Bool) := if b then J.Y (B.cap t (CC J.N) 0) else fun _ => 1; let o (t b : Bool) := if b then J.os B t else J.o1 B
  have c (t b) : ∃ O M, CE (B.cap t (CC J.N) 0) (ρ t b) O M := b.rec ⟨_, _, .one⟩ (J.ce_Y _)
  choose _ _ c using c
  --> O✝ : Bool → Bool → Ω → ℝ;  c : ∀ (t b : Bool), CE (B.cap t (CC J.N) 0) (ρ t b) (O✝ t b) (M✝ t b)
  have r (t b) : B.Rg J.N t (ρ t b) (o t b) := by
    by_cases z : b = false ∧ B.Ac J.N; /-> z : b = false ∧ B.Ac J.N -/ exact .inr (by simp [ρ, o, o1, z])
    --> z : ¬(b = false ∧ B.Ac J.N)
    refine .inl ⟨(c t b).lc (by unfold Rc.cap CC Rc.un; cases t <;> geo), ?_⟩
    --> ⊢ ∃ O M, Ob O ∧ CE (CC J.N) (fun φ => (ρ t b fun x => φ (B.un t true x)) * ρ t b fun x => φ (B.un t false x)) O M ∧ ω O + M * E3 ((2 * J.N + 1) ^ 2) < o t b
    cases b; /-> b : 0 ≤ J.β;  z : ¬(false = false ∧ B.Ac J.N)  ⊢ ∃ O M, Ob O ∧ CE (CC J.N) (fun φ => (ρ t false fun x => φ (B.un t true x)) * ρ t false fun x => φ (B.un t false x)) O M ∧ ω O + M * E3 ((2 * J.N + 1) ^ 2) < o t false -/ exact ⟨_, _, .const 1, by simpa [ρ] using CE.one, by simp at z; /-> z : ¬B.Ac J.N  ⊢ (ω fun x => 1) + 1 * E3 ((2 * J.N + 1) ^ 2) < o t false -/ simpa [o, o1, z]⟩
    --> b : 0 ≤ J.β;  z : ¬(true = false ∧ B.Ac J.N)
    --> ⊢ ∃ O M, Ob O ∧ CE (CC J.N) (fun φ => (ρ t true fun x => φ (B.un t true x)) * ρ t true fun x => φ (B.un t false x)) O M ∧ ω O + M * E3 ((2 * J.N + 1) ^ 2) < o t true
    simp only [ρ, o, if_true, Y, Rc.un, Ya_af]
    --> ⊢ ∃ O M, Ob O ∧ CE (CC J.N) (fun φ => (∑ x ∈ J.I (B.cap t (CC J.N) 0), J.w x * Ya J.a (um (false, true) (0, B.j t) (J.x x)) φ) * ∑ x ∈ J.I (B.cap t (CC J.N) 0), J.w x * Ya J.a (um (false, false) (0, if false = true then B.j t else -B.j t) (J.x x)) φ) O M ∧ ω O + M * E3 ((2 * J.N + 1) ^ 2) < J.os B t
    refine ⟨_, _, J.ob_bi .., J.ce_bi _ _ (by unfold Rc.cap CC um; cases t <;> geo), add_lt_add_right ?_ _⟩
    --> ⊢ J.bM (B.cap t (CC J.N) 0) (B.cap t (CC J.N) 0) * E3 ((2 * J.N + 1) ^ 2) < (J.bM (B.cap t (CC J.N) 0) (B.cap t (CC J.N) 0) + 1e-9) * J.e
    exact mul_lt_mul'' (by norm_num) e (by unfold bM; positivity) (E3_nn _)
  have p (t b) : 0 ≤ o t b := have ⟨w, h⟩ := (B.cap2 i (r t b)).exists; (h w le_rfl).1
  filter_upwards [FF_out J.N, eventually_all.2 fun f : Bool → Bool => J.ex B _ _ i fun t => r t (f t)] with R O h s φ j q
  --> R : Rc;  O : R.Out J.N
  --> h : ∀ (i : Bool → Bool), II (GG J.N) (B.Bd.erase (B.a, B.b)) (fun x => ‖Ex J.N (R.S \ B.S) (R.K \ B.K) (fun x => ∏ t, ρ t (i t) x) x‖ₑ ^ 2) 0 ≤ ENNReal.ofReal ((R.z / J.l ^ (B.n * B.m)) ^ 2 * J.β) * ∏ t, ENNReal.ofReal (o t (i t))
  --> s : Finset ι;  φ : ι → Site → ℤ;  j : ∀ x ∈ s, ∀ y ∈ s, (∃ t, ∀ p ∈ B.Bd, φ x p = φ y p + t) → x = y
  --> q : ℕ
  --> ⊢ ∑ x ∈ s, J.X (R.S \ B.S) (R.K \ B.K) (if 0 ∈ B.K then q else 0) (φ x) ^ 2 ≤ (R.z / J.l ^ (B.n * B.m)) ^ 2 * J.nb B (if 0 ∈ B.K then q else 0)
  replace c (t b) := (c t b).mono (K := R.K \ B.K) (by unfold Rc.cap CC; /-> t b : Bool  ⊢ {p ∈ rr (-↑J.N) (↑J.N - 1) (-↑J.N) (↑J.N - 1) | if t = true then B.b' + 0 ≤ p.2 else p.2 < B.b} ⊆ R.K \ B.K -/ cases t <;> geo)
  --> c : ∀ (t b : Bool), CE (R.K \ B.K) (ρ t b) (O✝ t b) (M✝ t b)
  have k (t b) : ∑ x ∈ s, Ex J.N (R.S \ B.S) (R.K \ B.K) (ρ t b) (φ x ·) ^ 2 ≤ (R.z / J.l ^ (B.n * B.m)) ^ 2 * J.β * (J.o1 B) * o t b := by
    have := p t b
    --> this : 0 ≤ o t b
    have a : ∀ c ∈ R.K \ B.K, ∀ k, c + kv k ∈ R.S \ B.S ∨ c + kv k ∈ B.Bd := by geo
    have l : Lc (· ∈ B.Bd) (Ex J.N (R.S \ B.S) _ _) := .JJ ((lc_Wt _ a).mul ((c t b).lc a))
    --> l : Lc (fun x => x ∈ B.Bd) (Ex J.N (R.S \ B.S) (R.K \ B.K) (ρ t b))
    rw [← ENNReal.ofReal_le_ofReal_iff (by positivity), ENNReal.ofReal_sum_of_nonneg fun _ _ => sq_nonneg _, ENNReal.ofReal_mul' this, ENNReal.ofReal_mul (by positivity)]
    --> ⊢ ∑ i ∈ s, ENNReal.ofReal ((Ex J.N (R.S \ B.S) (R.K \ B.K) (ρ t b) fun x => ↑(φ i x)) ^ 2) ≤ ENNReal.ofReal ((R.z / J.l ^ (B.n * B.m)) ^ 2 * J.β) * ENNReal.ofReal (J.o1 B) * ENNReal.ofReal (o t b)
    simp only [← Real.enorm_eq_ofReal (sq_nonneg _), enorm_pow]
    --> ⊢ ∑ x ∈ s, ‖Ex J.N (R.S \ B.S) (R.K \ B.K) (ρ t b) fun x_1 => ↑(φ x x_1)‖ₑ ^ 2 ≤ …
    refine (sum_le_II (G := GG J.N) (c := (B.a, B.b)) ((l.un (‖·‖ₑ)).pow 2) (by geo) s φ j).trans ?_
    --> ⊢ II (GG J.N) (B.Bd.erase (B.a, B.b)) (fun x => ‖Ex J.N (R.S \ B.S) (R.K \ B.K) (ρ t b) x‖ₑ ^ 2) 0 ≤ …
    refine le_of_eq_of_le ?_ ((h (b && · == t)).trans_eq ?_) <;> cases t <;> simp [ρ, o] <;> ring
  by_cases n : (if 0 ∈ B.K then q else 0) = 0
  --> n : (if 0 ∈ B.K then q else 0) = 0
  · rw [n]; /-> ⊢ ∑ x ∈ s, J.X (R.S \ B.S) (R.K \ B.K) 0 (φ x) ^ 2 ≤ (R.z / J.l ^ (B.n * B.m)) ^ 2 * J.nb B 0 -/ exact (k true false).trans_eq (by simp [nb, o]; /-> ⊢ (R.z / J.l ^ (B.n * B.m)) ^ 2 * J.β * J.o1 B * J.o1 B = (R.z / J.l ^ (B.n * B.m)) ^ 2 * (J.β * J.o1 B * J.o1 B) -/ ring)
  --> n : ¬(if 0 ∈ B.K then q else 0) = 0
  have y : J.ob (R.K \ B.K) (if 0 ∈ B.K then q else 0) = fun φ => ρ true true φ + ρ false true φ := funext fun φ => by
    --> j : ∀ x ∈ s, ∀ y ∈ s, (∃ t, ∀ p ∈ B.Bd, φ✝ x p = φ✝ y p + t) → x = y
    --> k : ∀ (t b : Bool), ∑ x ∈ s, (Ex J.N (R.S \ B.S) (R.K \ B.K) (ρ t b) fun x_1 => ↑(φ✝ x x_1)) ^ 2 ≤ …
    --> φ : Cfg  ⊢ J.ob (R.K \ B.K) (if 0 ∈ B.K then q else 0) φ = ρ true true φ + ρ false true φ
    rw [ob, if_neg n, if_neg fun m => n (if_neg (Finset.mem_sdiff.1 m).2)]
    --> ⊢ J.Y (R.K \ B.K) φ = ρ true true φ + ρ false true φ
    refine .trans (sum_congr ?_ fun _ _ => rfl) (sum_union (s₁ := J.I (B.cap true (CC J.N) 0)) (s₂ := J.I (B.cap false (CC J.N) 0)) (disjoint_filter.2 (by unfold Rc.cap; /-> ⊢ ∀ x ∈ range J.np, (J.x x).1 ∈ {p ∈ CC J.N | if true = true then B.b' + 0 ≤ p.2 else p.2 < B.b} → (J.x x).1 ∉ {p ∈ CC J.N | if false = true then B.b' + 0 ≤ p.2 else p.2 < B.b} -/ geo)))
    --> ⊢ J.I (R.K \ B.K) = J.I (B.cap true (CC J.N) 0) ∪ J.I (B.cap false (CC J.N) 0)
    rw [I, I, I, ← filter_or]; refine filter_congr fun i m => ?_
    --> i : ℕ;  m : i ∈ range J.np
    --> ⊢ (J.x i).1 ∈ R.K \ B.K ↔ (J.x i).1 ∈ B.cap true (CC J.N) 0 ∨ (J.x i).1 ∈ B.cap false (CC J.N) 0
    have := And.intro (u i (mem_range.1 m)) (x i (mem_range.1 m)); revert this; unfold Rc.cap CC; /-> ⊢ (B.b ≤ (J.x i).1.2 → (J.x i).1.2 < B.b' → (J.x i).1 ∈ B.K) ∧ (J.x i).1 ∈ rr (-↑J.N) (↑J.N - 1) (-↑J.N) (↑J.N - 1) → ((J.x i).1 ∈ R.K \ B.K ↔ (J.x i).1 ∈ {p ∈ rr (-↑J.N) (↑J.N - 1) (-↑J.N) (↑J.N - 1) | if true = true then B.b' + 0 ≤ p.2 else p.2 < B.b} ∨ (J.x i).1 ∈ {p ∈ rr (-↑J.N) (↑J.N - 1) (-↑J.N) (↑J.N - 1) | if false = true then B.b' + 0 ≤ p.2 else p.2 < B.b}) -/ geo
  have I (t φ) := (c t true).int (CC J.N) (GG J.N) (S := R.S \ B.S) φ R (by geo)
  --> I : ∀ (t : Bool) (φ : Site → ℝ), Integrable (fun φ => Wt (CC J.N) (R.K \ B.K) φ * ρ t true φ) (pn (GG J.N) (R.S \ B.S) φ)
  simp only [X, y, Ex, JJ, mul_add (Wt ..), integral_add (I ..) (I ..)] at k ⊢
  --> k : ∀ (t b : Bool), ∑ x ∈ s, (∫ (ψ : Site → ℝ), Wt (CC J.N) (R.K \ B.K) ψ * ρ t b ψ ∂pn (GG J.N) (R.S \ B.S) fun x_1 => ↑(φ x x_1)) ^ 2 ≤ …
  --> ⊢ ∑ x ∈ s, ((∫ (a : Cfg), Wt (CC J.N) (R.K \ B.K) a * ρ true true a ∂pn (GG J.N) (R.S \ B.S) fun x_1 => ↑(φ x x_1)) + ∫ (a : Cfg), Wt (CC J.N) (R.K \ B.K) a * ρ false true a ∂pn (GG J.N) (R.S \ B.S) fun x_1 => ↑(φ x x_1)) ^ 2 ≤ …
  grw [add_sq_le, ← mul_sum, sum_add_distrib, k, k, nb, if_neg n]; simp [o]; /-> ⊢ 2 * ((R.z / J.l ^ (B.n * B.m)) ^ 2 * J.β * J.o1 B * J.os B true + (R.z / J.l ^ (B.n * B.m)) ^ 2 * J.β * J.o1 B * J.os B false) ≤ (R.z / J.l ^ (B.n * B.m)) ^ 2 * (J.β * J.o1 B * (2 * (J.os B true + J.os B false))) -/ linarith
alias_q X_le_q
end Job
end
end El

end
end

section

noncomputable section
namespace El
open MeasureTheory ProbabilityTheory Filter Topology Finset
open scoped ENNReal ComplexConjugate
set_option autoImplicit false
attribute [-simp] product_singleton Nat.cast_natAbs Int.natCast_natAbs
section
noncomputable abbrev Lg := List ℤ × List ℤ
noncomputable abbrev Fn := ℕ → Lg → ℝ
noncomputable abbrev Gate := ℕ → ℕ → ℤ → ℤ → ℤ → ℝ
noncomputable def push (l : Bool) (t : ℤ) (x : Lg) : Lg := if l then (t :: x.1, x.2) else (x.1, t :: x.2)
noncomputable def DD (l : Bool) (t : ℤ) : Fn →ₗ[ℝ] Fn := ⟨⟨fun E p x => E p (push l t x), fun _ _ => rfl⟩, fun _ _ => rfl⟩
noncomputable def Hs : Finset ℤ := Icc (-HH) HH
noncomputable def Row (W : ℕ → Gate) : ℕ → ℤ → Fn →ₗ[ℝ] Fn
  | 0, h => if h = 0 then 1 else 0
  | 1, h => DD true (-h)
  | o + 2, h => ⟨⟨fun E p x => x.1.casesOn 0 fun t u => ∑ k ∈ Hs, ∑ r ∈ range 2, W o p r h t k * Row W (o + 1) k (DD true (t + k - h) E) r (u, x.2),
      fun _ _ => by ext p ⟨_ | _, _⟩ <;> simp [mul_add, sum_add_distrib]⟩, fun _ _ => by ext p ⟨_ | _, _⟩ <;> simp [mul_sum, mul_left_comm]⟩
lemma Row_DD_q (W o h l t E) (k : l = true → o = 0) : DD l t (Row W o h E) = Row W o h (DD l t E) := by
  rcases o with _ | o
  --> k : l = true → 0 = 0  ⊢ (DD l t) ((Row W 0 h) E) = (Row W 0 h) ((DD l t) E)
  · rw [Row]; /-> ⊢ (DD l t) ((if h = 0 then 1 else 0) E) = (if h = 0 then 1 else 0) ((DD l t) E) -/ split_ifs <;> rfl
  --> k : l = true → o + 1 = 0  ⊢ (DD l t) ((Row W (o + 1) h) E) = (Row W (o + 1) h) ((DD l t) E)
  obtain rfl : l = false := by simpa using k
  --> ⊢ (DD false t) ((Row W (o + 1) h) E) = (Row W (o + 1) h) ((DD false t) E)
  clear k; induction o generalizing h E with
  --> ⊢ (DD false t) ((Row W (0 + 1) h) E) = (Row W (0 + 1) h) ((DD false t) E)
  | zero => rfl
  | succ o ih =>
    --> ih : ∀ (h : ℤ) (E : Fn), (DD false t) ((Row W (o + 1) h) E) = (Row W (o + 1) h) ((DD false t) E)
    --> ⊢ (DD false t) ((Row W (o + 1 + 1) h) E) = (Row W (o + 1 + 1) h) ((DD false t) E)
    ext p ⟨_ | _, _⟩; /-> p : ℕ;  snd✝ : List ℤ  ⊢ (DD false t) ((Row W (o + 1 + 1) h) E) p ([], snd✝) = (Row W (o + 1 + 1) h) ((DD false t) E) p ([], snd✝) -/ rfl
    --> p : ℕ;  snd✝ tail✝ : List ℤ
    --> ⊢ (DD false t) ((Row W (o + 1 + 1) h) E) p (head✝ :: tail✝, snd✝) = (Row W (o + 1 + 1) h) ((DD false t) E) p (head✝ :: tail✝, snd✝)
    exact sum_congr (s₁ := Hs) rfl fun k _ => sum_congr (s₁ := range 2) rfl fun r _ => congrArg (W o p r h _ k * ·) (congrFun₂ (ih k _) r (_, _))
alias_q Row_DD_q
noncomputable def Sm : Submodule ℝ Fn := ⟨⟨⟨{E | ∀ p < 2, Memℓp (E p) 2}, fun h k p l => (h p l).add (k p l)⟩, fun _ _ => zero_memℓp⟩, fun c _ h p l => (h p l).const_smul c⟩
noncomputable def nrm (s : ℕ → ℝ) (E : Fn) : ℝ := ∑ p ∈ range 2, (∑' x, E p x ^ 2) / |s p|
variable {s : ℕ → ℝ} {E : Fn} {l : Bool} {I J : Finset ℕ} {U V : ℕ → ℕ → ℝ} {a θ : ℝ}
lemma nrm0_q : 0 ≤ nrm s E := by unfold nrm; /-> ⊢ 0 ≤ ∑ p ∈ range 2, (∑' (x : Lg), E p x ^ 2) / |s p| -/ positivity
alias_q nrm0_q
lemma mem_Sm_q : E ∈ Sm ↔ ∀ p ∈ range 2, Summable (E p · ^ 2) := by simp [Sm, memℓp_gen_iff]
alias_q mem_Sm_q
lemma sm_DD_q {t} (h : E ∈ Sm) : DD l t E ∈ Sm := mem_Sm.2 fun p m => (mem_Sm.1 h p m).comp_injective (i := push l t) fun _ _ => by
  --> ⊢ push l t x✝¹ = push l t x✝ → x✝¹ = x✝
  cases l <;> simp [push, Prod.ext_iff]
alias_q sm_DD_q
lemma sum_nrm_q {ι : Type} (S : Finset ι) {E : ι → Fn} (h : ∀ i, E i ∈ Sm) : HasSum (fun x => ∑ p ∈ range 2, (∑ i ∈ S, E i p x ^ 2) / |s p|) (∑ i ∈ S, nrm s (E i)) := by
  simp only [sum_div, sum_comm (t := S)]
  --> ⊢ HasSum (fun x => ∑ y ∈ S, ∑ x_1 ∈ range 2, E y x_1 x ^ 2 / |s x_1|) (∑ i ∈ S, nrm s (E i))
  exact hasSum_sum fun i _ => hasSum_sum fun p m => (mem_Sm.1 (h i) p m).hasSum.div_const _
alias_q sum_nrm_q
lemma nrm_DD_q {ι : Type} {S : Finset ι} {t : ι → ℤ} (h : E ∈ Sm) (i : ∀ a b, t a = t b → a = b := by omegas) : ∑ a ∈ S, nrm s (DD l (t a) E) ≤ nrm s E := by
  simp only [nrm, sum_comm (s := S), ← sum_div]; gcongr with p m
  --> p : ℕ;  m : p ∈ range 2  ⊢ ∑ i ∈ S, ∑' (x : Lg), (DD l (t i)) E p x ^ 2 ≤ ∑' (x : Lg), E p x ^ 2
  have j : Function.Injective fun x : S × Lg => push l (t x.1) x.2 := fun _ _ => by
    --> x✝¹ x✝ : ↥S × Lg  ⊢ (fun x => push l (t ↑x.1) x.2) x✝¹ = (fun x => push l (t ↑x.1) x.2) x✝ → x✝¹ = x✝
    cases l <;> simp +contextual [push, Prod.ext_iff, Function.Injective.eq_iff i]
  have k := mem_Sm.1 h p m
  --> k : Summable fun x => E p x ^ 2
  exact le_of_eq_of_le (by rw [(k.comp_injective j).tsum_prod, ← S.tsum_subtype]; rfl) (tsum_comp_le_tsum_of_inj k (fun _ => sq_nonneg _) j)
alias_q nrm_DD_q
noncomputable def Iso (I J : Finset ℕ) (U : ℕ → ℕ → ℝ) : Prop := ∀ c : ℕ → ℝ, ∑ i ∈ I, (∑ g ∈ J, U g i * c g) ^ 2 ≤ ∑ g ∈ J, c g ^ 2
lemma sum_adj_q (z c : ℕ → ℝ) : ∑ i ∈ I, z i * ∑ g ∈ J, U g i * c g = ∑ g ∈ J, c g * ∑ i ∈ I, U g i * z i := by
  simp only [mul_sum]; rw [sum_comm]; congr! 2; /-> x✝¹ : ℕ;  a✝¹ : x✝¹ ∈ J;  x✝ : ℕ;  a✝ : x✝ ∈ I  ⊢ z x✝ * (U x✝¹ x✝ * c x✝¹) = c x✝¹ * (U x✝¹ x✝ * z x✝) -/ ring
alias_q sum_adj_q
lemma Iso.pyth_q (h : Iso I J U) (z : ℕ → ℝ) :
    ∑ i ∈ I, (z i - ∑ g ∈ J, U g i * ∑ i ∈ I, U g i * z i) ^ 2 + ∑ g ∈ J, (∑ i ∈ I, U g i * z i) ^ 2 ≤ ∑ i ∈ I, z i ^ 2 := by
  simp only [sub_sq, sum_add_distrib, sum_sub_distrib, mul_assoc (2 : ℝ), ← mul_sum]; grw [h _, sum_adj z]; simp only [← sq]; /-> ⊢ ∑ x ∈ I, z x ^ 2 - 2 * ∑ x ∈ J, (∑ i ∈ I, U x i * z i) ^ 2 + ∑ x ∈ J, (∑ i ∈ I, U x i * z i) ^ 2 + ∑ x ∈ J, (∑ i ∈ I, U x i * z i) ^ 2 ≤ ∑ i ∈ I, z i ^ 2 -/ linarith
alias_q Iso.pyth_q
structure Lv where
  n : ℕ
  q : ℕ → ℕ
  M : ℕ → (Lg → ℝ) →ₗ[ℝ] ℝ
noncomputable abbrev Op := ℤ → Fn →ₗ[ℝ] Fn
noncomputable def Lv.blk (A : Lv) (x : ℤ) : Finset ℕ := {j ∈ range A.n | A.q j = x}
noncomputable def Lv.Z (A : Lv) (O : Op) (h : ℤ) (j p : ℕ) : Fn →ₗ[ℝ] ℝ := A.M j ∘ₗ .proj p ∘ₗ O h
noncomputable def Link (A : Lv) (l : Bool) (V : ℕ → ℕ → ℝ) (B : Lv) : Prop := (∀ x, Iso (range B.n) (A.blk x) V) ∧
  ∀ j ∈ range A.n, ∀ F, A.M j F = ∑ i ∈ range B.n, V j i * B.M i (F <| push l (B.q i - A.q j) ·)
noncomputable def Stp (A : Lv) (O : Op) (l : Bool) (V : ℕ → ℕ → ℝ) (W : Gate) (B : Lv) (O' : Op) : Prop := ∀ E, ∀ h ∈ Hs, ∀ j ∈ range A.n, ∀ p ∈ range 2,
  A.Z O h j p E = ∑ i ∈ range B.n, V j i * ∑ k ∈ Hs, ∑ r ∈ range 2, W p r h (B.q i - A.q j) k * B.Z O' k i r (DD l (B.q i - A.q j + k - h) E)
variable {A B A' B' : Lv} {O O' : Op} {W : Gate} {Ws : ℕ → Gate} {o : ℕ} {G G' : ℤ → ℕ → ℕ → ℝ}
noncomputable def Wd (n : ℕ) : Gate := fun p r h _ k => if (if n = 0 then h = 0 else if n = 1 then k = h else k = 0) then if r = p then 1 else 0 else 0
lemma Link.pass_q (h : Link A l V B) (k : l → o = 0) : Stp A (Row Ws o) l V (Wd 1) B (Row Ws o) := fun E a m j n p r => by
  --> ⊢ (A.Z (Row Ws o) a j p) E = ∑ i ∈ range B.n, V j i * ∑ k ∈ Hs, ∑ r ∈ range 2, Wd 1 p r a (↑(B.q i) - ↑(A.q j)) k * (B.Z (Row Ws o) k i r) ((DD l (↑(B.q i) - ↑(A.q j) + k - a)) E)
  simp [Wd, m, r, Lv.Z, h.2 j n, ← Row_DD _ _ _ _ _ _ k]; /-> ⊢ (∑ i ∈ range B.n, V j i * (B.M i) fun x => (Row Ws o a) E p (push l (↑(B.q i) - ↑(A.q j)) x)) = ∑ x ∈ range B.n, V j x * (B.M x) ((DD l (↑(B.q x) - ↑(A.q j))) ((Row Ws o a) E) p) -/ rfl
alias_q Link.pass_q
lemma Link.gate_q (h : Link A true V B) : Stp A (Row Ws (o + 2)) true V (Ws o) B (Row Ws (o + 1)) := fun E a m j n p r => by
  --> ⊢ (A.Z (Row Ws (o + 2)) a j p) E = ∑ i ∈ range B.n, V j i * ∑ k ∈ Hs, ∑ r ∈ range 2, Ws o p r a (↑(B.q i) - ↑(A.q j)) k * (B.Z (Row Ws (o + 1)) k i r) ((DD true (↑(B.q i) - ↑(A.q j) + k - a)) E)
  simp [Lv.Z, h.2 j n]; congr! 2; simp only [← smul_eq_mul, ← map_smul, ← map_sum]; congr 1; ext; /-> a✝ : x✝¹ ∈ range B.n;  x✝ : Lg  ⊢ (Row Ws (o + 2) a) E p (push true (↑(B.q x✝¹) - ↑(A.q j)) x✝) = (∑ x ∈ Hs, ∑ x_1 ∈ range 2, Ws o p x_1 a (↑(B.q x✝¹) - ↑(A.q j)) x • (Row Ws (o + 1) x) ((DD true (↑(B.q x✝¹) - ↑(A.q j) + x - a)) E) x_1) x✝ -/ simp [Row, push]
alias_q Link.gate_q
lemma stp_emit_q : Stp A (Row Ws 1) true (if · = · then 1 else 0) (Wd 2) A (Row Ws 0) := fun E a m j n p r => by simp [Wd, n, r, Hs, Lv.Z, Row]
alias_q stp_emit_q
noncomputable def Top (O : Op) : Op := fun h => if h = 0 then ∑ k ∈ Hs, O k ∘ₗ DD false k else 0
lemma stp_top_q : Stp A (Top O) false (if · = · then 1 else 0) (Wd 0) A O := fun E a m j n p r => by by_cases h : a = 0 <;> simp [Wd, n, r, h, Lv.Z, Top]
alias_q stp_top_q
noncomputable def qv (G : ℕ → ℕ → ℝ) (v : ℕ → ℝ) : ℝ := ∑ p ∈ range 2, ∑ q ∈ range 2, v p * v q * G p q
noncomputable def Gam (s : ℕ → ℝ) (A : Lv) (Ws : ℕ → Gate) (o : ℕ) (G : ℤ → ℕ → ℕ → ℝ) : Prop := ∀ h ∈ Hs, ∀ v, 0 ≤ qv (G h) v ∧ ∀ E ∈ Sm, ∀ x,
  ∑ j ∈ A.blk x, (∑ p ∈ range 2, v p * A.Z (Row Ws o) h j p E) ^ 2 ≤ qv (G h) v * nrm s (if o = 1 then DD true (-h) E else E)
lemma Stp.le_q (S : Stp A O l V W B O') (i : Link A l V B) {h} (m : h ∈ Hs) (v : ℕ → ℝ) (x) : ∑ j ∈ A.blk x, (∑ p ∈ range 2, v p * A.Z O h j p E) ^ 2 ≤
    ∑ y ∈ (range B.n).image (B.q · : ℕ → ℤ), ∑ i ∈ B.blk y,
      (∑ k ∈ Hs, ∑ r ∈ range 2, (∑ p ∈ range 2, v p * W p r h (y - x) k) * B.Z O' k i r (DD l (y - x + k - h) E)) ^ 2 := by
  rw [sum_comm' (t := B.blk) (t' := range B.n) (s' := fun i => {(B.q i : ℤ)}) (by simp [Lv.blk]; clear * -; grind)]; simp only [sum_singleton]
  --> ⊢ … ≤ ∑ x_1 ∈ range B.n, (∑ k ∈ Hs, ∑ r ∈ range 2, (∑ p ∈ range 2, v p * W p r h (↑(B.q x_1) - x) k) * (B.Z O' k x_1 r) ((DD l (↑(B.q x_1) - x + k - h)) E)) ^ 2
  refine le_trans (le_add_of_nonneg_of_le (by positivity) (sum_congr rfl fun j n => congrArg (· ^ 2) ?_).le) ((i.1 x).pyth _)
  --> j : ℕ;  n : j ∈ A.blk x
  --> ⊢ ∑ p ∈ range 2, v p * (A.Z O h j p) E = ∑ i ∈ range B.n, V j i * ∑ k ∈ Hs, ∑ r ∈ range 2, (∑ p ∈ range 2, v p * W p r h (↑(B.q i) - x) k) * (B.Z O' k i r) ((DD l (↑(B.q i) - x + k - h)) E)
  rw [Lv.blk, mem_filter] at n; obtain ⟨n, rfl⟩ := n
  --> n : j ∈ range A.n
  --> ⊢ … = ∑ i ∈ range B.n, V j i * ∑ k ∈ Hs, ∑ r ∈ range 2, (∑ p ∈ range 2, v p * W p r h (↑(B.q i) - ↑(A.q j)) k) * (B.Z O' k i r) ((DD l (↑(B.q i) - ↑(A.q j) + k - h)) E)
  simp [sum_range_succ, S E h m j n, mul_sum, ← sum_add_distrib]; congr! 2; /-> a✝¹ : x✝¹ ∈ range B.n;  a✝ : x✝ ∈ Hs  ⊢ (long) -/ ring
alias_q Stp.le_q
lemma Gam.pass_q (g : Gam s B Ws o G) (L : Link A l V B) (k : l → o = 0) (n : o ≠ 1) : Gam s A Ws o G := fun h m v => by
  --> ⊢ 0 ≤ qv (G h) v ∧ ∀ E ∈ Sm, ∀ (x : ℤ), ∑ j ∈ A.blk x, (∑ p ∈ range 2, v p * (A.Z (Row Ws o) h j p) E) ^ 2 ≤ qv (G h) v * nrm s (if o = 1 then (DD true (-h)) E else E)
  obtain ⟨p, g⟩ := g h m v
  --> p : 0 ≤ qv (G h) v
  --> g : ∀ E ∈ Sm, ∀ (x : ℤ), ∑ j ∈ B.blk x, (∑ p ∈ range 2, v p * (B.Z (Row Ws o) h j p) E) ^ 2 ≤ qv (G h) v * nrm s (if o = 1 then (DD true (-h)) E else E)
  refine ⟨p, fun E e x => ((L.pass k).le L m v x).trans ?_⟩
  --> E : Fn;  e : E ∈ Sm;  x : ℤ
  --> ⊢ ∑ y ∈ image (fun x => ↑(B.q x)) (range B.n), ∑ i ∈ B.blk y, (∑ k ∈ Hs, ∑ r ∈ range 2, (∑ p ∈ range 2, v p * Wd 1 p r h (y - x) k) * (B.Z (Row Ws o) k i r) ((DD l (y - x + k - h)) E)) ^ 2 ≤ …
  simp only [if_neg n] at g ⊢
  --> g : ∀ E ∈ Sm, ∀ (x : ℤ), ∑ j ∈ B.blk x, (∑ p ∈ range 2, v p * (B.Z (Row Ws o) h j p) E) ^ 2 ≤ qv (G h) v * nrm s E
  --> ⊢ … ≤ qv (G h) v * nrm s E
  refine (sum_le_sum fun y _ => le_trans ?_ (g (DD l (y - x) E) (sm_DD e) y)).trans (by grw [← mul_sum, nrm_DD (t := (· - x)) e])
  --> y : ℤ;  x✝ : y ∈ image (fun x => ↑(B.q x)) (range B.n)
  --> ⊢ … ≤ ∑ j ∈ B.blk y, (∑ p ∈ range 2, v p * (B.Z (Row Ws o) h j p) ((DD l (y - x)) E)) ^ 2
  simp [Wd, sum_range_succ, sum_add_distrib, m]
alias_q Gam.pass_q
lemma Gam.emit_q (g : Gam s A Ws 0 G) (k : ∀ h ∈ Hs, ∀ v, qv (G 0) v ≤ qv (G' h) v) : Gam s A Ws 1 G' := fun h m v => by
  --> ⊢ 0 ≤ qv (G' h) v ∧ ∀ E ∈ Sm, ∀ (x : ℤ), ∑ j ∈ A.blk x, (∑ p ∈ range 2, v p * (A.Z (Row Ws 1) h j p) E) ^ 2 ≤ qv (G' h) v * nrm s (if 1 = 1 then (DD true (-h)) E else E)
  obtain ⟨p, g⟩ := g 0 (by simp [Hs]) v
  --> p : 0 ≤ qv (G 0) v
  --> g : ∀ E ∈ Sm, ∀ (x : ℤ), ∑ j ∈ A.blk x, (∑ p ∈ range 2, v p * (A.Z (Row Ws 0) 0 j p) E) ^ 2 ≤ qv (G 0) v * nrm s (if 0 = 1 then (DD true (-0)) E else E)
  exact ⟨p.trans (k h m v), fun E e x => (g (DD true (-h) E) (sm_DD e) x).trans (mul_le_mul_of_nonneg_right (k h m v) nrm0)⟩
alias_q Gam.emit_q
lemma Gam.gate_q (g : Gam s B Ws (o + 1) G) (L : Link A true V B) (k : ∀ h ∈ Hs, ∀ v S, (o = 0 → ∃ t, S = {t}) →
    ∑ t ∈ S, ∑ k ∈ Hs, qv (G k) (fun r => ∑ p ∈ range 2, v p * Ws o p r h t k) ≤ qv (G' h) v) : Gam s A Ws (o + 2) G' := fun h m v => by
  --> ⊢ 0 ≤ qv (G' h) v ∧ ∀ E ∈ Sm, ∀ (x : ℤ), ∑ j ∈ A.blk x, (∑ p ∈ range 2, v p * (A.Z (Row Ws (o + 2)) h j p) E) ^ 2 ≤ qv (G' h) v * nrm s (if o + 2 = 1 then (DD true (-h)) E else E)
  have u (t) := (sum_singleton ..).ge.trans (k h m v {t} (by simp))
  --> u : ∀ (t : ℤ), (∑ k ∈ Hs, qv (G k) fun r => ∑ p ∈ range 2, v p * Ws o p r h t k) ≤ qv (G' h) v
  have p := (sum_nonneg fun k m => (g k m _).1).trans (u 0)
  --> p : 0 ≤ qv (G' h) v
  have M {J : Finset ℕ} {a : ℤ → ℕ → ℝ} {c n : ℤ → ℝ} (h : ∀ k ∈ Hs, ∑ j ∈ J, a k j ^ 2 ≤ c k * n k) (p : ∀ k ∈ Hs, 0 ≤ c k ∧ 0 ≤ n k) :
      ∑ j ∈ J, (∑ k ∈ Hs, a k j) ^ 2 ≤ (∑ k ∈ Hs, c k) * ∑ k ∈ Hs, n k := by
    simp only [sq, sum_mul_sum _ _ (a · _), sum_comm (s := J)]
    --> ⊢ ∑ x ∈ Hs, ∑ y ∈ Hs, ∑ x_1 ∈ J, a x x_1 * a y x_1 ≤ (∑ k ∈ Hs, c k) * ∑ k ∈ Hs, n k
    refine (sum_le_sum fun k m => sum_le_sum (g := fun l => (c k * n l + c l * n k) / 2) fun l o => ?_).trans (by simp [← sum_div, sum_add_distrib, ← mul_sum, ← sum_mul])
    --> g : Gam s B Ws (o✝ + 1) G
    --> k✝ : ∀ h ∈ Hs, ∀ (v : ℕ → ℝ) (S : Finset ℤ), (o✝ = 0 → ∃ t, S = {t}) → (∑ t ∈ S, ∑ k ∈ Hs, qv (G k) fun r => ∑ p ∈ range 2, v p * Ws o✝ p r h t k) ≤ qv (G' h) v
    --> u : ∀ (t : ℤ), (∑ k ∈ Hs, qv (G k) fun r => ∑ p ∈ range 2, v p * Ws o✝ p r h✝ t k) ≤ qv (G' h✝) v
    --> k : ℤ;  m : k ∈ Hs;  l : ℤ;  o : l ∈ Hs  ⊢ ∑ x ∈ J, a k x * a l x ≤ (c k * n l + c l * n k) / 2
    obtain ⟨_, _⟩ := p k m; obtain ⟨_, _⟩ := p l o
    --> left✝¹ : 0 ≤ c k;  right✝¹ : 0 ≤ n k;  left✝ : 0 ≤ c l;  right✝ : 0 ≤ n l
    refine le_of_sq_le_sq ?_ (by positivity)
    --> ⊢ (∑ x ∈ J, a k x * a l x) ^ 2 ≤ ((c k * n l + c l * n k) / 2) ^ 2
    grw [sum_mul_sq_le_sq_mul_sq, h k m, h l o]; /-> ⊢ c k * n k * (c l * n l) ≤ ((c k * n l + c l * n k) / 2) ^ 2 -/ linarith [sq_nonneg (c k * n l - c l * n k)]
  refine ⟨p, fun E e x => (L.gate.le L m v x).trans <| (sum_le_sum fun y _ => M (fun k m => (g k m _).2 _ (sm_DD e) y) fun k m => ⟨(g k m _).1, nrm0⟩).trans ?_⟩
  --> E : Fn;  e : E ∈ Sm;  x : ℤ
  --> ⊢ ∑ i ∈ image (fun x => ↑(B.q x)) (range B.n), (∑ k ∈ Hs, qv (G k) fun r => ∑ p ∈ range 2, v p * Ws o p r h (i - x) k) * ∑ k ∈ Hs, nrm s (if o + 1 = 1 then (DD true (-k)) ((DD true (i - x + k - h)) E) else (DD true (i - x + k - h)) E) ≤ …
  rcases o with _ | o
  --> g : Gam s B Ws (0 + 1) G
  --> k : ∀ h ∈ Hs, ∀ (v : ℕ → ℝ) (S : Finset ℤ), (0 = 0 → ∃ t, S = {t}) → (∑ t ∈ S, ∑ k ∈ Hs, qv (G k) fun r => ∑ p ∈ range 2, v p * Ws 0 p r h t k) ≤ qv (G' h) v
  --> u : ∀ (t : ℤ), (∑ k ∈ Hs, qv (G k) fun r => ∑ p ∈ range 2, v p * Ws 0 p r h t k) ≤ qv (G' h) v
  --> ⊢ ∑ i ∈ …, (∑ k ∈ Hs, qv (G k) fun r => ∑ p ∈ range 2, v p * Ws 0 p r h (i - x) k) * ∑ k ∈ Hs, nrm s (if 0 + 1 = 1 then … else (DD true (i - x + k - h)) E) ≤ qv (G' h) v * nrm s (if 0 + 2 = 1 then (DD true (-h)) E else E)
  · refine (sum_le_sum fun y _ => mul_le_mul_of_nonneg_right (u _) (sum_nonneg fun _ _ => nrm0)).trans ?_
    --> ⊢ ∑ i ∈ …, qv (G' h) v * ∑ i_1 ∈ Hs, nrm s (if 0 + 1 = 1 then (DD true (-i_1)) ((DD true (i - x + i_1 - h)) E) else (DD true (i - x + i_1 - h)) E) ≤ …
    rw [← mul_sum]; gcongr; generalize (range B.n).image (B.q · : ℕ → ℤ) = S
    --> S : Finset ℤ  ⊢ ∑ i ∈ S, … ≤ …
    refine le_trans ?_ ((sum_le_sum fun t _ => nrm_DD (l := true) (S := Hs) (t := (-·)) (sm_DD e)).trans
      (nrm_DD (l := true) (S := image₂ (· - x + · - h) S Hs) (t := fun t => t) e))
    --> ⊢ … ≤ ∑ i ∈ image₂ (fun x1 x2 => x1 - x + x2 - h) S Hs, ∑ a ∈ Hs, nrm s ((DD true (-a)) ((DD true i) E))
    simp only [sum_comm (t := Hs)]; gcongr 1 with k m
    --> k : ℤ;  m : k ∈ Hs
    --> ⊢ ∑ x_1 ∈ S, nrm s (if True then (DD true (-k)) ((DD true (x_1 - x + k - h)) E) else (DD true (x_1 - x + k - h)) E) ≤ ∑ x ∈ …, nrm s ((DD true (-k)) ((DD true x) E))
    exact sum_le_inj (· - x + k - h) (fun _ _ _ _ => by simp) (fun _ n => mem_image₂_of_mem n m) (fun _ _ => le_rfl) fun _ => nrm0
  --> g : Gam s B Ws (o + 1 + 1) G
  --> k : ∀ h ∈ Hs, ∀ (v : ℕ → ℝ) (S : Finset ℤ), (o + 1 = 0 → ∃ t, S = {t}) → (∑ t ∈ S, ∑ k ∈ Hs, qv (G k) fun r => ∑ p ∈ range 2, v p * Ws (o + 1) p r h t k) ≤ qv (G' h) v
  --> u : ∀ (t : ℤ), (∑ k ∈ Hs, qv (G k) fun r => ∑ p ∈ range 2, v p * Ws (o + 1) p r h t k) ≤ qv (G' h) v
  --> ⊢ ∑ i ∈ …, (∑ k ∈ Hs, qv (G k) fun r => ∑ p ∈ range 2, v p * Ws (o + 1) p r h (i - x) k) * ∑ k ∈ Hs, nrm s (if o + 1 + 1 = 1 then … else (DD true (i - x + k - h)) E) ≤ qv (G' h) v * nrm s (if o + 1 + 2 = 1 then (DD true (-h)) E else E)
  refine (sum_le_sum fun y _ => mul_le_mul_of_nonneg_left (nrm_DD (l := true) (t := (y - x + · - h)) e) (sum_nonneg fun k m => (g k m _).1)).trans ?_
  --> ⊢ ∑ i ∈ …, (∑ i_1 ∈ Hs, qv (G i_1) fun r => ∑ p ∈ range 2, v p * Ws (o + 1) p r h (i - x) i_1) * nrm s E ≤ …
  rw [← sum_mul]
  --> ⊢ (∑ i ∈ …, ∑ i_1 ∈ Hs, …) * nrm s E ≤ …
  exact mul_le_mul_of_nonneg_right (le_of_eq_of_le (by rw [sum_map]; rfl) (k h m v (.map (Equiv.subRight x).toEmbedding _) (by simp))) nrm0
alias_q Gam.gate_q
noncomputable def Wei (s : ℕ → ℝ) (A : Lv) (O : Op) (μ : ℤ → ℕ → ℝ) : Prop := (∀ h ∈ Hs, ∀ p ∈ range 2, 0 < μ h p) ∧
  ∀ y, ∀ E ∈ Sm, ∑ h ∈ Hs, ∑ p ∈ range 2, ∑ j ∈ A.blk (y - h), A.Z O h j p E ^ 2 / μ h p ≤ nrm s E
lemma Gam.wei_q (g : Gam s A Ws o G) {μ : ℤ → ℕ → ℝ} (p : ∀ h ∈ Hs, ∀ p ∈ range 2, 0 < μ h p)
    (k : ∀ h ∈ Hs, ∑ k ∈ Hs, (if o = 1 → k = h then ∑ p ∈ range 2, G k p p / μ k p else 0) ≤ 1) : Wei s A (Row Ws o) μ := by
  refine ⟨p, fun y E e => (sum_le_sum (g := fun h => (∑ p ∈ range 2, G h p p / μ h p) * nrm s (if o = 1 then DD true (-h) E else E)) fun h m => ?_).trans ?_⟩
  --> y : ℤ;  E : Fn;  e : E ∈ Sm;  h : ℤ;  m : h ∈ Hs
  --> ⊢ ∑ p ∈ range 2, ∑ j ∈ A.blk (y - h), (A.Z (Row Ws o) h j p) E ^ 2 / μ h p ≤ (∑ p ∈ range 2, G h p p / μ h p) * nrm s (if o = 1 then (DD true (-h)) E else E)
  · simp only [sum_mul, ← sum_div, div_mul_eq_mul_div]; gcongr with r n; /-> r : ℕ;  n : r ∈ range 2  ⊢ 0 ≤ μ h r -/ exact (p h m r n).le
    --> r : ℕ;  n : r ∈ range 2
    --> ⊢ ∑ i ∈ A.blk (y - h), (A.Z (Row Ws o) h i r) E ^ 2 ≤ G h r r * nrm s (if o = 1 then (DD true (-h)) E else E)
    simpa [qv, n] using (g h m (if · = r then 1 else 0)).2 E e (y - h)
  --> y : ℤ;  E : Fn;  e : E ∈ Sm
  --> ⊢ ∑ i ∈ Hs, (∑ p ∈ range 2, G i p p / μ i p) * nrm s (if o = 1 then (DD true (-i)) E else E) ≤ nrm s E
  by_cases n : o = 1 <;> simp +contextual [n] at k ⊢
  --> n : o = 1;  k : ∀ h ∈ Hs, ∑ x ∈ range 2, G h x x / μ h x ≤ 1
  --> ⊢ ∑ x ∈ Hs, (∑ p ∈ range 2, G x p p / μ x p) * nrm s ((DD true (-x)) E) ≤ nrm s E
  · exact (sum_le_sum fun h m => mul_le_of_le_one_left nrm0 (k h m)).trans (nrm_DD e)
  --> n : ¬o = 1;  k : ∀ h ∈ Hs, ∑ x ∈ Hs, ∑ p ∈ range 2, G x p p / μ x p ≤ 1
  --> ⊢ ∑ x ∈ Hs, (∑ p ∈ range 2, G x p p / μ x p) * nrm s E ≤ nrm s E
  rw [← sum_mul]; /-> ⊢ (∑ i ∈ Hs, ∑ p ∈ range 2, G i p p / μ i p) * nrm s E ≤ nrm s E -/ exact mul_le_of_le_one_left nrm0 (k 0 (by simp [Hs]))
alias_q Gam.wei_q

/-- Replacing the column `t` by its compression `c` costs at most `e`. -/
noncomputable def Col (I J : Finset ℕ) (U : ℕ → ℕ → ℝ) (a θ : ℝ) (t c : ℕ → ℝ) (e : ℝ) : Prop := ∀ z w : ℕ → ℝ, (∀ g ∈ J, ∑ i ∈ I, U g i * z i = w g) →
  2 * ∑ i ∈ I, t i * z i ≤ 2 * ∑ g ∈ J, c g * w g + (a * ∑ i ∈ I, (z i - ∑ g ∈ J, U g i * w g) ^ 2 + θ * (∑ g ∈ J, w g ^ 2 + ∑ i ∈ I, z i ^ 2)) + e
lemma Col.of_q {t c : ℕ → ℝ} {e} (p : 0 < a) (q : 0 < θ) (u : ℕ → ℝ) (h : (∑ i ∈ I, (u i - ∑ g ∈ J, U g i * c g) ^ 2) / a +
    (∑ f ∈ J, (∑ i ∈ I, U f i * (u i - ∑ g ∈ J, U g i * c g)) ^ 2 + ∑ i ∈ I, (t i - u i) ^ 2) / θ ≤ e) : Col I J U a θ t c e := fun z w k => by
  --> ⊢ 2 * ∑ i ∈ I, t i * z i ≤ 2 * ∑ g ∈ J, c g * w g + (a * ∑ i ∈ I, (z i - ∑ g ∈ J, U g i * w g) ^ 2 + θ * (∑ g ∈ J, w g ^ 2 + ∑ i ∈ I, z i ^ 2)) + e
  have A {a : ℝ} (p : 0 < a) (I) (x y : ℕ → ℝ) : 2 * ∑ i ∈ I, x i * y i ≤ a * ∑ i ∈ I, y i ^ 2 + (∑ i ∈ I, x i ^ 2) / a := by
    simp only [mul_sum, sum_div, ← sum_add_distrib]; gcongr with i; field_simp; /-> p✝ : 0 < a✝¹;  h : … / a✝¹ + … ≤ e;  i : ℕ;  a✝ : i ∈ I  ⊢ 2 * x i * y i * a ≤ y i ^ 2 * a ^ 2 + x i ^ 2 -/ linarith [sq_nonneg (x i - a * y i)]
  have x := A p I (fun i => u i - ∑ g ∈ J, U g i * c g) fun i => z i - ∑ g ∈ J, U g i * w g
  --> x : 2 * ∑ i ∈ I, (u i - ∑ g ∈ J, U g i * c g) * (z i - ∑ g ∈ J, U g i * w g) ≤ a * ∑ i ∈ I, (z i - ∑ g ∈ J, U g i * w g) ^ 2 + (∑ i ∈ I, (u i - ∑ g ∈ J, U g i * c g) ^ 2) / a
  have y := A q J (fun f => ∑ i ∈ I, U f i * (u i - ∑ g ∈ J, U g i * c g)) w
  --> y : 2 * ∑ i ∈ J, (∑ i_1 ∈ I, U i i_1 * (u i_1 - ∑ g ∈ J, U g i_1 * c g)) * w i ≤ θ * ∑ i ∈ J, w i ^ 2 + (∑ i ∈ J, (∑ i_1 ∈ I, U i i_1 * (u i_1 - ∑ g ∈ J, U g i_1 * c g)) ^ 2) / θ
  have v := A q I (fun i => t i - u i) z
  --> v : 2 * ∑ i ∈ I, (t i - u i) * z i ≤ θ * ∑ i ∈ I, z i ^ 2 + (∑ i ∈ I, (t i - u i) ^ 2) / θ
  have b := (sum_adj z c).trans (sum_congr rfl fun g m => congrArg _ (k g m))
  --> b : ∑ i ∈ I, z i * ∑ g ∈ J, U g i * c g = ∑ g ∈ J, c g * w g
  simp only [mul_sub _ (z _), sum_sub_distrib] at x; rw [sum_adj _ w] at x
  --> x : 2 * (∑ x ∈ I, (u x - ∑ g ∈ J, U g x * c g) * z x - ∑ g ∈ J, w g * ∑ i ∈ I, U g i * (u i - ∑ g ∈ J, U g i * c g)) ≤ …
  simp only [mul_comm (w _), mul_comm (z _), sub_mul, sum_sub_distrib] at x v b; /-> x : 2 * (∑ x ∈ I, u x * z x - ∑ x ∈ I, (∑ g ∈ J, U g x * c g) * z x - ∑ x ∈ J, (∑ i ∈ I, U x i * (u i - ∑ g ∈ J, U g i * c g)) * w x) ≤ …;  v : 2 * (∑ x ∈ I, t x * z x - ∑ x ∈ I, u x * z x) ≤ θ * ∑ i ∈ I, z i ^ 2 + (∑ i ∈ I, (t i - u i) ^ 2) / θ;  b : ∑ x ∈ I, (∑ g ∈ J, U g x * c g) * z x = ∑ g ∈ J, c g * w g -/ linear_combination x + y + v + 2 * b + h
alias_q Col.of_q
noncomputable def St2 (A' A : Lv) (O : Op) (C : ℕ → ℕ → ℕ → ℝ) (E : ℕ → Fn) (a : ℝ) : ℝ :=
  2 * ∑ i ∈ range A'.n, ∑ j ∈ range A.n, ∑ p ∈ range 2, C i j p * A.Z O (A'.q i - A.q j) j p (E i) - a * ∑ i ∈ range A'.n, nrm s (E i)
noncomputable def Band (A' A : Lv) (C : ℕ → ℕ → ℕ → ℝ) : Prop := ∀ i ∈ range A'.n, ∀ j ∈ range A.n, ∀ p ∈ range 2, C i j p = 0 ∨ (A'.q i - A.q j : ℤ) ∈ Hs
lemma zip_q {C C' μ} {Q : ℕ} {e : ℕ → ℤ → ℕ → ℝ} {E E' : ℕ → Fn} (S : Stp A O l V W B O') (w : Wei s B O' μ) (b : Band A' A C) (b' : Band B' B C')
    (q : ∀ j ∈ range B.n, HH ≤ B.q j ∧ B.q j + HH < Q) (q' : ∀ g ∈ range B'.n, B'.q g ∈ range Q) (u : ∀ x, Iso (range A'.n) (B'.blk x) U)
    (a0 : 0 < a) (t0 : 0 < θ) (sm : ∀ i, E i ∈ Sm) (hE : ∀ g, E' g = ∑ i ∈ range A'.n, U g i • DD l (B'.q g - A'.q i) (E i))
    (c : ∀ f ∈ range B.n, ∀ k ∈ Hs, ∀ r ∈ range 2, Col (range A'.n) (B'.blk (B.q f + k)) U a θ
      (fun i => ∑ p ∈ range 2, ∑ j ∈ range A.n, W p r (A'.q i - A.q j) (B.q f - A.q j) k * (C i j p * V j f)) (C' · f r) (e f k r / μ k r)) :
    St2 (s := s) A' A O C E (a + θ) ≤ St2 (s := s) B' B O' C' E' (a - θ) + ∑ f ∈ range B.n, ∑ k ∈ Hs, ∑ r ∈ range 2, e f k r := by
  obtain ⟨T, hT⟩ : ∃ T : ℕ → ℤ → ℕ → ℕ → ℝ, ∀ f k r i, ∑ p ∈ range 2, ∑ j ∈ range A.n, W p r (A'.q i - A.q j) (B.q f - A.q j) k * (C i j p * V j f) = T f k r i :=
    ⟨_, fun _ _ _ _ => rfl⟩
  simp only [hT] at c
  --> c : ∀ f ∈ range B.n, ∀ k ∈ Hs, ∀ r ∈ range 2, Col (range A'.n) (B'.blk (↑(B.q f) + k)) U a θ (fun i => T f k r i) (fun x => C' x f r) (e f k r / μ k r)
  have K (y : ℕ) : ∑ k ∈ Hs, ∑ r ∈ range 2, ∑ f ∈ B.blk (y - k), (2 * ∑ i ∈ range A'.n, T f k r i * B.Z O' k f r (DD l (B.q f + k - A'.q i) (E i)) - e f k r) ≤
      ∑ g ∈ B'.blk y, (2 * ∑ k ∈ Hs, ∑ r ∈ range 2, ∑ f ∈ B.blk (B'.q g - k), C' g f r * B.Z O' k f r (E' g) - (a - θ) * nrm s (E' g)) +
      (a + θ) * ∑ i ∈ range A'.n, nrm s (DD l (y - A'.q i) (E i)) := by
    have s0 (i) : DD l (y - A'.q i) (E i) ∈ Sm := sm_DD (sm i)
    have s1 (g) : E' g ∈ Sm := hE g ▸ Sm.sum_smul_mem _ fun i _ => sm_DD (sm i)
    have s2 (i) := Sm.sub_mem (s0 i) (Sm.sum_smul_mem (t := B'.blk y) (U · i) fun g _ => s1 g)
    --> s2 : ∀ (i : ℕ), (DD l (↑y - ↑(A'.q i))) (E i) - ∑ i_1 ∈ B'.blk ↑y, U i_1 i • E' i_1 ∈ Sm
    have Y (g) (m : g ∈ B'.blk y) := (mem_filter.1 m).2
    --> Y : ∀ g ∈ B'.blk ↑y, ↑(B'.q g) = ↑y
    have P := hasSum_le (fun x => by
      --> x : Lg
      --> ⊢ ∑ p ∈ range 2, (∑ i ∈ range A'.n, ((DD l (↑y - ↑(A'.q i))) (E i) - ∑ i_1 ∈ B'.blk ↑y, U i_1 i • E' i_1) p x ^ 2) / |s p| + ∑ p ∈ range 2, (∑ i ∈ B'.blk ↑y, E' i p x ^ 2) / |s p| ≤ ∑ p ∈ range 2, (∑ i ∈ range A'.n, (DD l (↑y - ↑(A'.q i))) (E i) p x ^ 2) / |s p|
      simp only [← sum_add_distrib, ← add_div]; gcongr 2; /-> x : ℕ;  a✝ : x ∈ range 2  ⊢ ∑ i ∈ range A'.n, … x x✝ ^ 2 + ∑ i ∈ B'.blk ↑y, E' i x x✝ ^ 2 ≤ ∑ i ∈ range A'.n, (DD l (↑y - ↑(A'.q i))) (E i) x x✝ ^ 2 -/ simpa +contextual [hE, Y] using (u y).pyth _)
      ((sum_nrm (s := s) (range A'.n) s2).add (sum_nrm (s := s) (B'.blk y) s1)) (sum_nrm (s := s) (range A'.n) s0)
    --> P : ∑ i ∈ range A'.n, nrm s ((DD l (↑y - ↑(A'.q i))) (E i) - ∑ i_1 ∈ B'.blk ↑y, U i_1 i • E' i_1) + ∑ i ∈ B'.blk ↑y, nrm s (E' i) ≤ ∑ i ∈ range A'.n, nrm s ((DD l (↑y - ↑(A'.q i))) (E i))
    have N (I) {E : ℕ → Fn} (h : ∀ i, E i ∈ Sm) : ∑ k ∈ Hs, ∑ r ∈ range 2, ∑ f ∈ B.blk (y - k), (∑ i ∈ I, B.Z O' k f r (E i) ^ 2) / μ k r ≤ ∑ i ∈ I, nrm s (E i) := by
      simp only [sum_div, sum_comm (t := I)]; /-> ⊢ ∑ y_1 ∈ I, ∑ x ∈ Hs, ∑ x_1 ∈ range 2, ∑ x_2 ∈ B.blk (↑y - x), (B.Z O' x x_2 x_1) (E y_1) ^ 2 / μ x x_1 ≤ ∑ i ∈ I, nrm s (E i) -/ exact sum_le_sum fun i _ => w.2 y _ (h i)
    refine (sum_le_sum fun k m => sum_le_sum fun r n => sum_le_sum (g := fun f => 2 * ∑ g ∈ B'.blk y, C' g f r * B.Z O' k f r (E' g) +
      a * ((∑ i ∈ range A'.n, B.Z O' k f r (DD l (y - A'.q i) (E i) - ∑ g ∈ B'.blk y, U g i • E' g) ^ 2) / μ k r) + θ *
      ((∑ g ∈ B'.blk y, B.Z O' k f r (E' g) ^ 2) / μ k r + (∑ i ∈ range A'.n, B.Z O' k f r (DD l (y - A'.q i) (E i)) ^ 2) / μ k r)) fun f o => ?_).trans ?_
    --> k : ℤ;  m : k ∈ Hs;  r : ℕ;  n : r ∈ range 2;  f : ℕ;  o : f ∈ B.blk (↑y - k)
    --> ⊢ … - e f k r ≤ 2 * ∑ g ∈ B'.blk ↑y, C' g f r * (B.Z O' k f r) (E' g) + a * ((∑ i ∈ range A'.n, (B.Z O' k f r) ((DD l (↑y - ↑(A'.q i))) (E i) - ∑ g ∈ B'.blk ↑y, U g i • E' g) ^ 2) / μ k r) + θ * ((∑ g ∈ B'.blk ↑y, (B.Z O' k f r) (E' g) ^ 2) / μ k r + (∑ i ∈ range A'.n, (B.Z O' k f r) ((DD l (↑y - ↑(A'.q i))) (E i)) ^ 2) / μ k r)
    · obtain ⟨o, x⟩ := mem_filter.1 o
      --> o : f ∈ range B.n;  x : ↑(B.q f) = ↑y - k
      have c := c f o k m r n; have := w.1 k m r n
      --> c : Col (range A'.n) (B'.blk (↑(B.q f) + k)) U a θ (fun i => T f k r i) (fun x => C' x f r) (e f k r / μ k r)
      --> this : 0 < μ k r
      rw [x, sub_add_cancel] at c ⊢
      --> c : Col (range A'.n) (B'.blk ↑y) U a θ (fun i => T f k r i) (fun x => C' x f r) (e f k r / μ k r)
      --> ⊢ 2 * ∑ i ∈ range A'.n, T f k r i * … - e f k r ≤ 2 * ∑ g ∈ B'.blk ↑y, C' g f r * (B.Z O' k f r) (E' g) + a * ((∑ i ∈ range A'.n, (B.Z O' k f r) ((DD l (↑y - ↑(A'.q i))) (E i) - ∑ g ∈ B'.blk ↑y, U g i • E' g) ^ 2) / μ k r) + θ * ((∑ g ∈ B'.blk ↑y, (B.Z O' k f r) (E' g) ^ 2) / μ k r + (∑ i ∈ range A'.n, (B.Z O' k f r) ((DD l (↑y - ↑(A'.q i))) (E i)) ^ 2) / μ k r)
      have c := c (fun i => B.Z O' k f r (DD l (y - A'.q i) (E i)) / μ k r) (fun g => B.Z O' k f r (E' g) / μ k r) (by simp +contextual [hE, Y, sum_div, mul_div])
      simp only [mul_div, ← sum_div, ← sub_div, div_pow, map_sub, map_sum, map_smul, smul_eq_mul] at c ⊢
      --> ⊢ … ≤ … + (a * ∑ x ∈ range A'.n, ((B.Z O' k f r) ((DD l (↑y - ↑(A'.q x))) (E x)) - ∑ x_1 ∈ B'.blk ↑y, U x_1 x * (B.Z O' k f r) (E' x_1)) ^ 2) / μ k r + …
      field_simp at c ⊢; /-> ⊢ μ k r * (2 * ∑ x ∈ range A'.n, T f k r x * … - e f k r) ≤ 2 * μ k r * ∑ x ∈ B'.blk ↑y, C' x f r * (B.Z O' k f r) (E' x) + a * ∑ x ∈ range A'.n, ((B.Z O' k f r) ((DD l (↑y - ↑(A'.q x))) (E x)) - …) ^ 2 + θ * (∑ x ∈ B'.blk ↑y, (B.Z O' k f r) (E' x) ^ 2 + ∑ x ∈ range A'.n, (B.Z O' k f r) ((DD l (↑y - ↑(A'.q x))) (E x)) ^ 2) -/ linarith
    --> ⊢ ∑ i ∈ Hs, ∑ i_1 ∈ range 2, ∑ i_2 ∈ B.blk (↑y - i), (2 * ∑ g ∈ B'.blk ↑y, C' g i_2 i_1 * (B.Z O' i i_2 i_1) (E' g) + a * ((∑ i_3 ∈ range A'.n, (B.Z O' i i_2 i_1) ((DD l (↑y - ↑(A'.q i_3))) (E i_3) - ∑ g ∈ B'.blk ↑y, U g i_3 • E' g) ^ 2) / μ i i_1) + θ * ((∑ g ∈ B'.blk ↑y, (B.Z O' i i_2 i_1) (E' g) ^ 2) / μ i i_1 + (∑ i_3 ∈ range A'.n, (B.Z O' i i_2 i_1) ((DD l (↑y - ↑(A'.q i_3))) (E i_3)) ^ 2) / μ i i_1)) ≤ …
    simp +contextual only [sum_add_distrib, sum_sub_distrib, ← mul_sum, sum_comm (t := B'.blk y), Y]
    grw [N _ s0, N _ s1, N _ s2]; linear_combination a * P
  have K := sum_le_sum (s := range Q) fun y _ => K y
  --> K : ∑ i ∈ range Q, ∑ k ∈ Hs, ∑ r ∈ range 2, ∑ f ∈ B.blk (↑i - k), … ≤ ∑ i ∈ range Q, (∑ g ∈ B'.blk ↑i, … + (a + θ) * ∑ i_1 ∈ range A'.n, nrm s ((DD l (↑i - ↑(A'.q i_1))) (E i_1)))
  have X := sum_le_sum (s := range A'.n) fun i _ => nrm_DD (s := s) (l := l) (S := range Q) (t := (· - A'.q i)) (sm i)
  --> X : ∑ i ∈ range A'.n, ∑ a ∈ range Q, nrm s ((DD l (↑a - ↑(A'.q i))) (E i)) ≤ ∑ i ∈ range A'.n, nrm s (E i)
  grw [sum_add_distrib, ← mul_sum, sum_comm (t := range A'.n), X] at K
  --> K : … ≤ ∑ x ∈ range Q, ∑ g ∈ B'.blk ↑x, … + (a + θ) * ∑ i ∈ range A'.n, nrm s (E i)
  simp only [Lv.blk.eq_1 B', Nat.cast_inj, sum_fiberwise_of_maps_to q'] at K
  --> K : … ≤ ∑ x ∈ range B'.n, (2 * ∑ k ∈ Hs, ∑ r ∈ range 2, ∑ f ∈ B.blk (↑(B'.q x) - k), C' x f r * (B.Z O' k f r) (E' x) - (a - θ) * nrm s (E' x)) + …
  have R (F : ℕ → ℤ → ℕ → ℝ) : ∑ y ∈ range Q, ∑ k ∈ Hs, ∑ r ∈ range 2, ∑ f ∈ B.blk (y - k), F f k r = ∑ f ∈ range B.n, ∑ k ∈ Hs, ∑ r ∈ range 2, F f k r := by
    simp only [sum_comm (s := range Q), sum_comm (s := range B.n)]; congr! 2 with k m
    --> k : ℤ;  m : k ∈ Hs;  a✝ : x✝ ∈ range 2
    --> ⊢ ∑ x ∈ range Q, ∑ f ∈ B.blk (↑x - k), F f k x✝ = ∑ x ∈ range B.n, F x k x✝
    rw [sum_comm' (t' := range B.n) (s' := fun f => {(B.q f + k).toNat}) fun y f => by have := q f; simp [Hs, Lv.blk] at m this ⊢; omega]; /-> ⊢ ∑ y ∈ range B.n, ∑ x ∈ {(↑(B.q y) + k).toNat}, F y k x✝ = ∑ x ∈ range B.n, F x k x✝ -/ simp
  rw [R, sum_congr (s₁ := range B'.n) rfl fun g m => congrArg (2 * · - _) (show _ = ∑ j ∈ range B.n, ∑ p ∈ range 2, C' g j p * B.Z O' (B'.q g - B.q j) j p (E' g) by
    simp only [Lv.blk, sum_filter, sum_comm (s := Hs), sum_comm (t := range B.n), show ∀ j (y k : ℤ), B.q j = y - k ↔ k = y - B.q j by omega]; congr! 2 with j n p o
    --> j : ℕ;  n : j ∈ range B.n;  p : ℕ;  o : p ∈ range 2
    --> ⊢ (∑ x ∈ Hs, if x = ↑(B'.q g) - ↑(B.q j) then C' g j p * (B.Z O' x j p) (E' g) else 0) = …
    rcases b' g m j n p o with h | h <;> simp [h])] at K
  --> K : ∑ f ∈ range B.n, ∑ k ∈ Hs, ∑ r ∈ range 2, … ≤ ∑ g ∈ range B'.n, (2 * ∑ j ∈ range B.n, ∑ p ∈ range 2, C' g j p * (B.Z O' (↑(B'.q g) - ↑(B.q j)) j p) (E' g) - (a - θ) * nrm s (E' g)) + …
  simp only [sum_sub_distrib, ← mul_sum] at K
  --> K : 2 * ∑ i ∈ range B.n, ∑ i_1 ∈ Hs, ∑ i_2 ∈ range 2, ∑ i_3 ∈ range A'.n, T i i_1 i_2 i_3 * (B.Z O' i_1 i i_2) ((DD l (↑(B.q i) + i_1 - ↑(A'.q i_3))) (E i_3)) - ∑ x ∈ range B.n, ∑ x_1 ∈ Hs, ∑ x_2 ∈ range 2, e x x_1 x_2 ≤ 2 * ∑ i ∈ range B'.n, ∑ j ∈ range B.n, ∑ p ∈ range 2, C' i j p * (B.Z O' (↑(B'.q i) - ↑(B.q j)) j p) (E' i) - (a - θ) * ∑ i ∈ range B'.n, nrm s (E' i) + …
  rw [St2, St2, show ∑ i ∈ range A'.n, ∑ j ∈ range A.n, _ = ∑ f ∈ range B.n, ∑ k ∈ Hs, ∑ r ∈ range 2, ∑ i ∈ range A'.n,
    T f k r i * B.Z O' k f r (DD l (B.q f + k - A'.q i) (E i)) from ?_]; /-> ⊢ 2 * ∑ f ∈ range B.n, ∑ k ∈ Hs, ∑ r ∈ range 2, ∑ i ∈ range A'.n, T f k r i * (B.Z O' k f r) ((DD l (↑(B.q f) + k - ↑(A'.q i))) (E i)) - (a + θ) * ∑ i ∈ range A'.n, nrm s (E i) ≤ 2 * ∑ i ∈ range B'.n, ∑ j ∈ range B.n, ∑ p ∈ range 2, C' i j p * (B.Z O' (↑(B'.q i) - ↑(B.q j)) j p) (E' i) - (a - θ) * ∑ i ∈ range B'.n, nrm s (E' i) + … -/ linarith
  --> ⊢ ∑ i ∈ range A'.n, ∑ j ∈ range A.n, ∑ p ∈ range 2, C i j p * (A.Z O (↑(A'.q i) - ↑(A.q j)) j p) (E i) = ∑ f ∈ range B.n, ∑ k ∈ Hs, ∑ r ∈ range 2, ∑ i ∈ range A'.n, T f k r i * (B.Z O' k f r) ((DD l (↑(B.q f) + k - ↑(A'.q i))) (E i))
  simp only [← hT, sum_mul, sum_comm (t := range A'.n)]; congr! 1 with i m
  --> i : ℕ;  m : i ∈ range A'.n
  --> ⊢ … = ∑ x ∈ range B.n, ∑ x_1 ∈ Hs, ∑ x_2 ∈ range 2, ∑ x_3 ∈ range 2, ∑ i_1 ∈ range A.n, W x_3 x_2 (↑(A'.q i) - ↑(A.q i_1)) (↑(B.q x) - ↑(A.q i_1)) x_1 * (C i i_1 x_3 * V i_1 x) * (B.Z O' x_1 x x_2) ((DD l (↑(B.q x) + x_1 - ↑(A'.q i))) (E i))
  simp only [sum_comm (t := range A.n)]; congr! 1 with j n
  --> j : ℕ;  n : j ∈ range A.n
  --> ⊢ … = ∑ x ∈ range B.n, ∑ x_1 ∈ Hs, ∑ x_2 ∈ range 2, ∑ x_3 ∈ range 2, W x_3 x_2 (↑(A'.q i) - ↑(A.q j)) (↑(B.q x) - ↑(A.q j)) x_1 * (C i j x_3 * V j x) * …
  conv_rhs => enter [2, f, 2, k]; rw [sum_comm]
  --> ⊢ … = ∑ f ∈ range B.n, ∑ k ∈ Hs, ∑ y ∈ range 2, ∑ x ∈ range 2, W y x (↑(A'.q i) - ↑(A.q j)) (↑(B.q f) - ↑(A.q j)) k * (C i j y * V j f) * (B.Z O' k f x) ((DD l (↑(B.q f) + k - ↑(A'.q i))) (E i))
  conv_rhs => enter [2, f]; rw [sum_comm]
  --> ⊢ … = ∑ f ∈ range B.n, ∑ y ∈ range 2, ∑ x ∈ Hs, ∑ x_1 ∈ range 2, W y x_1 (↑(A'.q i) - ↑(A.q j)) (↑(B.q f) - ↑(A.q j)) x * (C i j y * V j f) * (B.Z O' x f x_1) ((DD l (↑(B.q f) + x - ↑(A'.q i))) (E i))
  rw [sum_comm]; congr! 1 with p o
  --> p : ℕ;  o : p ∈ range 2
  --> ⊢ … = ∑ x ∈ range B.n, ∑ x_1 ∈ Hs, ∑ x_2 ∈ range 2, W p x_2 (↑(A'.q i) - ↑(A.q j)) (↑(B.q x) - ↑(A.q j)) x_1 * (C i j p * V j x) * (B.Z O' x_1 x x_2) ((DD l (↑(B.q x) + x_1 - ↑(A'.q i))) (E i))
  rcases b i m j n p o with h | h; /-> h : C i j p = 0 -/ simp [h]
  --> h : ↑(A'.q i) - ↑(A.q j) ∈ Hs
  simp only [S _ _ h j n p o, mul_sum]; congr! 3; /-> a✝² : x✝² ∈ range B.n;  x✝¹ : ℤ;  a✝¹ : x✝¹ ∈ Hs;  a✝ : x✝ ∈ range 2  ⊢ C i j p * (V j x✝² * (W p x✝ (↑(A'.q i) - ↑(A.q j)) (↑(B.q x✝²) - ↑(A.q j)) x✝¹ * (B.Z O' x✝¹ x✝² x✝) ((DD l (↑(B.q x✝²) - ↑(A.q j) + x✝¹ - (↑(A'.q i) - ↑(A.q j)))) (E i)))) = W p x✝ (↑(A'.q i) - ↑(A.q j)) (↑(B.q x✝²) - ↑(A.q j)) x✝¹ * (C i j p * V j x✝²) * (B.Z O' x✝¹ x✝² x✝) ((DD l (↑(B.q x✝²) + x✝¹ - ↑(A'.q i))) (E i)) -/ ring_nf
alias_q zip_q
end
end El

end
end

section


noncomputable section
namespace El
open MeasureTheory ProbabilityTheory Filter Topology Finset
open scoped ENNReal ComplexConjugate
set_option autoImplicit false
attribute [-simp] product_singleton Nat.cast_natAbs Int.natCast_natAbs
section
noncomputable def inc (f : ℕ → ℤ) (n : ℕ) : List ℤ := (List.range n).map fun k => f (k + 1) - f k
lemma inc_succ_q (f n) : inc f (n + 1) = (f 1 - f 0) :: inc (f <| · + 1) n := by simp [inc, List.range_succ_eq_map]
alias_q inc_succ_q
lemma inc_iff_q {f n l} : inc f n = l ↔ l.length = n ∧ ∀ k ≤ n, (l.take k).sum = f k - f 0 := by
  constructor
  --> ⊢ inc f n = l → l.length = n ∧ ∀ k ≤ n, (List.take k l).sum = f k - f 0
  · rintro rfl; simp +contextual [inc, ← List.map_take]; /-> ⊢ ∀ k ≤ n, (List.map (fun k => f (k + 1) - f k) (List.range k)).sum = f k - f 0 -/ exact fun k _ => sum_range_sub f k
  --> ⊢ (l.length = n ∧ ∀ k ≤ n, (List.take k l).sum = f k - f 0) → inc f n = l
  rintro ⟨rfl, h⟩
  --> h : ∀ k ≤ l.length, (List.take k l).sum = f k - f 0  ⊢ inc f l.length = l
  exact List.ext_getElem (by simp [inc]) fun i _ n => by simp [inc]; /-> i : ℕ;  x✝ : i < (inc f l.length).length;  n : i < l.length  ⊢ f (i + 1) - f i = l[i] -/ linarith [h i n.le, h (i + 1) n, l.sum_take_succ i n]
alias_q inc_iff_q
lemma inc_congr_q {f g n} (t) (h : ∀ k ≤ n, f k = g k + t) : inc f n = inc g n :=
  List.map_congr_left fun k m => by rw [List.mem_range] at m; /-> m : k < n  ⊢ f (k + 1) - f k = g (k + 1) - g k -/ simp [h k m.le, h (k + 1) m]
alias_q inc_congr_q
lemma inc_rev_q (f n) : (inc f n).reverse = inc (fun k => -f (n - k)) n := List.ext_getElem (by simp [inc]) fun i _ h => by
  --> ⊢ (inc f n).reverse[i] = (inc (fun k => -f (n - k)) n)[i]
  simp [inc] at h ⊢; rw [neg_add_eq_sub]; /-> h : i < n  ⊢ f (n - 1 - i + 1) - f (n - 1 - i) = f (n - i) - f (n - (i + 1)) -/ congr 2 <;> omega
alias_q inc_rev_q
lemma inc_neg_q (f n) : (inc f n).map (-·) = inc (-f ·) n := by simp [inc, neg_add_eq_sub]
alias_q inc_neg_q
noncomputable abbrev Val (n : ℕ) (x : Lg) : Prop := x.1.length = n ∧ x.2.length = n ∧ x.1.sum + x.2.sum = 0
noncomputable def sy (t : Bool) (x : Lg) : Lg := if t then (x.2.reverse, x.1.reverse) else (x.1.reverse.map (-·), x.2.reverse.map (-·))
lemma Row_zero_q (W o h) (E : Fn) (p u l) (k : ∀ r v, v.length = u.length + 1 → v.sum = u.sum - h → E r (v, l) = 0) : Row W (o + 1) h E p (u, l) = 0 := by
  induction o generalizing h E p u with
  --> ⊢ (Row W (0 + 1) h) E p (u, l) = 0
  | zero => exact k p (-h :: u) rfl (by simp [neg_add_eq_sub])
  | succ o ih =>
    --> ih : ∀ (h : ℤ) (E : Fn) (p : ℕ) (u : List ℤ), (∀ (r : ℕ) (v : List ℤ), v.length = u.length + 1 → v.sum = u.sum - h → E r (v, l) = 0) → (Row W (o + 1) h) E p (u, l) = 0
    --> ⊢ (Row W (o + 1 + 1) h) E p (u, l) = 0
    rcases u with _ | ⟨t, u⟩; /-> k : ∀ (r : ℕ) (v : List ℤ), v.length = [].length + 1 → v.sum = [].sum - h → E r (v, l) = 0  ⊢ (Row W (o + 1 + 1) h) E p ([], l) = 0 -/ rfl
    --> t : ℤ
    --> k : ∀ (r : ℕ) (v : List ℤ), v.length = (t :: u).length + 1 → v.sum = (t :: u).sum - h → E r (v, l) = 0
    --> ⊢ (Row W (o + 1 + 1) h) E p (t :: u, l) = 0
    refine sum_eq_zero (s := Hs) fun j _ => sum_eq_zero fun r _ => mul_eq_zero_of_right _ (ih j _ r u fun r v a b => k r ((t + j - h) :: v) ?_ ?_) <;> simp <;> omega
alias_q Row_zero_q
noncomputable def fr (s d : Bool) (e : ℤ) (p : Site) : Site := af (s, s) (if s then (e, e) else 0) (if d then (p.2, p.1) else p)
noncomputable def fk (s d : Bool) (k : Kn) : Kn := xk (s, s) (if d then (k.2, k.1) else k)
lemma fr_fr_q (s d e p) : fr s d e (fr s d e p) = p := by revert s d; unfold fr; /-> ⊢ ∀ (s d : Bool), af (s, s) (if s = true then (e, e) else 0) (if d = true then ((af (s, s) (if s = true then (e, e) else 0) (if d = true then (p.2, p.1) else p)).2, (af (s, s) (if s = true then (e, e) else 0) (if d = true then (p.2, p.1) else p)).1) else af (s, s) (if s = true then (e, e) else 0) (if d = true then (p.2, p.1) else p)) = p -/ geo
alias_q fr_fr_q
attribute [simp] fr_fr
lemma fr_eq_q {s d e p q} : p = fr s d e q ↔ fr s d e p = q := (Function.Involutive.eq_iff (fr_fr s d e)).symm
alias_q fr_eq_q
lemma fr_kv_q (s d c k) : fr s d 1 (c + kv k) = fr s d 0 c + kv (fk s d k) := by revert s d k; simp [fr, fk, xk]; geo
alias_q fr_kv_q
structure Bx where
  (s d : Bool)
  (a b : ℤ)
  (n m : ℕ)
namespace Bx
variable (B : Bx)
noncomputable def pt (l : Bool) (k : ℕ) : Site := if l then (B.a + ↑(k - (k - B.n)), B.b + ↑(k - B.n)) else (B.a + ↑(k - B.m), B.b + ↑(k - (k - B.m)))
noncomputable def legs (φ : Site → ℤ) : Lg := (inc (φ <| B.pt true ·) (B.n + B.m), inc (fun k => -φ (B.pt false k)) (B.n + B.m))
noncomputable def cfg (x : Lg) (p : Site) : ℤ := let k := (p.1 - B.a + p.2 - B.b).toNat; if p = B.pt true k then (x.1.take k).sum else -(x.2.take k).sum
noncomputable def T := rr B.a (B.a + B.n) B.b (B.b + B.m)
noncomputable def U := rr B.a (B.a + B.n - 1) B.b (B.b + B.m - 1)
noncomputable def bd := B.T \ rr (B.a + 1) (B.a + B.n - 1) (B.b + 1) (B.b + B.m - 1)
noncomputable def grow : Bx := {B with b := B.b - 1, m := B.m + 1}
noncomputable def nx (t : Bool) : Bx := if !t then ⟨!B.s, !B.d, 1 - B.b - B.m, 1 - B.a - B.n, B.m, B.n⟩ else ⟨!B.s, B.d, 1 - B.a - B.n, 1 - B.b - B.m, B.n, B.m⟩
lemma val_q (φ) : Val (B.n + B.m) (B.legs φ) := by
  have e (f n) : (inc f n).sum = f n - f 0 := sum_range_sub f n
  simp only [Val, legs, e]; /-> ⊢ (inc (fun x => φ (B.pt true x)) (B.n + B.m)).length = B.n + B.m ∧ (inc (fun k => -φ (B.pt false k)) (B.n + B.m)).length = B.n + B.m ∧ φ (B.pt true (B.n + B.m)) - φ (B.pt true 0) + (-φ (B.pt false (B.n + B.m)) - -φ (B.pt false 0)) = 0 -/ simp [inc, pt]
alias_q val_q
lemma legs_cfg_q {x} (v : Val (B.n + B.m) x) (o : 0 < B.n ∧ (0 < B.m ∨ B.n = 1)) : B.legs (B.cfg x) = x := by
  have e (l k) : ((B.pt l k).1 - B.a + (B.pt l k).2 - B.b).toNat = k := by cases l <;> simp [pt] <;> omega
  rw [legs]; refine congrArg₂ Prod.mk (inc_iff.2 ⟨v.1, by simp [cfg, e]⟩) (inc_iff.2 ⟨v.2.1, fun k l => ?_⟩)
  --> k : ℕ;  l : k ≤ B.n + B.m
  --> ⊢ (List.take k x.2).sum = -B.cfg x (B.pt false k) - -B.cfg x (B.pt false 0)
  simp [cfg, e]; split_ifs with h; swap; /-> h : ¬B.pt false k = B.pt true k  ⊢ (List.take k x.2).sum = - -(List.take k x.2).sum -/ simp
  --> h : B.pt false k = B.pt true k  ⊢ (List.take k x.2).sum = -(List.take k x.1).sum
  obtain rfl | rfl : k = 0 ∨ k = B.n + B.m := by revert h; unfold pt; /-> ⊢ ((if false = true then (B.a + ↑(k - (k - B.n)), B.b + ↑(k - B.n)) else (B.a + ↑(k - B.m), B.b + ↑(k - (k - B.m)))) = if true = true then (B.a + ↑(k - (k - B.n)), B.b + ↑(k - B.n)) else (B.a + ↑(k - B.m), B.b + ↑(k - (k - B.m)))) → k = 0 ∨ k = B.n + B.m -/ geo
  --> ⊢ (List.take 0 x.2).sum = -(List.take 0 x.1).sum
  · simp
  --> ⊢ (List.take (B.n + B.m) x.2).sum = -(List.take (B.n + B.m) x.1).sum
  rw [List.take_of_length_le v.1.le, List.take_of_length_le v.2.1.le]; /-> ⊢ x.2.sum = -x.1.sum -/ linarith [v.2.2]
alias_q legs_cfg_q
lemma cfg_legs_q (φ p) (m : p ∈ B.bd) : φ p = B.cfg (B.legs φ) p + φ (B.a, B.b) := by
  obtain ⟨k, e, l, h⟩ : ∃ k, (p.1 - B.a + p.2 - B.b).toNat = k ∧ k ≤ B.n + B.m ∧ (p ≠ B.pt true k → B.pt false k = p) := ⟨_, rfl, by revert m; unfold bd T pt; geo⟩
  simp only [cfg, e, legs, (inc_iff.1 rfl).2 k l]; split_ifs with n; rw [← n]; swap; rw [h n]
  --> n : ¬p = B.pt true k  ⊢ φ p = -(-φ p - -φ (B.pt false 0)) + φ (B.a, B.b)
  all_goals simp [pt]
alias_q cfg_legs_q
noncomputable def Is (P : Rc) : Prop := (P.a, P.b) = fr B.s B.d 1 (if B.s then (B.a + B.n, B.b + B.m) else (B.a, B.b)) ∧
  (P.a', P.b') = fr B.s B.d 1 (if B.s then (B.a, B.b) else (B.a + B.n, B.b + B.m))
end Bx
attribute [local irreducible] Job.X rr
namespace Job
variable (J : Job) (R : Rc) (B : Bx) {s d : Bool} {T U : Finset Site}
noncomputable def XF (s d : Bool) (T U : Finset Site) (p : ℕ) (φ : Site → ℤ) : ℝ := J.X {q ∈ R.S | fr s d 1 q ∉ T} {c ∈ R.K | fr s d 0 c ∉ U} p (φ <| fr s d 1 ·) / R.z
noncomputable abbrev Sh (s : Bool) (T U : Finset Site) : Prop := (if s then (1, 1) else 0) ∈ T ∧ ∀ c ∈ U, ∀ k, c + kv k ∈ T
variable {J R}
lemma gd_q (o : R.Out J.N) (h : Sh s T U) : Gd {q ∈ R.S | fr s d 1 q ∉ T} {c ∈ R.K | fr s d 0 c ∉ U} := fun p m => by
  --> ⊢ p ≠ 0 ∧ p - kv (decide (1 ≤ p.1), decide (1 ≤ p.2)) ∈ {c ∈ R.K | fr s d 0 c ∉ U}
  rw [mem_filter] at m ⊢
  --> m : p ∈ R.S ∧ fr s d 1 p ∉ T
  --> ⊢ p ≠ 0 ∧ … ∈ R.K ∧ fr s d 0 (p - kv (decide (1 ≤ p.1), decide (1 ≤ p.2))) ∉ U
  refine ⟨fun e => m.2 ?_, by have := m.1; revert this; geo, fun n => m.2 (by simpa [← fr_kv] using h.2 _ n (fk s d (1 ≤ p.1, 1 ≤ p.2)))⟩
  --> e : p = 0  ⊢ fr s d 1 p ∈ T
  convert h.1; /-> ⊢ fr s d 1 p = if s = true then (1, 1) else 0 -/ cases d <;> simp [e, fr, af]
alias_q gd_q
lemma XF_site_q (o : R.Out J.N) (q) (h : Sh s T U ∧ q ∉ T ∧ q ∈ rr (1 - J.N) J.N (1 - J.N) J.N) (p φ a) :
    J.XF R s d T U p φ = ∑' t, J.XF R s d (insert q T) U p (Function.update φ q (a + t)) := by
  have m : fr s d 1 q ∈ R.S ∧ GG J.N (fr s d 1 q) := by have := h.2.2; clear h; revert s d this; unfold fr; /-> ⊢ ∀ {s d : Bool}, q ∈ rr (1 - ↑J.N) (↑J.N) (1 - ↑J.N) ↑J.N → af (s, s) (if s = true then (1, 1) else 0) (if d = true then (q.2, q.1) else q) ∈ R.S ∧ GG J.N (af (s, s) (if s = true then (1, 1) else 0) (if d = true then (q.2, q.1) else q)) = true -/ geo
  rw [XF, J.X_site (T := {p ∈ R.S | fr s d 1 p ∉ insert q T}) (gd o h.1) _ (fun p => ?_) m.2 _ _ a, ← tsum_div_const]
  --> ⊢ ∑' (x : ℤ), J.X ({p ∈ R.S | fr s d 1 p ∉ insert q T}) ({c ∈ R.K | fr s d 0 c ∉ U}) p (Function.update (fun x => φ (fr s d 1 x)) (fr s d 1 q) (a + x)) / R.z = …
  · unfold XF; congr! 4 with t; ext; /-> t : ℤ  ⊢ Function.update (fun x => φ (fr s d 1 x)) (fr s d 1 q) (a + t) x✝ = Function.update φ q (a + t) (fr s d 1 x✝) -/ simp [Function.update_apply, fr_eq]
  --> p : Site
  --> ⊢ (p ∈ {q ∈ R.S | fr s d 1 q ∉ T} ↔ p ∈ {fr s d 1 q} ∨ p ∈ {p ∈ R.S | fr s d 1 p ∉ insert q T}) ∧ (p ∈ {fr s d 1 q} → p ∉ {p ∈ R.S | fr s d 1 p ∉ insert q T})
  by_cases e : p = fr s d 1 q <;> simp [e, ← fr_eq, m, h.2.1, -Rc.mem_S]
alias_q XF_site_q
noncomputable def gate (J : Job) (s d : Bool) (c : Site) : Gate := fun p r h t k => cut true (vv h t k) * J.KW (fr s d 0 c) p r (vv h t k <| fk s d ·) / J.l
lemma XF_cen_q (o : R.Out J.N) (c) (h : Sh s T (insert c U) ∧ c ∉ U ∧ 0 ∈ insert c U ∧ c ∈ rr (1 - J.N) (J.N - 1) (1 - J.N) (J.N - 1)) {p} (l : p < 2) (φ : Site → ℤ) (i t k a)
    (e : ∀ l, φ (c + kv l) = vv i t k l + a) : J.XF R s d T U p φ = J.l * ∑ r ∈ range 2, J.gate s d c p r i t k * J.XF R s d T (insert c U) r φ := by
  have m : fr s d 0 c ∈ R.K ∧ fr s d 0 c ∈ CC J.N := by have := h.2.2.2; clear h; revert s d this; unfold fr CC; /-> ⊢ ∀ {s d : Bool}, c ∈ rr (1 - ↑J.N) (↑J.N - 1) (1 - ↑J.N) (↑J.N - 1) → af (s, s) (if s = true then (0, 0) else 0) (if d = true then (c.2, c.1) else c) ∈ R.K ∧ af (s, s) (if s = true then (0, 0) else 0) (if d = true then (c.2, c.1) else c) ∈ rr (-↑J.N) (↑J.N - 1) (-↑J.N) (↑J.N - 1) -/ geo
  rw [XF, show filter _ R.K = insert (fr s d 0 c) {p ∈ R.K | fr s d 0 p ∉ insert c U} by
      ext p; /-> l : p✝ < 2;  p : Site  ⊢ p ∈ {c ∈ R.K | fr s d 0 c ∉ U} ↔ p ∈ insert (fr s d 0 c) ({p ∈ R.K | fr s d 0 p ∉ insert c U}) -/ by_cases e : p = fr s d 0 c <;> simp [e, ← fr_eq, m, h.2.1, -Rc.mem_K],
    J.X_cen (gd o h.1) (by simp) (fun m => (mem_filter.1 m).2 (by convert h.2.2.1; simp [fr, af, Prod.mk_zero_zero])) m.2
      (fun k m => (mem_filter.1 m).2 (fr_kv .. ▸ h.1.2 _ (by simp) _)) l, sum_div, mul_sum,
    show cor _ _ = fun l => vv i t k (fk s d l) + a by ext; /-> x✝ : Kn  ⊢ cor (fun x => ↑(φ (fr s d 1 x))) (fr s d 0 c) x✝ = vv i t k (fk s d x✝) + a -/ simp [cor, fr_kv, e]]
  --> ⊢ ∑ i_1 ∈ range 2, (((cut true fun l => vv i t k (fk s d l) + a) * J.KW (fr s d 0 c) p i_1 fun l => vv i t k (fk s d l) + a) * J.X ({q ∈ R.S | fr s d 1 q ∉ T}) ({c_1 ∈ R.K | fr s d 0 c_1 ∉ insert c U}) i_1 fun x => φ (fr s d 1 x)) / R.z = ∑ i_1 ∈ range 2, J.l * (J.gate s d c p i_1 i t k * J.XF R s d T (insert c U) i_1 φ)
  have u : Function.Surjective (fk s d) := by cases s <;> cases d <;> decide
  have v : Big (fun l => vv i t k (fk s d l) + a) ↔ Big (vv i t k) := by simp only [Big, add_sub_add_right_eq_sub]; /-> ⊢ (∃ k_1 l, ↑HH + 1 ≤ vv i t k (fk s d k_1) - vv i t k (fk s d l)) ↔ ∃ k_1 l, ↑HH + 1 ≤ vv i t k k_1 - vv i t k l -/ exact .symm u.exists₂
  have := J.ok.1
  --> this : 0 < J.l
  congr! 1; simp only [gate, KW, WR, WW_add, XF, cut]; rw [propext v]; /-> a✝ : x✝ ∈ range 2  ⊢ (long) -/ field_simp
alias_q XF_cen_q
lemma gate_zero_q {c p r h t k} (n : ¬(t ∈ Hs ∧ k ∈ Hs ∧ h ∈ Hs)) : J.gate s d c p r h t k = 0 := by
  suffices Big (vv h t k) by simp [gate, cut, this]
  unfold Big vv; norm_cast; simp [Hs] at n ⊢; /-> n : -↑HH ≤ t → t ≤ ↑HH → -↑HH ≤ k → k ≤ ↑HH → -↑HH ≤ h → ↑HH < h  ⊢ (((↑HH < 0 ∨ ↑HH < h) ∨ ↑HH < h - (t + k) ∨ ↑HH < h - t) ∨ (↑HH < -h ∨ ↑HH < 0) ∨ ↑HH + t < -k ∨ ↑HH < -t) ∨ ((↑HH < t + k - h ∨ ↑HH < t + k) ∨ ↑HH < 0 ∨ ↑HH < k) ∨ (↑HH < t - h ∨ ↑HH < t) ∨ ↑HH < -k ∨ ↑HH < 0 -/ omega
alias_q gate_zero_q
variable (J R)
noncomputable def EE : Fn := fun p x => if Val (B.n + B.m) x then J.l ^ (B.n * B.m) * J.XF R B.s B.d B.T B.U p (B.cfg x) else 0
lemma EE_legs_q (p φ) : J.EE R B p (B.legs φ) = J.l ^ (B.n * B.m) * J.XF R B.s B.d B.T B.U p φ := by
  rw [EE, if_pos (B.val φ), XF, XF, X, X]; congr 2
  --> ⊢ (Ex J.N ({q ∈ R.S | fr B.s B.d 1 q ∉ B.T}) ({c ∈ R.K | fr B.s B.d 0 c ∉ B.U}) (J.ob ({c ∈ R.K | fr B.s B.d 0 c ∉ B.U}) p) fun x => ↑(B.cfg (B.legs φ) (fr B.s B.d 1 x))) = Ex J.N ({q ∈ R.S | fr B.s B.d 1 q ∉ B.T}) ({c ∈ R.K | fr B.s B.d 0 c ∉ B.U}) (J.ob ({c ∈ R.K | fr B.s B.d 0 c ∉ B.U}) p) fun x => ↑(φ (fr B.s B.d 1 x))
  refine ((Lc.JJ (A := (fr B.s B.d 1 · ∈ B.bd)) (J.lc p fun c m k => ?_)).2 _ _ (φ (B.a, B.b)) fun q m => mod_cast B.cfg_legs φ _ m).symm
  --> c : Site;  m : c ∈ {c ∈ R.K | fr B.s B.d 0 c ∉ B.U};  k : Kn
  --> ⊢ c + kv k ∈ {q ∈ R.S | fr B.s B.d 1 q ∉ B.T} ∨ fr B.s B.d 1 (c + kv k) ∈ B.bd
  rw [mem_filter] at m ⊢; simp only [R.cor_mem m.1, fr_kv, true_and]
  --> m : c ∈ R.K ∧ fr B.s B.d 0 c ∉ B.U
  --> ⊢ fr B.s B.d 0 c + kv (fk B.s B.d k) ∉ B.T ∨ fr B.s B.d 0 c + kv (fk B.s B.d k) ∈ B.bd
  exact (show ∀ c ∉ B.U, ∀ k, c + kv k ∉ B.T ∨ c + kv k ∈ B.bd by unfold Bx.bd Bx.U Bx.T; geo) _ m.2 _
alias_q EE_legs_q
lemma EE_nx_q (o : 0 < B.n ∧ 0 < B.m) (t p x) : J.EE R B p (sy t x) = J.EE R (B.nx t) p x := by
  by_cases v : ¬Val ((B.nx t).n + (B.nx t).m) x
  --> v : ¬Val ((B.nx t).n + (B.nx t).m) x
  · refine (if_neg (mt ?_ v)).trans (if_neg v).symm; /-> ⊢ Val (B.n + B.m) (sy t x) → Val ((B.nx t).n + (B.nx t).m) x -/ cases t <;> simp [Val, sy, Bx.nx, ← List.sum_neg] <;> omega
  --> v : ¬¬Val ((B.nx t).n + (B.nx t).m) x
  rw [← (B.nx t).legs_cfg (not_not.1 v) (by cases t <;> simp [Bx.nx, o])]; generalize (B.nx t).cfg x = φ
  --> φ : Site → ℤ  ⊢ J.EE R B p (sy t ((B.nx t).legs φ)) = J.EE R (B.nx t) p ((B.nx t).legs φ)
  rw [show sy t _ = B.legs (φ <| fr true (!t) 1 ·) from ?_, EE_legs, EE_legs, XF, XF]
  --> ⊢ J.l ^ (B.n * B.m) * ((J.X ({q ∈ R.S | fr B.s B.d 1 q ∉ B.T}) ({c ∈ R.K | fr B.s B.d 0 c ∉ B.U}) p fun x => φ (fr true (!t) 1 (fr B.s B.d 1 x))) / R.z) = J.l ^ ((B.nx t).n * (B.nx t).m) * ((J.X ({q ∈ R.S | fr (B.nx t).s (B.nx t).d 1 q ∉ (B.nx t).T}) ({c ∈ R.K | fr (B.nx t).s (B.nx t).d 0 c ∉ (B.nx t).U}) p fun x => φ (fr (B.nx t).s (B.nx t).d 1 x)) / R.z)
  · have e (e p) : fr (B.nx t).s (B.nx t).d e p = fr true (!t) e (fr B.s B.d e p) := by rcases B with ⟨_ | _, _ | _⟩ <;> cases t <;> simp [fr, af, Bx.nx]
    simp only [e]; congr 2; /-> ⊢ B.n * B.m = (B.nx t).n * (B.nx t).m -/ cases t <;> simp [Bx.nx, mul_comm]
    --> ⊢ … = J.X ({x ∈ R.S | fr true (!t) 1 (fr B.s B.d 1 x) ∉ (B.nx t).T}) ({x ∈ R.K | fr true (!t) 0 (fr B.s B.d 0 x) ∉ (B.nx t).U}) p fun x => φ (fr true (!t) 1 (fr B.s B.d 1 x))
    congr 1 <;> refine filter_congr fun p _ => ?_ <;> generalize fr B.s B.d _ p = p <;> cases t <;> simp [Bx.nx, Bx.T, Bx.U, fr, af] <;> omega
  --> ⊢ sy t ((B.nx t).legs φ) = B.legs fun x => φ (fr true (!t) 1 x)
  cases t <;> simp only [sy, Bx.legs, inc_rev, inc_neg] <;> simp [Bx.nx, add_comm B.m] <;> constructor <;> refine inc_congr 0 fun k l => ?_ <;>
    simp [Bx.pt, fr, af, Nat.sub_sub] <;> congr 2 <;> omega
alias_q EE_nx_q
noncomputable def Ws (o : ℕ) : Gate := J.gate B.s B.d (B.a + B.n - 1 - o, B.b - 1)
variable {J R}
lemma row_q (O : R.Out J.N) (o : (1 - J.N ≤ B.a ∧ B.a ≤ 0 ∧ 1 ≤ B.a + B.n ∧ B.a + B.n ≤ J.N ∧ 2 - J.N ≤ B.b ∧ B.b ≤ 1 ∧ 1 ≤ B.b + B.m) ∧ (B.b = 1 → B.n = 1))
    (s : B.s = false → B.b ≤ 0) {p} (l : p < 2) : Top (Row (J.Ws B) (B.n + 1)) 0 (J.EE R B.grow) p = J.EE R B p := by
  ext x; simp [Top]
  --> x : Lg  ⊢ ∑ c ∈ Hs, (Row (J.Ws B) (B.n + 1) c) ((DD false c) (J.EE R B.grow)) p x = J.EE R B p x
  by_cases v : ¬Val (B.n + B.m) x
  --> v : ¬Val (B.n + B.m) x
  · exact (sum_eq_zero fun k _ => Row_zero _ _ _ _ _ x.1 x.2 fun r u a b => if_neg (mt (by simp [Val, push, Bx.grow]; omega) v)).trans (if_neg v).symm
  --> v : ¬¬Val (B.n + B.m) x
  rw [← B.legs_cfg (not_not.1 v) (by omega), EE_legs]; generalize B.cfg x = φ; clear v
  --> φ : Site → ℤ
  --> ⊢ ∑ c ∈ Hs, (Row (J.Ws B) (B.n + 1) c) ((DD false c) (J.EE R B.grow)) p (B.legs φ) = J.l ^ (B.n * B.m) * J.XF R B.s B.d B.T B.U p φ
  let T (i : ℤ) := B.T ∪ rr B.a (B.a + i) (B.b - 1) (B.b - 1); let U (i : ℤ) := B.U ∪ rr B.a (B.a + i - 1) (B.b - 1) (B.b - 1)
  have sh (i j : ℤ) (h : j ≤ max i 0 ∧ j ≤ B.n) : Sh B.s (T i) (U j) := by revert s; unfold Sh T U Bx.T Bx.U; /-> ⊢ (B.s = false → B.b ≤ 0) → (if B.s = true then (1, 1) else 0) ∈ rr B.a (B.a + ↑B.n) B.b (B.b + ↑B.m) ∪ rr B.a (B.a + i) (B.b - 1) (B.b - 1) ∧ ∀ c ∈ rr B.a (B.a + ↑B.n - 1) B.b (B.b + ↑B.m - 1) ∪ rr B.a (B.a + j - 1) (B.b - 1) (B.b - 1), ∀ (k : Kn), c + kv k ∈ rr B.a (B.a + ↑B.n) B.b (B.b + ↑B.m) ∪ rr B.a (B.a + i) (B.b - 1) (B.b - 1) -/ cases B.s <;> geo
  have A (k i : ℕ) (e : i + k = B.n) (φ : Site → ℤ) (E : Fn) (u) (p) (l : p < 2) (h : ∀ r ψ, (∀ q ∈ T i, ψ q = φ q) →
      E r (inc (fun j => ψ (B.grow.pt true (i + j))) (B.m + k + 1), u) = J.EE R B.grow r (B.grow.legs ψ)) :
      Row (J.Ws B) (k + 1) (φ (B.a + i, B.b - 1) - φ (B.a + i, B.b)) E p (inc (fun j => φ (B.pt true (i + j))) (B.m + k), u) =
      J.l ^ (B.n * B.m + i) * J.XF R B.s B.d (T i) (U i) p φ := by
    induction k generalizing i φ E p with
    | zero =>
      --> e : i + 0 = B.n
      --> h : ∀ (r : ℕ) (ψ : Site → ℤ), (∀ q ∈ T ↑i, ψ q = φ q) → E r (inc … (B.m + 0 + 1), u) = J.EE R B.grow r (B.grow.legs ψ)
      --> ⊢ (Row (J.Ws B) (0 + 1) …) E p (inc (fun j => φ (B.pt true (i + j))) (B.m + 0), u) = …
      obtain rfl : i = B.n := e
      --> ⊢ (Row (J.Ws B) (0 + 1) (φ (B.a + ↑B.n, B.b - 1) - φ (B.a + ↑B.n, B.b))) E p (inc (fun j => φ (B.pt true (B.n + j))) (B.m + 0), u) = J.l ^ (B.n * B.m + B.n) * J.XF R B.s B.d (T ↑B.n) (U ↑B.n) p φ
      refine .trans (congrArg (E p ⟨·, u⟩) ?_) ((h p φ fun _ _ => rfl).trans ?_)
      --> ⊢ -… :: ….1 = inc (fun j => φ (B.grow.pt true (B.n + j))) (B.m + 0 + 1)
      · simp [inc_succ, Bx.pt, Bx.grow]
      --> ⊢ J.EE R B.grow p (B.grow.legs φ) = J.l ^ (B.n * B.m + B.n) * J.XF R B.s B.d (T ↑B.n) (U ↑B.n) p φ
      rw [EE_legs]; /-> ⊢ J.l ^ (B.grow.n * B.grow.m) * J.XF R B.grow.s B.grow.d B.grow.T B.grow.U p φ = … -/ congr 2 <;> ext <;> simp [T, U, Bx.T, Bx.U, Bx.grow] <;> omega
    | succ k ih =>
      --> ih : ∀ (i : ℕ), i + k = B.n → ∀ (φ : Site → ℤ) (E : Fn), ∀ p < 2, (∀ (r : ℕ) (ψ : Site → ℤ), (∀ q ∈ T ↑i, ψ q = φ q) → E r (inc (fun j => ψ (B.grow.pt true (i + j))) (B.m + k + 1), u) = J.EE R B.grow r (B.grow.legs ψ)) → (Row (J.Ws B) (k + 1) (φ (B.a + ↑i, B.b - 1) - φ (B.a + ↑i, B.b))) E p (inc (fun j => φ (B.pt true (i + j))) (B.m + k), u) = J.l ^ (B.n * B.m + i) * J.XF R B.s B.d (T ↑i) (U ↑i) p φ
      --> e : i + (k + 1) = B.n
      --> h : ∀ (r : ℕ) (ψ : Site → ℤ), (∀ q ∈ T ↑i, ψ q = φ q) → E r (inc … (B.m + (k + 1) + 1), u) = J.EE R B.grow r (B.grow.legs ψ)
      --> ⊢ (Row (J.Ws B) (k + 1 + 1) …) E p (inc (fun j => φ (B.pt true (i + j))) (B.m + (k + 1)), u) = …
      have a : insert (B.a + ↑(i + 1), B.b - 1) (T i) = T ↑(i + 1) ∧ insert (B.a + i, B.b - 1) (U i) = U ↑(i + 1) := by
        simp only [Finset.ext_iff, T, U, Bx.T, Bx.U]; geo
      have z : i - B.n = 0 ∧ i + 1 - B.n = 0 ∧ B.b ≠ B.b - 1 ∧ B.a + B.n - 1 - k = B.a + i := by omega
      rw [XF_site O (B.a + ↑(i + 1), B.b - 1) ⟨sh _ _ (by omega), by unfold T Bx.T; geo⟩ p φ (φ (B.a + ↑(i + 1), B.b)), a.1,
        tsum_congr fun j => XF_cen O (B.a + i, B.b - 1) ⟨a.2 ▸ sh ↑(i + 1) _ (by omega), by unfold U Bx.U; geo⟩ l
          (Function.update φ (B.a + ↑(i + 1), B.b - 1) (φ (B.a + ↑(i + 1), B.b) + j))
          (φ (B.a + i, B.b - 1) - φ (B.a + i, B.b)) (φ (B.a + ↑(i + 1), B.b) - φ (B.a + i, B.b)) j (φ (B.a + i, B.b)) (by simp [kv, vv, z, add_assoc]),
        tsum_eq_sum (s := Hs) fun j n => by simp [gate_zero, n], ← mul_sum, ← mul_assoc, mul_sum, ← add_assoc B.m, inc_succ]
      refine sum_congr (s₁ := Hs) rfl fun j _ => (sum_congr rfl fun r m => ?_).trans (mul_sum ..).symm
      --> j : ℤ;  x✝ : j ∈ Hs;  r : ℕ;  m : r ∈ range 2  ⊢ (long)
      rw [mul_left_comm, ← pow_succ, add_assoc _ i, a.2]
      refine congrArg₂ _ (by simp [Ws, z, Bx.pt]) (.trans ?_ (ih (i + 1) (by omega) _
        (DD true (φ (B.a + ↑(i + 1), B.b) + j - φ (B.a + i, B.b - 1)) E) r (mem_range.1 m) fun r ψ e => .trans ?_ (h r ψ fun q m => ?_)))
      · simp only [add_assoc i, add_comm (1 : ℕ)]; congr 2 <;> simp [z, Bx.pt, show ∀ n : ℕ, B.b + n ≠ B.b - 1 by omega]; /-> ⊢ (Row (J.Ws B) (k + 1) j) ((DD true (φ (B.a + (↑i + 1), B.b) - φ (B.a + ↑i, B.b) + j - …)) E) r (inc (fun x => φ (B.a + (↑i + (↑x + 1) - ↑(i + (x + 1) - B.n)), B.b + ↑(i + (x + 1) - B.n))) (B.m + k), u) = (Row (J.Ws B) (k + 1) j) ((DD true (φ (B.a + (↑i + 1), B.b) + j - φ (B.a + ↑i, B.b - 1))) E) r (inc (fun j => φ (B.a + (↑i + (↑j + 1) - ↑(i + (j + 1) - B.n)), B.b + ↑(i + (j + 1) - B.n))) (B.m + k), u) -/ ring_nf
      --> m : r✝ ∈ range 2;  ψ : Site → ℤ
      --> e : ∀ q ∈ T ↑(i + 1), ψ q = Function.update φ (B.a + ↑(i + 1), B.b - 1) (φ (B.a + ↑(i + 1), B.b) + j) q
      --> ⊢ (DD true (φ (B.a + ↑(i + 1), B.b) + j - φ (B.a + ↑i, B.b - 1))) E r (inc (fun j => ψ (B.grow.pt true (i + 1 + j))) (B.m + k + 1), u) = E r (inc (fun j => ψ (B.grow.pt true (i + j))) (B.m + (k + 1) + 1), u)
      · rw [inc_succ _ (B.m + (k + 1))]; simp only [add_assoc i, add_comm (1 : ℕ)]
        --> ⊢ … E r (inc (fun j => ψ (B.grow.pt true (i + (j + 1)))) (B.m + k + 1), u) = E r ((ψ (B.grow.pt true (i + 1)) - ψ (B.grow.pt true (i + 0))) :: inc (fun x => ψ (B.grow.pt true (i + (x + 1)))) (B.m + (k + 1)), u)
        refine congrArg (E r ⟨· :: _, u⟩) ?_
        --> ⊢ φ (B.a + ↑(i + 1), B.b) + j - φ (B.a + ↑i, B.b - 1) = ψ (B.grow.pt true (i + 1)) - ψ (B.grow.pt true (i + 0))
        simp [Bx.pt, Bx.grow, z]; rw [e, e]; simp; /-> ⊢ (B.a + ↑i, B.b - 1) ∈ T ↑(i + 1) -/ all_goals unfold T Bx.T; geo
      --> m✝ : r✝ ∈ range 2;  ψ : Site → ℤ
      --> e : ∀ q ∈ T ↑(i + 1), ψ q = Function.update φ (B.a + ↑(i + 1), B.b - 1) (φ (B.a + ↑(i + 1), B.b) + j) q
      --> q : Site;  m : q ∈ T ↑i  ⊢ ψ q = φ q
      rw [e q (a.1 ▸ mem_insert_of_mem m), Function.update_of_ne]; revert m; unfold T Bx.T; /-> m : r✝ ∈ range 2  ⊢ q ∈ rr B.a (B.a + ↑B.n) B.b (B.b + ↑B.m) ∪ rr B.a (B.a + ↑i) (B.b - 1) (B.b - 1) → q ≠ (B.a + ↑(i + 1), B.b - 1) -/ geo
  have a : B.T = T (-1) ∧ B.U = U 0 ∧ insert (B.a, B.b - 1) (T (-1)) = T 0 := by simp only [Finset.ext_iff, T, U, Bx.T, Bx.U]; geo
  have z (l j) : B.pt l j ≠ (B.a, B.b - 1) ∧ B.b ≠ B.b - 1 := by revert l; unfold Bx.pt; /-> l : p < 2  ⊢ ∀ (l : Bool), (if l = true then (B.a + ↑(j - (j - B.n)), B.b + ↑(j - B.n)) else (B.a + ↑(j - B.m), B.b + ↑(j - (j - B.m)))) ≠ (B.a, B.b - 1) ∧ B.b ≠ B.b - 1 -/ geo
  rw [a.1, a.2.1, XF_site O (B.a, B.b - 1) ⟨sh _ _ (by omega), by unfold T Bx.T; geo⟩ p φ (φ (B.a, B.b)), a.2.2, tsum_eq_sum (s := Hs) fun j n => ?_, mul_sum]
  --> ⊢ … = ∑ i ∈ Hs, J.l ^ (B.n * B.m) * J.XF R B.s B.d (T 0) (U 0) p (Function.update φ (B.a, B.b - 1) (φ (B.a, B.b) + i))
  · congr! 1 with j
    --> j : ℤ;  a✝ : j ∈ Hs
    --> ⊢ (Row (J.Ws B) (B.n + 1) j) ((DD false j) (J.EE R B.grow)) p (B.legs φ) = J.l ^ (B.n * B.m) * J.XF R B.s B.d (T 0) (U 0) p (Function.update φ (B.a, B.b - 1) (φ (B.a, B.b) + j))
    refine .trans (by simp [z, (z true 0).2, Bx.legs, add_comm B.m]) (A B.n 0 (by simp) _ (DD false j (J.EE R B.grow)) (B.legs φ).2 p l fun r ψ e => congrArg (J.EE R B.grow r) ?_)
    --> r : ℕ;  ψ : Site → ℤ;  e : ∀ q ∈ T ↑0, ψ q = Function.update φ (B.a, B.b - 1) (φ (B.a, B.b) + j) q
    --> ⊢ push false j (inc (fun j => ψ (B.grow.pt true (0 + j))) (B.m + B.n + 1), (B.legs φ).2) = B.grow.legs ψ
    simp only [push, Bx.legs, Bool.false_eq_true, if_false, zero_add, add_comm B.m]
    --> ⊢ (inc (fun j => ψ (B.grow.pt true j)) (B.n + B.m + 1), j :: inc (fun k => -φ (B.pt false k)) (B.n + B.m)) = (inc (fun j => ψ (B.grow.pt true j)) (B.grow.n + B.grow.m), inc (fun k => -ψ (B.grow.pt false k)) (B.grow.n + B.grow.m))
    refine congrArg (Prod.mk _) (.trans (congrArg₂ List.cons ?_ (inc_congr 0 fun k l => ?_)) (inc_succ _ (B.n + B.m)).symm)
    --> ⊢ j = -ψ (B.grow.pt false 1) - -ψ (B.grow.pt false 0)
    · simp [Bx.pt, Bx.grow]; /-> ⊢ j = -ψ (B.a, B.b) + ψ (B.a, B.b - 1) -/ rw [e, e] <;> simp [(z true 0).2, T, Bx.T]
    --> k : ℕ;  l : k ≤ B.n + B.m  ⊢ -φ (B.pt false k) = -ψ (B.grow.pt false (k + 1)) + 0
    rw [show B.grow.pt .. = B.pt false k by unfold Bx.pt Bx.grow; geo, e _ (by unfold T Bx.T Bx.pt; geo)]; /-> ⊢ -φ (B.pt false k) = -Function.update φ (B.a, B.b - 1) (φ (B.a, B.b) + j) (B.pt false k) + 0 -/ simp [z]
  --> j : ℤ;  n : j ∉ Hs
  --> ⊢ J.XF R B.s B.d (T 0) (U 0) p (Function.update φ (B.a, B.b - 1) (φ (B.a, B.b) + j)) = 0
  rw [XF_site O (B.a + 1, B.b - 1) ⟨sh _ _ (by omega), by unfold T Bx.T; geo⟩ p _ (φ (B.a + 1, B.b))]
  --> ⊢ ∑' (t : ℤ), J.XF R B.s B.d (insert (B.a + 1, B.b - 1) (T 0)) (U 0) p (Function.update … (B.a + 1, B.b - 1) (φ (B.a + 1, B.b) + t)) = 0
  refine (tsum_congr fun k => ?_).trans tsum_zero
  --> k : ℤ
  --> ⊢ J.XF R B.s B.d (insert (B.a + 1, B.b - 1) (T 0)) (U 0) p (Function.update … (B.a + 1, B.b - 1) (φ (B.a + 1, B.b) + k)) = 0
  rw [XF_cen O (B.a, B.b - 1) (by revert s; unfold Sh T U Bx.T Bx.U; cases B.s <;> geo) l _ j (φ (B.a + 1, B.b) - φ (B.a, B.b)) k (φ (B.a, B.b))
    (by simp [kv, vv, (z true 0).2]; ring_nf; simp)]; /-> ⊢ J.l * ∑ r ∈ range 2, J.gate B.s B.d (B.a, B.b - 1) p r j (φ (B.a + 1, B.b) - φ (B.a, B.b)) k * J.XF R B.s B.d (insert (B.a + 1, B.b - 1) (T 0)) (insert (B.a, B.b - 1) (U 0)) r … = 0 -/ simp [gate_zero, n]
alias_q row_q
noncomputable def B0 : Bx := ⟨true, false, 0, 1, 1, 0⟩
lemma EE_B0_q (O : R.Out J.N) (n : 0 < J.N) : J.X (R.S.erase 0) R.K 1 0 / R.z = ∑ t ∈ Hs, J.EE R B0 1 ([t], [-t]) := by
  have e (t) := EE_legs J R B0 1 (Function.update 0 (0, 1) (0 + -t))
  --> e : ∀ (t : ℤ), J.EE R B0 1 (B0.legs (Function.update 0 (0, 1) (0 + -t))) = J.l ^ (B0.n * B0.m) * J.XF R B0.s B0.d B0.T B0.U 1 (Function.update 0 (0, 1) (0 + -t))
  simp only [show ∀ t, B0.legs (Function.update 0 (0, 1) (0 + -t)) = ([t], [-t]) by simp [Bx.legs, inc, B0, Bx.pt]] at e
  --> e : ∀ (t : ℤ), J.EE R B0 1 ([t], [-t]) = …
  trans J.XF R true false {(1, 1)} B0.U 1 0
  --> ⊢ J.X (R.S.erase 0) R.K 1 0 / R.z = J.XF R true false {(1, 1)} B0.U 1 0
  · unfold XF; /-> ⊢ J.X (R.S.erase 0) R.K 1 0 / R.z = (J.X ({q ∈ R.S | fr true false 1 q ∉ {(1, 1)}}) ({c ∈ R.K | fr true false 0 c ∉ B0.U}) 1 fun x => 0 (fr true false 1 x)) / R.z -/ congr 2 <;> ext <;> simp [fr, af, B0, Bx.U, Prod.ext_iff] <;> omega
  --> ⊢ J.XF R true false {(1, 1)} B0.U 1 0 = ∑ t ∈ Hs, J.EE R B0 1 ([t], [-t])
  rw [XF_site O (0, 1) (by unfold Sh Bx.U B0; geo) _ _ 0, ← tsum_comp_neg]
  --> ⊢ ∑' (d : ℤ), J.XF R true false {(0, 1), (1, 1)} B0.U 1 (Function.update 0 (0, 1) (0 + -d)) = ∑ t ∈ Hs, J.EE R B0 1 ([t], [-t])
  refine (tsum_congr fun t => ?_).trans (tsum_eq_sum fun t m => ?_)
  --> t : ℤ
  --> ⊢ J.XF R true false {(0, 1), (1, 1)} B0.U 1 (Function.update 0 (0, 1) (0 + -t)) = J.EE R B0 1 ([t], [-t])
  · rw [e]; refine .trans ?_ (one_mul _).symm; congr 1; ext; unfold Bx.T B0; /-> a✝ : Site  ⊢ a✝ ∈ {(0, 1), (1, 1)} ↔ a✝ ∈ rr { s := true, d := false, a := 0, b := 1, n := 1, m := 0 }.a ({ s := true, d := false, a := 0, b := 1, n := 1, m := 0 }.a + ↑{ s := true, d := false, a := 0, b := 1, n := 1, m := 0 }.n) { s := true, d := false, a := 0, b := 1, n := 1, m := 0 }.b ({ s := true, d := false, a := 0, b := 1, n := 1, m := 0 }.b + ↑{ s := true, d := false, a := 0, b := 1, n := 1, m := 0 }.m) -/ geo
  --> t : ℤ;  m : t ∉ Hs  ⊢ J.EE R B0 1 ([t], [-t]) = 0
  rw [← row B0 O (by unfold B0; geo) nofun one_lt_two]; /-> ⊢ (Top (Row (J.Ws B0) (B0.n + 1)) 0) (J.EE R B0.grow) 1 ([t], [-t]) = 0 -/ simp [Top, Row, B0, Ws, gate_zero, m]
alias_q EE_B0_q
variable (J)
lemma EE_le_q (P : Rc) (e : B.Is P) (i : P.In J.N) (z : 0 ∈ P.K) (u : ∀ i < J.np, P.b ≤ (J.x i).1.2 → (J.x i).1.2 < P.b' → (J.x i).1 ∈ P.K) :
    ∀ᶠ R in FF, J.EE R B ∈ Sm ∧ ∀ s, nrm s (J.EE R B) ≤ ∑ p ∈ range 2, J.nb P p / |s p| := by
  filter_upwards [J.X_le P (ι := Lg) i u] with R h
  --> R : Rc
  --> h : ∀ (s : Finset Lg) (φ : Lg → Site → ℤ), (∀ x ∈ s, ∀ y ∈ s, (∃ t, ∀ p ∈ P.Bd, φ x p = φ y p + t) → x = y) → ∀ (p : ℕ), ∑ x ∈ s, J.X (R.S \ P.S) (R.K \ P.K) (if 0 ∈ P.K then p else 0) (φ x) ^ 2 ≤ (R.z / J.l ^ (P.n * P.m)) ^ 2 * J.nb P (if 0 ∈ P.K then p else 0)
  have a (q) : (fr B.s B.d 1 q ∈ B.T ↔ q ∈ P.S) ∧ (fr B.s B.d 0 q ∈ B.U ↔ q ∈ P.K) ∧ (q ∈ B.bd → fr B.s B.d 1 q ∈ P.Bd) ∧ 0 < B.n ∧ 0 < B.m := by
    have := P.ok; revert e; unfold Bx.Is Bx.bd Bx.T Bx.U fr; /-> this : P.a ≤ 0 ∧ 0 ≤ P.a' ∧ P.b ≤ 0 ∧ 0 ≤ P.b' ∧ P.a < P.a' ∧ P.b < P.b'  ⊢ (long) -/ cases B.s <;> cases B.d <;> geo
  have k (p s) : ∑ x ∈ s, J.EE R B p x ^ 2 ≤ J.nb P p := by
    have := h {x ∈ s | Val (B.n + B.m) x} (fun x q => B.cfg x (fr B.s B.d 1 q)) (fun x m y n ⟨t, h⟩ => by
      --> x : Lg;  m : x ∈ {x ∈ s | Val (B.n + B.m) x};  y : Lg;  n : y ∈ {x ∈ s | Val (B.n + B.m) x}
      --> x✝ : ∃ t, ∀ p ∈ P.Bd, B.cfg x (fr B.s B.d 1 p) = B.cfg y (fr B.s B.d 1 p) + t;  t : ℤ
      --> h : ∀ p ∈ P.Bd, B.cfg x (fr B.s B.d 1 p) = B.cfg y (fr B.s B.d 1 p) + t  ⊢ x = y
      have h (l k) (_ : k ≤ B.n + B.m) := h _ ((a (B.pt l k)).2.2.1 (by revert l; unfold Bx.pt Bx.bd Bx.T; /-> k : ℕ;  x✝ : k ≤ B.n + B.m  ⊢ ∀ (l : Bool), (if l = true then (B.a + ↑(k - (k - B.n)), B.b + ↑(k - B.n)) else (B.a + ↑(k - B.m), B.b + ↑(k - (k - B.m)))) ∈ rr B.a (B.a + ↑B.n) B.b (B.b + ↑B.m) \ rr (B.a + 1) (B.a + ↑B.n - 1) (B.b + 1) (B.b + ↑B.m - 1) -/ geo))
      --> h : ∀ (l : Bool), ∀ k ≤ B.n + B.m, B.cfg x (fr B.s B.d 1 (fr B.s B.d 1 (B.pt l k))) = B.cfg y (fr B.s B.d 1 (fr B.s B.d 1 (B.pt l k))) + t
      simp only [fr_fr] at h; have o := (a 0).2.2.2.imp_right (Or.inl (b := B.n = 1))
      --> h : ∀ (l : Bool), ∀ k ≤ B.n + B.m, B.cfg x (B.pt l k) = B.cfg y (B.pt l k) + t
      --> o : 0 < B.n ∧ (0 < B.m ∨ B.n = 1)
      rw [← B.legs_cfg (mem_filter.1 m).2 o, ← B.legs_cfg (mem_filter.1 n).2 o]
      --> ⊢ B.legs (B.cfg x) = B.legs (B.cfg y)
      unfold Bx.legs; exact congrArg₂ _ (inc_congr t (h _)) (inc_congr (-t) fun k l => by rw [h _ k l, neg_add])) p
    --> this : ∑ x ∈ s with Val (B.n + B.m) x, (J.X (R.S \ P.S) (R.K \ P.K) (if 0 ∈ P.K then p else 0) fun q => B.cfg x (fr B.s B.d 1 q)) ^ 2 ≤ (R.z / J.l ^ (P.n * P.m)) ^ 2 * J.nb P (if 0 ∈ P.K then p else 0)
    simp only [if_pos z, sum_filter] at this; replace h := this
    --> this h : (∑ a ∈ s, if Val (B.n + B.m) a then (J.X (R.S \ P.S) (R.K \ P.K) p fun q => B.cfg a (fr B.s B.d 1 q)) ^ 2 else 0) ≤ (R.z / J.l ^ (P.n * P.m)) ^ 2 * J.nb P p
    simp only [EE, XF, a, ← sdiff_eq_filter]; have := R.z_pos
    --> this : 0 < R.z
    --> ⊢ ∑ x ∈ s, (if Val (B.n + B.m) x then J.l ^ (B.n * B.m) * ((J.X (R.S \ P.S) (R.K \ P.K) p fun x_1 => B.cfg x (fr B.s B.d 1 x_1)) / R.z) else 0) ^ 2 ≤ J.nb P p
    have := J.ok.1
    --> this : 0 < J.l
    have n : P.n * P.m = B.n * B.m := by
      rcases show P.n = B.n ∧ P.m = B.m ∨ P.n = B.m ∧ P.m = B.n by revert e; unfold Bx.Is fr; cases B.s <;> cases B.d <;> geo with h | h <;> simp [h, mul_comm]
    grw [← (div_le_iff₀' (c := (R.z / J.l ^ (P.n * P.m)) ^ 2) (by positivity)).2 h, sum_div, n]; gcongr 1; split_ifs; field_simp; rfl; /-> x : Lg;  a✝ : x ∈ s;  h✝ : ¬Val (B.n + B.m) x  ⊢ 0 ^ 2 ≤ 0 / (R.z / J.l ^ (B.n * B.m)) ^ 2 -/ simp
  exact ⟨mem_Sm.2 fun p _ => summable_of_sum_le (fun _ => sq_nonneg _) (k p), fun s => by grw [nrm, Real.tsum_le_of_sum_le (fun _ => sq_nonneg _) (k _)]⟩
alias_q EE_le_q
end Job
end
end El

end
end

section

namespace El
noncomputable def _root_.Facts.root (F : Facts) := F.1
noncomputable def _root_.Facts.part (F : Facts) := F.2.1
noncomputable def _root_.Facts.const (F : Facts) := F.2.2.1
noncomputable def _root_.Facts.ray (F : Facts) := F.2.2.2.1
noncomputable def _root_.Facts.gate (F : Facts) := F.2.2.2.2.1
noncomputable def _root_.Facts.box (F : Facts) := F.2.2.2.2.2.1
noncomputable def _root_.Facts.pen (F : Facts) := F.2.2.2.2.2.2.1
noncomputable def _root_.Facts.phys (F : Facts) := F.2.2.2.2.2.2.2.1
noncomputable def _root_.Facts.lev (F : Facts) := F.2.2.2.2.2.2.2.2.1
lemma vjso_eq : Numerics.vjso_ = Numerics.vjso := rfl
noncomputable def _root_.Facts.iso0 (F : Facts) := F.2.2.2.2.2.2.2.2.2.1
noncomputable def _root_.Facts.mir (F : Facts) := F.2.2.2.2.2.2.2.2.2.2.1
noncomputable def _root_.Facts.mat (F : Facts) := F.2.2.2.2.2.2.2.2.2.2.2.1
noncomputable def _root_.Facts.init (F : Facts) := F.2.2.2.2.2.2.2.2.2.2.2.2.1
noncomputable def _root_.Facts.all (F : Facts) := F.2.2.2.2.2.2.2.2.2.2.2.2.2.1
noncomputable def _root_.Facts.last (F : Facts) := F.2.2.2.2.2.2.2.2.2.2.2.2.2.2.1
noncomputable def _root_.Facts.step (F : Facts) := F.2.2.2.2.2.2.2.2.2.2.2.2.2.2.2.1
noncomputable def _root_.Facts.wei (F : Facts) := F.2.2.2.2.2.2.2.2.2.2.2.2.2.2.2.2.1
lemma vgam_eq : Numerics.vgam_ = Numerics.vgam := rfl
noncomputable def _root_.Facts.gam (F : Facts) := F.2.2.2.2.2.2.2.2.2.2.2.2.2.2.2.2.2.1
lemma vfast_eq_q : Numerics.vfast_ = Numerics.vfast := by rfl_q
alias_q vfast_eq_q
noncomputable def _root_.Facts.tht (F : Facts) := F.2.2.2.2.2.2.2.2.2.2.2.2.2.2.2.2.2.2.1
noncomputable def _root_.Facts.final (F : Facts) := F.2.2.2.2.2.2.2.2.2.2.2.2.2.2.2.2.2.2.2.1
noncomputable def _root_.Facts.sys (F : Facts) := F.2.2.2.2.2.2.2.2.2.2.2.2.2.2.2.2.2.2.2.2.1
noncomputable def _root_.Facts.shift (F : Facts) := F.2.2.2.2.2.2.2.2.2.2.2.2.2.2.2.2.2.2.2.2.2.1
noncomputable def _root_.Facts.gen (F : Facts) := F.2.2.2.2.2.2.2.2.2.2.2.2.2.2.2.2.2.2.2.2.2.2.1
noncomputable def _root_.Facts.claim (F : Facts) := F.2.2.2.2.2.2.2.2.2.2.2.2.2.2.2.2.2.2.2.2.2.2.2.1
end El

end

section


noncomputable section
namespace El
open MeasureTheory ProbabilityTheory Filter Topology Finset
open scoped ENNReal ComplexConjugate
set_option autoImplicit false
attribute [-simp] product_singleton Nat.cast_natAbs Int.natCast_natAbs
open Numerics
noncomputable def ki (k : Kn) : ℕ := 2 * k.1.toNat + k.2.toNat
lemma env_prod_q (G : Kn → Fac) (t : ∀ k, (G k).t ≤ 1) {a : ℝ} (y u : Kn → ℝ) {c} (h : ∑ k, ((1 + a + u k - 1 / 2) ^ 2 - u k * y k ^ 2) ≤ c) :
    ∏ k, (G k).b a (y k) ≤ (∏ k, (G k).c) * Real.exp c := by
  have c (k) := (G k).c0; have := prod_nonneg (s := univ) fun k _ => c k
  --> h : ∑ k, ((1 + a + u k - 1 / 2) ^ 2 - u k * y k ^ 2) ≤ c✝;  c : ∀ (k : Kn), 0 ≤ (G k).c
  --> this : 0 ≤ ∏ i, (G i).c  ⊢ ∏ k, (G k).b a (y k) ≤ (∏ k, (G k).c) * Real.exp c✝
  grw [← h, Real.exp_sum, ← prod_mul_distrib]; refine prod_le_prod (fun _ _ => Fac.b0 ..) fun k _ => mul_le_mul_of_nonneg_left ?_ (c k)
  --> k : Kn;  x✝ : k ∈ univ
  --> ⊢ env ((G k).t + a) (y k) ≤ Real.exp ((1 + a + u k - 1 / 2) ^ 2 - u k * y k ^ 2)
  grw [← env_le, env, t, env]
alias_q env_prod_q
lemma quad1_q (F : Facts) (G : Kn → Fac) (t : ∀ k, (G k).t ≤ 1) (v : Kn → ℤ) (z : v (false, false) = 0) : |WW G (v ·) -
    (∑ s ∈ range 69, if ∀ k, |s - 34 - 2 * v k| ≤ 34 then ∏ k, (G k).w (0.244 / 2 * (s - 34 - 2 * v k)) else 0) / 2| ≤ (∏ k, (G k).c) * 2e-12 := by
  have a := alias_le (s := univ) G (2 * v ·) (d := 0.244 / 2) (by norm_num) univ_nonempty (by simp)
  --> a : |∫ (x : ℝ), ∏ i, (G i).w (0.244 / 2 * (x - 2 * ↑(v i))) ∂mu true - ∫ (x : ℝ), ∏ i, (G i).w (0.244 / 2 * (x - 2 * ↑(v i)))| ≤ al (0.244 / 2) * ∫ (x : ℝ), ∏ i, (G i).b 1.215 (0.244 / 2 * (x - 2 * ↑(v i)))
  let f (x : ℝ) := ∏ k, (G k).w (0.244 / 2 * (x - 2 * v k)); let P (n : ℤ) := ∀ k, |n - 2 * v k| ≤ 34
  have c := prod_nonneg (s := univ) fun k _ => (G k).c0; have := al_nn (0.244 / 2)
  --> c : 0 ≤ ∏ i, (G i).c;  this : 0 ≤ al (0.244 / 2)
  have b : WW G (v ·) = 2⁻¹ * ∫ x, f x := by
    convert Measure.integral_comp_mul_left f 2; simp only [WW, f, dd]; congr! 4; ring; /-> ⊢ 2⁻¹ * ∫ (x : ℝ), f x = |2⁻¹| • ∫ (y : ℝ), f y -/ simp
  have q (x : ℝ) (k) := sq_nonneg (x - 2 * v k)
  --> q : ∀ (x : ℝ) (k : Kn), 0 ≤ (x - 2 * ↑(v k)) ^ 2
  have i := integral_mono_of_nonneg (.of_forall fun x : ℝ => prod_nonneg fun k _ => Fac.b0 ..)
    (((integrable_exp_neg_mul_sq (b := 7e-4) (by norm_num)).const_mul (Real.exp 13)).const_mul (∏ k, (G k).c)) (.of_forall fun x =>
    (env_prod G t (a := 1.215) (fun k => 0.244 / 2 * (x - 2 * v k)) (fun _ => 1 / 16) (by
      --> x : ℝ
      --> ⊢ ∑ k, ((1 + 1.215 + 1 / 16 - 1 / 2) ^ 2 - 1 / 16 * (0.244 / 2 * (x - 2 * ↑(v k))) ^ 2) ≤ 13 + -7e-4 * x ^ 2
      simp only [Fintype.sum_prod_type, Fintype.sum_bool, z, Int.cast_zero]
      --> ⊢ (1 + 1.215 + 1 / 16 - 1 / 2) ^ 2 - 1 / 16 * (0.244 / 2 * (x - 2 * ↑(v (true, true)))) ^ 2 + ((1 + 1.215 + 1 / 16 - 1 / 2) ^ 2 - 1 / 16 * (0.244 / 2 * (x - 2 * ↑(v (true, false)))) ^ 2) + ((1 + 1.215 + 1 / 16 - 1 / 2) ^ 2 - 1 / 16 * (0.244 / 2 * (x - 2 * ↑(v (false, true)))) ^ 2 + ((1 + 1.215 + 1 / 16 - 1 / 2) ^ 2 - 1 / 16 * (0.244 / 2 * (x - 2 * 0)) ^ 2)) ≤ 13 + -7e-4 * x ^ 2
      linarith [q x (true, true), q x (true, false), q x (false, true), sq_nonneg x])).trans_eq (congrArg _ (Real.exp_add ..)))
  --> i : ∫ (a : ℝ), ∏ i, (G i).b 1.215 (0.244 / 2 * (a - 2 * ↑(v i))) ≤ ∫ (a : ℝ), (∏ k, (G k).c) * (Real.exp 13 * Real.exp (-7e-4 * a ^ 2))
  simp only [integral_const_mul, integral_gaussian] at i
  --> i : … ≤ (∏ k, (G k).c) * (Real.exp 13 * √(Real.pi / 7e-4))
  grw [i, show √(Real.pi / 7e-4) ≤ 70 from Real.sqrt_le_iff.2 ⟨by simp, by grw [Real.pi_lt_d2]; norm_num⟩, mul_left_comm, show al _ * _ ≤ _ from F.const.2.2.1.le] at a
  --> a : … ≤ (∏ k, (G k).c) * 2e-12
  have g := hasSum_geometric_of_lt_one (r := 0.91) (by norm_num) (by norm_num)
  --> g : HasSum (fun n => 0.91 ^ n) (1 - 0.91)⁻¹
  have s := ((mu_true (f := f) ((Dcy.prod univ_nonempty fun k => (G k).dw (by norm_num) _).int _)).sub
    (hasSum_sum_of_ne_finset_zero (s := (range 69).image fun s : ℕ => (s - 34 : ℤ)) (f := fun n => if P n then f n else 0) fun n m => if_neg fun p =>
      m (mem_image.2 ⟨(n + 34).toNat, by have := abs_le.1 (p (false, false)); geo⟩))).norm_le_of_bounded
    (((HasSum.of_nat_of_neg (f := fun n => (0.91 : ℝ) ^ n.natAbs) g (by simpa using g)).mul_left (Real.exp (-37))).mul_left (∏ k, (G k).c)) fun n => by
      --> n : ℤ  ⊢ ‖f ↑n - if P n then f ↑n else 0‖ ≤ (∏ k, (G k).c) * (Real.exp (-37) * 0.91 ^ n.natAbs)
      split_ifs with p; simp; /-> p : P n  ⊢ 0 ≤ (∏ k, (G k).c) * (Real.exp (-37) * 0.91 ^ n.natAbs) -/ positivity
      --> p : ¬P n  ⊢ ‖f ↑n - 0‖ ≤ (∏ k, (G k).c) * (Real.exp (-37) * 0.91 ^ n.natAbs)
      obtain ⟨k, p⟩ := not_forall.1 p
      --> k : Kn;  p : ¬|n - 2 * v k| ≤ 34
      have : (35 : ℝ) ^ 2 ≤ (n - 2 * v k) ^ 2 := by norm_cast; /-> ⊢ ↑(35 ^ 2) ≤ (n - 2 * v k) ^ 2 -/ exact sq_le_sq.2 (show |(35 : ℤ)| ≤ _ from not_le.1 p)
      grw [sub_zero, norm_prod, prod_le_prod (fun _ _ => norm_nonneg _) fun k _ => Fac.w_le .., env_prod G t _ (if · = k then 6.5 else 1 / 16) (c := -37 + n.natAbs * -0.1),
        Real.exp_add, Real.exp_nat_mul, Real.exp_neg 0.1, ← Real.add_one_le_exp 0.1]
      --> ⊢ (∏ k, (G k).c) * (Real.exp (-37) * (0.1 + 1)⁻¹ ^ n.natAbs) ≤ …
      · gcongr; /-> ⊢ (0.1 + 1)⁻¹ ≤ 0.91 -/ norm_num
      --> ⊢ ∑ k_1, (((1 + 0 + if k_1 = k then 6.5 else 1 / 16) - 1 / 2) ^ 2 - (if k_1 = k then 6.5 else 1 / 16) * (0.244 / 2 * (↑n - 2 * ↑(v k_1))) ^ 2) ≤ -37 + ↑n.natAbs * -0.1
      rcases k with ⟨_ | _, _ | _⟩ <;> simp [Fintype.sum_prod_type, z, Nat.cast_natAbs] at this ⊢ <;>
        linarith [q n (true, true), q n (true, false), q n (false, true), sq_nonneg (|(n : ℝ)| - 70), sq_abs (n : ℝ), abs_nonneg (n : ℝ)]
  --> s : ‖∫ (x : ℝ), f x ∂mu true - ∑ b ∈ image (fun s => ↑s - 34) (range 69), if P b then f ↑b else 0‖ ≤ (∏ k, (G k).c) * (Real.exp (-37) * ((1 - 0.91)⁻¹ + (1 - 0.91)⁻¹ - 0.91 ^ Int.natAbs 0))
  rw [sum_image fun _ => by simp +contextual] at s
  --> s : ‖∫ (x : ℝ), f x ∂mu true - ∑ x ∈ range 69, if P (↑x - 34) then f ↑(↑x - 34) else 0‖ ≤ …
  have := mul_le_mul_of_nonneg_left F.const.2.2.2.le c; have := mul_nonneg c (Real.exp_nonneg (-37))
  --> this✝ : (∏ i, (G i).c) * (Real.exp (-37) * 22) ≤ (∏ i, (G i).c) * 2e-12
  --> this : 0 ≤ (∏ i, (G i).c) * Real.exp (-37)
  simp only [b, f, P, Real.norm_eq_abs] at s ⊢; push_cast at s; rw [abs_le] at a s ⊢; constructor <;> linarith
alias_q quad1_q
noncomputable def WB (b : ℕ) (v : Kn → ℝ) : ℝ := ∑ i ∈ range (qn b), qw b i * WW (fun k => fc jA (qd b i (ki k))) v
lemma qc_eq_q (d) : (fc jA d).c = qc d := apply_ite Fac.c ..
alias_q qc_eq_q
lemma prod_ki_q (f : ℕ → ℝ) : ∏ k ∈ range 4, f k = ∏ k, f (ki k) := by simp [Fintype.prod_prod_type, prod_range_succ, ki]; /-> ⊢ f 0 * f 1 * f 2 * f 3 = f 3 * f 2 * (f 1 * f 0) -/ ring
alias_q prod_ki_q
lemma asum_q {ι : Type} {s : Finset ι} {f g e : ι → ℝ} (h : ∀ i ∈ s, |f i - g i| ≤ e i) : |∑ i ∈ s, f i - ∑ i ∈ s, g i| ≤ ∑ i ∈ s, e i := by
  grw [← sum_sub_distrib, abs_sum_le_sum_abs, sum_le_sum h]
alias_q asum_q
lemma amul_q {a x y e : ℝ} (h : |x - y| ≤ e) : |a * x - a * y| ≤ |a| * e := by grw [← mul_sub, abs_mul, h]
alias_q amul_q
lemma quadK_q (F : Facts) (b) (x : ℕ → ℕ) (z : x 0 = 37) : |WB b (fun k => (x (ki k) - 37 : ℤ)) - qK b (x 1) (x 2) (x 3)| ≤ qE b := by
  simp only [qK, ite_sum_zero]; rw [sum_comm, sum_div]; refine asum fun i _ => ?_
  --> i : ℕ;  x✝ : i ∈ range (qn b)
  --> ⊢ |(qw b i * WW (fun k => fc jA (qd b i (ki k))) fun k => ↑(↑(x (ki k)) - 37)) - (∑ x_1 ∈ range 69, if (2 * x 1 ≤ x_1 + 74 ∧ x_1 + 5 < 2 * x 1) ∧ (2 * x 2 ≤ x_1 + 74 ∧ x_1 + 5 < 2 * x 2) ∧ 2 * x 3 ≤ x_1 + 74 ∧ x_1 + 5 < 2 * x 3 then qp b 0 x_1 (x_1 + 74 - 2 * x 1) i * qp b 1 (x_1 + 74 - 2 * x 2) (x_1 + 74 - 2 * x 3) i else 0) / 2| ≤ |qw b i| * ((∏ k ∈ range 4, qc (qd b i k)) * 2e-12)
  convert amul (quad1 F _ (fun k => fc_t jA (qd b i (ki k))) (fun k => x (ki k) - 37) (by simp [ki, z])) using 3
  swap; /-> ⊢ ∏ k ∈ range 4, qc (qd b i k) = ∏ k, (fc jA (qd b i (ki k))).c -/ simp only [qc_eq, prod_ki]
  --> ⊢ … = qw b i * ((∑ s ∈ range 69, if ∀ (k : Kn), |↑s - 34 - 2 * (↑(x (ki k)) - 37)| ≤ 34 then ∏ k, (fc jA (qd b i (ki k))).w (0.244 / 2 * (↑s - 34 - 2 * ↑(↑(x (ki k)) - 37))) else 0) / 2)
  rw [mul_div, mul_sum]; congr! 2 with s m; rw [mem_range] at m; rw [mul_ite, mul_zero]
  --> s : ℕ;  m : s < 69
  --> ⊢ (if (2 * x 1 ≤ s + 74 ∧ s + 5 < 2 * x 1) ∧ (2 * x 2 ≤ s + 74 ∧ s + 5 < 2 * x 2) ∧ 2 * x 3 ≤ s + 74 ∧ s + 5 < 2 * x 3 then qp b 0 s (s + 74 - 2 * x 1) i * qp b 1 (s + 74 - 2 * x 2) (s + 74 - 2 * x 3) i else 0) = if … then qw b i * … else 0
  refine if_ctx_congr (by simp [ki, abs_le]; omega) (fun h => ?_) fun _ => rfl
  --> h : ∀ (k : Kn), |↑s - 34 - 2 * (↑(x (ki k)) - 37)| ≤ 34
  --> ⊢ qp b 0 s (s + 74 - 2 * x 1) i * qp b 1 (s + 74 - 2 * x 2) (s + 74 - 2 * x 3) i = qw b i * ∏ k, (fc jA (qd b i (ki k))).w (0.244 / 2 * (↑s - 34 - 2 * ↑(↑(x (ki k)) - 37)))
  have e (d n : ℕ) : qF d n = (fc jA d).w (qx n) := by unfold qF fc; /-> ⊢ (if d < 9 then qx n ^ d else qx n ^ 3 + (1 - jA) * qx n) * Real.exp (-(qx n ^ 2 / 2 + qx n ^ 4 / 4)) = (if d < 9 then Fac.mon d else Fac.cub jA).w (qx n) -/ split_ifs <;> simp [Fac.w, Fac.mon, Fac.cub, env, Problem.V]
  trans qw b i * ∏ k ∈ range 4, qF (qd b i k) (s + 74 - 2 * x k)
  --> ⊢ … = qw b i * ∏ k ∈ range 4, qF (qd b i k) (s + 74 - 2 * x k)
  · simp [prod_range_succ, qp, z, mul_assoc]
  --> ⊢ qw b i * ∏ k ∈ range 4, qF (qd b i k) (s + 74 - 2 * x k) = …
  simp only [prod_ki, e, qx]; congr! 4 with k; have := abs_le.1 (h k)
  --> k : Kn;  a✝ : k ∈ univ
  --> this : -34 ≤ ↑s - 34 - 2 * (↑(x (ki k)) - 37) ∧ ↑s - 34 - 2 * (↑(x (ki k)) - 37) ≤ 34
  --> ⊢ ↑(s + 74 - 2 * x (ki k)) - 34 = ↑s - 34 - 2 * ↑(↑(x (ki k)) - 37)
  rw [Nat.cast_sub (by omega)]; push_cast; /-> ⊢ ↑s + 74 - 2 * ↑(x (ki k)) - 34 = ↑s - 34 - 2 * (↑(x (ki k)) - 37) -/ ring
alias_q quadK_q
noncomputable def vN (h t k : ℕ) := vv (h - 37) (t - 38) (k - 37)
lemma vN_eq_q (h t k l) : vN h t k l = qV h t k (ki l) - 75 := by rcases l with ⟨_ | _, _ | _⟩ <;> simp [vN, vv, qV, ki] <;> ring
alias_q vN_eq_q
lemma qbig_iff_q (h t k) : qbig h t k = 0 ↔ ¬Big (vN h t k) := by
  simp only [qbig, sum_eq_zero_iff, show range 4 = image ki univ by decide, forall_mem_image, Big, vN_eq, HH, not_exists, mem_univ, true_imp_iff]
  --> ⊢ (∀ ⦃x x_1 : Kn⦄, qV h t k (ki x) - (qV h t k (ki x_1) + 37) = 0) ↔ ∀ (x x_1 : Kn), ¬↑37 + 1 ≤ ↑(qV h t k (ki x)) - 75 - (↑(qV h t k (ki x_1)) - 75)
  congr! 2; norm_cast; simp only [Int.subNatNat_eq_coe]; /-> a✝¹ a✝ : Kn  ⊢ qV h t k (ki a✝¹) - (qV h t k (ki a✝) + 37) = 0 ↔ ¬↑(37 + 1) ≤ ↑(qV h t k (ki a✝¹)) - ↑75 - (↑(qV h t k (ki a✝)) - ↑75) -/ omega
alias_q qbig_iff_q
lemma quadL_q (F : Facts) (b s d) {h t k} (n : ¬Big (vN h t k)) : |WB b (vN h t k <| fk (s = 1) (d = 1) ·) - qL b s d h t k| ≤ qE b := by
  refine le_of_eq_of_le ?_ (quadK F b (qrow s d h t k) (by simp [qrow])); unfold WB qL; congr! 4 with i
  --> i : ℕ;  a✝ : i ∈ range (qn b)
  --> ⊢ (WW (fun k => fc jA (qd b i (ki k))) …) = WW (fun k => fc jA (qd b i (ki k))) fun k_1 => ↑(↑(qrow s d h t k (ki k_1)) - 37)
  rw [eq_comm, ← WW_add _ _ (vN h t k (fk (s = 1) (d = 1) (false, false)))]; congr! 2 with l
  --> l : Kn
  --> ⊢ ↑(↑(qrow s d h t k (ki l)) - 37) + vN h t k (fk (decide (s = 1)) (decide (d = 1)) (false, false)) = vN h t k (fk (decide (s = 1)) (decide (d = 1)) l)
  have e (l) : qfk s d (ki l) = ki (fk (s = 1) (d = 1) l) := by revert l; unfold qfk; /-> ⊢ ∀ (l : Kn), (if s = 1 then 3 - if d = 1 then ki l / 2 + ki l % 2 * 2 else ki l else if d = 1 then ki l / 2 + ki l % 2 * 2 else ki l) = … -/ split_ifs with a b b <;> simp only [a, b] <;> decide
  have := not_le.1 fun h => n ⟨fk (s = 1) (d = 1) (false, false), fk (s = 1) (d = 1) l, h⟩
  --> this : vN h t k (fk (decide (s = 1)) (decide (d = 1)) (false, false)) - vN h t k (fk (decide (s = 1)) (decide (d = 1)) l) < ↑HH + 1
  simp only [vN_eq, ← e, HH, show ki (false, false) = 0 from rfl] at this ⊢
  --> this : ↑(qV h t k (qfk s d 0)) - 75 - (↑(qV h t k (qfk s d (ki l))) - 75) < ↑37 + 1
  --> ⊢ ↑(↑(qrow s d h t k (ki l)) - 37) + (↑(qV h t k (qfk s d 0)) - 75) = ↑(qV h t k (qfk s d (ki l))) - 75
  rw [qrow, Nat.cast_sub (Nat.le_of_lt_add_one (by rify at this ⊢; linarith))]; push_cast; /-> ⊢ ↑(qV h t k (qfk s d (ki l))) + 37 - ↑(qV h t k (qfk s d 0)) - 37 + (↑(qV h t k (qfk s d 0)) - 75) = ↑(qV h t k (qfk s d (ki l))) - 75 -/ ring
alias_q quadL_q
lemma ray_ex_q (F : Facts) : ExB 7 jL 1.001 := fun B ρ o i r => by
  --> ⊢ ∀ᶠ (R : Rc) in FF, II (GG 7) (B.Bd.erase (B.a, B.b)) (fun x => ‖Ex 7 (R.S \ B.S) (R.K \ B.K) (fun x => ∏ t, ρ t x) x‖ₑ ^ 2) 0 ≤ ENNReal.ofReal ((R.z / jL ^ (B.n * B.m)) ^ 2 * 1.001) * ∏ t, ENNReal.ofReal (o t)
  obtain ⟨l, n, p, R⟩ := F.ray
  --> l : 0 < jL;  n : 0 < rN;  p : 0 < rv 0 0 24
  --> R : ∀ s < rN, ∑ t ∈ range 25, rg s t ^ 2 ≤ 1 ∧ (∀ t < 25, 0 ≤ rg s t ∧ rX s t < rN) ∧ ∀ r < rN, ∀ h < 49, 0 ≤ rv s r h ∧ rv s r h ≤ 1 ∧ jL * Real.exp 5e-7 * rv s r h ≤ ∑ t ∈ range 25, rg s t * ∑ u ∈ range 25, rW h t u * rg r u * rv (rX s t) (rX r u) (min (h + u - t) 48)
  have e : e4 < Real.exp 5e-7 := by simp only [e4, ee, uu, dd, HH]; /-> ⊢ (al 0.244 * Real.exp 6.905 + 1) * (1 + 4 * Real.exp (-(((0.244 * (↑37 + 1) / 2) ^ 2 - 4.43) / 2) ^ 2)) < Real.exp 5e-7 -/ exact F.const.2.1
  have z : 0 < e4 := by have := ee0; unfold e4; /-> this : 0 ≤ ee  ⊢ 0 < (ee + 1) * (1 + 4 * Real.exp (-uu ^ 2)) -/ positivity
  have T (f : ℤ → ℝ≥0∞) (g : ℕ → ℝ) (h : ∀ t : ℕ, t < 25 → .ofReal (g t) ≤ f (t - 12)) : .ofReal (∑ t ∈ range 25, g t) ≤ ∑' t, f t := by
    grw [le_sum_of_subadditive ENNReal.ofReal (by simp) @ENNReal.ofReal_add_le, ← ENNReal.sum_le_tsum ((range 25).image fun t : ℕ => (t - 12 : ℤ)), sum_image fun _ => by simp +contextual]
    --> ⊢ ∑ i ∈ range 25, ENNReal.ofReal (g i) ≤ ∑ x ∈ range 25, f (↑x - 12)
    exact sum_le_sum (by simpa)
  have L := rayleigh (lam := jL.log) (l := jL.log + 5e-7) (fun s t => if s < rN ∧ t ∈ Icc (-12) 12 then .ofReal (rg s (t + 12).toNat) else 0) (fun s t => rX s (t + 12).toNat)
    (fun s r h => if s < rN ∧ r < rN ∧ h ∈ Icc (-24) 24 then .ofReal (rv s r (h + 24).toNat) else 0) (fun s => ?_) (fun s r h => ?_) (by simp [n, p])
    (by simpa [Real.log_lt_iff_lt_exp z]) fun s r h => ?_
  --> L : ∀ᶠ (w : ℕ) in atTop, Real.log jL ≤ LL (w + 1) - LL w
  · refine (B.ex_le i r (ε := 1e-5) (by grw [e, ← Real.exp_nat_mul]; norm_num) L).mono fun w h => h.mono fun h k => k.trans ?_
    --> w : ℕ
    --> h✝ : ∀ᶠ (h : ℕ) in atTop, II (GG 7) (B.Bd.erase (B.a, B.b)) (fun x => ‖Ex 7 ((RR w h).S \ B.S) ((RR w h).K \ B.K) (fun x => ∏ t, ρ t x) x‖ₑ ^ 2) 0 ≤ ENNReal.ofReal ((RR w h).z ^ 2 * Real.exp (↑B.m * (4 * 1e-5 - 2 * ↑B.n * Real.log jL))) * ∏ t, ENNReal.ofReal (o t)
    --> h : ℕ
    --> k : II (GG 7) (B.Bd.erase (B.a, B.b)) (fun x => ‖Ex 7 ((RR w h).S \ B.S) ((RR w h).K \ B.K) (fun x => ∏ t, ρ t x) x‖ₑ ^ 2) 0 ≤ ENNReal.ofReal ((RR w h).z ^ 2 * Real.exp (↑B.m * (4 * 1e-5 - 2 * ↑B.n * Real.log jL))) * ∏ t, ENNReal.ofReal (o t)
    --> ⊢ ENNReal.ofReal ((RR w h).z ^ 2 * Real.exp (↑B.m * (4 * 1e-5 - 2 * ↑B.n * Real.log jL))) * ∏ t, ENNReal.ofReal (o t) ≤ ENNReal.ofReal ((((fun x => RR x.1 x.2) ((fun x => (w, x)) h)).z / jL ^ (B.n * B.m)) ^ 2 * 1.001) * ∏ t, ENNReal.ofReal (o t)
    gcongr 2; rw [div_pow, div_mul_eq_mul_div, mul_div_assoc]; gcongr
    --> ⊢ Real.exp (↑B.m * (4 * 1e-5 - 2 * ↑B.n * Real.log jL)) ≤ 1.001 / (jL ^ (B.n * B.m)) ^ 2
    rw [le_div_iff₀ (by positivity), ← Real.log_le_log_iff (by positivity) (by norm_num), Real.log_mul (by simp) (by positivity), Real.log_exp, Real.log_pow, Real.log_pow]
    --> ⊢ ↑B.m * (4 * 1e-5 - 2 * ↑B.n * Real.log jL) + ↑2 * (↑(B.n * B.m) * Real.log jL) ≤ Real.log 1.001
    have : (B.m : ℝ) ≤ 14 := by norm_cast; revert i; /-> ⊢ B.In 7 → B.m ≤ 14 -/ geo
    grw [← Real.one_sub_inv_le_log_of_pos (x := 1.001) (by norm_num)]; norm_num; /-> ⊢ ↑B.m * (1 / 25000 - 2 * ↑B.n * Real.log jL) + 2 * (↑B.n * ↑B.m * Real.log jL) ≤ 1 / 1001 -/ linarith
  --> s : ℕ
  --> ⊢ ∑' (t : ℤ), (if s < rN ∧ t ∈ Icc (-12) 12 then ENNReal.ofReal (rg s (t + 12).toNat) else 0) ^ 2 ≤ 1
  · by_cases l : s < rN; swap; /-> l : ¬s < rN -/ simp [l]
    --> l : s < rN
    rw [tsum_eq_sum (s := Icc (-12) 12) fun _ h => by simp only [h]; simp, sum_congr rfl fun _ m => by rw [if_pos ⟨l, m⟩]]
    --> ⊢ ∑ x ∈ Icc (-12) 12, ENNReal.ofReal (rg s (x + 12).toNat) ^ 2 ≤ 1
    grw [← ENNReal.ofReal_one, ← (R s l).1, ENNReal.ofReal_sum_of_nonneg fun _ _ => sq_nonneg _, Int.Icc_eq_finset_map, sum_map]
    --> ⊢ ∑ x ∈ range (12 + 1 - -12).toNat, ENNReal.ofReal (rg s ((Nat.castEmbedding.trans (addLeftEmbedding (-12))) x + 12).toNat) ^ 2 ≤ ∑ i ∈ range 25, ENNReal.ofReal (rg s i ^ 2)
    exact sum_le_sum fun t m => by simp [((R s l).2.1 t (mem_range.1 m)).1]
  --> s r : ℕ;  h : ℤ
  --> ⊢ (if s < rN ∧ r < rN ∧ h ∈ Icc (-24) 24 then ENNReal.ofReal (rv s r (h + 24).toNat) else 0) ≤ 1
  · split_ifs with m; swap; /-> m : ¬(s < rN ∧ r < rN ∧ h ∈ Icc (-24) 24)  ⊢ 0 ≤ 1 -/ simp
    --> m : s < rN ∧ r < rN ∧ h ∈ Icc (-24) 24  ⊢ ENNReal.ofReal (rv s r (h + 24).toNat) ≤ 1
    exact ENNReal.ofReal_le_one.2 ((R s m.1).2.2 r m.2.1 _ (by revert m; geo)).2.1
  --> s r : ℕ;  h : ℤ  ⊢ (long)
  split; swap; /-> h✝ : ¬(s < rN ∧ r < rN ∧ h ∈ Icc (-24) 24)  ⊢ (long) -/ simp
  --> h✝ : s < rN ∧ r < rN ∧ h ∈ Icc (-24) 24  ⊢ (long)
  obtain ⟨a, b, m⟩ := ‹_ ∧ _›; obtain ⟨h, c, rfl⟩ : ∃ n < 49, h = (n : ℕ) - 24 := ⟨(h + 24).toNat, by revert m; /-> a : s < rN;  b : r < rN  ⊢ h ∈ Icc (-24) 24 → (h + 24).toNat < 49 ∧ h = ↑(h + 24).toNat - 24 -/ geo⟩
  --> a : s < rN;  b : r < rN  ⊢ (long)
  grw [← ENNReal.ofReal_mul (by positivity), Real.exp_add, Real.exp_log l, sub_add_cancel, Int.toNat_natCast, ((R s a).2.2 r b h c).2.2]
  refine T _ _ fun t d => ?_; rw [mul_sum]; refine T _ _ fun u e => ?_
  --> t : ℕ;  d : t < 25;  u : ℕ;  e : u < 25  ⊢ (long)
  have x := (R s a).2.1 t d; have y := (R r b).2.1 u e
  --> x : 0 ≤ rg s t ∧ rX s t < rN;  y : 0 ≤ rg r u ∧ rX r u < rN  ⊢ (long)
  rw [rW]; split; swap; /-> h✝ : ¬(t ≤ h + u ∧ h + u < t + 49 ∧ qbig (h + 13) (t + 26) (h + u - t + 13) = 0 ∧ qE 4 < qL 4 0 0 (h + 13) (t + 26) (h + u - t + 13))  ⊢ (long) -/ simp
  --> h✝ : t ≤ h + u ∧ h + u < t + 49 ∧ qbig (h + 13) (t + 26) (h + u - t + 13) = 0 ∧ qE 4 < qL 4 0 0 (h + 13) (t + 26) (h + u - t + 13)
  --> ⊢ (long)
  rename_i k; have q := (abs_le.1 (quadL F 4 0 0 ((qbig_iff ..).1 k.2.2.1))).1
  --> k : t ≤ h + u ∧ h + u < t + 49 ∧ qbig (h + 13) (t + 26) (h + u - t + 13) = 0 ∧ qE 4 < qL 4 0 0 (h + 13) (t + 26) (h + u - t + 13)
  --> q : -qE 4 ≤ (WB 4 fun x => vN (h + 13) (t + 26) (h + u - t + 13) (fk (decide (0 = 1)) (decide (0 = 1)) x)) - qL 4 0 0 (h + 13) (t + 26) (h + u - t + 13)
  --> ⊢ (long)
  rw [vN, show (↑(h + u - t + 13) - 37 : ℤ) = h - 24 + (u - 12) - (t - 12) by omega] at q
  --> q : -qE 4 ≤ (WB 4 fun x => vv (↑(h + 13) - 37) (↑(t + 26) - 38) (↑h - 24 + (↑u - 12) - (↑t - 12)) …) - …
  --> ⊢ (long)
  simp only [sub_add_cancel, Int.toNat_natCast, mem_Icc]; iterate 3 rw [if_pos (by omega)]
  --> ⊢ ENNReal.ofReal (rg s t * ((qL 4 0 0 (h + 13) (t + 26) (h + u - t + 13) - qE 4) * rg r u * rv (rX s t) (rX r u) (min (h + u - t) 48))) ≤ ‖WW one (vv (↑h - 24) (↑t - 12) (↑h - 24 + (↑u - 12) - (↑t - 12)))‖ₑ * ENNReal.ofReal (rg s t) * ENNReal.ofReal (rg r u) * ENNReal.ofReal (rv (rX s t) (rX r u) (↑h - 24 + (↑u - 12) - (↑t - 12) + 24).toNat)
  rw [show Int.toNat _ = min (h + u - t) 48 by omega, Real.enorm_eq_ofReal_abs, ← ENNReal.ofReal_mul' x.1, ← ENNReal.ofReal_mul' y.1]
  --> ⊢ … ≤ ENNReal.ofReal (|…| * rg s t * rg r u) * ENNReal.ofReal (rv (rX s t) (rX r u) (min (h + u - t) 48))
  have v := ((R _ x.2).2.2 _ y.2 (min (h + u - t) 48) (by omega)).1
  --> v : 0 ≤ rv (rX s t) (rX r u) (min (h + u - t) 48)
  rw [← ENNReal.ofReal_mul' v, ← mul_assoc, ← mul_assoc, mul_comm (rg s t)]; gcongr; exact y.1; /-> ⊢ 0 ≤ rg s t -/ exact x.1
  --> ⊢ qL 4 0 0 (h + 13) (t + 26) (h + u - t + 13) - qE 4 ≤ |WW one (vv (↑h - 24) (↑t - 12) (↑h - 24 + (↑u - 12) - (↑t - 12)))|
  grw [← le_abs_self]; /-> ⊢ qL 4 0 0 (h + 13) (t + 26) (h + u - t + 13) - qE 4 ≤ WW one (vv (↑h - 24) (↑t - 12) (↑h - 24 + (↑u - 12) - (↑t - 12))) -/ simpa [WB, qn, qw, qd, fk, xk, add_sub_assoc, show ∀ k, ki k ≠ 4 by decide] using! q
alias_q ray_ex_q
noncomputable def jX (i : ℕ) : Site × Kn := ((jx i 0 / 2 - 8, jx i 1 / 2 - 8), jx i 0 % 2 = 1, jx i 1 % 2 = 1)
@[simps] noncomputable def JB (F : Facts) : Job := ⟨7, 2 * jn + 7, jp, jA, jL, 5.2e-9, 1.001, jco, jw, jX, fun i k => jd i (ki k), ⟨F.ray.1, by norm_num, by
  --> ⊢ E3 ((2 * 7 + 1) ^ 2) < 52e-10
  rw [E3, show E2 _ = qE2 by rw [E2, ee, dd]; rfl, uu, dd, HH]; /-> ⊢ qE2 + 4 * ↑((2 * 7 + 1) ^ 2) * Real.exp (-(((0.244 * (↑37 + 1) / 2) ^ 2 - 4.43) / 2) ^ 2) * (1 + qE2) < 52e-10 -/ convert F.const.1 using 4 <;> norm_num [quu],
  fun i l => by have := F.part i l 0; have := F.part i l 1; unfold CC jX; geo⟩, ray_ex F⟩
noncomputable def GT (F : Facts) (g : ℕ) : Gate := if g < 3 then Wd g else (JB F).gate (gB g 0 = 1) (gB g 1 = 1) (fr (gB g 0 = 1) (gB g 1 = 1) 0 (gB g 2 - 8, gB g 3 - 8))
lemma qE_nn_q (b) : 0 ≤ qE b := by unfold qE qc; /-> ⊢ 0 ≤ ∑ i ∈ range (qn b), |qw b i| * ((∏ k ∈ range 4, if qd b i k < 9 then 1.35 ^ qd b i k else 1.35 ^ 3 + |1 - jA| * 1.35) * 2e-12) -/ positivity
alias_q qE_nn_q
lemma GT_gR_q (F : Facts) (g p r) (h t k : ℕ) : |GT F g p r (h - 37) (t - 38) (k - 37) - gR g p r h t k| ≤ if g < 3 then 0 else gerr / jL := by
  by_cases g3 : g < 3 <;> simp only [GT, gR, g3, if_true, if_false]
  --> g3 : g < 3
  --> ⊢ |Wd g p r (↑h - 37) (↑t - 38) (↑k - 37) - ↑(if (if g = 0 then h = 37 else if g = 1 then k = h else k = 37) ∧ r = p then 1 else 0)| ≤ 0
  · simp [Wd, sub_eq_zero, ite_and]; /-> ⊢ (if if g = 0 then ↑h = 37 else if g = 1 then k = h else ↑k = 37 then if r = p then 1 else 0 else 0) = if if g = 0 then h = 37 else if g = 1 then k = h else k = 37 then if r = p then 1 else 0 else 0 -/ norm_cast
  --> g3 : ¬g < 3  ⊢ (long)
  have l := F.ray.1; have := qE_nn 4; have := qE_nn 5
  --> l : 0 < jL;  this✝ : 0 ≤ qE 4;  this : 0 ≤ qE 5  ⊢ (long)
  have z (i) := mul_nonneg (abs_nonneg (jw i)) (qE_nn (jx i 0 % 2 * 2 + jx i 1 % 2)); have := sum_nonneg' (s := range jp) z
  --> z : ∀ (i : ℕ), 0 ≤ |jw i| * qE (jx i 0 % 2 * 2 + jx i 1 % 2)
  --> this : 0 ≤ ∑ i ∈ range jp, |jw i| * qE (jx i 0 % 2 * 2 + jx i 1 % 2)  ⊢ (long)
  rw [Job.gate, ← vN, cut, fr_fr, JB_l]
  by_cases n : Big (vN h t k); /-> n : Big (vN h t k)  ⊢ (long) -/ refine le_trans (b := 0) (by simp [n, qbig_iff]) (by unfold gerr; /-> ⊢ 0 ≤ (qE 4 + qE 5 + ∑ i ∈ range jp, |jw i| * qE (jx i 0 % 2 * 2 + jx i 1 % 2)) / jL -/ positivity)
  --> n : ¬Big (vN h t k)  ⊢ (long)
  simp only [n, (qbig_iff ..).2 n, and_false, if_false, not_false_iff, if_true, one_mul, ← sub_div, abs_div, abs_of_pos l]; gcongr
  --> ⊢ |((JB F).KW (↑(gB g 2) - 8, ↑(gB g 3) - 8) p r fun x => vN h t k (fk (decide (gB g 0 = 1)) (decide (gB g 1 = 1)) x)) - if p < r then 0 else if p = 1 ∧ if gB g 2 = 8 ∧ gB g 3 = 8 then r = 1 else r ≠ 1 then ∑ b ∈ range 4, gw g b * qL b (gB g 0) (gB g 1) h t k else if p = r then qL 4 (gB g 0) (gB g 1) h t k else qL 5 (gB g 0) (gB g 1) h t k| ≤ gerr
  have q (b) := quadL F b (gB g 0) (gB g 1) n
  --> q : ∀ (b : ℕ), |(WB b fun x => vN h t k (fk (decide (gB g 0 = 1)) (decide (gB g 1 = 1)) x)) - qL b (gB g 0) (gB g 1) h t k| ≤ qE b
  simp only [Job.KW, gerr, show (((gB g 2 - 8, gB g 3 - 8) : Site) = 0 ↔ r = 1) ↔ if gB g 2 = 8 ∧ gB g 3 = 8 then r = 1 else r ≠ 1 by rw [Prod.mk_eq_zero]; /-> ⊢ (↑(gB g 2) - 8 = 0 ∧ ↑(gB g 3) - 8 = 0 ↔ r = 1) ↔ if gB g 2 = 8 ∧ gB g 3 = 8 then r = 1 else r ≠ 1 -/ split_ifs <;> omega]
  have I {P : Prop} [Decidable P] {a b c d e : ℝ} (x : |a - c| ≤ e) (y : |b - d| ≤ e) : |ite P a b - ite P c d| ≤ e := by split <;> assumption
  refine I (by simp; positivity) (I ?_ (I ?_ ?_))
  --> ⊢ |(∑ i ∈ (JB F).I {(↑(gB g 2) - 8, ↑(gB g 3) - 8)}, (JB F).w i * WW (FA (JB F).a ((JB F).x i).2) …) - …| ≤ qE 4 + qE 5 + ∑ i ∈ range jp, |jw i| * qE (jx i 0 % 2 * 2 + jx i 1 % 2)
  · simp only [gw, sum_mul, Job.I, sum_filter]; rw [sum_comm]; refine le_add_of_nonneg_of_le (by positivity) (asum fun i _ => ?_)
    --> i : ℕ;  x✝ : i ∈ range (JB F).np
    --> ⊢ |(if ((JB F).x i).1 ∈ {(↑(gB g 2) - 8, ↑(gB g 3) - 8)} then … else 0) - ∑ x ∈ range 4, (if jx i 0 / 2 = gB g 2 ∧ jx i 1 / 2 = gB g 3 then if jx i 0 % 2 * 2 + jx i 1 % 2 = x then jw i else 0 else 0) * qL x (gB g 0) (gB g 1) h t k| ≤ …
    simp only [show ((JB F).x i).1 ∈ ({((gB g 2 - 8, gB g 3 - 8) : Site)} : Finset _) ↔ jx i 0 / 2 = gB g 2 ∧ jx i 1 / 2 = gB g 3 by simp [jX]; /-> ⊢ ↑(jx i 0) / 2 = ↑(gB g 2) ∧ ↑(jx i 1) / 2 = ↑(gB g 3) ↔ jx i 0 / 2 = gB g 2 ∧ jx i 1 / 2 = gB g 3 -/ omega]
    --> ⊢ |(if … then (JB F).w i * WW (FA (JB F).a ((JB F).x i).2) fun x => vN h t k (fk (decide (gB g 0 = 1)) (decide (gB g 1 = 1)) x) else 0) - ∑ x ∈ range 4, (if jx i 0 / 2 = gB g 2 ∧ jx i 1 / 2 = gB g 3 then … else 0) * qL x (gB g 0) (gB g 1) h t k| ≤ …
    split_ifs; swap; /-> h✝ : ¬(jx i 0 / 2 = gB g 2 ∧ jx i 1 / 2 = gB g 3)  ⊢ |0 - ∑ x ∈ range 4, 0 * qL x (gB g 0) (gB g 1) h t k| ≤ |jw i| * qE (jx i 0 % 2 * 2 + jx i 1 % 2) -/ simpa using z i
    --> h✝ : jx i 0 / 2 = gB g 2 ∧ jx i 1 / 2 = gB g 3
    --> ⊢ |((JB F).w i * …) - ∑ x ∈ range 4, (if jx i 0 % 2 * 2 + jx i 1 % 2 = x then jw i else 0) * qL x (gB g 0) (gB g 1) h t k| ≤ …
    rw [show jx i 0 % 2 * 2 + _ = ki (jX i).2 by simp only [ki, jX, Bool.toNat, Bool.cond_decide]; /-> ⊢ jx i 0 % 2 * 2 + jx i 1 % 2 = (2 * if jx i 0 % 2 = 1 then 1 else 0) + if jx i 1 % 2 = 1 then 1 else 0 -/ split_ifs <;> omega]
    --> ⊢ |… - ∑ x ∈ range 4, (if ki (jX i).2 = x then jw i else 0) * qL x (gB g 0) (gB g 1) h t k| ≤ |jw i| * qE (ki (jX i).2)
    have e : ∀ k, ki k < 4 ∧ ki k ≠ 5 ∧ ∀ l, ki l = ki k ↔ l = k := by decide
    simpa [WB, qn, qw, qd, e, apply_ite (fc _)] using! amul (a := jw i) (q (ki (jX i).2))
  --> ⊢ |(WW one …) - qL 4 (gB g 0) (gB g 1) h t k| ≤ qE 4 + qE 5 + ∑ i ∈ range jp, |jw i| * qE (jx i 0 % 2 * 2 + jx i 1 % 2)
  · trans qE 4; simpa [WB, qn, qw, qd, show ∀ k, ki k ≠ 4 by decide] using! q 4; /-> ⊢ qE 4 ≤ qE 4 + qE 5 + ∑ i ∈ range jp, |jw i| * qE (jx i 0 % 2 * 2 + jx i 1 % 2) -/ linarith
  --> ⊢ |((JB F).WR …) - qL 5 (gB g 0) (gB g 1) h t k| ≤ qE 4 + qE 5 + ∑ i ∈ range jp, |jw i| * qE (jx i 0 % 2 * 2 + jx i 1 % 2)
  exact (q 5).trans (by linarith)
alias_q GT_gR_q
noncomputable def uR (n : ℕ) : ℝ := n / 2147483648 - 1
noncomputable def Wn (g p r h t k : ℕ) := gT (ga g p r k + 75 * t + h)
noncomputable def clp (t : ℤ) : ℕ := min (t + 38).toNat 76
lemma GT_le_q (F : Facts) {g p r h k : ℕ} (t) (o : g < gN ∧ p < 2 ∧ r < 2 ∧ h < 75 ∧ k < 75) : |GT F g p r (h - 37) t (k - 37) - gM g * uR (Wn g p r h (clp t) k)| ≤ gE g := by
  obtain ⟨a, b, c, d, e⟩ := o
  --> a : g < gN;  b : p < 2;  c : r < 2;  d : h < 75;  e : k < 75
  grw [← ((((F.gate g a).2 r c k e).1 p b (clp t) (by simp [clp]) h d).2), ← GT_gR F g p r h (clp t) k, add_comm, ← abs_sub_le]
  --> ⊢ … ≤ |GT F g p r (↑h - 37) (↑(clp t) - 38) (↑k - 37) - ↑(gM g) * (↑(gT (ga g p r k + 75 * clp t + h)) / 2147483648 - 1)|
  refine le_of_eq (congrArg (|· - _|) ?_)
  --> ⊢ GT F g p r (↑h - 37) t (↑k - 37) = GT F g p r (↑h - 37) (↑(clp t) - 38) (↑k - 37)
  by_cases e : clp t - 38 = t; /-> e : ↑(clp t) - 38 = t -/ rw [e]
  --> e : ¬↑(clp t) - 38 = t
  unfold GT; split; /-> h✝ : g < 3  ⊢ Wd g p r (↑h - 37) t (↑k - 37) = Wd g p r (↑h - 37) (↑(clp t) - 38) (↑k - 37) -/ rfl
  --> h✝ : ¬g < 3
  --> ⊢ (JB F).gate (decide (gB g 0 = 1)) (decide (gB g 1 = 1)) (fr (decide (gB g 0 = 1)) (decide (gB g 1 = 1)) 0 (↑(gB g 2) - 8, ↑(gB g 3) - 8)) p r (↑h - 37) t (↑k - 37) = (JB F).gate (decide (gB g 0 = 1)) (decide (gB g 1 = 1)) (fr (decide (gB g 0 = 1)) (decide (gB g 1 = 1)) 0 (↑(gB g 2) - 8, ↑(gB g 3) - 8)) p r (↑h - 37) (↑(clp t) - 38) (↑k - 37)
  rw [Job.gate_zero, Job.gate_zero] <;> revert e <;> simp [Hs, HH, clp] <;> omega
alias_q GT_le_q
end El

end
end

section

noncomputable section
namespace El
open MeasureTheory ProbabilityTheory Filter Topology Finset
open scoped ENNReal ComplexConjugate
set_option autoImplicit false
attribute [-simp] product_singleton Nat.cast_natAbs Int.natCast_natAbs
open Numerics
attribute [local irreducible] nU nC
set_option maxHeartbeats 400000
section
variable {s f k r p i : ℕ} {W : Gate}
noncomputable def cR (n : ℕ) : ℝ := n - 36028797018963968
lemma cR0_q : cR 36028797018963968 = 0 := sub_self _
alias_q cR0_q
attribute [simp] cR0
lemma uR0_q : uR 2147483648 = 0 := by simp [uR]
alias_q uR0_q
attribute [simp] uR0
lemma ad_eq_q (a b : ℕ) : (a - b + (b - a) : ℕ) = |(a - b : ℝ)| := by norm_cast; rw [Int.subNatNat_eq_coe, Int.abs_eq_natAbs]; omega
alias_q ad_eq_q
lemma dt_le_q {z : Prop} [Decidable z] {n y : ℕ} {x m : ℕ → ℕ} (p : 0 < y) (e : y = if z then 36028797018963968 else
    ∑ e ∈ range n, (x e / 2147483648 * m e + x e % 2147483648 * m e / 2147483648) + (n + 1) * 36028797018963968 - (∑ e ∈ range n, x e + 16777216 * ∑ e ∈ range n, m e))
    (h : z → ∀ e ∈ range n, x e = 36028797018963968 ∨ m e = 2147483648) : |∑ e ∈ range n, cR (x e) * uR (m e) - cR y| ≤ n := by
  split_ifs at e with k; rw [sum_eq_zero fun e m => by rcases h k e m with h | h <;> simp [h]]; /-> k : z;  e : y = 36028797018963968  ⊢ |0 - cR y| ≤ ↑n -/ simp [e]
  --> k : ¬z
  --> e : y = ∑ e ∈ range n, (x e / 2147483648 * m e + x e % 2147483648 * m e / 2147483648) + (n + 1) * 36028797018963968 - (∑ e ∈ range n, x e + 16777216 * ∑ e ∈ range n, m e)
  convert asum (s := range n) (e := fun _ => 1) (f := fun e => cR (x e) * uR (m e)) (g := fun e => ↑(x e / 2147483648 * m e + x e % 2147483648 * m e / 2147483648) +
    36028797018963968 - (x e + 16777216 * m e)) fun e _ => ?_ using 3
  --> ⊢ cR y = ∑ i ∈ range n, (↑(x i / 2147483648 * m i + x i % 2147483648 * m i / 2147483648) + 36028797018963968 - (↑(x i) + 16777216 * ↑(m i)))
  · rw [cR, e, Nat.cast_sub (by omega)]; simp [sum_add_distrib, mul_sum]; ring
  --> ⊢ ↑n = ∑ i ∈ range n, 1
  · simp
  --> e : ℕ;  x✝ : e ∈ range n
  --> ⊢ |cR (x e) * uR (m e) - (↑(x e / 2147483648 * m e + x e % 2147483648 * m e / 2147483648) + 36028797018963968 - (↑(x e) + 16777216 * ↑(m e)))| ≤ 1
  have a := congrArg (· * m e) (Nat.div_add_mod (x e) 2147483648); have b := Nat.div_add_mod (x e % 2147483648 * m e) 2147483648
  --> a : (2147483648 * (x e / 2147483648) + x e % 2147483648) * m e = x e * m e
  --> b : 2147483648 * (x e % 2147483648 * m e / 2147483648) + x e % 2147483648 * m e % 2147483648 = x e % 2147483648 * m e
  have c := Nat.mod_lt (x e % 2147483648 * m e) (y := 2147483648) (by omega)
  --> c : x e % 2147483648 * m e % 2147483648 < 2147483648
  generalize _ * m e % 2147483648 = u, _ * m e / 2147483648 = v, x e / 2147483648 = w at *; generalize x e % 2147483648 = t at *
  --> u v w : ℕ;  c : u < 2147483648;  t : ℕ;  a : (2147483648 * w + t) * m e = x e * m e
  --> b : 2147483648 * v + u = t * m e
  --> ⊢ |cR (x e) * uR (m e) - (↑(w * m e + v) + 36028797018963968 - (↑(x e) + 16777216 * ↑(m e)))| ≤ 1
  rify at a b c; simp only [cR, uR, abs_le]; push_cast; /-> a : (2147483648 * ↑w + ↑t) * ↑(m e) = ↑(x e) * ↑(m e);  b : 2147483648 * ↑v + ↑u = ↑t * ↑(m e);  c : ↑u < 2147483648  ⊢ -1 ≤ (↑(x e) - 36028797018963968) * (↑(m e) / 2147483648 - 1) - (↑w * ↑(m e) + ↑v + 36028797018963968 - (↑(x e) + 16777216 * ↑(m e))) ∧ (↑(x e) - 36028797018963968) * (↑(m e) / 2147483648 - 1) - (↑w * ↑(m e) + ↑v + 36028797018963968 - (↑(x e) + 16777216 * ↑(m e))) ≤ 1 -/ constructor <;> linarith [u.cast_nonneg (α := ℝ)]
alias_q dt_le_q
lemma ite_lt_q {P : Prop} {_ : Decidable P} {a : ℝ} (h : ite P a 1 < 1) : ite P a 1 = a := if_pos (ite_ne_right_iff.1 h.ne).1
alias_q ite_lt_q
lemma ad_zero_q {n c : ℕ} {x : ℕ → ℕ} (h : ∑ e ∈ range n, (x e - c + (c - x e)) = 0) (e) (m : e ∈ range n) : x e = c := by have := sum_eq_zero_iff.1 h e m; /-> this : x e - c + (c - x e) = 0 -/ omega
alias_q ad_zero_q
noncomputable def bk (s : ℕ) (x : ℤ) := {j ∈ range (nN s) | nq s j = x}
lemma lvl_q (F : Facts) (s i) (o : s < nL + 1 ∧ i < nN s := by omega) : 37 ≤ nq s i ∧ nq s i ≤ 123 ∧ (nq s (nN s - 1 - i) : ℤ) = 160 - nq s i := by
  have := (F.lev s o.1).2 i o.2; /-> this : 37 ≤ nq s i ∧ nq s i ≤ 123 ∧ nq s (nN s - 1 - i) + nq s i = 160 ∧ ∀ x < 162, if nq s i < x then i < nO s x else nO s x ≤ i -/ omega
alias_q lvl_q
lemma sum_bk_q (F : Facts) (x : ℕ) {y : ℤ} (o : s < nL + 1 ∧ x < 161 ∧ x = y) (f : ℕ → ℝ) : ∑ j ∈ bk s (y : ℤ), f j = ∑ e ∈ range (nZ s x), f (nO s x + e) := by
  rw [nZ, ← sum_Ico_eq_sum_range]; congr 1; ext j; simp [bk]
  --> j : ℕ  ⊢ j < nN s ∧ ↑(nq s j) = y ↔ nO s x ≤ j ∧ j < nO s (x + 1)
  obtain ⟨a, b⟩ := F.lev s o.1; have := a x
  --> a : ∀ x < 161, nO s (x + 1) ≤ nN s ∧ nZ s x ≤ nD s
  --> b : ∀ i < nN s, 37 ≤ nq s i ∧ nq s i ≤ 123 ∧ nq s (nN s - 1 - i) + nq s i = 160 ∧ ∀ x < 162, if nq s i < x then i < nO s x else nO s x ≤ i
  --> this : x < 161 → nO s (x + 1) ≤ nN s ∧ nZ s x ≤ nD s
  by_cases l : j < nN s; swap; /-> l : ¬j < nN s -/ omega
  --> l : j < nN s
  have c := (b j l).2.2.2 x; have d := (b j l).2.2.2 (x + 1); /-> c : x < 162 → if nq s j < x then j < nO s x else nO s x ≤ j;  d : x + 1 < 162 → if nq s j < x + 1 then j < nO s (x + 1) else nO s (x + 1) ≤ j -/ split_ifs at c d <;> omega
alias_q sum_bk_q
noncomputable def UU (s g i : ℕ) : ℝ := uR (nU s g i)
variable {n : ℕ}
lemma dm_q (l : i < n) : (p * n + i) / n = p ∧ (p * n + i) % n = i := (Nat.div_mod_unique (by omega)).2 ⟨by ring, l⟩
alias_q dm_q
lemma sum_cg_q {α} [AddCommMonoid α] {m} {a b : ℕ → α} (e : n = m) (h : ∀ i < m, a i = b i) : (range n).sum a = (range m).sum b := sum_congr (e ▸ rfl) (by simpa)
alias_q sum_cg_q
lemma sum_bp_q (g : ℕ → ℕ → ℕ) (z : n % 2 = 1 → g 0 0 = 0) {a b x y : ℕ → ℕ} {Q} (u : ∀ e < (n + 1) / 2, x e = (if 2 * e < n then (if 2 * e + 1 < n then a (2 * e + 1) % Q else 0) * Q + a (2 * e) % Q else 0) ∧
    y e = if 2 * e < n then (if 2 * e + 1 < n then b (2 * e + 1) % Q else 0) * Q + b (2 * e) % Q else 0) (q : 0 < Q := by decide) :
    ∑ e ∈ range ((n + 1) / 2), (g (x e % Q) (y e % Q) + g (x e / Q) (y e / Q)) = ∑ e ∈ range n, g (a e % Q) (b e % Q) := by
  trans ∑ e ∈ range (min n (2 * ((n + 1) / 2))), g (a e % Q) (b e % Q); swap; /-> ⊢ ∑ e ∈ range (min n (2 * ((n + 1) / 2))), g (a e % Q) (b e % Q) = ∑ e ∈ range n, g (a e % Q) (b e % Q) -/ rw [min_eq_left (by omega)]
  --> ⊢ … = ∑ e ∈ range (min n (2 * ((n + 1) / 2))), g (a e % Q) (b e % Q)
  have k := Nat.mul_div_le (n + 1) 2
  --> k : 2 * ((n + 1) / 2) ≤ n + 1
  generalize (n + 1) / 2 = m at u k ⊢; induction' m with m ih; /-> u : ∀ e < 0, (x e = if 2 * e < n then (if 2 * e + 1 < n then a (2 * e + 1) % Q else 0) * Q + a (2 * e) % Q else 0) ∧ y e = if 2 * e < n then (if 2 * e + 1 < n then b (2 * e + 1) % Q else 0) * Q + b (2 * e) % Q else 0;  k : 2 * 0 ≤ n + 1  ⊢ ∑ e ∈ range 0, … = ∑ e ∈ range (min n (2 * 0)), g (a e % Q) (b e % Q) -/ simp
  --> m : ℕ
  --> ih : (∀ e < m, (x e = if 2 * e < n then (if 2 * e + 1 < n then a (2 * e + 1) % Q else 0) * Q + a (2 * e) % Q else 0) ∧ y e = if 2 * e < n then (if 2 * e + 1 < n then b (2 * e + 1) % Q else 0) * Q + b (2 * e) % Q else 0) → 2 * m ≤ n + 1 → ∑ e ∈ range m, (g (x e % Q) (y e % Q) + g (x e / Q) (y e / Q)) = ∑ e ∈ range (min n (2 * m)), g (a e % Q) (b e % Q)
  --> u : ∀ e < m + 1, …;  k : 2 * (m + 1) ≤ n + 1
  --> ⊢ ∑ e ∈ range (m + 1), … = ∑ e ∈ range (min n (2 * (m + 1))), g (a e % Q) (b e % Q)
  rw [sum_range_succ, ih (fun e _ => u e (by omega)) (by omega)]; simp only [u m m.lt_succ_self]; split_ifs
  on_goal 3 => omega
  on_goal 2 => rw [show min n (2 * (m + 1)) = 2 * m + 1 by omega]; replace z := z (by omega)
  --> h✝¹ : 2 * m < n;  h✝ : 2 * m + 1 < n
  --> ⊢ ∑ e ∈ range (min n (2 * m)), g (a e % Q) (b e % Q) + (g ((a (2 * m + 1) % Q * Q + a (2 * m) % Q) % Q) ((b (2 * m + 1) % Q * Q + b (2 * m) % Q) % Q) + g ((a (2 * m + 1) % Q * Q + a (2 * m) % Q) / Q) ((b (2 * m + 1) % Q * Q + b (2 * m) % Q) / Q)) = …
  all_goals simp (disch := omega) only [dm (Nat.mod_lt _ q), min_eq_left, min_eq_right, Nat.mul_succ 2, sum_range_succ, add_assoc, Nat.zero_mod, Nat.zero_div, z, add_zero]
alias_q sum_bp_q
lemma vjso_le_q (h : vjso_ s = 1) : viso s = 1 := by
  rw [vjso_eq] at h; obtain ⟨n, h⟩ := (ite_ne_right_iff.1 (ne_zero_of_eq_one h)).1
  --> h✝ : vjso s = 1;  n : nN s % 2 = 0
  --> h : ∀ x < 161, ∀ g < nZ (s + 1) x, (∑ f ∈ range (nZ (s + 1) x), if f ≤ g then vjG s x g f else vjG s x f g) ≤ 2147483648 * 2147483648
  have e (m g f) := sum_bp (n := nN s) m (by omega) (Q := 4294967296) (a := nV s g) (b := nV s f) (x := fun e => vju s (g * vjn s + e)) (y := fun e => vju s (f * vjn s + e))
    fun e (l : e < vjn s) => by simp only [vju, dm l, and_self]
  --> e : ∀ (m : ℕ → ℕ → ℕ) (g f : ℕ), ∑ e ∈ range ((nN s + 1) / 2), (m (vju s (g * vjn s + e) % 4294967296) (vju s (f * vjn s + e) % 4294967296) + m (vju s (g * vjn s + e) / 4294967296) (vju s (f * vjn s + e) / 4294967296)) = ∑ e ∈ range (nN s), m (nV s g e % 4294967296) (nV s f e % 4294967296)
  have d (g f) : vjd s (g * vjn s) (f * vjn s) = mad (vgp s g f) (vgn s g f) := by unfold vjd vgp vgn vu nU mp4 mp5; rw [← e m4, ← e m5]; rfl
  refine if_pos fun x a g b => le_of_eq_of_le (sum_cg rfl fun f c => ?_) (h x a g b)
  --> x : ℕ;  a : x < 161;  g : ℕ;  b : g < nZ (s + 1) x;  f : ℕ;  c : f < nZ (s + 1) x
  --> ⊢ vgp s (nO (s + 1) x + g) (nO (s + 1) x + f) - vgn s (nO (s + 1) x + g) (nO (s + 1) x + f) + (vgn s (nO (s + 1) x + g) (nO (s + 1) x + f) - vgp s (nO (s + 1) x + g) (nO (s + 1) x + f)) = if f ≤ g then vjG s x g f else vjG s x f g
  split_ifs with k; /-> k : f ≤ g  ⊢ … = vjG s x g f -/ rw [vjG, if_pos ⟨k, b⟩, d, mad]
  --> k : ¬f ≤ g  ⊢ … = vjG s x f g
  rw [vjG, if_pos ⟨le_of_not_ge k, c⟩, d]; /-> ⊢ … = mad (vgp s (nO (s + 1) x + f) (nO (s + 1) x + g)) (vgn s (nO (s + 1) x + f) (nO (s + 1) x + g)) -/ exact congrArg₂ mad (sum_cg rfl fun _ _ => by unfold m4; ring) (sum_cg rfl fun _ _ => by unfold m5; /-> x✝ : x✝¹ < nN s  ⊢ (vu s (nO (s + 1) x + g) x✝¹ - 2147483648) * (2147483648 - vu s (nO (s + 1) x + f) x✝¹) + (2147483648 - vu s (nO (s + 1) x + g) x✝¹) * (vu s (nO (s + 1) x + f) x✝¹ - 2147483648) = (vu s (nO (s + 1) x + f) x✝¹ - 2147483648) * (2147483648 - vu s (nO (s + 1) x + g) x✝¹) + (2147483648 - vu s (nO (s + 1) x + f) x✝¹) * (vu s (nO (s + 1) x + g) x✝¹ - 2147483648) -/ ring)
alias_q vjso_le_q
noncomputable def _root_.Facts.iso (F : Facts) (s l) := (F.iso0 s l).imp_right (And.imp_left vjso_le)
lemma gersh_q {I : Finset ℕ} {G H : ℕ → ℕ → ℝ} (c : ℕ → ℝ) (s : ∀ i j, H i j = H j i) (h : ∀ i ∈ I, ∀ j ∈ I, |G i j| ≤ H i j) :
    ∑ i ∈ I, ∑ j ∈ I, c i * c j * G i j ≤ ∑ i ∈ I, c i ^ 2 * ∑ j ∈ I, H i j := by
  trans ∑ i ∈ I, ∑ j ∈ I, (c i ^ 2 * H i j + c j ^ 2 * H j i) / 2
  --> ⊢ ∑ i ∈ I, ∑ j ∈ I, c i * c j * G i j ≤ ∑ i ∈ I, ∑ j ∈ I, (c i ^ 2 * H i j + c j ^ 2 * H j i) / 2
  · gcongr with i m j n; grw [s j, ← h i m j n, le_abs_self (_ * _), abs_mul, abs_mul, ← add_mul, ← sq_abs, ← sq_abs (c j), ← two_mul_le_add_sq]; /-> i : ℕ;  m : i ∈ I;  j : ℕ;  n : j ∈ I  ⊢ |c i| * |c j| * |G i j| ≤ 2 * |c i| * |c j| * |G i j| / 2 -/ linarith
  --> ⊢ ∑ i ∈ I, ∑ j ∈ I, (c i ^ 2 * H i j + c j ^ 2 * H j i) / 2 ≤ ∑ i ∈ I, c i ^ 2 * ∑ j ∈ I, H i j
  simp only [← sum_div, sum_add_distrib, mul_sum]; rw [sum_comm]; /-> ⊢ (∑ y ∈ I, ∑ x ∈ I, c x ^ 2 * H x y + ∑ x ∈ I, ∑ x_1 ∈ I, c x_1 ^ 2 * H x_1 x) / 2 ≤ ∑ y ∈ I, ∑ x ∈ I, c x ^ 2 * H x y -/ simp
alias_q gersh_q
lemma iso_q (F : Facts) (x) (o : s < nL ∧ nK s ≠ 4 := by omega) : Iso (range (nN s)) (bk (s + 1) x) (UU s) := fun c => by
  --> ⊢ ∑ i ∈ range (nN s), (∑ g ∈ bk (s + 1) x, UU s g i * c g) ^ 2 ≤ ∑ g ∈ bk (s + 1) x, c g ^ 2
  refine le_trans ?_ ((gersh (G := fun g f => ∑ i ∈ range (nN s), UU s g i * UU s f i) c (by simp [mul_comm]) fun _ _ _ _ => le_rfl).trans
    (sum_le_sum fun g m => mul_le_of_le_one_right (sq_nonneg _) ?_))
  --> ⊢ … ≤ ∑ i ∈ bk (s + 1) x, ∑ j ∈ bk (s + 1) x, c i * c j * ∑ i_1 ∈ range (nN s), UU s i i_1 * UU s j i_1
  · simp only [sq, sum_mul_sum]; /-> ⊢ ∑ x_1 ∈ range (nN s), ∑ i ∈ bk (s + 1) x, ∑ j ∈ bk (s + 1) x, UU s i x_1 * c i * (UU s j x_1 * c j) ≤ … -/ simp only [mul_sum, sum_comm (s := range _), mul_mul_mul_comm _ (c _), mul_comm (c _ * _), sum_mul, le_rfl]
  --> g : ℕ;  m : g ∈ bk (s + 1) x  ⊢ ∑ j ∈ bk (s + 1) x, |∑ i ∈ range (nN s), UU s g i * UU s j i| ≤ 1
  simp [bk] at m; obtain ⟨l, rfl⟩ := m; obtain ⟨-, a, -, b⟩ := (F.lev _ (by omega)).2 g l; generalize nq _ g = x at *
  --> l : g < nN (s + 1);  x : ℕ;  a : x ≤ 123
  --> b : ∀ x_1 < 162, if x < x_1 then g < nO (s + 1) x_1 else nO (s + 1) x_1 ≤ g
  --> ⊢ ∑ j ∈ bk (s + 1) ↑x, |∑ i ∈ range (nN s), UU s g i * UU s j i| ≤ 1
  have d := b x (by omega); replace b := b (x + 1) (by omega); simp at b d; obtain ⟨g, rfl⟩ := exists_add_of_le d
  --> l : nO (s + 1) x + g < nN (s + 1);  b : nO (s + 1) x + g < nO (s + 1) (x + 1)
  --> d : nO (s + 1) x ≤ nO (s + 1) x + g
  --> ⊢ ∑ j ∈ bk (s + 1) ↑x, |∑ i ∈ range (nN s), UU s (nO (s + 1) x + g) i * UU s j i| ≤ 1
  have h := ((F.iso s o.1).resolve_left o.2).1
  --> h : viso s = 1
  replace h := (Nat.cast_le (α := ℝ)).2 ((ite_ne_right_iff.1 (ne_zero_of_eq_one h)).1 x (by omega) g (by unfold nZ; /-> ⊢ g < nO (s + 1) (x + 1) - nO (s + 1) x -/ omega))
  --> h : ↑(∑ f ∈ range (nZ (s + 1) x), (vgp s (nO (s + 1) x + g) (nO (s + 1) x + f) - vgn s (nO (s + 1) x + g) (nO (s + 1) x + f) + (vgn s (nO (s + 1) x + g) (nO (s + 1) x + f) - vgp s (nO (s + 1) x + g) (nO (s + 1) x + f)))) ≤ ↑(2147483648 * 2147483648)
  have e (g f) : (vgp s g f - vgn s g f : ℝ) = 2 ^ 62 * ∑ i ∈ range (nN s), UU s g i * UU s f i := by
    have e (b a : ℕ) : (a - b : ℕ) = ((b - a : ℕ) + a - b : ℝ) := eq_sub_of_add_eq (by norm_cast; /-> b a : ℕ  ⊢ a - b + b = b - a + a -/ omega)
    delta vgp vgn m4 m5; generalize h : 2147483648 = B; push_cast [e B]; simp only [show (B : ℝ) = 2147483648 by simp [← h], UU, uR, vu]; rw [← sum_sub_distrib, mul_sum]; congr! 1; /-> B : ℕ;  h : 2147483648 = B;  a✝ : x✝ ∈ range (nN s)  ⊢ (↑(B - nU s g x✝) + ↑(nU s g x✝) - 2147483648) * (↑(B - nU s f x✝) + ↑(nU s f x✝) - 2147483648) + ↑(B - nU s g x✝) * ↑(B - nU s f x✝) - ((↑(B - nU s g x✝) + ↑(nU s g x✝) - 2147483648) * ↑(B - nU s f x✝) + ↑(B - nU s g x✝) * (↑(B - nU s f x✝) + ↑(nU s f x✝) - 2147483648)) = 2 ^ 62 * ((↑(nU s g x✝) / 2147483648 - 1) * (↑(nU s f x✝) / 2147483648 - 1)) -/ ring
  rw [Nat.cast_mul, Nat.cast_ofNat] at h; simp only [Nat.cast_sum, ad_eq, e, abs_mul, ← mul_sum] at h; rw [sum_bk F x (by omega)]; norm_num at h; /-> h : ∑ i ∈ range (nZ (s + 1) x), |∑ i_1 ∈ range (nN s), UU s (nO (s + 1) x + g) i_1 * UU s (nO (s + 1) x + i) i_1| ≤ 1  ⊢ ∑ e ∈ range (nZ (s + 1) x), |∑ i ∈ range (nN s), UU s (nO (s + 1) x + g) i * UU s (nO (s + 1) x + e) i| ≤ 1 -/ exact h
alias_q iso_q
noncomputable def Wq (s p r h t k : ℕ) : ℝ := gM (ng s) * uR (Wn (ng s) p r h t k)
noncomputable def Ap (s : ℕ) (W : Gate) : Prop := ∀ (p r h k : ℕ) t, p < 2 ∧ r < 2 ∧ h < 75 ∧ k < 75 → |W p r (h - 37) t (k - 37) - Wq s p r h (clp t) k| ≤ gE (ng s)
lemma Hs_eq_q : Hs = (range 75).image fun h : ℕ => (h - 37 : ℤ) := by rw [Hs, HH]; /-> ⊢ Icc (-↑37) ↑37 = image (fun h => ↑h - 37) (range 75) -/ decide +kernel
alias_q Hs_eq_q
lemma sum_Hs_q (f : ℤ → ℝ) : ∑ h ∈ Hs, f h = ∑ h ∈ range 75, f (h - 37) := by rw [Hs_eq, sum_image fun _ => by simp +contextual]
alias_q sum_Hs_q
lemma all_Hs_q {P : ℤ → Prop} : (∀ h ∈ Hs, P h) ↔ ∀ h : ℕ, h < 75 → P (h - 37) := by simp [Hs_eq]
alias_q all_Hs_q
lemma mul_err_q {a b x y e d : ℝ} (h : |a - b| ≤ e) (k : |x - y| ≤ d) : |a * x - b * y| ≤ d * (|b| + e) + e * |y| := by
  have := (abs_nonneg _).trans k
  --> this : 0 ≤ d
  grw [← h, ← k, ← abs_add_le, ← abs_mul, ← abs_mul, ← abs_add_le]; ring_nf; /-> ⊢ |a * x - b * y| ≤ |a * x - b * y| -/ rfl
alias_q mul_err_q
noncomputable def GN (s : ℕ) (h : ℤ) := nG s (h + 37).toNat
lemma gam_q (F : Facts) (o : s < nL ∧ nK s = 3 ∧ ng s < gN) (a : Ap s W) (z : ∀ t ∉ Hs, ∀ p r h k, W p r h t k = 0) (n : ∀ k ∈ Hs, ∀ v, 0 ≤ qv (GN (s + 1) k) v) :
    ∀ h ∈ Hs, ∀ v S, (no s = 2 → ∃ t, S = {t}) → ∑ t ∈ S, ∑ k ∈ Hs, qv (GN (s + 1) k) (fun r => ∑ p ∈ range 2, v p * W p r h t k) ≤ qv (GN s h) v := all_Hs.2 fun h l v S u => by
  --> ⊢ (∑ t ∈ S, ∑ k ∈ Hs, qv (GN (s + 1) k) fun r => ∑ p ∈ range 2, v p * W p r (↑h - 37) t k) ≤ qv (GN s (↑h - 37)) v
  obtain ⟨e, m, u⟩ : ∃ e < if no s = 2 then 77 else 1, ∀ t ∈ S, no s ≠ 2 ∨ clp t = e := by
    split_ifs with k; swap; /-> k : ¬no s = 2  ⊢ ∃ e < 1, ∀ t ∈ S, no s ≠ 2 ∨ clp t = e -/ simp [k]
    --> k : no s = 2  ⊢ ∃ e < 77, ∀ t ∈ S, no s ≠ 2 ∨ clp t = e
    obtain ⟨t, rfl⟩ := u k; /-> t : ℤ;  u : no s = 2 → ∃ t_1, {t} = {t_1}  ⊢ ∃ e < 77, ∀ t_1 ∈ {t}, no s ≠ 2 ∨ clp t_1 = e -/ simp [k, clp]
  have c := (F.gam s o.1).neg_resolve_left o.2.1 h l e m v
  simp only [vgam_eq, vgam, mul_right_comm _ _ (v _), mul_sub (v _ * _), sum_sub_distrib, sub_nonneg, ← sum_filter (s := range 77), mul_sum (filter ..), sum_comm (t := filter ..)] at c
  grw [qv, GN, sub_add_cancel, Int.toNat_natCast, ← c]
  --> ⊢ … ≤ ∑ y ∈ range 77 with no s ≠ 2 ∨ y = e, ∑ x ∈ range 2, ∑ x_1 ∈ range 2, v x * v x_1 * (((↑(gM (ng s)) / 2147483648) ^ 2 * ∑ k ∈ range 75, ∑ r ∈ range 2, if gT (ga (ng s) x r k + 75 * y + h) = 2147483648 then 0 else ∑ u ∈ range 2, (↑(gT (ga (ng s) x r k + 75 * y + h)) - 2147483648) * (↑(gT (ga (ng s) x_1 u k + 75 * y + h)) - 2147483648) * nG (s + 1) k r u) + if x = x_1 then 2 * verr s h e x x_1 else 0)
  rw [← sum_filter_of_ne (p := (· ∈ Hs)) fun t _ => not_imp_comm.1 fun m => by simp [z t m, El.qv]]
  --> ⊢ (∑ x ∈ S with x ∈ Hs, ∑ k ∈ Hs, qv (GN (s + 1) k) fun r => ∑ p ∈ range 2, v p * W p r (↑h - 37) x k) ≤ …
  grw [sum_le_sum_of_subset_of_nonneg (t := {t ∈ range 77 | no s ≠ 2 ∨ t = e}.image fun t : ℕ => (t - 38 : ℤ)) (fun t m => mem_image.2 ⟨clp t, by
    --> t : ℤ;  m : t ∈ {x ∈ S | x ∈ Hs}  ⊢ clp t ∈ {t ∈ range 77 | no s ≠ 2 ∨ t = e} ∧ ↑(clp t) - 38 = t
    simp [Hs, HH] at m ⊢; have := u t m.1; unfold clp at *; omega⟩) fun _ _ _ => sum_nonneg fun k m => n k m _, sum_image fun _ => by simp +contextual]
  --> ⊢ (∑ x ∈ range 77 with no s ≠ 2 ∨ x = e, ∑ i ∈ Hs, qv (GN (s + 1) i) fun r => ∑ p ∈ range 2, v p * W p r (↑h - 37) (↑x - 38) i) ≤ …
  refine sum_le_sum fun t m => ?_; simp at m; clear c
  --> t : ℕ;  m : t < 77 ∧ (¬no s = 2 ∨ t = e)
  --> ⊢ (∑ i ∈ Hs, qv (GN (s + 1) i) fun r => ∑ p ∈ range 2, v p * W p r (↑h - 37) (↑t - 38) i) ≤ ∑ x ∈ range 2, ∑ x_1 ∈ range 2, v x * v x_1 * (((↑(gM (ng s)) / 2147483648) ^ 2 * ∑ k ∈ range 75, ∑ r ∈ range 2, if gT (ga (ng s) x r k + 75 * t + h) = 2147483648 then 0 else ∑ u ∈ range 2, (↑(gT (ga (ng s) x r k + 75 * t + h)) - 2147483648) * (↑(gT (ga (ng s) x_1 u k + 75 * t + h)) - 2147483648) * nG (s + 1) k r u) + …)
  have b (p r k) (c : p < 2 ∧ r < 2 ∧ k < 75) : |Wq s p r h t k| ≤ gH (ng s) h := (((F.gate _ o.2.2).2 r c.2.1 k c.2.2).1 p c.1 t m.1 h l).1
  have := (F.gate _ o.2.2).1
  --> this : 0 ≤ gE (ng s)
  have g := gersh (I := range 2) v (H := fun _ _ => verr s h 0 0 0) (G := fun p q => ∑ k ∈ range 75, ∑ r ∈ range 2, ∑ u ∈ range 2,
      nG (s + 1) k r u * (W p r (h - 37) (t - 38) (k - 37) * W q u (h - 37) (t - 38) (k - 37)) -
      ∑ k ∈ range 75, ∑ r ∈ range 2, ∑ u ∈ range 2, nG (s + 1) k r u * (Wq s p r h t k * Wq s q u h t k)) (by simp) fun p _ q _ => by
    --> p : ℕ;  x✝¹ : p ∈ range 2;  q : ℕ;  x✝ : q ∈ range 2
    --> ⊢ |∑ k ∈ range 75, ∑ r ∈ range 2, ∑ u ∈ range 2, nG (s + 1) k r u * (W p r (↑h - 37) (↑t - 38) (↑k - 37) * W q u (↑h - 37) (↑t - 38) (↑k - 37)) - ∑ k ∈ range 75, ∑ r ∈ range 2, ∑ u ∈ range 2, nG (s + 1) k r u * (Wq s p r h t k * Wq s q u h t k)| ≤ verr s h 0 0 0
    simp only [verr, mul_sum]; refine asum fun k _ => asum fun r _ => asum fun u _ => ?_; simp only [mem_range] at *
    --> k r u : ℕ;  x✝⁴ : p < 2;  x✝³ : q < 2;  x✝² : k < 75;  x✝¹ : r < 2;  x✝ : u < 2
    --> ⊢ |… - …| ≤ gE (ng s) * (2 * gH (ng s) h + gE (ng s)) * |nG (s + 1) k r u|
    have a (p r) := a p r h k (t - 38); rw [show clp _ = t by unfold clp; omega] at a
    --> a : ∀ (p r : ℕ), p < 2 ∧ r < 2 ∧ h < 75 ∧ k < 75 → |W p r (↑h - 37) (↑t - 38) (↑k - 37) - Wq s p r h t k| ≤ gE (ng s)
    grw [amul (mul_err (a p r (by omega)) (a q u (by omega))), b _ _ _ (by omega), b _ _ _ (by omega)]; push_cast; /-> ⊢ |nG (s + 1) k r u| * (gE (ng s) * (gH (ng s) h + gE (ng s)) + gE (ng s) * gH (ng s) h) ≤ … -/ linarith
  --> g : ∑ i ∈ range 2, ∑ j ∈ range 2, v i * v j * (∑ k ∈ range 75, ∑ r ∈ range 2, ∑ u ∈ range 2, nG (s + 1) k r u * (W i r (↑h - 37) (↑t - 38) (↑k - 37) * W j u (↑h - 37) (↑t - 38) (↑k - 37)) - ∑ k ∈ range 75, ∑ r ∈ range 2, ∑ u ∈ range 2, nG (s + 1) k r u * (Wq s i r h t k * Wq s j u h t k)) ≤ ∑ i ∈ range 2, v i ^ 2 * ∑ j ∈ range 2, verr s h 0 0 0
  simp only [mul_sub, sum_sub_distrib, sub_le_iff_le_add', mul_add (v _ * _), sum_add_distrib] at g ⊢
  --> g : ∑ x ∈ range 2, ∑ x_1 ∈ range 2, v x * v x_1 * ∑ k ∈ range 75, ∑ r ∈ range 2, ∑ u ∈ range 2, nG (s + 1) k r u * (W x r (↑h - 37) (↑t - 38) (↑k - 37) * W x_1 u (↑h - 37) (↑t - 38) (↑k - 37)) ≤ ∑ x ∈ range 2, ∑ x_1 ∈ range 2, v x * v x_1 * ∑ k ∈ range 75, ∑ r ∈ range 2, ∑ u ∈ range 2, nG (s + 1) k r u * (Wq s x r h t k * Wq s x_1 u h t k) + …
  --> ⊢ (long)
  refine le_of_eq_of_le ?_ (g.trans_eq (congrArg₂ _ ?_ ?_))
  --> ⊢ … = ∑ x ∈ range 2, ∑ x_1 ∈ range 2, v x * v x_1 * ∑ k ∈ range 75, ∑ r ∈ range 2, ∑ u ∈ range 2, nG (s + 1) k r u * (W x r (↑h - 37) (↑t - 38) (↑k - 37) * W x_1 u (↑h - 37) (↑t - 38) (↑k - 37))
  · simp only [sum_Hs, mul_sum (range 75), sum_comm (t := range 75) (s := range 2)]; congr! 1; simp [El.qv, sum_range_succ, GN]; /-> a✝ : x✝ ∈ range 75  ⊢ (long) -/ ring
  · congr! 3; simp only [mul_sum]; congr! 2; unfold Wq Wn; split_ifs with z; /-> a✝³ : x✝³ ∈ range 2;  a✝² : x✝² ∈ range 2;  a✝¹ : x✝¹ ∈ range 75;  a✝ : x✝ ∈ range 2;  z : gT (ga (ng s) x✝³ x✝ x✝¹ + 75 * t + h) = 2147483648  ⊢ ∑ u ∈ range 2, nG (s + 1) x✝¹ x✝ u * (↑(gM (ng s)) * uR (gT (ga (ng s) x✝³ x✝ x✝¹ + 75 * t + h)) * (↑(gM (ng s)) * uR (gT (ga (ng s) x✝² u x✝¹ + 75 * t + h)))) = (↑(gM (ng s)) / 2147483648) ^ 2 * 0 -/ simp [z]
    --> a✝³ : x✝³ ∈ range 2;  a✝² : x✝² ∈ range 2;  a✝¹ : x✝¹ ∈ range 75;  a✝ : x✝ ∈ range 2
    --> z : ¬gT (ga (ng s) x✝³ x✝ x✝¹ + 75 * t + h) = 2147483648
    --> ⊢ ∑ u ∈ range 2, nG (s + 1) x✝¹ x✝ u * (↑(gM (ng s)) * uR (gT (ga (ng s) x✝³ x✝ x✝¹ + 75 * t + h)) * (↑(gM (ng s)) * uR (gT (ga (ng s) x✝² u x✝¹ + 75 * t + h)))) = (↑(gM (ng s)) / 2147483648) ^ 2 * ∑ x ∈ range 2, ((↑(gT (ga (ng s) x✝³ x✝ x✝¹ + 75 * t + h)) - 2147483648) * ↑(gT (ga (ng s) x✝² x x✝¹ + 75 * t + h)) - (↑(gT (ga (ng s) x✝³ x✝ x✝¹ + 75 * t + h)) - 2147483648) * 2147483648) * nG (s + 1) x✝¹ x✝ x
    rw [mul_sum]; congr! 1; unfold uR; /-> a✝⁴ : x✝⁴ ∈ range 2;  a✝² : x✝² ∈ range 75;  a✝¹ : x✝¹ ∈ range 2;  z : ¬gT (ga (ng s) x✝⁴ x✝¹ x✝² + 75 * t + h) = 2147483648  ⊢ (long) -/ ring
  --> ⊢ ∑ i ∈ range 2, v i ^ 2 * ∑ j ∈ range 2, verr s h 0 0 0 = ∑ x ∈ range 2, ∑ x_1 ∈ range 2, v x * v x_1 * …
  simp [sum_range_succ, show ∀ p q, verr s h e p q = verr s h 0 0 0 from fun _ _ => rfl]; /-> ⊢ v 0 ^ 2 * (2 * verr s h 0 0 0) + v 1 ^ 2 * (2 * verr s h 0 0 0) = v 0 * v 0 * (2 * verr s h 0 0 0) + v 1 * v 1 * (2 * verr s h 0 0 0) -/ ring
alias_q gam_q
noncomputable def Tt (s : ℕ) (W : Gate) (f : ℕ) (k : ℤ) (r i : ℕ) : ℝ := ∑ p ∈ range 2, ∑ j ∈ range (nN (nj s)),
  W p r (nq s i - nq (nj s) j) (nq (nj (s + 1)) f - nq (nj s) j) k * (cR (nC s i j p) * uR (vV s f j))
noncomputable def Cln (s : ℕ) (W : Gate) (f : ℕ) (k : ℤ) (r : ℕ) := Col (range (nN s)) (bk (s + 1) (nq (nj (s + 1)) f + k)) (UU s)
  ((na s + na (s + 1)) / 2) ((na s - na (s + 1)) / 2) (Tt s W f k r) (cR <| nC (s + 1) · f r)
structure Go (s : ℕ) : Prop where
  F : Facts
  o : 3 ≤ s ∧ s < nL ∧ nK s ≠ 4
noncomputable def alls (F : Facts) (s) (o : s < nL + 1 ∧ ¬s < 3 := by omega) := (F.all s o.1).resolve_left o.2
noncomputable def mats (F : Facts) (s) (o : s < nL + 1 ∧ ¬s < 3 := by omega) := (F.mat s o.1).resolve_left o.2
noncomputable def Go.st (G : Go s) := ((G.F.step s G.o.2.1).resolve_left G.o.1.not_gt).resolve_left G.o.2.2
lemma Go.ok_q (G : Go s) : Facts ∧ ((3 ≤ s ∧ s < nL ∧ nK s ≠ 4) ∧ nj s < s ∧ nj (s + 1) < s + 1) ∧ ng s < gN ∧ 0 < na s + na (s + 1) ∧ 0 < na s - na (s + 1) := by
  have := G.o; obtain ⟨a, -, b, -⟩ := alls G.F (s + 1); obtain ⟨-, -, c, d, -⟩ := G.st
  --> this : 3 ≤ s ∧ s < nL ∧ nK s ≠ 4;  a : nj (s + 1) < s + 1;  b : 0 ≤ na (s + 1);  c : na (s + 1) < na s
  --> d : ng s < gN
  exact ⟨G.F, ⟨this, (alls G.F s).1, a⟩, d, by linarith, by linarith⟩
alias_q Go.ok_q
lemma band_q (F : Facts) (s) (o : s < nL + 1 ∧ ¬s < 3 := by omega) : Band ⟨nN s, nq s, 0⟩ ⟨nN (nj s), nq (nj s), 0⟩ (cR <| nC s · · ·) := by
  simp only [Band, mem_range, Hs, HH, mem_Icc]; /-> ⊢ ∀ i < nN s, ∀ j < nN (nj s), ∀ p < 2, cR (nC s i j p) = 0 ∨ -↑37 ≤ ↑(nq s i) - ↑(nq (nj s) j) ∧ ↑(nq s i) - ↑(nq (nj s) j) ≤ ↑37 -/ exact fun i a j b p c => (mats F s o p c i a j b).1.imp (by simp +contextual) (by omega)
alias_q band_q
lemma Go.err_q (G : Go s) (A : Ap s W) (o : f < nN (nj (s + 1)) ∧ k < 75 ∧ r < 2 ∧ i < nN s) (x : ∀ p < 2, ∀ h < 75, 0 < vX s f p i h) (y : 0 < vR s f k r i) :
    |Tt s W f (k - 37) r i - (vh s f k r * (vR s f k r i - 1048576) + ∑ g ∈ bk (s + 1) (nq (nj (s + 1)) f + (k - 37)), UU s g i * cR (nC (s + 1) g f r))| ≤ vh s f k r +
    (↑(nD (s + 1) + 150 * gM (ng s)) + nD (nj s) * (↑(gM (ng s) * gS (ng s)) / 2147483648 + 150 * gE (ng s)) + gE (ng s) * ↑(∑ p ∈ range 2, vXz s f p i)) := by
  obtain ⟨F, _, g, -⟩ := G.ok; have := lvl F s i; have := lvl F (nj (s + 1)) f
  --> F : Facts;  left✝ : (3 ≤ s ∧ s < nL ∧ nK s ≠ 4) ∧ nj s < s ∧ nj (s + 1) < s + 1;  g : ng s < gN
  --> this✝ : 37 ≤ nq s i ∧ nq s i ≤ 123 ∧ ↑(nq s (nN s - 1 - i)) = 160 - ↑(nq s i)
  --> this : 37 ≤ nq (nj (s + 1)) f ∧ nq (nj (s + 1)) f ≤ 123 ∧ ↑(nq (nj (s + 1)) (nN (nj (s + 1)) - 1 - f)) = 160 - ↑(nq (nj (s + 1)) f)
  have d : vd s f i = nq (nj (s + 1)) f + 86 - nq s i := rfl
  obtain ⟨S, w⟩ := ((F.gate _ g).2 r o.2.2.1 k o.2.1).2 (vd s f i) (by omega)
  --> S : ∑ p ∈ range 2, ∑ h ∈ range 75, (gT (ga (ng s) p r k + 75 * min (vd s f i + h - 85) 76 + h) - 2147483648 + (2147483648 - gT (ga (ng s) p r k + 75 * min (vd s f i + h - 85) 76 + h))) ≤ gS (ng s)
  --> w : ∀ p < 2, gL (ng s) p r k (vd s f i) + gW (ng s) p r k (vd s f i) ≤ 75 ∧ ∀ h < 75, gL (ng s) p r k (vd s f i) ≤ h ∧ h < gL (ng s) p r k (vd s f i) + gW (ng s) p r k (vd s f i) ∨ gT (ga (ng s) p r k + 75 * min (vd s f i + h - 85) 76 + h) = 2147483648
  have X (p h : ℕ) (o : p < 2 ∧ h < 75) : |∑ j ∈ bk (nj s) (nq s i - (h - 37)), cR (nC s i j p) * uR (vV s f j) - cR (vX s f p i h)| ≤ nD (nj s) := by
    grw [sum_bk F (nq s i + 37 - h) (by omega), ← ((F.lev _ (by omega)).1 (nq s i + 37 - h) (by omega)).2]
    --> ⊢ |∑ e ∈ range (nZ (nj s) (nq s i + 37 - h)), cR (nC s i (nO (nj s) (nq s i + 37 - h) + e) p) * uR (vV s f (nO (nj s) (nq s i + 37 - h) + e)) - cR (vX s f p i h)| ≤ ↑(nZ (nj s) (nq s i + 37 - h))
    replace x := x p o.1 h o.2; unfold vX at x ⊢; split_ifs at x ⊢ with z
    --> z : vCz s p i h = 0;  x : 0 < 36028797018963968
    --> ⊢ |… - cR 36028797018963968| ≤ ↑(nZ (nj s) (nq s i + 37 - h))
    · rw [sum_eq_zero fun e m => by exact mul_eq_zero_of_left ((congrArg cR (ad_zero z e m)).trans cR0) _]; /-> ⊢ |0 - cR 36028797018963968| ≤ ↑(nZ (nj s) (nq s i + 37 - h)) -/ simp
    --> z : ¬vCz s p i h = 0;  x : 0 < vXd s f p i h (vq s i + 37 - h) (nO (va s) (vq s i + 37 - h))
    --> ⊢ |… - cR (vXd s f p i h (vq s i + 37 - h) (nO (va s) (vq s i + 37 - h)))| ≤ ↑(nZ (nj s) (nq s i + 37 - h))
    exact dt_le x (by rw [vXd]; rfl) fun z e m => .inr (ad_zero z e m)
  have T (p) (l : p < 2) {y} (h : 0 < y) (e : y = vT s f p i (ga (ng s) p r k) (gL (ng s) p r k (vd s f i)) (gW (ng s) p r k (vd s f i)) (vd s f i)) :
      |∑ h ∈ range 75, Wq s p r h (min (vd s f i + h - 85) 76) k * cR (vX s f p i h) - gM (ng s) * cR y| ≤ |(gM (ng s) : ℝ)| * (75 : ℕ) := by
    obtain ⟨b, c⟩ := w p l; generalize gL _ p r k _ = a, gW _ p r k _ = n at *
    --> a n : ℕ;  e : y = vT s f p i (ga (ng s) p r k) a n (vd s f i);  b : a + n ≤ 75
    --> c : ∀ h < 75, a ≤ h ∧ h < a + n ∨ gT (ga (ng s) p r k + 75 * min (vd s f i + h - 85) 76 + h) = 2147483648
    simp only [Wq, mul_assoc, ← mul_sum, mul_comm (uR _)]; apply amul
    --> ⊢ |∑ i_1 ∈ range 75, cR (vX s f p i i_1) * uR (Wn (ng s) p r i_1 (min (vd s f i + i_1 - 85) 76) k) - cR y| ≤ ↑75
    rw [← sum_subset (s₁ := Ico a (a + n)) (by geo) fun h l m => by simp [Wn, (c h (mem_range.1 l)).resolve_left (mt mem_Ico.2 m)], sum_Ico_eq_sum_range, Nat.add_sub_cancel_left]
    --> ⊢ |∑ k_1 ∈ range n, cR (vX s f p i (a + k_1)) * uR (Wn (ng s) p r (a + k_1) (min (vd s f i + (a + k_1) - 85) 76) k) - cR y| ≤ ↑75
    exact (dt_le h e fun z e m => .inl (ad_zero (z.resolve_left (by revert m; geo)) _ (by revert m; geo))).trans (by gcongr; /-> ⊢ n ≤ 75 -/ omega)
  obtain ⟨⟨a, b, c⟩, -⟩ := ite_ne_right_iff.1 y.ne'
  --> a : 0 < vT0 s f k r i;  b : 0 < vT1 s f k r i;  c : 0 < vT2 s f k r i
  have R : |gM (ng s) * (cR (vT0 s f k r i) + cR (vT1 s f k r i)) - cR (vT2 s f k r i) - vh s f k r * (vR s f k r i - 1048576)| ≤ vh s f k r := by
    have e {a b c d : ℕ} (h : d = (a - b) / c) (y : 0 < d) (z : 0 < c) : b + d * c ≤ a ∧ a ≤ b + d * c + c := by
      have := (Nat.div_eq_iff z).1 h.symm; have := Nat.mul_pos y z; /-> this✝ : d * c ≤ a - b ∧ a - b ≤ d * c + c - 1;  this : 0 < d * c -/ omega
    have := e (c := vh s f k r) (d := vR s f k r i) (if_pos ⟨a, b, c⟩) y (Nat.succ_pos _); rify [vg] at this
    --> this : ↑(gM (ng s)) * (2 * 36028797018963968) + ↑(vT2 s f k r i) + ↑(vR s f k r i) * ↑(vh s f k r) ≤ ↑(gM (ng s)) * (↑(vT0 s f k r i) + ↑(vT1 s f k r i)) + 36028797018963968 + 1048576 * ↑(vh s f k r) ∧ ↑(gM (ng s)) * (↑(vT0 s f k r i) + ↑(vT1 s f k r i)) + 36028797018963968 + 1048576 * ↑(vh s f k r) ≤ ↑(gM (ng s)) * (2 * 36028797018963968) + ↑(vT2 s f k r i) + ↑(vR s f k r i) * ↑(vh s f k r) + ↑(vh s f k r)
    simp only [cR, abs_le]; /-> ⊢ -↑(vh s f k r) ≤ ↑(gM (ng s)) * (↑(vT0 s f k r i) - 36028797018963968 + (↑(vT1 s f k r i) - 36028797018963968)) - (↑(vT2 s f k r i) - 36028797018963968) - … ∧ ↑(gM (ng s)) * (↑(vT0 s f k r i) - 36028797018963968 + (↑(vT1 s f k r i) - 36028797018963968)) - (↑(vT2 s f k r i) - 36028797018963968) - ↑(vh s f k r) * (↑(vR s f k r i) - 1048576) ≤ ↑(vh s f k r) -/ constructor <;> linarith [this.1, this.2, (vh s f k r).cast_nonneg (α := ℝ)]
  replace a := T 0 two_pos a rfl; replace b := T 1 one_lt_two b rfl
  --> a : |∑ h ∈ range 75, Wq s 0 r h (min (vd s f i + h - 85) 76) k * cR (vX s f 0 i h) - ↑(gM (ng s)) * cR (vT0 s f k r i)| ≤ |↑(gM (ng s))| * ↑75
  --> b : |∑ h ∈ range 75, Wq s 1 r h (min (vd s f i + h - 85) 76) k * cR (vX s f 1 i h) - ↑(gM (ng s)) * cR (vT1 s f k r i)| ≤ |↑(gM (ng s))| * ↑75
  replace c := dt_le c (by rw [vT2]; rfl) fun z e m => .inl (ad_zero z e m)
  --> c : |∑ e ∈ range (vz s f k r), cR (vc s f k r e) * uR (vUt s i (vo s f k r + e)) - cR (vT2 s f k r i)| ≤ ↑(vz s f k r)
  grw [show (vz s f k r : ℝ) ≤ nD (s + 1) from Nat.cast_le.2 ((F.lev _ (by omega)).1 _ (by unfold vy vb; omega)).2] at c
  --> c : … ≤ ↑(nD (s + 1))
  have D := asum (s := range 2) fun p l => asum (s := range 75) fun h m => mul_err (A p r h k (nq (nj (s + 1)) f - (nq s i - (h - 37))) (by revert l m; geo)) (X p h (by revert l m; /-> p h : ℕ  ⊢ p ∈ range 2 → h ∈ range 75 → p < 2 ∧ h < 75 -/ geo))
  rw [show ∑ p ∈ range 2, _ = Tt s W f (k - 37) r i from sum_congr rfl fun p l => ?_] at D
  --> D : |Tt s W f (↑k - 37) r i - ∑ i_1 ∈ range 2, ∑ i_2 ∈ range 75, Wq s i_1 r i_2 (clp (↑(nq (nj (s + 1)) f) - (↑(nq s i) - (↑i_2 - 37)))) k * cR (vX s f i_1 i i_2)| ≤ ∑ i_1 ∈ range 2, ∑ i_2 ∈ range 75, (↑(nD (nj s)) * (|Wq s i_1 r i_2 (clp (↑(nq (nj (s + 1)) f) - (↑(nq s i) - (↑i_2 - 37)))) k| + gE (ng s)) + gE (ng s) * |cR (vX s f i_1 i i_2)|)
  · rw [sum_bk F (vy s f k r) (by unfold vy vb; omega)]; grw [← S]
    simp only [show ∀ h : ℕ, clp (nq (nj (s + 1)) f - (nq s i - (h - 37))) = min (vd s f i + h - 85) 76 by unfold clp; /-> ⊢ ∀ (h : ℕ), min (↑(nq (nj (s + 1)) f) - (↑(nq s i) - (↑h - 37)) + 38).toNat 76 = min (vd s f i + h - 85) 76 -/ omega,
      show ∀ p h t, |Wq s p r h t k| = gM (ng s) * (|(Wn (ng s) p r h t k - 2147483648 : ℝ)| / 2147483648) by simp [Wq, uR, div_sub_one, abs_div],
      sum_add_distrib, ← mul_sum, ← sum_div, sum_range_succ _ 1, sum_range_one, sum_const, card_range, nsmul_eq_mul, Wn] at D
    simp only [Nat.cast_mul, Nat.cast_sum, vXz, ad_eq]
    simp only [abs_le, sum_range_succ _ 1, sum_range_one, Nat.abs_cast, mul_comm (uR _), UU, vc, vUt, vU, vo, vz, cR] at a b c R D ⊢
    --> a : -(↑(gM (ng s)) * ↑75) ≤ ∑ h ∈ range 75, … * (↑(vX s f 0 i h) - 36028797018963968) - ↑(gM (ng s)) * (↑(vT0 s f k r i) - 36028797018963968) ∧ ∑ h ∈ range 75, Wq s 0 r h (min (vd s f i + h - 85) 76) k * (↑(vX s f 0 i h) - 36028797018963968) - ↑(gM (ng s)) * (↑(vT0 s f k r i) - 36028797018963968) ≤ ↑(gM (ng s)) * ↑75
    --> b : -(↑(gM (ng s)) * ↑75) ≤ ∑ h ∈ range 75, … * (↑(vX s f 1 i h) - 36028797018963968) - ↑(gM (ng s)) * (↑(vT1 s f k r i) - 36028797018963968) ∧ ∑ h ∈ range 75, Wq s 1 r h (min (vd s f i + h - 85) 76) k * (↑(vX s f 1 i h) - 36028797018963968) - ↑(gM (ng s)) * (↑(vT1 s f k r i) - 36028797018963968) ≤ ↑(gM (ng s)) * ↑75
    --> R : -↑(vh s f k r) ≤ ↑(gM (ng s)) * (↑(vT0 s f k r i) - 36028797018963968 + (↑(vT1 s f k r i) - 36028797018963968)) - (↑(vT2 s f k r i) - 36028797018963968) - … ∧ ↑(gM (ng s)) * (↑(vT0 s f k r i) - 36028797018963968 + (↑(vT1 s f k r i) - 36028797018963968)) - (↑(vT2 s f k r i) - 36028797018963968) - ↑(vh s f k r) * (↑(vR s f k r i) - 1048576) ≤ ↑(vh s f k r)
    --> ⊢ (long)
    push_cast at a b D ⊢; /-> a : -(↑(gM (ng s)) * 75) ≤ … ∧ … ≤ ↑(gM (ng s)) * 75;  b : -(↑(gM (ng s)) * 75) ≤ … ∧ … ≤ ↑(gM (ng s)) * 75  ⊢ (long) -/ exact ⟨by linarith only [a.1, b.1, c.2, R.1, D.1], by linarith only [a.2, b.2, c.1, R.2, D.2]⟩
  --> p : ℕ;  l : p ∈ range 2
  --> ⊢ ∑ i_1 ∈ range 75, W p r (↑i_1 - 37) (↑(nq (nj (s + 1)) f) - (↑(nq s i) - (↑i_1 - 37))) (↑k - 37) * ∑ j ∈ bk (nj s) (↑(nq s i) - (↑i_1 - 37)), cR (nC s i j p) * uR (vV s f j) = ∑ j ∈ range (nN (nj s)), W p r (↑(nq s i) - ↑(nq (nj s) j)) (↑(nq (nj (s + 1)) f) - ↑(nq (nj s) j)) (↑k - 37) * (cR (nC s i j p) * uR (vV s f j))
  simp only [bk, mul_sum]; simp only [sum_filter]; rw [sum_comm]; refine sum_congr rfl fun j m => ?_
  --> j : ℕ;  m : j ∈ range (nN (nj s))
  --> ⊢ (∑ x ∈ range 75, if ↑(nq (nj s) j) = ↑(nq s i) - (↑x - 37) then W p r (↑x - 37) (↑(nq (nj (s + 1)) f) - (↑(nq s i) - (↑x - 37))) (↑k - 37) * (cR (nC s i j p) * uR (vV s f j)) else 0) = …
  rcases band F s (by omega) i (by simp [o]) j m p l with z | z; simp only at z; /-> z : cR (nC s i j p) = 0 -/ simp [z]
  --> z : ↑({ n := nN s, q := nq s, M := 0 }.q i) - ↑({ n := nN (nj s), q := nq (nj s), M := 0 }.q j) ∈ Hs
  rw [Hs_eq, mem_image] at z; obtain ⟨h, l, e⟩ := z; simp only at e
  --> h : ℕ;  l : h ∈ range 75;  e : ↑h - 37 = ↑(nq s i) - ↑(nq (nj s) j)
  rw [sum_eq_single_of_mem h l fun _ _ _ => if_neg (by omega), e]; /-> ⊢ (if ↑(nq (nj s) j) = ↑(nq s i) - (↑(nq s i) - ↑(nq (nj s) j)) then W p r (↑(nq s i) - ↑(nq (nj s) j)) (↑(nq (nj (s + 1)) f) - (↑(nq s i) - (↑(nq s i) - ↑(nq (nj s) j)))) (↑k - 37) * (cR (nC s i j p) * uR (vV s f j)) else 0) = … -/ simp
alias_q Go.err_q
lemma Go.col_q (G : Go s) (A : Ap s W) (o : f < nN (nj (s + 1)) ∧ k < 75 ∧ r < 2) (c : vcol s f < 1) : Cln s W f (k - 37) r (2 ^ 102 * vone s f k r / nu (s + 1) k r) := by
  obtain ⟨F, _, -, a, b⟩ := G.ok; have := lvl F (nj (s + 1)) f
  --> F : Facts;  left✝ : (3 ≤ s ∧ s < nL ∧ nK s ≠ 4) ∧ nj s < s ∧ nj (s + 1) < s + 1
  --> a : 0 < na s + na (s + 1);  b : 0 < na s - na (s + 1)
  --> this : 37 ≤ nq (nj (s + 1)) f ∧ nq (nj (s + 1)) f ≤ 123 ∧ ↑(nq (nj (s + 1)) (nN (nj (s + 1)) - 1 - f)) = 160 - ↑(nq (nj (s + 1)) f)
  rw [vcol] at c; split_ifs at c with x; swap; /-> x : ¬∀ p < 2, ∀ i < vn s, ∀ h < 75, 0 < vX s f p i h;  c : 1 < 1 -/ simp at c
  --> x : ∀ p < 2, ∀ i < vn s, ∀ h < 75, 0 < vX s f p i h
  --> c : ∑ k ∈ range 75, ∑ r ∈ range 2, vone s f k r < 1
  grw [← sum_product', ← single_le_sum (a := (k, r)) (fun _ _ => by unfold vone; positivity) (by simp [o])] at c
  --> c : vone s f (k, r).1 (k, r).2 < 1
  dsimp only at c; unfold vone at c ⊢; rw [ite_lt c]; have y := (ite_ne_right_iff.1 c.ne).1
  --> y : ∀ i < vn s, 0 < vR s f k r i  ⊢ (long)
  clear c; have := ((F.wei (s + 1) (by omega) k o.2.1).1 r o.2.2).1
  --> this : 0 < nu (s + 1) k r  ⊢ (long)
  refine .of (half_pos a) (half_pos b) (fun i => vh s f k r * (vR s f k r i - 1048576) + ∑ g ∈ bk (s + 1) (nq (nj (s + 1)) f + (k - 37)), UU s g i * cR (nC (s + 1) g f r)) ?_
  grw [← le_abs_self, mul_div_cancel₀ _ (by simp), mul_div_cancel_left₀ _ this.ne']; simp only [add_sub_cancel_right]; gcongr ?_ / _ + (?_ + ?_) / _
  --> ⊢ ∑ x ∈ range (nN s), (↑(vh s f k r) * (↑(vR s f k r x) - 1048576)) ^ 2 ≤ ↑(vh s f k r) ^ 2 * ↑(∑ i ∈ range (vn s), (vR s f k r i - 1048576 + (1048576 - vR s f k r i)) * (vR s f k r i - 1048576 + (1048576 - vR s f k r i)))
  · simp only [Nat.cast_sum, ← sq, Nat.cast_pow, ad_eq]; /-> ⊢ … ≤ ↑(vh s f k r) ^ 2 * ∑ x ∈ range (vn s), |↑(vR s f k r x) - ↑1048576| ^ 2 -/ simp [mul_pow, mul_sum, vn]
  · rw [sum_bk F (vy s f k r) (by unfold vy vb; omega), mul_sum]; refine sum_le_sum fun e _ => ?_
    --> e : ℕ;  x✝ : e ∈ range (nZ (s + 1) (vy s f k r))
    --> ⊢ (∑ x ∈ range (nN s), UU s (nO (s + 1) (vy s f k r) + e) x * (↑(vh s f k r) * (↑(vR s f k r x) - 1048576))) ^ 2 ≤ (↑(vh s f k r) / 2147483648) ^ 2 * (↑(if vRz s f k r = 0 then 1048576 * vUr s (vo s f k r + e) else ∑ i ∈ range (vn s), vU s (vo s f k r + e) i * vR s f k r i) - ↑(1048576 * vUr s (vo s f k r + e)) - ↑(2147483648 * vRs s f k r) + ↑(vn s * 2 ^ 51)) ^ 2
    rw [ite_eq_right_iff.2 fun z => by rw [vUr, mul_sum]; exact sum_congr rfl fun i m => by rw [ad_zero z i m, mul_comm], ← mul_pow]
    --> ⊢ … ≤ (↑(vh s f k r) / 2147483648 * (↑(∑ i ∈ range (vn s), …) - ↑(1048576 * vUr s (vo s f k r + e)) - ↑(2147483648 * vRs s f k r) + ↑(vn s * 2 ^ 51))) ^ 2
    refine (congrArg (· ^ 2) ?_).le
    --> ⊢ ∑ x ∈ range (nN s), … = ↑(vh s f k r) / 2147483648 * …
    simp only [vUr, vRs, UU, uR, vU, vo, vn, mul_left_comm _ (vh .. : ℝ), ← mul_sum]; simp [mul_sub, sub_mul, div_mul_eq_mul_div, ← sum_div, ← sum_mul]; ring
  --> ⊢ ∑ i ∈ range (nN s), (Tt s W f (↑k - 37) r i - (↑(vh s f k r) * (↑(vR s f k r i) - 1048576) + ∑ g ∈ bk (s + 1) (↑(nq (nj (s + 1)) f) + (↑k - 37)), UU s g i * cR (nC (s + 1) g f r))) ^ 2 ≤ 2 * (↑(vn s) * ↑(vh s f k r) ^ 2 + vee s f)
  refine (sum_le_sum fun i m => sq_abs (Tt .. - _) ▸ (pow_le_pow_left₀ (abs_nonneg _) (G.err A (by revert m; geo) (x · · i (mem_range.1 m)) (y i (mem_range.1 m))) 2).trans add_sq_le).trans_eq ?_
  --> ⊢ ∑ i ∈ range (nN s), 2 * (↑(vh s f k r) ^ 2 + (↑(nD (s + 1) + 150 * gM (ng s)) + ↑(nD (nj s)) * (↑(gM (ng s) * gS (ng s)) / 2147483648 + 150 * gE (ng s)) + gE (ng s) * ↑(∑ p ∈ range 2, vXz s f p i)) ^ 2) = …
  rw [← mul_sum, sum_add_distrib, sum_const, card_range, nsmul_eq_mul]; /-> ⊢ 2 * (↑(nN s) * ↑(vh s f k r) ^ 2 + ∑ x ∈ range (nN s), (… + gE (ng s) * ↑(∑ p ∈ range 2, vXz s f p x)) ^ 2) = … -/ rfl
alias_q Go.col_q
lemma Col.map_q {I J J' U a θ t c t' c' e} (h : Col I J U a θ t c e) (σ : ℝ) (s : σ ^ 2 = 1) (m n : ℕ → ℕ) (x : ∀ f : ℕ → ℝ, ∑ i ∈ I, f (m i) = ∑ i ∈ I, f i)
    (y : ∀ f : ℕ → ℝ, ∑ g ∈ J', f g = ∑ g ∈ J, f (n g)) (u : ∀ g ∈ J, n g ∈ J' ∧ c' (n g) = σ * c g ∧ ∀ i ∈ I, U (n g) (m i) = U g i) (v : ∀ i ∈ I, t' (m i) = σ * t i) :
    Col I J' U a θ t' c' e := fun z w k => by
  --> ⊢ 2 * ∑ i ∈ I, t' i * z i ≤ 2 * ∑ g ∈ J', c' g * w g + (a * ∑ i ∈ I, (z i - ∑ g ∈ J', U g i * w g) ^ 2 + θ * (∑ g ∈ J', w g ^ 2 + ∑ i ∈ I, z i ^ 2)) + e
  have := h (fun i => σ * z (m i)) (fun i => σ * w (n i)) fun g l => by
    --> g : ℕ;  l : g ∈ J  ⊢ ∑ i ∈ I, U g i * (σ * z (m i)) = σ * w (n g)
    rw [← k _ (u g l).1, eq_comm, ← x]; /-> ⊢ σ * ∑ i ∈ I, U (n g) (m i) * z (m i) = ∑ i ∈ I, U g i * (σ * z (m i)) -/ simp +contextual [mul_sum, u g l, mul_left_comm σ]
  --> this : 2 * ∑ i ∈ I, t i * (σ * z (m i)) ≤ 2 * ∑ g ∈ J, c g * (σ * w (n g)) + (a * ∑ i ∈ I, (σ * z (m i) - ∑ g ∈ J, U g i * (σ * w (n g))) ^ 2 + θ * (∑ g ∈ J, (σ * w (n g)) ^ 2 + ∑ i ∈ I, (σ * z (m i)) ^ 2)) + e
  rw [← x, ← x (z · ^ 2), ← x fun _ => (_ - _) ^ 2]
  --> ⊢ 2 * ∑ i ∈ I, t' (m i) * z (m i) ≤ 2 * ∑ g ∈ J', c' g * w g + (a * ∑ i ∈ I, (z (m i) - ∑ g ∈ J', U g (m i) * w g) ^ 2 + θ * (∑ g ∈ J', w g ^ 2 + ∑ i ∈ I, z (m i) ^ 2)) + e
  simpa +contextual only [y, u, v, mul_left_comm _ σ, mul_assoc, ← mul_sum, ← mul_sub, mul_pow, s, one_mul] using this
alias_q Col.map_q
noncomputable def sgn (s p : ℕ) : ℝ := if npa s p = 0 then 1 else -1
lemma Go.mir_q (G : Go s) (A : Ap s W) (o : f < nN (nj (s + 1)) ∧ r < 2) {k e} (c : ∀ W, Ap s W → Cln s W f k r e) : Cln s W (nN (nj (s + 1)) - 1 - f) (-k) r e := by
  obtain ⟨F, _, -⟩ := G.ok; have := lvl F (nj (s + 1)) f
  --> F : Facts;  left✝ : (3 ≤ s ∧ s < nL ∧ nK s ≠ 4) ∧ nj s < s ∧ nj (s + 1) < s + 1
  --> this : 37 ≤ nq (nj (s + 1)) f ∧ nq (nj (s + 1)) f ≤ 123 ∧ ↑(nq (nj (s + 1)) (nN (nj (s + 1)) - 1 - f)) = 160 - ↑(nq (nj (s + 1)) f)
  have C (s i j p) (o : (s < nL + 1 ∧ ¬s < 3) ∧ p < 2 ∧ i < nN s ∧ j < nN (nj s)) : cR (nC s (nN s - 1 - i) (nN (nj s) - 1 - j) p) = sgn s p * cR (nC s i j p) := by
    have := (mats F s o.1 p o.2.1 i o.2.2.1 j o.2.2.2).2; unfold sgn cR; /-> this : if npa s p = 0 then nC s (nN s - 1 - i) (nN (nj s) - 1 - j) p = nC s i j p else nC s (nN s - 1 - i) (nN (nj s) - 1 - j) p + nC s i j p = 2 * 36028797018963968  ⊢ ↑… - 36028797018963968 = (if npa s p = 0 then 1 else -1) * (↑(nC s i j p) - 36028797018963968) -/ split_ifs at this ⊢ <;> rify at this <;> linarith
  have U (s g i) (o : s < nL ∧ nK s ≠ 4 ∧ g < nN (s + 1) ∧ i < nN s) := ((F.iso s o.1).resolve_left o.2.1).2 g o.2.2.1 i o.2.2.2
  --> U : ∀ (s g i : ℕ), s < nL ∧ nK s ≠ 4 ∧ g < nN (s + 1) ∧ i < nN s → nU s (nN (s + 1) - 1 - g) (nN s - 1 - i) = nU s g i
  have B {x y g} (m : g ∈ bk (s + 1) x) (e : x + y = 160) : nN (s + 1) - 1 - g ∈ bk (s + 1) y := by simp [bk] at m ⊢; have := lvl F (s + 1) g; /-> m : g < nN (s + 1) ∧ ↑(nq (s + 1) g) = x;  this : 37 ≤ nq (s + 1) g ∧ nq (s + 1) g ≤ 123 ∧ ↑(nq (s + 1) (nN (s + 1) - 1 - g)) = 160 - ↑(nq (s + 1) g)  ⊢ nN (s + 1) - 1 - g < nN (s + 1) ∧ ↑(nq (s + 1) (nN (s + 1) - 1 - g)) = y -/ omega
  have S : sgn (s + 1) r ^ 2 = 1 := by simp [sgn]
  refine (c (fun p r h t k => sgn s p * sgn (s + 1) r * W p r (-h) (-t) (-k)) fun p r h k t ⟨a, b, c, d⟩ => ?_).map _ S _ (nN (s + 1) - 1 - ·) (sum_range_reflect · _)
    (fun _ => ?_) (fun g m => ⟨B m (by omega), ?_⟩) fun i m => ?_
  --> o : f < nN (nj (s + 1)) ∧ r✝ < 2;  c✝ : ∀ (W : Gate), Ap s W → Cln s W f k✝ r✝ e
  --> S : sgn (s + 1) r✝ ^ 2 = 1;  p h k : ℕ;  t : ℤ;  x✝ : p < 2 ∧ r < 2 ∧ h < 75 ∧ k < 75;  a : p < 2
  --> b : r < 2;  c : h < 75;  d : k < 75
  --> ⊢ |(fun p r h t k => sgn s p * sgn (s + 1) r * W p r (-h) (-t) (-k)) p r (↑h - 37) t (↑k - 37) - Wq s p r h (clp t) k| ≤ gE (ng s)
  · have := F.mir s (by omega) p a r b k d (clp t) (by simp [clp]) h c
    --> this : if npa s p = npa (s + 1) r then gT (ga (ng s) p r (74 - k) + 75 * (76 - clp t) + (74 - h)) = gT (ga (ng s) p r k + 75 * clp t + h) else gT (ga (ng s) p r (74 - k) + 75 * (76 - clp t) + (74 - h)) + gT (ga (ng s) p r k + 75 * clp t + h) = 2 * 2147483648
    refine le_trans (le_of_eq ?_) ((amul (a := sgn s p * sgn (s + 1) r) (A p r (74 - h) (74 - k) (-t) (by omega))).trans (by simp [sgn, apply_ite abs]))
    --> ⊢ … = |sgn s p * sgn (s + 1) r * W p r (↑(74 - h) - 37) (-t) (↑(74 - k) - 37) - sgn s p * sgn (s + 1) r * Wq s p r (74 - h) (clp (-t)) (74 - k)|
    refine congr(|_ * W p r $(?_) _ $(?_) - $(?_)|); omega; /-> ⊢ -(↑k - 37) = ↑(74 - k) - 37 -/ omega
    --> ⊢ Wq s p r h (clp t) k = sgn s p * sgn (s + 1) r * Wq s p r (74 - h) (clp (-t)) (74 - k)
    have _ : npa s p < 2 ∧ npa (s + 1) r < 2 := by unfold npa; /-> ⊢ (if s < 5 then 0 else p) < 2 ∧ (if s + 1 < 5 then 0 else r) < 2 -/ split_ifs <;> omega
    rw [show clp (-t) = 76 - clp t by unfold clp; omega]; simp only [Wq, mul_left_comm _ (gM _ : ℝ)]; congr 1
    --> ⊢ uR (Wn (ng s) p r h (clp t) k) = sgn s p * sgn (s + 1) r * uR (Wn (ng s) p r (74 - h) (76 - clp t) (74 - k))
    unfold sgn uR Wn; /-> ⊢ ↑(gT (ga (ng s) p r k + 75 * clp t + h)) / 2147483648 - 1 = ((if npa s p = 0 then 1 else -1) * if npa (s + 1) r = 0 then 1 else -1) * (↑(gT (ga (ng s) p r (74 - k) + 75 * (76 - clp t) + (74 - h))) / 2147483648 - 1) -/ split_ifs at this ⊢ <;> first | omega | rify at this; linarith only [this]
  --> x✝ : ℕ → ℝ
  --> ⊢ ∑ g ∈ bk (s + 1) (↑(nq (nj (s + 1)) (nN (nj (s + 1)) - 1 - f)) + -k), x✝ g = ∑ g ∈ bk (s + 1) (↑(nq (nj (s + 1)) f) + k), x✝ (nN (s + 1) - 1 - g)
  · refine sum_nbij' (nN (s + 1) - 1 - ·) (nN (s + 1) - 1 - ·) (fun _ m => B m (by omega)) (fun _ m => B m (by omega)) ?_ ?_ fun g m => congrArg _ ?_
    --> ⊢ ∀ a ∈ …, nN (s + 1) - 1 - (nN (s + 1) - 1 - a) = a
    all_goals (try revert m); unfold bk; geo
  --> g : ℕ;  m : g ∈ bk (s + 1) (↑(nq (nj (s + 1)) f) + k)
  --> ⊢ cR (nC (s + 1) (nN (s + 1) - 1 - g) (nN (nj (s + 1)) - 1 - f) r) = sgn (s + 1) r * cR (nC (s + 1) g f r) ∧ ∀ i ∈ range (nN s), UU s (nN (s + 1) - 1 - g) (nN s - 1 - i) = UU s g i
  · simp [bk] at m; /-> m : g < nN (s + 1) ∧ ↑(nq (s + 1) g) = ↑(nq (nj (s + 1)) f) + k -/ exact ⟨C _ _ _ _ (by omega), fun i m => congrArg uR (U _ _ _ (by revert m; /-> i : ℕ  ⊢ i ∈ range (nN s) → s < nL ∧ nK s ≠ 4 ∧ g < nN (s + 1) ∧ i < nN s -/ geo))⟩
  --> i : ℕ;  m : i ∈ range (nN s)
  --> ⊢ Tt s W (nN (nj (s + 1)) - 1 - f) (-k) r (nN s - 1 - i) = sgn (s + 1) r * Tt s (fun p r h t k => sgn s p * sgn (s + 1) r * W p r (-h) (-t) (-k)) f k r i
  simp only [Tt, mul_sum]; refine sum_congr rfl fun p l => ?_; rw [← sum_range_reflect]; refine sum_congr rfl fun j n => ?_; rw [mem_range] at m l n
  --> m : i < nN s;  p : ℕ;  l : p < 2;  j : ℕ;  n : j < nN (nj s)  ⊢ (long)
  rw [C _ _ _ _ (by omega), (lvl F s i).2.2, (lvl F (nj s) j).2.2, this.2.2, show vV s _ _ = vV s f j from ?_]
  --> ⊢ W p r (160 - ↑(nq s i) - (160 - ↑(nq (nj s) j))) (160 - ↑(nq (nj (s + 1)) f) - (160 - ↑(nq (nj s) j))) (-k) * (sgn s p * cR (nC s i j p) * uR (vV s f j)) = sgn (s + 1) r * (sgn s p * sgn (s + 1) r * W p r (-(↑(nq s i) - ↑(nq (nj s) j))) (-(↑(nq (nj (s + 1)) f) - ↑(nq (nj s) j))) (-k) * (cR (nC s i j p) * uR (vV s f j)))
  · simp only [sub_sub_sub_cancel_left, neg_sub]; /-> ⊢ W p r (↑(nq (nj s) j) - ↑(nq s i)) (↑(nq (nj s) j) - ↑(nq (nj (s + 1)) f)) (-k) * … = sgn (s + 1) r * (sgn s p * sgn (s + 1) r * W p r (↑(nq (nj s) j) - ↑(nq s i)) (↑(nq (nj s) j) - ↑(nq (nj (s + 1)) f)) (-k) * (cR (nC s i j p) * uR (vV s f j))) -/ rcases sq_eq_one_iff.1 S with h | h <;> rw [h] <;> ring
  --> ⊢ vV s (nN (nj (s + 1)) - 1 - f) (nN (nj s) - 1 - j) = vV s f j
  have h := G.st.2.2.2.2.2.1; refine if_ctx_congr .rfl ?_ ?_ <;> intro k <;> simp only [k, if_true, if_false] at h
  --> c : ∀ (W : Gate), Ap s W → Cln s W f k✝ r e;  k : nK s % 2 = 1
  --> h : nj s = nj (s + 1) + 1 ∧ nK (nj (s + 1)) ≠ 4 ∧ nl (nj (s + 1)) < 2 ∧ nl s = (nl (nj (s + 1)) + nt (nw s)) % 2
  --> ⊢ nU (vb s) (nN (nj s) - 1 - j) (nN (nj (s + 1)) - 1 - f) = nU (vb s) j f
  · rw [h.1] at n ⊢; /-> n : j < nN (nj (s + 1) + 1)  ⊢ nU (vb s) (nN (nj (s + 1) + 1) - 1 - j) (nN (nj (s + 1)) - 1 - f) = nU (vb s) j f -/ exact U (nj _) _ _ (by omega)
  --> c : ∀ (W : Gate), Ap s W → Cln s W f k✝ r e;  k : ¬nK s % 2 = 1;  h : nj s = nj (s + 1)
  --> ⊢ (if nN (nj s) - 1 - j = nN (nj (s + 1)) - 1 - f then 2 * 2147483648 else 2147483648) = if j = f then 2 * 2147483648 else 2147483648
  rw [h] at n ⊢; /-> n : j < nN (nj (s + 1))  ⊢ (if nN (nj (s + 1)) - 1 - j = nN (nj (s + 1)) - 1 - f then 2 * 2147483648 else 2147483648) = … -/ exact if_congr (by omega) rfl rfl
alias_q Go.mir_q
lemma vcol_nn_q : 0 ≤ vcol s f := by unfold vcol vone; positivity
alias_q vcol_nn_q

lemma Go.zip_q (G : Go s) (A : Ap s W) (c : vcost s < 1) {M M' O O' l σ} {E E' : ℕ → Fn}
    (S : Stp ⟨nN (nj s), nq (nj s), M⟩ O l (fun j f => uR (vV s f j)) W ⟨nN (nj (s + 1)), nq (nj (s + 1)), M'⟩ O')
    (w : Wei σ ⟨nN (nj (s + 1)), nq (nj (s + 1)), M'⟩ O' fun k => nu (s + 1) (k + 37).toNat) (sm : ∀ i, E i ∈ Sm)
    (e : ∀ g, E' g = ∑ i ∈ range (nN s), UU s g i • DD l (nq (s + 1) g - nq s i) (E i)) : St2 (s := σ) ⟨nN s, nq s, 0⟩ ⟨nN (nj s), nq (nj s), M⟩ O (cR <| nC s · · ·) E (na s) ≤
    St2 (s := σ) ⟨nN (s + 1), nq (s + 1), 0⟩ ⟨nN (nj (s + 1)), nq (nj (s + 1)), M'⟩ O' (cR <| nC (s + 1) · · ·) E' (na (s + 1)) + 2 ^ 102 * (2 * vcost s) := by
  obtain ⟨F, _, -, a, b⟩ := G.ok; let n := nN (nj (s + 1)); have N : n = nN (nj (s + 1)) := rfl
  --> F : Facts;  left✝ : (3 ≤ s ∧ s < nL ∧ nK s ≠ 4) ∧ nj s < s ∧ nj (s + 1) < s + 1
  --> a : 0 < na s + na (s + 1);  b : 0 < na s - na (s + 1)
  have C (f) (l : f < (n + 1) / 2) : vcol s f < 1 := (single_le_sum (f := vcol s) (fun _ _ => vcol_nn) (mem_range.2 l)).trans_lt c
  have z := El.zip (A' := ⟨nN s, nq s, 0⟩) (B' := ⟨nN (s + 1), nq (s + 1), 0⟩) (Q := 161) (e := fun f k r => 2 ^ 102 * if f < (n + 1) / 2 then vone s f (k + 37).toNat r else vone s (n - 1 - f) (74 - (k + 37).toNat) r)
    S w (band F s) (band F (s + 1)) (fun j m => by simp [HH] at m ⊢; have := lvl F (nj (s + 1)) j; omega) (fun j m => by simp at m ⊢; have := lvl F (s + 1) j; /-> j : ℕ;  m : j < nN (s + 1);  this : 37 ≤ nq (s + 1) j ∧ nq (s + 1) j ≤ 123 ∧ ↑(nq (s + 1) (nN (s + 1) - 1 - j)) = 160 - ↑(nq (s + 1) j)  ⊢ nq (s + 1) j < 161 -/ omega)
    (iso F ·) (half_pos a) (half_pos b) sm e fun f m => all_Hs.2 fun k l r o => by
      --> S : Stp … O l✝ (fun j f => uR (vV s f j)) W … O'
      --> e : ∀ (g : ℕ), E' g = ∑ i ∈ range (nN s), UU s g i • (DD l✝ (↑(nq (s + 1) g) - ↑(nq s i))) (E i)
      --> f : ℕ;  m : f ∈ range { n := nN (nj (s + 1)), q := nq (nj (s + 1)), M := M' }.n;  k : ℕ;  l : k < 75
      --> r : ℕ;  o : r ∈ range 2  ⊢ (long)
      simp only [sub_add_cancel, Int.toNat_natCast, mem_range] at m o ⊢; split_ifs with h; exact G.col A (by omega) (C f h)
      --> m : f < nN (nj (s + 1));  o : r < 2;  h : ¬f < (n + 1) / 2
      --> ⊢ Col (range (nN s)) (….blk (↑(nq (nj (s + 1)) f) + (↑k - 37))) (UU s) ((na s + na (s + 1)) / 2) ((na s - na (s + 1)) / 2) (fun i => ∑ x ∈ range 2, ∑ x_1 ∈ range (nN (nj s)), W x r (↑(nq s i) - ↑(nq (nj s) x_1)) (↑(nq (nj (s + 1)) f) - ↑(nq (nj s) x_1)) (↑k - 37) * (cR (nC s i x_1 x) * uR (vV s f x_1))) (fun x => cR (nC (s + 1) x f r)) (2 ^ 102 * vone s (n - 1 - f) (74 - k) r / nu (s + 1) k r)
      have := G.mir (f := n - 1 - f) (r := r) A (by omega) fun W A => G.col (k := 74 - k) A (by omega) (C _ (by omega))
      --> this : Cln s W (nN (nj (s + 1)) - 1 - (n - 1 - f)) (-(↑(74 - k) - 37)) r (2 ^ 102 * vone s (n - 1 - f) (74 - k) r / nu (s + 1) (74 - k) r)
      rwa [show nN _ - 1 - _ = f by omega, show -(_ - 37) = (k - 37 : ℤ) by omega, ((F.wei _ (by omega) k l).1 r o).2] at this
  rw [show _ / 2 + _ / 2 = na s by ring, show _ / 2 - _ / 2 = na (s + 1) by ring] at z
  grw [z]; simp only [← mul_sum, sum_Hs, sub_add_cancel, Int.toNat_natCast]; gcongr; clear z
  --> ⊢ (∑ i ∈ range (nN (nj (s + 1))), ∑ x ∈ range 75, ∑ x_1 ∈ range 2, if i < (n + 1) / 2 then vone s i x x_1 else vone s (n - 1 - i) (74 - x) x_1) ≤ 2 * vcost s
  have V (f) (l : f < (n + 1) / 2) : vcol s f = ∑ k ∈ range 75, ∑ r ∈ range 2, vone s f k r := by have := C f l; revert this; rw [vcol]; /-> ⊢ (if ∀ p < 2, ∀ i < vn s, ∀ h < 75, 0 < vX s f p i h then … else 1) < 1 → (if ∀ p < 2, ∀ i < vn s, ∀ h < 75, 0 < vX s f p i h then ∑ k ∈ range 75, ∑ r ∈ range 2, vone s f k r else 1) = ∑ k ∈ range 75, ∑ r ∈ range 2, vone s f k r -/ with_reducible exact ite_lt
  trans ∑ f ∈ range n, ((if f < (n + 1) / 2 then vcol s f else 0) + if n - 1 - f < (n + 1) / 2 then vcol s (n - 1 - f) else 0)
  --> ⊢ … ≤ ∑ f ∈ range n, ((if f < (n + 1) / 2 then vcol s f else 0) + if n - 1 - f < (n + 1) / 2 then vcol s (n - 1 - f) else 0)
  · gcongr 1 with f m; rw [mem_range] at m; by_cases h : f < (n + 1) / 2 <;> simp [h]; /-> f : ℕ;  m : f < nN (nj (s + 1));  h : f < (n + 1) / 2  ⊢ ∑ x ∈ range 75, ∑ x_1 ∈ range 2, vone s f x x_1 ≤ vcol s f + … -/ simp [V f h, ite_nonneg, vcol_nn]
    --> f : ℕ;  m : f < nN (nj (s + 1));  h : ¬f < (n + 1) / 2
    --> ⊢ ∑ x ∈ range 75, ∑ x_1 ∈ range 2, vone s (n - 1 - f) (74 - x) x_1 ≤ …
    rw [if_pos (by omega), V _ (by omega), ← sum_range_reflect (∑ r ∈ _, vone s _ · r)]
  --> ⊢ ∑ f ∈ range n, ((if f < (n + 1) / 2 then vcol s f else 0) + if n - 1 - f < (n + 1) / 2 then vcol s (n - 1 - f) else 0) ≤ 2 * vcost s
  rw [sum_add_distrib, sum_range_reflect (fun f => if f < _ then vcol s f else 0), ← sum_filter, ← two_mul, show filter _ _ = range ((n + 1) / 2) by ext; geo]; /-> ⊢ 2 * ∑ a ∈ range ((n + 1) / 2), vcol s a ≤ 2 * vcost s -/ rfl
alias_q Go.zip_q
end
end El

end
end

section

noncomputable section
namespace El
open MeasureTheory ProbabilityTheory Filter Topology Finset
open scoped ENNReal ComplexConjugate
set_option autoImplicit false
attribute [-simp] product_singleton Nat.cast_natAbs Int.natCast_natAbs
open Numerics
set_option maxHeartbeats 400000
variable {s f k r p i h n : ℕ}
attribute [local congr] sum_cg
macro "fs" "[" l:Lean.Parser.Tactic.simpLemma,* "]" : tactic => `(tactic| simp +contextual (disch := omega) only [vvn, vvN, vvD, vvE, vvZ, vvb, dm, $[$l:simpLemma],*])
noncomputable abbrev Ix (s f : ℕ) := Go s ∧ f < nN (nj (s + 1))
lemma eCz_q (a : i < nN s) (b : h < 75) : vvCz s ((p * nN s + i) * 75 + h) = if vCz s p i h = 0 then 0 else nq s i + 37 - h + 1 := by fs [vvCz]; /-> ⊢ (if ∑ x ∈ range (nZ (nj s) (nq s i + 37 - h)), m6 (nC s i (nO (nj s) (nq s i + 37 - h) + x) p) = 0 then 0 else nq s i + 37 - h + 1) = … -/ rfl
alias_q eCz_q
lemma eX_q (G : Go s) (a : i < nN s) (b : h < 75) : vvX s f ((p * nN s + i) * 75 + h) = vX s f p i h := by
  obtain ⟨F, _, -⟩ := G.ok; have := lvl F s i; have := ((F.lev (nj s) (by omega)).1 (nq s i + 37 - h) (by omega)).2
  --> F : Facts;  left✝ : (3 ≤ s ∧ s < nL ∧ nK s ≠ 4) ∧ nj s < s ∧ nj (s + 1) < s + 1
  --> this✝ : 37 ≤ nq s i ∧ nq s i ≤ 123 ∧ ↑(nq s (nN s - 1 - i)) = 160 - ↑(nq s i)
  --> this : nZ (nj s) (nq s i + 37 - h) ≤ nD (nj s)
  rw [vvX, vX, vvw, eCz a b]; by_cases z : vCz s p i h = 0 <;> simp only [z, if_true, if_false, Nat.add_one_ne_zero, Nat.add_sub_cancel]
  --> z : ¬vCz s p i h = 0
  --> ⊢ (if vvVz s f (nq s i + 37 - h) = 0 then 36028797018963968 else vvXd s f ((p * nN s + i) * 75 + h) (nq s i + 37 - h) (vvZ s (nq s i + 37 - h)) (((p * nN s + i) * 75 + h) * vvD s) ((nq s i + 37 - h) * vvD s)) = vXd s f p i h (vq s i + 37 - h) (nO (va s) (vq s i + 37 - h))
  refine if_congr .rfl rfl ?_; rw [vvXd]; refine congrArg₂ (· + _ - ·) ?_ (by fs [vvCs]; rfl); split_ifs with k; swap; /-> k : ¬vvk s = 1  ⊢ (long) -/ (fs []; rfl)
  --> k : vvk s = 1
  --> ⊢ ∑ e ∈ range ((vvZ s (nq s i + 37 - h) + 1) / 2), Numerics.m2 (vvC s (((p * nN s + i) * 75 + h) * vvD s + e)) (vvVp s f ((nq s i + 37 - h) * vvD s + e)) (vvt s) = ∑ e ∈ range (nZ (va s) (vq s i + 37 - h)), (vC s p i (nO (va s) (vq s i + 37 - h) + e) / 2147483648 * vV s f (nO (va s) (vq s i + 37 - h) + e) + vC s p i (nO (va s) (vq s i + 37 - h) + e) % 2147483648 * vV s f (nO (va s) (vq s i + 37 - h) + e) / 2147483648)
  refine (sum_bp (fun c m => (fun x => x / 2147483648 * m + x % 2147483648 * m / 2147483648) (c * (tm s % 67108864) + (36028797018963968 - 536870912 * (tm s % 67108864)))) (by simp) (Q := 4294967296)
    (a := fun e => nc s i (nO (nj s) (nq s i + 37 - h) + e) p) (b := fun e => vvV s f (nO (nj s) (nq s i + 37 - h) + e)) fun e l => by rw [vvZ] at l; fs [vvC, vvx, vvVp]; constructor <;> first | exact True.intro | congr).trans ?_
  --> ⊢ ∑ e ∈ range (vvZ s (nq s i + 37 - h)), (fun x => x / 2147483648 * (vvV s f (nO (nj s) (nq s i + 37 - h) + e) % 4294967296) + x % 2147483648 * (vvV s f (nO (nj s) (nq s i + 37 - h) + e) % 4294967296) / 2147483648) (nc s i (nO (nj s) (nq s i + 37 - h) + e) p % 4294967296 * (tm s % 67108864) + (36028797018963968 - 536870912 * (tm s % 67108864))) = …
  rw [vvk] at k; simp only [vvV, vV, k, if_true, nU, Nat.mod_mod]; /-> k : nK s % 2 = 1  ⊢ (long) -/ rfl
alias_q eX_q
lemma eXz_q (G : Go s) (a : i < nN s) : vvXz s f (p * nN s + i) = vXz s f p i := by
  fs [vvXz, vvCa, eX G, eCz]; refine ite_eq_right_iff.2 fun z => (sum_eq_zero fun h m => ?_).symm
  --> z : (∑ i_1 ∈ range 75, if vCz s p i i_1 = 0 then 0 else nq s i + 37 - i_1 + 1) = 0;  h : ℕ
  --> m : h ∈ range 75  ⊢ m6 (vX s f p i h) = 0
  rw [vX, if_pos (by simpa using sum_eq_zero_iff.1 z h m)]; /-> ⊢ m6 36028797018963968 = 0 -/ rfl
alias_q eXz_q
lemma X_bd_q (l : vXz s f p i < 36028797018963968) (b : h < 75) : 0 < vX s f p i h ∧ vX s f p i h < 2 * 36028797018963968 := by
  grw [vXz, ← single_le_sum (by simp) (mem_range.2 b)] at l; /-> l : vX s f p i h - 36028797018963968 + (36028797018963968 - vX s f p i h) < 36028797018963968 -/ omega
alias_q X_bd_q
lemma eT_q (I : Ix s f) (o : i < nN s ∧ k < 75 ∧ r < 2) (b : p < 2) (l : vXz s f p i < 36028797018963968) :
    vvT s f (p * vvn s + i) (((ng s * 2 + p) * 2 + r) * 75 + k) (vvb s f k r + p) (vvW s ((vvb s f k r + p) * 173 + vd s f i)) (vd s f i) = vT s f p i (ga (ng s) p r k) (gL (ng s) p r k (vd s f i)) (gW (ng s) p r k (vd s f i)) (vd s f i) ∧ vd s f i < 173 := by
  obtain ⟨G, _⟩ := I; obtain ⟨F, _, g, -⟩ := G.ok; have := lvl F s i; have := lvl F (nj (s + 1)) f
  --> G : Go s;  right✝ : f < nN (nj (s + 1));  F : Facts
  --> left✝ : (3 ≤ s ∧ s < nL ∧ nK s ≠ 4) ∧ nj s < s ∧ nj (s + 1) < s + 1;  g : ng s < gN
  --> this✝ : 37 ≤ nq s i ∧ nq s i ≤ 123 ∧ ↑(nq s (nN s - 1 - i)) = 160 - ↑(nq s i)
  --> this : 37 ≤ nq (nj (s + 1)) f ∧ nq (nj (s + 1)) f ≤ 123 ∧ ↑(nq (nj (s + 1)) (nN (nj (s + 1)) - 1 - f)) = 160 - ↑(nq (nj (s + 1)) f)
  have d : vd s f i < 173 := by unfold vd vq vb; /-> ⊢ nq (nj (s + 1)) f + 86 - nq s i < 173 -/ omega
  have w := ((((F.gate _ g).2 r o.2.2 k o.2.1).2 _ d).2 p b).1
  --> w : gL (ng s) p r k (vd s f i) + gW (ng s) p r k (vd s f i) ≤ 75
  refine ⟨?_, d⟩; rw [vvT, vvS2, vvS]; simp only [add_assoc ((p * vvn s + i) * 75)]; fs [gY, gy, if_pos, vvW, vvL, eXz G, eX G, vT, gZ]; refine if_congr .rfl rfl ?_
  have e {n} {x m : ℕ → ℕ} (h : ∀ e < n, x e < 2 * 36028797018963968) (c) : ∑ e ∈ range n, m1 (x e) (m e) + 36028797018963968 - (n * 36028797018963968 + c) =
      ∑ e ∈ range n, (x e / 2147483648 * m e + x e % 2147483648 * m e / 2147483648) + (n + 1) * 36028797018963968 - (∑ e ∈ range n, x e + c) := by
    suffices ∑ e ∈ range n, (m1 (x e) (m e) + x e) = ∑ e ∈ range n, (x e / 2147483648 * m e + x e % 2147483648 * m e / 2147483648 + 72057594037927936) by
      --> this : ∑ e ∈ range n, (m1 (x e) (m e) + x e) = ∑ e ∈ range n, (x e / 2147483648 * m e + x e % 2147483648 * m e / 2147483648 + 72057594037927936)
      rw [sum_add_distrib, sum_add_distrib, sum_const_nat fun _ _ => rfl, card_range] at this; clear * - this; /-> this : ∑ x_1 ∈ range n, m1 (x x_1) (m x_1) + ∑ x_1 ∈ range n, x x_1 = ∑ x_1 ∈ range n, (x x_1 / 2147483648 * m x_1 + x x_1 % 2147483648 * m x_1 / 2147483648) + n * 72057594037927936 -/ omega
    refine sum_cg rfl fun e l => ?_; /-> e : ℕ;  l : e < n  ⊢ m1 (x e) (m e) + x e = x e / 2147483648 * m e + x e % 2147483648 * m e / 2147483648 + 72057594037927936 -/ simp +contextual only [m1, Nat.mod_eq_of_lt, h e l, ite_self, add_assoc, Nat.sub_add_cancel (h e l).le]
  exact e (fun _ _ => (X_bd l (by omega)).2) _
alias_q eT_q
lemma eR_q (I : Ix s f) (o : i < nN s ∧ k < 75 ∧ r < 2) (l : ∀ p < 2, vXz s f p i < 36028797018963968) : vvR s f k r i = vR s f k r i ∧ (vvl s f k r ≠ nN s → vR s f k r i = 1048576) := by
  have T (p b) := eT I o b (l p b); obtain ⟨G, _⟩ := I; obtain ⟨F, _, -⟩ := G.ok; have := lvl F (nj (s + 1)) f
  --> T : ∀ p < 2, vvT s f (p * vvn s + i) (((ng s * 2 + p) * 2 + r) * 75 + k) (vvb s f k r + p) (vvW s ((vvb s f k r + p) * 173 + vd s f i)) (vd s f i) = vT s f p i (ga (ng s) p r k) (gL (ng s) p r k (vd s f i)) (gW (ng s) p r k (vd s f i)) (vd s f i) ∧ vd s f i < 173
  --> G : Go s;  right✝ : f < nN (nj (s + 1));  F : Facts
  --> left✝ : (3 ≤ s ∧ s < nL ∧ nK s ≠ 4) ∧ nj s < s ∧ nj (s + 1) < s + 1
  --> this : 37 ≤ nq (nj (s + 1)) f ∧ nq (nj (s + 1)) f ≤ 123 ∧ ↑(nq (nj (s + 1)) (nN (nj (s + 1)) - 1 - f)) = 160 - ↑(nq (nj (s + 1)) f)
  have := ((F.lev (s + 1) (by omega)).1 (vvy s f k r) (by unfold vvy vy vb; omega)).2
  --> this : nZ (s + 1) (vvy s f k r) ≤ nD (s + 1)
  constructor
  --> ⊢ vvR s f k r i = vR s f k r i
  · suffices vv2 s f k r i = vT2 s f k r i by rw [vvR, show ∀ a b c d e, m8 a b c d e = m9 a b c d e from fun _ _ _ _ _ => ite_self _, this, vv0, vv1, vva0, vva1, vvi, vvd, (T 0 two_pos).1, (T 1 one_lt_two).1]; /-> this : vv2 s f k r i = vT2 s f k r i  ⊢ m9 (vvm s) (vvh s f k r) (vT s f 0 i (ga (ng s) 0 r k) (gL (ng s) 0 r k (vd s f i)) (gW (ng s) 0 r k (vd s f i)) (vd s f i)) (vT s f 1 i (ga (ng s) 1 r k) (gL (ng s) 1 r k (vd s f i)) (gW (ng s) 1 r k (vd s f i)) (vd s f i)) (vT2 s f k r i) = vR s f k r i -/ rfl
    refine if_congr .rfl rfl ?_; rw [vvP]; refine congrArg₂ (· + _ - ·) ?_ (by fs [vvUs]; /-> ⊢ vvcs s f k r + 16777216 * vUs s (vvy s f k r) i = vcs s f k r + 16777216 * vUs s (vy s f k r) i -/ rfl)
    --> ⊢ ∑ e ∈ range ((vvz s f k r + 1) / 2), Numerics.m2 (vvc s f k r e) (vvUt s ((vvy s f k r * vvn s + i) * vvE s + e)) (vvu s) = ∑ e ∈ range (vz s f k r), (vc s f k r e / 2147483648 * vUt s i (vo s f k r + e) + vc s f k r e % 2147483648 * vUt s i (vo s f k r + e) / 2147483648)
    exact sum_bp (fun c m => (fun x => x / 2147483648 * m + x % 2147483648 * m / 2147483648) (c * (vvu s % 67108864) + (36028797018963968 - 536870912 * (vvu s % 67108864)))) (by simp) (Q := 4294967296)
      (a := fun e => nc (s + 1) (vvo s f k r + e) f r) (b := fun e => nV s (vvo s f k r + e) i) fun e l => by rw [vvz] at l; fs [vvc, vvUt, vvz, vvo]; /-> e : ℕ;  l : e < (nZ (s + 1) (vvy s f k r) + 1) / 2  ⊢ (long) -/ constructor <;> first | exact True.intro | congr
  --> ⊢ vvl s f k r ≠ nN s → vR s f k r i = 1048576
  intro z; obtain ⟨c, z⟩ := Nat.add_eq_zero_iff.1 (ite_ne_right_iff.1 z).1
  --> z✝ : vvl s f k r ≠ nN s;  c : vvcz s f k r = 0
  --> z : (∑ p ∈ range 2, if vvWa s (vvb s f k r + p) = 0 then 0 else min (vvXa s f p) 1) = 0
  have e (p) (b : p < 2) (a x) : vT s f p i a x (gW (vg s) p r k (vd s f i)) (vd s f i) = 36028797018963968 := if_pos <| by
    --> p : ℕ;  b : p < 2;  a x : ℕ  ⊢ gW (vg s) p r k (vd s f i) = 0 ∨ vXz s f p i = 0
    have := sum_eq_zero_iff.1 z p (mem_range.2 b); revert this; fs [vvWa, vvW, vvXa, eXz G]; split_ifs with w
    --> w : ∑ i ∈ range 173, gW (ng s) p r k i = 0
    --> ⊢ 0 = 0 → gW (vg s) p r k (vd s f i) = 0 ∨ vXz s f p i = 0
    exacts [fun _ => .inl (sum_eq_zero_iff.1 w _ (mem_range.2 (T p b).2)), fun w => .inr (sum_eq_zero_iff.1 ((Nat.min_eq_zero_iff.1 w).resolve_right one_ne_zero) _ (mem_range.2 o.1))]
  rw [vR, vT0, vT1, e 0 two_pos, e 1 one_lt_two, show vT2 s f k r i = _ from if_pos c, if_pos (by decide)]
  --> ⊢ (gM (vg s) * (36028797018963968 + 36028797018963968) + 36028797018963968 + 1048576 * vh s f k r - (gM (vg s) * (2 * 36028797018963968) + 36028797018963968)) / vh s f k r = 1048576
  exact Nat.div_eq_of_eq_mul_left (Nat.succ_pos _) (by clear * -; /-> ⊢ … - … = 1048576 * vh s f k r -/ omega)
alias_q eR_q
lemma eone_q (I : Ix s f) (o : k < 75 ∧ r < 2) (l : ∀ i < nN s, ∀ p < 2, vXz s f p i < 36028797018963968) : vvone s f k r = vone s f k r := by
  have R (i a) := eR I ⟨a, o⟩ (l i a)
  --> R : ∀ i < nN s, vvR s f k r i = vR s f k r i ∧ (vvl s f k r ≠ nN s → vR s f k r i = 1048576)
  have Q : vvQ s f k r = ∑ i ∈ range (nN s), m7 (vR s f k r i) := by
    by_cases e : vvl s f k r = nN s; /-> e : vvl s f k r = nN s -/ exact sum_cg e fun i a => by rw [(R i a).1]
    --> e : ¬vvl s f k r = nN s
    rw [vvQ, show vvl s f k r = 0 from if_pos (ite_ne_right_iff.1 e).1]; /-> ⊢ ∑ i ∈ range 0, m7 (vvR s f k r i) = ∑ i ∈ range (nN s), m7 (vR s f k r i) -/ exact (sum_eq_zero fun i a => by rw [(R i (mem_range.1 a)).2 e]; rfl).symm
  have Z : vvQ s f k r = 0 ↔ vRz s f k r = 0 := by simp only [Q, vRz, vn, m7, sum_eq_zero_iff, mul_self_eq_zero]
  have S : vvRs s f k r = vRs s f k r := by
    rw [vvRs]; split_ifs with z; (rw [vRs, sum_const_nat (ad_zero (Z.1 z)), card_range]; rfl); /-> z : ¬vvQ s f k r = 0  ⊢ ∑ i ∈ range (vvn s), vvR s f k r i = vRs s f k r -/ exact sum_cg rfl (R · · |>.1)
  have E : vvee s f = vee s f := by fs [vvee, eXz I.1]; /-> ⊢ ∑ i ∈ range (nN s), (vve s + gE (ng s) * ↑(∑ i_1 ∈ range 2, vXz s f i_1 i)) ^ 2 = vee s f -/ rfl
  rw [vvone]; by_cases q : vvQ s f k r < 1099511627776; swap; /-> q : ¬vvQ s f k r < 1099511627776  ⊢ (long) -/ rw [if_neg q, if_neg (by decide)]
  --> q : vvQ s f k r < 1099511627776  ⊢ (long)
  have B (i) (a : i < nN s) : 0 < vR s f k r i ∧ vR s f k r i < 4194304 := by
    grw [Q, ← single_le_sum (by simp) (mem_range.2 a)] at q; have := (Nat.mul_self_lt_mul_self_iff (n := 1048576)).1 q; /-> q : m7 (vR s f k r i) < 1099511627776;  this : vR s f k r i - 1048576 + (1048576 - vR s f k r i) < 1048576 -/ omega
  have U (g) : vvUR s f k r (g * vvN s) = ∑ i ∈ range (vn s), vU s g i * vR s f k r i :=
    (sum_bp (fun x m => x * (m % 4194304)) (fun _ => rfl) (Q := 4294967296) (n := nN s) (a := nV s g) (b := vvR s f k r) fun e l => by fs [vvU, vvRp]; constructor <;> first | exact True.intro | congr).trans
      (sum_cg rfl fun i a => congrArg (vU s g i * ·) (by have := B i a; rw [(R i a).1]; /-> g i : ℕ;  a : i < vn s;  this : 0 < vR s f k r i ∧ vR s f k r i < 4194304  ⊢ vR s f k r i % 4294967296 % 4194304 = vR s f k r i -/ omega))
  rw [if_pos q, vone, if_pos fun i (a : i < vn s) => (B i a).1]; simp only [Z, S, E, U]; rw [Q]; rfl
alias_q eone_q
lemma ncost_eq_q (F : Facts) (l : s < nL) : ncost s = if s < 3 ∨ nK s = 4 then 0 else vcost s := by
  rw [ncost, vfast_eq]; refine if_ctx_congr .rfl (fun _ => rfl) fun _ => sum_cg rfl fun f a => ite_eq_right_iff.2 fun z => ?_
  --> x✝ : ¬(s < 3 ∨ nK s = 4);  f : ℕ;  a : f < (nN (vb s) + 1) / 2
  --> z : ∀ j < 2 * vvn s, vvXz s f j < 36028797018963968
  --> ⊢ ∑ k ∈ range 75, ∑ r ∈ range 2, vvone s f k r = vcol s f
  have G : Go s := ⟨F, by omega⟩
  have l (i) (a : i < nN s) (p) (b : p < 2) := eXz G a ▸ z (p * nN s + i) (by rw [vvn]; /-> i : ℕ;  a : i < nN s;  p : ℕ;  b : p < 2  ⊢ p * nN s + i < 2 * nN s -/ nlinarith)
  --> l : ∀ i < nN s, ∀ p < 2, vXz s f p i < 36028797018963968
  rw [vcol, if_pos fun p b i (a : i < vn s) h c => (X_bd (l i a p b) c).1]; /-> ⊢ ∑ k ∈ range 75, ∑ r ∈ range 2, vvone s f k r = ∑ k ∈ range 75, ∑ r ∈ range 2, vone s f k r -/ exact sum_cg rfl fun k b => sum_cg rfl fun r c => eone ⟨G, by rw [vb] at a; omega⟩ ⟨b, c⟩ l
alias_q ncost_eq_q
end El

end
end

section

noncomputable section
namespace El
open MeasureTheory ProbabilityTheory Filter Topology Finset
open scoped ENNReal ComplexConjugate
set_option autoImplicit false
attribute [-simp] product_singleton Nat.cast_natAbs Int.natCast_natAbs
section
noncomputable abbrev Ev (z : Site) : Prop := (z.1 + z.2) % 2 = 0
noncomputable def bd (x : Site) : Bond := (((x.1 + x.2 + 1) / 2, (x.2 - x.1) / 2), Ev x)
noncomputable def th (d : Bool) (y : Site) : Site := if d then (y.1, -1 - y.2) else (y.2, y.1)
noncomputable def tl (d : Bool) (y : Site) : Site := if d then (-y.1, y.2) else (-y.2, -y.1)
noncomputable def ts (d : Bool) (y : Site) : ℝ := if d then -1 else ξ true y
noncomputable def dep (d : Bool) (y : Site) : ℤ := if d then y.2 else y.2 - y.1
noncomputable def sS (k l : ℝ × ℝ) (x y : Site) : ℝ := SS k l (bd x) (bd y)
noncomputable def dl (x y : Site) : ℝ := if x = y then 1 else 0
noncomputable def psi (f : Site → ℝ) (p : Site) : ℝ := f (p + (1, 1)) - f p + ξ true p * (f (p + (0, 1)) - f (p + (1, 0)))
variable {S T : Site → Site → ℝ} {a b x y z p t : Site} {c : ℤ} {d : Bool} {f g : Site → ℝ} {δ ε : ℝ} {k l : ℝ × ℝ}
lemma Ev.ξ_q (h : Ev z) : ξ d z = 1 := if_neg (by omega)
alias_q Ev.ξ_q
lemma ξ_odd_q (h : ¬Ev z) : ξ true z = -1 := if_pos ⟨rfl, by omega⟩
alias_q ξ_odd_q
lemma Ev.smul_q (h : Ev z) (n : ℕ) : Ev (n • z) := by simp [Ev, ← mul_add, Int.mul_emod, h, -EuclideanDomain.mod_eq_zero]
alias_q Ev.smul_q
lemma bd_inj_q : bd x = bd y ↔ x = y := by unfold bd Ev; /-> ⊢ (((x.1 + x.2 + 1) / 2, (x.2 - x.1) / 2), decide ((x.1 + x.2) % 2 = 0)) = (((y.1 + y.2 + 1) / 2, (y.2 - y.1) / 2), decide ((y.1 + y.2) % 2 = 0)) ↔ x = y -/ geo
alias_q bd_inj_q
lemma Ac_th_q (w) : Ac k (bd y) (θ d w) = ts d y * Ac k (bd (th d y)) w := by
  rw [Ac_θ]; congr 2
  --> ⊢ pm (d || !(bd y).2) = ts d y
  · by_cases h : Ev y <;> cases d <;> simp only [bd, h] <;> simp [pm, ts]; /-> h : Ev y  ⊢ (if (y.1 + y.2) % 2 = 1 then -1 else 1) = ξ true y -/ all_goals simp [ξ] <;> omega
  --> ⊢ rb d (bd y) = bd (th d y)
  rw [Prod.ext_iff, Bool.eq_iff_iff]; unfold bd; /-> ⊢ (rb d (((y.1 + y.2 + 1) / 2, (y.2 - y.1) / 2), decide (Ev y))).1 = ((((th d y).1 + (th d y).2 + 1) / 2, ((th d y).2 - (th d y).1) / 2), decide (Ev (th d y))).1 ∧ ((rb d (((y.1 + y.2 + 1) / 2, (y.2 - y.1) / 2), decide (Ev y))).2 = true ↔ ((((th d y).1 + (th d y).2 + 1) / 2, ((th d y).2 - (th d y).1) / 2), decide (Ev (th d y))).2 = true) -/ cases h : decide (Ev y) <;> cases d <;> revert h <;> unfold rb rf th dir Ev <;> geo
alias_q Ac_th_q
structure Ker (S : Site → Site → ℝ) : Prop where
  sym : ∀ x y, S x y = S y x
  tr : ∀ x y t, Ev t → S (t + x) (t + y) = S x y
  rf : ∀ d x y, S x y = ts d x * ts d y * S (th d x) (th d y)
lemma sS_tr_q (x y t) (h : Ev t) : sS k l (t + x) (t + y) = sS k l x y := by
  rw [sS, sS, eq_comm, SS_tr (bd t).1]; /-> ⊢ SS k l ((bd t).1 + (bd x).1, (bd x).2) ((bd t).1 + (bd y).1, (bd y).2) = SS k l (bd (t + x)) (bd (t + y)) -/ congr 1 <;> unfold bd Ev <;> geo
alias_q sS_tr_q
lemma ker_sS_q (k) : Ker (sS k k) := ⟨fun _ _ => SS_comm, sS_tr, fun d _ _ =>
  ((sy_θ d).ω _).symm.trans (by simp only [Ac_th, mul_mul_mul_comm _ (Ac ..)]; wlin; /-> ⊢ (ts d x✝¹ * ts d x✝ * ω fun x => Ac k (bd (th d x✝¹)) x * Ac k (bd (th d x✝)) x) = ts d x✝¹ * ts d x✝ * sS k k (th d x✝¹) (th d x✝) -/ rfl)⟩
alias_q ker_sS_q
lemma ξ_sq_q (d z) : ξ d z * ξ d z = 1 := by unfold ξ; /-> ⊢ ((if d = true ∧ (z.1 + z.2) % 2 = 1 then -1 else 1) * if d = true ∧ (z.1 + z.2) % 2 = 1 then -1 else 1) = 1 -/ split_ifs <;> simp
alias_q ξ_sq_q
lemma ker_dl_q : Ker dl := ⟨by simp [dl, eq_comm], by simp [dl], fun d x y => by
  --> ⊢ dl x y = ts d x * ts d y * dl (th d x) (th d y)
  simp only [dl, show th d x = th d y ↔ x = y by unfold th; cases d <;> geo]; /-> ⊢ (if x = y then 1 else 0) = ts d x * ts d y * if x = y then 1 else 0 -/ split_ifs with h <;> cases d <;> simp [h, ts, ξ_sq]⟩
alias_q ker_dl_q
lemma Ker.lin_q (h : Ker S) (k : Ker T) (r) : Ker fun x y => r * S x y + T x y :=
  ⟨fun x y => by rw [h.1, k.1], fun _ _ _ e => by rw [h.2 _ _ _ e, k.2 _ _ _ e], fun d x y => by rw [h.3 d x, k.3 d x]; /-> ⊢ r * (ts d x * ts d y * S (th d x) (th d y)) + ts d x * ts d y * T (th d x) (th d y) = ts d x * ts d y * (r * S (th d x) (th d y) + T (th d x) (th d y)) -/ ring⟩
alias_q Ker.lin_q
noncomputable def sk (S : Site → Site → ℝ) (c : ℤ) (z : Site) : ℝ := S (z + (c, 0)) (c, 0)
lemma Ker.eq_q (h : Ker S) (c z) (e : (y.1 + y.2 + c) % 2 = 0 ∧ x = z + y) : S x y = sk S c z := by
  rw [sk, ← h.2 _ (c, 0) (y - (c, 0)) (by unfold Ev; geo), e.2]; /-> ⊢ S (z + y) y = S (y - (c, 0) + (z + (c, 0))) (y - (c, 0) + (c, 0)) -/ congr 1 <;> abel
alias_q Ker.eq_q
noncomputable def ac (f : Kn) (d : Bool) (z : Site) := af f 0 (if d then (z.2, z.1) else z)
lemma Ker.act_q (h : Ker S) (f : Kn) (d) (e : Ev z → (c + f.1.toNat + f.2.toNat) % 2 = 0) : sk S c z = ξ d z * sk S 0 (ac f d z) := by
  have a (c x y) : sk S c (x, y) = sk S (c + 1) (x, -y) := by rw [sk, h.3 true, h.eq (c + 1) (x, -y) (by unfold th; geo)]; /-> ⊢ ts true ((x, y) + (c, 0)) * ts true (c, 0) * sk S (c + 1) (x, -y) = sk S (c + 1) (x, -y) -/ simp [ts]
  have b (c x y) : sk S c (x, y) = ξ true (x, y) * sk S c (y, x) := by
    rw [sk, h.3 false, h.eq c (y, x) (by unfold th; geo)]; /-> ⊢ ts false ((x, y) + (c, 0)) * ts false (c, 0) * sk S c (y, x) = ξ true (x, y) * sk S c (y, x) -/ simp [ts, mul_assoc, ξ_sq, -Prod.mk_add_mk]
  have u (c x y) : sk S c (x, y) = sk S (c + 1) (-x, y) := by
    rw [b, a, b _ y, show ξ true (y, -x) = ξ true (x, y) from if_congr (by geo) rfl rfl, ← mul_assoc, ξ_sq, one_mul]
  have v (c z) (e : Ev z → c % 2 = 0) : sk S c z = sk S 0 z := by
    by_cases n : c % 2 = 0; /-> n : c % 2 = 0 -/ exact h.eq _ _ (by geo)
    --> n : ¬c % 2 = 0
    rw [sk, h.1, h.eq (-2) (-z.1, -z.2) (by geo), a, u]; /-> ⊢ sk S (-2 + 1 + 1) (- -z.1, - -z.2) = sk S 0 z -/ simp
  have w (z : Site) (e : Ev z → (c + f.1.toNat + f.2.toNat) % 2 = 0) : sk S c z = sk S 0 (af f 0 z) := by
    rw [← v (c + f.1.toNat + f.2.toNat) (af ..) fun k => e (by revert k; unfold Ev; /-> ⊢ ((af f 0 z).1 + (af f 0 z).2) % 2 = 0 → (z.1 + z.2) % 2 = 0 -/ geo)]
    --> ⊢ sk S c z = sk S (c + ↑f.1.toNat + ↑f.2.toNat) (af f 0 z)
    rcases f with ⟨_ | _, _ | _⟩ <;> simp [af, ← a, ← u]
  cases d; /-> ⊢ sk S c z = ξ false z * sk S 0 (ac f false z) -/ simpa [ξ, ac] using w z e
  --> ⊢ sk S c z = ξ true z * sk S 0 (ac f true z)
  exact (b ..).trans (congrArg _ (w _ fun k => e (by revert k; unfold Ev; /-> ⊢ ((z.2, z.1).1 + (z.2, z.1).2) % 2 = 0 → (z.1 + z.2) % 2 = 0 -/ geo)))
alias_q Ker.act_q
lemma curl_sS_q (h : ¬Ev p) : psi (sS (0, -1) l · y) p = 0 := by
  simp (disch := fun_prop) only [psi, sS, SS, ← ω_sub, ← ω_cmul, ← ω_add]
  --> ⊢ (ω fun x => Ac (0, -1) (bd (p + (1, 1))) x * Ac l (bd y) x - Ac (0, -1) (bd p) x * Ac l (bd y) x + ξ true p * (Ac (0, -1) (bd (p + (0, 1))) x * Ac l (bd y) x - Ac (0, -1) (bd (p + (1, 0))) x * Ac l (bd y) x)) = 0
  refine (ω_congr fun w => ?_).trans (ω_const 0)
  --> w : Ω
  --> ⊢ Ac (0, -1) (bd (p + (1, 1))) w * Ac l (bd y) w - Ac (0, -1) (bd p) w * Ac l (bd y) w + ξ true p * (Ac (0, -1) (bd (p + (0, 1))) w * Ac l (bd y) w - Ac (0, -1) (bd (p + (1, 0))) w * Ac l (bd y) w) = 0
  obtain ⟨u, v, e⟩ : ∃ u v, bd p = ((u, v), false) ∧ bd (p + (1, 1)) = ((u + 1, v), false) ∧ bd (p + (1, 0)) = ((u, v), true) ∧ bd (p + (0, 1)) = ((u, v + 1), true) :=
    ⟨(bd p).1.1, (bd p).1.2, by unfold bd Ev; geo⟩
  simp [e, ξ_odd h, Ac, η, gr, dir]; ring
alias_q curl_sS_q
lemma div_sS_q (h : Ev p) : psi (sS (1, 0) l · y) p = (l.1 * (1 + 3 * m2) - l.2) * psi (dl · y) p := by
  suffices k : ∀ y, psi (sS (1, 0) l · y) 0 = (l.1 * (1 + 3 * m2) - l.2) * psi (dl · y) 0 by
    --> k : ∀ (y : Site), psi (fun x => sS (1, 0) l x y) 0 = (l.1 * (1 + 3 * m2) - l.2) * psi (fun x => dl x y) 0
    obtain ⟨y, rfl⟩ := add_left_surjective p y
    --> ⊢ psi (fun x => sS (1, 0) l x ((fun x => p + x) y)) p = (l.1 * (1 + 3 * m2) - l.2) * psi (fun x => dl x ((fun x => p + x) y)) p
    simpa [psi, h.ξ, dl, eq_comm (b := y), fun x => (sS_tr (k := (1, 0)) (l := l) x y p h).symm] using k y
  intro y
  obtain ⟨F, o, e⟩ : ∃ F : Ω → ℝ, Ob F ∧ F = fun w => (l.1 * (1 + 3 * η (bd y) w ^ 2) - l.2) * psi (dl · y) 0 - psi (fun x => Ac (1, 0) (bd x) w * Ac l (bd y) w) 0 :=
    ⟨_, by unfold psi; fun_prop, rfl⟩
  suffices k : ω F = 0 by simp only [e, psi.eq_1 fun _ => _ * _] at k; wlin at k; rw [ω_sq] at k; /-> k : (l.1 * (1 + 3 * m2) - l.2) * psi (fun x => dl x y) 0 - (((ω fun x => Ac (1, 0) (bd (0 + (1, 1))) x * Ac l (bd y) x) - ω fun x => Ac (1, 0) (bd 0) x * Ac l (bd y) x) + ξ true 0 * ((ω fun x => Ac (1, 0) (bd (0 + (0, 1))) x * Ac l (bd y) x) - ω fun x => Ac (1, 0) (bd (0 + (1, 0))) x * Ac l (bd y) x)) = 0 -/ exact (sub_eq_zero.1 k).symm
  refine tendsto_nhds_unique o.tend (tendsto_nhds_of_eventually_eq ?_)
  --> ⊢ ∀ᶠ (x' : Dom) in big, ∫ (x : Ω), F x ∂x'.ν = 0
  filter_upwards [ev_mem (1, 0), ev_around 1 (1, 0)] with D m a
  --> D : Dom;  m : (1, 0) ∈ D.S;  a : Around (bonds D.S) 1 (1, 0)  ⊢ ∫ (x : Ω), F x ∂D.ν = 0
  have u (e) : (gr (Pi.single (1, 0) 1 : Cfg) e : ℝ) = gr (A := ℂ) (Pi.single (1, 0) 1) e := by simp [gr, Pi.single_apply, apply_ite Complex.ofReal]
  have v (f : Bond → ℝ) : ∑ e ∈ bonds D.S, gr (Pi.single (1, 0) 1) e * f e = -psi (f <| bd ·) 0 := Complex.ofReal_injective <| by
    --> f : Bond → ℝ  ⊢ ↑(∑ e ∈ bonds D.S, gr (Pi.single (1, 0) 1) e * f e) = ↑(-psi (fun x => f (bd x)) 0)
    push_cast [u, mul_comm (gr ..)]; rw [dvg_eq fun d => (a.one d).imp_right (·.2)]; simp [psi, dvg, bd, dir, Ev, Prod.mk_zero_zero]; /-> ⊢ ↑(f (0, true)) + ↑(f ((1, -1), false)) - (↑(f ((1, 0), true)) + ↑(f ((1, 0), false))) = ↑(f ((1, -1), false)) - ↑(f ((1, 0), false)) + (↑(f (0, true)) - ↑(f ((1, 0), true))) -/ ring
  have w : η (bd y) (Pi.single (1, 0) 1, 0) = -psi (dl · y) 0 := by
    simp only [dl, ← bd_inj]; /-> ⊢ η (bd y) (Pi.single (1, 0) 1, 0) = -psi (fun x => if bd x = bd y then 1 else 0) 0 -/ rcases bd y with ⟨z, _ | _⟩ <;> simp [psi, bd, Ev, η, gr, dir, Pi.single_apply, ← eq_sub_iff_add_eq (a := z), eq_comm (b := z), Prod.mk_zero_zero]
  have := ((D.ibp (ψ := Pi.single (1, 0) 1) fun p n => Pi.single_eq_of_ne (by rintro rfl; simp [m] at n) _).prod (m' := γ)) (fun w => Ac l (bd y) w)
    (fun w => ↑(-F w + -psi (fun x => Ac (1, 0) (bd x) w) 0 * Ac l (bd y) w)) (fun x => have d := η_line (bd y) x (Pi.single (1, 0) 1, 0)
      .ofReal_comp <| (((d.fun_add (d.fun_pow 3)).const_mul l.1).fun_sub (d.const_mul l.2)).congr_deriv (by simp [w, e, psi]; ring)) (Ob.mom (by fun_prop) D).int
  simp only [v] at this; simp [Ac, η] at this
  --> this : Integrable (fun x => ↑(F x)) (D.μ.prod γ) → ∫ (x : Cfg × (Bond → ℝ)), -↑(F x) ∂D.μ.prod γ = 0
  simpa [integral_neg, integral_complex_ofReal] using! this (o.ofReal.mom D).int
alias_q div_sS_q
noncomputable def Dk (f : Site → ℝ) (δ : ℝ) : Prop := ∀ z, ∀ᶠ L : ℕ in atTop, ∀ u, L ≤ nm u → |f (z + u)| ≤ δ / L ^ 2
lemma Dk.lin_q (h : Dk f δ) (k : Dk g ε) (r) : Dk (fun z => r * f z + g z) (|r| * δ + ε) := fun z => ((h z).and (k z)).mono fun _ h u l => by
  --> ⊢ |(fun z => r * f z + g z) (z + u)| ≤ (|r| * δ + ε) / ↑x✝ ^ 2
  grw [abs_add_le, abs_mul, h.1 u l, h.2 u l, add_div, mul_div]
alias_q Dk.lin_q
lemma dk_of_q (h : ∀ᶠ n : ℕ in atTop, ∀ e b, n ≤ nm (mid e - mid b) → n ^ 2 * |SS k l e b| ≤ δ) (c) : Dk (sk (sS k l) c) (9 * δ) := fun z => by
  --> ⊢ ∀ᶠ (L : ℕ) in atTop, ∀ (u : Site), L ≤ nm u → |sk (sS k l) c (z + u)| ≤ 9 * δ / ↑L ^ 2
  filter_upwards [(Nat.tendsto_div_const_atTop two_ne_zero).eventually h, eventually_ge_atTop (4 * nm z + 3)] with L h a u l
  --> h✝ : ∀ᶠ (n : ℕ) in atTop, ∀ (e b : Bond), n ≤ nm (mid e - mid b) → ↑n ^ 2 * |SS k l✝ e b| ≤ δ;  L : ℕ
  --> h : ∀ (e b : Bond), L / 2 ≤ nm (mid e - mid b) → ↑(L / 2) ^ 2 * |SS k l✝ e b| ≤ δ
  --> a : 4 * nm z + 3 ≤ L;  u : Site;  l : L ≤ nm u  ⊢ |sk (sS k l✝) c (z + u)| ≤ 9 * δ / ↑L ^ 2
  have : L ≤ 3 * ((L / 2 : ℕ) : ℝ) := by norm_cast; /-> ⊢ L ≤ 3 * (L / 2) -/ omega
  have e (x) : mid (bd x) = (x.1 + x.2 + 1, x.2 - x.1) := by unfold bd; /-> ⊢ mid (((x.1 + x.2 + 1) / 2, (x.2 - x.1) / 2), decide (Ev x)) = (x.1 + x.2 + 1, x.2 - x.1) -/ cases h : decide (Ev x) <;> revert h <;> unfold Ev mid dir <;> geo
  grw [le_div_iff₀ (sq_pos_of_pos (by norm_cast; omega)), this, sk, sS, ← h (bd (z + u + (c, 0))) (bd (c, 0)) (by simp [e, nm] at a l ⊢; omega)]; /-> ⊢ |SS k l✝ (bd (z + u + (c, 0))) (bd (c, 0))| * (3 * ↑(L / 2)) ^ 2 ≤ 9 * (↑(L / 2) ^ 2 * |SS k l✝ (bd (z + u + (c, 0))) (bd (c, 0))|) -/ linarith
alias_q dk_of_q
lemma dk_dl_q (c) : Dk (sk dl c) 0 := fun z => (eventually_gt_atTop (nm z)).mono fun _ h u => by revert h; simp [sk, dl, nm]; /-> ⊢ z.1.natAbs + z.2.natAbs < x✝ → x✝ ≤ u.1.natAbs + u.2.natAbs → ¬z + u = 0 -/ geo
alias_q dk_dl_q
noncomputable def Dc (o : Prop) (S : Site → Site → ℝ) : Prop := ∀ c, ∀ ε > 0, ∃ δ, Dk (sk S c) δ ∧ (o → δ ≤ ε)
lemma dc_ab_q (o l) : Dc o (sS (1, ab) l) := fun c ε p => ⟨_, dk_of (SS_dec (δ := ε / 9) l (by positivity)) c, fun _ => by linarith⟩
alias_q dc_ab_q
lemma dc_dl_q (o) : Dc o dl := fun c _ p => ⟨0, dk_dl c, fun _ => p.le⟩
alias_q dc_dl_q
lemma Dc.lin_q {o} (h : Dc o S) (k : Dc o T) (r) : Dc o fun x y => r * S x y + T x y := fun c _ p => by
  --> ⊢ ∃ δ, Dk (sk (fun x y => r * S x y + T x y) c) δ ∧ (o → δ ≤ x✝)
  obtain ⟨e, p, l⟩ := exists_pos_mul_lt p (|r| + 1)
  --> e : ℝ;  p : 0 < e;  l : (|r| + 1) * e < x✝
  obtain ⟨_, h, a⟩ := h c e p; obtain ⟨_, k, b⟩ := k c e p
  --> h : Dk (sk S c) w✝¹;  a : o → w✝¹ ≤ e;  k : Dk (sk T c) w✝;  b : o → w✝ ≤ e
  exact ⟨_, h.lin k r, fun o => by grw [a o, b o]; /-> h✝ : Dc o✝ S;  k✝ : Dc o✝ T;  a : o✝ → w✝¹ ≤ e;  b : o✝ → w✝ ≤ e;  o : o✝  ⊢ |r| * e + e ≤ x✝ -/ linarith⟩
alias_q Dc.lin_q
lemma sS_lin_q (a b l x y) : sS (1, a) l x y = (b - a) * sS (0, -1) l x y + sS (1, b) l x y := by
  simp (disch := fun_prop) only [sS, SS, ← ω_cmul, ← ω_add]; /-> ⊢ (ω fun x_1 => Ac (1, a) (bd x) x_1 * Ac l (bd y) x_1) = ω fun x_1 => (b - a) * (Ac (0, -1) (bd x) x_1 * Ac l (bd y) x_1) + Ac (1, b) (bd x) x_1 * Ac l (bd y) x_1 -/ exact ω_congr fun x => by simp only [Ac]; /-> x : Ω  ⊢ (1 * (η (bd x✝) x + η (bd x✝) x ^ 3) - a * η (bd x✝) x) * (l.1 * (η (bd y) x + η (bd y) x ^ 3) - l.2 * η (bd y) x) = (b - a) * ((0 * (η (bd x✝) x + η (bd x✝) x ^ 3) - -1 * η (bd x✝) x) * (l.1 * (η (bd y) x + η (bd y) x ^ 3) - l.2 * η (bd y) x)) + (1 * (η (bd x✝) x + η (bd x✝) x ^ 3) - b * η (bd x✝) x) * (l.1 * (η (bd y) x + η (bd y) x ^ 3) - l.2 * η (bd y) x) -/ ring
alias_q sS_lin_q
lemma dc_all_q (k l) : Dc False (sS k l) := by
  have A (k : ℝ × ℝ) : ∃ C, ∀ᶠ n : ℕ in atTop, n ^ 2 * NN k (3500 * (n / 15000)) ≤ C := by
    obtain ⟨C, c, B⟩ := macro3
    --> C : ℝ;  c : C > 0
    --> B : ∀ (L : ℕ) (s : Bool) (E : Finset Bond), #E ≤ L ^ 2 → |∑ z ∈ Λ 0 ↑L, ξ s z * ∑ e ∈ E, SS (0, -1) (0, -1) (z, true) e| ≤ C * ↑L ^ 2
    use 2 * k.1 ^ 2 * 10 ^ 11 + 2 * (k.1 * ab - k.2) ^ 2 * 10 ^ 11 * C
    --> ⊢ ∀ᶠ (n : ℕ) in atTop, ↑n ^ 2 * NN k (3500 * (n / 15000)) ≤ 2 * k.1 ^ 2 * 10 ^ 11 + 2 * (k.1 * ab - k.2) ^ 2 * 10 ^ 11 * C
    filter_upwards [NN_dec c fun s => .of_forall fun L E l _ => B L s E l, NN_dec (k := (1, ab)) one_pos fun s => (macro2 s (1, ab) one_pos).mono fun L h E l n => by
      --> s : Bool;  L : ℕ
      --> h : ∀ (E : Finset Bond) (o : Bool), #E ≤ L ^ 2 → (∀ (e : Bond), e.1 ∈ Λ 0 ↑L → (e ∈ E ↔ o = true ∧ e.2 = true)) → |∑ z ∈ Λ 0 ↑L, ξ s z * (∑ e ∈ E, SS (1, ab) (1, ab) (z, true) e - (if o = true then (1, ab).1 else 0) * (1 - ab + 3 * m2))| ≤ 1 * ↑L ^ 2
      --> E : Finset Bond;  l : #E ≤ L ^ 2;  n : ∀ e ∈ E, e.1 ∉ Λ 0 ↑L
      --> ⊢ |∑ z ∈ Λ 0 ↑L, ξ s z * ∑ e ∈ E, SS (1, ab) (1, ab) (z, true) e| ≤ 1 * ↑L ^ 2
      simpa using h E false l fun e m => by simpa using (n e · m)] with n a b
    --> n : ℕ;  a : ↑n ^ 2 * NN (0, -1) (3500 * (n / 15000)) ≤ 10 ^ 11 * C
    --> b : ↑n ^ 2 * NN (1, ab) (3500 * (n / 15000)) ≤ 10 ^ 11 * 1
    have e (i) : NN k i + NN (k.1, 2 * k.1 * ab - k.2) i = 2 * k.1 ^ 2 * NN (1, ab) i + 2 * (k.1 * ab - k.2) ^ 2 * NN (0, -1) i := by
      simp (disch := fun_prop) only [NN, SS, ← ω_cmul, ← ω_add, ← ω_neg]; /-> ⊢ (ω fun x => -(Ac k ((↑i, ↑i + 1), true) x * Ac k (0, false) x) + -(Ac (k.1, 2 * k.1 * ab - k.2) ((↑i, ↑i + 1), true) x * Ac (k.1, 2 * k.1 * ab - k.2) (0, false) x)) = ω fun x => 2 * k.1 ^ 2 * -(Ac (1, ab) ((↑i, ↑i + 1), true) x * Ac (1, ab) (0, false) x) + 2 * (k.1 * ab - k.2) ^ 2 * -(Ac (0, -1) ((↑i, ↑i + 1), true) x * Ac (0, -1) (0, false) x) -/ exact ω_congr fun x => by simp only [Ac]; ring
    grw [(le_add_of_nonneg_right (NN_nn ..)).trans (e _).le]; /-> ⊢ ↑n ^ 2 * (2 * k.1 ^ 2 * NN (1, ab) (3500 * (n / 15000)) + 2 * (k.1 * ab - k.2) ^ 2 * NN (0, -1) (3500 * (n / 15000))) ≤ … -/ linear_combination 2 * k.1 ^ 2 * b + 2 * (k.1 * ab - k.2) ^ 2 * a
  choose C h using A
  --> C : ℝ × ℝ → ℝ;  h : ∀ (k : ℝ × ℝ), ∀ᶠ (n : ℕ) in atTop, ↑n ^ 2 * NN k (3500 * (n / 15000)) ≤ C k
  refine fun c _ _ => ⟨_, dk_of (δ := √(C k * C l)) ?_ c, nofun⟩
  --> c : ℤ;  x✝¹ : ℝ;  x✝ : x✝¹ > 0
  --> ⊢ ∀ᶠ (n : ℕ) in atTop, ∀ (e b : Bond), n ≤ nm (mid e - mid b) → ↑n ^ 2 * |SS k l e b| ≤ √(C k * C l)
  filter_upwards [h k, h l, eventually_gt_atTop 0] with n h a o e b m
  --> n : ℕ;  h : ↑n ^ 2 * NN k (3500 * (n / 15000)) ≤ C k;  a : ↑n ^ 2 * NN l (3500 * (n / 15000)) ≤ C l
  --> o : 0 < n;  e b : Bond;  m : n ≤ nm (mid e - mid b)
  have N (k i) := mul_nonneg (sq_nonneg (n : ℝ)) (NN_nn k i)
  --> N : ∀ (k : ℝ × ℝ) (i : ℕ), 0 ≤ ↑n ^ 2 * NN k i
  refine Real.le_sqrt_of_sq_le (le_trans ?_ (mul_le_mul h a (N ..) ((N ..).trans h)))
  --> ⊢ (↑n ^ 2 * |SS k l e b|) ^ 2 ≤ ↑n ^ 2 * NN k (3500 * (n / 15000)) * (↑n ^ 2 * NN l (3500 * (n / 15000)))
  grw [mul_pow, sq_abs, SS_far (i := 3500 * (n / 15000)) (by omega)]; /-> ⊢ (↑n ^ 2) ^ 2 * (NN k (3500 * (n / 15000)) * NN l (3500 * (n / 15000))) ≤ … -/ linarith
alias_q dc_all_q
noncomputable abbrev Nul (f : ℕ → ℝ) := Tendsto f atTop (𝓝 0)
lemma Nul.lin_q {f g : ℕ → ℝ} (h : Nul f) (k : Nul g) (r) : Nul fun L => r * f L + g L := by simpa using (h.const_mul r).add k
alias_q Nul.lin_q
lemma Nul.sum_q {ι : Type} {s : Finset ι} {f : ι → ℕ → ℝ} (r : ι → ℝ) (h : ∀ i ∈ s, r i ≠ 0 → Nul (f i)) : Nul fun L => ∑ i ∈ s, r i * f i L := by
  rw [Nul, ← sum_const_zero (s := s)]; refine tendsto_finset_sum _ fun i m => ?_
  --> i : ι;  m : i ∈ s  ⊢ Tendsto (fun L => r i * f i L) atTop (𝓝 0)
  by_cases z : r i = 0; simp [z]; /-> z : ¬r i = 0 -/ simpa using (h i m z).const_mul (r i)
alias_q Nul.sum_q
noncomputable def ln (L : ℕ) (a : Site) := if a = 0 then 1 else L
noncomputable def rs (L : ℕ) (a : Site) (f : Site → ℝ) (z : Site) : ℝ := ∑ i ∈ range (ln L a), f (z + i • a)
noncomputable def VV (S : Site → Site → ℝ) (c : ℤ) (a b z : Site) (L : ℕ) : ℝ := rs L a (rs L b (sk S c)) z
lemma rs_comm_q (L a b f z) : rs L a (rs L b f) z = rs L b (rs L a f) z := sum_comm.trans (by simp only [rs, add_right_comm z (_ • a)])
alias_q rs_comm_q
lemma rs_zero_q (L) : rs L 0 f = f := by ext; /-> x✝ : Site  ⊢ rs L 0 f x✝ = f x✝ -/ simp [rs, ln]
alias_q rs_zero_q
attribute [simp] rs_zero
lemma rs_sub_q (L z) (h : a ≠ 0) : rs L a f z - rs L a f (z + a) = f z - f (z + L • a) := by
  simpa [rs, ln, h, succ_nsmul', add_assoc, -nsmul_eq_mul] using sum_range_sub' (fun i => f (z + i • a)) L
alias_q rs_sub_q
lemma Ker.VV_q (h : Ker S) (f : Kn) (d L) (e : Ev a ∧ Ev b ∧ (Ev z → (c + f.1.toNat + f.2.toNat) % 2 = 0)) :
    VV S c a b z L = ξ d z * VV S 0 (ac f d a) (ac f d b) (ac f d z) L := by
  have u (a) : ln L (ac f d a) = ln L a := if_congr (by unfold ac; cases d <;> geo) rfl rfl
  simp only [El.VV, rs, u, mul_sum]; congr! 2 with i _ j
  --> i : ℕ;  a✝¹ : i ∈ range (ln L a);  j : ℕ;  a✝ : j ∈ range (ln L b)
  --> ⊢ sk S c (z + i • a + j • b) = ξ d z * sk S 0 (ac f d z + i • ac f d a + j • ac f d b)
  have x := e.1.smul i; have y := e.2.1.smul j
  --> x : Ev (i • a);  y : Ev (j • b)
  rw [h.act f d fun k => e.2.2 (by simp only [Ev, Prod.fst_add, Prod.snd_add] at k; omega), ξ_add, ξ_add, x.ξ, y.ξ, mul_one, mul_one]; congr 2
  --> ⊢ ac f d (z + i • a + j • b) = ac f d z + i • ac f d a + j • ac f d b
  rcases f with ⟨_ | _, _ | _⟩ <;> cases d <;> simp [ac, af, -neg_add_rev, neg_add, Prod.ext_iff]
alias_q Ker.VV_q
lemma Dc.far_q {o} (h : Dc o S) (e : o ∨ a = 0 ∨ b = 0) (k : ∀ L i j : ℕ, L ≤ nm (L • p + (i • a + j • b))) : Nul fun L => VV S c a b (z + L • p) L := by
  refine tend0 id fun ε l => ?_
  --> ε : ℝ;  l : ε > 0  ⊢ ∀ᶠ (i : ℕ) in atTop, ‖VV S c a b (z + i • p) i‖ ≤ id ε
  obtain ⟨δ, h, n⟩ := h c ε l
  --> δ : ℝ;  h : Dk (sk S c) δ;  n : o → δ ≤ ε
  filter_upwards [h z, eventually_ge_atTop 1, (tendsto_natCast_atTop_atTop.atTop_mul_const l).eventually_ge_atTop δ] with L h p q
  --> k : ∀ (L i j : ℕ), L ≤ nm (L • p✝ + (i • a + j • b));  L : ℕ
  --> h : ∀ (u : Site), L ≤ nm u → |sk S c (z + u)| ≤ δ / ↑L ^ 2;  p : 1 ≤ L;  q : δ ≤ ↑L * ε
  --> ⊢ ‖VV S c a b (z + L • p✝) L‖ ≤ id ε
  unfold VV rs; refine (norm_sum_le_of_le (E := ℝ) _ fun i _ => norm_sum_le_of_le (n := fun _ => δ / L ^ 2) _ fun j _ => by simpa only [add_assoc] using! h _ (k L i j)).trans ?_
  --> ⊢ ∑ b_1 ∈ range (ln L a), ∑ b ∈ range (ln L b), δ / ↑L ^ 2 ≤ id ε
  have u (a) : ln L a ≤ L := by unfold ln; /-> ⊢ (if a = 0 then 1 else L) ≤ L -/ split_ifs <;> omega
  simp
  --> ⊢ ↑(ln L a) * (↑(ln L b) * (δ / ↑L ^ 2)) ≤ ε
  rcases e with e | rfl | rfl; grw [n e, u, u]; rotate_left; iterate 2 grw [q, show ln L 0 = 1 from rfl, u]; rotate_left
  --> e : o  ⊢ ↑L * (↑L * (ε / ↑L ^ 2)) ≤ ε
  all_goals field_simp; simp
alias_q Dc.far_q
noncomputable abbrev Ry (a : Site) : Prop := a = 0 ∨ nm a = 2
lemma Ry.ev_q (h : Ry a) : Ev a := by revert h; unfold Ry Ev nm; /-> ⊢ a = 0 ∨ a.1.natAbs + a.2.natAbs = 2 → (a.1 + a.2) % 2 = 0 -/ geo
alias_q Ry.ev_q
lemma Dc.shift_q {o} (h : Dc o S) (e : nm a = 2 ∧ Ry b ∧ a + b ≠ 0) : Nul fun L => VV S c 0 b z L + VV S c a b (z + a) L - VV S c a b z L := by
  refine (h.far (c := c) (z := z) (b := b) (p := a) (.inr (.inl rfl)) fun L i j => ?_).congr fun L => ?_
  --> L i j : ℕ  ⊢ L ≤ nm (L • a + (i • 0 + j • b))
  · have m {a} (h : Ry a) : a ∈ ({0, (1, 1), (1, -1), (-1, 1), (-1, -1), (2, 0), (-2, 0), (0, 2), (0, -2)} : Finset Site) := by revert h; unfold Ry nm; /-> h : Dc o S  ⊢ a = 0 ∨ a.1.natAbs + a.2.natAbs = 2 → … -/ geo
    have u := m (.inr e.1); have v := m e.2.1
    --> u : a ∈ {0, (1, 1), (1, -1), (-1, 1), (-1, -1), (2, 0), (-2, 0), (0, 2), (0, -2)}
    --> v : b ∈ {0, (1, 1), (1, -1), (-1, 1), (-1, -1), (2, 0), (-2, 0), (0, 2), (0, -2)}
    fin_cases u <;> fin_cases v <;> first | exact absurd e (by decide) | (simp only [nm, Prod.fst_add, Prod.snd_add, Prod.smul_fst, Prod.smul_snd]; simp <;> omega)
  --> L : ℕ  ⊢ VV S c 0 b (z + L • a) L = VV S c 0 b z L + VV S c a b (z + a) L - VV S c a b z L
  simp only [VV, rs_zero]; /-> ⊢ rs L b (sk S c) (z + L • a) = rs L b (sk S c) z + rs L a (rs L b (sk S c)) (z + a) - rs L a (rs L b (sk S c)) z -/ linarith [rs_sub (f := rs L b (sk S c)) (a := a) L z (by rintro rfl; /-> e : nm 0 = 2 ∧ Ry b ∧ 0 + b ≠ 0  ⊢ False -/ cases e.1)]
alias_q Dc.shift_q
lemma Dc.near_q (h : Dc True S) (c z a b t) (Q : Site → Prop) [DecidablePred Q] (r : Site → ℕ × ℕ) (e : a ≠ 0 ∧ b ≠ 0 ∧ (∀ i : ℕ × ℕ, let u := t + (i.1 • a + i.2 • b); r u = i ∧ Q u) ∧
    ∀ u, Q u → t + ((r u).1 • a + (r u).2 • b) = u ∧ (r u).1 + (r u).2 ≤ nm u := by unfold nm Ev; geo) :
    Nul fun L => VV S c a b (z + t) L - ∑ u ∈ {u ∈ bx L | nm u < L} with Q u, sk S c (z + u) := by
  refine tend0 id fun ε l => ?_
  --> ε : ℝ;  l : ε > 0
  --> ⊢ ∀ᶠ (i : ℕ) in atTop, ‖VV S c a b (z + t) i - ∑ u ∈ {u ∈ bx i | nm u < i} with Q u, sk S c (z + u)‖ ≤ id ε
  obtain ⟨δ, h, n⟩ := h c ε l; obtain ⟨x, y, e, k⟩ := e
  --> δ : ℝ;  h : Dk (sk S c) δ;  n : True → δ ≤ ε;  x : a ≠ 0;  y : b ≠ 0
  --> e : ∀ (i : ℕ × ℕ), let u := t + (i.1 • a + i.2 • b); r u = i ∧ Q u
  --> k : ∀ (u : Site), Q u → t + ((r u).1 • a + (r u).2 • b) = u ∧ (r u).1 + (r u).2 ≤ nm u
  filter_upwards [h z, eventually_ge_atTop 1] with L h p
  --> L : ℕ;  h : ∀ (u : Site), L ≤ nm u → |sk S c (z + u)| ≤ δ / ↑L ^ 2;  p : 1 ≤ L
  --> ⊢ ‖VV S c a b (z + t) L - ∑ u ∈ {u ∈ bx L | nm u < L} with Q u, sk S c (z + u)‖ ≤ id ε
  rw [show VV .. = ∑ u ∈ (range L ×ˢ range L).image fun i => t + (i.1 • a + i.2 • b), sk S c (z + u) by
    rw [sum_image (Function.LeftInverse.injective (g := r) (e · |>.1)).injOn, sum_product]; /-> ⊢ VV S c a b (z + t) L = ∑ x ∈ range L, ∑ y ∈ range L, sk S c (z + (t + ((x, y).1 • a + (x, y).2 • b))) -/ simp [VV, rs, ln, x, y, add_assoc],
    ← sum_filter_not_add_sum_filter _ (nm · < L), show filter (nm · < L) (image ..) = {u ∈ {u ∈ bx L | nm u < L} | Q u} from ?_, add_sub_cancel_right]
  --> ⊢ ‖∑ x ∈ image (fun i => t + (i.1 • a + i.2 • b)) (range L ×ˢ range L) with ¬nm x < L, sk S c (z + x)‖ ≤ id ε
  · grw [norm_sum_le_of_le (E := ℝ) _ fun u m => h u (not_lt.1 (mem_filter.1 m).2), n trivial, sum_const, nsmul_eq_mul, card_filter_le, card_image_le]; simp; field_simp; /-> ⊢ 1 ≤ 1 -/ rfl
  --> ⊢ {x ∈ image (fun i => t + (i.1 • a + i.2 • b)) (range L ×ˢ range L) | nm x < L} = {u ∈ {u ∈ bx L | nm u < L} | Q u}
  ext u; simp only [mem_filter, mem_image]
  --> u : Site
  --> ⊢ (∃ a_1 ∈ range L ×ˢ range L, t + (a_1.1 • a + a_1.2 • b) = u) ∧ nm u < L ↔ (u ∈ bx L ∧ nm u < L) ∧ Q u
  refine ⟨fun ⟨⟨i, _, h⟩, l⟩ => ⟨⟨by revert l; unfold nm; geo, l⟩, h ▸ (e i).2⟩, fun ⟨⟨_, l⟩, q⟩ => ⟨⟨r u, by have := (k u q).2; geo, (k u q).1⟩, l⟩⟩
alias_q Dc.near_q
lemma Dc.split1_q (h : Dc True S) (c z) : Nul fun L => VV S c (1, 1) (0, 2) z L + VV S c (-1, 1) (0, 2) (z + (-1, 1)) L - VV S c (1, 1) (-1, 1) z L := by
  refine ((h.near c z (1, 1) (-1, 1) 0 (fun u => Ev u ∧ u.1.natAbs ≤ u.2) fun u => ((u.2 + u.1).toNat / 2, (u.2 - u.1).toNat / 2)).lin
    ((h.near c z (1, 1) (0, 2) 0 (fun u => Ev u ∧ 0 ≤ u.1 ∧ u.1 ≤ u.2) fun u => (u.1.toNat, (u.2 - u.1).toNat / 2)).lin
    (h.near c z (-1, 1) (0, 2) (-1, 1) (fun u => Ev u ∧ u.1 < 0 ∧ -u.1 ≤ u.2) fun u => ((-1 - u.1).toNat, (u.2 + u.1).toNat / 2)) 1) (-1)).congr fun L => ?_
  --> L : ℕ
  --> ⊢ -1 * (VV S c (1, 1) (-1, 1) (z + 0) L - ∑ u ∈ {u ∈ bx L | nm u < L} with Ev u ∧ ↑u.1.natAbs ≤ u.2, sk S c (z + u)) + (1 * (VV S c (1, 1) (0, 2) (z + 0) L - ∑ u ∈ {u ∈ bx L | nm u < L} with Ev u ∧ 0 ≤ u.1 ∧ u.1 ≤ u.2, sk S c (z + u)) + (… - ∑ u ∈ {u ∈ bx L | nm u < L} with Ev u ∧ u.1 < 0 ∧ -u.1 ≤ u.2, sk S c (z + u))) = VV S c (1, 1) (0, 2) z L + VV S c (-1, 1) (0, 2) (z + (-1, 1)) L - VV S c (1, 1) (-1, 1) z L
  generalize {u ∈ bx L | nm u < L} = s
  --> s : Finset Site
  --> ⊢ -1 * (VV S c (1, 1) (-1, 1) (z + 0) L - ∑ u ∈ s with Ev u ∧ ↑u.1.natAbs ≤ u.2, sk S c (z + u)) + (1 * (VV S c (1, 1) (0, 2) (z + 0) L - ∑ u ∈ s with Ev u ∧ 0 ≤ u.1 ∧ u.1 ≤ u.2, sk S c (z + u)) + (… - ∑ u ∈ s with Ev u ∧ u.1 < 0 ∧ -u.1 ≤ u.2, sk S c (z + u))) = …
  rw [show {u ∈ s | Ev u ∧ u.1.natAbs ≤ u.2} = {u ∈ s | Ev u ∧ 0 ≤ u.1 ∧ u.1 ≤ u.2 ∨ Ev u ∧ u.1 < 0 ∧ -u.1 ≤ u.2} from filter_congr (by omegas),
    filter_or, sum_union (disjoint_filter.2 (by omegas)), add_zero]; /-> ⊢ -1 * (VV S c (1, 1) (-1, 1) z L - (∑ x ∈ s with Ev x ∧ 0 ≤ x.1 ∧ x.1 ≤ x.2, sk S c (z + x) + ∑ x ∈ s with Ev x ∧ x.1 < 0 ∧ -x.1 ≤ x.2, sk S c (z + x))) + (1 * (VV S c (1, 1) (0, 2) z L - …) + …) = … -/ ring
alias_q Dc.split1_q
lemma Dc.split2_q (h : Dc True S) (c z) :
    Nul fun L => VV S c (2, 0) (1, 1) z L + VV S c (0, 2) (1, 1) (z + (0, 2)) L - VV S c (2, 0) (0, 2) z L - VV S c (2, 0) (0, 2) (z + (1, 1)) L := by
  have A (t : ℤ) (_ : t = 0 ∨ t = 1) := h.near c z (2, 0) (0, 2) (t, t) (fun u => (Ev u ∧ 0 ≤ u.1 ∧ 0 ≤ u.2) ∧ u.1 % 2 = t) fun u => (u.1.toNat / 2, u.2.toNat / 2)
  --> A : ∀ (t : ℤ), t = 0 ∨ t = 1 → Nul fun L => VV S c (2, 0) (0, 2) (z + (t, t)) L - ∑ u ∈ {u ∈ bx L | nm u < L} with (Ev u ∧ 0 ≤ u.1 ∧ 0 ≤ u.2) ∧ u.1 % 2 = t, sk S c (z + u)
  refine (((A 0 (by simp)).lin (A 1 (by simp)) 1).lin
    ((h.near c z (2, 0) (1, 1) 0 (fun u => (Ev u ∧ 0 ≤ u.1 ∧ 0 ≤ u.2) ∧ u.2 ≤ u.1) fun u => ((u.1 - u.2).toNat / 2, u.2.toNat)).lin
    (h.near c z (0, 2) (1, 1) (0, 2) (fun u => (Ev u ∧ 0 ≤ u.1 ∧ 0 ≤ u.2) ∧ ¬u.2 ≤ u.1) fun u => ((u.2 - u.1 - 2).toNat / 2, u.1.toNat)) 1) (-1)).congr fun L => ?_
  --> L : ℕ  ⊢ (long)
  simp only [← filter_filter fun u => Ev u ∧ _, ← Int.emod_two_ne_zero, filter_not, sum_sdiff_eq_sub (filter_subset ..), Prod.mk_zero_zero, add_zero]; ring
alias_q Dc.split2_q
lemma box_eq_q (S) (L : ℕ) : ∑ z ∈ Λ (-L) L, S (z.1 - z.2, z.1 + z.2) 0 = ∑ i ∈ range 2, ∑ j ∈ range 2, VV S 0 (1 - 2 * i, 1 - 2 * i) (2 * j - 1, 1 - 2 * j) (j - i, -i - j) L := by
  have e (f : ℤ → ℝ) : ∑ x ∈ Ico (-L : ℤ) L, f x = ∑ i ∈ range 2, ∑ n ∈ range L, f (n * (1 - 2 * i) - i) := by
    rw [← sum_product']
    --> ⊢ ∑ x ∈ Ico (-↑L) ↑L, f x = ∑ x ∈ range 2 ×ˢ range L, f (↑x.2 * (1 - 2 * ↑x.1) - ↑x.1)
    refine sum_nbij' (fun x => (if x < 0 then 1 else 0, (max x (-1 - x)).toNat)) (fun x => if x.1 = 0 then x.2 else -1 - x.2) ?_ ?_ ?_ ?_ (fun _ _ => congrArg f (by split_ifs <;> geo)) <;> intro <;> split_ifs <;> first | contradiction | geo
  simp only [Λ, sum_product, e, VV, rs, sum_comm (s := range L) (t := range 2)]; congr! 2 with i _ j
  --> i : ℕ;  a✝¹ : i ∈ range 2;  j : ℕ;  a✝ : j ∈ range 2
  --> ⊢ ∑ x ∈ range L, ∑ n ∈ range L, S (↑x * (1 - 2 * ↑i) - ↑i - (↑n * (1 - 2 * ↑j) - ↑j), ↑x * (1 - 2 * ↑i) - ↑i + (↑n * (1 - 2 * ↑j) - ↑j)) 0 = ∑ i_1 ∈ range (ln L (1 - 2 * ↑i, 1 - 2 * ↑i)), ∑ i_2 ∈ range (ln L (2 * ↑j - 1, 1 - 2 * ↑j)), sk S 0 ((↑j - ↑i, -↑i - ↑j) + i_1 • (1 - 2 * ↑i, 1 - 2 * ↑i) + i_2 • (2 * ↑j - 1, 1 - 2 * ↑j))
  rw [ln, ln, if_neg (by geo), if_neg (by geo)]; unfold sk; congr! 3; /-> a✝¹ : x✝¹ ∈ range L;  a✝ : x✝ ∈ range L  ⊢ (↑x✝¹ * (1 - 2 * ↑i) - ↑i - (↑x✝ * (1 - 2 * ↑j) - ↑j), ↑x✝¹ * (1 - 2 * ↑i) - ↑i + (↑x✝ * (1 - 2 * ↑j) - ↑j)) = (↑j - ↑i, -↑i - ↑j) + x✝¹ • (1 - 2 * ↑i, 1 - 2 * ↑i) + x✝ • (2 * ↑j - 1, 1 - 2 * ↑j) + (0, 0) -/ ext <;> simp <;> ring
alias_q box_eq_q
lemma box_ab_q : Tendsto (fun L : ℕ => ∑ z ∈ Λ (-L) L, sS (1, ab) (1, ab) (z.1 - z.2, z.1 + z.2) 0) atTop (𝓝 (1 - ab + 3 * m2)) := by
  simpa [sS, show ∀ z : Site, bd (z.1 - z.2, z.1 + z.2) = (z, true) by unfold bd Ev; geo] using! SS_sum (1, ab)
alias_q box_ab_q
lemma box_dl_q : Tendsto (fun L : ℕ => ∑ z ∈ Λ (-L) L, dl (z.1 - z.2, z.1 + z.2) 0) atTop (𝓝 1) :=
  tendsto_nhds_of_eventually_eq ((eventually_gt_atTop 0).mono fun L h => (sum_eq_single_of_mem 0 (by simpa [mem_Λ]) (by unfold dl; geo)).trans (by simp [dl]))
alias_q box_dl_q
end
end El

end
end

section

noncomputable section
namespace El
open MeasureTheory ProbabilityTheory Filter Topology Finset
open scoped ENNReal ComplexConjugate
set_option autoImplicit false
attribute [-simp] product_singleton Nat.cast_natAbs Int.natCast_natAbs
section
noncomputable def bw : ℕ → ℤ → ℝ | 0, m => if m = 0 then 1 else 0 | j + 1, m => (bw j (m - 1) + bw j (m + 1)) / 2
lemma bw_zero_q {j : ℕ} {m : ℤ} (h : j < m.natAbs ∨ (j + m) % 2 = 1) : bw j m = 0 := by
  induction j generalizing m; exact if_neg (by omega); rename_i ih; rw [bw, ih (by omega), ih (by omega)]; /-> ih : ∀ {m : ℤ}, n✝ < m.natAbs ∨ (↑n✝ + m) % 2 = 1 → bw n✝ m = 0;  h : n✝ + 1 < m.natAbs ∨ (↑(n✝ + 1) + m) % 2 = 1  ⊢ (0 + 0) / 2 = 0 -/ simp
alias_q bw_zero_q
lemma bw_nn_q (j m) : 0 ≤ bw j m := by fun_induction bw <;> positivity
alias_q bw_nn_q
lemma bw_neg_q (j m) : bw j (-m) = bw j m := by
  induction j generalizing m; simp [bw]; rename_i ih; rw [bw, bw, ← ih (m - 1), ← ih (m + 1)]; /-> ih : ∀ (m : ℤ), bw n✝ (-m) = bw n✝ m  ⊢ (bw n✝ (-m - 1) + bw n✝ (-m + 1)) / 2 = (bw n✝ (-(m - 1)) + bw n✝ (-(m + 1))) / 2 -/ ring_nf
alias_q bw_neg_q
lemma bw_abs_q (j m) : bw j m = bw j m.natAbs := by obtain ⟨n, rfl | rfl⟩ := m.eq_nat_or_neg <;> simp [bw_neg]
alias_q bw_abs_q
lemma bw_rat_q (j : ℕ) (m : ℤ) : bw j (m - 1) = (j + 1 + m) / (j + 1) * bw (j + 1) m := by
  field_simp; induction j generalizing m with
  --> ⊢ bw 0 (m - 1) * (↑0 + 1) = (↑0 + 1 + ↑m) * bw (0 + 1) m
  | zero => simp only [bw, sub_eq_zero, add_eq_zero_iff_eq_neg]; split_ifs <;> simp_all; /-> h✝ : m = 1  ⊢ 1 = (1 + 1) * 2⁻¹ -/ norm_num
  | succ j ih =>
    --> ih : ∀ (m : ℤ), bw j (m - 1) * (↑j + 1) = (↑j + 1 + ↑m) * bw (j + 1) m
    --> ⊢ bw (j + 1) (m - 1) * (↑(j + 1) + 1) = (↑(j + 1) + 1 + ↑m) * bw (j + 1 + 1) m
    have a := ih (m + 1); have b := ih (m - 1); have c := bw.eq_2 (m - 1) j
    --> a : bw j (m + 1 - 1) * (↑j + 1) = (↑j + 1 + ↑(m + 1)) * bw (j + 1) (m + 1)
    --> b : bw j (m - 1 - 1) * (↑j + 1) = (↑j + 1 + ↑(m - 1)) * bw (j + 1) (m - 1)
    --> c : bw j.succ (m - 1) = (bw j (m - 1 - 1) + bw j (m - 1 + 1)) / 2
    rw [bw.eq_2 m]; simp at a b c ⊢; /-> a : bw j m * (↑j + 1) = (↑j + 1 + (↑m + 1)) * bw (j + 1) (m + 1);  b : bw j (m - 1 - 1) * (↑j + 1) = (↑j + ↑m) * bw (j + 1) (m - 1);  c : bw (j + 1) (m - 1) = (bw j (m - 1 - 1) + bw j m) / 2  ⊢ bw (j + 1) (m - 1) * (↑j + 1 + 1) = (↑j + 1 + 1 + ↑m) * ((bw (j + 1) (m - 1) + bw (j + 1) (m + 1)) / 2) -/ linear_combination (a + b) / 2 + (j + 1) * c
alias_q bw_rat_q
lemma bw_up_q (j : ℕ) (m : ℤ) : bw j (m + 1) = (j + 1 - m) / (j + 1) * bw (j + 1) m := by rw [← bw_neg, neg_add', bw_rat, bw_neg]; push_cast; /-> ⊢ (↑j + 1 + -↑m) / (↑j + 1) * bw (j + 1) m = (↑j + 1 - ↑m) / (↑j + 1) * bw (j + 1) m -/ rfl
alias_q bw_up_q
lemma bw_le_q (j : ℕ) (m : ℤ) : bw j m ^ 2 * (j + if m = 0 then 1 else 2) ≤ 1 := by
  induction j generalizing m with
  --> ⊢ bw 0 m ^ 2 * (↑0 + if m = 0 then 1 else 2) ≤ 1
  | zero => rw [bw]; /-> ⊢ (if m = 0 then 1 else 0) ^ 2 * (↑0 + if m = 0 then 1 else 2) ≤ 1 -/ split_ifs <;> simp
  | succ j ih =>
    --> ih : ∀ (m : ℤ), bw j m ^ 2 * (↑j + if m = 0 then 1 else 2) ≤ 1
    --> ⊢ bw (j + 1) m ^ 2 * (↑(j + 1) + if m = 0 then 1 else 2) ≤ 1
    split_ifs with z; have := ih 1; simp [z, bw, bw_neg] at this ⊢; /-> z : m = 0;  this : bw j 1 ^ 2 * (↑j + 2) ≤ 1  ⊢ bw j 1 ^ 2 * (↑j + 1 + 1) ≤ 1 -/ linarith
    --> z : ¬m = 0  ⊢ bw (j + 1) m ^ 2 * (↑(j + 1) + 2) ≤ 1
    refine le_trans ?_ (ih (m.natAbs - 1))
    --> ⊢ bw (j + 1) m ^ 2 * (↑(j + 1) + 2) ≤ bw j (↑m.natAbs - 1) ^ 2 * (↑j + if ↑m.natAbs - 1 = 0 then 1 else 2)
    grw [bw_rat, ← bw_abs, mul_pow, ← show (1 : ℝ) ≤ ite .. by split_ifs <;> simp, ← show (1 : ℤ) ≤ m.natAbs by omega]
    --> ⊢ bw (j + 1) m ^ 2 * (↑(j + 1) + 2) ≤ ((↑j + 1 + ↑1) / (↑j + 1)) ^ 2 * bw (j + 1) m ^ 2 * (↑j + 1)
    push_cast; field_simp; /-> ⊢ bw (j + 1) m ^ 2 * (↑j + 1) * (↑j + 1 + 2) ≤ bw (j + 1) m ^ 2 * (↑j + 1 + 1) ^ 2 -/ nlinarith [sq_nonneg (bw (j + 1) m)]
alias_q bw_le_q
lemma bw_mul_q {i j} (h : i ≤ j) (m n) : 0 ≤ bw i m * bw j n ∧ bw i m * bw j n ≤ 1 / (i + 1) := by
  have a (j m) : bw j m ^ 2 ≤ 1 / (j + 1) := by field_simp; refine le_trans ?_ (bw_le j m); gcongr; /-> ⊢ 1 ≤ if m = 0 then 1 else 2 -/ split_ifs <;> simp
  have b := a j n; grw [← h] at b
  --> b : bw j n ^ 2 ≤ 1 / (↑i + 1)
  exact ⟨mul_nonneg (bw_nn ..) (bw_nn ..), by linarith [a i m, sq_nonneg (bw i m - bw j n)]⟩
alias_q bw_mul_q
noncomputable def pw (j : ℕ) (z : Site) : ℝ := bw j z.1 * bw j z.2
variable {f g : Site → ℝ} {z : Site} {j k : ℕ} {ε : ℝ}
lemma pw_zero_q (h : ¬(Ev z ∧ z ∈ bx j)) : pw j z = 0 := mul_eq_zero.2 (.imp bw_zero bw_zero (by revert h; unfold Ev; /-> ⊢ ¬((z.1 + z.2) % 2 = 0 ∧ z ∈ bx j) → (j < z.1.natAbs ∨ (↑j + z.1) % 2 = 1) ∨ j < z.2.natAbs ∨ (↑j + z.2) % 2 = 1 -/ geo))
alias_q pw_zero_q
noncomputable def Ew (j : ℕ) (f : Site → ℝ) : ℝ := ∑ z ∈ bx j, pw j z * f z
lemma Ew_sum_q (j) (f : Site → ℝ) (t) : HasSum (fun z => pw j (z + t) * f z) (Ew j (f <| · - t)) := (Equiv.subRight t).hasSum_iff.1 <| by
  --> ⊢ HasSum ((fun z => pw j (z + t) * f z) ∘ ⇑(Equiv.subRight t)) (Ew j fun x => f (x - t))
  simpa [Function.comp_def] using! hasSum_sum_of_ne_finset_zero (L := .unconditional _) (s := bx j) (f := fun z => pw j z * f (z - t)) fun z h => by simp [pw_zero, h]
alias_q Ew_sum_q
lemma Ew_congr_q (h : ∀ z, Ev z → f z = g z) : Ew j f = Ew j g := sum_congr rfl fun z _ => by by_cases e : Ev z; rw [h z e]; /-> e : ¬Ev z  ⊢ pw j z * f z = pw j z * g z -/ simp [pw_zero (mt And.left e)]
alias_q Ew_congr_q
noncomputable def cv4 (a b c : ℝ) (f : Site → ℝ) (z : Site) : ℝ := ∑ i : Fin 4, ![a, b, c, -c] i * (f (z + ![(1, 1), (1, -1), (1, 0), (0, 1)] i) + f (z - ![(1, 1), (1, -1), (1, 0), (0, 1)] i)) + 2 * c * f z
lemma Ew_cv_q (j) (f : Site → ℝ) (a b c) : HasSum (fun z => cv4 a b c (pw j) z * f z) (Ew j (cv4 a b c f)) := by
  unfold cv4; generalize ![a, b, c, -c] = w; generalize (![(1, 1), (1, -1), (1, 0), (0, 1)] : _ → Site) = t
  --> w : Fin (Nat.succ 0).succ.succ.succ → ℝ;  t : Fin (Nat.succ 0).succ.succ.succ → Site
  --> ⊢ HasSum (fun z => (∑ i, w i * (pw j (z + t i) + pw j (z - t i)) + 2 * c * pw j z) * f z) (Ew j fun z => ∑ i, w i * (f (z + t i) + f (z - t i)) + 2 * c * f z)
  convert (hasSum_sum (s := univ) fun i _ => ((Ew_sum j f (-t i)).add (Ew_sum j f (t i))).mul_left (w i)).add ((Ew_sum j f 0).mul_left (2 * c)) using 2
  --> ⊢ Real.instAddCommMonoid = CommRing.toNonUnitalCommRing.toNonUnitalNonAssocCommRing.toNonUnitalNonAssocSemiring.toAddCommMonoid
  all_goals first | with_reducible_and_instances rfl | simp [Ew, Fin.sum_univ_four, mul_sum, ← sum_add_distrib, sub_eq_add_neg]; first | ring1 | exact sum_congr rfl fun _ _ => by ring
alias_q Ew_cv_q
noncomputable abbrev Gs := cv4 (-4⁻¹) 0 4⁻¹
lemma Ew_succ_q : Ew (j + 1) f = Ew j (cv4 4⁻¹ 4⁻¹ 0 f) := by
  refine .symm ((Ew_cv ..).unique ?_); convert Ew_sum (j + 1) f 0 using 3 <;> simp [pw, cv4, Fin.sum_univ_four, bw]; /-> x✝ : Site  ⊢ 4⁻¹ * (bw j (x✝.1 + 1) * bw j (x✝.2 + 1) + bw j (x✝.1 - 1) * bw j (x✝.2 - 1)) + 4⁻¹ * (bw j (x✝.1 + 1) * bw j (x✝.2 + -1) + bw j (x✝.1 - 1) * bw j (x✝.2 + 1)) = (bw j (x✝.1 - 1) + bw j (x✝.1 + 1)) / 2 * ((bw j (x✝.2 - 1) + bw j (x✝.2 + 1)) / 2) -/ ring_nf
alias_q Ew_succ_q
lemma Ew_tel_q (f) (h : ∀ z, Ev z → g z = f z - cv4 4⁻¹ 4⁻¹ 0 f z) (k) : ∑ j ∈ range k, Ew j g = f 0 - Ew k f := by
  induction k; simp [Ew, bx, pw, bw, Prod.mk_zero_zero]; rename_i ih; rw [sum_range_succ, ih, Ew_succ, Ew_congr h]; /-> ih : ∑ j ∈ range n✝, Ew j g = f 0 - Ew n✝ f  ⊢ (f 0 - Ew n✝ f + Ew n✝ fun z => f z - cv4 4⁻¹ 4⁻¹ 0 f z) = f 0 - Ew n✝ (cv4 4⁻¹ 4⁻¹ 0 f) -/ simp [Ew, mul_sub]
alias_q Ew_tel_q
lemma Ew_one_q (k) : ∑ z ∈ bx k, pw k z = 1 := by
  have := Ew_tel (g := 0) 1 (by norm_num [cv4, Fin.sum_univ_succ]) k; simp [Ew] at this; /-> this : 0 = 1 - ∑ x ∈ bx k, pw k x -/ linarith
alias_q Ew_one_q
lemma Dc.ew_q {S} (h : Dc False S) (c) : Nul (Ew · (sk S c)) := tend0 (2 * ·) fun ε p => by
  --> ⊢ ∀ᶠ (i : ℕ) in atTop, ‖Ew i (sk S c)‖ ≤ 2 * ε
  obtain ⟨δ, h, -⟩ := h c ε p
  --> δ : ℝ;  h : Dk (sk S c) δ
  obtain ⟨L, h, l⟩ := ((h 0).and ((((tendsto_pow_atTop two_ne_zero).comp tendsto_natCast_atTop_atTop).const_div_atTop δ).eventually_le_const p)).exists
  --> L : ℕ;  h : ∀ (u : Site), L ≤ nm u → |sk S c (0 + u)| ≤ δ / ↑L ^ 2
  --> l : δ / ((fun x => x ^ 2) ∘ Nat.cast) L ≤ ε
  filter_upwards [(tendsto_one_div_add_atTop_nhds_zero_nat.mul_const (∑ z ∈ bx L, |sk S c z|)).eventually_le_const (by simpa using p)] with k e
  --> k : ℕ;  e : 1 / (↑k + 1) * ∑ z ∈ bx L, |sk S c z| ≤ ε  ⊢ ‖Ew k (sk S c)‖ ≤ 2 * ε
  refine (norm_sum_le_of_le (n := fun z => pw k z * ε + if z ∈ bx L then 1 / (k + 1) * |sk S c z| else 0) _ fun z _ => ?_).trans ?_
  --> z : Site;  x✝ : z ∈ bx k
  --> ⊢ ‖pw k z * sk S c z‖ ≤ pw k z * ε + if z ∈ bx L then 1 / (↑k + 1) * |sk S c z| else 0
  · obtain ⟨a, b⟩ := bw_mul (le_refl k) z.1 z.2
    --> a : 0 ≤ bw k z.1 * bw k z.2;  b : bw k z.1 * bw k z.2 ≤ 1 / (↑k + 1)
    rw [Real.norm_eq_abs, abs_mul, pw, abs_of_nonneg a]; split_ifs with m; grw [← b, ← p.le]; /-> m : z ∈ bx L  ⊢ bw k z.1 * bw k z.2 * |sk S c z| ≤ bw k z.1 * bw k z.2 * 0 + bw k z.1 * bw k z.2 * |sk S c z| -/ simp
    --> m : z ∉ bx L  ⊢ bw k z.1 * bw k z.2 * |sk S c z| ≤ bw k z.1 * bw k z.2 * ε + 0
    grw [← l, add_zero]; gcongr; /-> ⊢ |sk S c z| ≤ δ / ((fun x => x ^ 2) ∘ Nat.cast) L -/ simpa using h z (by revert m; unfold nm; /-> ⊢ z ∉ bx L → L ≤ z.1.natAbs + z.2.natAbs -/ geo)
  --> ⊢ ∑ b ∈ bx k, (pw k b * ε + if b ∈ bx L then 1 / (↑k + 1) * |sk S c b| else 0) ≤ 2 * ε
  grw [sum_add_distrib, ← sum_mul, Ew_one, sum_ite_mem, inter_subset_right, ← mul_sum]; /-> ⊢ 1 * ε + 1 / (↑k + 1) * ∑ i ∈ bx L, |sk S c i| ≤ 2 * ε -/ linarith
alias_q Dc.ew_q
noncomputable def Pk (k : ℕ) (z : Site) : ℝ := ∑ j ∈ range k, Gs (pw j) z
noncomputable def Lk (k : ℕ) (f : Site → ℝ) : ℝ := ∑ j ∈ range k, Ew j (Gs f)
lemma Pk_sum_q (k f) : HasSum (fun z => Pk k z * f z) (Lk k f) := by simp only [Pk, sum_mul]; /-> ⊢ HasSum (fun z => ∑ i ∈ range k, Gs (pw i) z * f z) (Lk k f) -/ exact hasSum_sum fun _ _ => Ew_cv ..
alias_q Pk_sum_q
macro "pts" : tactic => `(tactic| (simp [cv4, Fin.sum_univ_four, sub_eq_add_neg]; ring_nf))
lemma Lk_curl_q (h : ∀ p, ¬Ev p → psi f p = 0) (k) : Lk k f = f 0 - Ew k f := Ew_tel f (fun (x, y) e => by
  --> ⊢ Gs f (x, y) = f (x, y) - cv4 4⁻¹ 4⁻¹ 0 f (x, y)
  have a (p) (n : ¬Ev p := by revert e; unfold Ev; geo) := ξ_odd n ▸ psi.eq_1 .. ▸ h p n
  --> a : ∀ (p : Site), autoParam (¬Ev p) Lk_curl_q._auto_1_3 → f (p + (1, 1)) - f p + -1 * (f (p + (0, 1)) - f (p + (1, 0))) = 0
  linear_combination (norm := pts) (a (x, y - 1) - a (x - 1, y)) / 4) k
alias_q Lk_curl_q
lemma Gs_ev_q (j : ℕ) (e : Ev z) : Gs (pw j) z = pw j z / 2 - pw (j + 1) z / 2 - z.1 * z.2 * pw (j + 1) z / (2 * (j + 1) ^ 2) := by
  have a (t) (h : ¬Ev t) : pw j (z + t) = 0 ∧ pw j (z - t) = 0 := .imp pw_zero pw_zero (by revert e h; unfold Ev; /-> t : Site  ⊢ (z.1 + z.2) % 2 = 0 → ¬(t.1 + t.2) % 2 = 0 → ¬(((z + t).1 + (z + t).2) % 2 = 0 ∧ z + t ∈ bx j) ∧ ¬(((z - t).1 + (z - t).2) % 2 = 0 ∧ z - t ∈ bx j) -/ geo)
  simp [cv4, Fin.sum_univ_four, a]; simp [pw, bw_rat, bw_up]; field_simp; /-> ⊢ 2 * (-(bw (j + 1) z.1 * bw (j + 1) z.2 * ((↑j + 1 - ↑z.1) * (↑j + 1 - ↑z.2) + (↑j + 1 + ↑z.1) * (↑j + 1 + ↑z.2))) + (↑j + 1) ^ 2 * 2 * bw j z.1 * bw j z.2) = 4 * ((↑j + 1) ^ 2 * (bw j z.1 * bw j z.2 - bw (j + 1) z.1 * bw (j + 1) z.2) - ↑z.1 * bw (j + 1) z.1 * ↑z.2 * bw (j + 1) z.2) -/ ring
alias_q Gs_ev_q
lemma Pk_zero_q (k) : Pk k 0 = 1 / 2 - pw k 0 / 2 := by simp [Pk, Gs_ev (z := 0) _ rfl, -sum_sub_distrib, sum_range_sub']; /-> ⊢ pw 0 0 / 2 = 2⁻¹ -/ simp [pw, bw]
alias_q Pk_zero_q
lemma Pk_sq_q (l : 3 ≤ k) (s) : ∑ z ∈ s, Pk k z ^ 2 ≤ 1 := by
  have h := Pk_sum k (Pk k)
  --> h : HasSum (fun z => Pk k z * Pk k z) (Lk k (Pk k))
  rw [Lk_curl fun (x, y) n => ?_, Pk_zero] at h
  --> h : HasSum (fun z => Pk k z * Pk k z) (1 / 2 - pw k 0 / 2 - Ew k (Pk k))
  · replace h (s) := sum_le_hasSum s (fun _ _ => mul_self_nonneg _) h
    --> h : ∀ (s : Finset Site), ∑ i ∈ s, Pk k i * Pk k i ≤ 1 / 2 - pw k 0 / 2 - Ew k (Pk k)
    have b (z : Site) : 0 ≤ pw k z ∧ pw k z ≤ 1 / 4 := (bw_mul le_rfl ..).imp_right (·.trans (by grw [← l]; /-> z : Site;  x✝ : bw k z.1 * bw k z.2 ≤ 1 / (↑k + 1)  ⊢ 1 / (↑3 + 1) ≤ 1 / 4 -/ norm_num))
    have := sum_le_sum (s := bx k) fun z _ => show -(pw k z * Pk k z) ≤ (Pk k z ^ 2 + pw k z) / 4 by nlinarith [b z, sq_nonneg (Pk k z + 2 * pw k z)]
    --> this : ∑ i ∈ bx k, -(pw k i * Pk k i) ≤ ∑ i ∈ bx k, (Pk k i ^ 2 + pw k i) / 4
    simp [← sq, Ew, ← sum_div, sum_add_distrib, Ew_one] at h this; /-> h : ∀ (s : Finset Site), ∑ x ∈ s, Pk k x ^ 2 ≤ 2⁻¹ - pw k 0 / 2 - ∑ z ∈ bx k, pw k z * Pk k z;  this : -∑ x ∈ bx k, pw k x * Pk k x ≤ (∑ x ∈ bx k, Pk k x ^ 2 + 1) / 4 -/ linarith [h s, h (bx k), b 0]
  --> x✝ : Site;  x y : ℤ;  n : ¬Ev (x, y)  ⊢ psi (Pk k) (x, y) = 0
  simp only [psi, Pk, ← sum_sub_distrib, mul_sum, ← sum_add_distrib, ξ_odd n]; refine sum_eq_zero fun j _ => ?_
  --> j : ℕ;  x✝ : j ∈ range k
  --> ⊢ Gs (pw j) ((x, y) + (1, 1)) - Gs (pw j) (x, y) + -1 * (Gs (pw j) ((x, y) + (0, 1)) - Gs (pw j) ((x, y) + (1, 0))) = 0
  have a (x y) (h : (x + y) % 2 = 1) : pw j (x, y) = 0 := pw_zero (by unfold Ev; /-> n : ¬Ev (x✝¹, y✝);  h : (x + y) % 2 = 1  ⊢ ¬(((x, y).1 + (x, y).2) % 2 = 0 ∧ (x, y) ∈ bx j) -/ omega)
  simp [cv4, Fin.sum_univ_four]; simp (disch := omega) only [a]; ring_nf
alias_q Pk_sq_q
lemma Pk_near_q (m : z ∈ bx 8) (o : 128 ≤ j) (l : j ≤ k) : |Pk j z - Pk k z| ≤ 2 / j := by
  obtain ⟨x, y⟩ : |(z.1 : ℝ)| ≤ 8 ∧ |(z.2 : ℝ)| ≤ 8 := by norm_cast; revert m; simp [abs_le]; /-> ⊢ z ∈ bx 8 → (-8 ≤ z.1 ∧ z.1 ≤ 8) ∧ -8 ≤ z.2 ∧ z.2 ≤ 8 -/ geo
  have B {i j} (h : i ≤ j) (m n) : |bw i m * bw j n| ≤ 1 / (i + 1) := (abs_of_nonneg (bw_mul h ..).1).trans_le (bw_mul h ..).2
  obtain ⟨t, h⟩ : ∃ t : ℕ → ℝ, ∀ j ≥ 128, |t j| ≤ 1 / (j + 1) ∧ |2 * Gs (pw j) z - (t j - t (j + 1))| ≤ 1 / (j + 1) ^ 2 := by
    by_cases e : Ev z
    --> e : Ev z
    · refine ⟨(pw · z), fun j l => ⟨B le_rfl .., le_of_eq_of_le (b := |-(z.1 * z.2 * pw (j + 1) z / (j + 1) ^ 2)|) (congrArg _ (by rw [Gs_ev j e]; field_simp; ring)) ?_⟩⟩
      --> o : 128 ≤ j✝;  l✝ : j✝ ≤ k;  l : j ≥ 128
      --> ⊢ |(-(↑z.1 * ↑z.2 * pw (j + 1) z / (↑j + 1) ^ 2))| ≤ 1 / (↑j + 1) ^ 2
      rify at l; grw [abs_neg, abs_div, abs_sq, abs_mul, abs_mul, x, y, pw, B le_rfl]; push_cast; field_simp; /-> l : 128 ≤ ↑j  ⊢ 8 ^ 2 ≤ ↑j + 1 + 1 -/ linarith
    --> e : ¬Ev z
    have a (j) : pw j z = 0 ∧ pw j (z + (1, 1)) = 0 ∧ pw j (z - (1, 1)) = 0 := .imp pw_zero (.imp pw_zero pw_zero) (by revert e; unfold Ev; /-> o : 128 ≤ j✝;  l : j✝ ≤ k  ⊢ ¬(z.1 + z.2) % 2 = 0 → ¬((z.1 + z.2) % 2 = 0 ∧ z ∈ bx j) ∧ ¬(((z + (1, 1)).1 + (z + (1, 1)).2) % 2 = 0 ∧ z + (1, 1) ∈ bx j) ∧ ¬(((z - (1, 1)).1 + (z - (1, 1)).2) % 2 = 0 ∧ z - (1, 1) ∈ bx j) -/ geo)
    have b (j) : Gs (pw j) z = (bw j z.2 * bw (j + 1) z.1 - bw j z.1 * bw (j + 1) z.2) / 2 := by simp [cv4, Fin.sum_univ_four, a]; simp [pw, bw]; /-> ⊢ 4⁻¹ * (bw j (z.1 + 1) * bw j z.2 + bw j (z.1 - 1) * bw j z.2) + -(4⁻¹ * (bw j z.1 * bw j (z.2 + 1) + bw j z.1 * bw j (z.2 - 1))) = (bw j z.2 * ((bw j (z.1 - 1) + bw j (z.1 + 1)) / 2) - bw j z.1 * ((bw j (z.2 - 1) + bw j (z.2 + 1)) / 2)) / 2 -/ ring
    have c (j : ℕ) (m : ℤ) : bw j m = (1 + (1 - m ^ 2 / (j + 2)) / (j + 1)) * bw (j + 1 + 1) m := by
      nth_rw 1 [← add_sub_cancel_right m 1, bw_rat, bw_up]; push_cast; field_simp; /-> ⊢ (↑j + 1 + (↑m + 1)) * (↑j + 1 + 1 - ↑m) * bw (j + 1 + 1) m * (↑j + 2) = (↑j + 1 + 1) * bw (j + 1 + 1) m * ((↑j + 1) * (↑j + 2) + (↑j + 2 - ↑m ^ 2)) -/ ring
    have d {a b c : ℝ} (h : 0 ≤ a ∧ a ≤ c) (k : 0 ≤ b ∧ b ≤ c) : |(a - b) / 2| ≤ c := abs_le.2 ⟨by linarith, by linarith⟩
    refine ⟨fun j => Gs (pw j) z, fun j l => ?_⟩; simp only [b]
    --> o : 128 ≤ j✝;  l✝ : j✝ ≤ k;  l : j ≥ 128
    --> ⊢ |(bw j z.2 * bw (j + 1) z.1 - bw j z.1 * bw (j + 1) z.2) / 2| ≤ 1 / (↑j + 1) ∧ |2 * ((bw j z.2 * bw (j + 1) z.1 - bw j z.1 * bw (j + 1) z.2) / 2) - ((bw j z.2 * bw (j + 1) z.1 - bw j z.1 * bw (j + 1) z.2) / 2 - (bw (j + 1) z.2 * bw (j + 1 + 1) z.1 - bw (j + 1) z.1 * bw (j + 1 + 1) z.2) / 2)| ≤ 1 / (↑j + 1) ^ 2
    have u {m : ℤ} (h : |(m : ℝ)| ≤ 8) (n) : (1 - m ^ 2 / (j + 2)) / (j + 1) * (bw (j + 1) n * bw (j + 1 + 1) m) ∈ Set.Icc (0 : ℝ) (1 / (j + 1) ^ 2) := by
      obtain ⟨p, q⟩ := bw_mul (j + 1).le_succ n m
      --> p : 0 ≤ bw (j + 1) n * bw (j + 1).succ m;  q : bw (j + 1) n * bw (j + 1).succ m ≤ 1 / (↑(j + 1) + 1)
      refine ⟨mul_nonneg ?_ p, ?_⟩; rify at l; grw [← sq_abs, h]; field_simp; /-> l : 128 ≤ ↑j  ⊢ 0 * (↑j + 2) * (↑j + 1) ≤ ↑j + 2 - 8 ^ 2 -/ linarith
      --> ⊢ (1 - ↑m ^ 2 / (↑j + 2)) / (↑j + 1) * (bw (j + 1) n * bw (j + 1 + 1) m) ≤ 1 / (↑j + 1) ^ 2
      grw [← sq_nonneg (m : ℝ), zero_div, sub_zero, q]; push_cast; field_simp; /-> ⊢ ↑j + 1 ≤ ↑j + 1 + 1 -/ simp
    exact ⟨d (bw_mul j.le_succ ..) (bw_mul j.le_succ ..), (congrArg _ (by rw [c j, c j]; ring)).trans_le (d (u y z.1) (u x z.2))⟩
  have : |2 * (Pk k z - Pk j z) - (t j - t k)| ≤ 1 / j - 1 / k := by
    induction k, l using Nat.le_induction; simp; rename_i k l ih
    --> ih : |2 * (Pk k z - Pk j z) - (t j - t k)| ≤ 1 / ↑j - 1 / ↑k
    --> ⊢ |2 * (Pk (k + 1) z - Pk j z) - (t j - t (k + 1))| ≤ 1 / ↑j - 1 / ↑(k + 1)
    refine (congrArg _ (by simp only [Pk, sum_range_succ]; ring)).trans_le ((norm_add_le_of_le (E := ℝ) ih (h k (o.trans l)).2).trans ?_)
    --> ⊢ 1 / ↑j - 1 / ↑k + 1 / (↑k + 1) ^ 2 ≤ 1 / ↑j - 1 / ↑(k + 1)
    have : 0 < k := by omega
    rw [sub_add]; gcongr; push_cast; field_simp; /-> ⊢ ↑k * (↑k + 1) ≤ (↑k + 1) ^ 2 - ↑k -/ linarith
  have u (k) (l : j ≤ k) : |t k| ≤ 1 / j := by grw [(h k (o.trans l)).1, ← l]; gcongr; /-> ⊢ ↑j ≤ ↑j + 1 -/ simp
  simp only [abs_le, div_eq_mul_inv] at u this ⊢; /-> u : ∀ (k : ℕ), j ≤ k → -(1 * (↑j)⁻¹) ≤ t k ∧ t k ≤ 1 * (↑j)⁻¹;  this : -(1 * (↑j)⁻¹ - 1 * (↑k)⁻¹) ≤ 2 * (Pk k z - Pk j z) - (t j - t k) ∧ 2 * (Pk k z - Pk j z) - (t j - t k) ≤ 1 * (↑j)⁻¹ - 1 * (↑k)⁻¹  ⊢ -(2 * (↑j)⁻¹) ≤ Pk j z - Pk k z ∧ Pk j z - Pk k z ≤ 2 * (↑j)⁻¹ -/ constructor <;> linarith [u k l, u j le_rfl, k.cast_nonneg (α := ℝ) |> inv_nonneg.2]
alias_q Pk_near_q
lemma virial_q : sS (0, -1) (1, 0) 0 0 = 1 / 2 := by
  set M := sS (0, -1) (1, 0)
  --> ⊢ M 0 0 = 1 / 2
  have e (x y : Site) : M x y = sk M ((y.1 + y.2) % 2) (x - y) := (sS_tr _ _ (((y.1 + y.2) % 2, 0) - y) (by unfold Ev; geo)).symm.trans (by unfold sk; /-> x y : Site  ⊢ sS (0, -1) (1, 0) (((y.1 + y.2) % 2, 0) - y + x) (((y.1 + y.2) % 2, 0) - y + y) = M (x - y + ((y.1 + y.2) % 2, 0)) ((y.1 + y.2) % 2, 0) -/ congr 1 <;> abel)
  have D (x) : psi (M x) 0 = psi (fun y => sk dl 0 (x - y)) 0 := by
    simpa [M, sS, SS_comm (k := (1, 0)), sk, dl, sub_eq_zero, eq_comm (a := x)] using! div_sS (l := (0, -1)) (y := x) (p := 0) rfl
  have C (c : ℤ) (p) (h : ¬Ev (p + (c, 0))) := show psi (M · (c, 0)) _ = 0 from curl_sS h
  --> C : ∀ (c : ℤ) (p : ℤ × ℤ), ¬Ev (p + (c, 0)) → psi (fun x => M x (c, 0)) (p + (c, 0)) = 0
  simp +contextual only [psi, e, ξ_odd, not_false_eq_true] at C D
  --> C : ∀ (c : ℤ) (p : ℤ × ℤ), ¬Ev (p + (c, 0)) → sk M ((c + 0) % 2) (p + (c, 0) + (1, 1) - (c, 0)) - sk M ((c + 0) % 2) (p + (c, 0) - (c, 0)) + -1 * (sk M ((c + 0) % 2) (p + (c, 0) + (0, 1) - (c, 0)) - sk M ((c + 0) % 2) (p + (c, 0) + (1, 0) - (c, 0))) = 0
  --> D : ∀ (x : Site), sk M (((0 + (1, 1)).1 + (0 + (1, 1)).2) % 2) (x - (0 + (1, 1))) - sk M ((0.1 + 0.2) % 2) (x - 0) + ξ true 0 * (sk M (((0 + (0, 1)).1 + (0 + (0, 1)).2) % 2) (x - (0 + (0, 1))) - sk M (((0 + (1, 0)).1 + (0 + (1, 0)).2) % 2) (x - (0 + (1, 0)))) = sk dl 0 (x - (0 + (1, 1))) - sk dl 0 (x - 0) + ξ true 0 * (sk dl 0 (x - (0 + (0, 1))) - sk dl 0 (x - (0 + (1, 0))))
  have := ((dc_dl _).ew 0).lin (((dc_all (0, -1) (1, 0)).ew 0).lin ((dc_all (0, -1) (1, 0)).ew 1) 1) (-1) |>.congr (f₂ := fun _ => sk M 0 0 + sk M 1 0 - sk dl 0 0) fun k => by
    --> k : ℕ
    --> ⊢ -1 * Ew k (sk dl 0) + (1 * Ew k (sk (sS (0, -1) (1, 0)) 0) + Ew k (sk (sS (0, -1) (1, 0)) 1)) = sk M 0 0 + sk M 1 0 - sk dl 0 0
    have := Ew_tel (g := 0) (sk M 0 + sk M 1 - sk dl 0) (fun (x, y) h => by
      --> x✝ : Site;  x y : ℤ;  h : Ev (x, y)
      --> ⊢ 0 (x, y) = (sk M 0 + sk M 1 - sk dl 0) (x, y) - cv4 4⁻¹ 4⁻¹ 0 (sk M 0 + sk M 1 - sk dl 0) (x, y)
      have C (c p) (h : (p.1 + p.2 + c) % 2 = 1 := by omega) := C c (p : Site) (by unfold Ev; /-> c : ℤ;  p : Site;  h : (p.1 + p.2 + c) % 2 = 1  ⊢ ¬((p + (c, 0)).1 + (p + (c, 0)).2) % 2 = 0 -/ geo)
      --> C : ∀ (c : ℤ) (p : Site), autoParam ((p.1 + p.2 + c) % 2 = 1) virial_q._auto_1_11 → …
      have Z (x y) (h : (x + y) % 2 = 1 := by omega) : sk dl 0 (x, y) = 0 := if_neg (by geo)
      linear_combination (norm := pts) (Z (x + 1) y + Z (x - 1) y - Z x (y + 1) - Z x (y - 1)) / -2 + (D (x, y) - D (x + 1, y + 1) + D (x + 1, y) - D (x, y + 1) + C 1 (x, y) - C 1 (x - 1, y - 1) - C 0 (x - 1, y) + C 0 (x, y - 1)) / 4) k
    --> this : ∑ j ∈ range k, Ew j 0 = (sk M 0 + sk M 1 - sk dl 0) 0 - Ew k (sk M 0 + sk M 1 - sk dl 0)
    simp [Ew, mul_add, mul_sub, sum_add_distrib] at this ⊢; /-> this : 0 = sk M 0 0 + sk M 1 0 - sk dl 0 0 - (∑ x ∈ bx k, pw k x * sk M 0 x + ∑ x ∈ bx k, pw k x * sk M 1 x - ∑ x ∈ bx k, pw k x * sk dl 0 x)  ⊢ -∑ z ∈ bx k, pw k z * sk dl 0 z + (∑ z ∈ bx k, pw k z * sk (sS (0, -1) (1, 0)) 0 z + ∑ z ∈ bx k, pw k z * sk (sS (0, -1) (1, 0)) 1 z) = sk M 0 0 + sk M 1 0 - sk dl 0 0 -/ linarith
  --> this : Tendsto (fun x => sk M 0 0 + sk M 1 0 - sk dl 0 0) atTop (𝓝 0)
  have := tendsto_const_nhds_iff.1 this
  --> this : sk M 0 0 + sk M 1 0 - sk dl 0 0 = 0
  have r := (sy_θ true).ω fun x => Ac (0, -1) (bd 0) x * Ac (1, 0) (bd 0) x
  --> r : (ω fun x => Ac (0, -1) (bd 0) (θ true x) * Ac (1, 0) (bd 0) (θ true x)) = ω fun x => Ac (0, -1) (bd 0) x * Ac (1, 0) (bd 0) x
  have e := e (0, -1) (0, -1)
  --> e : M (0, -1) (0, -1) = sk M (((0, -1).1 + (0, -1).2) % 2) ((0, -1) - (0, -1))
  simp [sk, dl, Prod.mk_zero_zero, Ac_th, ts, th, M, sS, SS] at this r e ⊢; /-> this : ((ω fun x => Ac (0, -1) (bd 0) x * Ac (1, 0) (bd 0) x) + ω fun x => Ac (0, -1) (bd (1, 0)) x * Ac (1, 0) (bd (1, 0)) x) - 1 = 0;  r : (ω fun x => Ac (0, -1) (bd (0, -1)) x * Ac (1, 0) (bd (0, -1)) x) = …;  e : (ω fun x => Ac (0, -1) (bd (0, -1)) x * Ac (1, 0) (bd (0, -1)) x) = ω fun x => Ac (0, -1) (bd (1, 0)) x * Ac (1, 0) (bd (1, 0)) x  ⊢ (ω fun x => Ac (0, -1) (bd 0) x * Ac (1, 0) (bd 0) x) = 2⁻¹ -/ linarith
alias_q virial_q
lemma Lk_lim_q (a) : Tendsto (Lk · (sS (1, a) (1, a) · 0)) atTop (𝓝 (1 / 2 - a + (a ^ 2 + 3 / 2) * m2)) := by
  refine tendsto_sub_nhds_zero_iff.1 ((((dc_all (0, -1) (1, a)).ew 0).lin (((dc_dl _).ew 0).lin tendsto_const_nhds ((a - 1 - 3 * m2) / 2)) a).congr fun k => ?_)
  --> k : ℕ
  --> ⊢ a * Ew k (sk (sS (0, -1) (1, a)) 0) + ((a - 1 - 3 * m2) / 2 * Ew k (sk dl 0) + 0) = (Lk k fun x => sS (1, a) (1, a) x 0) - (1 / 2 - a + (a ^ 2 + 3 / 2) * m2)
  have u : Lk k (sS (1, a) (1, a) · 0) = (1 + 3 * m2 - a) * Lk k (dl · 0) - a * Lk k (sS (0, -1) (1, a) · 0) := by
    simp only [Lk, Ew, mul_sum, ← sum_sub_distrib, mul_left_comm _ (pw ..), ← mul_sub]
    --> ⊢ ∑ j ∈ range k, ∑ z ∈ bx j, pw j z * Gs (fun x => sS (1, a) (1, a) x 0) z = ∑ x ∈ range k, ∑ x_1 ∈ bx x, pw x x_1 * ((1 + 3 * m2 - a) * Gs (fun x => dl x 0) x_1 - a * Gs (fun x => sS (0, -1) (1, a) x 0) x_1)
    refine sum_congr rfl fun j _ => Ew_congr fun (x, y) e => ?_
    --> j : ℕ;  x✝¹ : j ∈ range k;  x✝ : Site;  x y : ℤ;  e : Ev (x, y)
    --> ⊢ Gs (fun x => sS (1, a) (1, a) x 0) (x, y) = (1 + 3 * m2 - a) * Gs (fun x => dl x 0) (x, y) - a * Gs (fun x => sS (0, -1) (1, a) x 0) (x, y)
    have d (p) (n : Ev p := by revert e; unfold Ev; geo) := n.ξ ▸ psi.eq_1 .. ▸ psi.eq_1 .. ▸ div_sS (l := (1, a)) (y := 0) n
    --> d : ∀ (p : Site), autoParam (Ev p) Lk_lim_q._auto_1_7 → sS (1, 0) (1, a) (p + (1, 1)) 0 - sS (1, 0) (1, a) p 0 + 1 * (sS (1, 0) (1, a) (p + (0, 1)) 0 - sS (1, 0) (1, a) (p + (1, 0)) 0) = ((1, a).1 * (1 + 3 * m2) - (1, a).2) * (dl (p + (1, 1)) 0 - dl p 0 + 1 * (dl (p + (0, 1)) 0 - dl (p + (1, 0)) 0))
    simp only [sS_lin a 0]
    --> ⊢ Gs (fun x => (0 - a) * sS (0, -1) (1, a) x 0 + sS (1, 0) (1, a) x 0) (x, y) = …
    linear_combination (norm := pts) (d (x - 1, y - 1) - d (x, y)) / 4
  have v : sS (0, -1) (1, a) 0 0 = 1 / 2 - a * m2 := by
    rw [← virial, ← ω_sq (bd 0)]; simp (disch := fun_prop) only [sS, SS, ← ω_cmul, ← ω_sub]; /-> ⊢ (ω fun x => Ac (0, -1) (bd 0) x * Ac (1, a) (bd 0) x) = ω fun x => Ac (0, -1) (bd 0) x * Ac (1, 0) (bd 0) x - a * η (bd 0) x ^ 2 -/ exact ω_congr fun x => by simp only [Ac]; /-> x : Ω  ⊢ (0 * (η (bd 0) x + η (bd 0) x ^ 3) - -1 * η (bd 0) x) * (1 * (η (bd 0) x + η (bd 0) x ^ 3) - a * η (bd 0) x) = (0 * (η (bd 0) x + η (bd 0) x ^ 3) - -1 * η (bd 0) x) * (1 * (η (bd 0) x + η (bd 0) x ^ 3) - 0 * η (bd 0) x) - a * η (bd 0) x ^ 2 -/ ring
  rw [u, ← (Pk_sum ..).tsum_eq, Lk_curl fun _ => curl_sS, v]; simp [Ew, sk, dl, Pk_zero, Prod.mk_zero_zero, mem_bx]; /-> ⊢ a * ∑ x ∈ bx k, pw k x * sS (0, -1) (1, a) x 0 + (a - 1 - 3 * m2) / 2 * pw k 0 = (1 + 3 * m2 - a) * (2⁻¹ - pw k 0 / 2) - a * (2⁻¹ - a * m2 - ∑ x ∈ bx k, pw k x * sS (0, -1) (1, a) x 0) - (2⁻¹ - a + (a ^ 2 + 3 / 2) * m2) -/ ring
alias_q Lk_lim_q
lemma gmove_q (a) (o : 128 ≤ j) (p : 0 < ε) : ∀ᶠ L in atTop, |∑ z ∈ bx 8, Pk j z * sS (1, a) (1, a) z 0 - (1 / 2 - a + (a ^ 2 + 3 / 2) * m2)| ≤
    2 / j * (sS (1, a) (1, a) 0 0 / 4 + 25 * NN (1, a) 0 + 289 * NN (1, a) 1) + 13 * ∑ i ∈ range L, NN (1, a) (4 + i) + ε := by
  obtain ⟨k, l, h⟩ := ((eventually_ge_atTop j).and (Metric.tendsto_nhds.1 (Lk_lim a) ε p)).exists
  --> k : ℕ;  l : j ≤ k
  --> h : dist (Lk k fun x => sS (1, a) (1, a) x 0) (1 / 2 - a + (a ^ 2 + 3 / 2) * m2) < ε
  have B (i z) (h : z ∉ bx (2 * i)) : |sS (1, a) (1, a) z 0| ≤ NN (1, a) i := SS_le <| by
    --> i : ℕ;  z : Site;  h : z ∉ bx (2 * i)  ⊢ 4 * i < nm (mid (bd z) - mid (bd 0))
    rw [bd]; /-> ⊢ 4 * i < nm (mid (((z.1 + z.2 + 1) / 2, (z.2 - z.1) / 2), decide (Ev z)) - mid (bd 0)) -/ cases k : decide (Ev z) <;> revert h k <;> unfold nm mid bd dir Ev <;> geo
  have A := NN_anti (1, a); have Z := NN_nn (1, a)
  --> A : Antitone (NN (1, a));  Z : ∀ (i : ℕ), 0 ≤ NN (1, a) i
  have S {i j} (h : i ≤ j) : bx i ⊆ bx j := by geo
  filter_upwards [((Tendsto.comp (Pk_sum k (sS (1, a) (1, a) · 0)) (tendsto_atTop_finset_of_monotone (f := fun L => bx (2 * (4 + L))) (fun _ _ _ => S (by omega))
    fun z => ⟨nm z, by unfold nm; geo⟩)).dist tendsto_const_nhds).eventually_le_const h] with L h
  --> L : ℕ
  --> h : dist (((fun s => ∑ b ∈ s, Pk k b * sS (1, a) (1, a) b 0) ∘ fun L => bx (2 * (4 + L))) L) (1 / 2 - a + (a ^ 2 + 3 / 2) * m2) ≤ ε
  have F : 0 ≤ sS (1, a) (1, a) 0 0 := ω_nn fun _ => mul_self_nonneg _
  generalize NN _ = N, sS _ _ = f at *
  --> N : ℕ → ℝ;  f : Site → Site → ℝ
  --> h✝ : dist (Lk k fun x => f x 0) (1 / 2 - a + (a ^ 2 + 3 / 2) * m2) < ε
  --> B : ∀ (i : ℕ), ∀ z ∉ bx (2 * i), |f z 0| ≤ N i;  A : Antitone N;  Z : ∀ (i : ℕ), 0 ≤ N i
  --> h : dist (((fun s => ∑ b ∈ s, Pk k b * f b 0) ∘ fun L => bx (2 * (4 + L))) L) (1 / 2 - a + (a ^ 2 + 3 / 2) * m2) ≤ ε
  --> F : 0 ≤ f 0 0
  --> ⊢ |∑ z ∈ bx 8, Pk j z * f z 0 - (1 / 2 - a + (a ^ 2 + 3 / 2) * m2)| ≤ 2 / ↑j * (f 0 0 / 4 + 25 * N 0 + 289 * N 1) + 13 * ∑ i ∈ range L, N (4 + i) + ε
  have T (L : ℕ) : ∑ z ∈ bx (2 * (4 + L)), f z 0 ^ 2 - ∑ z ∈ bx 8, f z 0 ^ 2 ≤ (13 * ∑ i ∈ range L, N (4 + i)) ^ 2 := by
    induction L; simp; rename_i L ih
    --> ih : ∑ z ∈ bx (2 * (4 + L)), f z 0 ^ 2 - ∑ z ∈ bx 8, f z 0 ^ 2 ≤ (13 * ∑ i ∈ range L, N (4 + i)) ^ 2
    --> ⊢ ∑ z ∈ bx (2 * (4 + (L + 1))), f z 0 ^ 2 - ∑ z ∈ bx 8, f z 0 ^ 2 ≤ (13 * ∑ i ∈ range (L + 1), N (4 + i)) ^ 2
    have a := sum_le_sum (s := bx (2 * (4 + (L + 1))) \ bx (2 * (4 + L))) fun z m => pow_le_pow_left₀ (by simp) (B _ z (mem_sdiff.1 m).2) 2
    --> h✝ : dist (Lk k fun x => f x 0) (1 / 2 - a✝ + (a✝ ^ 2 + 3 / 2) * m2) < ε
    --> h : dist … (1 / 2 - a✝ + (a✝ ^ 2 + 3 / 2) * m2) ≤ ε
    --> a : ∑ i ∈ bx (2 * (4 + (L + 1))) \ bx (2 * (4 + L)), |f i 0| ^ 2 ≤ ∑ i ∈ bx (2 * (4 + (L + 1))) \ bx (2 * (4 + L)), N (4 + L) ^ 2
    have b := sum_le_sum (s := range L) fun i m => A (add_le_add_right (mem_range.1 m).le 4)
    --> b : ∑ i ∈ range L, N (4 + L) ≤ ∑ i ∈ range L, N (4 + i)
    simp (disch := exact S (by omega)) only [sum_sdiff_eq_sub] at a; simp [card_bx, sum_range_succ] at a b ⊢
    --> a : ∑ x ∈ bx (2 * (4 + (L + 1))), f x 0 ^ 2 ≤ (2 * (2 * (4 + (↑L + 1))) + 1) ^ 2 * N (4 + L) ^ 2 - (2 * (2 * (4 + ↑L)) + 1) ^ 2 * N (4 + L) ^ 2 + ∑ x ∈ bx (2 * (4 + L)), f x 0 ^ 2
    --> b : ↑L * N (4 + L) ≤ ∑ i ∈ range L, N (4 + i)
    --> ⊢ … ≤ (13 * (∑ i ∈ range L, N (4 + i) + N (4 + L))) ^ 2 + ∑ z ∈ bx 8, f z 0 ^ 2
    nlinarith [mul_le_mul_of_nonneg_left b (Z (4 + L)), sq_nonneg (N (4 + L)), show 0 ≤ L * N (4 + L) ^ 2 by positivity]
  grw [abs_sub_le _ (∑ z ∈ bx (2 * (4 + L)), Pk k z * f z 0), abs_sub_le _ (∑ z ∈ bx 8, Pk k z * f z 0)]
  --> ⊢ |∑ z ∈ bx 8, Pk j z * f z 0 - ∑ z ∈ bx 8, Pk k z * f z 0| + |∑ z ∈ bx 8, Pk k z * f z 0 - ∑ z ∈ bx (2 * (4 + L)), Pk k z * f z 0| + |∑ z ∈ bx (2 * (4 + L)), Pk k z * f z 0 - (1 / 2 - a + (a ^ 2 + 3 / 2) * m2)| ≤ …
  gcongr ?_ + ?_ + ?_; rotate_left
  --> ⊢ |∑ z ∈ bx 8, Pk k z * f z 0 - ∑ z ∈ bx (2 * (4 + L)), Pk k z * f z 0| ≤ 13 * ∑ i ∈ range L, N (4 + i)
  · refine abs_le_of_sq_le_sq ?_ (by grw [← Z]; /-> ⊢ 0 ≤ 13 * ∑ i ∈ range L, 0 -/ simp)
    --> ⊢ (∑ z ∈ bx 8, Pk k z * f z 0 - …) ^ 2 ≤ (13 * ∑ i ∈ range L, N (4 + i)) ^ 2
    grw [sub_sq_comm, ← T, ← sum_sdiff_eq_sub (S (by omega)), ← sum_sdiff_eq_sub (S (by omega)), sum_mul_sq_le_sq_mul_sq, Pk_sq (by omega), one_mul]
  --> ⊢ |∑ z ∈ bx (2 * (4 + L)), Pk k z * f z 0 - (1 / 2 - a + (a ^ 2 + 3 / 2) * m2)| ≤ ε
  · exact h
  --> ⊢ |∑ z ∈ bx 8, Pk j z * f z 0 - ∑ z ∈ bx 8, Pk k z * f z 0| ≤ 2 / ↑j * (f 0 0 / 4 + 25 * N 0 + 289 * N 1)
  rw [← sum_sub_distrib]
  --> ⊢ |∑ x ∈ bx 8, (Pk j x * f x 0 - Pk k x * f x 0)| ≤ 2 / ↑j * (f 0 0 / 4 + 25 * N 0 + 289 * N 1)
  refine (norm_sum_le_of_le (E := ℝ) (n := fun z => 2 / j * ((if z = 0 then f 0 0 / 4 else 0) + (if z ∈ bx 2 then N 0 else 0) + N 1)) _ fun z m => ?_).trans ?_
  --> z : Site;  m : z ∈ bx 8
  --> ⊢ ‖Pk j z * f z 0 - Pk k z * f z 0‖ ≤ 2 / ↑j * (((if z = 0 then f 0 0 / 4 else 0) + if z ∈ bx 2 then N 0 else 0) + N 1)
  · rw [← sub_mul, Real.norm_eq_abs, abs_mul]; by_cases e : z = 0
    --> e : z = 0  ⊢ |Pk j z - Pk k z| * |f z 0| ≤ …
    · have b (k) (l : j ≤ k) : 0 ≤ pw k 0 ∧ pw k 0 ≤ 1 / j := (bw_mul le_rfl ..).imp_right (·.trans (by grw [← l]; gcongr; /-> l✝ : j ≤ k✝;  h✝ : dist (Lk k✝ fun x => f x 0) (1 / 2 - a + (a ^ 2 + 3 / 2) * m2) < ε;  h : dist (((fun s => ∑ b ∈ s, Pk k✝ b * f b 0) ∘ fun L => bx (2 * (4 + L))) L) (1 / 2 - a + (a ^ 2 + 3 / 2) * m2) ≤ ε;  x✝ : bw k 0.1 * bw k 0.2 ≤ 1 / (↑k + 1)  ⊢ ↑j ≤ ↑j + 1 -/ simp))
      grw [if_pos e, e, Pk_zero, Pk_zero, ← Z 1, if_pos (by geo), ← Z 0, sub_sub_sub_cancel_left, ← sub_div, abs_div, abs_of_nonneg F,
        abs_sub_le_of_nonneg_of_le (b k l).1 (b k l).2 (b j le_rfl).1 (b j le_rfl).2]; simp; ring_nf; /-> ⊢ (↑j)⁻¹ * f 0 0 * (1 / 2) ≤ (↑j)⁻¹ * f 0 0 * (1 / 2) -/ rfl
    --> e : ¬z = 0  ⊢ |Pk j z - Pk k z| * |f z 0| ≤ …
    grw [Pk_near m o l, if_neg e]; gcongr; split_ifs with n; linarith [Z 1, B 0 z (by revert e; geo)]; /-> n : z ∉ bx 2  ⊢ |f z 0| ≤ 0 + 0 + N 1 -/ simpa using B 1 z n
  --> ⊢ ∑ b ∈ bx 8, 2 / ↑j * (((if b = 0 then f 0 0 / 4 else 0) + if b ∈ bx 2 then N 0 else 0) + N 1) ≤ …
  rw [← mul_sum]; /-> ⊢ 2 / ↑j * ∑ i ∈ bx 8, (((if i = 0 then f 0 0 / 4 else 0) + if i ∈ bx 2 then N 0 else 0) + N 1) ≤ … -/ simp [sum_add_distrib, inter_eq_right.2 (@S 2 8 (by simp)), card_bx, mem_bx (p := 0)]
alias_q gmove_q
end
end El

end
end

section

noncomputable section
namespace El
open MeasureTheory ProbabilityTheory Filter Topology Finset
open scoped ENNReal ComplexConjugate
set_option autoImplicit false
attribute [-simp] product_singleton Nat.cast_natAbs Int.natCast_natAbs
section
structure Gn where
  n : ℕ
  r : ℕ → Site
  s : ℕ → ℕ
  x : ℕ → Site
  c : ℕ → ℝ
variable {S T : Site → Site → ℝ} {d : Bool} {u v : Gn} {σ : ℕ} {f g : Site → ℝ}
noncomputable def cf (o : Bool) (b : Site) (e : Bool) : ℝ := if e then if o ∧ b ≠ 0 then -1 else 0 else 1
namespace Gn
variable (u)
noncomputable def a (t : ℕ) := u.r (u.s t)
noncomputable def b (t : ℕ) := u.r (1 - u.s t)
noncomputable def fa (t : ℕ) (e : Bool) := if e then u.b t else 0
noncomputable def ev (o : Bool) (L : ℕ) (f : Site → ℝ) : ℝ := ∑ t ∈ range u.n, u.c t * ∑ e, cf o (u.b t) e * rs L (u.a t) f (u.x t + L • u.fa t e)
noncomputable def Up (d : Bool) : Prop := ∀ s < 2, u.r s = 0 ∨ nm (u.r s) = 2 ∧ 0 < dep d (u.r s)
noncomputable def Nl (σ : ℕ) : Prop := ∃ p : Site, (p.1 + p.2 + σ) % 2 = 0 ∧ (∀ t < u.n, u.s t < 2) ∧
  ∀ f : Site → ℝ, ∑ t ∈ range u.n, u.c t * (f (u.x t) - if u.b t = 0 then 0 else f (u.x t + u.b t)) = psi f p
noncomputable def Ok (d : Bool) : Prop := u.Up d ∧ ∀ t ∈ range u.n, u.s t < 2
end Gn
lemma Gn.Up.ev_q (h : u.Up d) (s) (l : s < 2) : Ev (u.r s) ∧ 0 ≤ dep d (u.r s) := by rcases h s l with h | h; simp [h, dep]; /-> h : nm (u.r s) = 2 ∧ 0 < dep d (u.r s) -/ exact ⟨Ry.ev (.inr h.1), h.2.le⟩
alias_q Gn.Up.ev_q
lemma dep_add_q (x y) : dep d (x + y) = dep d x + dep d y := by unfold dep; /-> ⊢ (if d = true then (x + y).2 else (x + y).2 - (x + y).1) = (if d = true then x.2 else x.2 - x.1) + if d = true then y.2 else y.2 - y.1 -/ cases d <;> geo
alias_q dep_add_q
lemma dep_mul_q (n : ℕ) (x) : dep d (n • x) = n * dep d x := by cases d <;> simp [dep, mul_sub]
alias_q dep_mul_q
lemma Gn.Nl.ev_q (h : u.Nl σ) (k : u.Up d) (L) : ∃ (s : Finset (ℕ × ℕ)) (p : _ → Site), (∀ i, ((p i).1 + (p i).2 + σ) % 2 = 0) ∧ ∀ f, u.ev true L f = ∑ i ∈ s, psi f (p i) := by
  obtain ⟨p, e, l, h⟩ := h
  --> p : Site;  e : (p.1 + p.2 + ↑σ) % 2 = 0;  l : ∀ t < u.n, u.s t < 2
  --> h : ∀ (f : Site → ℝ), ∑ t ∈ range u.n, u.c t * (f (u.x t) - if u.b t = 0 then 0 else f (u.x t + u.b t)) = psi f p
  obtain ⟨z, o, hz⟩ : ∃ z : ℕ × ℕ → Site, (∀ i, Ev (z i)) ∧ ∀ i, z i = i.1 • u.r 0 + i.2 • u.r 1 := ⟨_, fun i => by
    --> i : ℕ × ℕ  ⊢ Ev (i.1 • u.r 0 + i.2 • u.r 1)
    have := (k.ev 0 two_pos).1.smul i.1; have := (k.ev 1 one_lt_two).1.smul i.2; simp only [Ev, Prod.fst_add, Prod.snd_add] at *; omega, fun _ => rfl⟩
  refine ⟨range (ln L (u.r 0)) ×ˢ range (ln L (u.r 1)), (p + z ·), fun i => by have := o i; revert this; unfold Ev; geo, fun f => ?_⟩
  --> f : Site → ℝ
  --> ⊢ u.ev true L f = ∑ i ∈ range (ln L (u.r 0)) ×ˢ range (ln L (u.r 1)), psi f ((fun x => p + z x) i)
  simp only [show ∀ i, psi f (p + z i) = psi (f <| · + z i) p by simp [psi, (o _).ξ, add_right_comm p (z _)], ← h]
  --> ⊢ u.ev true L f = ∑ x ∈ …, ∑ t ∈ range u.n, u.c t * (f (u.x t + z x) - if u.b t = 0 then 0 else f (u.x t + u.b t + z x))
  rw [sum_comm]; refine sum_congr rfl fun t m => .trans (congrArg _ ?_) (mul_sum ..)
  --> t : ℕ;  m : t ∈ range u.n
  --> ⊢ ∑ e, cf true (u.b t) e * rs L (u.a t) f (u.x t + L • u.fa t e) = ∑ i ∈ …, (f (u.x t + z i) - if u.b t = 0 then 0 else f (u.x t + u.b t + z i))
  trans rs L (u.b t) (rs L (u.a t) f) (u.x t) - if u.b t = 0 then 0 else rs L (u.b t) (rs L (u.a t) f) (u.x t + u.b t)
  --> ⊢ … = rs L (u.b t) (rs L (u.a t) f) (u.x t) - if u.b t = 0 then 0 else rs L (u.b t) (rs L (u.a t) f) (u.x t + u.b t)
  · split_ifs with n <;> simp [cf, Gn.fa, n, rs_sub, neg_add_eq_sub]
  --> ⊢ (rs L (u.b t) (rs L (u.a t) f) (u.x t) - if u.b t = 0 then 0 else rs L (u.b t) (rs L (u.a t) f) (u.x t + u.b t)) = …
  rw [show rs L (u.b t) (rs L (u.a t) f) = rs L (u.r 0) (rs L (u.r 1) f) by
    have := l t (mem_range.1 m); unfold Gn.a Gn.b; interval_cases u.s t; exact funext (rs_comm _ _ _ _); /-> this : 1 < 2  ⊢ rs L (u.r (1 - 1)) (rs L (u.r 1) f) = rs L (u.r 0) (rs L (u.r 1) f) -/ rfl]
  --> ⊢ (rs L (u.r 0) (rs L (u.r 1) f) (u.x t) - if u.b t = 0 then 0 else rs L (u.r 0) (rs L (u.r 1) f) (u.x t + u.b t)) = …
  simp [rs, sum_product, hz, add_assoc]
alias_q Gn.Nl.ev_q
noncomputable def QQ (S : Site → Site → ℝ) (d : Bool) (a x b y : Site) (L : ℕ) : ℝ := rs L a (fun x => rs L b (fun y => ts d y * S x (th d y)) y) x
lemma Ker.QQ_q (h : Ker S) (a x y p) {b q} (e : Ev b) (k : Ev q) (L : ℕ) :
    QQ S d a (x + L • p) b (y + L • q) L = ts d y * El.VV S (y.1 + y.2 + d.toNat) a (tl d b) (x - th d y + L • (p + tl d q)) L := by
  simp only [El.QQ, El.VV, rs, mul_sum, show ln L (tl d b) = ln L b from if_congr (by unfold tl; cases d <;> geo) rfl rfl]; congr! 3 with i _ j
  --> i : ℕ;  a✝¹ : i ∈ range (ln L a);  j : ℕ;  a✝ : j ∈ range (ln L b)
  --> ⊢ ts d (y + L • q + j • b) = ts d y
  · simp only [ts, ξ_add, (e.smul _).ξ, (k.smul _).ξ, mul_one]
  --> i : ℕ;  a✝¹ : i ∈ range (ln L a);  j : ℕ;  a✝ : j ∈ range (ln L b)
  --> ⊢ S (x + L • p + i • a) (th d (y + L • q + j • b)) = sk S (y.1 + y.2 + ↑d.toNat) (x - th d y + L • (p + tl d q) + i • a + j • tl d b)
  refine h.eq _ _ ⟨?_, by cases d <;> ext <;> simp [th, tl] <;> ring⟩
  --> ⊢ ((th d (y + L • q + j • b)).1 + (th d (y + L • q + j • b)).2 + (y.1 + y.2 + ↑d.toNat)) % 2 = 0
  have := And.intro (e.smul j) (k.smul L); revert this; generalize j • b = b, L • q = q; unfold Ev th; /-> e : Ev b✝;  k : Ev q✝;  a✝ : j ∈ range (ln L b✝)  ⊢ (b.1 + b.2) % 2 = 0 ∧ (q.1 + q.2) % 2 = 0 → ((if d = true then ((y + q + b).1, -1 - (y + q + b).2) else ((y + q + b).2, (y + q + b).1)).1 + (if d = true then ((y + q + b).1, -1 - (y + q + b).2) else ((y + q + b).2, (y + q + b).1)).2 + (y.1 + y.2 + ↑d.toNat)) % 2 = 0 -/ cases d <;> geo
alias_q Ker.QQ_q
noncomputable def PP (S : Site → Site → ℝ) (d o : Bool) (u v : Gn) (L : ℕ) : ℝ := u.ev o L fun x => v.ev o L fun y => ts d y * S x (th d y)
lemma PP_eq_q (o L) : PP S d o u v L = ∑ t ∈ range u.n, u.c t * ∑ e, cf o (u.b t) e * ∑ s ∈ range v.n, v.c s * ∑ f, cf o (v.b s) f *
    QQ S d (u.a t) (u.x t + L • u.fa t e) (v.a s) (v.x s + L • v.fa s f) L := by
  have e {ι : Type} (s : Finset ι) (c : ι → ℝ) (f : ι → Site → ℝ) (a x) : rs L a (∑ i ∈ s, c i * f i ·) x = ∑ i ∈ s, c i * rs L a (f i) x :=
    sum_comm.trans (by simp only [rs, mul_sum])
  simp only [PP, Gn.ev, e, QQ]
alias_q PP_eq_q
lemma PP_lin_q (r o L) : PP (fun x y => r * S x y + T x y) d o u v L = r * PP S d o u v L + PP T d o u v L := by
  simp only [PP, Gn.ev, rs, mul_add, mul_left_comm _ r, sum_add_distrib, ← mul_sum]
alias_q PP_lin_q
lemma PP_far_q {o} (k : Ker S) (h : Dc o S) (a : u.Ok d) (b : v.Ok d) (n : o ∨ (∀ s < 2, u.r s = 0) ∨ ∀ s < 2, v.r s = 0) : Nul fun L => PP S d false u v L - PP S d true u v L := by
  have Z {u : Gn} (a : u.Ok d) (t e) : Ev (u.fa t e) ∧ 0 ≤ dep d (u.fa t e) ∧ (dep d (u.fa t e) = 0 → cf false (u.b t) e = cf true (u.b t) e) := by
    cases e; /-> ⊢ Ev (u.fa t false) ∧ 0 ≤ dep d (u.fa t false) ∧ (dep d (u.fa t false) = 0 → cf false (u.b t) false = cf true (u.b t) false) -/ simp [Gn.fa, cf, dep]
    --> ⊢ Ev (u.fa t true) ∧ 0 ≤ dep d (u.fa t true) ∧ (dep d (u.fa t true) = 0 → cf false (u.b t) true = cf true (u.b t) true)
    have l : 1 - u.s t < 2 := by omega
    exact ⟨(a.1.ev _ l).1, (a.1.ev _ l).2, fun z => by simp [cf, Gn.b, (a.1 _ l).resolve_right (·.2.ne' z)]⟩
  refine (Nul.sum (s := range u.n) u.c fun t m _ => .sum (s := univ) 1 fun e _ _ => .sum (s := range v.n) v.c fun s l _ =>
    .sum (s := univ) (fun f => (cf false (u.b t) e * cf false (v.b s) f - cf true (u.b t) e * cf true (v.b s) f) * ts d (v.x s)) (fun f _ z =>
    h.far (a := u.a t) (b := tl d (v.a s)) (c := (v.x s).1 + (v.x s).2 + d.toNat) (z := u.x t - th d (v.x s)) (p := u.fa t e + tl d (v.fa s f))
    (n.imp_right <| .imp (· _ (a.2 t m)) fun h => by simp [Gn.a, h _ (b.2 s l), tl]) fun L i j => ?_)).congr fun L => ?_
  --> t : ℕ;  m : t ∈ range u.n;  x✝⁴ : u.c t ≠ 0;  e : Bool;  x✝³ : e ∈ univ;  x✝² : 1 e ≠ 0;  s : ℕ
  --> l : s ∈ range v.n;  x✝¹ : v.c s ≠ 0;  f : Bool;  x✝ : f ∈ univ
  --> z : (cf false (u.b t) e * cf false (v.b s) f - cf true (u.b t) e * cf true (v.b s) f) * ts d (v.x s) ≠ 0
  --> L i j : ℕ  ⊢ L ≤ nm (L • (u.fa t e + tl d (v.fa s f)) + (i • u.a t + j • tl d (v.a s)))
  · have w (x) : dep d x ≤ nm x ∧ dep d (tl d x) = dep d x := by unfold dep nm tl; /-> ⊢ (if d = true then x.2 else x.2 - x.1) ≤ ↑(x.1.natAbs + x.2.natAbs) ∧ (if d = true then (if d = true then (-x.1, x.2) else (-x.2, -x.1)).2 else (if d = true then (-x.1, x.2) else (-x.2, -x.1)).2 - (if d = true then (-x.1, x.2) else (-x.2, -x.1)).1) = if d = true then x.2 else x.2 - x.1 -/ cases d <;> geo
    have : 1 ≤ dep d (u.fa t e) + dep d (v.fa s f) := by
      obtain ⟨-, _, x⟩ := Z a t e; obtain ⟨-, _, y⟩ := Z b s f; by_contra; /-> left✝¹ : 0 ≤ dep d (u.fa t e);  x : dep d (u.fa t e) = 0 → cf false (u.b t) e = cf true (u.b t) e;  left✝ : 0 ≤ dep d (v.fa s f);  y : dep d (v.fa s f) = 0 → cf false (v.b s) f = cf true (v.b s) f;  this : ¬1 ≤ dep d (u.fa t e) + dep d (v.fa s f)  ⊢ False -/ simp [x (by omega), y (by omega)] at z
    rw [← Int.ofNat_le]; grw [← (w _).1]; simp only [dep_add, dep_mul, w, Gn.a]; grw [← this, ← (a.1.ev _ (a.2 t m)).2, ← (b.1.ev _ (b.2 s l)).2]; /-> ⊢ ↑L ≤ ↑L * 1 + (↑i * 0 + ↑j * 0) -/ simp
  --> L : ℕ
  --> ⊢ ∑ i ∈ range u.n, u.c i * ∑ i_1, 1 i_1 * ∑ i_2 ∈ range v.n, v.c i_2 * ∑ i_3, (cf false (u.b i) i_1 * cf false (v.b i_2) i_3 - cf true (u.b i) i_1 * cf true (v.b i_2) i_3) * ts d (v.x i_2) * VV S ((v.x i_2).1 + (v.x i_2).2 + ↑d.toNat) (u.a i) (tl d (v.a i_2)) (u.x i - th d (v.x i_2) + L • (u.fa i i_1 + tl d (v.fa i_2 i_3))) L = …
  simp only [PP_eq, mul_sum, ← sum_sub_distrib]; congr! 4 with t _ e _ s l f
  --> t : ℕ;  a✝² : t ∈ range u.n;  e : Bool;  a✝¹ : e ∈ univ;  s : ℕ;  l : s ∈ range v.n;  f : Bool
  --> a✝ : f ∈ univ  ⊢ (long)
  rw [k.QQ _ _ _ _ (b := v.a s) (b.1.ev _ (b.2 s l)).1 (Z b ..).1, Pi.one_apply]; ring
alias_q PP_far_q
noncomputable def KN (σ : ℕ) (S : Site → Site → ℝ) : Prop := ∃ k l c, (∀ y p : Site, (p.1 + p.2 + σ) % 2 = 0 → psi (fun x => c * dl x y + sS k l x y) p = 0) ∧
  ∀ x y, S x y = c * dl x y + sS k l x y + (c * dl y x + sS k l y x)
lemma KN.two_q (h : KN σ S) (p q : Site) (a : (p.1 + p.2 + σ) % 2 = 0) (b : (q.1 + q.2 + σ) % 2 = 0) : psi (fun x => psi (S x) q) p = 0 := by
  obtain ⟨k, l, c, h, e⟩ := h
  --> k l : ℝ × ℝ;  c : ℝ
  --> h : ∀ (y p : Site), (p.1 + p.2 + ↑σ) % 2 = 0 → psi (fun x => c * dl x y + sS k l x y) p = 0
  --> e : ∀ (x y : Site), S x y = c * dl x y + sS k l x y + (c * dl y x + sS k l y x)
  linear_combination (norm := (simp only [psi, e]; ring)) congrArg (psi · q) (funext (h · p a)) + congrArg (psi · p) (funext (h · q b))
alias_q KN.two_q
lemma Dk.far_q {δ a p} (h : Dk f δ) (z) (k : ∀ L i : ℕ, L ≤ nm (L • p + i • a)) : Nul fun L => rs L a f (z + L • p) := by
  refine squeeze_zero_norm' (((h z).and (eventually_gt_atTop 0)).mono fun L ⟨h, o⟩ => ?_) (tendsto_const_div_atTop_nhds_zero_nat |δ|)
  --> L : ℕ;  x✝ : (∀ (u : Site), L ≤ nm u → |f (z + u)| ≤ δ / ↑L ^ 2) ∧ 0 < L
  --> h : ∀ (u : Site), L ≤ nm u → |f (z + u)| ≤ δ / ↑L ^ 2;  o : 0 < L
  --> ⊢ ‖rs L a f (z + L • p)‖ ≤ |δ| / ↑L
  grw [rs, norm_sum_le_of_le _ fun i _ => add_assoc z .. ▸ h _ (k L i), le_abs_self δ, sum_const, card_range, show ln L a ≤ L by unfold ln; split <;> omega]; simp; field_simp; /-> ⊢ |δ| ≤ |δ| -/ rfl
alias_q Dk.far_q
lemma flux_q {δ} (d : Dk f δ) (h : ∀ p : Site, (p.1 + p.2 + σ) % 2 = 0 → psi f p = 0) {t : ℕ} (l : t < 2) :
    Nul fun L => ∑ i ∈ range 2, ∑ e ∈ range 3, (-t * pm (σ % 2 = 1)) ^ i * (-1) ^ e * rs L ((e - 1 : ℤ) • ((t - 1, t + 1) : Site)) f (σ, i) := by
  obtain ⟨a, e⟩ : ∃ a : Site, ((t - 1, t + 1) : Site) = a := ⟨_, rfl⟩
  have D (b p z) (h : b = 0 ∧ p = -a ∨ (b = a ∨ b = -a) ∧ p = (1, 1) ∨ b = (1, 1) ∧ (p = a ∨ p = -a)) := d.far (a := b) (p := p) z (by
    --> b p z : Site;  h : b = 0 ∧ p = -a ∨ (b = a ∨ b = -a) ∧ p = (1, 1) ∨ b = (1, 1) ∧ (p = a ∨ p = -a)
    --> ⊢ ∀ (L i : ℕ), L ≤ nm (L • p + i • b)
    subst e; /-> h : b = 0 ∧ p = -(↑t - 1, ↑t + 1) ∨ (b = (↑t - 1, ↑t + 1) ∨ b = -(↑t - 1, ↑t + 1)) ∧ p = (1, 1) ∨ b = (1, 1) ∧ (p = (↑t - 1, ↑t + 1) ∨ p = -(↑t - 1, ↑t + 1)) -/ rcases h with ⟨rfl, rfl⟩ | ⟨rfl | rfl, rfl⟩ | ⟨rfl, rfl | rfl⟩ <;> interval_cases t <;> simp [nm] <;> omega)
  --> D : ∀ (b p z : Site), b = 0 ∧ p = -a ∨ (b = a ∨ b = -a) ∧ p = (1, 1) ∨ b = (1, 1) ∧ (p = a ∨ p = -a) → Nul fun L => rs L b f (z + L • p)
  generalize s : pm (σ % 2 = 1) = c
  --> c : ℝ;  s : pm (decide (σ % 2 = 1)) = c
  --> ⊢ Nul fun L => ∑ i ∈ range 2, ∑ e ∈ range 3, (-↑t * c) ^ i * (-1) ^ e * …
  have Q (b z) (n : ℝ) (k : b = a ∧ z = 0 ∧ n = 1 ∨ b = -a ∧ z = -a ∧ n = -1) : Nul fun L => rs L b f (((σ : ℤ), 0) + z) - t * c * rs L b f (((σ : ℤ), 1) + z) + n * c * rs L (1, 1) f (σ + 1, 0) := by
    have o := k.imp (·.1) (·.1)
    --> o : b = a ∨ b = -a
    refine ((D (1, 1) b (σ + 1, 0) (by simp [o])).lin ((D b (1, 1) (((σ : ℤ), 1) + z) (by simp [o])).lin (D b (1, 1) (((σ : ℤ), 0) + z) (by simp [o])) (-t * c)) (n * c)).congr fun L => ?_
    --> L : ℕ
    --> ⊢ n * c * rs L (1, 1) f ((↑σ + 1, 0) + L • b) + (-↑t * c * rs L b f ((↑σ, 1) + z + L • (1, 1)) + rs L b f ((↑σ, 0) + z + L • (1, 1))) = …
    have R (b p z) (h : p ≠ 0) : rs L b f (z + L • p) = rs L b f z - (rs L p (rs L b f) z - rs L p (rs L b f) (z + p)) := by simp [rs_sub L z h]
    rw [R _ b _ (by subst e; revert o; geo), R b _ _ (by simp), R b _ _ (by simp), rs_comm L b, rs_comm L b]
    --> ⊢ n * c * (rs L (1, 1) f (↑σ + 1, 0) - (rs L (1, 1) (rs L b f) (↑σ + 1, 0) - rs L (1, 1) (rs L b f) ((↑σ + 1, 0) + b))) + (-↑t * c * (rs L b f ((↑σ, 1) + z) - (rs L (1, 1) (rs L b f) ((↑σ, 1) + z) - rs L (1, 1) (rs L b f) ((↑σ, 1) + z + (1, 1)))) + (rs L b f ((↑σ, 0) + z) - (rs L (1, 1) (rs L b f) ((↑σ, 0) + z) - rs L (1, 1) (rs L b f) ((↑σ, 0) + z + (1, 1))))) = …
    have : rs L (1, 1) (rs L b fun x => f (((σ : ℤ), 0) + z + x) - f (((σ : ℤ), 0) + z + (1, 1) + x) - t * c * (f (((σ : ℤ), 1) + z + x) - f (((σ : ℤ), 1) + z + (1, 1) + x)) +
        n * c * (f (((σ : ℤ) + 1, 0) + x) - f (((σ : ℤ) + 1, 0) + b + x))) 0 = 0 := sum_eq_zero fun i _ => sum_eq_zero fun j _ => by
      --> i : ℕ;  x✝¹ : i ∈ range (ln L (1, 1));  j : ℕ;  x✝ : j ∈ range (ln L b)
      --> ⊢ (fun x => f ((↑σ, 0) + z + x) - f ((↑σ, 0) + z + (1, 1) + x) - ↑t * c * (f ((↑σ, 1) + z + x) - f ((↑σ, 1) + z + (1, 1) + x)) + n * c * (f ((↑σ + 1, 0) + x) - f ((↑σ + 1, 0) + b + x))) (0 + i • (1, 1) + j • b) = 0
      subst e s; clear D R; have v : Ev (0 + i • (1, 1) + j • b) := by rcases o with rfl | rfl <;> interval_cases t <;> unfold Ev <;> geo
      --> k : b = (↑t - 1, ↑t + 1) ∧ z = 0 ∧ n = 1 ∨ b = -(↑t - 1, ↑t + 1) ∧ z = -(↑t - 1, ↑t + 1) ∧ n = -1
      --> o : b = (↑t - 1, ↑t + 1) ∨ b = -(↑t - 1, ↑t + 1)
      --> ⊢ (fun x => … - ↑t * pm (decide (σ % 2 = 1)) * … + n * pm (decide (σ % 2 = 1)) * …) (0 + i • (1, 1) + j • b) = 0
      generalize 0 + i • (1, 1) + j • b = x at v; obtain ⟨x, y⟩ := x; simp only [Ev] at v
      --> x y : ℤ;  v : (x + y) % 2 = 0
      --> ⊢ (fun x => f ((↑σ, 0) + z + x) - f ((↑σ, 0) + z + (1, 1) + x) - ↑t * pm (decide (σ % 2 = 1)) * (f ((↑σ, 1) + z + x) - f ((↑σ, 1) + z + (1, 1) + x)) + n * pm (decide (σ % 2 = 1)) * (f ((↑σ + 1, 0) + x) - f ((↑σ + 1, 0) + b + x))) (x, y) = 0
      have w : (z.1 + z.2) % 2 = 0 := by revert k; /-> ⊢ b = (↑t - 1, ↑t + 1) ∧ z = 0 ∧ n = 1 ∨ b = -(↑t - 1, ↑t + 1) ∧ z = -(↑t - 1, ↑t + 1) ∧ n = -1 → (z.1 + z.2) % 2 = 0 -/ geo
      replace h := h (((σ : ℤ), 0) + z + (x, y)) (by geo); rw [psi, show ξ _ _ = pm (σ % 2 = 1) from if_congr (by geo) rfl rfl] at h
      --> h : f ((↑σ, 0) + z + (x, y) + (1, 1)) - f ((↑σ, 0) + z + (x, y)) + pm (decide (σ % 2 = 1)) * (f ((↑σ, 0) + z + (x, y) + (0, 1)) - f ((↑σ, 0) + z + (x, y) + (1, 0))) = 0
      rcases k with ⟨rfl, rfl, rfl⟩ | ⟨rfl, rfl, rfl⟩ <;> interval_cases t <;> simp at h ⊢ <;> ring_nf at h ⊢ <;> linarith
    simp only [rs, sum_add_distrib, sum_sub_distrib, ← mul_sum, zero_add, add_assoc] at this ⊢; linarith
  refine (((Q a 0 1 (by simp)).lin (Q (-a) (-a) (-1) (by simp)) 1).lin (.lin (D 0 (-a) ((σ : ℤ), 0) (by simp)) (.lin (D 0 (-a) ((σ : ℤ), 1) (by simp)) tendsto_const_nhds (t * c)) (-1)) 1).congr fun L => ?_
  --> L : ℕ
  --> ⊢ 1 * (1 * (rs L a f ((↑σ, 0) + 0) - ↑t * c * rs L a f ((↑σ, 1) + 0) + 1 * c * rs L (1, 1) f (↑σ + 1, 0)) + (rs L (-a) f ((↑σ, 0) + -a) - ↑t * c * rs L (-a) f ((↑σ, 1) + -a) + -1 * c * rs L (1, 1) f (↑σ + 1, 0))) + (-1 * rs L 0 f ((↑σ, 0) + L • -a) + (↑t * c * rs L 0 f ((↑σ, 1) + L • -a) + 0)) = …
  have R (z) := eq_add_of_sub_eq (rs_sub (f := f) (a := -a) L z (by subst e; /-> z : Site;  D : ∀ (b p z : Site), b = 0 ∧ p = -(↑t - 1, ↑t + 1) ∨ (b = (↑t - 1, ↑t + 1) ∨ b = -(↑t - 1, ↑t + 1)) ∧ p = (1, 1) ∨ b = (1, 1) ∧ (p = (↑t - 1, ↑t + 1) ∨ p = -(↑t - 1, ↑t + 1)) → Nul fun L => rs L b f (z + L • p);  Q : ∀ (b z : Site) (n : ℝ), b = (↑t - 1, ↑t + 1) ∧ z = 0 ∧ n = 1 ∨ b = -(↑t - 1, ↑t + 1) ∧ z = -(↑t - 1, ↑t + 1) ∧ n = -1 → …  ⊢ -(↑t - 1, ↑t + 1) ≠ 0 -/ geo))
  --> R : ∀ (z : Site), rs L (-a) f z = f z - f (z + L • -a) + rs L (-a) f (z + -a)
  rw [e]; simp [sum_range_succ, R (σ, _)]; ring
alias_q flux_q
noncomputable def LN (S : Site → Site → ℝ) (σ t : ℕ) (w : ℝ) (L : ℕ) : ℝ := ∑ i ∈ range 2, ∑ j ∈ range 2, ∑ e ∈ range 3,
  w * (-t * pm (σ % 2 = 1)) ^ (i + j) * pm (e % 2 = 1) * VV S (σ + j) ((e - 1 : ℤ) • ((t - 1, t + 1) : Site)) 0 (0, i - j) L
lemma KN.line_q (h : KN σ S) (K : Ker S) {t} (o : t < 2) (w) : Nul (LN S σ t w) := by
  obtain ⟨k, l, c, h, e⟩ := h
  --> k l : ℝ × ℝ;  c : ℝ
  --> h : ∀ (y p : Site), (p.1 + p.2 + ↑σ) % 2 = 0 → psi (fun x => c * dl x y + sS k l x y) p = 0
  --> e : ∀ (x y : Site), S x y = c * dl x y + sS k l x y + (c * dl y x + sS k l y x)
  have D (y : Site) : ∃ δ, Dk (fun x => c * dl x y + sS k l x y) δ := ((dc_dl _).lin (dc_all k l) c (y.1 + y.2) 1 one_pos).imp fun δ h z => (h.1 (z - y)).mono fun L h u m => by
    --> y : Site;  δ : ℝ;  h✝ : Dk (sk (fun x y => c * dl x y + sS k l x y) (y.1 + y.2)) δ ∧ (False → δ ≤ 1)
    --> z : Site;  L : ℕ
    --> h : ∀ (u : Site), L ≤ nm u → |sk (fun x y => c * dl x y + sS k l x y) (y.1 + y.2) (z - y + u)| ≤ δ / ↑L ^ 2
    --> u : Site;  m : L ≤ nm u  ⊢ |(fun x => c * dl x y + sS k l x y) (z + u)| ≤ δ / ↑L ^ 2
    have v : Ev (y.2, -y.2) := by simp [Ev]
    beta_reduce; rw [← sS_tr _ _ _ v, ← ker_dl.tr _ _ _ v]; refine le_of_eq_of_le ?_ (h u m); unfold sk
    --> ⊢ |c * dl ((y.2, -y.2) + (z + u)) ((y.2, -y.2) + y) + sS k l ((y.2, -y.2) + (z + u)) ((y.2, -y.2) + y)| = |(fun x y => c * dl x y + sS k l x y) (z - y + u + (y.1 + y.2, 0)) (y.1 + y.2, 0)|
    rw [show (y.2, -y.2) + (z + u) = z - y + u + (y.1 + y.2, 0) by geo, show (y.2, -y.2) + y = (y.1 + y.2, 0) by geo]
  have N (j : ℕ) := flux (D (σ, j)).choose_spec (h _) o
  --> N : ∀ (j : ℕ), Nul fun L => ∑ i ∈ range 2, ∑ e ∈ range 3, (-↑t * pm (decide (σ % 2 = 1))) ^ i * (-1) ^ e * rs L ((↑e - 1) • (↑t - 1, ↑t + 1)) (fun x => c * dl x (↑σ, ↑j) + sS k l x (↑σ, ↑j)) (↑σ, ↑i)
  refine (((N 1).lin (N 0) (-t * pm (σ % 2 = 1))).lin tendsto_const_nhds (2 * w)).congr fun L => ?_
  --> L : ℕ
  --> ⊢ 2 * w * (-↑t * pm (decide (σ % 2 = 1)) * ∑ i ∈ range 2, ∑ e ∈ range 3, (-↑t * pm (decide (σ % 2 = 1))) ^ i * (-1) ^ e * rs L ((↑e - 1) • (↑t - 1, ↑t + 1)) (fun x => c * dl x (↑σ, ↑1) + sS k l x (↑σ, ↑1)) (↑σ, ↑i) + ∑ i ∈ range 2, ∑ e ∈ range 3, (-↑t * pm (decide (σ % 2 = 1))) ^ i * (-1) ^ e * rs L ((↑e - 1) • (↑t - 1, ↑t + 1)) (fun x => c * dl x (↑σ, ↑0) + sS k l x (↑σ, ↑0)) (↑σ, ↑i)) + 0 = LN S σ t w L
  have R (n : ℤ) (i j : ℕ) : VV S (σ + j) (n • ((t - 1, t + 1) : Site)) 0 (0, i - j) L = rs L (n • ((t - 1, t + 1) : Site)) (fun x => c * dl x (σ, j) + sS k l x (σ, j)) (σ, i) +
      rs L (-n • ((t - 1, t + 1) : Site)) (fun x => c * dl x (σ, i) + sS k l x (σ, i)) (σ, j) := by
    have v : Ev (n • ((t - 1, t + 1) : Site)) := by interval_cases t <;> unfold Ev <;> geo
    rw [neg_smul]; generalize (n • ((t - 1, t + 1) : Site) : Site) = a at v; rw [VV, rs_zero]; simp only [rs, ln, neg_eq_zero, ← sum_add_distrib]; congr! 1 with m
    --> a : ℤ × ℤ;  v : Ev a;  m : ℕ;  a✝ : m ∈ range (if a = 0 then 1 else L)
    --> ⊢ sk S (↑σ + ↑j) ((0, ↑i - ↑j) + m • a) = c * dl ((↑σ, ↑i) + m • a) (↑σ, ↑j) + sS k l ((↑σ, ↑i) + m • a) (↑σ, ↑j) + (c * dl ((↑σ, ↑j) + m • -a) (↑σ, ↑i) + sS k l ((↑σ, ↑j) + m • -a) (↑σ, ↑i))
    rw [← K.eq (x := ((σ, i) : Site) + m • a) (y := (σ, j)) _ _ (by have := v.smul m; geo), e, ← sS_tr (_ + m • -a) _ _ (v.smul m), ← ker_dl.tr (_ + m • -a) _ _ (v.smul m)]
    --> ⊢ … + (c * dl (↑σ, ↑j) ((↑σ, ↑i) + m • a) + sS k l (↑σ, ↑j) ((↑σ, ↑i) + m • a)) = c * dl ((↑σ, ↑i) + m • a) (↑σ, ↑j) + sS k l ((↑σ, ↑i) + m • a) (↑σ, ↑j) + (c * dl (m • a + ((↑σ, ↑j) + m • -a)) (m • a + (↑σ, ↑i)) + sS k l (m • a + ((↑σ, ↑j) + m • -a)) (m • a + (↑σ, ↑i)))
    simp only [add_comm (m • a), smul_neg, neg_add_cancel_right]
  simp only [LN, R]; simp [sum_range_succ, show pm true = -1 from rfl, show pm false = 1 from rfl]; ring
alias_q KN.line_q
lemma PP_null_q (h : KN σ S) (a : u.Ok d) (b : v.Ok d) (m : u.Nl σ) (n : v.Nl σ) (L) : PP S d true u v L = 0 := by
  obtain ⟨s, p, x, a⟩ := m.ev a.1 L; obtain ⟨t, q, y, b⟩ := n.ev b.1 L
  --> s : Finset (ℕ × ℕ);  p : ℕ × ℕ → Site;  x : ∀ (i : ℕ × ℕ), ((p i).1 + (p i).2 + ↑σ) % 2 = 0
  --> a : ∀ (f : Site → ℝ), u.ev true L f = ∑ i ∈ s, psi f (p i);  t : Finset (ℕ × ℕ);  q : ℕ × ℕ → Site
  --> y : ∀ (i : ℕ × ℕ), ((q i).1 + (q i).2 + ↑σ) % 2 = 0
  --> b : ∀ (f : Site → ℝ), v.ev true L f = ∑ i ∈ t, psi f (q i)
  simp only [PP, a, b]; refine sum_eq_zero fun i _ => ?_
  --> i : ℕ × ℕ;  x✝ : i ∈ s
  --> ⊢ psi (fun x => ∑ i ∈ t, psi (fun y => ts d y * S x (th d y)) (q i)) (p i) = 0
  rw [psi]; simp only [← sum_sub_distrib, mul_sum, ← sum_add_distrib]; refine sum_eq_zero fun j _ => ?_
  --> j : ℕ × ℕ;  x✝ : j ∈ t
  --> ⊢ psi (fun y => ts d y * S (p i + (1, 1)) (th d y)) (q j) - psi (fun y => ts d y * S (p i) (th d y)) (q j) + ξ true (p i) * (psi (fun y => ts d y * S (p i + (0, 1)) (th d y)) (q j) - psi (fun y => ts d y * S (p i + (1, 0)) (th d y)) (q j)) = 0
  replace y := y j; generalize q j = q at y; obtain ⟨m, n⟩ := q
  --> m n : ℤ;  y : ((m, n).1 + (m, n).2 + ↑σ) % 2 = 0
  --> ⊢ psi … (m, n) - psi … (m, n) + ξ true (p i) * (psi … (m, n) - psi … (m, n)) = 0
  have := h.two (p i) (if d then (m, -2 - n) else (n, m)) (x i) (by cases d <;> geo)
  --> this : psi (fun x => psi (S x) (if d = true then (m, -2 - n) else (n, m))) (p i) = 0
  have e : ξ true (if d then (m, -2 - n) else (n, m)) = ξ true (m, n) := if_congr (by cases d <;> geo) rfl rfl
  simp only [psi, e, ts, ξ_add, ξ_odd (z := (0, 1)) (by decide), ξ_odd (z := (1, 0)) (by decide), Ev.ξ (z := (1, 1)) rfl] at this ⊢
  rcases mul_self_eq_one_iff.1 (ξ_sq true (m, n)) with z | z <;> cases d <;> simp [z, th] at this ⊢ <;> ring_nf at this ⊢ <;> linarith
alias_q PP_null_q
lemma PP_nn_q (k) {n} {X : ℕ → ℕ → ℝ} {u : ℕ → Gn} (p : ∀ x : ℕ → ℝ, 0 ≤ ∑ i ∈ range n, ∑ j ∈ range n, x i * X i j * x j) (s : ∀ i < n, ∀ j < n, X i j = X j i)
    (h : ∀ i < n, (u i).Ok d ∧ ∀ t ∈ range (u i).n, 0 ≤ dep d ((u i).x t)) (L) : 0 ≤ ∑ i ∈ range n, ∑ j ∈ range n, X i j * PP (sS k k) d true (u i) (u j) L := by
  obtain ⟨m, v, e⟩ := Matrix.posSemidef_iff_eq_sum_vecMulVec.1 (Matrix.PosSemidef.of_dotProduct_mulVec_nonneg (M := .of fun i j : Fin n => X i j)
    (Matrix.ext fun i j => s _ j.2 _ i.2) fun x => by simpa [sum_range, dotProduct, Matrix.mulVec, mul_sum, mul_assoc] using p fun i => if h : i < n then x ⟨i, h⟩ else 0)
  --> m : ℕ;  v : Fin m → Fin n → ℝ
  --> e : (Matrix.of fun i j => X ↑i ↑j) = ∑ i, Matrix.vecMulVec (v i) (star (v i))
  simp [← Matrix.ext_iff, Matrix.sum_apply, Matrix.vecMulVec] at e
  --> e : ∀ (i j : Fin n), X ↑i ↑j = ∑ c, v c i * v c j
  simp only [sum_range, e, sum_mul, sum_comm (α := Fin m)]
  --> ⊢ 0 ≤ ∑ y, ∑ x, ∑ x_1, v y x * v y x_1 * PP (sS k k) d true (u ↑x) (u ↑x_1) L
  refine sum_nonneg fun r _ => (Half.rp (d := d) (f := fun w => ∑ i, v r i * (u i).ev true L fun x => Ac k (bd x) w) (fun x y e => ?_) (by unfold Gn.ev rs; fun_prop)).trans_eq ?_
  --> r : Fin m;  x✝ : r ∈ univ;  x y : Ω;  e : ∀ (p : Site), 0 ≤ lev d p → x.1 p = y.1 p
  --> ⊢ (fun w => ∑ i, v r i * (u ↑i).ev true L fun x => Ac k (bd x) w) x = (fun w => ∑ i, v r i * (u ↑i).ev true L fun x => Ac k (bd x) w) y
  · simp only [Gn.ev, rs]; congr! 7 with i _ t m f _ j
    --> v : Fin m✝ → Fin n → ℝ;  r : Fin m✝;  i : Fin n;  a✝² : i ∈ univ;  t : ℕ;  m : t ∈ range (u ↑i).n
    --> f : Bool;  a✝¹ : f ∈ univ;  j : ℕ;  a✝ : j ∈ range (ln L ((u ↑i).a t))
    --> ⊢ Ac k (bd ((u ↑i).x t + L • (u ↑i).fa t f + j • (u ↑i).a t)) x = Ac k (bd ((u ↑i).x t + L • (u ↑i).fa t f + j • (u ↑i).a t)) y
    obtain ⟨⟨a, b⟩, c⟩ := h i i.2
    --> c : ∀ t ∈ range (u ↑i).n, 0 ≤ dep d ((u ↑i).x t);  a : (u ↑i).Up d
    --> b : ∀ t ∈ range (u ↑i).n, (u ↑i).s t < 2
    suffices h : ∀ z, 0 ≤ dep d z → Ac k (bd z) x = Ac k (bd z) y from h _ (by
      --> h : ∀ (z : Site), 0 ≤ dep d z → Ac k (bd z) x = Ac k (bd z) y
      --> ⊢ 0 ≤ dep d ((u ↑i).x t + L • (u ↑i).fa t f + j • (u ↑i).a t)
      have := c t m; have := (a.ev _ (b t m)).2
      --> this✝ : 0 ≤ dep d ((u ↑i).x t);  this : 0 ≤ dep d ((u ↑i).r ((u ↑i).s t))
      have : 0 ≤ dep d ((u i).fa t f) := by cases f; simp [Gn.fa, dep]; /-> a✝ : true ∈ univ  ⊢ 0 ≤ dep d ((u ↑i).fa t true) -/ exact (a.ev (1 - _) (by omega)).2
      simp only [dep_add, dep_mul, Gn.a]; /-> ⊢ 0 ≤ dep d ((u ↑i).x t) + ↑L * dep d ((u ↑i).fa t f) + ↑j * dep d ((u ↑i).r ((u ↑i).s t)) -/ positivity)
    --> ⊢ ∀ (z : Site), 0 ≤ dep d z → Ac k (bd z) x = Ac k (bd z) y
    intro z h; simp only [Ac, η, gr]; /-> z : Site;  h : 0 ≤ dep d z  ⊢ k.1 * (x.1 ((bd z).1 + dir (bd z).2) - x.1 (bd z).1 + (x.1 ((bd z).1 + dir (bd z).2) - x.1 (bd z).1) ^ 3) - k.2 * (x.1 ((bd z).1 + dir (bd z).2) - x.1 (bd z).1) = k.1 * (y.1 ((bd z).1 + dir (bd z).2) - y.1 (bd z).1 + (y.1 ((bd z).1 + dir (bd z).2) - y.1 (bd z).1) ^ 3) - k.2 * (y.1 ((bd z).1 + dir (bd z).2) - y.1 (bd z).1) -/ rw [e, e] <;> unfold bd <;> cases k : decide (Ev z) <;> revert h k <;> simp only [dep, lev, dir, Ev] <;> cases d <;> geo
  --> r : Fin m;  x✝ : r ∈ univ
  --> ⊢ (ω fun x => (∑ i, v r i * (u ↑i).ev true L fun x_1 => Ac k (bd x_1) x) * ∑ i, v r i * (u ↑i).ev true L fun x_1 => Ac k (bd x_1) (θ d x)) = ∑ x, ∑ x_1, v r x * v r x_1 * …
  have A (u : Gn) (f : Site → Ω → ℝ) (g) (_ : ∀ x, Ob (f x)) (_ : Ob g) : ω (fun w => u.ev true L (f · w) * g w) = u.ev true L fun x => ω fun w => g w * f x w := by
    simp only [Gn.ev, rs, sum_mul, mul_assoc, mul_comm (g _)]; /-> ⊢ (ω fun w => ∑ x ∈ range u.n, u.c x * ∑ x_1, cf true (u.b x) x_1 * ∑ i ∈ range (ln L (u.a x)), f (u.x x + L • u.fa x x_1 + i • u.a x) w * g w) = ∑ x ∈ range u.n, u.c x * ∑ x_1, cf true (u.b x) x_1 * ∑ x_2 ∈ range (ln L (u.a x)), ω fun w => f (u.x x + L • u.fa x x_1 + x_2 • u.a x) w * g w -/ wlin
  have _ (u : Gn) (g) (_ : Sy g) : Ob fun w => u.ev true L fun x => Ac k (bd x) (g w) := by unfold Gn.ev rs; /-> ⊢ Ob fun w => ∑ t ∈ range u.n, u.c t * ∑ e, cf true (u.b t) e * ∑ i ∈ range (ln L (u.a t)), (fun x => Ac k (bd x) (g w)) (u.x t + L • u.fa t e + i • u.a t) -/ fun_prop
  simp (disch := (intros; (try unfold Gn.ev rs); fun_prop)) only [sum_mul_sum, mul_mul_mul_comm _ (Gn.ev ..), ω_sum, ω_cmul, A]
  --> ⊢ (∑ x, ∑ x_1, v r x * v r x_1 * (u ↑x).ev true L fun x => (u ↑x_1).ev true L fun x_2 => ω fun w => Ac k (bd x) w * Ac k (bd x_2) (θ d w)) = …
  simp only [Ac_th, mul_left_comm _ (ts ..)]; wlin; /-> ⊢ (∑ x, ∑ x_1, v r x * v r x_1 * (u ↑x).ev true L fun x => (u ↑x_1).ev true L fun x_2 => ts d x_2 * ω fun x_3 => Ac k (bd x) x_3 * Ac k (bd (th d x_2)) x_3) = … -/ rfl
alias_q PP_nn_q
lemma ex_KN_q (σ : ℕ) (a) : ∃ r s : ℝ, 0 ≤ pm (σ % 2 = 1) * (r * (1 - ab + 3 * m2) + s - (1 - ab + 3 * m2)) ∧
    KN σ fun x y => -1 * (r * sS (1, ab) (1, ab) x y + ((s - 1) * dl x y + dl x y)) + sS (1, a) (1, a) x y := by
  have E (a b c d x y) : sS (a, b) (c, d) x y = a * c * sS (1, 0) (1, 0) x y - b * c * sS (0, -1) (1, 0) x y - a * d * sS (1, 0) (0, -1) x y + b * d * sS (0, -1) (0, -1) x y := by
    simp (disch := fun_prop) only [sS, SS, ← ω_cmul, ← ω_add, ← ω_sub]; /-> ⊢ (ω fun x_1 => Ac (a, b) (bd x) x_1 * Ac (c, d) (bd y) x_1) = ω fun x_1 => a * c * (Ac (1, 0) (bd x) x_1 * Ac (1, 0) (bd y) x_1) - b * c * (Ac (0, -1) (bd x) x_1 * Ac (1, 0) (bd y) x_1) - a * d * (Ac (1, 0) (bd x) x_1 * Ac (0, -1) (bd y) x_1) + b * d * (Ac (0, -1) (bd x) x_1 * Ac (0, -1) (bd y) x_1) -/ exact ω_congr fun x => by simp only [Ac]; ring
  have := abar_eq.2; have C (x y k l) : sS k l y x = sS l k x y := SS_comm
  --> this : 1 ≤ ab
  by_cases h : σ % 2 = 1
  --> h : σ % 2 = 1
  · refine ⟨1, 0, by simp, (0, -1), (ab - a, (ab ^ 2 - a ^ 2) / 2), 0, fun y p e => by simpa using curl_sS (by omega), fun x y => ?_⟩
    --> x y : Site
    --> ⊢ (fun x y => -1 * (1 * sS (1, ab) (1, ab) x y + ((0 - 1) * dl x y + dl x y)) + sS (1, a) (1, a) x y) x y = 0 * dl x y + sS (0, -1) (ab - a, (ab ^ 2 - a ^ 2) / 2) x y + (0 * dl y x + sS (0, -1) (ab - a, (ab ^ 2 - a ^ 2) / 2) y x)
    beta_reduce; rw [C x y, E 1 a, E 1 ab, E (_ - _), E _ _ (_ - _)]; ring
  --> h : ¬σ % 2 = 1
  obtain ⟨r, rfl⟩ : ∃ r, a = r * ab := ⟨a / ab, by field_simp⟩
  --> ⊢ ∃ r_1 s, 0 ≤ pm (decide (σ % 2 = 1)) * (r_1 * (1 - ab + 3 * m2) + s - (1 - ab + 3 * m2)) ∧ KN σ fun x y => -1 * (r_1 * sS (1, ab) (1, ab) x y + ((s - 1) * dl x y + dl x y)) + sS (1, r * ab) (1, r * ab) x y
  refine ⟨r ^ 2, (1 + 3 * m2) * (1 - r ^ 2) + 2 * ab * (r ^ 2 - r), by simp [pm, h]; nlinarith [sq_nonneg (r - 1)], (1, 0), ((1 - r ^ 2) / 2, ab * (r - r ^ 2)),
    ab * (r - r ^ 2) - (1 - r ^ 2) / 2 * (1 + 3 * m2), fun y p e => ?_, fun x y => ?_⟩
  --> y p : Site;  e : (p.1 + p.2 + ↑σ) % 2 = 0
  --> ⊢ psi (fun x => (ab * (r - r ^ 2) - (1 - r ^ 2) / 2 * (1 + 3 * m2)) * dl x y + sS (1, 0) ((1 - r ^ 2) / 2, ab * (r - r ^ 2)) x y) p = 0
  · linear_combination (norm := (simp only [psi]; ring)) div_sS (l := ((1 - r ^ 2) / 2, ab * (r - r ^ 2))) (y := y) (p := p) (by omega)
  --> x y : Site
  --> ⊢ (fun x y => -1 * (r ^ 2 * sS (1, ab) (1, ab) x y + (((1 + 3 * m2) * (1 - r ^ 2) + 2 * ab * (r ^ 2 - r) - 1) * dl x y + dl x y)) + sS (1, r * ab) (1, r * ab) x y) x y = (ab * (r - r ^ 2) - (1 - r ^ 2) / 2 * (1 + 3 * m2)) * dl x y + sS (1, 0) ((1 - r ^ 2) / 2, ab * (r - r ^ 2)) x y + ((ab * (r - r ^ 2) - (1 - r ^ 2) / 2 * (1 + 3 * m2)) * dl y x + sS (1, 0) ((1 - r ^ 2) / 2, ab * (r - r ^ 2)) y x)
  beta_reduce; rw [C x y, ker_dl.1 y, E 1 (r * _), E 1 ab, E (_ / _), E _ _ (_ / _)]; ring
alias_q ex_KN_q
end
end El

end
end

section


noncomputable section
namespace El
open MeasureTheory ProbabilityTheory Filter Topology Finset
open scoped ENNReal ComplexConjugate
set_option autoImplicit false
attribute [-simp] product_singleton Nat.cast_natAbs Int.natCast_natAbs
open Numerics
lemma psd_conj_q {f} (h : psd (kp f) (kY f) ∧ ∀ u < kp f, ∀ w < kp f, kX f u w = ∑ i ∈ range (kp f), kM f i u * kYM f i w) : psd (kp f) (kX f) := fun x => by
  refine (h.1 fun i => ∑ u ∈ range (kp f), kM f i u * x u).trans_eq ?_
  --> ⊢ ∑ i ∈ range (kp f), ∑ j ∈ range (kp f), (∑ u ∈ range (kp f), kM f i u * x u) * kY f i j * ∑ u ∈ range (kp f), kM f j u * x u = …
  simp only [mul_assoc, ← mul_sum]; rw [sum_congr rfl fun _ _ => mul_comm .., sum_adj]; congr! 2 with u m
  --> u : ℕ;  m : u ∈ range (kp f)
  --> ⊢ ∑ i ∈ range (kp f), kM f i u * ∑ i_1 ∈ range (kp f), kY f i i_1 * ∑ u ∈ range (kp f), kM f i_1 u * x u = ∑ i ∈ range (kp f), kX f u i * x i
  simp only [sum_adj (kY f _) x]; rw [sum_congr rfl fun _ _ => mul_sum .., sum_comm]; congr! 1 with w n
  --> w : ℕ;  n : w ∈ range (kp f)
  --> ⊢ ∑ x_1 ∈ range (kp f), kM f x_1 u * (x w * ∑ i ∈ range (kp f), kM f i w * kY f x_1 i) = kX f u w * x w
  rw [h.2 u (mem_range.1 m) w (mem_range.1 n), sum_mul]; congr! 1; simp only [kYM, mul_comm (kY ..)]; /-> a✝ : x✝ ∈ range (kp f)  ⊢ kM f x✝ u * (x w * ∑ i ∈ range (kp f), kM f i w * kY f x✝ i) = (kM f x✝ u * ∑ x ∈ range (kp f), kM f x w * kY f x✝ x) * x w -/ ring
alias_q psd_conj_q
set_option maxHeartbeats 400000
section
variable {S : Site → Site → ℝ} {T T' x x' : ℕ → ℝ} {f u : ℕ}
noncomputable def ray (a b : ℕ) : Site := (a - 2, b - 2)
noncomputable def pos (x y : ℕ) : Site := (x - 16, y - 16)
noncomputable def kval (S : Site → Site → ℝ) (v : ℕ) := VV S 0 (ray (kR v 0) (kR v 1)) (ray (kR v 2) (kR v 3)) (pos (kR v 4) (kR v 5))
structure Rep (S : Site → Site → ℝ) (T x : ℕ → ℝ) : Prop where
  nn : 0 ≤ T 0
  eq : T 0 ≤ 0 → Nul fun L => ∑ v ∈ range kN, T v * kval S v L - x L
lemma sn_pm_q (n) : sn n = pm (n % 2 = 1) := by simp [sn, pm]
alias_q sn_pm_q
lemma ξ_pos_q (x y) : ξ true (pos x y) = sn (x + y) := if_congr (by unfold pos; geo) rfl rfl
alias_q ξ_pos_q
namespace Rep
lemma zero_q : Rep S (fun _ => 0) fun _ => 0 := ⟨le_rfl, by simp⟩
alias_q zero_q
lemma add_q (h : Rep S T x) (k : Rep S T' x') : Rep S (fun v => T v + T' v) fun L => x L + x' L :=
  ⟨add_nonneg h.1 k.1, fun z => by simpa [add_mul, sum_add_distrib, add_sub_add_comm] using (h.2 (by linarith [k.1])).add (k.2 (by linarith [h.1]))⟩
alias_q add_q
lemma nul_q (h : Rep S T x) (k : Nul fun L => x L - x' L) : Rep S T x' := ⟨h.1, fun z => by simpa using (h.2 z).add k⟩
alias_q nul_q
lemma cast_q (h : Rep S T x) (k : ∀ L, x L = x' L) : Rep S T x' := funext k ▸ h
alias_q cast_q
lemma sum_q {n} {T x : ℕ → ℕ → ℝ} (h : ∀ i < n, Rep S (T i) (x i)) : Rep S (∑ i ∈ range n, T i ·) (∑ i ∈ range n, x i ·) := by
  induction n with
  --> h : ∀ i < 0, Rep S (T i) (x i)
  --> ⊢ Rep S (fun x => ∑ i ∈ range 0, T i x) fun x_1 => ∑ i ∈ range 0, x i x_1
  | zero => exact zero
  --> ih : (∀ i < n, Rep S (T i) (x i)) → Rep S (fun x => ∑ i ∈ range n, T i x) fun x_1 => ∑ i ∈ range n, x i x_1
  --> h : ∀ i < n + 1, Rep S (T i) (x i)
  --> ⊢ Rep S (fun x => ∑ i ∈ range (n + 1), T i x) fun x_1 => ∑ i ∈ range (n + 1), x i x_1
  | succ n ih => rw [Nat.forall_lt_succ_right] at h; /-> h : (∀ m < n, Rep S (T m) (x m)) ∧ Rep S (T n) (x n) -/ simpa only [sum_range_succ] using (ih h.1).add h.2
alias_q sum_q
lemma ite_q {P Q : Prop} [Decidable P] [Decidable Q] (e : Q ↔ P) (h : Rep S T x) : Rep S (if P then T · else 0) (if Q then x · else 0) := by
  simp only [e]; split_ifs; /-> h✝ : P  ⊢ Rep S (fun x => T x) fun x_1 => x x_1 -/ exacts [h, zero]
alias_q ite_q
lemma tm_q (k : Ker S) {C : ℤ} {w c a b d e x y A B z} (h : 0 < x ∧ 0 < y → (C + (c : ℕ)) % 2 = 0 ∧ A = ray a b ∧ B = ray d e ∧ z = pos x y) :
    Rep S (ktm · w c a b d e x y) (w * VV S C A B z ·) := by
  refine ⟨by simp [ktm]; positivity, fun n => tendsto_const_nhds.congr fun L => ?_⟩
  --> n : ktm 0 w c a b d e x y ≤ 0;  L : ℕ
  --> ⊢ 0 = ∑ v ∈ range kN, ktm v w c a b d e x y * kval S v L - w * VV S C A B z L
  replace n : kvi (c % 2) a b d e x y ≠ 0 := fun h => by norm_num [ktm, h] at n
  obtain ⟨o, n⟩ := ite_ne_right_iff.1 n
  --> n : kV (c % 2) a b d e x y ≠ 0
  simp only [ktm, show kvi (c % 2) a b d e x y = _ from if_pos o]; generalize kV _ a b d e x y = v, kG _ a b d e x y = g at *
  --> v g : ℕ;  n : v ≠ 0
  --> ⊢ 0 = ∑ x_1 ∈ range kN, (if v = x_1 then if x_1 = 0 then 1 else w * if g / 4 % 2 = 1 then sn (x + y) else 1 else 0) * kval S x_1 L - w * VV S C A B z L
  obtain ⟨l, i, j, m, p, q, o⟩ := o; obtain ⟨h, rfl, rfl, rfl⟩ := h o
  --> l : v < kN;  i : (a + b) % 2 = 0;  j : (d + e) % 2 = 0
  --> m : (x + y) % 2 = 1 ∨ (c % 2 + g + g / 2) % 2 = 0
  --> p : (if g % 2 = 1 then (kR v 4 + if g / 4 % 2 = 1 then y else x) = 32 else kR v 4 = if g / 4 % 2 = 1 then y else x) ∧ if g / 2 % 2 = 1 then (kR v (4 + 1) + if g / 4 % 2 = 1 then x else y) = 32 else kR v (4 + 1) = if g / 4 % 2 = 1 then x else y
  --> o : 0 < x ∧ 0 < y;  h✝ : (C + ↑c) % 2 = 0
  --> h : 0 < x ∧ 0 < y → (C + ↑c) % 2 = 0 ∧ ray a b = ray a b ∧ ray d e = ray d e ∧ pos x y = pos x y
  --> ⊢ 0 = … - w * VV S C (ray a b) (ray d e) (pos x y) L
  rw [sum_eq_single_of_mem v (mem_range.2 l) fun _ _ h => by simp [h.symm], if_pos rfl, if_neg n,
    k.VV (g % 2 = 1, g / 2 % 2 = 1) (g / 4 % 2 = 1) L (by simp only [Ev, ray, pos, Bool.toNat, Bool.cond_decide]; split_ifs <;> omega), eq_comm, sub_eq_zero, mul_assoc]
  --> ⊢ w * ((if g / 4 % 2 = 1 then sn (x + y) else 1) * kval S v L) = w * (ξ (decide (g / 4 % 2 = 1)) (pos x y) * VV S 0 (ac (decide (g % 2 = 1), decide (g / 2 % 2 = 1)) (decide (g / 4 % 2 = 1)) (ray a b)) (ac (decide (g % 2 = 1), decide (g / 2 % 2 = 1)) (decide (g / 4 % 2 = 1)) (ray d e)) (ac (decide (g % 2 = 1), decide (g / 2 % 2 = 1)) (decide (g / 4 % 2 = 1)) (pos x y)) L)
  congr 2; split <;> simp [*, ξ_pos]; /-> h✝ : ¬g / 4 % 2 = 1  ⊢ 1 = ξ false (pos x y) -/ simp [ξ]
  --> ⊢ kval S v L = …
  clear i j m h; unfold kval
  --> h : (C + ↑c) % 2 = 0
  --> ⊢ VV S 0 (ray (kR v 0) (kR v 1)) (ray (kR v 2) (kR v 3)) (pos (kR v 4) (kR v 5)) L = …
  rcases q with q | q; swap; refine (rs_comm ..).trans (?_ : VV .. = _)
  --> ⊢ VV S 0 (ray (kR v 2) (kR v 3)) (ray (kR v 0) (kR v 1)) (pos (kR v 4) (kR v 5)) L = …
  all_goals congr 1 <;> revert p q <;> simp only [ac, af, ray, pos, decide_eq_true_eq] <;> split_ifs <;> geo
alias_q tm_q
lemma loc_q (k : Ker S) {w c x y} {p q : Site} (h : 0 < x ∧ 0 < y → (q.1 + q.2 + (c : ℕ)) % 2 = 0 ∧ p - q = pos x y) : Rep S (kloc · w c x y) fun _ => w * S p q :=
  (tm k (A := 0) (B := 0) fun o => ⟨(h o).1, rfl, rfl, (h o).2⟩).cast fun L => by rw [VV, rs_zero, rs_zero, ← k.eq (x := p) (y := q) _ _ (by geo)]
alias_q loc_q
end Rep
attribute [local irreducible] kvi ktm VV
noncomputable def gn (f u : ℕ) : Gn := ⟨kn f u, fun s => ray (kr f u s 0) (kr f u s 1), ks f u, fun t => pos (kx f u t 0) (kx f u t 1), kc f u⟩
lemma gn_ok_q (F : Facts) (o : f < 2 ∧ u < kp f + f * ke := by omega) : (gn f u).Ok (f = 1) ∧ (u < kp f → ∀ t ∈ range (gn f u).n, 0 ≤ dep (f = 1) ((gn f u).x t)) ∧
    if kl f u ≠ 0 ∧ u < kp f then ∀ s < 2, (gn f u).r s = 0 else (gn f u).Nl jS := by
  obtain ⟨a, b, c⟩ := (F.gen.2.2.2 f o.1).2.2 u o.2
  --> a : ∀ s < 2, knm (kr f u s 0) (kr f u s 1) = 0 ∨ knm (kr f u s 0) (kr f u s 1) = 2 ∧ (if f = 1 then 2 else kr f u s 0) < kr f u s 1
  --> b : ∀ t < kn f u, ks f u t < 2 ∧ kx f u t 0 < 32 ∧ kx f u t 1 < 32 ∧ (kp f ≤ u ∨ (if f = 1 then 16 else kx f u t 0) ≤ kx f u t 1)
  refine ⟨⟨fun s l => ?_, fun t m => (b t (mem_range.1 m)).1⟩, fun l t m => ?_, ?_⟩
  --> s : ℕ;  l : s < 2
  --> ⊢ (gn f u).r s = 0 ∨ nm ((gn f u).r s) = 2 ∧ 0 < dep (decide (f = 1)) ((gn f u).r s)
  · have := a s l; simp only [knm, gn, ray, nm, dep, Prod.mk_eq_zero, decide_eq_true_eq] at this ⊢; /-> this : kr f u s 0 - 2 + (2 - kr f u s 0) + (kr f u s 1 - 2 + (2 - kr f u s 1)) = 0 ∨ kr f u s 0 - 2 + (2 - kr f u s 0) + (kr f u s 1 - 2 + (2 - kr f u s 1)) = 2 ∧ (if f = 1 then 2 else kr f u s 0) < kr f u s 1  ⊢ ↑(kr f u s 0) - 2 = 0 ∧ ↑(kr f u s 1) - 2 = 0 ∨ (↑(kr f u s 0) - 2).natAbs + (↑(kr f u s 1) - 2).natAbs = 2 ∧ 0 < if f = 1 then ↑(kr f u s 1) - 2 else ↑(kr f u s 1) - 2 - (↑(kr f u s 0) - 2) -/ split_ifs at this ⊢ <;> omega
  --> l : u < kp f;  t : ℕ;  m : t ∈ range (gn f u).n  ⊢ 0 ≤ dep (decide (f = 1)) ((gn f u).x t)
  · have := b t (mem_range.1 m); simp [gn, pos, dep]; /-> this : ks f u t < 2 ∧ kx f u t 0 < 32 ∧ kx f u t 1 < 32 ∧ (kp f ≤ u ∨ (if f = 1 then 16 else kx f u t 0) ≤ kx f u t 1)  ⊢ 0 ≤ if f = 1 then ↑(kx f u t 1) - 16 else ↑(kx f u t 1) - ↑(kx f u t 0) -/ split_ifs at this <;> omega
  --> ⊢ if kl f u ≠ 0 ∧ u < kp f then ∀ s < 2, (gn f u).r s = 0 else (gn f u).Nl jS
  split_ifs at c ⊢; /-> h✝ : kl f u ≠ 0 ∧ u < kp f;  c : ∀ s < 2, ∀ i < 2, kr f u s i = 2  ⊢ ∀ s < 2, (gn f u).r s = 0 -/ exact fun s l => by simp [gn, ray, c s l]
  --> h✝ : ¬(kl f u ≠ 0 ∧ u < kp f)  ⊢ (gn f u).Nl jS
  obtain ⟨x, y, e, h⟩ := c
  --> x : kq f u 0 < 32;  y : kq f u 1 < 32;  e : (kq f u 0 + kq f u 1 + jS) % 2 = 0
  refine ⟨pos (kq f u 0) (kq f u 1), by unfold pos; geo, (b · · |>.1), fun g => ?_⟩
  --> g : Site → ℝ
  --> ⊢ ∑ t ∈ range (gn f u).n, (gn f u).c t * (g ((gn f u).x t) - if (gn f u).b t = 0 then 0 else g ((gn f u).x t + (gn f u).b t)) = psi g (pos (kq f u 0) (kq f u 1))
  have k {a b : ℕ} (z : Site) (h : a < 36 ∧ b < 36 ∧ z.1 = a - 18 ∧ z.2 = b - 18) : g z = ∑ x ∈ range 36, ∑ y ∈ range 36, g (x - 18, y - 18) * kat x y a b := by
    simp only [kat, ite_and]; /-> ⊢ g z = ∑ x ∈ range 36, ∑ x_1 ∈ range 36, g (↑x - 18, ↑x_1 - 18) * if a = x then if b = x_1 then 1 else 0 else 0 -/ simp [h.1, h.2.1, ← h.2.2.1, ← h.2.2.2]
  convert sum_congr rfl fun (x : ℕ) m => sum_congr rfl fun (y : ℕ) n => congrArg (g (x - 18, y - 18) * ·) (h x (mem_range.1 m) y (mem_range.1 n)) using 1
  --> ⊢ … = ∑ x ∈ range 36, ∑ y ∈ range 36, g (↑x - 18, ↑y - 18) * ∑ t ∈ range (kn f u), kc f u t * (kat x y (kx f u t 0 + 2) (kx f u t 1 + 2) - if kr f u (1 - ks f u t) 0 = 2 ∧ kr f u (1 - ks f u t) 1 = 2 then 0 else kat x y (kx f u t 0 + kr f u (1 - ks f u t) 0) (kx f u t 1 + kr f u (1 - ks f u t) 1))
  · simp only [mul_sum, sum_comm (t := range (kn f u)), mul_left_comm (g _)]; refine sum_congr rfl fun t m => ?_
    --> t : ℕ;  m : t ∈ range (kn f u)
    --> ⊢ … = ∑ x ∈ range 36, ∑ x_1 ∈ range 36, kc f u t * (g (↑x - 18, ↑x_1 - 18) * (kat x x_1 (kx f u t 0 + 2) (kx f u t 1 + 2) - if … then 0 else kat x x_1 … …))
    simp only [← mul_sum]; simp only [mul_sub (g _), sum_sub_distrib]
    --> ⊢ … = kc f u t * (∑ x ∈ range 36, ∑ x_1 ∈ range 36, g (↑x - 18, ↑x_1 - 18) * … - ∑ x ∈ range 36, ∑ x_1 ∈ range 36, g (↑x - 18, ↑x_1 - 18) * …)
    have := b t (mem_range.1 m); have := a (1 - ks f u t) (by omega); unfold knm at this
    --> this✝ : ks f u t < 2 ∧ kx f u t 0 < 32 ∧ kx f u t 1 < 32 ∧ (kp f ≤ u ∨ (if f = 1 then 16 else kx f u t 0) ≤ kx f u t 1)
    --> this : kr f u (1 - ks f u t) 0 - 2 + (2 - kr f u (1 - ks f u t) 0) + (kr f u (1 - ks f u t) 1 - 2 + (2 - kr f u (1 - ks f u t) 1)) = 0 ∨ kr f u (1 - ks f u t) 0 - 2 + (2 - kr f u (1 - ks f u t) 0) + (kr f u (1 - ks f u t) 1 - 2 + (2 - kr f u (1 - ks f u t) 1)) = 2 ∧ (if f = 1 then 2 else kr f u (1 - ks f u t) 0) < kr f u (1 - ks f u t) 1
    congr 2; /-> ⊢ g ((gn f u).x t) = … -/ exact k _ (by unfold gn pos; /-> ⊢ kx f u t 0 + 2 < 36 ∧ kx f u t 1 + 2 < 36 ∧ ({ n := kn f u, r := fun s => ray (kr f u s 0) (kr f u s 1), s := ks f u, x := fun t => (↑(kx f u t 0) - 16, ↑(kx f u t 1) - 16), c := kc f u }.x t).1 = ↑(kx f u t 0 + 2) - 18 ∧ ({ n := kn f u, r := fun s => ray (kr f u s 0) (kr f u s 1), s := ks f u, x := fun t => (↑(kx f u t 0) - 16, ↑(kx f u t 1) - 16), c := kc f u }.x t).2 = ↑(kx f u t 1 + 2) - 18 -/ geo)
    --> ⊢ (if (gn f u).b t = 0 then 0 else g ((gn f u).x t + (gn f u).b t)) = …
    simp only [Gn.b, gn, ray, Prod.mk_eq_zero, show ∀ n : ℕ, n - 2 = (0 : ℤ) ↔ n = 2 by omega]; split; /-> h✝ : kr f u (1 - ks f u t) 0 = 2 ∧ kr f u (1 - ks f u t) 1 = 2  ⊢ 0 = ∑ x ∈ range 36, ∑ x_1 ∈ range 36, g (↑x - 18, ↑x_1 - 18) * 0 -/ simp
    --> h✝ : ¬(kr f u (1 - ks f u t) 0 = 2 ∧ kr f u (1 - ks f u t) 1 = 2)
    --> ⊢ g (pos (kx f u t 0) (kx f u t 1) + (↑(kr f u (1 - ks f u t) 0) - 2, ↑(kr f u (1 - ks f u t) 1) - 2)) = ∑ x ∈ range 36, ∑ x_1 ∈ range 36, g (↑x - 18, ↑x_1 - 18) * …
    exact k _ (by unfold pos; /-> ⊢ kx f u t 0 + kr f u (1 - ks f u t) 0 < 36 ∧ kx f u t 1 + kr f u (1 - ks f u t) 1 < 36 ∧ ((↑(kx f u t 0) - 16, ↑(kx f u t 1) - 16) + …).1 = ↑… - 18 ∧ ((↑(kx f u t 0) - 16, ↑(kx f u t 1) - 16) + (↑(kr f u (1 - ks f u t) 0) - 2, ↑(kr f u (1 - ks f u t) 1) - 2)).2 = ↑… - 18 -/ geo)
  --> ⊢ psi g (pos (kq f u 0) (kq f u 1)) = ∑ x ∈ range 36, ∑ y ∈ range 36, g (↑x - 18, ↑y - 18) * (kat x y (kq f u 0 + 3) (kq f u 1 + 3) - kat x y (kq f u 0 + 2) (kq f u 1 + 2) + sn jS * (kat x y (kq f u 0 + 2) (kq f u 1 + 3) - kat x y (kq f u 0 + 3) (kq f u 1 + 2)))
  simp only [psi, mul_add, sum_add_distrib, mul_left_comm (g _), ← mul_sum]; simp only [mul_sub (g _), sum_sub_distrib]
  rw [ξ_pos, show sn _ = sn jS from if_congr (by omega) rfl rfl]
  refine congr($(k _ ?_) - $(k _ ?_) + _ * ($(k _ ?_) - $(k _ ?_))) <;> unfold pos <;> geo
alias_q gn_ok_q
lemma Rep.pair_q (F : Facts) (k : Ker S) {z w} (o : f < 2 ∧ w < kp f + f * ke := by omega) : Rep S (kpair · z f u w) (z * PP S (f = 1) false (gn f u) (gn f w) ·) := by
  have b := (gn_ok F o).1; have := o.1
  --> b : (gn f w).Ok (decide (f = 1));  this : f < 2
  refine (Rep.sum fun t _ => .sum fun s _ => ?_ : Rep S _ fun L => ∑ t ∈ range (kn f u), ∑ s ∈ range (kn f w), z * (kc f u t * (kc f w s *
    QQ S (f = 1) ((gn f u).a t) ((gn f u).x t + L • 0) ((gn f w).a s) ((gn f w).x s + L • 0) L))).cast (by simp [PP_eq, cf, Gn.fa, mul_sum, gn])
  --> t : ℕ;  x✝¹ : t < kn f u;  s : ℕ;  x✝ : s < kn f w  ⊢ (long)
  simp only [k.QQ _ _ _ _ (b := (gn f w).a s) (q := 0) (b.1.ev _ (b.2 s (mem_range.2 ‹_›))).1 rfl, ← mul_assoc _ _ (VV ..),
    show ts (f = 1) ((gn f w).x s) = sn (if f = 1 then 1 else kx f w s 0 + kx f w s 1) by interval_cases f; /-> o : 0 < 2 ∧ w < kp 0 + 0 * ke;  b : (gn 0 w).Ok (decide (0 = 1));  this : 0 < 2;  x✝¹ : t < kn 0 u;  x✝ : s < kn 0 w  ⊢ ts (decide (0 = 1)) ((gn 0 w).x s) = sn (if 0 = 1 then 1 else kx 0 w s 0 + kx 0 w s 1) -/ exacts [ξ_pos .., rfl]]
  have e {v c a b d e x y : ℕ} {w} : (if kvi (c % 2) a b d e x y = v then ktm v w (c % 2) a b d e x y else 0) = ktm v w (c % 2) a b d e x y := by
    rw [ktm, Nat.mod_mod]; /-> ⊢ (if kvi (c % 2) a b d e x y = v then if kvi (c % 2) a b d e x y = v then if v = 0 then 1 else w * if kG (c % 2) a b d e x y / 4 % 2 = 1 then sn (x + y) else 1 else 0 else 0) = if kvi (c % 2) a b d e x y = v then if v = 0 then 1 else w * if kG (c % 2) a b d e x y / 4 % 2 = 1 then sn (x + y) else 1 else 0 -/ exact ite_eq_left_iff.2 fun h => (if_neg h).symm
  unfold kix; simp only [e, show ∀ d, tl d 0 = 0 by decide, smul_zero, add_zero]; clear e; refine .tm k ?_
  interval_cases f <;> simp [gn, Gn.a, ray, pos, tl, th] <;> have := ((F.gen.2.2.2 _ this).2.2 w o.2).1 (ks _ w s) (b.2 s (mem_range.2 ‹_›)) <;> unfold knm at this <;> omegas
alias_q Rep.pair_q
lemma Rep.sh_q (F : Facts) (k : Ker S) {o} (d : Dc o S) (y) : Rep S (ksh · y) fun _ => 0 := by
  refine (Rep.sum (x := 0) fun r l => ?_).cast (by simp)
  --> r : ℕ;  l : r < kSn
  --> ⊢ Rep S (fun x => ktm x (kSc y r) (kS r 0) 2 2 (kS r 3) (kS r 4) (kS r 5) (kS r 6) + ktm x (kSc y r) (kS r 0) (kS r 1) (kS r 2) (kS r 3) (kS r 4) (kS r 5 + kS r 1 - 2) (kS r 6 + kS r 2 - 2) + ktm x (-kSc y r) (kS r 0) (kS r 1) (kS r 2) (kS r 3) (kS r 4) (kS r 5) (kS r 6)) (0 r)
  have := F.shift r l; unfold knm at this
  --> this : kS r 1 - 2 + (2 - kS r 1) + (kS r 2 - 2 + (2 - kS r 2)) = 2 ∧ (kS r 3 - 2 + (2 - kS r 3) + (kS r 4 - 2 + (2 - kS r 4)) = 0 ∨ kS r 3 - 2 + (2 - kS r 3) + (kS r 4 - 2 + (2 - kS r 4)) = 2) ∧ (kS r 1 + kS r 3 ≠ 4 ∨ kS r 2 + kS r 4 ≠ 4)
  refine (((tm k ?_).add (tm k ?_)).add (tm k ?_)).nul (by
    --> ⊢ Nul fun L => kSc y r * VV S ?m.27 ?m.36 ?m.37 ?m.38 L + kSc y r * VV S ?m.46 ?m.55 ?m.56 ?m.57 L + -kSc y r * VV S ?m.65 ?m.74 ?m.75 ?m.76 L - 0 r L
    simpa only [mul_zero, mul_sub, mul_add, neg_mul, ← sub_eq_add_neg, Pi.zero_apply, sub_zero] using (d.shift (c := kS r 0) (a := ray (kS r 1) (kS r 2))
      (b := ray (kS r 3) (kS r 4)) (z := pos (kS r 5) (kS r 6)) (by unfold Ry nm ray; geo)).const_mul (kSc y r)) <;> unfold ray pos <;> geo
alias_q Rep.sh_q
noncomputable def Zb (S : Site → Site → ℝ) (L : ℕ) : ℝ := ∑ z ∈ Λ (-L) L, S (z.1 - z.2, z.1 + z.2) 0
noncomputable def Zv (S : Site → Site → ℝ) (r : ℕ) (a b z : Site) := VV S (kT r 0) a b (pos (kT r 1 + 1) (kT r 2) + z)
noncomputable def Zt (S : Site → Site → ℝ) (L : ℕ) : ℝ := sn jS * Zb S L +
  ∑ r ∈ range kTn, kTc 0 r * (Zv S r (1, 1) (0, 2) 0 L + Zv S r (-1, 1) (0, 2) (-1, 1) L - Zv S r (1, 1) (-1, 1) 0 L) +
  ∑ r ∈ range kTn, kTc 1 r * (Zv S r (2, 0) (1, 1) 0 L + Zv S r (0, 2) (1, 1) (0, 2) L - Zv S r (2, 0) (0, 2) 0 L - Zv S r (2, 0) (0, 2) (1, 1) L)
lemma Rep.Z_q (k : Ker S) : Rep S kZ (Zt S) := by
  unfold Zt; simp only [Zb, box_eq, mul_sum, mul_sub (kTc ..), mul_add, sub_eq_add_neg _ (kTc _ _ * _), ← neg_mul]
  refine .add (.add (.sum fun _ _ => .sum fun _ _ => ?_) (.sum fun _ _ => .add (.add ?_ ?_) ?_)) (.sum fun _ _ => .add (.add (.add ?_ ?_) ?_) ?_) <;>
    exact tm k (by unfold ray pos; geo)
alias_q Rep.Z_q
noncomputable def Sa := sS (1, jA) (1, jA)
lemma Rep.GM_q {ε} (p : 0 < ε) : ∃ x, Rep Sa kGM x ∧ ∀ᶠ L in atTop, jG * (1 / 2 - jA + (jA ^ 2 + 3 / 2) * m2) ≤ x L + |jG| * ε := by
  have k : Ker Sa := ker_sS _
  have N (i : ℕ) : NN (1, jA) i = -sk Sa 1 (0, 2 * i + 1) := by
    rw [← k.eq (x := (-1, 2 * i + 1)) (y := (-1, 0)) _ _ (by simp)]; unfold NN Sa sS; congr 2; unfold bd Ev; /-> ⊢ ((↑i, ↑i + 1), true) = ((((-1, 2 * ↑i + 1).1 + (-1, 2 * ↑i + 1).2 + 1) / 2, ((-1, 2 * ↑i + 1).2 - (-1, 2 * ↑i + 1).1) / 2), decide (((-1, 2 * ↑i + 1).1 + (-1, 2 * ↑i + 1).2) % 2 = 0)) -/ geo
  have B (j m : ℕ) : kb j m = bw j m := by
    induction j generalizing m <;> rw [kb]; /-> ⊢ (if 0 = 0 then ↑(if m = 0 then 1 else 0) else ↑0 / ↑(0 + m) * kb (0 - 1) (m - 1 + (1 - m))) = bw 0 ↑m -/ simp [bw]
    --> a✝ : ∀ (m : ℕ), kb n✝ m = bw n✝ ↑m
    --> ⊢ (if n✝ + 1 = 0 then ↑(if m = 0 then 1 else 0) else ↑(n✝ + 1) / ↑(n✝ + 1 + m) * kb (n✝ + 1 - 1) (m - 1 + (1 - m))) = bw (n✝ + 1) ↑m
    rename_i j ih; rw [if_neg j.succ_ne_zero, j.add_sub_cancel, ih, show m - 1 + _ = (m - 1 : ℤ).natAbs by omega, ← bw_abs, bw_rat]; push_cast; /-> ih : ∀ (m : ℕ), kb j m = bw j ↑m  ⊢ (↑j + 1) / (↑j + 1 + ↑m) * ((↑j + 1 + ↑m) / (↑j + 1) * bw (j + 1) ↑m) = bw (j + 1) ↑m -/ field_simp
  have P (x y : ℕ) : kP x y = Pk 400000 (x - 8, y - 8) := by
    simp only [kP, kh, kg, Pk, B, show ∀ m : ℕ, m - 9 + (9 - m) = (m - 9 : ℤ).natAbs by omega, ← bw_abs]; generalize 400000 = n
    --> n : ℕ  ⊢ (long)
    simp only [mul_sum, ← sum_sub_distrib, ← sum_add_distrib, sum_div]; congr! 1; unfold pw; /-> a✝ : x✝ ∈ range n  ⊢ (2 * (bw x✝ (↑(x + 1) - 9) * bw x✝ (↑(y + 1) - 9)) - bw x✝ (↑x - 9) * bw x✝ (↑y - 9) - bw x✝ (↑(x + 2) - 9) * bw x✝ (↑(y + 2) - 9) + bw x✝ (↑x - 9) * bw x✝ (↑(y + 1) - 9) + bw x✝ (↑(x + 2) - 9) * bw x✝ (↑(y + 1) - 9) - bw x✝ (↑(x + 1) - 9) * bw x✝ (↑y - 9) - bw x✝ (↑(x + 1) - 9) * bw x✝ (↑(y + 2) - 9)) / 4 = Gs (fun z => bw x✝ z.1 * bw x✝ z.2) (↑x - 8, ↑y - 8) -/ pts
  refine ⟨_, .add (.add (.add (.add (.sum fun x _ => .sum fun y _ => .loc k (p := (x - 8, y - 8)) (q := 0) ?_) (.loc k (p := 0) (q := 0) ?_))
    (.tm k (C := 1) fun _ => ⟨rfl, rfl, rfl, rfl⟩)) (.tm k (C := 1) fun _ => ⟨rfl, rfl, rfl, rfl⟩)) (.tm k (C := 1) fun _ => ⟨rfl, rfl, rfl, rfl⟩),
    (gmove jA (j := 400000) (by omega) p).mono fun L h => ?_⟩
  --> x : ℕ;  x✝¹ : x < 17;  y : ℕ;  x✝ : y < 17
  --> ⊢ 0 < x + 8 ∧ 0 < y + 8 → (0.1 + 0.2 + ↑0) % 2 = 0 ∧ (↑x - 8, ↑y - 8) - 0 = pos (x + 8) (y + 8)
  iterate 2 unfold pos; geo
  --> L : ℕ
  --> h : |∑ z ∈ bx 8, Pk 400000 z * sS (1, jA) (1, jA) z 0 - (1 / 2 - jA + (jA ^ 2 + 3 / 2) * m2)| ≤ 2 / ↑400000 * (sS (1, jA) (1, jA) 0 0 / 4 + 25 * NN (1, jA) 0 + 289 * NN (1, jA) 1) + 13 * ∑ i ∈ range L, NN (1, jA) (4 + i) + ε
  --> ⊢ … ≤ ∑ i ∈ range 17, ∑ i_1 ∈ range 17, jG * kP i i_1 * Sa (↑i - 8, ↑i_1 - 8) 0 + |jG| / 800000 * Sa 0 0 + -|jG| / 8000 * VV Sa 1 (ray 2 2) (ray 2 2) (pos 16 17) L + -|jG| * 289 / 200000 * VV Sa 1 (ray 2 2) (ray 2 2) (pos 16 19) L + -13 * |jG| * VV Sa 1 (ray 2 4) (ray 2 2) (pos 16 25) L + |jG| * ε
  replace h := (abs_le.1 (amul (a := jG) h)).1
  --> h : -(|jG| * (… + ε)) ≤ jG * ∑ z ∈ bx 8, Pk 400000 z * sS (1, jA) (1, jA) z 0 - jG * (1 / 2 - jA + (jA ^ 2 + 3 / 2) * m2)
  simp only [bx, sum_product, Int.Icc_eq_finset_map, sum_map, N, ← Sa.eq_1] at h
  simp [P, mul_assoc jG, ← mul_sum, VV, rs, ln, ray, pos, mul_add (2 : ℤ), neg_add_eq_sub, add_right_comm (8 : ℤ), mul_comm (2 : ℤ)] at h ⊢; linarith
alias_q Rep.GM_q
noncomputable def PB (F : Facts) (w : ℕ) : Rc := if l : w < nW then ⟨nP w 0 0 - 8, nP w 0 1 - 8, nP w 1 0 - 8, nP w 1 1 - 8, by
  --> ⊢ ↑(nP w 0 0) - 8 ≤ 0 ∧ 0 ≤ ↑(nP w 0 1) - 8 ∧ ↑(nP w 1 0) - 8 ≤ 0 ∧ 0 ≤ ↑(nP w 1 1) - 8 ∧ ↑(nP w 0 0) - 8 < ↑(nP w 0 1) - 8 ∧ ↑(nP w 1 0) - 8 < ↑(nP w 1 1) - 8
  have := (F.phys w l).1 0 two_pos; have := (F.phys w l).1 1 one_lt_two; omega⟩ else .mk 0 1 0 1
noncomputable def cp (F : Facts) (w t : ℕ) := (PB F w).cap (t = 1) (CC 7) 0
lemma mem_cp_q (F : Facts) {w i} (l : w < nW) (m : i < jp) (t) : (jX i).1 ∈ cp F w t ↔ if t = 1 then nP w 1 1 ≤ jx i 1 / 2 else jx i 1 / 2 < nP w 1 0 := by
  refine mem_filter.trans ((and_iff_right ((JB F).ok.2.2.2 i m)).trans ?_); simp [PB, l, jX]; /-> ⊢ (if t = 1 then ↑(nP w 1 1) ≤ ↑(jx i 1) / 2 else ↑(jx i 1) / 2 < ↑(nP w 1 0)) ↔ … -/ norm_cast
alias_q mem_cp_q
lemma mem_mid_q (F : Facts) {i} (m : i < jp) : ((jX i).1 ∈ ({0} : Finset _) ↔ jx i 0 / 2 = 8 ∧ jx i 1 / 2 = 8) ∧ ((jX i).1 ∈ (CC 7).erase 0 ↔ ¬(jx i 0 / 2 = 8 ∧ jx i 1 / 2 = 8)) := by
  have := (JB F).ok.2.2.2 i m; revert this; unfold CC JB jX; geo
alias_q mem_mid_q
noncomputable def OSw (F : Facts) (w t : ℕ) : ℝ := ω ((JB F).bi (cp F w t) (cp F w t) (um (false, true) (0, (PB F w).j (t = 1))) (um (false, false) (0, -(PB F w).j (t = 1))))
lemma Az_Az_q (x z) : ω (fun y => Az jA x y * Az jA z y) = pm x.2.2 * pm z.2.2 * Sa (2 • x.1 + kv x.2) (2 • z.1 + kv z.2) := by
  have e (x y) : Az jA x y = pm x.2.2 * Ac (1, jA) (bd (2 • x.1 + kv x.2)) y := by
    rw [show bd _ = bnd x by rcases x with ⟨_, _ | _, _ | _⟩ <;> unfold bd bnd emb Ev <;> geo]; simp only [Az, Fac.cub, ζ, Ac, pm]; /-> ⊢ ((if x.2.2 = true then -1 else 1) * η (bnd x) y) ^ 3 + (1 - jA) * ((if x.2.2 = true then -1 else 1) * η (bnd x) y) = (if x.2.2 = true then -1 else 1) * (1 * (η (bnd x) y + η (bnd x) y ^ 3) - jA * η (bnd x) y) -/ split <;> ring
  simp only [e, mul_mul_mul_comm _ (Ac ..)]; wlin; /-> ⊢ (pm x.2.2 * pm z.2.2 * ω fun x_1 => Ac (1, jA) (bd (2 • x.1 + kv x.2)) x_1 * Ac (1, jA) (bd (2 • z.1 + kv z.2)) x_1) = … -/ rfl
alias_q Az_Az_q
lemma Rep.TN_q (F : Facts) : Rep Sa kTN fun _ => -∑ k, jW (ki k) * ω (fun y => Az jA (0, k) y * Az jA (0, false, false) y) +
    -1 * ω ((JB F).bi {0} ((CC 7).erase 0) id id) + ∑ w ∈ range nW, ∑ t ∈ range 2, ncw w * OSw F w t := by
  have k : Ker Sa := ker_sS _
  have e (c K K' f g) : c * ω ((JB F).bi K K' f g) = ∑ i ∈ range jp, if (jX i).1 ∈ K then ∑ j ∈ range jp, if (jX j).1 ∈ K' then
      c * (jw i * (jw j * ω fun y => Az jA (f (jX i)) y * Az jA (g (jX j)) y)) else 0 else 0 := by
    unfold Job.bi; wlin; simp only [← sum_filter, mul_sum]; /-> ⊢ ∑ x ∈ (JB F).I K, ∑ i ∈ (JB F).I K', c * ((JB F).w x * ((JB F).w i * ω fun x_1 => Az (JB F).a (f ((JB F).x x)) x_1 * Az (JB F).a (g ((JB F).x i)) x_1)) = ∑ a ∈ range jp with (jX a).1 ∈ K, ∑ a_1 ∈ range jp with (jX a_1).1 ∈ K', c * (jw a * (jw a_1 * ω fun y => Az jA (f (jX a)) y * Az jA (g (jX a_1)) y)) -/ rfl
  simp only [OSw, e, Az_Az, ← mul_assoc _ _ (Sa ..)]
  refine .add (.add (.cast (.sum fun i _ => .loc k (p := (i / 2, i % 2)) (q := 0) (by unfold pos; geo)) fun _ => ?_)
    (.sum fun i l => .ite (mem_mid F l).1 <| .sum fun j m => .ite (mem_mid F m).2 ?_))
    (.sum fun w n => .sum fun t _ => .sum fun i l => .ite (mem_cp F n l t) <| .sum fun j m => .ite (mem_cp F n m t) ?_)
  --> x✝ : ℕ
  --> ⊢ ∑ i ∈ range 4, -jW i * sn i * Sa (↑i / 2, ↑i % 2) 0 = -∑ x, jW (ki x) * (pm x.2 * pm false) * Sa (2 • 0 + kv x) (2 • 0 + kv (false, false))
  · simp [sum_range_succ, Fintype.sum_prod_type, ki, sn, pm, kv, Prod.mk_zero_zero]; /-> ⊢ -(jW 0 * Sa 0 0) + jW 1 * Sa (0, 1) 0 + -(jW 2 * Sa (1, 0) 0) + jW 3 * Sa (1, 1) 0 = -(jW 0 * Sa 0 0) + jW 1 * Sa (0, 1) 0 + (-(jW 2 * Sa (1, 0) 0) + jW 3 * Sa (1, 1) 0) -/ ring
  --> i : ℕ;  l : i < jp;  j : ℕ;  m : j < jp
  --> ⊢ Rep Sa (fun v => kloc v (-kw i j) (jx j 0 + jx j 1) (jx i 0 + 16 - jx j 0) (jx i 1 + 16 - jx j 1)) fun x => -1 * (jw i * (jw j * (pm (id (jX i)).2.2 * pm (id (jX j)).2.2))) * Sa (2 • (id (jX i)).1 + kv (id (jX i)).2) (2 • (id (jX j)).1 + kv (id (jX j)).2)
  · convert Rep.loc k ?_ using 3; simp [kw, sn_pm, jX]; unfold jX pos; geo
  --> w : ℕ;  n : w < nW;  t : ℕ;  x✝ : t < 2;  i : ℕ;  l : i < jp;  j : ℕ;  m : j < jp  ⊢ (long)
  convert Rep.loc k ?_ using 3; /-> ⊢ ncw w * (jw i * (jw j * (pm (um (false, true) (0, (PB F w).j (decide (t = 1))) (jX i)).2.2 * pm (um (false, false) (0, -(PB F w).j (decide (t = 1))) (jX j)).2.2))) = -kos w i j -/ simp [kos, kw, sn_pm, jX, um, xk, show ∀ b, pm (!b) = -pm b by simp [pm]]
  interval_cases t <;> simp only [jX, pos, um, xk, PB, dif_pos n] <;> geo
alias_q Rep.TN_q
lemma ω_Obs_q (F : Facts) : ω ((JB F).Obs (CC 7)) = ∑ k, jW (ki k) * ω (fun y => Az jA (0, k) y * Az jA (0, false, false) y) +
    ω ((JB F).bi {0} ((CC 7).erase 0) id id) + jV / 2 + jC - (3 * sn jS + jG * (jA ^ 2 + 3 / 2)) * m2 := by
  have r (k) := F.root (ki k) (by revert k; /-> ⊢ ∀ (k : Kn), ki k < 4 -/ decide)
  --> r : ∀ (k : Kn), (∀ i < 7, jd (2 * jn + i) (ki k) = if 0 < i ∧ i < 4 then if ki k = 0 ∨ ki k = i then 9 else 0 else if ki k = 0 then if i = 0 then 6 else 12 - 2 * i else 0) ∧ ∀ i < jn, jd (jn + i) (ki k) = jd i (if jt i = 0 then ki k / 2 + ki k % 2 * 2 else ki k + 1 - ki k % 2 * 2)
  unfold Job.Obs; wlin; simp only [JB_n, JB_co, JB_a, JB_d]
  --> ⊢ (∑ x ∈ range (2 * jn + 7), jco x * ω fun x_1 => ∏ x_2, (fc jA (jd x (ki x_2))).f (ζ (0, x_2) x_1)) + … = (∑ k, jW (ki k) * ω fun y => Az jA (0, k) y * Az jA (0, false, false) y) + ω ((JB F).bi {0} ((CC 7).erase 0) id id) + jV / 2 + jC - …
  rw [sum_range_add, show ∑ i ∈ range (2 * jn), _ = (0 : ℝ) from ?_]
  --> ⊢ (0 + ∑ x ∈ range 7, jco (2 * jn + x) * ω fun x_1 => ∏ x_2, (fc jA (jd (2 * jn + x) (ki x_2))).f (ζ (0, x_2) x_1)) + … = …
  · have v := virial; rw [← ω_sq (bd 0), div_eq_mul_one_div jV, ← v, ← ω_const jC]
    --> v : sS (0, -1) (1, 0) 0 0 = 1 / 2
    --> ⊢ … = (… + jV * sS (0, -1) (1, 0) 0 0 + ω fun x => jC) - (3 * sn jS + jG * (jA ^ 2 + 3 / 2)) * ω fun x => η (bd 0) x ^ 2
    simp (disch := (intros; fun_prop)) only [sS, SS, zero_add, ← ω_cmul, ← ω_sum, ← ω_add, ← ω_sub]; refine ω_congr fun y => ?_
    --> y : Ω
    --> ⊢ ∑ i ∈ range 7, jco (2 * jn + i) * ∏ x, (fc jA (jd (2 * jn + i) (ki x))).f (ζ (0, x) y) + (JB F).bi {0} ((CC 7).erase 0) id id y = ∑ i, jW (ki i) * (Az jA (0, i) y * Az jA (0, false, false) y) + (JB F).bi {0} ((CC 7).erase 0) id id y + jV * (Ac (0, -1) (bd 0) y * Ac (1, 0) (bd 0) y) + jC - (3 * sn jS + jG * (jA ^ 2 + 3 / 2)) * η (bd 0) y ^ 2
    simp only [sum_range_succ, Nat.reduceLT, (r _).1]
    simp [Fintype.sum_prod_type, Fintype.prod_prod_type, ki, jco, fc, Az, Ac, Fac.mon, Fac.cub, show ∀ i, ¬2 * jn + i < jn by omega, show ¬2 * jn < jn by omega,
      show η (bd 0) y = ζ (0, false, false) y from (one_mul _).symm]; ring
  --> ⊢ (∑ i ∈ range (2 * jn), jco i * ω fun x => ∏ x_1, (fc jA (jd i (ki x_1))).f (ζ (0, x_1) x)) = 0
  rw [two_mul, sum_range_add, ← sum_add_distrib]; refine sum_eq_zero fun i l => ?_; rw [mem_range] at l
  --> i : ℕ;  l : i < jn
  --> ⊢ ((jco i * …) + jco (jn + i) * ω fun x => ∏ x_1, (fc jA (jd (jn + i) (ki x_1))).f (ζ (0, x_1) x)) = 0
  rw [show jco (jn + i) = -jco i by simp [jco, l, two_mul], neg_mul, add_neg_eq_zero]; congr 1; simp only [(r _).2 i l]
  --> ⊢ (ω …) = ω fun x => ∏ x_1, (fc jA (jd i (if jt i = 0 then ki x_1 / 2 + ki x_1 % 2 * 2 else ki x_1 + 1 - ki x_1 % 2 * 2))).f (ζ (0, x_1) x)
  split; refine (Sy.ω (g := θ false) (by fun_prop) _).symm.trans ?_; swap; refine (Sy.ω (g := (θ true <| τ (1, 1) ·)) (by fun_prop) _).symm.trans ?_
  --> h✝ : ¬jt i = 0
  --> ⊢ (ω fun x => ∏ x_1, (fc jA (jd i (ki x_1))).f (ζ (0, x_1) (θ true (τ (1, 1) x)))) = ω fun x => ∏ x_1, (fc jA (jd i (ki x_1 + 1 - ki x_1 % 2 * 2))).f (ζ (0, x_1) x)
  all_goals refine ω_congr fun y => ?_; simp [Fintype.prod_prod_type, ki, ζ_eq, θ, τ, rf, emb, kv]; ring
alias_q ω_Obs_q
lemma kth_q (F : Facts) {t} (h : Rep Sa kTN fun _ => t) {ε} (p : 0 < ε) : sn jS * (1 - ab + 3 * m2) + t + jG * (1 / 2 - jA + (jA ^ 2 + 3 / 2) * m2) ≤ |jG| * ε := by
  obtain ⟨g, G, l⟩ := Rep.GM p; obtain ⟨r, s, o, n⟩ := ex_KN jS jA
  --> g : ℕ → ℝ;  G : Rep Sa kGM g
  --> l : ∀ᶠ (L : ℕ) in atTop, jG * (1 / 2 - jA + (jA ^ 2 + 3 / 2) * m2) ≤ g L + |jG| * ε;  r s : ℝ
  --> o : 0 ≤ pm (decide (jS % 2 = 1)) * (r * (1 - ab + 3 * m2) + s - (1 - ab + 3 * m2))
  --> n : KN jS fun x y => -1 * (r * sS (1, ab) (1, ab) x y + ((s - 1) * dl x y + dl x y)) + sS (1, jA) (1, jA) x y
  let D := fun x y => r * sS (1, ab) (1, ab) x y + ((s - 1) * dl x y + dl x y); let K := fun x y => -1 * D x y + Sa x y
  have a : Ker Sa := ker_sS _; have b : Ker D := (ker_sS _).lin (ker_dl.lin ker_dl _) _; have k : Ker K := b.lin a _
  have d (o) : Dc o D := (dc_ab _ _).lin ((dc_dl _).lin (dc_dl _) _) _; have e : Dc False Sa := dc_all _ _
  let P (S o f u w L) := PP S (f = 1) o (gn f u) (gn f w) L
  let X (x : ℕ → ℕ → ℕ → ℕ → ℝ) (L) := ∑ f ∈ range 2, ∑ u ∈ range (kp f), ∑ w ∈ range (kp f), kX f u w * x f u w L
  let Q (f u w L) := if kl f u = 0 ∧ kl f w = 0 then P K false f u w L else 0
  have R : Rep Sa k1 fun L => X (P Sa false) L + 0 + Zt Sa L + t + g L :=
    ((((Rep.sum fun _ _ => .sum fun _ _ => .sum fun _ _ => .pair F a).add (.sh F a e 0)).add (.Z a)).add h).add G
  have R' : Rep K k2 fun L => X Q L + 0 + Zt K L + ∑ _ ∈ range ke, 0 + ∑ _ ∈ range 2, 0 := by
    refine .add ?_ (.sum fun t l => .nul (x := LN K jS t (kF t)) (.sum fun i _ => .sum fun j _ => .sum fun e m => ?_) (by simpa using KN.line (S := K) n k l _)); swap
    --> h : Rep Sa kTN fun x => t✝;  R : Rep Sa k1 fun L => X (P Sa false) L + 0 + Zt Sa L + t✝ + g L;  t : ℕ
    --> l : t < 2;  i : ℕ;  x✝¹ : i < 2;  j : ℕ;  x✝ : j < 2;  e : ℕ;  m : e < 3
    --> ⊢ Rep K (fun x => ktm x (kF t * (-↑t * sn jS) ^ (i + j) * sn e) (jS + j) (3 + e * t - e - t) (1 + e * t + e - t) 2 2 16 (16 + i - j)) fun x => kF t * (-↑t * pm (decide (jS % 2 = 1))) ^ (i + j) * pm (decide (e % 2 = 1)) * VV K (↑jS + ↑j) ((↑e - 1) • (↑t - 1, ↑t + 1)) 0 (0, ↑i - ↑j) x
    · simp only [sn_pm]; refine .tm k ?_; clear * - l m; /-> ⊢ 0 < 16 ∧ 0 < 16 + i - j → (↑jS + ↑j + ↑(jS + j)) % 2 = 0 ∧ (↑e - 1) • (↑t - 1, ↑t + 1) = ray (3 + e * t - e - t) (1 + e * t + e - t) ∧ 0 = ray 2 2 ∧ (0, ↑i - ↑j) = pos 16 (16 + i - j) -/ interval_cases t <;> unfold ray pos <;> geo
    --> ⊢ Rep K (fun v => (∑ f ∈ range 2, ∑ u ∈ range (kp f), ∑ w ∈ range (kp f), if kl f u = 0 ∧ kl f w = 0 then kpair v (kX f u w) f u w else 0) + ksh v 1 + kZ v + ∑ r ∈ range ke, kpair v (kE r) 1 (kp 1 + r) (kp 1)) fun L => …
    refine .add (.add (.add (.sum fun _ _ => .sum fun _ _ => .sum fun _ _ => ?_) (.sh F k ((d _).lin e _) 1)) (.Z k)) (.sum fun i l => (Rep.pair F k).nul ?_)
    --> x✝⁵ : ℕ;  x✝⁴ : x✝⁵ < 2;  x✝³ : ℕ;  x✝² : x✝³ < kp x✝⁵;  x✝¹ : ℕ;  x✝ : x✝¹ < kp x✝⁵
    --> ⊢ Rep K (fun v => if kl x✝⁵ x✝³ = 0 ∧ kl x✝⁵ x✝¹ = 0 then kpair v (kX x✝⁵ x✝³ x✝¹) x✝⁵ x✝³ x✝¹ else 0) fun L => kX x✝⁵ x✝³ x✝¹ * Q x✝⁵ x✝³ x✝¹ L
    · simp only [Q, mul_ite, mul_zero]; /-> ⊢ Rep K … fun L => if kl x✝⁵ x✝³ = 0 ∧ kl x✝⁵ x✝¹ = 0 then kX x✝⁵ x✝³ x✝¹ * P K false x✝⁵ x✝³ x✝¹ L else 0 -/ exact .ite .rfl (.pair F k)
    --> i : ℕ;  l : i < ke
    --> ⊢ Nul fun L => kE i * PP K (decide (1 = 1)) false (gn 1 (kp 1 + i)) (gn 1 (kp 1)) L - 0
    obtain ⟨u, -, x⟩ := gn_ok (f := 1) (u := kp 1 + i) F; obtain ⟨v, -, y⟩ := gn_ok (f := 1) (u := kp 1) F; rw [if_neg (by omega)] at x y
    --> u : (gn 1 (kp 1 + i)).Ok (decide (1 = 1));  x : (gn 1 (kp 1 + i)).Nl jS
    --> v : (gn 1 (kp 1)).Ok (decide (1 = 1));  y : (gn 1 (kp 1)).Nl jS
    simpa only [PP_null (S := K) (d := decide True) n u v x y, sub_zero, mul_zero] using (PP_far k ((d _).lin e _) u v (.inr <| .inr fun s l => by simp [gn, ray, F.gen.2.2.1 s l])).const_mul (kE i)
  --> R' : Rep K k2 fun L => X Q L + 0 + Zt K L + ∑ x ∈ range ke, 0 + ∑ x ∈ range 2, 0
  have N : Nul (X fun f u w L => P Sa false f u w L - P Sa true f u w L - Q f u w L) := by
    unfold X; rw [Nul, ← congrArg 𝓝 (sum_const_zero (s := range 2))]; refine tendsto_finset_sum _ fun f l => ?_
    --> f : ℕ;  l : f ∈ range 2
    --> ⊢ Tendsto (fun L => ∑ u ∈ range (kp f), ∑ w ∈ range (kp f), kX f u w * (fun f u w L => …) f u w L) atTop (𝓝 0)
    rw [← congrArg 𝓝 (sum_const_zero (s := range (kp f)))]; refine tendsto_finset_sum _ fun u m => Nul.sum _ fun w o _ => ?_; beta_reduce
    --> u : ℕ;  m : u ∈ range (kp f);  w : ℕ;  o : w ∈ range (kp f);  x✝ : kX f u w ≠ 0
    --> ⊢ Nul fun L => P Sa false f u w L - P Sa true f u w L - Q f u w L
    rw [mem_range] at l m o; obtain ⟨i, -, x⟩ := gn_ok (f := f) (u := u) F; obtain ⟨j, -, y⟩ := gn_ok (f := f) (u := w) F
    --> l : f < 2;  m : u < kp f;  o : w < kp f;  i : (gn f u).Ok (decide (f = 1))
    --> x : if kl f u ≠ 0 ∧ u < kp f then ∀ s < 2, (gn f u).r s = 0 else (gn f u).Nl jS
    --> j : (gn f w).Ok (decide (f = 1))
    --> y : if kl f w ≠ 0 ∧ w < kp f then ∀ s < 2, (gn f w).r s = 0 else (gn f w).Nl jS
    unfold Q; split_ifs with z
    --> z : kl f u = 0 ∧ kl f w = 0
    --> ⊢ Nul fun L => P Sa false f u w L - P Sa true f u w L - P K false f u w L
    · rw [if_neg (by omega)] at x y; refine (PP_far b (d True) i j (by simp)).congr fun L => ?_
      --> x : (gn f u).Nl jS;  y : (gn f w).Nl jS;  L : ℕ
      --> ⊢ PP D (decide (f = 1)) false (gn f u) (gn f w) L - PP D (decide (f = 1)) true (gn f u) (gn f w) L = …
      have := PP_null (S := K) n i j x y L; simp only [P, K, PP_lin] at this ⊢; /-> this : -1 * PP D (decide (f = 1)) true (gn f u) (gn f w) L + PP Sa (decide (f = 1)) true (gn f u) (gn f w) L = 0  ⊢ … = PP Sa (decide (f = 1)) false (gn f u) (gn f w) L - PP Sa (decide (f = 1)) true (gn f u) (gn f w) L - (-1 * PP D (decide (f = 1)) false (gn f u) (gn f w) L + PP Sa (decide (f = 1)) false (gn f u) (gn f w) L) -/ linarith
    --> z : ¬(kl f u = 0 ∧ kl f w = 0)  ⊢ Nul fun L => P Sa false f u w L - P Sa true f u w L - 0
    simpa using PP_far a e i j (.inr ((not_and_or.1 z).imp (fun h => by rwa [if_pos ⟨h, m⟩] at x) fun h => by rwa [if_pos ⟨h, o⟩] at y))
  have Z : Tendsto (Zt D) atTop (𝓝 (sn jS * (r * (1 - ab + 3 * m2) + ((s - 1) * 1 + 1)) + 0 + 0)) := by
    refine .add (.add (.const_mul _ (((box_ab.const_mul _).add ((box_dl.const_mul _).add box_dl)).congr ?_)) (Nul.sum _ fun _ _ _ => ?_)) (Nul.sum _ fun _ _ _ => ?_) <;>
      simp only [Zb, D, Zv, add_zero, sum_add_distrib, mul_sum, implies_true]
    --> x✝² : ℕ;  x✝¹ : x✝² ∈ range kTn;  x✝ : kTc 0 x✝² ≠ 0  ⊢ (long)
    exacts [(d _).split1 .., (d _).split2 ..]
  obtain ⟨z, y, w⟩ := F.sys
  --> z : 0 < kN
  --> y : ∀ v < kN, k2 v = 0 ∧ (0 < v ∧ kR v 0 = 2 ∧ kR v 1 = 2 ∧ kR v 2 = 2 ∧ kR v 3 = 2 ∨ k1 v = 0)
  --> w : (∑ v ∈ range kN, if kR v 4 = 16 ∧ kR v 5 = 16 then k1 v else |k1 v|) ≤ 0
  have := le_of_tendsto (b := |jG| * ε - t - jG * (1 / 2 - jA + (jA ^ 2 + 3 / 2) * m2)) ((((R.2 ((y 0 z).2.resolve_left (by simp)).le).sub (R'.2 (y 0 z).1.le)).add N).add Z) (l.mono fun L l => ?_)
  --> this : 0 - 0 + 0 + (sn jS * (r * (1 - ab + 3 * m2) + ((s - 1) * 1 + 1)) + 0 + 0) ≤ |jG| * ε - t - jG * (1 / 2 - jA + (jA ^ 2 + 3 / 2) * m2)
  · rw [← sn_pm] at o; /-> o : 0 ≤ sn jS * (r * (1 - ab + 3 * m2) + s - (1 - ab + 3 * m2)) -/ linarith
  --> L : ℕ;  l : jG * (1 / 2 - jA + (jA ^ 2 + 3 / 2) * m2) ≤ g L + |jG| * ε
  --> ⊢ ∑ v ∈ range kN, k1 v * kval Sa v L - (X (P Sa false) L + 0 + Zt Sa L + t + g L) - (∑ v ∈ range kN, k2 v * kval K v L - (X Q L + 0 + Zt K L + ∑ x ∈ range ke, 0 + ∑ x ∈ range 2, 0)) + X (fun f u w L => P Sa false f u w L - P Sa true f u w L - Q f u w L) L + Zt D L ≤ |jG| * ε - t - …
  have : 0 ≤ X (P Sa true) L := sum_nonneg fun f l => by
    --> f : ℕ;  l : f ∈ range 2  ⊢ 0 ≤ ∑ u ∈ range (kp f), ∑ w ∈ range (kp f), kX f u w * P Sa true f u w L
    rw [mem_range] at l; /-> l : f < 2 -/ exact PP_nn _ (psd_conj (F.gen.2.2.2 f l).1) (F.gen.2.2.2 f l).2.1 (fun u m => (gn_ok F).imp_right (·.1 m)) L
  have : Zt K L = Zt Sa L - Zt D L := by
    simp only [K, Zt, Zb, Zv, VV, rs, sk, neg_one_mul, neg_add_eq_sub, mul_sub, mul_add, sum_sub_distrib, sum_add_distrib]; ring
  have : ∑ v ∈ range kN, k1 v * kval Sa v L ≤ 0 := by
    have n : 0 ≤ Sa 0 0 := ω_nn fun _ => mul_self_nonneg _
    have e (x) : Sa x x = Sa 0 0 := by
      rw [a.eq (x.1 + x.2) 0 (by geo), a.act (false, ¬Ev x) false (by simp only [Bool.toNat, Bool.cond_decide, Ev]; geo)]; /-> ⊢ ξ false 0 * sk Sa 0 (ac (false, decide ¬Ev x) false 0) = Sa 0 0 -/ simp [ac, af, sk, Prod.mk_zero_zero]
    grw [← mul_nonpos_of_nonpos_of_nonneg w n, sum_mul]; gcongr 1 with v m
    --> v : ℕ;  m : v ∈ range kN
    --> ⊢ k1 v * kval Sa v L ≤ (if kR v 4 = 16 ∧ kR v 5 = 16 then k1 v else |k1 v|) * Sa 0 0
    rcases (y v (mem_range.1 m)).2 with h | h <;> simp [h, kval, ray, VV, sk, Prod.mk_zero_zero]
    --> h : 0 < v ∧ kR v 0 = 2 ∧ kR v 1 = 2 ∧ kR v 2 = 2 ∧ kR v 3 = 2
    --> ⊢ k1 v * Sa (pos (kR v 4) (kR v 5)) 0 ≤ if kR v 4 = 16 ∧ kR v 5 = 16 then k1 v * Sa 0 0 else |k1 v| * Sa 0 0
    split; /-> h✝ : kR v 4 = 16 ∧ kR v 5 = 16  ⊢ k1 v * Sa (pos (kR v 4) (kR v 5)) 0 ≤ k1 v * Sa 0 0 -/ simp [*, pos, Prod.mk_zero_zero]
    --> h✝ : ¬(kR v 4 = 16 ∧ kR v 5 = 16)  ⊢ k1 v * Sa (pos (kR v 4) (kR v 5)) 0 ≤ |k1 v| * Sa 0 0
    grw [le_abs_self (_ * _), abs_mul]; gcongr; refine abs_le_of_sq_le_sq ?_ n
    --> ⊢ Sa (pos (kR v 4) (kR v 5)) 0 ^ 2 ≤ Sa 0 0 ^ 2
    nth_rw 1 [sq (Sa 0 0), ← e (pos (kR v 4) (kR v 5))]; /-> ⊢ Sa (pos (kR v 4) (kR v 5)) 0 ^ 2 ≤ Sa (pos (kR v 4) (kR v 5)) (pos (kR v 4) (kR v 5)) * Sa 0 0 -/ exact ω_cs (fun _ => by ring_nf; rfl) (fun _ => mul_self_nonneg _) fun _ => mul_self_nonneg _
  rw [sum_eq_zero (f := fun v => k2 v * _) fun v m => by simp [y v (mem_range.1 m)]]
  --> ⊢ … - (0 - …) + … + Zt D L ≤ …
  simp only [X, mul_sub (kX ..), sum_sub_distrib, sum_const_zero] at *; linarith
alias_q kth_q
end
end El

end
end

section


noncomputable section
namespace El
open MeasureTheory ProbabilityTheory Filter Topology Finset
open scoped ENNReal ComplexConjugate
set_option autoImplicit false
attribute [-simp] product_singleton Nat.cast_natAbs Int.natCast_natAbs
open Numerics
attribute [local irreducible] nU nC
set_option maxHeartbeats 400000
section
variable (F : Facts) {s w : ℕ} {R : Rc}
noncomputable def MM (t : Bool) : ℕ → ℕ → (Lg → ℝ) →ₗ[ℝ] ℝ
  | 0, _ => .proj ([], [])
  | s + 1, g => if nK s = 4 then .proj ([], []) else ∑ i ∈ range (nN s), UU s g i • MM t s i ∘ₗ .funLeft ℝ ℝ (push (xor (nl s = 1) t) (nq s i - nq (s + 1) g))
lemma MM_succ_q (h : nK s ≠ 4) (t g f) : MM t (s + 1) g f = ∑ i ∈ range (nN s), UU s g i * MM t s i (f <| push (xor (nl s = 1) t) (nq s i - nq (s + 1) g) ·) := by
  rw [MM, if_neg h, LinearMap.sum_apply]; /-> ⊢ ∑ d ∈ range (nN s), (UU s g d • MM t s d ∘ₗ LinearMap.funLeft ℝ ℝ (push (decide (nl s = 1) ^^ t) (↑(nq s d) - ↑(nq (s + 1) g)))) f = … -/ rfl
alias_q MM_succ_q
lemma MM_triv_q (h : s = 0 ∨ nK (s - 1) = 4) (t g f) : MM t s g f = f ([], []) := by cases s <;> simp_all [MM]
alias_q MM_triv_q
noncomputable def BB (w : ℕ) : Bx := ⟨nB w 0 = 1, nB w 1 = 1, nB w 2 - 8, nB w 3 - 8, nB w 4, nB w 5⟩
noncomputable def LV (s : ℕ) : Lv := ⟨nN (nj s), nq (nj s), MM (nt (nw s) = 1) (nj s)⟩
noncomputable def RO (s : ℕ) := Row ((JB F).Ws (BB (nw s))) (no s)
noncomputable def OO (s : ℕ) := if nK s = 0 then Top (RO F s) else RO F s
noncomputable def GM (s : ℕ) := Gam (ns (nw s)) (LV s) ((JB F).Ws (BB (nw s))) (no s) (GN s)
lemma Go.stp_q (G : Go s) : Ap s (GT F (ng s)) ∧ Stp (LV s) (OO F s) (nl s = 1) (fun j f => uR (vV s f j)) (GT F (ng s)) (LV (s + 1)) (RO F (s + 1)) ∧ (GM F (s + 1) → GM F s) := by
  have := G.ok.2.1; obtain ⟨w, -, -, g, k, a, b⟩ := G.st
  --> this : (3 ≤ s ∧ s < nL ∧ nK s ≠ 4) ∧ nj s < s ∧ nj (s + 1) < s + 1;  w : nw (s + 1) = nw s
  --> g : ng s < gN;  k : min (ng s) 3 = nK s
  --> a : if nK s % 2 = 1 then nj s = nj (s + 1) + 1 ∧ nK (nj (s + 1)) ≠ 4 ∧ nl (nj (s + 1)) < 2 ∧ nl s = (nl (nj (s + 1)) + nt (nw s)) % 2 else nj s = nj (s + 1)
  have A : Ap s (GT F (ng s)) := fun _ _ _ _ _ o => GT_le F _ ⟨g, o⟩
  have L (h : nK s % 2 = 1) : Link (LV s) (nl s = 1) (fun j f => uR (vV s f j)) (LV (s + 1)) := by
    rw [if_pos h] at a; have := (F.box _ (alls F s).2.1).2.2.1; simp only [LV, vV, h, if_true, a.1, w]
    --> a : nj s = nj (s + 1) + 1 ∧ nK (nj (s + 1)) ≠ 4 ∧ nl (nj (s + 1)) < 2 ∧ nl s = (nl (nj (s + 1)) + nt (nw s)) % 2
    --> this : nt (nw s) < 2
    --> ⊢ Link { n := nN (nj (s + 1) + 1), q := nq (nj (s + 1) + 1), M := MM (decide (nt (nw s) = 1)) (nj (s + 1) + 1) } (decide (nl s = 1)) (fun j f => uR (nU (vb s) j f)) { n := nN (nj (s + 1)), q := nq (nj (s + 1)), M := MM (decide (nt (nw s) = 1)) (nj (s + 1)) }
    exact ⟨(iso F ·), fun j _ f => by rw [show decide (nl s = 1) = xor (nl (nj (s + 1)) = 1) (nt (nw s) = 1) by rw [Bool.eq_iff_iff]; simp; omega]; /-> j : ℕ;  x✝ : j ∈ range { n := nN (nj (s + 1) + 1), q := nq (nj (s + 1) + 1), M := MM (decide (nt (nw s) = 1)) (nj (s + 1) + 1) }.n;  f : Lg → ℝ  ⊢ (long) -/ exact MM_succ a.2.1 ..⟩
  have N (h : nK s % 2 ≠ 1) : LV (s + 1) = LV s ∧ ∀ j f, uR (vV s f j) = if j = f then 1 else 0 := by
    rw [if_neg h] at a; simp only [LV, vV, h, if_false, a, w, apply_ite uR]; /-> a : nj s = nj (s + 1)  ⊢ True ∧ ∀ (j f : ℕ), (if j = f then uR (2 * 2147483648) else uR 2147483648) = if j = f then 1 else 0 -/ norm_num [uR]
  have Q {G H} (h : ∀ p < 2, ∀ q < 2, G p q = H p q) : qv G = qv H := by ext; /-> x✝ : ℕ → ℝ  ⊢ qv G x✝ = qv H x✝ -/ simp [qv, sum_range_succ, h]
  refine ⟨A, ?_⟩; simp only [OO, RO, GM, w]; clear a
  --> ⊢ Stp (LV s) (if nK s = 0 then Top (Row ((JB F).Ws (BB (nw s))) (no s)) else Row ((JB F).Ws (BB (nw s))) (no s)) (decide (nl s = 1)) (fun j f => uR (vV s f j)) (GT F (ng s)) (LV (s + 1)) (Row ((JB F).Ws (BB (nw s))) (no (s + 1))) ∧ (Gam (ns (nw s)) (LV (s + 1)) ((JB F).Ws (BB (nw s))) (no (s + 1)) (GN (s + 1)) → Gam (ns (nw s)) (LV s) ((JB F).Ws (BB (nw s))) (no s) (GN s))
  obtain e | e | e | e : ng s = 0 ∧ nK s = 0 ∨ ng s = 1 ∧ nK s = 1 ∨ ng s = 2 ∧ nK s = 2 ∨ ¬ng s < 3 ∧ nK s = 3 := by clear b; omega
  all_goals simp only [e, Nat.reduceLT, Nat.reduceEqDiff, Nat.reduceMod, if_true, if_false, ne_eq, not_false_iff, true_imp_iff, false_and, or_false, true_and] at b L N ⊢
  --> b : no s = no (s + 1) ∧ ¬no s = 1 ∧ nl s = 0 ∧ ∀ h < 75, ∀ p < 2, ∀ q < 2, nG s h p q = nG (s + 1) h p q
  --> L : False → Link (LV s) (decide (nl s = 1)) (fun j f => uR (vV s f j)) (LV (s + 1))
  --> N : LV (s + 1) = LV s ∧ ∀ (j f : ℕ), uR (vV s f j) = if j = f then 1 else 0
  --> ⊢ Stp (LV s) (Top …) (decide (nl s = 1)) (fun j f => uR (vV s f j)) (GT F 0) (LV (s + 1)) … ∧ …
  iterate 2
    refine ⟨?_, fun g => all_Hs.2 fun h l => by rw [← b.1] at g; (first | replace g := g.pass L (by simp; omega) b.2.1 | rw [N.1] at g); simpa only [GN, sub_add_cancel, Int.toNat_natCast, Q (b.2.2.2 h l)] using all_Hs.1 g h l⟩
    first | exact b.1 ▸ L.pass (by simp; omega) | simp only [N, b]; exact stp_top
  --> e : ng s = 2 ∧ nK s = 2
  --> b : nl s = 1 ∧ no s = no (s + 1) + 1 ∧ no (s + 1) = 0 ∧ ∀ h < 75, ∀ p < 2, ∀ q < 2, nG s h p q = nG (s + 1) 37 p q
  --> L : False → Link (LV s) (decide (nl s = 1)) (fun j f => uR (vV s f j)) (LV (s + 1))
  --> N : LV (s + 1) = LV s ∧ ∀ (j f : ℕ), uR (vV s f j) = if j = f then 1 else 0
  --> ⊢ Stp (LV s) … (decide (nl s = 1)) (fun j f => uR (vV s f j)) (GT F 2) (LV (s + 1)) … ∧ …
  · simp only [N, b]; /-> ⊢ Stp (LV s) (Row ((JB F).Ws (BB (nw s))) (0 + 1)) (decide True) (fun j f => if j = f then 1 else 0) (GT F 2) (LV s) (Row ((JB F).Ws (BB (nw s))) 0) ∧ (Gam (ns (nw s)) (LV s) ((JB F).Ws (BB (nw s))) 0 (GN (s + 1)) → Gam (ns (nw s)) (LV s) ((JB F).Ws (BB (nw s))) (0 + 1) (GN s)) -/ exact ⟨stp_emit, (·.emit <| all_Hs.2 fun h l => by simp [GN, Q (b.2.2.2 h l)])⟩
  --> e : ¬ng s < 3 ∧ nK s = 3
  --> b : nl s = 1 ∧ no s = no (s + 1) + 1 ∧ 0 < no (s + 1) ∧ no s ≤ nB (nw s) 4 + 1 ∧ gB (ng s) 0 = nB (nw s) 0 ∧ gB (ng s) 1 = nB (nw s) 1 ∧ (gB (ng s) 2 = ncx s 0 ∧ gB (ng s) 3 = ncx s 1 ∨ (¬(gB (ng s) 2 = 8 ∧ gB (ng s) 3 = 8) ∧ ∀ i < jp, ¬(jx i 0 / 2 = gB (ng s) 2 ∧ jx i 1 / 2 = gB (ng s) 3)) ∧ ¬(ncx s 0 = 8 ∧ ncx s 1 = 8) ∧ ∀ i < jp, ¬(jx i 0 / 2 = ncx s 0 ∧ jx i 1 / 2 = ncx s 1))
  --> L : Link (LV s) (decide (nl s = 1)) (fun j f => uR (vV s f j)) (LV (s + 1))
  --> N : ¬True → LV (s + 1) = LV s ∧ ∀ (j f : ℕ), uR (vV s f j) = if j = f then 1 else 0
  --> ⊢ Stp (LV s) … (decide (nl s = 1)) (fun j f => uR (vV s f j)) (GT F (ng s)) (LV (s + 1)) … ∧ …
  obtain ⟨l, n, p, q, x, y, z⟩ := b; obtain ⟨o, p⟩ := Nat.exists_eq_add_one.2 p
  --> l : nl s = 1;  n : no s = no (s + 1) + 1;  p✝ : 0 < no (s + 1);  q : no s ≤ nB (nw s) 4 + 1
  --> x : gB (ng s) 0 = nB (nw s) 0;  y : gB (ng s) 1 = nB (nw s) 1
  --> z : gB (ng s) 2 = ncx s 0 ∧ gB (ng s) 3 = ncx s 1 ∨ (¬(gB (ng s) 2 = 8 ∧ gB (ng s) 3 = 8) ∧ ∀ i < jp, ¬(jx i 0 / 2 = gB (ng s) 2 ∧ jx i 1 / 2 = gB (ng s) 3)) ∧ ¬(ncx s 0 = 8 ∧ ncx s 1 = 8) ∧ ∀ i < jp, ¬(jx i 0 / 2 = ncx s 0 ∧ jx i 1 / 2 = ncx s 1)
  --> o : ℕ;  p : no (s + 1) = o + 1
  suffices h : GT F (ng s) = (JB F).Ws (BB (nw s)) o by
    --> h : GT F (ng s) = (JB F).Ws (BB (nw s)) o
    rw [h] at A; rw [l] at L; rw [h, l, n, p]
    --> L : Link (LV s) (decide (1 = 1)) (fun j f => uR (vV s f j)) (LV (s + 1))
    --> A : Ap s ((JB F).Ws (BB (nw s)) o)
    --> ⊢ Stp (LV s) (Row ((JB F).Ws (BB (nw s))) (o + 1 + 1)) (decide (1 = 1)) (fun j f => uR (vV s f j)) ((JB F).Ws (BB (nw s)) o) (LV (s + 1)) (Row ((JB F).Ws (BB (nw s))) (o + 1)) ∧ (Gam (ns (nw s)) (LV (s + 1)) ((JB F).Ws (BB (nw s))) (o + 1) (GN (s + 1)) → Gam (ns (nw s)) (LV s) ((JB F).Ws (BB (nw s))) (o + 1 + 1) (GN s))
    exact ⟨L.gate, fun γ => γ.gate L fun h m v S k => gam F (by clear z; omega) A (fun _ m _ _ _ _ => Job.gate_zero (m ·.1)) (γ · · · |>.1) h m v S fun _ => k (by clear z; /-> γ : Gam (ns (nw s)) (LV (s + 1)) ((JB F).Ws (BB (nw s))) (o + 1) (GN (s + 1));  h : ℤ;  m : h ∈ Hs;  v : ℕ → ℝ;  S : Finset ℤ;  k : o = 0 → ∃ t, S = {t};  x✝ : no s = 2  ⊢ o = 0 -/ omega)⟩
  have c : fr (BB (nw s)).s (BB (nw s)).d 0 ((BB (nw s)).a + (BB (nw s)).n - 1 - o, (BB (nw s)).b - 1) = ((ncx s 0 - 8, ncx s 1 - 8) : Site) := by
    clear z; have := (F.box _ (alls F s).2.1).2.2
    --> this : nt (nw s) < 2 ∧ 2 ≤ nB (nw s) 2 ∧ nB (nw s) 2 ≤ 8 ∧ 9 ≤ nB (nw s) 2 + nB (nw s) 4 ∧ nB (nw s) 2 + nB (nw s) 4 ≤ 15 ∧ 3 ≤ nB (nw s) 3 ∧ 9 ≤ nB (nw s) 3 + nB (nw s) 5 ∧ (nB (nw s) 3 ≤ 8 ∨ nB (nw s) 3 = 9 ∧ nB (nw s) 4 = 1 ∧ nB (nw s) 0 = 1)
    by_cases h : nB (nw s) 0 = 1 <;> by_cases k : nB (nw s) 1 = 1 <;> simp [BB, fr, af, ncx, ncy, h, k] <;> omega
  rw [GT, if_neg e.1]; unfold Job.Ws Job.gate; rw [c, fr_fr, x, y]; clear c
  --> ⊢ (fun p r h t k => (cut true (vv h t k) * (JB F).KW (↑(gB (ng s) 2) - 8, ↑(gB (ng s) 3) - 8) p r fun x => vv h t k (fk (decide (nB (nw s) 0 = 1)) (decide (nB (nw s) 1 = 1)) x)) / (JB F).l) = fun p r h t k => (cut true (vv h t k) * (JB F).KW (↑(ncx s 0) - 8, ↑(ncx s 1) - 8) p r fun x => vv h t k (fk (BB (nw s)).s (BB (nw s)).d x)) / (JB F).l
  suffices (JB F).KW (gB (ng s) 2 - 8, gB (ng s) 3 - 8) = (JB F).KW (ncx s 0 - 8, ncx s 1 - 8) by rw [this]; /-> this : (JB F).KW (↑(gB (ng s) 2) - 8, ↑(gB (ng s) 3) - 8) = (JB F).KW (↑(ncx s 0) - 8, ↑(ncx s 1) - 8)  ⊢ (fun p r h t k => (cut true (vv h t k) * (JB F).KW (↑(ncx s 0) - 8, ↑(ncx s 1) - 8) p r …) / (JB F).l) = … -/ rfl
  rcases z with z | z; /-> z : gB (ng s) 2 = ncx s 0 ∧ gB (ng s) 3 = ncx s 1 -/ simp only [z]
  --> z : (¬(gB (ng s) 2 = 8 ∧ gB (ng s) 3 = 8) ∧ ∀ i < jp, ¬(jx i 0 / 2 = gB (ng s) 2 ∧ jx i 1 / 2 = gB (ng s) 3)) ∧ ¬(ncx s 0 = 8 ∧ ncx s 1 = 8) ∧ ∀ i < jp, ¬(jx i 0 / 2 = ncx s 0 ∧ jx i 1 / 2 = ncx s 1)
  have {x y : ℕ} (h : ¬(x = 8 ∧ y = 8) ∧ ∀ i < jp, ¬(jx i 0 / 2 = x ∧ jx i 1 / 2 = y)) : ((x - 8, y - 8) : Site) ≠ 0 ∧ (JB F).I {((x - 8, y - 8) : Site)} = ∅ := by
    clear * - h; exact ⟨mt (by geo) h.1, filter_eq_empty_iff.2 fun i m => mt (by simp [jX]; omega) (h.2 i (mem_range.1 m))⟩
  unfold Job.KW; simp only [this z.1, this z.2]
alias_q Go.stp_q
lemma GM_all_q (o : 3 ≤ s ∧ s ≤ nL) : GM F s := by
  induction s using (measure (nL - ·)).wf.induction with | _ s ih
  --> ih : ∀ (y : ℕ), WellFoundedRelation.rel y s → 3 ≤ y ∧ y ≤ nL → GM F y
  by_cases k : nK s ≠ 4
  --> k : nK s ≠ 4
  · have : s ≠ nL := fun e => k (e ▸ F.init.2.2.1)
    exact (Go.stp F ⟨F, by omega⟩).2.2 (ih _ (show nL - _ < nL - _ by omega) (by omega))
  --> k : ¬nK s ≠ 4
  obtain ⟨-, w, -, -, h, -⟩ := alls F s; obtain ⟨n, t, c, g⟩ := h.resolve_left k; obtain ⟨a, b, -⟩ := F.box _ w
  --> w : nw s < nW
  --> h : nK s ≠ 4 ∨ no s = 0 ∧ (nj s = 0 ∨ nK (nj s - 1) = 4) ∧ (nN (nj s) = 2 ∧ ∀ i < 2, nq (nj s) i = 80) ∧ ∀ h < 75, ∀ p < 2, ∀ q < 2, nG s h p q = if h = 37 ∧ p = q then 2 * ns (nw s) p else 0
  --> n : no s = 0;  t : nj s = 0 ∨ nK (nj s - 1) = 4;  c : nN (nj s) = 2 ∧ ∀ i < 2, nq (nj s) i = 80
  --> g : ∀ h < 75, ∀ p < 2, ∀ q < 2, nG s h p q = if h = 37 ∧ p = q then 2 * ns (nw s) p else 0
  --> a : 0 < ns (nw s) 0;  b : 0 < ns (nw s) 1
  refine all_Hs.2 fun h l v => ?_
  --> h : ℕ;  l : h < 75;  v : ℕ → ℝ
  --> ⊢ 0 ≤ qv (GN s (↑h - 37)) v ∧ ∀ E ∈ Sm, ∀ (x : ℤ), ∑ j ∈ (LV s).blk x, (∑ p ∈ range 2, v p * ((LV s).Z (Row ((JB F).Ws (BB (nw s))) (no s)) (↑h - 37) j p) E) ^ 2 ≤ qv (GN s (↑h - 37)) v * nrm (ns (nw s)) (if no s = 1 then (DD true (-(↑h - 37))) E else E)
  by_cases e : h = 37; swap; /-> e : ¬h = 37 -/ simp [qv, GN, sum_range_succ, g h l, e, Lv.Z, n, Row, show (h - 37 : ℤ) ≠ 0 by omega]
  --> e : h = 37
  simp [qv, GN, sum_range_succ, g 37, e, Lv.Z, n, Row, LV, MM_triv t, ← sq]; refine ⟨by positivity, fun E m x => ?_⟩
  --> E : Fn;  m : E ∈ Sm;  x : ℤ
  --> ⊢ ↑(#({ n := nN (nj s), q := nq (nj s), M := MM (decide (nt (nw s) = 1)) (nj s) }.blk x)) * (v 0 * E 0 ([], []) + v 1 * E 1 ([], [])) ^ 2 ≤ (v 0 ^ 2 * (2 * ns (nw s) 0) + v 1 ^ 2 * (2 * ns (nw s) 1)) * nrm (ns (nw s)) E
  rw [mem_Sm] at m
  --> m : ∀ p ∈ range 2, Summable fun x => E p x ^ 2
  grw [Lv.blk, card_filter_le, nrm, sum_range_succ, sum_range_one, ← (m 0 (by simp)).le_tsum ([], []) fun _ _ => sq_nonneg _, ← (m 1 (by simp)).le_tsum ([], []) fun _ _ => sq_nonneg _]
  --> ⊢ ↑(#(range ….n)) * … ≤ … * (E 0 ([], []) ^ 2 / |ns (nw s) 0| + E 1 ([], []) ^ 2 / |ns (nw s) 1|)
  simp [c.1, abs_of_pos, a, b]; field_simp; /-> ⊢ … * ns (nw s) 0 * ns (nw s) 1 ≤ (v 0 ^ 2 * ns (nw s) 0 + v 1 ^ 2 * ns (nw s) 1) * (E 0 ([], []) ^ 2 * ns (nw s) 1 + E 1 ([], []) ^ 2 * ns (nw s) 0) -/ linarith [sq_nonneg (v 0 * ns (nw s) 0 * E 1 ([], []) - v 1 * ns (nw s) 1 * E 0 ([], []))]
alias_q GM_all_q
noncomputable def Eg (R : Rc) (w : ℕ) := (JB F).EE R (BB w).grow
noncomputable def ST (s : ℕ) (E : ℕ → Fn) := St2 (s := ns (nw s)) ⟨nN s, nq s, 0⟩ (LV s) (OO F s) (cR <| nC s · · ·) E (na s)
noncomputable def Run (R : Rc) (s : ℕ) (v : ℝ) : Prop := ∃ E : ℕ → Fn, (∀ i, E i ∈ Sm) ∧ (∀ t : Bool, ∀ i < nN s, ∀ p x, E (if t then nN s - 1 - i else i) p x =
  2 ^ 51 * MM t s i fun y => Eg F R (nw s) p ((sy t y).1 ++ x.1, (sy t y).2 ++ x.2)) ∧ 2 ^ 103 * v ≤ ST F s E
noncomputable def YY (R : Rc) (s : ℕ) : ℝ := ∑ i ∈ range 2, ∑ j ∈ range 2, ∑ p ∈ range 2, cR (nC s i j p) * (LV s).M j ((JB F).EE R (BB (nw s)) p)
lemma Run.step_q {v} (h : Run F R s v) (G : Go s) (c : vcost s < 1) : Run F R (s + 1) (v - vcost s) := by
  obtain ⟨E, m, i, l⟩ := h; obtain ⟨A, S, -⟩ := G.stp F; have o := G.o; have w := F.wei (s + 1) (by omega)
  --> E : ℕ → Fn;  m : ∀ (i : ℕ), E i ∈ Sm
  --> i : ∀ (t : Bool), ∀ i < nN s, ∀ (p : ℕ) (x : Lg), E (if t = true then nN s - 1 - i else i) p x = 2 ^ 51 * (MM t s i) fun y => Eg F R (nw s) p ((sy t y).1 ++ x.1, (sy t y).2 ++ x.2)
  --> l : 2 ^ 103 * v ≤ ST F s E;  A : Ap s (GT F (ng s))
  --> S : Stp (LV s) (OO F s) (decide (nl s = 1)) (fun j f => uR (vV s f j)) (GT F (ng s)) (LV (s + 1)) (RO F (s + 1))
  --> o : 3 ≤ s ∧ s < nL ∧ nK s ≠ 4
  --> w : ∀ h < 75, (∀ p < 2, 0 < nu (s + 1) h p ∧ nu (s + 1) (74 - h) p = nu (s + 1) h p) ∧ (∑ k ∈ range 75, if no (s + 1) ≠ 1 ∨ k = h then ∑ p ∈ range 2, nG (s + 1) k p p / nu (s + 1) k p else 0) ≤ 1
  have z := G.zip A c S ((GM_all F (by omega)).wei (all_Hs.2 fun h l p m => by simp [(w h l).1 p (mem_range.1 m)])
    (all_Hs.2 fun h l => by simpa [sum_Hs, GN, imp_iff_not_or] using (w h l).2)) m fun _ => rfl
  refine ⟨fun g => ∑ i ∈ range (nN s), UU s g i • DD (nl s = 1) (nq (s + 1) g - nq s i) (E i), fun _ => Sm.sum_mem fun _ _ => Sm.smul_mem _ (sm_DD (m _)), fun t g n p x => ?_, ?_⟩
  swap; simp only [ST, LV, OO.eq_1 F (s + 1), if_neg G.st.2.1, G.st.1] at l z ⊢; linarith
  --> t : Bool;  g : ℕ;  n : g < nN (s + 1);  p : ℕ;  x : Lg
  --> ⊢ (fun g => ∑ i ∈ range (nN s), UU s g i • (DD (decide (nl s = 1)) (↑(nq (s + 1) g) - ↑(nq s i))) (E i)) (if t = true then nN (s + 1) - 1 - g else g) p x = 2 ^ 51 * (MM t (s + 1) g) fun y => Eg F R (nw (s + 1)) p ((sy t y).1 ++ x.1, (sy t y).2 ++ x.2)
  clear z
  simp only [MM_succ o.2.2, Finset.sum_apply, Pi.smul_apply, smul_eq_mul, mul_sum, mul_left_comm (2 ^ 51 : ℝ), G.st.1]
  --> ⊢ ∑ x_1 ∈ range (nN s), UU s … x_1 * (DD (decide (nl s = 1)) (↑(nq (s + 1) (if t = true then nN (s + 1) - 1 - g else g)) - ↑(nq s x_1))) (E x_1) p x = ∑ x_1 ∈ range (nN s), UU s g x_1 * (2 ^ 51 * (MM t s x_1) fun x_2 => Eg F R (nw s) p ((sy t (push (decide (nl s = 1) ^^ t) (↑(nq s x_1) - ↑(nq (s + 1) g)) x_2)).1 ++ x.1, (sy t (push (decide (nl s = 1) ^^ t) (↑(nq s x_1) - ↑(nq (s + 1) g)) x_2)).2 ++ x.2))
  cases t; swap; rw [← sum_range_reflect]
  all_goals refine sum_congr rfl fun j m => ?_; rw [mem_range] at m
  --> j : ℕ;  m : j < nN s  ⊢ (long)
  · refine congrArg₂ _ (congrArg uR (((F.iso s o.2.1).resolve_left o.2.2).2 g n j m)) ((i true j m p _).trans ?_)
    cases decide (nl s = 1) <;> simp [sy, push, lvl F s j, lvl F (s + 1) g]
  --> j : ℕ;  m : j < nN s
  --> ⊢ UU s (if false = true then nN (s + 1) - 1 - g else g) j * (DD (decide (nl s = 1)) (↑(nq (s + 1) (if false = true then nN (s + 1) - 1 - g else g)) - ↑(nq s j))) (E j) p x = UU s g j * (2 ^ 51 * (MM false s j) fun x_1 => Eg F R (nw s) p ((sy false (push (decide (nl s = 1) ^^ false) (↑(nq s j) - ↑(nq (s + 1) g)) x_1)).1 ++ x.1, (sy false (push (decide (nl s = 1) ^^ false) (↑(nq s j) - ↑(nq (s + 1) g)) x_1)).2 ++ x.2))
  refine congrArg _ ((i false j m p _).trans ?_); /-> ⊢ (2 ^ 51 * (MM false s j) fun y => Eg F R (nw s) p ((sy false y).1 ++ (push (decide (nl s = 1)) … x).1, (sy false y).2 ++ (push (decide (nl s = 1)) (↑(nq (s + 1) (if false = true then nN (s + 1) - 1 - g else g)) - ↑(nq s j)) x).2)) = 2 ^ 51 * … -/ cases decide (nl s = 1) <;> simp [sy, push]
alias_q Run.step_q
lemma Run.top_q (O : R.Out 7) (o : 3 ≤ s ∧ s ≤ nL ∧ nK s = 0 ∧ nK (s - 1) = 4) (t : nN (nj s) = 2 ∧ ∀ i < 2, nq (nj s) i = 80) (m : ∀ w < nW, Eg F R w ∈ Sm) {v} (h : 2 ^ 51 * v ≤ YY F R s) :
    Run F R s (v - ns (nw s) 2 * nrm (ns (nw s)) (Eg F R (nw s))) := by
  obtain ⟨-, w, -, -, -, k⟩ := alls F s; replace k := k.neg_resolve_left o.2.2.1; have b := (F.box _ w).2.2
  --> w : nw s < nW;  k : (nN s = 2 ∧ ∀ i < 2, nq s i = 80) ∧ no s = nB (nw s) 4 + 1 ∧ na s = ns (nw s) 2
  --> b : nt (nw s) < 2 ∧ 2 ≤ nB (nw s) 2 ∧ nB (nw s) 2 ≤ 8 ∧ 9 ≤ nB (nw s) 2 + nB (nw s) 4 ∧ nB (nw s) 2 + nB (nw s) 4 ≤ 15 ∧ 3 ≤ nB (nw s) 3 ∧ 9 ≤ nB (nw s) 3 + nB (nw s) 5 ∧ (nB (nw s) 3 ≤ 8 ∨ nB (nw s) 3 = 9 ∧ nB (nw s) 4 = 1 ∧ nB (nw s) 0 = 1)
  refine ⟨fun _ => (2 ^ 51 : ℝ) • Eg F R (nw s), fun _ => Sm.smul_mem _ (m _ w), by simp [MM_triv (.inr o.2.2.2), sy], ?_⟩
  --> ⊢ 2 ^ 103 * (v - ns (nw s) 2 * nrm (ns (nw s)) (Eg F R (nw s))) ≤ ST F s fun x => 2 ^ 51 • Eg F R (nw s)
  have r (p l) := Job.row (J := JB F) (BB (nw s)) O (by simp [BB]; omegas) (by simp [BB]; omega) (p := p) l
  --> r : ∀ p < 2, (Top (Row ((JB F).Ws (BB (nw s))) ((BB (nw s)).n + 1)) 0) ((JB F).EE R (BB (nw s)).grow) p = (JB F).EE R (BB (nw s)) p
  simp only [YY, sum_range_succ, sum_range_zero, ← r 0 two_pos, ← r 1 one_lt_two, LV] at h
  have e (s) (c : ℝ) (E) : nrm s (c • E) = c ^ 2 * nrm s E := by simp [nrm, mul_pow, tsum_mul_left, mul_sum, mul_div]
  simp [ST, St2, LV, t, k, OO, RO, o, Lv.Z, sum_range_succ, Eg, BB, e] at h ⊢; linarith
alias_q Run.top_q
lemma Run.last_q {v} (h : Run F R s v) (o : 3 ≤ s ∧ s < nL ∧ nK s = 4) : 2 ^ 51 * v ≤ YY F R (s + 1) := by
  obtain ⟨E, -, i, l⟩ := h; obtain ⟨-, w, a, -, h, -⟩ := alls F s; obtain ⟨n, t, c, -⟩ := h.neg_resolve_left o.2.2
  --> E : ℕ → Fn
  --> i : ∀ (t : Bool), ∀ i < nN s, ∀ (p : ℕ) (x : Lg), E (if t = true then nN s - 1 - i else i) p x = 2 ^ 51 * (MM t s i) fun y => Eg F R (nw s) p ((sy t y).1 ++ x.1, (sy t y).2 ++ x.2)
  --> l : 2 ^ 103 * v ≤ ST F s E;  w : nw s < nW;  a : 0 ≤ na s
  --> h : nK s ≠ 4 ∨ no s = 0 ∧ (nj s = 0 ∨ nK (nj s - 1) = 4) ∧ (nN (nj s) = 2 ∧ ∀ i < 2, nq (nj s) i = 80) ∧ ∀ h < 75, ∀ p < 2, ∀ q < 2, nG s h p q = if h = 37 ∧ p = q then 2 * ns (nw s) p else 0
  --> n : no s = 0;  t : nj s = 0 ∨ nK (nj s - 1) = 4;  c : nN (nj s) = 2 ∧ ∀ i < 2, nq (nj s) i = 80
  obtain ⟨x, y, -, d, b, C⟩ := ((F.last s o.2.1).resolve_left o.1.not_gt).neg_resolve_left o.2.2
  --> x : nw (s + 1) = nw s + 1;  y : nj (s + 1) = s;  d : nN s = 2 ∧ ∀ i < 2, nq s i = 80
  --> b : ∀ e < 2, (nB (nw s + 1) e = if nB (nw s) e = 1 then e * nt (nw s + 1) else 1 - e * nt (nw s + 1)) ∧ nB (nw s + 1) (e + 2) + ncor (nw s) ((e + 1 + nt (nw s + 1)) % 2) 1 = 17 ∧ nB (nw s + 1) (e + 4) = if e = nt (nw s + 1) then nB (nw s) 5 + 1 else nB (nw s) 4
  --> C : ∀ i < 2, ∀ j < 2, ∀ p < 2, nC (s + 1) i j p = nC s (if nt (nw s + 1) = 1 then 1 - j else j) i p
  have := (F.box _ w).2.2; have u := (F.box _ (alls F (s + 1)).2.1).2.2.1; rw [x] at u
  --> this : nt (nw s) < 2 ∧ 2 ≤ nB (nw s) 2 ∧ nB (nw s) 2 ≤ 8 ∧ 9 ≤ nB (nw s) 2 + nB (nw s) 4 ∧ nB (nw s) 2 + nB (nw s) 4 ≤ 15 ∧ 3 ≤ nB (nw s) 3 ∧ 9 ≤ nB (nw s) 3 + nB (nw s) 5 ∧ (nB (nw s) 3 ≤ 8 ∨ nB (nw s) 3 = 9 ∧ nB (nw s) 4 = 1 ∧ nB (nw s) 0 = 1)
  --> u : nt (nw s + 1) < 2
  have e : BB (nw s + 1) = (BB (nw s)).grow.nx (nt (nw s + 1) = 1) := by
    have := And.intro (b 0 two_pos) (b 1 one_lt_two); clear b; interval_cases nt (nw s + 1) <;> by_cases h : nB (nw s) 0 = 1 <;> by_cases k : nB (nw s) 1 = 1 <;> simp [ncor, BB, Bx.nx, Bx.grow, h, k] at this ⊢ <;> omegas
  have r (p t) := funext (Job.EE_nx (JB F) R (BB (nw s)).grow (by simp [BB, Bx.grow]; omega) t p)
  --> r : ∀ (p : ℕ) (t : Bool), (fun x => (JB F).EE R (BB (nw s)).grow p (sy t x)) = (JB F).EE R ((BB (nw s)).grow.nx t) p
  replace i (t j l p) := i t j l p ([], [])
  --> i : ∀ (t : Bool), ∀ j < nN s, ∀ (p : ℕ), E (if t = true then nN s - 1 - j else j) p ([], []) = 2 ^ 51 * (MM t s j) fun y => Eg F R (nw s) p ((sy t y).1 ++ ([], []).1, (sy t y).2 ++ ([], []).2)
  simp only [d, List.append_nil, Eg, Prod.mk.eta, r, ← inv_mul_eq_iff_eq_mul₀ (show (2 : ℝ) ^ 51 ≠ 0 by simp)] at i
  --> i : ∀ (t : Bool), ∀ j < 2, ∀ (p : ℕ), (2 ^ 51)⁻¹ * E (if t = true then 2 - 1 - j else j) p ([], []) = (MM t s j) ((JB F).EE R ((BB (nw s)).grow.nx t) p)
  grw [ST, St2, sub_le_self _ (mul_nonneg a (sum_nonneg fun _ _ => nrm0))] at l
  --> l : 2 ^ 103 * v ≤ 2 * ∑ i ∈ range { n := nN s, q := nq s, M := 0 }.n, ∑ j ∈ range (LV s).n, ∑ p ∈ range 2, cR (nC s i j p) * ((LV s).Z (OO F s) (↑({ n := nN s, q := nq s, M := 0 }.q i) - ↑((LV s).q j)) j p) (E i)
  simp [LV, c, d, OO, RO, o, n, Row, Lv.Z, sum_range_succ, MM_triv t] at l
  --> l : 2 ^ 103 * v ≤ 2 * (cR (nC s 0 0 0) * E 0 0 ([], []) + cR (nC s 0 0 1) * E 0 1 ([], []) + (cR (nC s 0 1 0) * E 0 0 ([], []) + cR (nC s 0 1 1) * E 0 1 ([], [])) + (cR (nC s 1 0 0) * E 1 0 ([], []) + cR (nC s 1 0 1) * E 1 1 ([], []) + (cR (nC s 1 1 0) * E 1 0 ([], []) + cR (nC s 1 1 1) * E 1 1 ([], []))))
  simp [YY, LV, x, y, e, sum_range_succ, C, ← i]; split <;> linarith
alias_q Run.last_q
lemma YY3_q (O : R.Out 7) : 2 ^ 51 * ((JB F).X (R.S.erase 0) R.K 1 0 / R.z) = YY F R 3 := by
  have I := F.init
  have e (j) (l : j < 2) (f) : MM false 2 j f = (∑ t ∈ Hs, f ([t], [-t])) / 16 := by
    simp only [MM_succ (s := 1) (by simp [I]), MM_succ (s := 0) (by simp [I]), MM_triv (.inl rfl), sum_Hs, I]
    --> ⊢ ∑ x ∈ range 76, UU 1 j x * ∑ x_1 ∈ range 2, UU 0 x x_1 * f (push (decide True ^^ false) (↑(nq 1 x) - ↑(nq (1 + 1) j)) (push (decide (0 = 1) ^^ false) (↑(nq 0 x_1) - ↑(nq (0 + 1) x)) ([], []))) = (∑ h ∈ range 75, f ([↑h - 37], [-(↑h - 37)])) / 16
    simp [sum_range_succ, I, UU, uR, push, Nat.le_of_lt_succ l]; ring
  simp [Job.EE_B0 (J := JB F) O, YY, LV, I, sum_range_succ, e, cR, BB, Job.B0]; ring
alias_q YY3_q
lemma run_q (O : R.Out 7) (m : ∀ w < nW, Eg F R w ∈ Sm) : (JB F).X (R.S.erase 0) R.K 1 0 / R.z ≤ ntot + ∑ w ∈ range nW, ns w 2 * nrm (ns w) (Eg F R w) := by
  obtain ⟨a, b, -, c, d, e, -, -, f, g, I⟩ := F.init
  --> a : 3 ≤ nL;  b : nN nL = 0;  c : nw nL + 1 = nW;  d : nw 3 = 0;  e : nj 3 = 2;  f : nK 2 = 4
  --> g : nK 3 = 0
  have this (s) (l : 3 ≤ s) (n : s ≤ nL) : Run F R s ((JB F).X (R.S.erase 0) R.K 1 0 / R.z - ∑ k ∈ range s, ncost k - ∑ w ∈ range (nw s + 1), ns w 2 * nrm (ns w) (Eg F R w)) := by
    induction s, l using Nat.le_induction with
    --> n : 3 ≤ nL
    --> ⊢ Run F R 3 (… - ∑ k ∈ range 3, ncost k - ∑ w ∈ range (nw 3 + 1), ns w 2 * nrm (ns w) (Eg F R w))
    | base => rw [sum_range_succ _ (nw _), ← sub_sub]; /-> ⊢ Run F R 3 (… - ∑ x ∈ range (nw 3), ns x 2 * nrm (ns x) (Eg F R x) - ns (nw 3) 2 * nrm (ns (nw 3)) (Eg F R (nw 3))) -/ exact .top F O ⟨le_rfl, a, g, f⟩ (by simp +contextual [e, I]) m (by simp [d, sum_range_succ, ncost, YY3 F O])
    | succ s l ih =>
      --> ih : s ≤ nL → Run F R s ((JB F).X (R.S.erase 0) R.K 1 0 / R.z - ∑ k ∈ range s, ncost k - ∑ w ∈ range (nw s + 1), ns w 2 * nrm (ns w) (Eg F R w))
      --> n : s + 1 ≤ nL
      --> ⊢ Run F R (s + 1) (… - ∑ k ∈ range (s + 1), ncost k - ∑ w ∈ range (nw (s + 1) + 1), ns w 2 * nrm (ns w) (Eg F R w))
      clear I; replace ih := ih (by omega)
      --> ih : Run F R s ((JB F).X (R.S.erase 0) R.K 1 0 / R.z - ∑ k ∈ range s, ncost k - ∑ w ∈ range (nw s + 1), ns w 2 * nrm (ns w) (Eg F R w))
      have z : ncost s < 1 := (single_le_sum (f := ncost) (fun _ m => ncost_eq F (mem_range.1 m) ▸ ite_nonneg le_rfl ( sum_nonneg fun _ _ => vcol_nn)) (mem_range.2 n)).trans_lt F.final.1
      rw [sum_range_succ]; rw [ncost_eq F n] at z ⊢; split_ifs at z ⊢ with k
      --> k : s < 3 ∨ nK s = 4;  z : 0 < 1  ⊢ Run F R (s + 1) (… - (∑ x ∈ range s, ncost x + 0) - …)
      · obtain ⟨x, y, u, t, -⟩ := ((F.last s n).resolve_left l.not_gt).resolve_left (by omega)
        --> x : nw (s + 1) = nw s + 1;  y : nj (s + 1) = s;  u : nK (s + 1) = 0
        --> t : nN s = 2 ∧ ∀ i < 2, nq s i = 80
        rw [sum_range_succ, ← sub_sub _ (Finset.sum (range (nw _)) _), add_zero]; /-> ⊢ Run F R (s + 1) (… - ∑ x ∈ range s, ncost x - ∑ x ∈ range (nw (s + 1)), ns x 2 * nrm (ns x) (Eg F R x) - ns (nw (s + 1)) 2 * nrm (ns (nw (s + 1))) (Eg F R (nw (s + 1)))) -/ exact .top F O ⟨by omega, n, u, k.resolve_left l.not_gt⟩ (by rwa [y]) m (x ▸ ih.last F (by omega))
      --> k : ¬(s < 3 ∨ nK s = 4);  z : vcost s < 1
      --> ⊢ Run F R (s + 1) (… - (∑ x ∈ range s, ncost x + vcost s) - …)
      have G : Go s := ⟨F, by omega⟩
      convert ih.step F G z using 1; rw [G.st.1]; /-> ⊢ … - ∑ w ∈ range (nw s + 1), ns w 2 * nrm (ns w) (Eg F R w) = (JB F).X (R.S.erase 0) R.K 1 0 / R.z - ∑ k ∈ range s, ncost k - ∑ w ∈ range (nw s + 1), ns w 2 * nrm (ns w) (Eg F R w) - vcost s -/ ring
  obtain ⟨E, -, -, h⟩ := this nL a le_rfl
  --> E : ℕ → Fn
  --> h : 2 ^ 103 * ((JB F).X (R.S.erase 0) R.K 1 0 / R.z - ∑ k ∈ range nL, ncost k - ∑ w ∈ range (nw nL + 1), ns w 2 * nrm (ns w) (Eg F R w)) ≤ ST F nL E
  simp [ST, St2, b, c] at h; rw [ntot]; /-> h : 2 ^ 103 * (… - ∑ x ∈ range nW, ns x 2 * nrm (ns x) (Eg F R x)) ≤ 0  ⊢ … ≤ ∑ s ∈ range nL, ncost s + … -/ linarith
alias_q run_q
lemma qk_eq_q (d) : (fc jA d).K = qk d := by rw [Fac.K, qc_eq, fc, qk]; /-> ⊢ qc d * Real.exp (2.43 * (if d < 9 then Fac.mon d else Fac.cub jA).t + (if d < 9 then Fac.mon d else Fac.cub jA).t ^ 2) = qc d * Real.exp (2.43 * (↑(if d < 9 then d else 3) / 8) + (↑(if d < 9 then d else 3) / 8) ^ 2) -/ split <;> rfl
alias_q qk_eq_q
lemma bM_eq_q {K K'} {P Q : ℕ → Prop} [DecidablePred P] [DecidablePred Q] (h : ∀ i < jp, (jX i).1 ∈ K ↔ P i) (k : ∀ i < jp, (jX i).1 ∈ K' ↔ Q i) :
    (JB F).bM K K' = ∑ i ∈ range jp, if P i then |jw i| * ∑ j ∈ range jp, if Q j then |jw j| * qk 9 ^ 2 else 0 else 0 := by
  simp only [← sum_filter, ← qk_eq, ← filter_congr (h · <| mem_range.1 ·), ← filter_congr (k · <| mem_range.1 ·)]; /-> ⊢ (JB F).bM K K' = ∑ x ∈ range jp with (jX x).1 ∈ K, |jw x| * ∑ x ∈ range jp with (jX x).1 ∈ K', |jw x| * (fc jA 9).K ^ 2 -/ rfl
alias_q bM_eq_q
lemma tht_ok_q (F : Facts) : Tht := fun y p => by
  --> ⊢ 1 ≤ tht y * (0.1315 + 24e-3 * y)
  rcases le_or_gt 40 y with l | l
  --> l : 40 ≤ y
  · grw [tht, ← le_sum (i := 12) (by simp) fun _ => by positivity]; norm_num [X2]; /-> ⊢ 1 ≤ 263 / 2000 + 3 / 125 * y -/ linarith
  --> l : y < 40
  have a := (le_div_iff₀ (by norm_num)).2 (Nat.lt_floor_add_one (y * 50)).le
  --> a : y ≤ (↑⌊y * 50⌋₊ + 1) / 50
  refine (F.tht ⌊y * 50⌋₊ ((Nat.floor_lt' (by simp)).2 (by norm_num; linarith))).trans ?_
  --> ⊢ (∑ m ∈ range 25, Real.exp (-(qX ((↑⌊y * 50⌋₊ + 1) / 50) (m / 2) + qX ((↑⌊y * 50⌋₊ + 1) / 50) ((m + 1) / 2)) / 2)) * (0.1315 + 24e-3 * (↑⌊y * 50⌋₊ / 50)) ≤ tht y * (0.1315 + 24e-3 * y)
  simp only [tht, X2, qX, dd_def]; gcongr; /-> ⊢ ↑⌊y * 50⌋₊ / 50 ≤ y -/ linarith [Nat.floor_le (a := y * 50) (by positivity)]
alias_q tht_ok_q
lemma m2_small_q : m2 ≤ 0.3661 := by
  have : ω (fun x => 1.732 * η (bd 0) x ^ 2 - 0.134) ≤ 1 / 2 := by
    rw [← virial, sS, SS]; refine ω_le fun x => ?_; simp [Ac]; /-> x : Ω  ⊢ 1.732 * η (bd 0) x ^ 2 ≤ η (bd 0) x * (η (bd 0) x + η (bd 0) x ^ 3) + 0.134 -/ linarith [sq_nonneg (η (bd 0) x ^ 2 - 0.366)]
  wlin at this; /-> this : (1.732 * ω fun x => η (bd 0) x ^ 2) - 0.134 ≤ 1 / 2 -/ linarith [ω_sq (bd 0)]
alias_q m2_small_q
lemma o1_eq_q (l : w < nW) : (JB F).o1 (PB F w) = no1 w := by
  have e : E3 _ < 1e-8 := (JB F).ok.2.2.1.trans (by norm_num)
  --> e : E3 ((2 * (JB F).N + 1) ^ 2) < 1e-8
  unfold Job.o1 no1; congr 1; simp only [Rc.Ac, e, tht_ok F, m2_small]; simp [PB, l]; /-> ⊢ ↑(nP w 0 0) - 8 + 2 ≤ ↑(nP w 0 1) - 8 ↔ nP w 0 0 + 2 ≤ nP w 0 1 -/ omega
alias_q o1_eq_q
lemma Eg_le_q (l : w < nW) : ∀ᶠ R in FF, Eg F R w ∈ Sm ∧ ns w 2 * nrm (ns w) (Eg F R w) ≤ npen w + ∑ t ∈ range 2, ncw w * OSw F w t := by
  obtain ⟨a, b, B⟩ := F.box w l; have c := F.pen w l; obtain ⟨p, u⟩ := F.phys w l; simp [Nat.forall_lt_succ_right, -Order.lt_two_iff, ncor] at p
  --> a : 0 < ns w 0;  b : 0 < ns w 1
  --> B : nt w < 2 ∧ 2 ≤ nB w 2 ∧ nB w 2 ≤ 8 ∧ 9 ≤ nB w 2 + nB w 4 ∧ nB w 2 + nB w 4 ≤ 15 ∧ 3 ≤ nB w 3 ∧ 9 ≤ nB w 3 + nB w 5 ∧ (nB w 3 ≤ 8 ∨ nB w 3 = 9 ∧ nB w 4 = 1 ∧ nB w 0 = 1)
  --> c : 0 ≤ ns w 2
  --> u : ∀ i < jp, jx i 1 / 2 < nP w 1 0 ∨ nP w 1 1 ≤ jx i 1 / 2 ∨ nP w 0 0 ≤ jx i 0 / 2 ∧ jx i 0 / 2 < nP w 0 1
  refine ((JB F).EE_le (BB w).grow (PB F w) ?_ ?_ ?_ fun i m => by have := u i m; simp [PB, l, jX]; omega).mono fun R h => ⟨h.1, ?_⟩
  --> ⊢ (BB w).grow.Is (PB F w)
  · by_cases h : nB w 0 = 1 <;> by_cases k : nB w 1 = 1 <;> simp [BB, Bx.Is, Bx.grow, PB, l, fr, af, h, k] at p ⊢ <;> omegas
  --> ⊢ (PB F w).In (JB F).N
  iterate 2 simp [PB, l, Rc.In]; omega
  --> R : Rc
  --> h : (JB F).EE R (BB w).grow ∈ Sm ∧ ∀ (s : ℕ → ℝ), nrm s ((JB F).EE R (BB w).grow) ≤ ∑ p ∈ range 2, (JB F).nb (PB F w) p / |s p|
  --> ⊢ ns w 2 * nrm (ns w) (Eg F R w) ≤ npen w + ∑ t ∈ range 2, ncw w * OSw F w t
  grw [Eg, h.2]; have e (t) := bM_eq F (fun _ m => mem_cp F l m t) fun _ m => mem_cp F l m t
  --> e : ∀ (t : ℕ), (JB F).bM (cp F w t) (cp F w t) = ∑ i ∈ range jp, if if t = 1 then nP w 1 1 ≤ jx i 1 / 2 else jx i 1 / 2 < nP w 1 0 then |jw i| * ∑ j ∈ range jp, if if t = 1 then nP w 1 1 ≤ jx j 1 / 2 else jx j 1 / 2 < nP w 1 0 then |jw j| * qk 9 ^ 2 else 0 else 0
  --> ⊢ ns w 2 * ∑ p ∈ range 2, (JB F).nb (PB F w) p / |ns w p| ≤ npen w + ∑ t ∈ range 2, ncw w * OSw F w t
  simp only [npen, ← e]; simp [sum_range_succ, Job.nb, Job.os, OSw, cp, ncw, o1_eq F l, abs_of_pos, a, b]; apply le_of_eq; ring
alias_q Eg_le_q
include F
lemma sn_lt_q : sn jS * (jB - ab) < 0 := by
  obtain ⟨R, O, a, b⟩ := ((FF_out 7).and ((JB F).start.and ((range nW).eventually_all.2 fun w m => Eg_le F (mem_range.1 m)))).exists
  --> R : Rc;  O : R.Out 7
  --> a : ω ((JB F).Obs (CC (JB F).N)) ≤ (JB F).X (R.S.erase 0) R.K 1 0 / R.z + (|(JB F).M (CC (JB F).N)| + 1) * (JB F).e
  --> b : ∀ i ∈ range nW, Eg F R i ∈ Sm ∧ ns i 2 * nrm (ns i) (Eg F R i) ≤ npen i + ∑ t ∈ range 2, ncw i * OSw F i t
  grw [run F O fun w l => (b w (mem_range.2 l)).1, sum_le_sum (b · · |>.2), JB_N, ω_Obs, sum_add_distrib, show (|_| + 1) * _ = ndisc by
    simp only [Job.M, bM_eq F (fun _ m => (mem_mid F m).1) fun _ m => (mem_mid F m).2, ndisc, prod_ki, ← qk_eq]; rfl] at a
  --> a : (∑ k, jW (ki k) * ω fun y => Az jA (0, k) y * Az jA (0, false, false) y) + ω ((JB F).bi {0} ((CC 7).erase 0) id id) + jV / 2 + jC - (3 * sn jS + jG * (jA ^ 2 + 3 / 2)) * m2 ≤ ntot + (∑ x ∈ range nW, npen x + ∑ x ∈ range nW, ∑ t ∈ range 2, ncw x * OSw F x t) + ndisc
  have := ge_of_tendsto (tendsto_nhdsWithin_of_tendsto_nhds (s := Set.Ioi 0) ((continuous_const_mul |jG|).tendsto 0)) (eventually_mem_nhdsWithin.mono fun _ => kth F (.TN F))
  --> this : sn jS * (1 - ab + 3 * m2) + ((-∑ k, jW (ki k) * ω fun y => Az jA (0, k) y * Az jA (0, false, false) y) + -1 * ω ((JB F).bi {0} ((CC 7).erase 0) id id) + ∑ w ∈ range nW, ∑ t ∈ range 2, ncw w * OSw F w t) + jG * (1 / 2 - jA + (jA ^ 2 + 3 / 2) * m2) ≤ |jG| * 0
  linarith [F.final.2.1]
alias_q sn_lt_q
lemma val_pos_q : 0 < value := inv_pos.1 (one_pos.trans_le abar_eq.2)
alias_q val_pos_q
lemma upper_q {b} (h : jS = 0 ∧ 1 ≤ b * jB) : Upper b := by
  have := sn_lt F; simp [sn, h, ab] at this
  --> this : jB < value⁻¹
  exact ((lt_inv_comm₀ F.final.2.2 (val_pos F)).1 this).le.trans ((inv_le_iff_one_le_mul₀ F.final.2.2).2 h.2)
alias_q upper_q
lemma lower_q {b} (h : jS = 1 ∧ b * jB ≤ 1) : Lower b := by
  have := sn_lt F; simp [sn, h, ab] at this
  --> this : value⁻¹ < jB
  exact le_trans (one_div jB ▸ (le_div_iff₀ F.final.2.2).2 h.2) (inv_lt_of_inv_lt₀ (val_pos F) this).le
alias_q lower_q
end
end El

end
end


theorem main : Facts → Lower (0.5662167885) := fun F => El.lower F F.claim
```

## Numerical facts for the upper bound

The proof assumes some finite numerical facts, as the proposition `Facts`, with their definitions in the namespace `Numerics`. They were checked in ball arithmetic by a generated program, which isn't shown.

## Proof for the upper bound

What is the same as in the lower bound's proof, or nearly so, is left out.

```lean
-- Left out here: 1207 repetitive declarations (_aux_Proof___elabRules_commandAlias_q__1, tacticRfl_q, leb, …, lower_q).


theorem main : Facts → Upper (0.5664864787) := fun F => El.upper F F.claim
```
